# BeHeH₃⁵⁺: unpaired electrons: bounds proved in Lean

## Problem

I want rigorous lower and upper bounds on the number of effectively unpaired electrons in the ground state of BeHeH₃⁵⁺ in a linear arrangement. That is Σ n (2 − n) over the natural orbitals, whose occupations n, summed over spin, lie between 0 and 2. The Hamiltonian is the nonrelativistic Coulomb one, with fixed point nuclei, whose positions the Lean file below gives in bohr. If the lowest level is degenerate, I want the least value over its real wave functions.

## Result

The exact value is between 0.0678769 and 0.0893506. The bounds differ by 24% of the upper one.

## The claim in Lean 4

```lean
import Mathlib

open MeasureTheory

abbrev Space := EuclideanSpace ℝ (Fin 3)

/-- `N` quantum particles: their masses, their potential energy, and a condition on their wave function. -/
structure Particles (N : ℕ) where
  mass : Fin N → ℝ
  potential : (Fin N → Space) → ℝ
  Allowed : ((Fin N → Space) → ℝ) → Prop

def Particles.IsState {N : ℕ} (S : Particles N) (ψ : (Fin N → Space) → ℝ) : Prop :=
  ContDiff ℝ (⊤ : ℕ∞) ψ ∧ HasCompactSupport ψ ∧ S.Allowed ψ ∧ ∫ x, ψ x ^ 2 = 1

noncomputable def kinetic {N : ℕ} (mass : Fin N → ℝ) (ψ : (Fin N → Space) → ℝ)
    (x : Fin N → Space) : ℝ :=
  ∑ i, ∑ k, fderiv ℝ ψ x (Pi.single i (EuclideanSpace.single k 1)) ^ 2 / (2 * mass i)

noncomputable def Particles.energy {N : ℕ} (S : Particles N) (ψ : (Fin N → Space) → ℝ) : ℝ :=
  ∫ x, (kinetic S.mass ψ x + S.potential x * ψ x ^ 2)

noncomputable def Particles.groundEnergy {N : ℕ} (S : Particles N) : ℝ :=
  sInf (S.energy '' {ψ | S.IsState ψ})

/-- The Pauli principle for electrons, of which the first `up` have spin up and the rest spin down. -/
def Pauli {N : ℕ} (up : ℕ) (ψ : (Fin N → Space) → ℝ) : Prop :=
  ∀ i j : Fin N, i ≠ j → (i.val < up ↔ j.val < up) → ∀ x, ψ (x ∘ Equiv.swap i j) = -ψ x

/-- The Coulomb energy of electrons at `x`, among nuclei given as (charge, position). -/
noncomputable def coulomb {N : ℕ} (nuclei : List (ℝ × Space)) (x : Fin N → Space) : ℝ :=
  ∑ i, ((∑ j ∈ Finset.Iio i, 1 / ‖x i - x j‖) - (nuclei.map fun n => n.1 / ‖x i - n.2‖).sum)

/-- The Coulomb repulsion of the nuclei, with each pair counted once. -/
noncomputable def nuclearRepulsion : List (ℝ × Space) → ℝ
  | [] => 0
  | n :: rest => (rest.map fun m => n.1 * m.1 / ‖n.2 - m.2‖).sum + nuclearRepulsion rest

/-- `N` electrons, `up` of them with spin up, among fixed nuclei. -/
noncomputable def molecule (N up : ℕ) (nuclei : List (ℝ × Space)) : Particles N where
  mass _ := 1
  potential x := coulomb nuclei x + nuclearRepulsion nuclei
  Allowed := Pauli up

/-- The same particles, with a further condition on their wave function. -/
def Particles.restrict {N : ℕ} (S : Particles N) (P : ((Fin N → Space) → ℝ) → Prop) : Particles N :=
  { S with Allowed := fun ψ => S.Allowed ψ ∧ P ψ }

/-- The same particles, with `V` added to their potential energy. -/
def Particles.perturb {N : ℕ} (S : Particles N) (V : (Fin N → Space) → ℝ) : Particles N :=
  { S with potential := fun x => S.potential x + V x }

/-- The energy levels, by the min-max principle. They are counted from 0, with multiplicity. -/
noncomputable def Particles.level {N : ℕ} (S : Particles N) (k : ℕ) : ℝ :=
  sInf {E | ∃ ψ : Fin (k + 1) → (Fin N → Space) → ℝ, ∀ c : Fin (k + 1) → ℝ, ∑ a, c a ^ 2 = 1 →
    S.IsState (∑ a, c a • ψ a) ∧ S.energy (∑ a, c a • ψ a) ≤ E}

noncomputable def mean {N : ℕ} (f ψ : (Fin N → Space) → ℝ) : ℝ :=
  ∫ x, f x * ψ x ^ 2

/-- The value of `A` in the ground state, or its least value if there are several: the lower limit of
`A ψ` as the energy of `ψ` tends to the lowest. -/
noncomputable def Particles.groundValue {N : ℕ} (S : Particles N) (A : ((Fin N → Space) → ℝ) → ℝ) : ℝ :=
  sSup {a | ∃ ε > 0, ∀ ψ, S.IsState ψ → S.energy ψ ≤ S.groundEnergy + ε → a ≤ A ψ}

/-- The trace of 2γ - γ², where γ is the one-electron density matrix summed over spin. -/
noncomputable def unpaired {N : ℕ} (ψ : (Fin N → Space) → ℝ) : ℝ :=
  2 * N - ∑ i, ∑ j, ∫ x, ∫ y,
    ψ x * ψ y * ψ (Function.update x i (y j)) * ψ (Function.update y j (x i))

noncomputable def nuclei : List (ℝ × Space) :=
  [(4, !₂[0, 0, -1.292]), (2, !₂[0, 0, 0.843]), (1, !₂[0, 0, 3.079]),
   (1, !₂[0, 0, -4.462]), (1, !₂[0, 0, 4.866])]

noncomputable def quantity : ℝ :=
  (molecule 4 2 nuclei).groundValue unpaired

def Claim (bound : ℝ) : Prop :=
  bound ≤ quantity
```

## Numerical facts

These assertions were checked in ball arithmetic. The proof assumes them, as the proposition `Facts` about exact real numbers, with their definitions in the namespace `Numerics`. A body of `...` stands for an array in the certificate.

```python
bits = 128
def zsz(i: Nat) -> Nat: ...
def zrl(i: Nat) -> Real: ...
@table(1200)
def ztwo(e: Nat) -> Real:
    return real(2) ** e / real(2) ** 640
def zdec(a: Nat, b: Nat, c: Nat, d: Nat, f: Nat, g: Nat, e: Nat) -> Real:
    x = real((a + 256 * (b + 256 * (c + 256 * (d + 256 * (f + 256 * g))))) // 2) * ztwo(e)
    return x if a % 2 == 0 else -x
def zpeo(c: Nat) -> Nat: ...
def zped(k: Nat, i: Nat) -> Nat: ...
def zpe(k: Nat, c: Nat, i: Nat) -> Nat:
    return zped(k, zpeo(c) + i) * 65536 + zped(k + 1, zpeo(c) + i) * 256 + zped(k + 2, zpeo(c) + i)
def zpen(c: Nat) -> Nat:
    return zpeo(c + 1) - zpeo(c)
def zsel(a: Nat, b: Nat, c: Nat, p: Nat) -> Nat:
    return 0 if p == 0 else a if p == 1 else b if p == 2 else c
def zlin(a: Real, b: Real, c: Real, p: Nat) -> Real:
    return a if p == 0 else b if p == 1 else c if p == 2 else 0
def zp32(x: Real) -> Real:
    return x * sqrt(x)
zpi = zp32(pi)
def ze1(a: Real, p: Real) -> Real:
    return exp(p * p / a) / zp32(a)
def ze2(a: Real, h: Real, d: Real, p: Real, q: Real) -> Real:
    t = a * d - h * h
    r = h * q
    return exp(((d * p - r - r) * p + a * q * q) / t) / zp32(t)
def ze3(a: Real, h: Real, d: Real, p: Real, q: Real, g: Real, f: Real, k: Real, r: Real) -> Real:
    x = h / a
    y = g / a
    return ze1(a, p) * ze2(d - h * x, f - g * x, k - g * y, q - p * x, r - p * y)
def zhar(b: Real, r: Real) -> Real:
    return 1 / r ** 2 / 8 + b
def znZ(k: Nat) -> Real:
    return real(4) if k == 0 else real(2) if k == 1 else 1
def znC(k: Nat) -> Real:
    return -1.292 if k == 0 else 0.843 if k == 1 else 3.079 if k == 2 else -4.462 if k == 3 else 4.866
def ztau(s: Nat) -> Real:
    return real(0) if s == 0 else 1
# setup
def zd1(i0: Nat) -> Real: ...
def zd2(i0: Nat) -> Real: ...
assert 0 <= zd1(0) and 1 <= zd2(0)
def zd4(i0: Nat) -> Real: ...
def zd5(i0: Nat) -> Real: ...
def zg6(k: Nat) -> Real:
    return zrl(0) * (exp(k / 1024) - 1)
assert all(0 <= zd5(t) and 0 <= zd4(t) for t in range(3)) and 0 < zrl(0) and 0 < 3 and zd4(0) == 0 and zg6(0) <= 0 and 1 <= (zg6(zsz(0)) + zrl(0)) * zd5(0) and all(1 <= (zg6(k) + zrl(0)) * sum(zd5(t) * exp(-(zd4(t) * (zg6(k + 1) / 2))) for t in range(3)) for k in range(zsz(0)))
assert 0 < zrl(0)
assert 1 / 1000 <= zrl(0)
# Left out here: 32 repetitive lines, which define zd8, zd9, zg10, zd12, zd13, zg14, zd16, zd17, zg18, zd20, zd21, zg22 and more.

zNV0 = zsz(7)
def zd34(i0: Nat) -> Real: ...
def zF35(x: Real) -> Real:
    return sum(zd33(k) * exp(-(zd32(k) * x)) for k in range(zNV0))
def zG35(x: Real) -> Real:
    return sum(zd33(k) * zd32(k) * exp(-(zd32(k) * x)) for k in range(zNV0))
assert all(0 < zd32(k) for k in range(zNV0))
assert all(0 <= zd33(k) for k in range(zNV0)) and 0 < zrl(10) and 0 < zrl(11) and 8 * zd34(0) <= zrl(10) and zF35(0) <= zrl(10) * zhar(4, zd34(0)) and zF35(0) ** 2 <= zrl(11) * zhar(1 / 1000, zd34(0)) and 1 <= 4 * zrl(10) * zd34(zsz(8)) and zF35(zd34(zsz(8)) ** 2) <= 4 * zrl(10) and (4 * zrl(10)) ** 2 <= zrl(11) / 1000 and all(0 < zd34(k) and zF35(zd34(k) ** 2) ** 2 <= zrl(11) * zhar(1 / 1000, zd34(k + 1)) and all(zF35(zd34(k + j) ** 2) - (1 / ((zd34(k) + zd34(k + 1)) / 2) - 1 / (2 * ((zd34(k) + zd34(k + 1)) / 2) ** 3) * (zd34(k + j) ** 2 - ((zd34(k) + zd34(k + 1)) / 2) ** 2)) <= zrl(10) * zhar(4, zd34(k + 1)) and 1 / zd34(k + j) - (zF35(((zd34(k) + zd34(k + 1)) / 2) ** 2) - zG35(((zd34(k) + zd34(k + 1)) / 2) ** 2) * (zd34(k + j) ** 2 - ((zd34(k) + zd34(k + 1)) / 2) ** 2)) <= zrl(10) * zhar(4, zd34(k + 1)) for j in range(2)) for k in range(zsz(8)))
def zW37(s: Nat, i: Nat) -> Real:
    return zd33(i)
def zM38(i: Nat, p: Nat, q: Nat) -> Real:
    return zd32(i) * zlin(0, 1, -1, p) * zlin(0, 1, -1, q)
@table(1, zNV0)
def zU39(s: Nat, i: Nat) -> Real:
    return zW37(0, i)
@table(zNV0, 3, 3)
def zT2_40(i: Nat, p: Nat, q: Nat) -> Real:
    return zM38(i, p, q)
# Left out here: 40 repetitive lines, which define zd43, zd44, zd45, zF46, zG46, zW48, zM49, zU50, zT2_51, zd54, zd55, zd56 and more.

def znp(i0: Nat) -> Nat: ...
def zla(i0: Nat, i1: Nat) -> Real: ...
def zce(i0: Nat, i1: Nat) -> Real: ...
def zxo(i0: Nat, i1: Nat) -> Real: ...
def znq(i0: Nat) -> Nat: ...
def zny(i0: Nat) -> Nat: ...
def zY(i0: Nat, i1: Nat, i2: Nat) -> Real: ...
zoo = zsz(13)
zno = zsz(14)
znv = 5 * zNV1
@table(znv)
def zvw(i: Nat) -> Real:
    return -znZ(i // zNV1) * zd44(i % zNV1)
@table(4, znp(0))
def zal(m: Nat, p: Nat) -> Real:
    return exp(zla(m, p))
@table(3, znv)
def zvv(k: Nat, u: Nat) -> Real:
    return zd43(u % zNV1) * znC(u // zNV1) ** k
@table(3, znv, znv)
def zv2(k: Nat, u: Nat, v: Nat) -> Real:
    return zvv(k, u) + zvv(k, v)
def zpp(m: Nat, k: Nat, p: Nat, q: Nat) -> Real:
    return zal(m, p) * zce(m, p) ** k + zal(m, q) * zce(m, q) ** k
def zI0(m: Nat, a: Real, b: Real, k: Real) -> Real:
    return exp(b * b / a - k) / (a ** m * zp32(a))
def zI1(m: Nat, a: Real, b: Real, k: Real, p: Real, q: Real, c0: Real, c1: Real, d0: Real, d1: Real) -> Real:
    r = (m + 3 / 2) / a
    c = b / a
    return zI0(m, a, b, k) * ((c0 + c1 * (r + (c - p) ** 2)) * (d0 + d1 * (r + (c - q) ** 2)) + c1 * d1 * (r + 2 * (c - p) * (c - q)) / a)
def zc0(m: Nat, i: Nat) -> Real:
    return zal(m, i // 3) * (2 * real(m) + 3) if i % 3 == 1 else 1
def zc1(m: Nat, i: Nat) -> Real:
    return -2 * zal(m, i // 3) ** 2 if i % 3 == 1 else 0
def zov(m: Nat, p: Nat, q: Nat) -> Real:
    return factorial(m) * zpi * zI0(m, zpp(m, 0, p, q), zpp(m, 1, p, q), zpp(m, 2, p, q))
@table(zno, zno)
def zSo(p: Nat, q: Nat) -> Real:
    return zov(0, zoo + p, zoo + q)
zo0n = sum(zxo(0, i) * sum(zSo(i, j) * zxo(0, j) for j in range(zno)) for i in range(zno))
@table(zno)
def zu0(p: Nat) -> Real:
    return 1 / sqrt(zo0n) * zxo(0, p)
zo1a = sum(zu0(i) * sum(zSo(i, j) * zxo(1, j) for j in range(zno)) for i in range(zno))
zo1b = sum(zu0(i) * sum(zSo(i, j) * zxo(3, j) for j in range(zno)) for i in range(zno))
@table(zno)
def zgs1(p: Nat) -> Real:
    return zxo(1, p) - zo1a / zo1b * zxo(3, p)
zo1n = sum(zgs1(i) * sum(zSo(i, j) * zgs1(j) for j in range(zno)) for i in range(zno))
@table(zno)
def zu1(p: Nat) -> Real:
    return 1 / sqrt(zo1n) * zgs1(p)
zo2a = sum(zu0(i) * sum(zSo(i, j) * zxo(2, j) for j in range(zno)) for i in range(zno))
zo2b = sum(zu1(i) * sum(zSo(i, j) * zxo(2, j) for j in range(zno)) for i in range(zno))
@table(zno)
def zgs2(p: Nat) -> Real:
    return zxo(2, p) - zo2a * zu0(p) - zo2b * zu1(p)
zo2n = sum(zgs2(i) * sum(zSo(i, j) * zgs2(j) for j in range(zno)) for i in range(zno))
@table(3, zno)
def zCo(k: Nat, p: Nat) -> Real:
    return zu0(p) if k == 0 else zu1(p) if k == 1 else 1 / sqrt(zo2n) * zgs2(p)
assert 0 < zNV1
assert 0 < zo0n and 0 < zo1b and 0 < zo1n and 0 < zo2n
zn65 = zsz(16)
def zW66(s: Nat, i: Nat) -> Real:
    return zCo(0, zsz(15) + i)
def zM67(i: Nat, p: Nat, q: Nat) -> Real:
    return zal(0, zoo + (zsz(15) + i)) * zlin(-zce(0, zoo + (zsz(15) + i)), 1, 0, p) * zlin(-zce(0, zoo + (zsz(15) + i)), 1, 0, q)
@table(1, zn65)
def zU68(s: Nat, i: Nat) -> Real:
    return zW66(0, i)
@table(zn65, 2, 2)
def zT1_69(i: Nat, p: Nat, q: Nat) -> Real:
    return zM67(i, p, q)
assert zsz(15) + zsz(16) <= zno and all((zsz(15) <= p and p < zsz(15) + zsz(16)) or zCo(0, p) == 0 for p in range(zno))
zn71 = zsz(18)
def zW72(s: Nat, i: Nat) -> Real:
    return zCo(1, zsz(17) + i)
def zM73(i: Nat, p: Nat, q: Nat) -> Real:
    return zal(0, zoo + (zsz(17) + i)) * zlin(-zce(0, zoo + (zsz(17) + i)), 1, 0, p) * zlin(-zce(0, zoo + (zsz(17) + i)), 1, 0, q)
@table(1, zn71)
def zU74(s: Nat, i: Nat) -> Real:
    return zW72(0, i)
@table(zn71, 2, 2)
def zT1_75(i: Nat, p: Nat, q: Nat) -> Real:
    return zM73(i, p, q)
assert zsz(17) + zsz(18) <= zno and all((zsz(17) <= p and p < zsz(17) + zsz(18)) or zCo(1, p) == 0 for p in range(zno))
def zmu(i0: Nat) -> Real: ...
def zalp(t: Nat, s: Nat) -> Real:
    return (1.204 if s == 1 else 7.86548 if s == 2 else 4.924 if s == 3 else 7.924 if s == 4 else 14.924 if s == 5 else 7.91032 if s == 6 else 17.924 if s == 7 else 16.1) if t == 1 else (1.766 if s == 1 else -7.86232928 if s == 2 else 4.846 if s == 3 else -7.324 if s == 4 else -2.924 if s == 5 else -7.909888 if s == 6 else -2.824 if s == 7 else -14.4)
@table(3, 9)
def zlam(t: Nat, s: Nat) -> Real:
    return 0 if t == 0 else 2 * zalp(t, s) / zmu(t)
zn77 = 5 * zNV0
def zW78(s: Nat, i: Nat) -> Real:
    return -znZ(i // zNV0) * zd33(i % zNV0)
def zM79(i: Nat, p: Nat, q: Nat) -> Real:
    return zd32(i % zNV0) * zlin(-znC(i // zNV0), 1, 0, p) * zlin(-znC(i // zNV0), 1, 0, q)
@table(1, zn77)
def zU80(s: Nat, i: Nat) -> Real:
    return zW78(0, i)
@table(zn77, 2, 2)
def zT1_81(i: Nat, p: Nat, q: Nat) -> Real:
    return zM79(i, p, q)
zn83 = 1
def zW84(s: Nat, i: Nat) -> Real:
    return 1
def zM85(i: Nat, p: Nat, q: Nat) -> Real:
    return zrl(17) * zlin(-zrl(18), 1, 0, p) * zlin(-zrl(18), 1, 0, q)
@table(1, zn83)
def zU86(s: Nat, i: Nat) -> Real:
    return zW84(0, i)
@table(zn83, 2, 2)
def zT1_87(i: Nat, p: Nat, q: Nat) -> Real:
    return zM85(i, p, q)
assert all(0 < zT1_87(i, 1, 1) for i in range(zn83))
def zM90(i: Nat, p: Nat, q: Nat) -> Real:
    return (-zrl(17)) * zlin(-zrl(18), 1, 0, p) * zlin(-zrl(18), 1, 0, q)
@table(zn83, 2, 2)
def zT1_91(i: Nat, p: Nat, q: Nat) -> Real:
    return zM90(i, p, q)
def zM92(i: Nat, p: Nat, q: Nat) -> Real:
    return zT1_91(i, min(zsel(1, 4, 4, p), zsel(1, 4, 4, q)), max(zsel(1, 4, 4, p), zsel(1, 4, 4, q))) if zsel(1, 4, 4, p) < 4 and zsel(1, 4, 4, q) < 4 else 0
def zM93(i: Nat, p: Nat, q: Nat) -> Real:
    return zrl(19) * zlin(-zrl(20), 1, 0, p) * zlin(-zrl(20), 1, 0, q)
@table(zn83, 2, 2)
def zT1_94(i: Nat, p: Nat, q: Nat) -> Real:
    return zM93(i, p, q)
assert all(0 < zT1_94(i, 1, 1) for i in range(zn83))
def zM97(i: Nat, p: Nat, q: Nat) -> Real:
    return (-zrl(19)) * zlin(-zrl(20), 1, 0, p) * zlin(-zrl(20), 1, 0, q)
@table(zn83, 2, 2)
def zT1_98(i: Nat, p: Nat, q: Nat) -> Real:
    return zM97(i, p, q)
def zM99(i: Nat, p: Nat, q: Nat) -> Real:
    return zT1_98(i, min(zsel(1, 4, 4, p), zsel(1, 4, 4, q)), max(zsel(1, 4, 4, p), zsel(1, 4, 4, q))) if zsel(1, 4, 4, p) < 4 and zsel(1, 4, 4, q) < 4 else 0
def zM100(i: Nat, p: Nat, q: Nat) -> Real:
    return zrl(21) * zlin(-zrl(22), 1, 0, p) * zlin(-zrl(22), 1, 0, q)
@table(zn83, 2, 2)
def zT1_101(i: Nat, p: Nat, q: Nat) -> Real:
    return zM100(i, p, q)
assert all(0 < zT1_101(i, 1, 1) for i in range(zn83))
def zM104(i: Nat, p: Nat, q: Nat) -> Real:
    return (-zrl(21)) * zlin(-zrl(22), 1, 0, p) * zlin(-zrl(22), 1, 0, q)
@table(zn83, 2, 2)
def zT1_105(i: Nat, p: Nat, q: Nat) -> Real:
    return zM104(i, p, q)
def zM106(i: Nat, p: Nat, q: Nat) -> Real:
    return zT1_105(i, min(zsel(1, 4, 4, p), zsel(1, 4, 4, q)), max(zsel(1, 4, 4, p), zsel(1, 4, 4, q))) if zsel(1, 4, 4, p) < 4 and zsel(1, 4, 4, q) < 4 else 0
def zfc(k: Nat) -> Real:
    return 3 if k == 0 else -(512 / 3) if k == 1 else 512 / 3 if k == 2 else 128 / 6 if k == 3 else -(128 / 6)
def zfd(k: Nat) -> Real:
    return 0 if k == 0 else 1 / 128 if k == 1 else -(1 / 128) if k == 2 else 2 / 128 if k == 3 else -(2 / 128)
def zd107(i0: Nat) -> Real: ...
def zd108(i0: Nat) -> Real: ...
def zg109(k: Nat) -> Real:
    return zrl(24) * (exp(k / 1024) - 1)
assert all(0 <= zd108(t) and 0 <= zd107(t) for t in range(7)) and 0 < zrl(24) and 0 < 7 and zd107(0) == 0 and zg109(0) <= 0 and 1 <= (zg109(zsz(19)) + zrl(24)) * zd108(0) and all(1 <= (zg109(k) + zrl(24)) * sum(zd108(t) * exp(-(zd107(t) * (zg109(k + 1) / 2))) for t in range(7)) for k in range(zsz(19)))
# one
zn111 = zn65 * 1
def zW112(s: Nat, i: Nat) -> Real:
    return (16 * zrl(23)) * abs(zU68(0, i // 1)) * zT1_69(i // 1, 1, 1)
def zM113(i: Nat, p: Nat, q: Nat) -> Real:
    return zT1_69(i // 1, p, q) - zT1_69(i // 1, min(1, p), max(1, p)) * zT1_69(i // 1, min(1, q), max(1, q)) * ((1 / 2) / zT1_69(i // 1, 1, 1))
assert all(0 < zM113(i, 1, 1) for i in range(zn111))
zn116 = zn65 * 5
def zW117(s: Nat, i: Nat) -> Real:
    return (zfc((i % 5))) * zU68(0, i // 5) * zT1_69(i // 5, 1, 1)
def zM118(i: Nat, p: Nat, q: Nat) -> Real:
    return zT1_69(i // 5, p, q) - zT1_69(i // 5, min(1, p), max(1, p)) * zT1_69(i // 5, min(1, q), max(1, q)) * ((zfd((i % 5))) / zT1_69(i // 5, 1, 1))
@table(1, zn116)
def zU119(s: Nat, i: Nat) -> Real:
    return zW117(0, i)
@table(zn116, 2, 2)
def zT1_120(i: Nat, p: Nat, q: Nat) -> Real:
    return zM118(i, p, q)
assert all(0 < zT1_120(i, 1, 1) for i in range(zn116))
zn123 = zn65 * 7
def zW124(s: Nat, i: Nat) -> Real:
    return (-zfc((i % 7)) if (i % 7) < 5 else (3 - 2 / zrl(23) if (i % 7) - 5 == 0 else 2 / zrl(23))) * zU68(0, i // 7) * zT1_69(i // 7, 1, 1)
def zM125(i: Nat, p: Nat, q: Nat) -> Real:
    return zT1_69(i // 7, p, q) - zT1_69(i // 7, min(1, p), max(1, p)) * zT1_69(i // 7, min(1, q), max(1, q)) * ((zfd((i % 7)) if (i % 7) < 5 else (0 if (i % 7) - 5 == 0 else -zrl(23))) / zT1_69(i // 7, 1, 1))
assert all(0 < zM125(i, 1, 1) for i in range(zn123))
def zjh129(i0: Nat, i1: Nat) -> Nat: ...
def zja129(i0: Nat) -> Nat: ...
def zjb129(i0: Nat) -> Nat: ...
def zjc129(i0: Nat, i1: Nat) -> Nat: ...
def zjw129(i0: Nat, i1: Nat) -> Nat: ...
def zjt129(i0: Nat) -> Real: ...
def zkn129(c: Nat) -> Nat:
    return zjh129(c, 4)
def zkb129(c: Nat) -> Nat:
    return zjh129(c, 5)
def zko129(c: Nat, b: Nat) -> Nat:
    return zja129(zjh129(c, 0) + b)
def zkp129(c: Nat, b: Nat) -> Nat:
    return zjb129(zjh129(c, 0) + b)
def zki129(c: Nat, i: Nat) -> Nat:
    return zjc129(0, zjh129(c, 1) + i) * 65536 + zjc129(1, zjh129(c, 1) + i) * 256 + zjc129(2, zjh129(c, 1) + i)
def zkW129(c: Nat, s: Nat, i: Nat) -> Real:
    j = zjh129(c, 2) + s * zkn129(c) + i
    return zdec(zjw129(0, j), zjw129(1, j), zjw129(2, j), zjw129(3, j), zjw129(4, j), zjw129(5, j), zjc129(3, zjh129(c, 1) + i) * 256 + zjc129(4, zjh129(c, 1) + i))
def zkt129(c: Nat, s: Nat, b: Nat) -> Real:
    return zjt129(zjh129(c, 3) + s * zkb129(c) + b) if s < zjh129(c, 6) else 0
@table(zjh129(0, 7), 3)
def zke129(c: Nat, s: Nat) -> Real:
    return sum(zkt129(c, s, b) for b in range(zkb129(c)))
def zr130(s: Nat) -> Real:
    return real(0) + zke129(0, 0)
assert zkn129(0) == 0
def zr133(s: Nat) -> Real:
    return real(0) + zke129(1, 0)
assert zkn129(1) == 0
def zr135(s: Nat) -> Real:
    return zr130(0) + zr133(0)
# Left out here: 35 repetitive lines, which define zW138, zM139, zW143, zM144, zU145, zT1_146, zW150, zM151, zr155, zr158, zr160.

def zr162(s: Nat) -> Real:
    return zr135(0) + zke129(4, 0)
assert zkn129(4) == 0
def zr164(s: Nat) -> Real:
    return zr160(0) + zke129(5, 0)
assert zkn129(5) == 0
def zr168(s: Nat) -> Real:
    return 1 / sqrt(zrl(24)) * zr135(0)
assert 0 < zrl(24)
def zjh170(i0: Nat, i1: Nat) -> Nat: ...
def zja170(i0: Nat) -> Nat: ...
def zjb170(i0: Nat) -> Nat: ...
def zjc170(i0: Nat, i1: Nat) -> Nat: ...
def zjw170(i0: Nat, i1: Nat) -> Nat: ...
def zjt170(i0: Nat) -> Real: ...
def zkn170(c: Nat) -> Nat:
    return zjh170(c, 4)
def zkb170(c: Nat) -> Nat:
    return zjh170(c, 5)
def zko170(c: Nat, b: Nat) -> Nat:
    return zja170(zjh170(c, 0) + b)
def zkp170(c: Nat, b: Nat) -> Nat:
    return zjb170(zjh170(c, 0) + b)
def zki170(c: Nat, i: Nat) -> Nat:
    return zjc170(0, zjh170(c, 1) + i) * 65536 + zjc170(1, zjh170(c, 1) + i) * 256 + zjc170(2, zjh170(c, 1) + i)
def zkW170(c: Nat, s: Nat, i: Nat) -> Real:
    j = zjh170(c, 2) + s * zkn170(c) + i
    return zdec(zjw170(0, j), zjw170(1, j), zjw170(2, j), zjw170(3, j), zjw170(4, j), zjw170(5, j), zjc170(3, zjh170(c, 1) + i) * 256 + zjc170(4, zjh170(c, 1) + i))
def zkt170(c: Nat, s: Nat, b: Nat) -> Real:
    return zjt170(zjh170(c, 3) + s * zkb170(c) + b) if s < zjh170(c, 6) else 0
@table(zjh170(0, 7), 3)
def zke170(c: Nat, s: Nat) -> Real:
    return sum(zkt170(c, s, b) for b in range(zkb170(c)))
def zr171(s: Nat) -> Real:
    return zr168(0) + zke170(0, 0)
assert zkn170(0) == 0
def zr173(s: Nat) -> Real:
    return zr171(0) * (zr171(0) + sqrt(zrl(24)) * real(1))
def zr175(s: Nat) -> Real:
    return 1 / sqrt(zrl(24)) * zr160(0)
def zr177(s: Nat) -> Real:
    return zr175(0) + zke170(1, 0)
assert zkn170(1) == 0
def zr179(s: Nat) -> Real:
    return zr177(0) * (zr177(0) + sqrt(zrl(24)) * real(1))
def zr181(s: Nat) -> Real:
    return sqrt(zr173(0) + zrl(0) * real(1) ** 2)
def zr183(s: Nat) -> Real:
    return sqrt(zr179(0) + zrl(0) * real(1) ** 2)
def zr185(s: Nat) -> Real:
    return 1 / sqrt(zrl(0)) * zr135(0)
def zM187(i: Nat, p: Nat, q: Nat) -> Real:
    return zT1_81(i, min(zsel(1, 4, 4, p), zsel(1, 4, 4, q)), max(zsel(1, 4, 4, p), zsel(1, 4, 4, q))) if zsel(1, 4, 4, p) < 4 and zsel(1, 4, 4, q) < 4 else 0
zn188 = zn65 * zn77
def zW189(s: Nat, i: Nat) -> Real:
    return zU68(0, i // zn77) * zU80(0, i % zn77)
def zM190(i: Nat, p: Nat, q: Nat) -> Real:
    return zT1_69(i // zn77, p, q) + zM187(i % zn77, p, q)
def zjh193(i0: Nat, i1: Nat) -> Nat: ...
def zja193(i0: Nat) -> Nat: ...
def zjb193(i0: Nat) -> Nat: ...
def zjc193(i0: Nat, i1: Nat) -> Nat: ...
def zjw193(i0: Nat, i1: Nat) -> Nat: ...
def zjt193(i0: Nat) -> Real: ...
def zkn193(c: Nat) -> Nat:
    return zjh193(c, 4)
def zkb193(c: Nat) -> Nat:
    return zjh193(c, 5)
def zko193(c: Nat, b: Nat) -> Nat:
    return zja193(zjh193(c, 0) + b)
def zkp193(c: Nat, b: Nat) -> Nat:
    return zjb193(zjh193(c, 0) + b)
def zki193(c: Nat, i: Nat) -> Nat:
    return zjc193(0, zjh193(c, 1) + i) * 65536 + zjc193(1, zjh193(c, 1) + i) * 256 + zjc193(2, zjh193(c, 1) + i)
def zkW193(c: Nat, s: Nat, i: Nat) -> Real:
    j = zjh193(c, 2) + s * zkn193(c) + i
    return zdec(zjw193(0, j), zjw193(1, j), zjw193(2, j), zjw193(3, j), zjw193(4, j), zjw193(5, j), zjc193(3, zjh193(c, 1) + i) * 256 + zjc193(4, zjh193(c, 1) + i))
def zkt193(c: Nat, s: Nat, b: Nat) -> Real:
    return zjt193(zjh193(c, 3) + s * zkb193(c) + b) if s < zjh193(c, 6) else 0
@table(zjh193(0, 7), 3)
def zke193(c: Nat, s: Nat) -> Real:
    return sum(zkt193(c, s, b) for b in range(zkb193(c)))
zn194 = zkn193(0)
def zW195(s: Nat, i: Nat) -> Real:
    return zkW193(0, 0, i)
def zM196(i: Nat, p: Nat, q: Nat) -> Real:
    return zM190(zki193(0, i), p, q)
def zr197(s: Nat) -> Real:
    return real(0) + zke193(0, 0)
assert all(zpe(0, c, i) < zpen(c) and zpe(3, c, zpe(0, c, i)) == i for c in range(400) for i in range(zpen(c)))
def zW200(s: Nat, i: Nat) -> Real:
    return zW195(0, zpe(0, 0, i))
def zM201(i: Nat, p: Nat, q: Nat) -> Real:
    return zM196(zpe(0, 0, i), p, q)
assert zpen(0) == zn194
def zjh203(i0: Nat, i1: Nat) -> Nat: ...
def zja203(i0: Nat) -> Nat: ...
def zjb203(i0: Nat) -> Nat: ...
def zjc203(i0: Nat, i1: Nat) -> Nat: ...
def zjw203(i0: Nat, i1: Nat) -> Nat: ...
def zjt203(i0: Nat) -> Real: ...
def zkn203(c: Nat) -> Nat:
    return zjh203(c, 4)
def zkb203(c: Nat) -> Nat:
    return zjh203(c, 5)
def zko203(c: Nat, b: Nat) -> Nat:
    return zja203(zjh203(c, 0) + b)
def zkp203(c: Nat, b: Nat) -> Nat:
    return zjb203(zjh203(c, 0) + b)
def zki203(c: Nat, i: Nat) -> Nat:
    return zjc203(0, zjh203(c, 1) + i) * 65536 + zjc203(1, zjh203(c, 1) + i) * 256 + zjc203(2, zjh203(c, 1) + i)
def zkW203(c: Nat, s: Nat, i: Nat) -> Real:
    j = zjh203(c, 2) + s * zkn203(c) + i
    return zdec(zjw203(0, j), zjw203(1, j), zjw203(2, j), zjw203(3, j), zjw203(4, j), zjw203(5, j), zjc203(3, zjh203(c, 1) + i) * 256 + zjc203(4, zjh203(c, 1) + i))
def zkt203(c: Nat, s: Nat, b: Nat) -> Real:
    return zjt203(zjh203(c, 3) + s * zkb203(c) + b) if s < zjh203(c, 6) else 0
@table(zjh203(0, 7), 3)
def zke203(c: Nat, s: Nat) -> Real:
    return sum(zkt203(c, s, b) for b in range(zkb203(c)))
zn204 = zkn203(0)
def zW205(s: Nat, i: Nat) -> Real:
    return zkW203(0, 0, i)
def zM206(i: Nat, p: Nat, q: Nat) -> Real:
    return zM201(zki203(0, i), p, q)
def zr207(s: Nat) -> Real:
    return zr197(0) + zke203(0, 0)
zn209 = zn116 + zn204
def zW210(s: Nat, i: Nat) -> Real:
    return zU119(0, i) if i < zn116 else zW205(0, i - zn116)
def zM211(i: Nat, p: Nat, q: Nat) -> Real:
    return zT1_120(i, p, q) if i < zn116 else zM206(i - zn116, p, q)
def zr212(s: Nat) -> Real:
    return real(zr185(0)) + zr207(0)
# Left out here: 90 repetitive lines, which define zW215, zM216, zr217, zW220, zM221, zr222, zr225, zW228, zM229, zW233, zM234, zr235 and more.

@table(1)
def zr282(s: Nat) -> Real:
    return sum(abs(zU269(0, i)) * exp(-(zT1_270(i, zsel(2, 3, 4, 0), zsel(2, 3, 4, 0)) - zT1_270(i, min(1, zsel(2, 3, 4, 0)), max(1, zsel(2, 3, 4, 0))) * zT1_270(i, min(1, zsel(2, 3, 4, 0)), max(1, zsel(2, 3, 4, 0))) * (1 / zT1_270(i, 1, 1)))) for i in range(zn266))
@table(1)
def zr284(s: Nat) -> Real:
    return sum(abs(zU277(0, i)) * exp(-(zT1_278(i, zsel(2, 3, 4, 0), zsel(2, 3, 4, 0)) - zT1_278(i, min(1, zsel(2, 3, 4, 0)), max(1, zsel(2, 3, 4, 0))) * zT1_278(i, min(1, zsel(2, 3, 4, 0)), max(1, zsel(2, 3, 4, 0))) * (1 / zT1_278(i, 1, 1)))) for i in range(zn274))
zn286 = zn65 * zn65
def zW287(s: Nat, i: Nat) -> Real:
    return zU68(0, i // zn65) * zU68(0, i % zn65)
def zM288(i: Nat, p: Nat, q: Nat) -> Real:
    return zT1_69(i // zn65, p, q) + zT1_69(i % zn65, p, q)
def zM290(i: Nat, p: Nat, q: Nat) -> Real:
    return zM288(i, min(zsel(1, 4, 4, p), zsel(1, 4, 4, q)), max(zsel(1, 4, 4, p), zsel(1, 4, 4, q))) if zsel(1, 4, 4, p) < 4 and zsel(1, 4, 4, q) < 4 else 0
@table(1, zn286)
def zU291(s: Nat, i: Nat) -> Real:
    return zW287(0, i)
@table(zn286, 3, 3)
def zT2_292(i: Nat, p: Nat, q: Nat) -> Real:
    return zM290(i, p, q)
zn293 = zn286 * zNV0
def zW294(s: Nat, i: Nat) -> Real:
    return zU291(0, i // zNV0) * zU39(0, i % zNV0)
def zM295(i: Nat, p: Nat, q: Nat) -> Real:
    return zT2_292(i // zNV0, p, q) + zT2_40(i % zNV0, p, q)
def zW297(s: Nat, i: Nat) -> Real:
    return zW294(0, i) * zp32(pi / zM295(i, 1, 1))
def zM298(i: Nat, p: Nat, q: Nat) -> Real:
    return zM295(i, zsel(2, 3, 4, p), zsel(2, 3, 4, q)) - zM295(i, min(1, zsel(2, 3, 4, p)), max(1, zsel(2, 3, 4, p))) * zM295(i, min(1, zsel(2, 3, 4, q)), max(1, zsel(2, 3, 4, q))) * (1 / zM295(i, 1, 1))
# Left out here: 214 repetitive lines, which define zU300, zT1_301, zr303, zM305, zW307, zM308, zW312, zM313, zr314, zW317, zM318, zW321 and more.

def zW446(s: Nat, i: Nat) -> Real:
    return zU269(0, i // zn334) * zW335(0, i % zn334)
def zM447(i: Nat, p: Nat, q: Nat) -> Real:
    return zT1_270(i // zn334, p, q) + zM444(i % zn334, p, q)
def zr448(s: Nat) -> Real:
    return zr282(0) * zr337(0)
# Left out here: 174 repetitive lines, which define zW451, zM452, zW455, zM456, zr457, zW460, zM461, zr462, zW465, zM466, zr467, zW470 and more.

@table(1, zn219)
def zX577(s: Nat, i: Nat) -> Real:
    return zW220(0, i) * exp(-zT1_575(i, 0, 0))
@table(1, zn65)
def zR578(s: Nat, j: Nat) -> Real:
    return exp(-zT1_69(j, 0, 0)) * zpi ** 1 * sum(zX577(s, i) * ze1(zT1_575(i, 1, 1) + zT1_69(j, 1, 1), zT1_575(i, 0, 1) + zT1_69(j, 0, 1)) for i in range(zn219))
@table(1)
def zr579(s: Nat) -> Real:
    return sum(zU68(0, j) * zR578(0, j) for j in range(zn65))
# Left out here: 39 repetitive lines, which define zr580, zR584, zr585, zr586, zT1_589, zX591, zR592, zr593, zr594, zT1_599, zX601, zR602 and more.

def zr604(s: Nat) -> Real:
    return zr462(0) * real(1)
# Left out here: 67 repetitive lines, which define zT1_607, zX609, zR610, zr611, zr612, zT1_615, zX617, zR618, zr619, zr620, zT1_623, zX625 and more.

def zW645(s: Nat, i: Nat) -> Real:
    return zW220(0, i) if i < zn219 else zW460(0, i - zn219)
def zM646(i: Nat, p: Nat, q: Nat) -> Real:
    return zM221(i, p, q) if i < zn219 else zM461(i - zn219, p, q)
def zr647(s: Nat) -> Real:
    return real(zr222(0)) + zr563(0)
def zW649(s: Nat, i: Nat) -> Real:
    return real(2) * zW540(0, i)
def zr650(s: Nat) -> Real:
    return abs(real(2)) * zr571(0)
zn652 = zn644 + zn539
def zW653(s: Nat, i: Nat) -> Real:
    return zW645(0, i) if i < zn644 else zW649(0, i - zn644)
def zM654(i: Nat, p: Nat, q: Nat) -> Real:
    return zM646(i, p, q) if i < zn644 else zM541(i - zn644, p, q)
def zr655(s: Nat) -> Real:
    return real(zr647(0)) + zr650(0)
def zW657(s: Nat, i: Nat) -> Real:
    return real(-1) * zW519(0, i)
def zr658(s: Nat) -> Real:
    return abs(real(-1)) * zr569(0)
# Left out here: 50 repetitive lines, which define zW661, zM662, zr663, zW666, zM667, zr668, zW672, zM673, zr674, zW676, zr677, zW680 and more.

# amplitudes
def zd698(i0: Nat, i1: Nat) -> Real: ...
def zd699(i0: Nat, i1: Nat, i2: Nat) -> Real: ...
zn700 = zsz(20)
assert all(0 < zd699(i, 1, 1) and 0 < zd699(i, 2, 2) - zd699(i, 1, 2) * zd699(i, 1, 2) / zd699(i, 1, 1) for i in range(zn700))
def zM703(i: Nat, p: Nat, q: Nat) -> Real:
    return zd699(i, min(zsel(2, 1, 4, p), zsel(2, 1, 4, q)), max(zsel(2, 1, 4, p), zsel(2, 1, 4, q))) if zsel(2, 1, 4, p) < 4 and zsel(2, 1, 4, q) < 4 else 0
zn705 = zn700 + zn700
def zW706(s: Nat, i: Nat) -> Real:
    return zd698(s, i) if i < zn700 else zd698(s, i - zn700)
def zM707(i: Nat, p: Nat, q: Nat) -> Real:
    return zd699(i, p, q) if i < zn700 else zM703(i - zn700, p, q)
@table(3, zn705)
def zU709(s: Nat, i: Nat) -> Real:
    return zW706(s, i)
@table(zn705, 3, 3)
def zT2_710(i: Nat, p: Nat, q: Nat) -> Real:
    return zM707(i, p, q)
def zM712(i: Nat, p: Nat, q: Nat) -> Real:
    return zT1_69(i, min(zsel(1, 4, 4, p), zsel(1, 4, 4, q)), max(zsel(1, 4, 4, p), zsel(1, 4, 4, q))) if zsel(1, 4, 4, p) < 4 and zsel(1, 4, 4, q) < 4 else 0
zn713 = zn705 * zn65
def zW714(s: Nat, i: Nat) -> Real:
    return zU709(s, i // zn65) * zU68(0, i % zn65)
def zM715(i: Nat, p: Nat, q: Nat) -> Real:
    return zT2_710(i // zn65, p, q) + zM712(i % zn65, p, q)
def zW716(s: Nat, i: Nat) -> Real:
    return zW714(s, i) * zp32(pi / zM715(i, 1, 1))
def zM717(i: Nat, p: Nat, q: Nat) -> Real:
    return zM715(i, zsel(2, 3, 4, p), zsel(2, 3, 4, q)) - zM715(i, min(1, zsel(2, 3, 4, p)), max(1, zsel(2, 3, 4, p))) * zM715(i, min(1, zsel(2, 3, 4, q)), max(1, zsel(2, 3, 4, q))) * (1 / zM715(i, 1, 1))
assert all(0 < zM715(i, 1, 1) for i in range(zn713))
zn720 = zkn129(30)
def zW721(s: Nat, i: Nat) -> Real:
    return zkW129(30, s, i)
def zM722(i: Nat, p: Nat, q: Nat) -> Real:
    return zM717(zki129(30, i), p, q)
def zr723(s: Nat) -> Real:
    return real(0) + zke129(30, s)
def zW726(s: Nat, i: Nat) -> Real:
    return zW721(s, zpe(0, 15, i))
def zM727(i: Nat, p: Nat, q: Nat) -> Real:
    return zM722(zpe(0, 15, i), p, q)
assert zpen(15) == zn720
zn729 = zkn129(31)
def zW730(s: Nat, i: Nat) -> Real:
    return zkW129(31, s, i)
def zM731(i: Nat, p: Nat, q: Nat) -> Real:
    return zM727(zki129(31, i), p, q)
def zr732(s: Nat) -> Real:
    return zr723(s) + zke129(31, s)
# Left out here: 51 repetitive lines, which define zW735, zM736, zr737, zr739, zM741, zW743, zM744, zW745, zM746, zW750, zM751, zr752 and more.

def zr773(s: Nat) -> Real:
    return sqrt(zr739(s) ** 2 + zr768(s) ** 2 + zr739(s) ** 2 + zr768(s) ** 2)
def zjh777(i0: Nat, i1: Nat) -> Nat: ...
def zja777(i0: Nat) -> Nat: ...
def zjb777(i0: Nat) -> Nat: ...
def zjc777(i0: Nat, i1: Nat) -> Nat: ...
def zjw777(i0: Nat, i1: Nat) -> Nat: ...
def zjt777(i0: Nat) -> Real: ...
def zkn777(c: Nat) -> Nat:
    return zjh777(c, 4)
def zkb777(c: Nat) -> Nat:
    return zjh777(c, 5)
def zko777(c: Nat, b: Nat) -> Nat:
    return zja777(zjh777(c, 0) + b)
def zkp777(c: Nat, b: Nat) -> Nat:
    return zjb777(zjh777(c, 0) + b)
def zki777(c: Nat, i: Nat) -> Nat:
    return zjc777(0, zjh777(c, 1) + i) * 65536 + zjc777(1, zjh777(c, 1) + i) * 256 + zjc777(2, zjh777(c, 1) + i)
def zkW777(c: Nat, s: Nat, i: Nat) -> Real:
    j = zjh777(c, 2) + s * zkn777(c) + i
    return zdec(zjw777(0, j), zjw777(1, j), zjw777(2, j), zjw777(3, j), zjw777(4, j), zjw777(5, j), zjc777(3, zjh777(c, 1) + i) * 256 + zjc777(4, zjh777(c, 1) + i))
def zkt777(c: Nat, s: Nat, b: Nat) -> Real:
    return zjt777(zjh777(c, 3) + s * zkb777(c) + b) if s < zjh777(c, 6) else 0
@table(zjh777(0, 7), 3)
def zke777(c: Nat, s: Nat) -> Real:
    return sum(zkt777(c, s, b) for b in range(zkb777(c)))
def zr778(s: Nat) -> Real:
    return zr773(s) + zke777(0, s)
assert zkn777(0) == 0
zn780 = zn705 * 1
def zW781(s: Nat, i: Nat) -> Real:
    return (16 * zrl(23)) * abs(zU709(s, i // 1)) * zT2_710(i // 1, 1, 1)
def zM782(i: Nat, p: Nat, q: Nat) -> Real:
    return zT2_710(i // 1, p, q) - zT2_710(i // 1, min(1, p), max(1, p)) * zT2_710(i // 1, min(1, q), max(1, q)) * ((1 / 2) / zT2_710(i // 1, 1, 1))
assert all(0 < zM782(i, 1, 1) and 0 < zM782(i, 2, 2) - zM782(i, 1, 2) * zM782(i, 1, 2) / zM782(i, 1, 1) for i in range(zn780))
zn785 = zn705 * 5
def zW786(s: Nat, i: Nat) -> Real:
    return (zfc((i % 5))) * zU709(s, i // 5) * zT2_710(i // 5, 1, 1)
def zM787(i: Nat, p: Nat, q: Nat) -> Real:
    return zT2_710(i // 5, p, q) - zT2_710(i // 5, min(1, p), max(1, p)) * zT2_710(i // 5, min(1, q), max(1, q)) * ((zfd((i % 5))) / zT2_710(i // 5, 1, 1))
@table(3, zn785)
def zU788(s: Nat, i: Nat) -> Real:
    return zW786(s, i)
@table(zn785, 3, 3)
def zT2_789(i: Nat, p: Nat, q: Nat) -> Real:
    return zM787(i, p, q)
assert all(0 < zT2_789(i, 1, 1) and 0 < zT2_789(i, 2, 2) - zT2_789(i, 1, 2) * zT2_789(i, 1, 2) / zT2_789(i, 1, 1) for i in range(zn785))
zn792 = zn705 * 7
def zW793(s: Nat, i: Nat) -> Real:
    return (-zfc((i % 7)) if (i % 7) < 5 else (3 - 2 / zrl(23) if (i % 7) - 5 == 0 else 2 / zrl(23))) * zU709(s, i // 7) * zT2_710(i // 7, 1, 1)
def zM794(i: Nat, p: Nat, q: Nat) -> Real:
    return zT2_710(i // 7, p, q) - zT2_710(i // 7, min(1, p), max(1, p)) * zT2_710(i // 7, min(1, q), max(1, q)) * ((zfd((i % 7)) if (i % 7) < 5 else (0 if (i % 7) - 5 == 0 else -zrl(23))) / zT2_710(i // 7, 1, 1))
assert all(0 < zM794(i, 1, 1) and 0 < zM794(i, 2, 2) - zM794(i, 1, 2) * zM794(i, 1, 2) / zM794(i, 1, 1) for i in range(zn792))
def zr798(s: Nat) -> Real:
    return real(0) + zke777(1, s)
assert zkn777(1) == 0
def zr801(s: Nat) -> Real:
    return real(0) + zke777(2, s)
assert zkn777(2) == 0
def zr803(s: Nat) -> Real:
    return zr798(s) + zr801(s)
assert all(0 < zT2_710(i, 1, 1) and 0 < zT2_710(i, 2, 2) - zT2_710(i, 1, 2) * zT2_710(i, 1, 2) / zT2_710(i, 1, 1) for i in range(zn705))
def zr805(s: Nat) -> Real:
    return zr162(0) * zr739(s)
def zr807(s: Nat) -> Real:
    return zr164(0) * zr768(s)
def zr809(s: Nat) -> Real:
    return zr803(s) + (zr805(s) + zr807(s))
def zW812(s: Nat, i: Nat) -> Real:
    return zU788(s, zpe(0, 17, i))
def zM813(i: Nat, p: Nat, q: Nat) -> Real:
    return zT2_789(zpe(0, 17, i), p, q)
assert zpen(17) == zn785
zn815 = zkn777(3)
def zW816(s: Nat, i: Nat) -> Real:
    return zkW777(3, s, i)
def zM817(i: Nat, p: Nat, q: Nat) -> Real:
    return zM813(zki777(3, i), p, q)
def zr818(s: Nat) -> Real:
    return zr809(s) + zke777(3, s)
def zr820(s: Nat) -> Real:
    return 1 / sqrt(zrl(24)) * zr818(s)
def zjh822(i0: Nat, i1: Nat) -> Nat: ...
def zja822(i0: Nat) -> Nat: ...
def zjb822(i0: Nat) -> Nat: ...
def zjc822(i0: Nat, i1: Nat) -> Nat: ...
def zjw822(i0: Nat, i1: Nat) -> Nat: ...
def zjt822(i0: Nat) -> Real: ...
def zkn822(c: Nat) -> Nat:
    return zjh822(c, 4)
def zkb822(c: Nat) -> Nat:
    return zjh822(c, 5)
def zko822(c: Nat, b: Nat) -> Nat:
    return zja822(zjh822(c, 0) + b)
def zkp822(c: Nat, b: Nat) -> Nat:
    return zjb822(zjh822(c, 0) + b)
def zki822(c: Nat, i: Nat) -> Nat:
    return zjc822(0, zjh822(c, 1) + i) * 65536 + zjc822(1, zjh822(c, 1) + i) * 256 + zjc822(2, zjh822(c, 1) + i)
def zkW822(c: Nat, s: Nat, i: Nat) -> Real:
    j = zjh822(c, 2) + s * zkn822(c) + i
    return zdec(zjw822(0, j), zjw822(1, j), zjw822(2, j), zjw822(3, j), zjw822(4, j), zjw822(5, j), zjc822(3, zjh822(c, 1) + i) * 256 + zjc822(4, zjh822(c, 1) + i))
def zkt822(c: Nat, s: Nat, b: Nat) -> Real:
    return zjt822(zjh822(c, 3) + s * zkb822(c) + b) if s < zjh822(c, 6) else 0
@table(zjh822(0, 7), 3)
def zke822(c: Nat, s: Nat) -> Real:
    return sum(zkt822(c, s, b) for b in range(zkb822(c)))
def zr823(s: Nat) -> Real:
    return zr820(s) + zke822(0, s)
assert zkn822(0) == 0
def zr825(s: Nat) -> Real:
    return zr823(s) * (zr823(s) + sqrt(zrl(24)) * zr778(s))
def zr827(s: Nat) -> Real:
    return sqrt(zr825(s) + zrl(0) * zr778(s) ** 2)
# Left out here: 169 repetitive lines, which define zd829, zd830, zM834, zW837, zM838, zU840, zT2_841, zW844, zM845, zW846, zM847, zW851 and more.

@table(zn962, 3, 3)
def zT2_965(i: Nat, p: Nat, q: Nat) -> Real:
    return zd961(i, p, q)
zn967 = zn962 * zn65
def zW968(s: Nat, i: Nat) -> Real:
    return zd960(s, i // zn65) * zU68(0, i % zn65)
# Left out here: 158 repetitive lines, which define zM969, zW970, zM971, zW975, zM976, zr977, zW980, zM981, zW984, zM985, zr986, zW989 and more.

def zW1087(s: Nat, i: Nat) -> Real:
    return (16 * zrl(23)) * abs(zd960(s, i // 1)) * zT2_965(i // 1, 1, 1)
def zM1088(i: Nat, p: Nat, q: Nat) -> Real:
    return zT2_965(i // 1, p, q) - zT2_965(i // 1, min(1, p), max(1, p)) * zT2_965(i // 1, min(1, q), max(1, q)) * ((1 / 2) / zT2_965(i // 1, 1, 1))
assert all(0 < zM1088(i, 1, 1) and 0 < zM1088(i, 2, 2) - zM1088(i, 1, 2) * zM1088(i, 1, 2) / zM1088(i, 1, 1) for i in range(zn1086))
zn1091 = zn962 * 5
def zW1092(s: Nat, i: Nat) -> Real:
    return (zfc((i % 5))) * zd960(s, i // 5) * zT2_965(i // 5, 1, 1)
# Left out here: 113 repetitive lines, which define zM1093, zU1094, zT2_1095, zW1099, zM1100, zr1104, zr1107, zr1109, zr1111, zr1113, zr1115, zW1118 and more.

# ladder
@table(3)
def zr1190(s: Nat) -> Real:
    return sqrt(zr825(s) + zr825(s) + zrl(0) * zr778(s) ** 2)
@table(3)
def zr1193(s: Nat) -> Real:
    return sqrt(zr956(s) + zr956(s) + zrl(0) * zr910(s) ** 2)
@table(3)
def zr1195(s: Nat) -> Real:
    return sqrt(zr1130(s) + zr1184(s) + zrl(0) * zr1084(s) ** 2)
def zM1197(i: Nat, p: Nat, q: Nat) -> Real:
    return zT1_69(i, min(zsel(4, 1, 2, p), zsel(4, 1, 2, q)), max(zsel(4, 1, 2, p), zsel(4, 1, 2, q))) if zsel(4, 1, 2, p) < 4 and zsel(4, 1, 2, q) < 4 else 0
def zM1198(i: Nat, p: Nat, q: Nat) -> Real:
    return zM712(i // zn65, p, q) + zM1197(i % zn65, p, q)
@table(zn286, 3, 3)
def zT2_1200(i: Nat, p: Nat, q: Nat) -> Real:
    return zM1198(i, p, q)
def zd1203(i0: Nat) -> Nat: ...
def zM1204(i: Nat, p: Nat, q: Nat) -> Real:
    return zT2_1200(i, min(zsel(2, 1, 4, p), zsel(2, 1, 4, q)), max(zsel(2, 1, 4, p), zsel(2, 1, 4, q))) if zsel(2, 1, 4, p) < 4 and zsel(2, 1, 4, q) < 4 else 0
assert all(0 < zT2_1200(i, 1, 1) and 0 < zT2_1200(i, 2, 2) - zT2_1200(i, 1, 2) * zT2_1200(i, 1, 2) / zT2_1200(i, 1, 1) for i in range(zn286))
def zM1207(i: Nat, p: Nat, q: Nat) -> Real:
    return zT2_1200(i, p, q) if zd1203(i) == 0 else zM1204(i, p, q)
assert all(0 < zM1207(i, 1, 1) and 0 < zM1207(i, 2, 2) - zM1207(i, 1, 2) * zM1207(i, 1, 2) / zM1207(i, 1, 1) for i in range(zn286))
def zW1212(s: Nat, i: Nat) -> Real:
    return zU291(0, zpe(0, 28, i))
def zM1213(i: Nat, p: Nat, q: Nat) -> Real:
    return zM1207(zpe(0, 28, i), p, q)
assert zpen(28) == zn286
zn1215 = zkn777(16)
def zW1216(s: Nat, i: Nat) -> Real:
    return zkW777(16, 0, i)
def zM1217(i: Nat, p: Nat, q: Nat) -> Real:
    return zM1213(zki777(16, i), p, q)
def zr1218(s: Nat) -> Real:
    return real(0) + zke777(16, 0)
@table(zn1215, 3, 3)
def zT2_1220(i: Nat, p: Nat, q: Nat) -> Real:
    return zM1217(i, p, q)
zn1221 = zn1215 * zNV0
def zW1222(s: Nat, i: Nat) -> Real:
    return zW1216(0, i // zNV0) * zU39(0, i % zNV0)
def zM1223(i: Nat, p: Nat, q: Nat) -> Real:
    return zT2_1220(i // zNV0, p, q) + zT2_40(i % zNV0, p, q)
def zr1224(s: Nat) -> Real:
    return sqrt(zrl(11)) * zr1218(0)
assert zrl(0) <= zrl(0)
# Left out here: 83 repetitive lines, which define zjh1227, zja1227, zjb1227, zjc1227, zjw1227, zjt1227, zkn1227, zkb1227, zko1227, zkp1227, zki1227, zkW1227 and more.

def zW1255(s: Nat, i: Nat) -> Real:
    return real(1 / 2) * zW1251(0, i)
def zr1256(s: Nat) -> Real:
    return abs(real(1 / 2)) * zr1253(0)
# Left out here: 130 repetitive lines, which define zM1259, zM1260, zT2_1262, zd1265, zM1266, zM1269, zW1274, zM1275, zW1278, zM1279, zr1280, zT2_1282 and more.

def zr1363(s: Nat) -> Real:
    return 0 + abs(1 / 2) * zr773(s)
zn1365 = zn700 * zNV0
def zW1366(s: Nat, i: Nat) -> Real:
    return zd698(s, i // zNV0) * zU39(0, i % zNV0)
def zM1367(i: Nat, p: Nat, q: Nat) -> Real:
    return zd699(i // zNV0, p, q) + zT2_40(i % zNV0, p, q)
def zr1368(s: Nat) -> Real:
    return sqrt(zrl(11)) * zr1363(s)
# Left out here: 71 repetitive lines, which define zW1372, zM1373, zr1374, zr1376, zW1379, zM1380, zr1381, zW1385, zM1386, zr1387, zW1390, zM1391 and more.

def zW1426(s: Nat, i: Nat) -> Real:
    return zW1419(s, i) if i < zn1418 else zW1419(s, i - zn1418)
def zM1427(i: Nat, p: Nat, q: Nat) -> Real:
    return zM1420(i, p, q) if i < zn1418 else zM1423(i - zn1418, p, q)
def zr1428(s: Nat) -> Real:
    return real(zr1421(s)) + zr1421(s)
zn1431 = zn1425 * zn65
def zW1432(s: Nat, i: Nat) -> Real:
    return zW1426(s, i // zn65) * zU68(0, i % zn65)
def zM1433(i: Nat, p: Nat, q: Nat) -> Real:
    return zM1427(i // zn65, p, q) + zM712(i % zn65, p, q)
def zW1434(s: Nat, i: Nat) -> Real:
    return zW1432(s, i) * zp32(pi / zM1433(i, 1, 1))
def zM1435(i: Nat, p: Nat, q: Nat) -> Real:
    return zM1433(i, zsel(2, 3, 4, p), zsel(2, 3, 4, q)) - zM1433(i, min(1, zsel(2, 3, 4, p)), max(1, zsel(2, 3, 4, p))) * zM1433(i, min(1, zsel(2, 3, 4, q)), max(1, zsel(2, 3, 4, q))) * (1 / zM1433(i, 1, 1))
def zr1436(s: Nat) -> Real:
    return sqrt((zr173(0) + zrl(0)) / zrl(0)) * zr1428(s)
# Left out here: 462 repetitive lines, which define zW1439, zM1440, zr1441, zW1444, zM1445, zW1448, zM1449, zr1450, zW1453, zM1454, zr1455, zW1458 and more.

def zW1774(s: Nat, i: Nat) -> Real:
    return zW666(0, i) if i < zn665 else zW1458(s, i - zn665)
def zM1775(i: Nat, p: Nat, q: Nat) -> Real:
    return zM667(i, p, q) if i < zn665 else zM1459(i - zn665, p, q)
def zr1776(s: Nat) -> Real:
    return real(zr668(0)) + zr1460(s)
def zW1778(s: Nat, i: Nat) -> Real:
    return real(2) * zW1760(s, i)
def zr1779(s: Nat) -> Real:
    return abs(real(2)) * zr1762(s)
zn1781 = zn1773 + zn1759
def zW1782(s: Nat, i: Nat) -> Real:
    return zW1774(s, i) if i < zn1773 else zW1778(s, i - zn1773)
def zM1783(i: Nat, p: Nat, q: Nat) -> Real:
    return zM1775(i, p, q) if i < zn1773 else zM1761(i - zn1773, p, q)
def zr1784(s: Nat) -> Real:
    return real(zr1776(s)) + zr1779(s)
def zW1786(s: Nat, i: Nat) -> Real:
    return real(-1) * zW1699(s, i)
def zr1787(s: Nat) -> Real:
    return abs(real(-1)) * zr1701(s)
zn1789 = zn1781 + zn1698
def zW1790(s: Nat, i: Nat) -> Real:
    return zW1782(s, i) if i < zn1781 else zW1786(s, i - zn1781)
def zM1791(i: Nat, p: Nat, q: Nat) -> Real:
    return zM1783(i, p, q) if i < zn1781 else zM1700(i - zn1781, p, q)
@table(3)
def zr1792(s: Nat) -> Real:
    return real(zr1784(s)) + zr1787(s)
assert zrl(0) <= zrl(4)
def zW1795(s: Nat, i: Nat) -> Real:
    return real(-1) * zW460(0, i)
def zr1796(s: Nat) -> Real:
    return abs(real(-1)) * zr563(0)
zn1798 = zn665 + zn459
def zW1799(s: Nat, i: Nat) -> Real:
    return zW666(0, i) if i < zn665 else zW1795(0, i - zn665)
def zM1800(i: Nat, p: Nat, q: Nat) -> Real:
    return zM667(i, p, q) if i < zn665 else zM461(i - zn665, p, q)
def zr1801(s: Nat) -> Real:
    return real(zr668(0)) + zr1796(0)
zn1803 = zkn203(40)
def zW1804(s: Nat, i: Nat) -> Real:
    return zkW203(40, 0, i)
def zM1805(i: Nat, p: Nat, q: Nat) -> Real:
    return zM1800(zki203(40, i), p, q)
def zr1806(s: Nat) -> Real:
    return zr1801(0) + zke203(40, 0)
assert all(0 < zM1805(i, 1, 1) for i in range(zn1803))
def zr1811(s: Nat) -> Real:
    return real(0) + zke129(62, 0)
assert zkn129(62) == 0
zn1813 = zkn777(19)
def zW1814(s: Nat, i: Nat) -> Real:
    return zkW777(19, s, i)
def zM1815(i: Nat, p: Nat, q: Nat) -> Real:
    return zT2_710(zki777(19, i), p, q)
def zr1816(s: Nat) -> Real:
    return zr773(s) + zke777(19, s)
@table(zn1803, 2, 2)
def zT1_1818(i: Nat, p: Nat, q: Nat) -> Real:
    return zM1805(i, p, q)
def zM1819(i: Nat, p: Nat, q: Nat) -> Real:
    return zT1_1818(i, min(zsel(1, 4, 4, p), zsel(1, 4, 4, q)), max(zsel(1, 4, 4, p), zsel(1, 4, 4, q))) if zsel(1, 4, 4, p) < 4 and zsel(1, 4, 4, q) < 4 else 0
@table(zn1813, 3, 3)
def zT2_1820(i: Nat, p: Nat, q: Nat) -> Real:
    return zM1815(i, p, q)
zn1821 = zn1813 * zn1803
def zW1822(s: Nat, i: Nat) -> Real:
    return zW1814(s, i // zn1803) * zW1804(0, i % zn1803)
def zM1823(i: Nat, p: Nat, q: Nat) -> Real:
    return zT2_1820(i // zn1803, p, q) + zM1819(i % zn1803, p, q)
def zW1824(s: Nat, i: Nat) -> Real:
    return zW1822(s, i) * zp32(pi / zM1823(i, 1, 1))
def zM1825(i: Nat, p: Nat, q: Nat) -> Real:
    return zM1823(i, zsel(2, 3, 4, p), zsel(2, 3, 4, q)) - zM1823(i, min(1, zsel(2, 3, 4, p)), max(1, zsel(2, 3, 4, p))) * zM1823(i, min(1, zsel(2, 3, 4, q)), max(1, zsel(2, 3, 4, q))) * (1 / zM1823(i, 1, 1))
@table(3)
def zr1826(s: Nat) -> Real:
    return zr1811(0) * zr1816(s) + zr827(s) * zr1806(0)
# Left out here: 86 repetitive lines, which define zW1829, zM1830, zr1831, zW1834, zM1835, zjh1837, zja1837, zjb1837, zjc1837, zjw1837, zjt1837, zkn1837 and more.

def zr1871(s: Nat) -> Real:
    return zr1856(0) * zr1861(s) + zr958(s) * zr1851(0)
# Left out here: 216 repetitive lines, which define zW1874, zM1875, zr1876, zW1879, zM1880, zW1883, zM1884, zr1885, zW1888, zM1889, zr1890, zW1892 and more.

def zW2024(s: Nat, i: Nat) -> Real:
    return zd2023(s) * zU68(0, i)
def zr2025(s: Nat) -> Real:
    return abs(zd2023(s)) * real(0)
zn2027 = zn2017 + zn65
def zW2028(s: Nat, i: Nat) -> Real:
    return zW2018(s, i) if i < zn2017 else zW2024(s, i - zn2017)
def zM2029(i: Nat, p: Nat, q: Nat) -> Real:
    return zM2019(i, p, q) if i < zn2017 else zT1_69(i - zn2017, p, q)
# Left out here: 87 repetitive lines, which define zr2030, zd2033, zW2034, zr2035, zW2038, zM2039, zr2040, zd2042, zd2043, zg2044, zjh2046, zja2046 and more.

def zr2079(s: Nat) -> Real:
    return sqrt(zrl(0) / zrl(2)) * zr2077(s)
# Left out here: 417 repetitive lines, which define zW2081, zr2082, zW2085, zM2086, zr2087, zW2090, zM2091, zr2092, zr2097, zW2100, zM2101, zr2102 and more.

def zM2358(i: Nat, p: Nat, q: Nat) -> Real:
    return zM2354(i // zNV0, p, q) + zT2_40(i % zNV0, p, q)
# Left out here: 187 repetitive lines, which define zW2362, zM2363, zr2364, zW2367, zM2368, zr2369, zr2371, zM2374, zW2377, zM2378, zW2382, zM2383 and more.

def zr2506(s: Nat) -> Real:
    return sqrt(zrl(11) * (zr179(0) + 1 / 1000 * real(1) ** 2))
def zW2508(s: Nat, i: Nat) -> Real:
    return real(1) * zU840(s, i)
# Left out here: 243 repetitive lines, which define zr2510, zW2514, zM2515, zr2516, zr2521, zM2524, zT2_2525, zW2527, zM2528, zW2532, zM2533, zr2534 and more.

def zr2697(s: Nat) -> Real:
    return zr2694(s) + zr2371(0) * zr2635(s)
# Left out here: 300 repetitive lines, which define zr2699, zr2701, zjh2703, zja2703, zjb2703, zjc2703, zjw2703, zjt2703, zkn2703, zkb2703, zko2703, zkp2703 and more.

def zW2905(s: Nat, i: Nat) -> Real:
    return real(2) * zd960(s, i)
def zr2907(s: Nat) -> Real:
    return abs(real(2)) * zr1080(s)
def zW2909(s: Nat, i: Nat) -> Real:
    return real(-1) * zd960(s, i)
def zr2911(s: Nat) -> Real:
    return abs(real(-1)) * zr1137(s)
zn2913 = zn962 + zn962
def zW2914(s: Nat, i: Nat) -> Real:
    return zW2905(s, i) if i < zn962 else zW2909(s, i - zn962)
def zM2915(i: Nat, p: Nat, q: Nat) -> Real:
    return zT2_965(i, p, q) if i < zn962 else zT2_1025(i - zn962, p, q)
# Left out here: 981 repetitive lines, which define zr2917, zW2921, zM2922, zr2923, zr2928, zT2_2931, zW2933, zM2934, zW2938, zM2939, zr2940, zW2943 and more.

def zW3649(s: Nat, i: Nat) -> Real:
    return zW3639(s, i // zn3606) * zW3607(s, i % zn3606)
def zM3650(i: Nat, p: Nat, q: Nat) -> Real:
    return zM3646(i // zn3606, p, q) + zM3647(i % zn3606, p, q)
def zW3651(s: Nat, i: Nat) -> Real:
    return zW3649(s, i) * zp32(pi / zM3650(i, 1, 1))
def zM3652(i: Nat, p: Nat, q: Nat) -> Real:
    return zM3650(i, zsel(2, 3, 4, p), zsel(2, 3, 4, q)) - zM3650(i, min(1, zsel(2, 3, 4, p)), max(1, zsel(2, 3, 4, p))) * zM3650(i, min(1, zsel(2, 3, 4, q)), max(1, zsel(2, 3, 4, q))) * (1 / zM3650(i, 1, 1))
@table(3)
def zr3653(s: Nat) -> Real:
    return zr3609(s) * zr3643(s) + (zr3611(s) + zr3609(s)) * zr3641(s)
# Left out here: 191 repetitive lines, which define zW3656, zM3657, zW3660, zM3661, zr3662, zW3665, zM3666, zW3669, zM3670, zr3671, zW3674, zM3675 and more.

def zr3783(s: Nat) -> Real:
    return zr3616(s) * zr3774(s) + (zr3618(s) + zr3616(s)) * zr3772(s)
# Left out here: 51 repetitive lines, which define zW3786, zM3787, zW3790, zM3791, zr3792, zW3795, zM3796, zW3799, zM3800, zr3801, zW3804, zM3805 and more.

def zW3821(s: Nat, i: Nat) -> Real:
    return zU3811(s, i // zn3808) * zU3811(s, i % zn3808)
def zM3822(i: Nat, p: Nat, q: Nat) -> Real:
    return zT2_3818(i // zn3808, p, q) + zT2_3818(i % zn3808, p, q)
def zW3824(s: Nat, i: Nat) -> Real:
    return zW3821(s, i) * zp32(pi / zM3822(i, 1, 1))
def zM3825(i: Nat, p: Nat, q: Nat) -> Real:
    return zM3822(i, zsel(2, 3, 4, p), zsel(2, 3, 4, q)) - zM3822(i, min(1, zsel(2, 3, 4, p)), max(1, zsel(2, 3, 4, p))) * zM3822(i, min(1, zsel(2, 3, 4, q)), max(1, zsel(2, 3, 4, q))) * (1 / zM3822(i, 1, 1))
assert all(0 < zM3822(i, 1, 1) for i in range(zn3820))
@table(3, zn3820)
def zU3827(s: Nat, i: Nat) -> Real:
    return zW3824(s, i)
@table(zn3820, 2, 2)
def zT1_3828(i: Nat, p: Nat, q: Nat) -> Real:
    return zM3825(i, p, q)
@table(3)
def zr3830(s: Nat) -> Real:
    return sum(abs(zU3827(s, i)) * exp(-(zT1_3828(i, zsel(2, 3, 4, 0), zsel(2, 3, 4, 0)) - zT1_3828(i, min(1, zsel(2, 3, 4, 0)), max(1, zsel(2, 3, 4, 0))) * zT1_3828(i, min(1, zsel(2, 3, 4, 0)), max(1, zsel(2, 3, 4, 0))) * (1 / zT1_3828(i, 1, 1)))) for i in range(zn3820))
assert all(0 < zT1_3828(i, 1, 1) for i in range(zn3820))
def zr3832(s: Nat) -> Real:
    return 1 / sqrt(zrl(0)) * zr809(s)
@table(zn77, 3, 3)
def zT2_3834(i: Nat, p: Nat, q: Nat) -> Real:
    return zM187(i, p, q)
zn3835 = zn705 * zn77
def zW3836(s: Nat, i: Nat) -> Real:
    return zU709(s, i // zn77) * zU80(0, i % zn77)
def zM3837(i: Nat, p: Nat, q: Nat) -> Real:
    return zT2_710(i // zn77, p, q) + zT2_3834(i % zn77, p, q)
def zr3838(s: Nat) -> Real:
    return 9 * (sqrt(zrl(11)) * zr773(s))
# Left out here: 63 repetitive lines, which define zjh3840, zja3840, zjb3840, zjc3840, zjw3840, zjt3840, zkn3840, zkb3840, zko3840, zkp3840, zki3840, zkW3840 and more.

def zW3854(s: Nat, i: Nat) -> Real:
    return zU788(s, i) if i < zn785 else zW3848(s, i - zn785)
# Left out here: 193 repetitive lines, which define zM3855, zr3856, zW3859, zM3860, zU3861, zT2_3862, zM3866, zT2_3868, zW3871, zM3872, zW3874, zM3875 and more.

def zr3993(s: Nat) -> Real:
    return real(2) * zr593(0)
def zr3994(s: Nat) -> Real:
    return abs(real(2)) * zr594(0)
def zr3996(s: Nat) -> Real:
    return zr3993(0) + zr611(0)
def zr3997(s: Nat) -> Real:
    return zr3994(0) + zr612(0)
def zr3999(s: Nat) -> Real:
    return real(-1) * zrl(16)
def zr4000(s: Nat) -> Real:
    return abs(real(-1)) * real(0)
def zr4002(s: Nat) -> Real:
    return zr3996(0) + zr3999(0)
def zr4003(s: Nat) -> Real:
    return zr3997(0) + zr4000(0)
@table(zn1610, 2, 2)
def zT1_4005(i: Nat, p: Nat, q: Nat) -> Real:
    return zM1612(i, p, q)
@table(3, zn1610)
def zX4007(s: Nat, i: Nat) -> Real:
    return zW1611(s, i) * exp(-zT1_4005(i, 0, 0))
@table(3, zn71)
def zR4008(s: Nat, j: Nat) -> Real:
    return exp(-zT1_75(j, 0, 0)) * zpi ** 1 * sum(zX4007(s, i) * ze1(zT1_4005(i, 1, 1) + zT1_75(j, 1, 1), zT1_4005(i, 0, 1) + zT1_75(j, 0, 1)) for i in range(zn1610))
@table(3)
def zr4009(s: Nat) -> Real:
    return sum(zU74(0, j) * zR4008(s, j) for j in range(zn71))
assert all(0 < zT1_4005(i, 1, 1) for i in range(zn1610))
def zr4010(s: Nat) -> Real:
    return zr1613(s) * zr183(0)
def zr4013(s: Nat) -> Real:
    return zr4002(0) + zr4009(s)
def zr4014(s: Nat) -> Real:
    return zr4003(0) + zr4010(s)
def zr4016(s: Nat) -> Real:
    return real(1 / 2) * zr4013(s)
def zr4017(s: Nat) -> Real:
    return abs(real(1 / 2)) * zr4014(s)
def zW4019(s: Nat, i: Nat) -> Real:
    return real(-1) * zW2777(s, i)
def zr4020(s: Nat) -> Real:
    return abs(real(-1)) * zr2779(s)
zn4022 = zn3134 + zn2776
def zW4023(s: Nat, i: Nat) -> Real:
    return zW3135(s, i) if i < zn3134 else zW4019(s, i - zn3134)
def zM4024(i: Nat, p: Nat, q: Nat) -> Real:
    return zM3136(i, p, q) if i < zn3134 else zM2778(i - zn3134, p, q)
def zr4025(s: Nat) -> Real:
    return real(zr3137(s)) + zr4020(s)
zn4027 = zkn1837(30)
def zW4028(s: Nat, i: Nat) -> Real:
    return zkW1837(30, 0, i)
def zM4029(i: Nat, p: Nat, q: Nat) -> Real:
    return zM388(zki1837(30, i), p, q)
def zr4030(s: Nat) -> Real:
    return zr389(0) + zke1837(30, 0)
@table(zn4027, 2, 2)
def zT1_4032(i: Nat, p: Nat, q: Nat) -> Real:
    return zM4029(i, p, q)
def zM4033(i: Nat, p: Nat, q: Nat) -> Real:
    return zT1_4032(i, min(zsel(1, 4, 4, p), zsel(1, 4, 4, q)), max(zsel(1, 4, 4, p), zsel(1, 4, 4, q))) if zsel(1, 4, 4, p) < 4 and zsel(1, 4, 4, q) < 4 else 0
@table(1, zn4027)
def zU4034(s: Nat, i: Nat) -> Real:
    return zW4028(0, i)
@table(zn4027, 3, 3)
def zT2_4035(i: Nat, p: Nat, q: Nat) -> Real:
    return zM4033(i, p, q)
zn4036 = zn3905 * zn4027
def zW4037(s: Nat, i: Nat) -> Real:
    return zU3908(s, i // zn4027) * zU4034(0, i % zn4027)
def zM4038(i: Nat, p: Nat, q: Nat) -> Real:
    return zT2_3909(i // zn4027, p, q) + zT2_4035(i % zn4027, p, q)
def zr4039(s: Nat) -> Real:
    return sqrt(zr3927(s)) * zr4030(0) + zr356(0) * zr1080(s)
# Left out here: 85 repetitive lines, which define zW4042, zM4043, zr4044, zW4046, zr4047, zW4050, zM4051, zr4052, zW4055, zM4056, zr4057, zT1_4059 and more.

@table(3)
def zr4095(s: Nat) -> Real:
    return zr4092(s)
def zW4096(s: Nat, i: Nat) -> Real:
    return zr4095(s) * zU840(s, i)
def zr4097(s: Nat) -> Real:
    return abs(zr4092(s)) * zr906(s) + zr4093(s) * zr910(s)
zn4099 = zn4076 + zn836
def zW4100(s: Nat, i: Nat) -> Real:
    return zW4077(s, i) if i < zn4076 else zW4096(s, i - zn4076)
def zM4101(i: Nat, p: Nat, q: Nat) -> Real:
    return zM4078(i, p, q) if i < zn4076 else zT2_841(i - zn4076, p, q)
def zr4102(s: Nat) -> Real:
    return real(zr4079(s)) + zr4097(s)
def zr4104(s: Nat) -> Real:
    return zr585(0) + zr640(0)
def zr4105(s: Nat) -> Real:
    return zr586(0) + zr641(0)
def zW4107(s: Nat, i: Nat) -> Real:
    return zr4104(0) * zd960(s, i)
def zr4108(s: Nat) -> Real:
    return abs(zr4104(0)) * zr1080(s) + zr4105(0) * zr1084(s)
# Left out here: 82 repetitive lines, which define zW4110, zr4111, zW4114, zM4115, zr4116, zW4118, zr4119, zW4122, zM4123, zr4124, zW4126, zr4127 and more.

@table(3)
def zr4163(s: Nat) -> Real:
    return abs(zr4016(s)) * zr773(s) + zr4017(s) * zr778(s)
zn4165 = zn4153 + zn705
def zW4166(s: Nat, i: Nat) -> Real:
    return zW4158(s, i) if i < zn4153 else zW4162(s, i - zn4153)
def zM4167(i: Nat, p: Nat, q: Nat) -> Real:
    return zM4155(i, p, q) if i < zn4153 else zT2_710(i - zn4153, p, q)
def zr4168(s: Nat) -> Real:
    return real(zr4159(s)) + zr4163(s)
def zr4170(s: Nat) -> Real:
    return 1 / sqrt(zrl(0)) * zr4168(s)
zn4172 = zn4134 + zn4165
def zW4173(s: Nat, i: Nat) -> Real:
    return zW4135(s, i) if i < zn4134 else zW4166(s, i - zn4134)
def zM4174(i: Nat, p: Nat, q: Nat) -> Real:
    return zM4136(i, p, q) if i < zn4134 else zM4167(i - zn4134, p, q)
def zr4175(s: Nat) -> Real:
    return real(zr4137(s)) + zr4170(s)
def zW4178(s: Nat, i: Nat) -> Real:
    return zW4122(s, zpe(0, 114, i))
def zM4179(i: Nat, p: Nat, q: Nat) -> Real:
    return zM4123(zpe(0, 114, i), p, q)
assert zpen(114) == zn4121
zn4181 = zkn3453(41)
def zW4182(s: Nat, i: Nat) -> Real:
    return zkW3453(41, s, i)
def zM4183(i: Nat, p: Nat, q: Nat) -> Real:
    return zM4179(zki3453(41, i), p, q)
def zr4184(s: Nat) -> Real:
    return zr4124(s) + zke3453(41, s)
def zd4186(i0: Nat) -> Nat: ...
def zM4187(i: Nat, p: Nat, q: Nat) -> Real:
    return zM4174(i, min(zsel(2, 1, 4, p), zsel(2, 1, 4, q)), max(zsel(2, 1, 4, p), zsel(2, 1, 4, q))) if zsel(2, 1, 4, p) < 4 and zsel(2, 1, 4, q) < 4 else 0
assert all(0 < zM4174(i, 1, 1) and 0 < zM4174(i, 2, 2) - zM4174(i, 1, 2) * zM4174(i, 1, 2) / zM4174(i, 1, 1) for i in range(zn4172))
def zM4190(i: Nat, p: Nat, q: Nat) -> Real:
    return zM4174(i, p, q) if zd4186(i) == 0 else zM4187(i, p, q)
assert all(0 < zM4190(i, 1, 1) and 0 < zM4190(i, 2, 2) - zM4190(i, 1, 2) * zM4190(i, 1, 2) / zM4190(i, 1, 1) for i in range(zn4172))
def zW4195(s: Nat, i: Nat) -> Real:
    return zW4173(s, zpe(0, 115, i))
def zM4196(i: Nat, p: Nat, q: Nat) -> Real:
    return zM4190(zpe(0, 115, i), p, q)
assert zpen(115) == zn4172
zn4198 = zkn1233(17)
def zW4199(s: Nat, i: Nat) -> Real:
    return zkW1233(17, s, i)
def zM4200(i: Nat, p: Nat, q: Nat) -> Real:
    return zM4196(zki1233(17, i), p, q)
def zr4201(s: Nat) -> Real:
    return zr4175(s) + zke1233(17, s)
def zW4204(s: Nat, i: Nat) -> Real:
    return zW4199(s, zpe(0, 116, i))
def zM4205(i: Nat, p: Nat, q: Nat) -> Real:
    return zM4200(zpe(0, 116, i), p, q)
assert zpen(116) == zn4198
zn4207 = zkn1233(18)
def zW4208(s: Nat, i: Nat) -> Real:
    return zkW1233(18, s, i)
def zM4209(i: Nat, p: Nat, q: Nat) -> Real:
    return zM4205(zki1233(18, i), p, q)
def zr4210(s: Nat) -> Real:
    return zr4201(s) + zke1233(18, s)
def zW4213(s: Nat, i: Nat) -> Real:
    return zW4182(s, zpe(0, 117, i))
def zM4214(i: Nat, p: Nat, q: Nat) -> Real:
    return zM4183(zpe(0, 117, i), p, q)
assert zpen(117) == zn4181
zn4216 = zkn3453(42)
def zW4217(s: Nat, i: Nat) -> Real:
    return zkW3453(42, s, i)
def zM4218(i: Nat, p: Nat, q: Nat) -> Real:
    return zM4214(zki3453(42, i), p, q)
def zr4219(s: Nat) -> Real:
    return zr4184(s) + zke3453(42, s)
assert zrl(0) <= zrl(7)
def zW4222(s: Nat, i: Nat) -> Real:
    return zlam(s, 6) * zU709(0, i)
def zr4223(s: Nat) -> Real:
    return abs(zlam(s, 6)) * zr773(0)
def zW4225(s: Nat, i: Nat) -> Real:
    return real(-1 / 2) * zW4222(s, i)
def zr4226(s: Nat) -> Real:
    return abs(real(-1 / 2)) * zr4223(s)
# Left out here: 63 repetitive lines, which define zW4229, zM4230, zr4231, zd4233, zM4234, zM4237, zr4241, zW4244, zM4245, zr4246, zW4249, zM4250 and more.

assert all(0 < zd4259(i, 1, 1) for i in range(zn4260))
def zM4263(i: Nat, p: Nat, q: Nat) -> Real:
    return zd4259(i, min(zsel(4, 1, 2, p), zsel(4, 1, 2, q)), max(zsel(4, 1, 2, p), zsel(4, 1, 2, q))) if zsel(4, 1, 2, p) < 4 and zsel(4, 1, 2, q) < 4 else 0
zn4264 = zn65 * zn4260
def zW4265(s: Nat, i: Nat) -> Real:
    return zU68(0, i // zn4260) * zd4258(s, i % zn4260)
# Left out here: 62 repetitive lines, which define zM4266, zd4268, zd4269, zM4273, zW4275, zM4276, zW4279, zM4280, zW4284, zM4285, zW4288, zM4289 and more.

def zC4319(c: Nat, b: Nat) -> Nat:
    @table(zn4309, 3, 3)
    def P(i: Nat, p: Nat, q: Nat) -> Real:
        return zM4311(i, p, q)
    @table(6, zn4309, 3, 3)
    def S1(t: Nat, j: Nat, p: Nat, q: Nat) -> Real:
        return P(j, p, q) - P(j, min(1, p), max(1, p)) * P(j, min(1, q), max(1, q)) * (zd4314(t) / (1 + zd4314(t) * P(j, 1, 1)))
    @table(6, zn4309, 3, 3)
    def S2(t: Nat, j: Nat, p: Nat, q: Nat) -> Real:
        return S1(t, j, p, q) - S1(t, j, min(2, p), max(2, p)) * S1(t, j, min(2, q), max(2, q)) * (zd4314(t) / (1 + zd4314(t) * S1(t, j, 2, 2)))
    @table(6, zn4309)
    def F(t: Nat, j: Nat) -> Real:
        return zd4315(t) * ((1 / zp32(1 + zd4314(t) * P(j, 1, 1))) / zp32(1 + zd4314(t) * S1(t, j, 2, 2))) * exp(-S2(t, j, 0, 0)) * zpi ** 2
    @table(zn4309)
    def X(i: Nat) -> Real:
        return exp(-P(i, 0, 0))
    @table(zn4309, zn4309)
    def K(i: Nat, j: Nat) -> Real:
        return X(i) * sum(F(t, j) * (ze2(P(i, 1, 1) + S2(t, j, 1, 1), P(i, 1, 2) + S2(t, j, 1, 2), P(i, 2, 2) + S2(t, j, 2, 2), P(i, 0, 1) + S2(t, j, 0, 1), P(i, 0, 2) + S2(t, j, 0, 2)) + ze2(P(i, 2, 2) + S2(t, j, 1, 1), P(i, 1, 2) + S2(t, j, 1, 2), P(i, 1, 1) + S2(t, j, 2, 2), P(i, 0, 2) + S2(t, j, 0, 1), P(i, 0, 1) + S2(t, j, 0, 2))) for t in range(6)) if j <= i else 0
    @table(3, zn4309)
    def E(s: Nat, i: Nat) -> Real:
        return zW4310(s, i)
    return 0 if all(0 < P(i, 1, 1) and 0 < P(i, 2, 2) - P(i, 1, 2) * P(i, 1, 2) / P(i, 1, 1) for i in range(zn4309)) and all(0 <= zd4318(s) and sum(E(s, i) * (E(s, i) * K(i, i) + 2 * sum(E(s, j) * K(i, j) for j in range(i))) for i in range(zn4309)) <= zd4318(s) * zd4318(s) for s in range(3)) else 1
@table(3)
def zr4320(s: Nat) -> Real:
    return zr4312(s) + zr4312(s) + sqrt(2) * zd4318(s)
assert zC4319(0, 0) == 0
# Left out here: 881 repetitive lines, which define zr4323, zr4324, zr4326, zr4327, zr4329, zr4330, zT1_4332, zX4334, zR4335, zr4336, zr4337, zr4340 and more.

def zW4899(s: Nat, i: Nat) -> Real:
    return zW4753(s, i) if i < zn4752 else zW1355(0, i - zn4752)
def zM4900(i: Nat, p: Nat, q: Nat) -> Real:
    return zM4754(i, p, q) if i < zn4752 else zM1356(i - zn4752, p, q)
def zr4901(s: Nat) -> Real:
    return real(zr4755(s)) + zr1357(0)
zn4903 = zn4898 + zn1634
def zW4904(s: Nat, i: Nat) -> Real:
    return zW4899(s, i) if i < zn4898 else zW1635(s, i - zn4898)
def zM4905(i: Nat, p: Nat, q: Nat) -> Real:
    return zM4900(i, p, q) if i < zn4898 else zM1636(i - zn4898, p, q)
def zr4906(s: Nat) -> Real:
    return real(zr4901(s)) + zr1637(s)
def zr4908(s: Nat) -> Real:
    return zr579(0) + zr593(0)
def zr4909(s: Nat) -> Real:
    return zr580(0) + zr594(0)
def zr4911(s: Nat) -> Real:
    return zr4908(0) + zr619(0)
def zr4912(s: Nat) -> Real:
    return zr4909(0) + zr620(0)
def zr4914(s: Nat) -> Real:
    return zr4911(0) + zr3999(0)
def zr4915(s: Nat) -> Real:
    return zr4912(0) + zr4000(0)
@table(1)
def zr4917(s: Nat) -> Real:
    return zr4914(0)
def zW4918(s: Nat, i: Nat) -> Real:
    return zr4917(0) * zd960(s, i)
def zr4919(s: Nat) -> Real:
    return abs(zr4914(0)) * zr1080(s) + zr4915(0) * zr1084(s)
def zr4921(s: Nat) -> Real:
    return 1 / sqrt(zrl(0)) * zr4919(s)
zn4923 = zn4903 + zn962
def zW4924(s: Nat, i: Nat) -> Real:
    return zW4904(s, i) if i < zn4903 else zW4918(s, i - zn4903)
def zM4925(i: Nat, p: Nat, q: Nat) -> Real:
    return zM4905(i, p, q) if i < zn4903 else zT2_965(i - zn4903, p, q)
def zr4926(s: Nat) -> Real:
    return real(zr4906(s)) + zr4921(s)
def zW4929(s: Nat, i: Nat) -> Real:
    return zW4924(s, zpe(0, 131, i))
def zM4930(i: Nat, p: Nat, q: Nat) -> Real:
    return zM4925(zpe(0, 131, i), p, q)
assert zpen(131) == zn4923
zn4932 = zkn1233(21)
def zW4933(s: Nat, i: Nat) -> Real:
    return zkW1233(21, s, i)
def zM4934(i: Nat, p: Nat, q: Nat) -> Real:
    return zM4930(zki1233(21, i), p, q)
def zr4935(s: Nat) -> Real:
    return zr4926(s) + zke1233(21, s)
def zW4938(s: Nat, i: Nat) -> Real:
    return zW4933(s, zpe(0, 132, i))
def zM4939(i: Nat, p: Nat, q: Nat) -> Real:
    return zM4934(zpe(0, 132, i), p, q)
assert zpen(132) == zn4932
zn4941 = zkn1233(22)
def zW4942(s: Nat, i: Nat) -> Real:
    return zkW1233(22, s, i)
def zM4943(i: Nat, p: Nat, q: Nat) -> Real:
    return zM4939(zki1233(22, i), p, q)
def zr4944(s: Nat) -> Real:
    return zr4935(s) + zke1233(22, s)
assert zrl(0) <= zrl(5)
def zW4947(s: Nat, i: Nat) -> Real:
    return zlam(s, 4) * zd960(0, i)
# Left out here: 162 repetitive lines, which define zr4948, zW4950, zr4951, zW4954, zM4955, zr4956, zr4958, zW4961, zM4962, zr4963, zW4966, zM4967 and more.

def zr5061(s: Nat) -> Real:
    return real(-2) * zr627(0)
def zr5062(s: Nat) -> Real:
    return abs(real(-2)) * zr628(0)
def zr5064(s: Nat) -> Real:
    return zr5058(0) + zr5061(0)
def zr5065(s: Nat) -> Real:
    return zr5059(0) + zr5062(0)
def zr5067(s: Nat) -> Real:
    return zr5064(0) + zr3999(0)
def zr5068(s: Nat) -> Real:
    return zr5065(0) + zr4000(0)
assert all(0 < zM1252(i, 1, 1) and 0 < zM1252(i, 2, 2) - zM1252(i, 1, 2) * zM1252(i, 1, 2) / zM1252(i, 1, 1) for i in range(zn1250))
def zW5074(s: Nat, i: Nat) -> Real:
    return zW1255(0, zpe(0, 135, i))
def zM5075(i: Nat, p: Nat, q: Nat) -> Real:
    return zM1252(zpe(0, 135, i), p, q)
assert zpen(135) == zn1250
zn5077 = zkn3453(57)
def zW5078(s: Nat, i: Nat) -> Real:
    return zkW3453(57, 0, i)
def zM5079(i: Nat, p: Nat, q: Nat) -> Real:
    return zM5075(zki3453(57, i), p, q)
def zr5080(s: Nat) -> Real:
    return real(0) + zke3453(57, 0)
zn5082 = zkn3453(58)
def zW5083(s: Nat, i: Nat) -> Real:
    return zkW3453(58, 0, i)
def zM5084(i: Nat, p: Nat, q: Nat) -> Real:
    return zM5079(zki3453(58, i), p, q)
def zr5085(s: Nat) -> Real:
    return zr5080(0) + zke3453(58, 0)
def zr5087(s: Nat) -> Real:
    return zr5085(0) + zke3453(59, 0)
assert zkn3453(59) == 0
@table(1, zn1250)
def zU5089(s: Nat, i: Nat) -> Real:
    return zW1255(0, i)
@table(zn1250, 3, 3)
def zT2_5090(i: Nat, p: Nat, q: Nat) -> Real:
    return zM1252(i, p, q)
@table(1, zn1250)
def zX5092(s: Nat, i: Nat) -> Real:
    return zU5089(0, i) * exp(-zT2_5090(i, 0, 0))
@table(1, zn705)
def zR5093(s: Nat, j: Nat) -> Real:
    return exp(-zT2_710(j, 0, 0)) * zpi ** 2 * sum(zX5092(s, i) * ze2(zT2_5090(i, 1, 1) + zT2_710(j, 1, 1), zT2_5090(i, 1, 2) + zT2_710(j, 1, 2), zT2_5090(i, 2, 2) + zT2_710(j, 2, 2), zT2_5090(i, 0, 1) + zT2_710(j, 0, 1), zT2_5090(i, 0, 2) + zT2_710(j, 0, 2)) for i in range(zn1250))
@table(1)
def zr5094(s: Nat) -> Real:
    return sum(zU709(0, j) * zR5093(0, j) for j in range(zn705))
assert all(0 < zT2_5090(i, 1, 1) and 0 < zT2_5090(i, 2, 2) - zT2_5090(i, 1, 2) * zT2_5090(i, 1, 2) / zT2_5090(i, 1, 1) for i in range(zn1250))
def zr5095(s: Nat) -> Real:
    return real(zr1256(0)) * zr1190(0) + real(zr773(0)) * zr5087(0)
# Left out here: 52 repetitive lines, which define zr5098, zr5099, zW5105, zM5106, zW5109, zM5110, zr5111, zW5114, zM5115, zW5118, zM5119, zr5120 and more.

@table(1)
def zr5134(s: Nat) -> Real:
    return zr5099(0) + zr5130(0)
# Left out here: 56 repetitive lines, which define zW5140, zM5141, zW5144, zM5145, zr5146, zjh5148, zja5148, zjb5148, zjc5148, zjw5148, zjt5148, zkn5148 and more.

@table(1)
def zr5160(s: Nat) -> Real:
    return sum(zd960(0, j) * zR5159(0, j) for j in range(zn962))
# Left out here: 104 repetitive lines, which define zr5161, zr5164, zr5165, zr5167, zr5168, zW5174, zM5175, zW5178, zM5179, zr5180, zW5183, zM5184 and more.

# linear
def zW5222(s: Nat, i: Nat) -> Real:
    return zU709(s, i) - ztau(s) * zU709(0, i)
@table(3, zn705)
def zU5223(s: Nat, i: Nat) -> Real:
    return zW5222(s, i)
def zr5225(s: Nat) -> Real:
    return zr739(s) + abs(ztau(s)) * zr739(0)
# Left out here: 49 repetitive lines, which define zr5227, zr5232, zr5236, zW5238, zW5241, zU5242, zW5245, zr5249, zr5252, zr5254, zr5256, zr5258 and more.

@table(3)
def zr5277(s: Nat) -> Real:
    return sqrt(zr5275(s) + zrl(0) * zr5236(s) ** 2)
# Left out here: 59 repetitive lines, which define zW5279, zU5280, zr5282, zr5284, zr5289, zr5293, zW5295, zW5298, zU5299, zW5302, zr5306, zr5309 and more.

def zW5336(s: Nat, i: Nat) -> Real:
    return zd960(s, i) - ztau(s) * zd960(0, i)
# Left out here: 120 repetitive lines, which define zU5337, zr5339, zr5341, zr5343, zr5345, zr5348, zr5352, zW5354, zW5357, zU5358, zW5361, zr5365 and more.

def zr5456(s: Nat) -> Real:
    return 6 * zr5454(s)
def zW5458(s: Nat, i: Nat) -> Real:
    return real(4) * zU5337(s, i)
def zr5459(s: Nat) -> Real:
    return abs(real(4)) * zr5348(s)
def zW5461(s: Nat, i: Nat) -> Real:
    return real(-2) * zU5337(s, i)
# Left out here: 45 repetitive lines, which define zr5462, zW5464, zr5465, zr5468, zW5474, zM5475, zW5478, zM5479, zr5480, zW5483, zM5484, zr5485 and more.

@table(3)
def zr5496(s: Nat) -> Real:
    return sum(zU5223(s, j) * zR5495(0, j) for j in range(zn705))
assert all(0 < zT2_5492(i, 1, 1) and 0 < zT2_5492(i, 2, 2) - zT2_5492(i, 1, 2) * zT2_5492(i, 1, 2) / zT2_5492(i, 1, 1) for i in range(zn4207))
@table(3)
def zr5497(s: Nat) -> Real:
    return real(zr4210(0)) * zr5449(s) + real(zr5232(s)) * zr5487(0)
# Left out here: 38 repetitive lines, which define zW5502, zM5503, zW5506, zM5507, zr5508, zW5511, zM5512, zr5513, zr5515, zU5517, zT2_5518, zX5520 and more.

def zr5523(s: Nat) -> Real:
    return real(zr4184(0)) * zr5236(s) + real(zr5232(s)) * zr5515(0)
# Left out here: 234 repetitive lines, which define zr5525, zr5526, zW5533, zM5534, zW5537, zM5538, zr5539, zW5542, zM5543, zW5546, zM5547, zr5548 and more.

def zr5686(s: Nat) -> Real:
    return real(2) * zr5525(s)
def zr5687(s: Nat) -> Real:
    return abs(real(2)) * zr5526(s)
def zr5690(s: Nat) -> Real:
    return real(2) * zr5602(s)
def zr5691(s: Nat) -> Real:
    return abs(real(2)) * zr5603(s)
def zr5693(s: Nat) -> Real:
    return zr5686(s) + zr5690(s)
@table(3)
def zr5694(s: Nat) -> Real:
    return zr5687(s) + zr5691(s)
def zr5697(s: Nat) -> Real:
    return zr5693(s) + zr5681(s)
def zr5698(s: Nat) -> Real:
    return zr5694(s) + zr5682(s)
def zW5700(s: Nat, i: Nat) -> Real:
    return real(4) * zd960(s, i)
def zr5701(s: Nat) -> Real:
    return abs(real(4)) * zr1080(s)
def zW5703(s: Nat, i: Nat) -> Real:
    return real(-2) * zd960(s, i)
def zr5704(s: Nat) -> Real:
    return abs(real(-2)) * zr1137(s)
def zW5706(s: Nat, i: Nat) -> Real:
    return zW5700(s, i) if i < zn962 else zW5703(s, i - zn962)
def zr5707(s: Nat) -> Real:
    return real(zr5701(s)) + zr5704(s)
def zr5710(s: Nat) -> Real:
    return zr5707(0) + zke5148(44, 0)
assert zkn5148(44) == 0
def zW5713(s: Nat, i: Nat) -> Real:
    return zr4835(s) * zW3607(s, i)
# Left out here: 42 repetitive lines, which define zr5714, zW5716, zr5717, zW5720, zM5721, zr5722, zW5724, zr5725, zW5727, zr5728, zW5731, zM5732 and more.

@table(3, zn5730)
def zX5745(s: Nat, i: Nat) -> Real:
    return zU5741(s, i) * exp(-zT2_5742(i, 0, 0))
@table(3, zn2913)
def zR5746(s: Nat, j: Nat) -> Real:
    return exp(-zT2_5648(j, 0, 0)) * zpi ** 2 * sum(zX5745(s, i) * ze2(zT2_5742(i, 1, 1) + zT2_5648(j, 1, 1), zT2_5742(i, 1, 2) + zT2_5648(j, 1, 2), zT2_5742(i, 2, 2) + zT2_5648(j, 2, 2), zT2_5742(i, 0, 1) + zT2_5648(j, 0, 1), zT2_5742(i, 0, 2) + zT2_5648(j, 0, 2)) for i in range(zn5730))
@table(3)
def zr5747(s: Nat) -> Real:
    return sum(zU5743(0, j) * zR5746(s, j) for j in range(zn2913))
assert all(0 < zT2_5742(i, 1, 1) and 0 < zT2_5742(i, 2, 2) - zT2_5742(i, 1, 2) * zT2_5742(i, 1, 2) / zT2_5742(i, 1, 1) for i in range(zn5730))
@table(3)
def zr5748(s: Nat) -> Real:
    return real(zr5733(s)) * zr5710(0) + real(zr5707(0)) * zr5739(s)
def zr5753(s: Nat) -> Real:
    return real(0) + zke5148(46, s)
assert zkn5148(46) == 0
@table(3, zn705)
def zX5756(s: Nat, i: Nat) -> Real:
    return zU709(s, i) * exp(-zT2_710(i, 0, 0))
@table(3, zn836)
def zR5757(s: Nat, j: Nat) -> Real:
    return exp(-zT2_841(j, 0, 0)) * zpi ** 2 * sum(zX5756(s, i) * ze2(zT2_710(i, 1, 1) + zT2_841(j, 1, 1), zT2_710(i, 1, 2) + zT2_841(j, 1, 2), zT2_710(i, 2, 2) + zT2_841(j, 2, 2), zT2_710(i, 0, 1) + zT2_841(j, 0, 1), zT2_710(i, 0, 2) + zT2_841(j, 0, 2)) for i in range(zn705))
@table(3)
def zr5758(s: Nat) -> Real:
    return sum(zU5280(s, j) * zR5757(s, j) for j in range(zn836))
def zr5759(s: Nat) -> Real:
    return real(zr773(s)) * zr5293(s) + real(zr5289(s)) * zr5753(s)
# Left out here: 31 repetitive lines, which define zr5765, zX5768, zR5769, zr5770, zr5771, zr5777, zX5780, zR5781, zr5782, zr5783, zr5788.

@table(1, zn962)
def zX5791(s: Nat, i: Nat) -> Real:
    return zd960(0, i) * exp(-zT2_965(i, 0, 0))
# Left out here: 36 repetitive lines, which define zR5792, zr5793, zr5794, zW5797, zM5798, zr5799, zr5801, zW5804, zM5805, zr5806, zr5808, zT2_5810 and more.

def zW5814(s: Nat, i: Nat) -> Real:
    return zW5797(0, i // zn5796) * zW5797(0, i % zn5796)
def zM5815(i: Nat, p: Nat, q: Nat) -> Real:
    return zM5811(i // zn5796, p, q) + zM5812(i % zn5796, p, q)
def zW5816(s: Nat, i: Nat) -> Real:
    return zW5814(0, i) * zp32(pi / zM5815(i, 1, 1))
def zM5817(i: Nat, p: Nat, q: Nat) -> Real:
    return zM5815(i, zsel(2, 3, 4, p), zsel(2, 3, 4, q)) - zM5815(i, min(1, zsel(2, 3, 4, p)), max(1, zsel(2, 3, 4, p))) * zM5815(i, min(1, zsel(2, 3, 4, q)), max(1, zsel(2, 3, 4, q))) * (1 / zM5815(i, 1, 1))
def zr5818(s: Nat) -> Real:
    return zr5799(0) * zr5801(0) + (zr5801(0) + zr5799(0)) * zr5799(0)
# Left out here: 114 repetitive lines, which define zW5821, zM5822, zW5825, zM5826, zr5827, zW5830, zM5831, zr5832, zr5834, zT2_5836, zM5837, zM5838 and more.

def zW5899(s: Nat, i: Nat) -> Real:
    return zd5893(0, i // zn83) * zU86(0, i % zn83)
def zM5900(i: Nat, p: Nat, q: Nat) -> Real:
    return zd5894(i // zn83, p, q) + zM92(i % zn83, p, q)
@table(1, zn5898)
def zU5901(s: Nat, i: Nat) -> Real:
    return zW5899(0, i)
@table(zn5898, 2, 2)
def zT1_5902(i: Nat, p: Nat, q: Nat) -> Real:
    return zM5900(i, p, q)
assert all(0 < zT1_5902(i, 1, 1) for i in range(zn5898))
@table(1)
def zr5906(s: Nat) -> Real:
    return sum(abs(zU5901(0, i)) * exp(-(zT1_5902(i, zsel(2, 3, 4, 0), zsel(2, 3, 4, 0)) - zT1_5902(i, min(1, zsel(2, 3, 4, 0)), max(1, zsel(2, 3, 4, 0))) * zT1_5902(i, min(1, zsel(2, 3, 4, 0)), max(1, zsel(2, 3, 4, 0))) * (1 / zT1_5902(i, 1, 1)))) for i in range(zn5898))
def zd5908(i0: Nat) -> Real: ...
def zd5909(i0: Nat) -> Real: ...
def zg5910(k: Nat) -> Real:
    return zrl(9) * (exp(k / 1024) - 1)
assert all(0 <= zd5909(t) and 0 <= zd5908(t) for t in range(4)) and 0 < zrl(9) and 0 < 4 and zd5908(0) == 0 and zg5910(0) <= 0 and 1 <= (zg5910(zsz(37)) + zrl(9)) * zd5909(0) and all(1 <= (zg5910(k) + zrl(9)) * sum(zd5909(t) * exp(-(zd5908(t) * (zg5910(k + 1) / 2))) for t in range(4)) for k in range(zsz(37)))
def zd5912(i0: Nat) -> Real: ...
def zW5914(s: Nat, i: Nat) -> Real:
    return real(-1) * zd5893(0, i)
zn5916 = zn334 + zn5895
def zW5917(s: Nat, i: Nat) -> Real:
    return zW335(0, i) if i < zn334 else zW5914(0, i - zn334)
def zM5918(i: Nat, p: Nat, q: Nat) -> Real:
    return zM336(i, p, q) if i < zn334 else zd5894(i - zn334, p, q)
def zr5919(s: Nat) -> Real:
    return real(zr337(0)) + zr4000(0)
zn5921 = zkn1837(42)
def zW5922(s: Nat, i: Nat) -> Real:
    return zkW1837(42, 0, i)
def zM5923(i: Nat, p: Nat, q: Nat) -> Real:
    return zM5918(zki1837(42, i), p, q)
def zr5924(s: Nat) -> Real:
    return zr5919(0) + zke1837(42, 0)
def zr5928(s: Nat) -> Real:
    return real(1 / 2) * zd5912(s)
def zr5929(s: Nat) -> Real:
    return abs(real(1 / 2)) * real(0)
def zr5931(s: Nat) -> Real:
    return zr4016(s) + zr5928(s)
def zr5932(s: Nat) -> Real:
    return zr4017(s) + zr5929(0)
# Left out here: 133 repetitive lines, which define zW5935, zM5936, zr5937, zT1_5939, zM5940, zU5941, zT2_5942, zW5944, zM5945, zr5946, zW5949, zM5950 and more.

def zr5993(s: Nat) -> Real:
    return zr5989(s) + zr5989(s) + sqrt(2) * zd5991(s)
assert zC5992(0, 0) == 0
assert zrl(9) <= zrl(7)
def zr5995(s: Nat) -> Real:
    return sqrt(zrl(7) / zrl(9)) * zr4320(s)
def zr5996(s: Nat) -> Real:
    return zr5995(s) + zr5993(s)
def zr5999(s: Nat) -> Real:
    return real(-1) * zd5912(s)
def zr6001(s: Nat) -> Real:
    return zrl(16) + zr5999(s)
def zr6002(s: Nat) -> Real:
    return real(0) + zr4000(0)
# Left out here: 136 repetitive lines, which define zr6004, zr6005, zr6007, zr6008, zr6010, zT1_6012, zM6013, zU6014, zT2_6015, zW6017, zM6018, zr6019 and more.

def zW6086(s: Nat, i: Nat) -> Real:
    return zU68(0, i // zn6081) * zd6079(0, i % zn6081)
# Left out here: 468 repetitive lines, which define zM6087, zd6089, zd6090, zM6094, zW6096, zM6097, zW6100, zM6101, zd6103, zd6104, zM6108, zW6110 and more.

def zW6442(s: Nat, i: Nat) -> Real:
    return zU6432(0, i // zn6225) * zW6226(s, i % zn6225)
# Left out here: 121 repetitive lines, which define zM6443, zW6444, zM6445, zW6449, zM6450, zr6451, zW6454, zM6455, zr6456, zW6459, zM6460, zW6463 and more.

@table(3)
def zr6515(s: Nat) -> Real:
    return sum(zW6286(s, j) * zR6514(s, j) for j in range(zn6285))
assert all(0 < zT1_6511(i, 1, 1) for i in range(zn6462))
assert all(0 < zT1_6471(i, 1, 1) for i in range(zn6285))
def zr6516(s: Nat) -> Real:
    return zr6465(s) * zr6508(s)
def zr6518(s: Nat) -> Real:
    return zr6516(s) + (zr6288(s) * (zr6467(s) + zr6228(s) * zr6503(0)) + zr6228(s) * zr6500(s))
zn6520 = zn6170 * 1
def zW6521(s: Nat, i: Nat) -> Real:
    return (16 * zrl(23)) * abs(zW6171(s, i // 1)) * zM6172(i // 1, 1, 1)
def zM6522(i: Nat, p: Nat, q: Nat) -> Real:
    return zM6172(i // 1, p, q) - zM6172(i // 1, min(1, p), max(1, p)) * zM6172(i // 1, min(1, q), max(1, q)) * ((1 / 2) / zM6172(i // 1, 1, 1))
assert all(0 < zM6522(i, 1, 1) and 0 < zM6522(i, 2, 2) - zM6522(i, 1, 2) * zM6522(i, 1, 2) / zM6522(i, 1, 1) for i in range(zn6520))
zn6525 = zn6170 * 5
def zW6526(s: Nat, i: Nat) -> Real:
    return (zfc((i % 5))) * zW6171(s, i // 5) * zM6172(i // 5, 1, 1)
# Left out here: 32 repetitive lines, which define zM6527, zU6528, zT2_6529, zW6533, zM6534, zr6538, zr6541, zr6543, zr6545, zr6547, zr6549, zr6551.

@table(3)
def zr6553(s: Nat) -> Real:
    return sqrt(zr6515(s) + zr6518(s)) + (sqrt(zrl(11)) + zr5906(0)) * (zr6173(s) * zr958(s) + zr6233(s) * zr6551(s))
assert 1 <= zrl(0)
# triples
def zd6555(i0: Nat) -> Real: ...
def zd6556(i0: Nat) -> Real: ...
def zg6557(k: Nat) -> Real:
    return zrl(25) * (exp(k / 1024) - 1)
assert all(0 <= zd6556(t) and 0 <= zd6555(t) for t in range(3)) and 0 < zrl(25) and 0 < 3 and zd6555(0) == 0 and zg6557(0) <= 0 and 1 <= (zg6557(zsz(42)) + zrl(25)) * zd6556(0) and all(1 <= (zg6557(k) + zrl(25)) * sum(zd6556(t) * exp(-(zd6555(t) * (zg6557(k + 1) / 2))) for t in range(3)) for k in range(zsz(42)))
assert 0 < zrl(25)
assert 1 / 1000 <= zrl(25)
def zd6559(i0: Nat) -> Real: ...
def zd6560(i0: Nat) -> Real: ...
def zg6561(k: Nat) -> Real:
    return zrl(25) * (exp(k / 1024) - 1)
assert all(0 <= zd6560(t) and 0 <= zd6559(t) for t in range(2)) and 0 < zrl(25) and 0 < 2 and zd6559(0) == 0 and zg6561(0) <= 0 and 1 <= (zg6561(zsz(43)) + zrl(25)) * zd6560(0) and all(1 <= (zg6561(k) + zrl(25)) * sum(zd6560(t) * exp(-(zd6559(t) * (zg6561(k + 1) / 2))) for t in range(2)) for k in range(zsz(43)))
def zd6563(i0: Nat) -> Real: ...
def zd6564(i0: Nat) -> Real: ...
def zg6565(k: Nat) -> Real:
    return zrl(25) * (exp(k / 1024) - 1)
assert all(0 <= zd6564(t) and 0 <= zd6563(t) for t in range(4)) and 0 < zrl(25) and 0 < 4 and zd6563(0) == 0 and zg6565(0) <= 0 and 1 <= (zg6565(zsz(44)) + zrl(25)) * zd6564(0) and all(1 <= (zg6565(k) + zrl(25)) * sum(zd6564(t) * exp(-(zd6563(t) * (zg6565(k + 1) / 2))) for t in range(4)) for k in range(zsz(44)))
assert zrl(25) <= 4
def zd6567(i0: Nat) -> Real: ...
def zd6568(i0: Nat) -> Real: ...
def zg6569(k: Nat) -> Real:
    return zrl(25) * (exp(k / 1024) - 1)
assert all(0 <= zd6568(t) and 0 <= zd6567(t) for t in range(7)) and 0 < zrl(25) and 0 < 7 and zd6567(0) == 0 and zg6569(0) <= 0 and 1 <= (zg6569(zsz(45)) + zrl(25)) * zd6568(0) and all(1 <= (zg6569(k) + zrl(25)) * sum(zd6568(t) * exp(-(zd6567(t) * (zg6569(k + 1) / 2))) for t in range(7)) for k in range(zsz(45)))
def zM6571(i: Nat, p: Nat, q: Nat) -> Real:
    return zT1_5902(i, min(zsel(1, 4, 4, p), zsel(1, 4, 4, q)), max(zsel(1, 4, 4, p), zsel(1, 4, 4, q))) if zsel(1, 4, 4, p) < 4 and zsel(1, 4, 4, q) < 4 else 0
zn6572 = zn65 * zn5898
def zW6573(s: Nat, i: Nat) -> Real:
    return zU68(0, i // zn5898) * zU5901(0, i % zn5898)
def zM6574(i: Nat, p: Nat, q: Nat) -> Real:
    return zT1_69(i // zn5898, p, q) + zM6571(i % zn5898, p, q)
def zW6577(s: Nat, i: Nat) -> Real:
    return real(2) * zW6573(0, i)
def zr6578(s: Nat) -> Real:
    return abs(real(2)) * real(0)
# Left out here: 100 repetitive lines, which define zW6582, zM6583, zW6586, zW6589, zr6590, zW6592, zr6593, zW6595, zr6596, zW6599, zM6600, zr6601 and more.

def zW6654(s: Nat, i: Nat) -> Real:
    return real(1 / 2) * zW6650(s, i)
# Left out here: 137 repetitive lines, which define zr6655, zW6657, zr6658, zW6660, zr6661, zW6663, zr6664, zW6667, zM6668, zr6669, zW6672, zM6673 and more.

def zM6757(i: Nat, p: Nat, q: Nat) -> Real:
    return zT1_69(i, p, q) if i < zn65 else zd6747(i - zn65, p, q)
def zr6758(s: Nat) -> Real:
    return real(real(0)) + zr4000(0)
def zr6760(s: Nat) -> Real:
    return zr6758(0) + zke6480(13, 0)
assert zkn6480(13) == 0
def zd6764(i0: Nat) -> Real: ...
def zW6765(s: Nat, i: Nat) -> Real:
    return zd6764(s) * zU68(0, i)
def zr6766(s: Nat) -> Real:
    return abs(zd6764(s)) * real(0)
zn6768 = zn6649 + zn65
def zW6769(s: Nat, i: Nat) -> Real:
    return zW6654(s, i) if i < zn6649 else zW6765(s, i - zn6649)
def zM6770(i: Nat, p: Nat, q: Nat) -> Real:
    return zM6651(i, p, q) if i < zn6649 else zT1_69(i - zn6649, p, q)
def zr6771(s: Nat) -> Real:
    return real(zr6655(s)) + zr6766(s)
def zd6774(i0: Nat) -> Real: ...
def zW6775(s: Nat, i: Nat) -> Real:
    return zd6774(s) * zU74(0, i)
def zr6776(s: Nat) -> Real:
    return abs(zd6774(s)) * real(0)
zn6778 = zn6768 + zn71
def zW6779(s: Nat, i: Nat) -> Real:
    return zW6769(s, i) if i < zn6768 else zW6775(s, i - zn6768)
def zM6780(i: Nat, p: Nat, q: Nat) -> Real:
    return zM6770(i, p, q) if i < zn6768 else zT1_75(i - zn6768, p, q)
def zr6781(s: Nat) -> Real:
    return real(zr6771(s)) + zr6776(s)
def zr6783(s: Nat) -> Real:
    return sqrt(zrl(0) / zrl(25)) * zr6781(s)
assert zrl(25) <= zrl(0)
def zW6785(s: Nat, i: Nat) -> Real:
    return zrl(26) * zU68(0, i)
def zr6786(s: Nat) -> Real:
    return abs(zrl(26)) * real(0)
zn6788 = zn6730 + zn65
def zW6789(s: Nat, i: Nat) -> Real:
    return zW6735(0, i) if i < zn6730 else zW6785(0, i - zn6730)
def zM6790(i: Nat, p: Nat, q: Nat) -> Real:
    return zM6732(i, p, q) if i < zn6730 else zT1_69(i - zn6730, p, q)
def zr6791(s: Nat) -> Real:
    return real(zr6736(0)) + zr6786(0)
def zW6793(s: Nat, i: Nat) -> Real:
    return zrl(27) * zU74(0, i)
def zr6794(s: Nat) -> Real:
    return abs(zrl(27)) * real(0)
zn6796 = zn6788 + zn71
def zW6797(s: Nat, i: Nat) -> Real:
    return zW6789(0, i) if i < zn6788 else zW6793(0, i - zn6788)
def zM6798(i: Nat, p: Nat, q: Nat) -> Real:
    return zM6790(i, p, q) if i < zn6788 else zT1_75(i - zn6788, p, q)
def zr6799(s: Nat) -> Real:
    return real(zr6791(0)) + zr6794(0)
def zr6801(s: Nat) -> Real:
    return sqrt(zrl(0) / zrl(25)) * zr6799(0)
def zd6803(i0: Nat, i1: Nat) -> Real: ...
def zd6804(i0: Nat, i1: Nat, i2: Nat) -> Real: ...
zn6805 = zsz(47)
assert all(0 < zd6804(i, 1, 1) for i in range(zn6805))
def zd6808(i0: Nat, i1: Nat) -> Real: ...
def zd6809(i0: Nat, i1: Nat, i2: Nat) -> Real: ...
zn6810 = zsz(48)
assert all(0 < zd6809(i, 1, 1) for i in range(zn6810))
def zM6813(i: Nat, p: Nat, q: Nat) -> Real:
    return zd6747(i, min(zsel(1, 4, 4, p), zsel(1, 4, 4, q)), max(zsel(1, 4, 4, p), zsel(1, 4, 4, q))) if zsel(1, 4, 4, p) < 4 and zsel(1, 4, 4, q) < 4 else 0
zn6814 = zn6748 * zn83
def zW6815(s: Nat, i: Nat) -> Real:
    return zd6746(0, i // zn83) * zU86(0, i % zn83)
def zM6816(i: Nat, p: Nat, q: Nat) -> Real:
    return zM6813(i // zn83, p, q) + zM2353(i % zn83, p, q)
zn6818 = zn6814 * zNV1
def zW6819(s: Nat, i: Nat) -> Real:
    return zW6815(0, i // zNV1) * zU50(0, i % zNV1)
def zM6820(i: Nat, p: Nat, q: Nat) -> Real:
    return zM6816(i // zNV1, p, q) + zT2_51(i % zNV1, p, q)
def zM6822(i: Nat, p: Nat, q: Nat) -> Real:
    return zd6804(i, min(zsel(4, 1, 2, p), zsel(4, 1, 2, q)), max(zsel(4, 1, 2, p), zsel(4, 1, 2, q))) if zsel(4, 1, 2, p) < 4 and zsel(4, 1, 2, q) < 4 else 0
zn6823 = zn6748 * zn6805
def zW6824(s: Nat, i: Nat) -> Real:
    return zd6746(0, i // zn6805) * zd6803(0, i % zn6805)
def zM6825(i: Nat, p: Nat, q: Nat) -> Real:
    return zM6813(i // zn6805, p, q) + zM6822(i % zn6805, p, q)
zn6827 = zn6818 + zn6823
def zW6828(s: Nat, i: Nat) -> Real:
    return zW6819(0, i) if i < zn6818 else zW6824(0, i - zn6818)
def zM6829(i: Nat, p: Nat, q: Nat) -> Real:
    return zM6820(i, p, q) if i < zn6818 else zM6825(i - zn6818, p, q)
def zM6831(i: Nat, p: Nat, q: Nat) -> Real:
    return zd6809(i, min(zsel(1, 4, 4, p), zsel(1, 4, 4, q)), max(zsel(1, 4, 4, p), zsel(1, 4, 4, q))) if zsel(1, 4, 4, p) < 4 and zsel(1, 4, 4, q) < 4 else 0
zn6832 = zn6810 * zn83
def zW6833(s: Nat, i: Nat) -> Real:
    return zd6808(0, i // zn83) * zU86(0, i % zn83)
def zM6834(i: Nat, p: Nat, q: Nat) -> Real:
    return zM6831(i // zn83, p, q) + zM2353(i % zn83, p, q)
zn6836 = zn6827 + zn6832
def zW6837(s: Nat, i: Nat) -> Real:
    return zW6828(0, i) if i < zn6827 else zW6833(0, i - zn6827)
def zM6838(i: Nat, p: Nat, q: Nat) -> Real:
    return zM6829(i, p, q) if i < zn6827 else zM6834(i - zn6827, p, q)
@table(1, zn6836)
def zU6840(s: Nat, i: Nat) -> Real:
    return zW6837(0, i)
@table(zn6836, 3, 3)
def zT2_6841(i: Nat, p: Nat, q: Nat) -> Real:
    return zM6838(i, p, q)
def zd6843(i0: Nat) -> Nat: ...
def zd6844(i0: Nat) -> Real: ...
zn6845 = zsz(49)
def zW6846(s: Nat, i: Nat) -> Real:
    return zd6844(i)
def zM6847(i: Nat, p: Nat, q: Nat) -> Real:
    return zT2_6841(zd6843(i), p, q)
assert all(0 < zM6847(i, 1, 1) and 0 < zM6847(i, 2, 2) - zM6847(i, 1, 2) * zM6847(i, 1, 2) / zM6847(i, 1, 1) for i in range(zn6845))
def zW6850(s: Nat, i: Nat) -> Real:
    return zU6840(0, i) - sum(zd6844(k) if zd6843(k) == i else 0 for k in range(zn6845))
@table(1, zn6836)
def zU6851(s: Nat, i: Nat) -> Real:
    return zW6850(0, i)
assert all(zd6843(k) < zn6836 for k in range(zn6845))
zn6853 = zn6836 * 2
def zW6854(s: Nat, i: Nat) -> Real:
    return zU6851(0, i // 2) * (zd6560(i % 2) * (1 / zp32(1 + zd6559(i % 2) * zT2_6841(i // 2, 1, 1))))
# Left out here: 61 repetitive lines, which define zM6855, zU6856, zT2_6857, zW6860, zM6861, zW6863, zM6864, zW6868, zM6869, zr6870, zW6873, zM6874 and more.

@table(1)
def zr6900(s: Nat) -> Real:
    return sum(abs(zd6803(0, i)) * exp(-(zd6804(i, zsel(2, 3, 4, 0), zsel(2, 3, 4, 0)) - zd6804(i, min(1, zsel(2, 3, 4, 0)), max(1, zsel(2, 3, 4, 0))) * zd6804(i, min(1, zsel(2, 3, 4, 0)), max(1, zsel(2, 3, 4, 0))) * (1 / zd6804(i, 1, 1)))) for i in range(zn6805))
# Left out here: 83 repetitive lines, which define zW6903, zW6906, zM6907, zr6908, zd6910, zd6911, zjh6915, zja6915, zjb6915, zjc6915, zjw6915, zjt6915 and more.

assert all(0 < zT3_6949(i, 1, 1) and 0 < zT3_6949(i, 2, 2) - zT3_6949(i, 1, 2) * zT3_6949(i, 1, 2) / zT3_6949(i, 1, 1) and 0 < zT3_6949(i, 3, 3) - zT3_6949(i, 1, 3) * zT3_6949(i, 1, 3) / zT3_6949(i, 1, 1) - (zT3_6949(i, 2, 3) - zT3_6949(i, 1, 2) * zT3_6949(i, 1, 3) / zT3_6949(i, 1, 1)) * (zT3_6949(i, 2, 3) - zT3_6949(i, 1, 2) * zT3_6949(i, 1, 3) / zT3_6949(i, 1, 1)) / (zT3_6949(i, 2, 2) - zT3_6949(i, 1, 2) * zT3_6949(i, 1, 2) / zT3_6949(i, 1, 1)) for i in range(zn6948))
zn6952 = zn6948 * 4
def zW6953(s: Nat, i: Nat) -> Real:
    return zd6946(s, i // 4) * (zd6564(i % 4) * (1 / zp32(1 + zd6563(i % 4) * zT3_6949(i // 4, 1, 1))))
# Left out here: 69 repetitive lines, which define zM6954, zU6955, zT3_6956, zM6958, zT3_6959, zM6960, zT3_6961, zW6963, zM6964, zW6965, zM6966, zU6967 and more.

def zr6985(s: Nat) -> Real:
    return real(0) + real(0)
zn6988 = zn6939 * 4
def zW6989(s: Nat, i: Nat) -> Real:
    return zU6943(s, i // 4) * (zd6564(i % 4) * (1 / zp32(1 + zd6563(i % 4) * zT2_6944(i // 4, 1, 1))))
# Left out here: 79 repetitive lines, which define zM6990, zU6991, zT2_6992, zW6995, zM6996, zW6998, zM6999, zW7003, zM7004, zr7005, zW7008, zM7009 and more.

def zr7045(s: Nat) -> Real:
    return real(-2) * zr6984(s)
def zr7046(s: Nat) -> Real:
    return abs(real(-2)) * zr6985(0)
@table(3, zn6948)
def zX7049(s: Nat, i: Nat) -> Real:
    return zd6946(s, i) * exp(-zT3_6949(i, 0, 0))
@table(3, zn6952)
def zR7050(s: Nat, j: Nat) -> Real:
    return exp(-zT3_6956(j, 0, 0)) * zpi ** 3 * sum(zX7049(s, i) * ze3(zT3_6949(i, 1, 1) + zT3_6956(j, 1, 1), zT3_6949(i, 1, 2) + zT3_6956(j, 1, 2), zT3_6949(i, 2, 2) + zT3_6956(j, 2, 2), zT3_6949(i, 0, 1) + zT3_6956(j, 0, 1), zT3_6949(i, 0, 2) + zT3_6956(j, 0, 2), zT3_6949(i, 1, 3) + zT3_6956(j, 1, 3), zT3_6949(i, 2, 3) + zT3_6956(j, 2, 3), zT3_6949(i, 3, 3) + zT3_6956(j, 3, 3), zT3_6949(i, 0, 3) + zT3_6956(j, 0, 3)) for i in range(zn6948))
@table(3)
def zr7051(s: Nat) -> Real:
    return sum(zU6955(s, j) * zR7050(s, j) for j in range(zn6952))
assert all(0 < zT3_6956(i, 1, 1) and 0 < zT3_6956(i, 2, 2) - zT3_6956(i, 1, 2) * zT3_6956(i, 1, 2) / zT3_6956(i, 1, 1) and 0 < zT3_6956(i, 3, 3) - zT3_6956(i, 1, 3) * zT3_6956(i, 1, 3) / zT3_6956(i, 1, 1) - (zT3_6956(i, 2, 3) - zT3_6956(i, 1, 2) * zT3_6956(i, 1, 3) / zT3_6956(i, 1, 1)) * (zT3_6956(i, 2, 3) - zT3_6956(i, 1, 2) * zT3_6956(i, 1, 3) / zT3_6956(i, 1, 1)) / (zT3_6956(i, 2, 2) - zT3_6956(i, 1, 2) * zT3_6956(i, 1, 2) / zT3_6956(i, 1, 1)) for i in range(zn6952))
def zr7053(s: Nat) -> Real:
    return zr7045(s) + zr7051(s)
def zr7054(s: Nat) -> Real:
    return zr7046(0) + real(0)
def zr7056(s: Nat) -> Real:
    return zr7042(s) + zr7053(s)
def zr7057(s: Nat) -> Real:
    return zr7043(s) + zr7054(0)
@table(zn6890, 2, 2)
def zT1_7059(i: Nat, p: Nat, q: Nat) -> Real:
    return zM6892(i, p, q)
@table(1, zn6890)
def zX7061(s: Nat, i: Nat) -> Real:
    return zW6891(0, i) * exp(-zT1_7059(i, 0, 0))
@table(1, zn6285)
def zR7062(s: Nat, j: Nat) -> Real:
    return exp(-zT1_6471(j, 0, 0)) * zpi ** 1 * sum(zX7061(s, i) * ze1(zT1_7059(i, 1, 1) + zT1_6471(j, 1, 1), zT1_7059(i, 0, 1) + zT1_6471(j, 0, 1)) for i in range(zn6890))
@table(3)
def zr7063(s: Nat) -> Real:
    return sum(zW6286(s, j) * zR7062(0, j) for j in range(zn6285))
assert all(0 < zT1_7059(i, 1, 1) for i in range(zn6890))
def zr7064(s: Nat) -> Real:
    return real(zr6893(0)) * zr7035(s) + real(zr6288(s)) * zr6898(0)
def zr7066(s: Nat) -> Real:
    return sqrt(zr7063(s) + zr7064(s))
def zr7068(s: Nat) -> Real:
    return sqrt(zr7056(s) + zr7057(s))
def zr7070(s: Nat) -> Real:
    return sqrt(4 / zrl(25)) * ((zrl(10) + zrl(12)) * (sqrt(zr173(0) + 4) * zr910(s))) + sqrt(zrl(13)) * zr6233(s)
zn7073 = zkn5974(17)
def zW7074(s: Nat, i: Nat) -> Real:
    return zkW5974(17, s, i)
def zM7075(i: Nat, p: Nat, q: Nat) -> Real:
    return zT2_6245(zki5974(17, i), p, q)
def zr7076(s: Nat) -> Real:
    return real(0) + zke5974(17, s)
def zM7078(i: Nat, p: Nat, q: Nat) -> Real:
    return zd6804(i, min(zsel(1, 4, 4, p), zsel(1, 4, 4, q)), max(zsel(1, 4, 4, p), zsel(1, 4, 4, q))) if zsel(1, 4, 4, p) < 4 and zsel(1, 4, 4, q) < 4 else 0
@table(zn7073, 3, 3)
def zT2_7079(i: Nat, p: Nat, q: Nat) -> Real:
    return zM7075(i, p, q)
zn7080 = zn7073 * zn6805
def zW7081(s: Nat, i: Nat) -> Real:
    return zW7074(s, i // zn6805) * zd6803(0, i % zn6805)
def zM7082(i: Nat, p: Nat, q: Nat) -> Real:
    return zT2_7079(i // zn6805, p, q) + zM7078(i % zn6805, p, q)
def zr7083(s: Nat) -> Real:
    return zr6900(0) * zr7076(s)
def zr7085(s: Nat) -> Real:
    return zr7083(s) + zke5974(18, s)
assert zkn5974(18) == 0
@table(3)
def zr7087(s: Nat) -> Real:
    return zr7070(s) + sqrt(zrl(13)) * (zr6760(0) * zr6239(s)) + zr7085(s) * (1 / sqrt(zrl(25)) * zr6760(0)) + zr6233(s) * zr6932(s) + zr6239(s) * zr6929(s) + zr7066(s) + zr7068(s)
# Left out here: 1658 repetitive lines, which define zW7090, zM7091, zr7092, zd7094, zd7095, zW7100, zM7101, zr7102, zW7105, zW7108, zM7109, zr7110 and more.

def zr8208(s: Nat) -> Real:
    return zr8199(s) * zr8192(s) + zr8197(s) * (zr8187(s) + zr8192(s))
# Left out here: 59 repetitive lines, which define zW8210, zr8211, zW8213, zr8214, zW8217, zM8218, zr8219, zW8221, zr8222, zW8225, zM8226, zr8227 and more.

def zW8250(s: Nat, i: Nat) -> Real:
    return zW8234(0, i // zn8238) * zW8239(s, i % zn8238)
def zM8251(i: Nat, p: Nat, q: Nat) -> Real:
    return zM8246(i // zn8238, p, q) + zM8248(i % zn8238, p, q)
def zr8252(s: Nat) -> Real:
    return zr8243(s) * zr8236(0) + zr8241(s) * (zr8231(0) + zr8236(0))
# Left out here: 60 repetitive lines, which define zW8254, zr8255, zW8258, zM8259, zr8260, zW8263, zM8264, zjh8266, zja8266, zjb8266, zjc8266, zjw8266 and more.

def zW8281(s: Nat, i: Nat) -> Real:
    return zd6946(s, i) if i < zn6948 else zW8277(s, i - zn6948)
# Left out here: 93 repetitive lines, which define zM8282, zr8283, zW8286, zM8287, zr8288, zW8290, zr8291, zW8294, zM8295, zr8296, zW8299, zM8300 and more.

def zr8329(s: Nat) -> Real:
    return zr8327(s) / 2 + sqrt((zr8288(s) + zr8296(s)) ** 2 / 2 + zr8301(s) ** 2)
assert 3 * zrl(25) <= zrl(6)
# Left out here: 370 repetitive lines, which define zW8333, zM8334, zr8335, zr8340, zW8343, zM8344, zr8345, zT1_8347, zM8348, zT2_8349, zW8351, zM8352 and more.

# gap
def zgr(i0: Nat) -> Real: ...
def zgz(i0: Nat) -> Real: ...
def znz(i0: Nat) -> Nat: ...
def zZc(i0: Nat, i1: Nat, i2: Nat) -> Real: ...
def zSS(i0: Nat, i1: Nat, i2: Nat, i3: Nat) -> Real: ...
zGr = zsz(68)
zGz = zsz(69)
zGtau = zrl(34)
zGth = zrl(35)
zGmu = zrl(36)
zGt = zrl(37)
zGE = zrl(38)
zGpen = zrl(39)
@table(zGr)
def zvr(i: Nat) -> Real:
    return (zgr(i + 1) - zgr(i)) * ((0 + 2 * zgr(i)) + (0 + 2 * zgr(i + 1))) / 2
@table(zGz)
def zvz(i: Nat) -> Real:
    return (zgz(i + 1) - zgz(i)) * ((1 + 0 * zgz(i)) + (1 + 0 * zgz(i + 1))) / 2
def zph(d: Real) -> Real:
    return 1 / max(d, zGt / 4) - zGt / 8 / max(d, zGt / 4) ** 2
@table(zGr, zGz)
def zGP(i: Nat, j: Nat) -> Real:
    return (-zGE - sum(znZ(k) * zph(sqrt(zgr(i) ** 2 + max(0, max(zgz(j) - znC(k), znC(k) - zgz(j + 1))) ** 2)) for k in range(5)))
def zdl(a: Nat, b: Nat) -> Real:
    return real(1) if a == b else 0
def zik(a: Real, x: Real, k: Nat) -> Real:
    return sqrt(pi) / 2 * erf(sqrt(a) * x) / sqrt(a) if k == 0 else -(exp(-a * x ** 2) / (2 * a)) if k == 1 else ((real(k - 2) + 1) * zik(a, x, k - 2) - x ** (k - 2 + 1) * exp(-a * x ** 2)) / (2 * a)
@table(zGz, zGr + znz(0))
def zcK(j: Nat, a: Nat) -> Real:
    return (0 if j == 0 else zGtau * zvr(a) * ((1 + 0 * zgz(j)) / ((zgz(j + 1) - zgz(j)) / 2 + (1 + 0 * zgz(j)) * (zgz(j) - zgz(j - 1)) / ((1 + 0 * zgz(j - 1)) + (1 + 0 * zgz(j)))))) if a < zGr else zGpen
@table(zGz, zGr)
def zcR(j: Nat, c: Nat) -> Real:
    return zGtau * zvz(j) * (0 if c == 0 else ((0 + 2 * zgr(c)) / ((zgr(c + 1) - zgr(c)) / 2 + (0 + 2 * zgr(c)) * (zgr(c) - zgr(c - 1)) / ((0 + 2 * zgr(c - 1)) + (0 + 2 * zgr(c))))))
@table(zGr, zGr + znz(0))
def zcD(c: Nat, a: Nat) -> Real:
    return zdl(c, a) - zdl(c - 1, a)
def zcS(m: Nat, j: Nat, a: Nat, b: Nat) -> Real:
    return ((0 if a < zGr else -(pi / 2)) if a == b else 0) if j == zGz else zSS(m, j, a, b)
def znf(m: Nat) -> Nat:
    return zny(m) + 5 + znz(m)
def zoc(a: Nat) -> Nat:
    return 3 if a == 0 else 1 if a == 1 else 0
def zsec(a: Nat, b: Nat, c: Nat, d: Nat) -> Nat:
    return 8 - (zoc(a) + zoc(b) + zoc(c) + zoc(d))
def znz1(s: Nat) -> Real:
    return real(0) if s == 0 else 1
def zsgn(r: Nat, x: Nat, s: Nat, t: Nat) -> Real:
    return -1 if x == 0 else (-1 if r == 0 else 1) if s == t and s < 3 else 0
assert zgr(0) == 0 and 0 < zGtau and 0 < zGth and 0 < zGmu and all(0 <= zgr(i) and zgr(i) < zgr(i + 1) for i in range(zGr)) and all(zgz(j) < zgz(j + 1) for j in range(zGz)) and all((zGmu - zGP(i, j)) * ((0 + 2 * zgr(i + 1)) / ((0 + 2 * zgr(i)) + (0 + 2 * zgr(i + 1))) * (zgr(i + 1) - zgr(i)) ** 2 / 4) <= zGth and (zGmu - zGP(i, j)) * ((1 + 0 * zgz(j + 1)) / ((1 + 0 * zgz(j)) + (1 + 0 * zgz(j + 1))) * (zgz(j + 1) - zgz(j)) ** 2 / 4) <= zGth for j in range(zGz) for i in range(zGr))
assert 0 < zGt and znz(3 + 1) == 0 and zGmu <= (-zGE - sum(znZ(k) * zph(zgr(zGr)) for k in range(5))) and zGmu <= (-zGE - sum(znZ(k) * zph(znC(k) - zgz(0)) for k in range(5))) and zGmu <= (-zGE - sum(znZ(k) * zph(zgz(zGz) - znC(k)) for k in range(5)))
def zlv(i0: Nat, i1: Nat) -> Nat: ...
def zlt(i0: Nat) -> Real: ...
def zlE(i0: Nat) -> Real: ...
znl = zsz(70)
def zPc(i0: Nat, i1: Nat, i2: Nat, i3: Nat) -> Real: ...
def zLm(i0: Nat, i1: Nat, i2: Nat, i3: Nat) -> Real: ...
def zBX(i0: Nat, i1: Nat, i2: Nat) -> Real: ...
def zXX(i0: Nat, i1: Nat, i2: Nat) -> Real: ...
def zUU(i0: Nat, i1: Nat, i2: Nat, i3: Nat, i4: Nat, i5: Nat, i6: Nat, i7: Nat) -> Real: ...
def zRl(i0: Nat, i1: Nat, i2: Nat, i3: Nat, i4: Nat) -> Real: ...
def zRcs(i0: Nat, i1: Nat) -> Real: ...
def zRks(i0: Nat, i1: Nat) -> Real: ...
def zRdk(i0: Nat, i1: Nat, i2: Nat) -> Real: ...
def zRd2(i0: Nat) -> Real: ...
def zRlam(i0: Nat) -> Real: ...
def zxc(i0: Nat, i1: Nat) -> Real: ...
def zrw(i0: Nat) -> Real: ...
def zra(i0: Nat) -> Real: ...
zrc = zrl(40)
zrn = zsz(71)
zdel = zrl(41)
def zd8556(i0: Nat, i1: Nat) -> Real: ...
def zd8557(i0: Nat, i1: Nat, i2: Nat) -> Real: ...
zn8558 = zsz(72)
@table(zn8558, 3, 3)
def zT2_8559(i: Nat, p: Nat, q: Nat) -> Real:
    return zd8557(i, p, q)
assert all(0 < zT2_8559(i, 1, 1) and 0 < zT2_8559(i, 2, 2) - zT2_8559(i, 1, 2) * zT2_8559(i, 1, 2) / zT2_8559(i, 1, 1) for i in range(zn8558))
def zRI(m: Nat, x: Nat, a: Real, h: Real, d: Real, p: Real, q: Real) -> Real:
    return ze2(a, h, d, p, q) if m == 0 else factorial(m) * ((a if x == 0 else -h) / (a * d - h * h)) ** m * ze2(a, h, d, p, q)
def zRho(m: Nat, x: Nat, k: Real, a: Real, h: Real, d: Real, p: Real, q: Real) -> Real:
    return exp(-k) * zpi ** 2 * (zrc * zRI(m, x, a, h, d, p, q) - sum(zrw(t) * zRI(m, x, a + zra(t), h - zra(t), d + zra(t), p, q) for t in range(zrn)))
def zOne(m: Nat, k: Real, a: Real, h: Real, d: Real, p: Real, q: Real) -> Real:
    return exp(-k) * zpi ** 2 * (1 * zRI(m, 1, a, h, d, p, q) - sum(0 * zRI(m, 1, a + 0, h - 0, d + 0, p, q) for t in range(0)))
@table(4, znp(0), 3, 3)
def zpa(m: Nat, k: Nat, p: Nat, q: Nat) -> Real:
    return zal(m, k) * zlin(-zce(m, k), 1, 0, p) * zlin(-zce(m, k), 1, 0, q)
@table(4, znp(0), 3, 3)
def zpb(m: Nat, k: Nat, p: Nat, q: Nat) -> Real:
    return zal(m, k) * zlin(-zce(m, k), 0, 1, p) * zlin(-zce(m, k), 0, 1, q)
def zpm(m: Nat, k: Nat, n: Nat, l: Nat, p: Nat, q: Nat) -> Real:
    return zpa(m, k, p, q) + zpb(n, l, p, q)
@table(znp(0), zGr)
def zzr0x(p: Nat, i: Nat) -> Real:
    return 2 * (zik(zal(0, p), zgr(i + 1), 0 + 1) - zik(zal(0, p), zgr(i), 0 + 1)) / zvr(i)
@table(znp(0), zGz)
def zzz0x(p: Nat, j: Nat) -> Real:
    return (zik(zal(0, p), zgz(j + 1) - zce(0, p), 0) - zik(zal(0, p), zgz(j) - zce(0, p), 0)) / zvz(j)
@table(znz(0), zGr, zGz)
def zzb0x(k: Nat, i: Nat, j: Nat) -> Real:
    return sum(zZc(0, k, p) * zzz0x(p, j) * zzr0x(p, i) for p in range(znp(0)))
@table(zGz, (zGr + znz(0)), (zGr + znz(0)))
def zcT0x(j: Nat, a: Nat, b: Nat) -> Real:
    return zdl(a, b) - (zvz(j) * zvr(b) * zzb0x(a - zGr, b, j) if zGr <= a and b < zGr else 0)
def zcB0x(j: Nat, a: Nat, b: Nat) -> Real:
    return sum(zcK(j, c) * zcT0x(j, c, a) * zcT0x(j, c, b) for c in range((zGr + znz(0)))) + sum(zcR(j, c) * zcD(c, a) * zcD(c, b) for c in range(zGr)) + ((zvz(j) * zvr(a) * (zGP(a, j) + (zGtau + zGth) * (real(0 + 0) / zgr(a + 1)) ** 2) if a < zGr else 0) if a == b else 0) - zcS(0, j + 1, a, b)
assert all(psd((zGr + znz(0)) + (zGr + znz(0)), lambda a, b: (zcS(0, j, a, b) + (zcK(j, a) if a == b else 0) if b < (zGr + znz(0)) else -2 * zcK(j, a) * zcT0x(j, a, b - (zGr + znz(0)))) if a < (zGr + znz(0)) else 0 if b < (zGr + znz(0)) else zcB0x(j, a - (zGr + znz(0)), b - (zGr + znz(0)))) for j in range(zGz))
@table(znp(0), znp(0))
def zov0x(p: Nat, q: Nat) -> Real:
    return zov(0, p, q)
assert psd(znz(0), lambda k, l: (zGmu if k == l else 0) + pi * sum(zvz(j) * zvr(i) * (zzb0x(k, i, j) * zzb0x(l, i, j)) for j in range(zGz) for i in range(zGr)) - sum(zZc(0, k, i) * sum(zov0x(i, j) * zZc(0, l, j) for j in range(znp(0))) for i in range(znp(0))))
@table(znp(0), znp(0))
def zVV0x(p: Nat, q: Nat) -> Real:
    a = zpp(0, 0, p, q)
    b = zpp(0, 1, p, q)
    k = zpp(0, 2, p, q)
    return sum(zvw(u) * (zvw(u) * (zI0(0, a + zv2(0, u, u), b + zv2(1, u, u), k + zv2(2, u, u)) if u <= u else 0) + 2 * sum(zvw(v) * (zI0(0, a + zv2(0, u, v), b + zv2(1, u, v), k + zv2(2, u, v)) if v <= u else 0) for v in range(u))) for u in range(znv)) if q <= p else 0
@table(znp(0) * 3, znp(0) * 3)
def zgm0x(i: Nat, j: Nat) -> Real:
    x = zpp(0, 0, i // 3, j // 3)
    y = zpp(0, 1, i // 3, j // 3)
    t = zpp(0, 2, i // 3, j // 3)
    c0 = zc0(0, i)
    c1 = zc1(0, i)
    d0 = zc0(0, j)
    d1 = zc1(0, j)
    def G(a: Real, b: Real, k: Real) -> Real:
        return zI1(0, x + a, y + b, t + k, zce(0, i // 3), zce(0, j // 3), c0, c1, d0, d1)
    return factorial(0) * zpi * (zVV0x(max(i // 3, j // 3), min(i // 3, j // 3)) if i % 3 == 2 and j % 3 == 2 else sum(zvw(u) * G(zvv(0, u), zvv(1, u), zvv(2, u)) for u in range(znv)) if i % 3 == 2 or j % 3 == 2 else G(0, 0, 0))
@table(znf(0), znp(0) * 3)
def zFc0x(k: Nat, i: Nat) -> Real:
    return ((zY(0, k, i // 3) if i // 3 < znq(0) else 0) if i % 3 == 0 else 0) if k < zny(0) else ((zCo((k - zny(0)) % 3, i // 3 - zoo) if 0 == 0 and zoo <= i // 3 and i // 3 < zoo + zno else 0) if i % 3 == (k - zny(0)) // 3 else 0) if k < zny(0) + 5 else (zZc(0, k - (zny(0) + 5), i // 3) if i % 3 == 0 else 0)
@table(znf(0), znp(0) * 3)
def zGF0x(k: Nat, i: Nat) -> Real:
    return sum(zgm0x(i, j) * zFc0x(k, j) for j in range(znp(0) * 3))
@table(znf(0), znf(0))
def zFF0x(k: Nat, l: Nat) -> Real:
    return sum(zFc0x(k, i) * zGF0x(l, i) for i in range(znp(0) * 3))
@table(znf(0), znf(0))
def zBs0x(k: Nat, l: Nat) -> Real:
    return 2 * zBX(0, k, l) - sum(zBX(0, k, i) * sum(zFF0x(i, j) * zBX(0, l, j) for j in range(znf(0))) for i in range(znf(0)))
@table(znl, znf(0), znp(0) * 3)
def zet0x(v: Nat, k: Nat, i: Nat) -> Real:
    return sum(zLm(v, 0, k, l) * zFc0x(l, i) for l in range(znf(0)))
@table(znl, znf(0), znp(0) * 3)
def zrs0x(v: Nat, k: Nat, i: Nat) -> Real:
    return zlin(-zlE(v), zlt(v), 1, i % 3) * zPc(v, 0, k, i // 3) - zet0x(v, k, i)
@table(znl, znf(0), znp(0) * 3)
def zxp0x(v: Nat, k: Nat, i: Nat) -> Real:
    return zPc(v, 0, k, i // 3) if i % 3 == 0 else 0
@table(znl, znf(0), znp(0) * 3)
def zGp0x(v: Nat, k: Nat, i: Nat) -> Real:
    return sum(zgm0x(i, j) * zxp0x(v, k, j) for j in range(znp(0) * 3))
@table(znl, znf(0), znp(0) * 3)
def zGs0x(v: Nat, k: Nat, i: Nat) -> Real:
    return sum(zgm0x(i, j) * zrs0x(v, k, j) for j in range(znp(0) * 3))
@table(znl, znf(0), znf(0))
def zFP0x(v: Nat, l: Nat, k: Nat) -> Real:
    return sum(zFc0x(l, i) * zGp0x(v, k, i) for i in range(znp(0) * 3))
@table(znl, znf(0), znf(0))
def zLv0x(v: Nat, k: Nat, l: Nat) -> Real:
    return 2 * zLm(v, 0, k, l) + sum(zrs0x(v, k, i) * zGp0x(v, l, i) for i in range(znp(0) * 3)) - sum(zet0x(v, k, i) * zGp0x(v, l, i) for i in range(znp(0) * 3)) - 1 / (zGE - 36 * zrl(12) - zlE(v)) * sum(zrs0x(v, k, i) * zGs0x(v, l, i) for i in range(znp(0) * 3)) - sum(1 * (zdl(zny(0) + 5 + y, k) - zFP0x(v, zny(0) + 5 + y, k)) * (zdl(zny(0) + 5 + y, l) - zFP0x(v, zny(0) + 5 + y, l)) for y in range(znz(0)))
assert all(psd(znf(0), lambda x, y: zLv0x(zlv(r, zsec(2, min(b, 2), min(c, 2), min(d, 2))), x, y) + (zlE(zlv(r, zsec(2, min(b, 2), min(c, 2), min(d, 2)))) - 36 * (zrl(10) + zrl(12)) - (zRl(r, 3, b, c, d) + znz1(d) * (znz1(b) * zRd2(r)))) * zBs0x(x, y) + ((zUU(r, 0, c, d, b, 0, (x - 0), (y - 0)) if b < 3 else 0) + (zUU(r, 1, b, d, c, 0, (x - 0), (y - 0)) if c < 3 else 0) + (zUU(r, 1, b, c, d, 0, (x - 0), (y - 0)) if d < 3 else 0) - znz1(b) * znz1(c) * znz1(d) * (0.501 * (zRdk(r, 0, (x - 0)) if (x - 0) == (y - 0) else 0)) if 0 <= x and x < 0 + zny(0) and 0 <= y and y < 0 + zny(0) else 0) - ((((zRl(r, (x - zny(0)), b, c, d) + znz1(d) * (znz1(b) * zRd2(r))) - (zRl(r, 3, b, c, d) + znz1(d) * (znz1(b) * zRd2(r))) if (x - zny(0)) == (y - zny(0)) and (x - zny(0)) < 3 else 0) + zRcs(r, zsec(2, min(b, 2), min(c, 2), min(d, 2))) * ((zFF0x(zny(0) + (3 + (x - zny(0))), zny(0) + (y - zny(0))) if (x - zny(0)) < 2 else -2 if (x - zny(0)) == (y - zny(0)) + 3 else 0) if (y - zny(0)) < 2 else 0) if zny(0) <= x and x < zny(0) + 5 and zny(0) <= y and y < zny(0) + 5 else 0) if 0 == 0 else 0)) for r in range(4) for d in range(4) for c in range(4) for b in range(4))
@table(2, znq(0), znq(0), zno, zno)
def zIH0x(x: Nat, q: Nat, v: Nat, p: Nat, u: Nat) -> Real:
    return zRho(0, x, zpm(0, zoo + p, 0, q, 0, 0) + (zpm(0, zoo + u, 0, v, 0, 0) if x == 0 else zpm(0, v, 0, zoo + u, 0, 0)), zpm(0, zoo + p, 0, q, 1, 1) + (zpm(0, zoo + u, 0, v, 1, 1) if x == 0 else zpm(0, v, 0, zoo + u, 1, 1)), zpm(0, zoo + p, 0, q, 1, 2) + (zpm(0, zoo + u, 0, v, 1, 2) if x == 0 else zpm(0, v, 0, zoo + u, 1, 2)), zpm(0, zoo + p, 0, q, 2, 2) + (zpm(0, zoo + u, 0, v, 2, 2) if x == 0 else zpm(0, v, 0, zoo + u, 2, 2)), zpm(0, zoo + p, 0, q, 0, 1) + (zpm(0, zoo + u, 0, v, 0, 1) if x == 0 else zpm(0, v, 0, zoo + u, 0, 1)), zpm(0, zoo + p, 0, q, 0, 2) + (zpm(0, zoo + u, 0, v, 0, 2) if x == 0 else zpm(0, v, 0, zoo + u, 0, 2))) if q < znq(0) and v <= q and (0 < x or u <= p) else 0
@table(2, 3, 3, znq(0), znq(0))
def zTH0x(x: Nat, a: Nat, b: Nat, q: Nat, v: Nat) -> Real:
    return sum(zCo(a, i) * sum((zIH0x(x, q, v, i, j) if 0 < x or j <= i else zIH0x(x, q, v, j, i)) * zCo(b, j) for j in range(zno)) for i in range(zno)) if q < znq(0) and v <= q else 0
@table(2, 3, 3, zny(0), zny(0))
def zRB0x(x: Nat, a: Nat, b: Nat, k: Nat, l: Nat) -> Real:
    return sum(zY(0, k, i) * sum((zTH0x(x, a, b, i, j) if j <= i else zTH0x(x, b, a, j, i)) * zY(0, l, j) for j in range(znq(0))) for i in range(znq(0)))
@table(2, znq(0), zno)
def zRXp(x: Nat, q: Nat, p: Nat) -> Real:
    return sum(zd8556(0, j) * zRho(0, 0, zT2_8559(j, 0, 0) + (zpm(0, zoo + p, 0, q, 0, 0) if x == 0 else zpm(0, q, 0, zoo + p, 0, 0)), zT2_8559(j, 1, 1) + (zpm(0, zoo + p, 0, q, 1, 1) if x == 0 else zpm(0, q, 0, zoo + p, 1, 1)), zT2_8559(j, 1, 2) + (zpm(0, zoo + p, 0, q, 1, 2) if x == 0 else zpm(0, q, 0, zoo + p, 1, 2)), zT2_8559(j, 2, 2) + (zpm(0, zoo + p, 0, q, 2, 2) if x == 0 else zpm(0, q, 0, zoo + p, 2, 2)), zT2_8559(j, 0, 1) + (zpm(0, zoo + p, 0, q, 0, 1) if x == 0 else zpm(0, q, 0, zoo + p, 0, 1)), zT2_8559(j, 0, 2) + (zpm(0, zoo + p, 0, q, 0, 2) if x == 0 else zpm(0, q, 0, zoo + p, 0, 2))) for j in range(zn8558))
@table(zny(0) * 6)
def zRXi(i: Nat) -> Real:
    return sum(zY(0, i // 6, q) * sum(zCo(i % 3, p) * zRXp(i % 6 // 3, q, p) for p in range(zno)) for q in range(znq(0)))
zRXX = sum(zd8556(0, i) * sum(zRho(0, 0, zT2_8559(i, 0, 0) + zT2_8559(j, 0, 0), zT2_8559(i, 1, 1) + zT2_8559(j, 1, 1), zT2_8559(i, 1, 2) + zT2_8559(j, 1, 2), zT2_8559(i, 2, 2) + zT2_8559(j, 2, 2), zT2_8559(i, 0, 1) + zT2_8559(j, 0, 1), zT2_8559(i, 0, 2) + zT2_8559(j, 0, 2)) * zd8556(0, j) for j in range(zn8558)) for i in range(zn8558))
@table(zny(0) * 6 + 1, zny(0) * 6 + 1)
def zRM0x(i: Nat, j: Nat) -> Real:
    return zRB0x((i % 6 // 3 + j % 6 // 3) % 2, i % 3, j % 3, i // 6, j // 6) if max(i, j) < zny(0) * 6 else 0 if 0 < 0 else zRXi(min(i, j)) if min(i, j) < zny(0) * 6 else zRXX
@table(zny(0) * 6 + 1, zny(0) * 6 + 1)
def zRY0x(l: Nat, i: Nat) -> Real:
    return sum(zRM0x(i, j) * zXX(0, l, j) for j in range(zny(0) * 6 + 1))
@table(zny(0) * 6 + 1, zny(0) * 6 + 1)
def zRZ0x(k: Nat, l: Nat) -> Real:
    return 2 * zXX(0, k, l) - sum(zXX(0, k, i) * zRY0x(l, i) for i in range(zny(0) * 6 + 1))
assert all(psd(zny(0) * 6 + 1, lambda i, j: zRZ0x(i, j) + ((znz1(x) * znz1(t) * znz1(s) * zRlam(r) if i == zny(0) * 6 else 0) if i == j else 0) - (((zUU(r, x, s if x == 0 else t, t if x == 0 else s, (i - 0) % 6, 0, (i - 0) // 6, (j - 0) // 6) if (i - 0) % 6 < 3 else zUU(r, x, s, t, (i - 0) % 6 - 3, 0, (i - 0) // 6, (j - 0) // 6)) if (i - 0) % 6 == (j - 0) % 6 else 0) if 0 <= i and i < 0 + zny(0) * 6 and 0 <= j and j < 0 + zny(0) * 6 else 0) - 1000000 * (zsgn(r, x, s, t) * (zdl((i - 0) // 6 * 6 + ((i - 0) + 3) % 6, (j - 0)) - zsgn(r, x, s, t) * zdl((i - 0), (j - 0))) if 0 <= i and i < 0 + zny(0) * 6 and 0 <= j and j < 0 + zny(0) * 6 else 0)) for r in range(4) for x in range(2) for s in range(4) for t in range(4))
# Left out here: 285 repetitive lines, which define zzr1x, zzz1x, zzb1x, zcT1x, zcB1x, zov1x, zVV1x, zgm1x, zFc1x, zGF1x, zFF1x, zBs1x and more.

def zxE(m: Nat) -> Real:
    @table(znq(m), znq(m))
    def A(p: Nat, q: Nat) -> Real:
        return sum(zd8556(0, j) * zOne(m, zT2_8559(j, 0, 0) + zpm(m, p, m, q, 0, 0), zT2_8559(j, 1, 1) + zpm(m, p, m, q, 1, 1), zT2_8559(j, 1, 2) + zpm(m, p, m, q, 1, 2), zT2_8559(j, 2, 2) + zpm(m, p, m, q, 2, 2), zT2_8559(j, 0, 1) + zpm(m, p, m, q, 0, 1), zT2_8559(j, 0, 2) + zpm(m, p, m, q, 0, 2)) for j in range(zn8558))
    @table(zny(m), zny(m))
    def S(k: Nat, l: Nat) -> Real:
        return sum(zY(m, k, i) * sum(zov(m, i, j) * zY(m, l, j) for j in range(znq(m))) for i in range(znq(m)))
    return sum(zxc(m, i) * sum((S(i, j) * S(i, j)) * zxc(m, j) for j in range(zny(m))) for i in range(zny(m))) - 2 * sum(zxc(m, k) * sum(zY(m, k, i) * sum(A(i, j) * zY(m, k, j) for j in range(znq(m))) for i in range(znq(m))) for k in range(zny(m)))
def zrg(k: Nat) -> Real:
    return ((exp(k / 2500) - 1) / 100) ** 2
def zr8563(s: Nat) -> Real:
    return real(0) + zke5974(39, 0)
assert zkn5974(39) == 0
def zM8565(i: Nat, p: Nat, q: Nat) -> Real:
    return zT2_8559(i, min(zsel(2, 1, 4, p), zsel(2, 1, 4, q)), max(zsel(2, 1, 4, p), zsel(2, 1, 4, q))) if zsel(2, 1, 4, p) < 4 and zsel(2, 1, 4, q) < 4 else 0
zn8567 = zn8558 * zn65
def zW8568(s: Nat, i: Nat) -> Real:
    return zd8556(0, i // zn65) * zU68(0, i % zn65)
def zM8569(i: Nat, p: Nat, q: Nat) -> Real:
    return zM8565(i // zn65, p, q) + zM712(i % zn65, p, q)
def zW8570(s: Nat, i: Nat) -> Real:
    return zW8568(0, i) * zp32(pi / zM8569(i, 1, 1))
def zM8571(i: Nat, p: Nat, q: Nat) -> Real:
    return zM8569(i, zsel(2, 3, 4, p), zsel(2, 3, 4, q)) - zM8569(i, min(1, zsel(2, 3, 4, p)), max(1, zsel(2, 3, 4, p))) * zM8569(i, min(1, zsel(2, 3, 4, q)), max(1, zsel(2, 3, 4, q))) * (1 / zM8569(i, 1, 1))
assert all(0 < zM8569(i, 1, 1) for i in range(zn8567))
zn8574 = zkn8357(3)
def zW8575(s: Nat, i: Nat) -> Real:
    return zkW8357(3, 0, i)
def zM8576(i: Nat, p: Nat, q: Nat) -> Real:
    return zM8571(zki8357(3, i), p, q)
def zr8577(s: Nat) -> Real:
    return real(0) + zke8357(3, 0)
def zr8579(s: Nat) -> Real:
    return zr8577(0) + zke8357(4, 0)
assert zkn8357(4) == 0
assert all(all(0 < zRdk(r, (u + 1) // 2, k) and sum(zY((u + 1) // 2, k, i) * sum(zov((u + 1) // 2, i, j) * zY((u + 1) // 2, k, j) for j in range(znq((u + 1) // 2))) for i in range(znq((u + 1) // 2))) <= 1.002 for u in range(2 * 3 + 1) for k in range(zny((u + 1) // 2))) and 0 <= zRlam(r) and zRlam(r) * 1.1 * sum(zxc((u + 1) // 2, k) ** 2 / zRdk(r, (u + 1) // 2, k) for u in range(2 * 3 + 1) for k in range(zny((u + 1) // 2))) <= 1 and zRlam(r) * 11 * (zr8563(0) ** 2 + zr8579(0) ** 2 + sum(zxE((u + 1) // 2) for u in range(2 * 3 + 1))) <= zRd2(r) for r in range(4))
assert all(0 < zra(t) for t in range(zrn))
assert all(0 <= zrw(t) for t in range(zrn)) and 0 < zdel and zrg(0) <= 0 and 1 <= (zrc - sum(zrw(t) * exp(-(zra(t) * zrg(zsz(73)))) for t in range(zrn))) * zdel and all(1 <= (zrc - sum(zrw(t) * exp(-(zra(t) * zrg(k))) for t in range(zrn))) * (zF35(zrg(k + 1)) + zdel) for k in range(zsz(73)))
assert all(2 * (zGtau + zGth) + 9 * (zGt + zrl(12)) <= zlt(v) and zlE(v) < zGE - 36 * zrl(12) for v in range(znl))
assert zoo + zno <= znp(0) and all(znq(m) <= znp(m) for m in range(3 + 1))
assert all(zlv(r, zsec(2, min(b, 2), min(c, 2), min(d, 2))) < znl and zlt(zlv(r, zsec(2, min(b, 2), min(c, 2), min(d, 2)))) + 0.0002 + zRcs(r, zsec(2, min(b, 2), min(c, 2), min(d, 2))) + 9 * (zrl(10) + zrl(12)) <= 1 and 0 <= zlE(zlv(r, zsec(2, min(b, 2), min(c, 2), min(d, 2)))) - 36 * (zrl(10) + zrl(12)) - (zRl(r, 3, b, c, d) + znz1(d) * (znz1(b) * zRd2(r))) for r in range(4) for d in range(4) for c in range(4) for b in range(4))
assert all((a == b and a < 3) or (c == d and c < 3) or 4 * zRks(r, zsec(min(a, 2), min(b, 2), min(c, 2), min(d, 2))) <= zRl(r, a, b, c, d) + zRl(r, b, a, c, d) + zRl(r, c, d, a, b) + zRl(r, d, c, a, b) for r in range(4) for d in range(4) for c in range(4) for b in range(4) for a in range(4))
# final
@table(3, 18)
def zNb(s: Nat, k: Nat) -> Real:
    return zr6553(s) if k == 0 else zr2336(s) if k == 1 else zr4647(s) if k == 2 else zr2047(s) if k == 3 else zr5219(s) if k == 4 else zr8329(s) if k == 5 else zr4320(s) if k == 6 else zr8553(s) if k == 7 else zr5996(s) if k == 8 else zr6067(s) if k == 9 else zr6157(0) if k == 10 else zr6162(0) if k == 11 else zr6167(0) if k == 12 else zr778(s) if k == 13 else zr910(s) if k == 14 else zr1084(s) if k == 15 else zr5236(s) if k == 16 else zr5293(s)
def zr8589(s: Nat) -> Real:
    return zr825(s) + zr825(s)
def zr8590(s: Nat) -> Real:
    return zr956(s) + zr956(s)
def zr8591(s: Nat) -> Real:
    return zr1130(s) + zr1184(s)
@table(3, 6)
def zNz(s: Nat, k: Nat) -> Real:
    return zr778(s) if k == 0 else zr910(s) if k == 1 else zr1084(s) if k == 2 else zr8589(s) if k == 3 else zr8590(s) if k == 4 else zr8591(s)
@table(3)
def zr8592(s: Nat) -> Real:
    return zr5275(s) + zr5275(s)
@table(3)
def zr8593(s: Nat) -> Real:
    return zr5332(s) + zr5332(s)
@table(3)
def zr8594(s: Nat) -> Real:
    return zr5391(s) + zr5444(s)
@table(3, 6)
def zNd(s: Nat, k: Nat) -> Real:
    return zr5236(s) if k == 0 else zr5293(s) if k == 1 else zr5352(s) if k == 2 else zr8592(s) if k == 3 else zr8593(s) if k == 4 else zr8594(s)
@table(3, 7)
def zNv(s: Nat, k: Nat) -> Real:
    return zr5697(s) if k == 0 else zr5747(s) if k == 1 else zr5758(s) if k == 2 else zr5201(0) if k == 3 else zr5770(0) if k == 4 else zr5782(0) if k == 5 else zr5793(0)
@table(3, 7)
def zNe(s: Nat, k: Nat) -> Real:
    return zr5698(s) if k == 0 else zr5748(s) if k == 1 else zr5759(s) if k == 2 else zr5202(0) if k == 3 else zr5771(0) if k == 4 else zr5783(0) if k == 5 else zr5794(0)
@table(3, 3)
def zNo(s: Nat, k: Nat) -> Real:
    return zr5834(0) if k == 0 else zr5864(0) if k == 1 else zr5891(0)
@table(3, 9)
def zNk(s: Nat, k: Nat) -> Real:
    return zrl(1) if k == 0 else zrl(2) if k == 1 else zrl(3) if k == 2 else zrl(4) if k == 3 else zrl(5) if k == 4 else zrl(6) if k == 5 else zrl(7) if k == 6 else zrl(8) if k == 7 else zrl(9)
def zNm(i0: Nat, i1: Nat) -> Real: ...
def zhyp(c: Real, a: Real, k: Real, b: Real, l: Real) -> Real:
    return sqrt(k * b ** 2 + a ** 2 * l + c * (a * b) ** 2)
def zbQ(t: Nat) -> Real:
    return sqrt(2) * (zNb(t, 8) * zNb(t, 14) + zNb(t, 9) * zNb(t, 13) + abs(zlam(t, 6)) * (zNb(t, 11) * zNb(t, 17)) + abs(zlam(t, 2)) * (zNb(t, 12) * zNb(t, 16)))
def zaa(t: Nat, s: Nat) -> Real:
    return 4 * zNb(t, 0) if s == 0 else zbQ(t) + sqrt(2) * (4 * (zNb(t, 10) * zNb(t, 15))) if s == 8 else (sqrt(2) if s == 1 or s == 3 else sqrt(6) if s == 4 else real(2) if s == 5 or s == 7 else 1) * zNb(t, s)
def zused(t: Nat, s: Nat) -> Real:
    return zNm(t, s) * (2 * zNk(0, 8) if s == 8 else zNk(0, s)) + zNm(t, 0) * (real(4) if s == 8 else real(2) if s == 5 or s == 7 else 0)
def zgk(t: Nat, s: Nat) -> Real:
    return 4 * zRks(t, s) - zrl(16) - 6 * zdel - 0.0032
def zCC(t: Nat) -> Real:
    return sum(zaa(t, s) ** 2 / (4 * zNm(t, s)) for s in range(9))
def zZZ(t: Nat) -> Real:
    return 2 * sqrt((zNz(t, 0) * zNd(t, 1)) ** 2 + (abs(zNv(t, 2)) + zNe(t, 2)) ** 2) + ztau(t) * (3 * (zNd(t, 0) * zNz(0, 1)))
def zle(t: Nat) -> Real:
    return 4 * zNb(0, 0) * zZZ(t) + 2 * zbQ(0) * (zhyp(2 * zNk(0, 8), zNz(t, 0), zNz(t, 3), zNd(t, 1), zNd(t, 4)) + ztau(t) * zhyp(2 * zNk(0, 8), zNd(t, 0), zNd(t, 3), zNz(0, 1), zNz(0, 4))) + zNe(t, 0) + zNe(t, 1) + ztau(t) * zNe(0, 1)
def zlw(t: Nat) -> Real:
    return zNv(t, 0) + zNv(t, 1) - ztau(t) * zNv(0, 1)
def zsT(t: Nat) -> Real:
    return 4 * (zhyp(16, 1, 20, 1, 5) + (zhyp(16, zNz(t, 0), zNz(t, 3), 1, 5) + zhyp(16, zNz(t, 1), zNz(t, 4), 1, 20) + 4 * zhyp(16, zNz(t, 2), zNz(t, 5), 1, 13)) + zhyp(16, zNz(t, 0), zNz(t, 3), zNz(t, 1), zNz(t, 4)))
zLa = abs(zNv(0, 3) + zlw(0)) + (zNe(0, 3) + zle(0)) + 2.625 * zrl(10) * zsT(0) * zsT(0) + 1e-10
zqb = 4.1 * zCC(0) + 0.05 * zLa + 1000000 * (zrl(10) * zsT(0)) ** 2 + 1e-10
def zrr(t: Nat) -> Real:
    return sqrt(zNz(t, 0) ** 2 + zNz(t, 1) ** 2 + 6 * zNz(t, 2) ** 2 + (3 * (zNz(t, 0) * zNz(t, 1))) ** 2 / 4)
def zbe(t: Nat) -> Real:
    return zrr(0) * sqrt(zNd(t, 0) ** 2 + zNd(t, 1) ** 2 + 6 * zNd(t, 2) ** 2 + (zZZ(t)) ** 2 / 4) + zrr(t) * 0.14
def ztot(t: Nat) -> Real:
    return zCC(t) - zlw(t) + zle(t) + 2.625 * zrl(10) * zsT(0) * (4 * ((zhyp(16, zNd(t, 0), zNd(t, 3), 1, 5) + zhyp(16, zNd(t, 1), zNd(t, 4), 1, 20) + 4 * zhyp(16, zNd(t, 2), zNd(t, 5), 1, 13)) + (zhyp(16, zNz(t, 0), zNz(t, 3), zNd(t, 1), zNd(t, 4)) + zhyp(16, zNd(t, 0), zNd(t, 3), zNz(0, 1), zNz(0, 4))))) + 120000 * (zrl(10) * zsT(t)) ** 2 + zbe(t) * zLa + 1e-10
zhi = show(0.000237614 + 7.86548 * (zNv(0, 4) + zNe(0, 4)) + 7.91032 * (zNv(0, 5) + zNe(0, 5)) + 7.924 * (zNv(0, 6) + zNe(0, 6)) + 16.1 * (zZZ(0) ** 2 / 4) + zmu(1) * ztot(1))
zlo = show(0.000247 + 7.86232928 * (zNv(0, 4) - zNe(0, 4)) + 7.909888 * (zNv(0, 5) - zNe(0, 5)) + 7.324 * (zNv(0, 6) - zNe(0, 6)) + 14.4 * ((zNv(0, 5) - zNe(0, 5)) * (zNv(0, 4) - zNe(0, 4)) - 2 * zNo(0, 2) ** 2) - 4.2 * (zNo(0, 0) + zNo(0, 1)) ** 2 - zmu(2) * ztot(2))
def zcap(s: Nat) -> Real:
    return 0.0098 if s == 1 else 0.00297 if s == 2 else 0.001267 if s == 4 else 0.001069 if s == 6 else 0.00096 if s == 8 else 0.00115
assert zrl(10) <= 1e-7 and zLa <= 2e-3 and zrr(0) <= 0.11 and zZZ(0) <= 0.008 and (0.0858 ** 2 <= zNv(0, 4) - zNe(0, 4) and zNv(0, 4) + zNe(0, 4) <= 0.0875 ** 2 and 0.04 ** 2 <= zNv(0, 5) - zNe(0, 5) and zNv(0, 5) + zNe(0, 5) <= 0.0423 ** 2 and zNv(0, 6) + zNe(0, 6) <= 0.0134 ** 2) and all(0 < zmu(t) and zbe(t) <= 0.1 and all(0 < zNm(t, s) for s in range(9)) for t in range(3)) and zlo <= 0.076 and 0.076 <= zhi and all(all(0 <= zRcs(t, s + 1) and 0.02 <= zgk(t, s + 1) for t in range(3)) and zqb <= zcap(s + 1) * max(zgk(1, s + 1), zgk(2, s + 1)) and (zNm(0, s + 1) <= 1 * zRcs(3, s + 1) and zused(0, s + 1) <= 1 * zgk(3, s + 1)) and all(zNm(t + 1, s + 1) <= (1 - zbe(t + 1)) * zRcs(t + 1, s + 1) and zused(t + 1, s + 1) + (zalp(t + 1, s + 1) + (6.2 if t == 1 and (s == 1 or s == 5) else 0)) / zmu(t + 1) <= (1 - zbe(t + 1)) * zgk(t + 1, s + 1) for t in range(2)) for s in range(8))
assert all(0 < zNk(0, s) for s in range(9))
assert zr173(0) <= 10
assert zr179(0) <= 2.5
assert 0.0678769 < zlo
assert zhi < 0.0893506
# compressions
def zkN129(c: Nat) -> Nat:
    return ((((((zn111 if c < 1 else zn123) if c < 2 else (zn137 if c < 3 else zn149)) if c < 4 else ((zn116 if c < 5 else zn142) if c < 6 else (zn306 if c < 7 else zn311))) if c < 8 else (((zn320 if c < 9 else zn329) if c < 10 else (zn358 if c < 11 else zn363)) if c < 12 else ((zn372 if c < 13 else zn381) if c < 14 else (zn410 if c < 15 else zn415)))) if c < 16 else ((((zn424 if c < 17 else zn433) if c < 18 else (zn445 if c < 19 else zn454)) if c < 20 else ((zn464 if c < 21 else zn473) if c < 22 else (zn485 if c < 23 else zn494))) if c < 24 else (((zn504 if c < 25 else zn513) if c < 26 else (zn525 if c < 27 else zn534)) if c < 28 else ((zn544 if c < 29 else zn553) if c < 30 else (zn713 if c < 31 else zn720))))) if c < 32 else (((((zn729 if c < 33 else zn734) if c < 34 else (zn742 if c < 35 else zn749)) if c < 36 else ((zn758 if c < 37 else zn763) if c < 38 else (zn843 if c < 39 else zn850))) if c < 40 else (((zn859 if c < 41 else zn864) if c < 42 else (zn871 if c < 43 else zn878)) if c < 44 else ((zn887 if c < 45 else zn896) if c < 46 else (zn967 if c < 47 else zn974)))) if c < 48 else ((((zn983 if c < 49 else zn988) if c < 50 else (zn995 if c < 51 else zn1002)) if c < 52 else ((zn1011 if c < 53 else zn1016) if c < 54 else (zn967 if c < 55 else zn1032))) if c < 56 else (((zn1041 if c < 57 else zn1046) if c < 58 else (zn995 if c < 59 else zn1058)) if c < 60 else ((zn1067 if c < 61 else zn1072) if c < 62 else (zn1803 if c < 63 else zn1821))))))
def zkC129(c: Nat) -> Nat:
    return ((((((1 if c < 1 else 1) if c < 2 else (1 if c < 3 else 1)) if c < 4 else ((1 if c < 5 else 1) if c < 6 else (1 if c < 7 else 1))) if c < 8 else (((1 if c < 9 else 1) if c < 10 else (1 if c < 11 else 1)) if c < 12 else ((1 if c < 13 else 1) if c < 14 else (1 if c < 15 else 1)))) if c < 16 else ((((1 if c < 17 else 1) if c < 18 else (1 if c < 19 else 1)) if c < 20 else ((1 if c < 21 else 1) if c < 22 else (1 if c < 23 else 1))) if c < 24 else (((1 if c < 25 else 1) if c < 26 else (1 if c < 27 else 1)) if c < 28 else ((1 if c < 29 else 1) if c < 30 else (3 if c < 31 else 3))))) if c < 32 else (((((3 if c < 33 else 3) if c < 34 else (3 if c < 35 else 3)) if c < 36 else ((3 if c < 37 else 3) if c < 38 else (3 if c < 39 else 3))) if c < 40 else (((3 if c < 41 else 3) if c < 42 else (3 if c < 43 else 3)) if c < 44 else ((3 if c < 45 else 3) if c < 46 else (3 if c < 47 else 3)))) if c < 48 else ((((3 if c < 49 else 3) if c < 50 else (3 if c < 51 else 3)) if c < 52 else ((3 if c < 53 else 3) if c < 54 else (3 if c < 55 else 3))) if c < 56 else (((3 if c < 57 else 3) if c < 58 else (3 if c < 59 else 3)) if c < 60 else ((3 if c < 61 else 3) if c < 62 else (1 if c < 63 else 3))))))
def zkV129(c: Nat, s: Nat, i: Nat) -> Real:
    return ((((((zW112(s, i) if c < 1 else zW124(s, i)) if c < 2 else (zW138(s, i) if c < 3 else zW150(s, i))) if c < 4 else ((zU119(s, i) if c < 5 else zU145(s, i)) if c < 6 else (zW307(s, i) if c < 7 else zW317(s, i)))) if c < 8 else (((zW326(s, i) if c < 9 else zW330(s, i)) if c < 10 else (zW359(s, i) if c < 11 else zW369(s, i))) if c < 12 else ((zW378(s, i) if c < 13 else zW382(s, i)) if c < 14 else (zW411(s, i) if c < 15 else zW421(s, i))))) if c < 16 else ((((zW430(s, i) if c < 17 else zW434(s, i)) if c < 18 else (zW451(s, i) if c < 19 else zW455(s, i))) if c < 20 else ((zW470(s, i) if c < 21 else zW474(s, i)) if c < 22 else (zW491(s, i) if c < 23 else zW495(s, i)))) if c < 24 else (((zW510(s, i) if c < 25 else zW514(s, i)) if c < 26 else (zW531(s, i) if c < 27 else zW535(s, i))) if c < 28 else ((zW550(s, i) if c < 29 else zW554(s, i)) if c < 30 else (zW716(s, i) if c < 31 else zW726(s, i)))))) if c < 32 else (((((zW730(s, i) if c < 33 else zW735(s, i)) if c < 34 else (zW745(s, i) if c < 35 else zW755(s, i))) if c < 36 else ((zW759(s, i) if c < 37 else zW764(s, i)) if c < 38 else (zW846(s, i) if c < 39 else zW856(s, i)))) if c < 40 else (((zW860(s, i) if c < 41 else zW865(s, i)) if c < 42 else (zW874(s, i) if c < 43 else zW884(s, i))) if c < 44 else ((zW893(s, i) if c < 45 else zW897(s, i)) if c < 46 else (zW970(s, i) if c < 47 else zW980(s, i))))) if c < 48 else ((((zW984(s, i) if c < 49 else zW989(s, i)) if c < 50 else (zW998(s, i) if c < 51 else zW1008(s, i))) if c < 52 else ((zW1012(s, i) if c < 53 else zW1017(s, i)) if c < 54 else (zW1028(s, i) if c < 55 else zW1038(s, i)))) if c < 56 else (((zW1042(s, i) if c < 57 else zW1047(s, i)) if c < 58 else (zW1054(s, i) if c < 59 else zW1064(s, i))) if c < 60 else ((zW1068(s, i) if c < 61 else zW1073(s, i)) if c < 62 else (zW1804(s, i) if c < 63 else zW1824(s, i)))))))
def zkM129(c: Nat, i: Nat, p: Nat, q: Nat) -> Real:
    return ((((((zM113(i, p, q) if c < 1 else zM125(i, p, q)) if c < 2 else (zM139(i, p, q) if c < 3 else zM151(i, p, q))) if c < 4 else ((zT1_120(i, p, q) if c < 5 else zT1_146(i, p, q)) if c < 6 else (zM308(i, p, q) if c < 7 else zM318(i, p, q)))) if c < 8 else (((zM327(i, p, q) if c < 9 else zM331(i, p, q)) if c < 10 else (zM360(i, p, q) if c < 11 else zM370(i, p, q))) if c < 12 else ((zM379(i, p, q) if c < 13 else zM383(i, p, q)) if c < 14 else (zM412(i, p, q) if c < 15 else zM422(i, p, q))))) if c < 16 else ((((zM431(i, p, q) if c < 17 else zM435(i, p, q)) if c < 18 else (zM452(i, p, q) if c < 19 else zM456(i, p, q))) if c < 20 else ((zM471(i, p, q) if c < 21 else zM475(i, p, q)) if c < 22 else (zM492(i, p, q) if c < 23 else zM496(i, p, q)))) if c < 24 else (((zM511(i, p, q) if c < 25 else zM515(i, p, q)) if c < 26 else (zM532(i, p, q) if c < 27 else zM536(i, p, q))) if c < 28 else ((zM551(i, p, q) if c < 29 else zM555(i, p, q)) if c < 30 else (zM717(i, p, q) if c < 31 else zM727(i, p, q)))))) if c < 32 else (((((zM731(i, p, q) if c < 33 else zM736(i, p, q)) if c < 34 else (zM746(i, p, q) if c < 35 else zM756(i, p, q))) if c < 36 else ((zM760(i, p, q) if c < 37 else zM765(i, p, q)) if c < 38 else (zM847(i, p, q) if c < 39 else zM857(i, p, q)))) if c < 40 else (((zM861(i, p, q) if c < 41 else zM866(i, p, q)) if c < 42 else (zM875(i, p, q) if c < 43 else zM885(i, p, q))) if c < 44 else ((zM894(i, p, q) if c < 45 else zM898(i, p, q)) if c < 46 else (zM971(i, p, q) if c < 47 else zM981(i, p, q))))) if c < 48 else ((((zM985(i, p, q) if c < 49 else zM990(i, p, q)) if c < 50 else (zM999(i, p, q) if c < 51 else zM1009(i, p, q))) if c < 52 else ((zM1013(i, p, q) if c < 53 else zM1018(i, p, q)) if c < 54 else (zM1029(i, p, q) if c < 55 else zM1039(i, p, q)))) if c < 56 else (((zM1043(i, p, q) if c < 57 else zM1048(i, p, q)) if c < 58 else (zM1055(i, p, q) if c < 59 else zM1065(i, p, q))) if c < 60 else ((zM1069(i, p, q) if c < 61 else zM1074(i, p, q)) if c < 62 else (zM1805(i, p, q) if c < 63 else zM1825(i, p, q)))))))
def zC8598(c: Nat, b: Nat) -> Nat:
    @table((zko129(c, b + 1) - zko129(c, b)), 2, 2)
    def P(i: Nat, p: Nat, q: Nat) -> Real:
        return zkM129(c, zko129(c, b) + i, p, q)
    @table(1, (zko129(c, b + 1) - zko129(c, b)))
    def F(t: Nat, j: Nat) -> Real:
        return zd2(t) * 1 * exp(-P(j, 0, 0)) * zpi ** 1
    @table((zko129(c, b + 1) - zko129(c, b)))
    def X(i: Nat) -> Real:
        return exp(-P(i, 0, 0))
    @table((zko129(c, b + 1) - zko129(c, b)), (zko129(c, b + 1) - zko129(c, b)))
    def K(i: Nat, j: Nat) -> Real:
        return X(i) * sum(F(t, j) * ze1(P(i, 1, 1) + P(j, 1, 1), P(i, 0, 1) + P(j, 0, 1)) for t in range(1)) if j <= i else 0
    @table(zkC129(c), (zko129(c, b + 1) - zko129(c, b)))
    def E(s: Nat, i: Nat) -> Real:
        return zkV129(c, s, zko129(c, b) + i) - sum(zkW129(c, s, zkp129(c, b) + k) if zki129(c, zkp129(c, b) + k) == zko129(c, b) + i else 0 for k in range(zkp129(c, b + 1) - zkp129(c, b)))
    return 0 if zko129(c, b) <= zko129(c, b + 1) and zkp129(c, b) <= zkp129(c, b + 1) and all(zko129(c, b) <= zki129(c, zkp129(c, b) + k) and zki129(c, zkp129(c, b) + k) < zko129(c, b + 1) for k in range(zkp129(c, b + 1) - zkp129(c, b))) and all(0 < P(i, 1, 1) for i in range((zko129(c, b + 1) - zko129(c, b)))) and all(0 <= zkt129(c, s, b) and sum(E(s, i) * (E(s, i) * K(i, i) + 2 * sum(E(s, j) * K(i, j) for j in range(i))) for i in range((zko129(c, b + 1) - zko129(c, b)))) <= zkt129(c, s, b) * zkt129(c, s, b) for s in range(zkC129(c))) else 1
assert all(zkb129(c) <= 5000 and zko129(c, 0) == 0 and zkp129(c, 0) == 0 and zko129(c, zkb129(c)) == zkN129(c) and zkp129(c, zkb129(c)) == zkn129(c) for c in range(64))
assert all(zkb129((u * 1021 + k) % 64) <= (u * 1021 + k) // 64 or zC8598((u * 1021 + k) % 64, (u * 1021 + k) // 64) == 0 for k in range(1021) for u in range(5000 * 64 // 1021 + 1))
def zkN170(c: Nat) -> Nat:
    return (zn116 if c < 1 else zn142)
def zkC170(c: Nat) -> Nat:
    return (1 if c < 1 else 1)
def zkV170(c: Nat, s: Nat, i: Nat) -> Real:
    return (zU119(s, i) if c < 1 else zU145(s, i))
def zkM170(c: Nat, i: Nat, p: Nat, q: Nat) -> Real:
    return (zT1_120(i, p, q) if c < 1 else zT1_146(i, p, q))
# Left out here: 21 repetitive lines, which define zC8599.

assert all(zkb170(k % 2) <= k // 2 or zC8599(k % 2, k // 2) == 0 for k in range(1 * 2))
def zkN193(c: Nat) -> Nat:
    return (zn188 if c < 1 else zn227)
def zkC193(c: Nat) -> Nat:
    return (1 if c < 1 else 1)
def zkV193(c: Nat, s: Nat, i: Nat) -> Real:
    return (zW189(s, i) if c < 1 else zW228(s, i))
def zkM193(c: Nat, i: Nat, p: Nat, q: Nat) -> Real:
    return (zM190(i, p, q) if c < 1 else zM229(i, p, q))
# Left out here: 22 repetitive lines, which define zC8600.

def zkN203(c: Nat) -> Nat:
    return (((((zn194 if c < 1 else (zn209 if c < 2 else zn214)) if c < 3 else (zn232 if c < 4 else (zn246 if c < 5 else zn255))) if c < 6 else ((zn660 if c < 7 else (zn687 if c < 8 else zn1431)) if c < 9 else ((zn1438 if c < 10 else zn1447) if c < 11 else (zn1452 if c < 12 else zn1463)))) if c < 13 else (((zn1470 if c < 14 else (zn1479 if c < 15 else zn1484)) if c < 16 else (zn1544 if c < 17 else (zn1551 if c < 18 else zn1560))) if c < 19 else ((zn1569 if c < 20 else (zn1580 if c < 21 else zn1587)) if c < 22 else ((zn1596 if c < 23 else zn1605) if c < 24 else (zn1640 if c < 25 else zn1647))))) if c < 26 else ((((zn1656 if c < 27 else (zn1661 if c < 28 else zn1672)) if c < 29 else (zn1679 if c < 30 else (zn1688 if c < 31 else zn1693))) if c < 32 else ((zn1640 if c < 33 else (zn1711 if c < 34 else zn1720)) if c < 35 else ((zn1725 if c < 36 else zn1672) if c < 37 else (zn1740 if c < 38 else zn1749)))) if c < 39 else (((zn1754 if c < 40 else (zn1798 if c < 41 else zn518)) if c < 42 else (zn1903 if c < 43 else (zn1903 if c < 44 else zn2084))) if c < 45 else ((zn499 if c < 46 else (zn2192 if c < 47 else zn2192)) if c < 48 else ((zn219 if c < 49 else zn6666) if c < 50 else (zn8105 if c < 51 else zn260))))))
def zkC203(c: Nat) -> Nat:
    return (((((1 if c < 1 else (1 if c < 2 else 1)) if c < 3 else (1 if c < 4 else (1 if c < 5 else 1))) if c < 6 else ((1 if c < 7 else (1 if c < 8 else 3)) if c < 9 else ((3 if c < 10 else 3) if c < 11 else (3 if c < 12 else 3)))) if c < 13 else (((3 if c < 14 else (3 if c < 15 else 3)) if c < 16 else (3 if c < 17 else (3 if c < 18 else 3))) if c < 19 else ((3 if c < 20 else (3 if c < 21 else 3)) if c < 22 else ((3 if c < 23 else 3) if c < 24 else (3 if c < 25 else 3))))) if c < 26 else ((((3 if c < 27 else (3 if c < 28 else 3)) if c < 29 else (3 if c < 30 else (3 if c < 31 else 3))) if c < 32 else ((3 if c < 33 else (3 if c < 34 else 3)) if c < 35 else ((3 if c < 36 else 3) if c < 37 else (3 if c < 38 else 3)))) if c < 39 else (((3 if c < 40 else (1 if c < 41 else 1)) if c < 42 else (1 if c < 43 else (1 if c < 44 else 1))) if c < 45 else ((1 if c < 46 else (1 if c < 47 else 1)) if c < 48 else ((1 if c < 49 else 1) if c < 50 else (1 if c < 51 else 1))))))
def zkV203(c: Nat, s: Nat, i: Nat) -> Real:
    return (((((zW200(s, i) if c < 1 else (zW210(s, i) if c < 2 else zW215(s, i))) if c < 3 else (zW238(s, i) if c < 4 else (zW252(s, i) if c < 5 else zW256(s, i)))) if c < 6 else ((zW661(s, i) if c < 7 else (zW688(s, i) if c < 8 else zW1434(s, i))) if c < 9 else ((zW1444(s, i) if c < 10 else zW1448(s, i)) if c < 11 else (zW1453(s, i) if c < 12 else zW1466(s, i))))) if c < 13 else (((zW1476(s, i) if c < 14 else (zW1480(s, i) if c < 15 else zW1485(s, i))) if c < 16 else (zW1547(s, i) if c < 17 else (zW1557(s, i) if c < 18 else zW1566(s, i)))) if c < 19 else ((zW1570(s, i) if c < 20 else (zW1583(s, i) if c < 21 else zW1593(s, i))) if c < 22 else ((zW1602(s, i) if c < 23 else zW1606(s, i)) if c < 24 else (zW1643(s, i) if c < 25 else zW1653(s, i)))))) if c < 26 else ((((zW1657(s, i) if c < 27 else (zW1662(s, i) if c < 28 else zW1675(s, i))) if c < 29 else (zW1685(s, i) if c < 30 else (zW1689(s, i) if c < 31 else zW1694(s, i)))) if c < 32 else ((zW1708(s, i) if c < 33 else (zW1717(s, i) if c < 34 else zW1721(s, i))) if c < 35 else ((zW1726(s, i) if c < 36 else zW1737(s, i)) if c < 37 else (zW1746(s, i) if c < 38 else zW1750(s, i))))) if c < 39 else (((zW1755(s, i) if c < 40 else (zW1799(s, i) if c < 41 else zW519(s, i))) if c < 42 else (zW1904(s, i) if c < 43 else (zW1960(s, i) if c < 44 else zW2085(s, i)))) if c < 45 else ((zW500(s, i) if c < 46 else (zW2193(s, i) if c < 47 else zW2249(s, i))) if c < 48 else ((zW220(s, i) if c < 49 else zW6667(s, i)) if c < 50 else (zW8106(s, i) if c < 51 else zW261(s, i)))))))
# Left out here: 28 repetitive lines, which define zkM203, zC8601, zkN777, zkC777.

def zkV777(c: Nat, s: Nat, i: Nat) -> Real:
    return ((((((zU709(s, i) if c < 1 else zW781(s, i)) if c < 2 else (zW793(s, i) if c < 3 else zW812(s, i))) if c < 4 else ((zU840(s, i) if c < 5 else zW913(s, i)) if c < 6 else (zW925(s, i) if c < 7 else zW944(s, i)))) if c < 8 else (((zd960(s, i) if c < 9 else zW1087(s, i)) if c < 10 else (zW1099(s, i) if c < 11 else zW1118(s, i))) if c < 12 else ((zd960(s, i) if c < 13 else zW1143(s, i)) if c < 14 else (zW1153(s, i) if c < 15 else zW1172(s, i))))) if c < 16 else ((((zW1212(s, i) if c < 17 else zW1274(s, i)) if c < 18 else (zW1325(s, i) if c < 19 else zU709(s, i))) if c < 20 else ((zU840(s, i) if c < 21 else zd960(s, i)) if c < 22 else (zd960(s, i) if c < 23 else zU840(s, i)))) if c < 24 else (((zU709(s, i) if c < 25 else zd960(s, i)) if c < 26 else (zd960(s, i) if c < 27 else zW2357(s, i))) if c < 28 else ((zW2362(s, i) if c < 29 else zW2367(s, i)) if c < 30 else (zW2377(s, i) if c < 31 else zW2387(s, i)))))) if c < 32 else (((((zW2391(s, i) if c < 33 else zW2396(s, i)) if c < 34 else (zW294(s, i) if c < 35 else zW2431(s, i))) if c < 36 else ((zW2435(s, i) if c < 37 else zW2440(s, i)) if c < 38 else (zW347(s, i) if c < 39 else zW2456(s, i)))) if c < 40 else (((zW2460(s, i) if c < 41 else zW2465(s, i)) if c < 42 else (zW2480(s, i) if c < 43 else zW2490(s, i))) if c < 44 else ((zW2494(s, i) if c < 45 else zW2499(s, i)) if c < 46 else (zW2508(s, i) if c < 47 else zW2527(s, i))))) if c < 48 else ((((zW2537(s, i) if c < 49 else zW2546(s, i)) if c < 50 else (zW2550(s, i) if c < 51 else zW2559(s, i))) if c < 52 else ((zW2577(s, i) if c < 53 else zW2587(s, i)) if c < 54 else (zW2591(s, i) if c < 55 else zW2508(s, i)))) if c < 56 else (((zW2614(s, i) if c < 57 else zW2624(s, i)) if c < 58 else (zW2628(s, i) if c < 59 else zW2648(s, i))) if c < 60 else ((zW2658(s, i) if c < 61 else zW2667(s, i)) if c < 62 else (zW2676(s, i) if c < 63 else zW2680(s, i)))))))
def zkM777(c: Nat, i: Nat, p: Nat, q: Nat) -> Real:
    return ((((((zT2_710(i, p, q) if c < 1 else zM782(i, p, q)) if c < 2 else (zM794(i, p, q) if c < 3 else zM813(i, p, q))) if c < 4 else ((zT2_841(i, p, q) if c < 5 else zM914(i, p, q)) if c < 6 else (zM926(i, p, q) if c < 7 else zM945(i, p, q)))) if c < 8 else (((zT2_965(i, p, q) if c < 9 else zM1088(i, p, q)) if c < 10 else (zM1100(i, p, q) if c < 11 else zM1119(i, p, q))) if c < 12 else ((zT2_1025(i, p, q) if c < 13 else zM1144(i, p, q)) if c < 14 else (zM1154(i, p, q) if c < 15 else zM1173(i, p, q))))) if c < 16 else ((((zM1213(i, p, q) if c < 17 else zM1275(i, p, q)) if c < 18 else (zM1326(i, p, q) if c < 19 else zT2_710(i, p, q))) if c < 20 else ((zT2_841(i, p, q) if c < 21 else zT2_1025(i, p, q)) if c < 22 else (zT2_965(i, p, q) if c < 23 else zT2_841(i, p, q)))) if c < 24 else (((zT2_710(i, p, q) if c < 25 else zT2_965(i, p, q)) if c < 26 else (zT2_1025(i, p, q) if c < 27 else zM2358(i, p, q))) if c < 28 else ((zM2363(i, p, q) if c < 29 else zM2368(i, p, q)) if c < 30 else (zM2378(i, p, q) if c < 31 else zM2388(i, p, q)))))) if c < 32 else (((((zM2392(i, p, q) if c < 33 else zM2397(i, p, q)) if c < 34 else (zM2422(i, p, q) if c < 35 else zM2432(i, p, q))) if c < 36 else ((zM2436(i, p, q) if c < 37 else zM2441(i, p, q)) if c < 38 else (zM2447(i, p, q) if c < 39 else zM2457(i, p, q)))) if c < 40 else (((zM2461(i, p, q) if c < 41 else zM2466(i, p, q)) if c < 42 else (zM2481(i, p, q) if c < 43 else zM2491(i, p, q))) if c < 44 else ((zM2495(i, p, q) if c < 45 else zM2500(i, p, q)) if c < 46 else (zT2_841(i, p, q) if c < 47 else zM2528(i, p, q))))) if c < 48 else ((((zM2538(i, p, q) if c < 49 else zM2547(i, p, q)) if c < 50 else (zM2551(i, p, q) if c < 51 else zT2_710(i, p, q))) if c < 52 else ((zM2578(i, p, q) if c < 53 else zM2588(i, p, q)) if c < 54 else (zM2592(i, p, q) if c < 55 else zT2_841(i, p, q)))) if c < 56 else (((zM2615(i, p, q) if c < 57 else zM2625(i, p, q)) if c < 58 else (zM2629(i, p, q) if c < 59 else zM2649(i, p, q))) if c < 60 else ((zM2659(i, p, q) if c < 61 else zM2668(i, p, q)) if c < 62 else (zM2677(i, p, q) if c < 63 else zM2681(i, p, q)))))))
# Left out here: 19 repetitive lines, which define zC8602.

def zkN822(c: Nat) -> Nat:
    return (((zn815 if c < 1 else zn947) if c < 2 else (zn1121 if c < 3 else zn1175)) if c < 4 else ((zn5266 if c < 5 else zn5323) if c < 6 else (zn5382 if c < 7 else (zn5435 if c < 8 else zn6525))))
def zkC822(c: Nat) -> Nat:
    return (((3 if c < 1 else 3) if c < 2 else (3 if c < 3 else 3)) if c < 4 else ((3 if c < 5 else 3) if c < 6 else (3 if c < 7 else (3 if c < 8 else 3))))
# Left out here: 26 repetitive lines, which define zkV822, zkM822, zC8603.

def zkN1227(c: Nat) -> Nat:
    return ((zn1221 if c < 1 else (zn1283 if c < 2 else zn1334)) if c < 3 else (zn1365 if c < 4 else (zn1378 if c < 5 else zn1389)))
def zkC1227(c: Nat) -> Nat:
    return ((1 if c < 1 else (1 if c < 2 else 1)) if c < 3 else (3 if c < 4 else (3 if c < 5 else 3)))
def zkV1227(c: Nat, s: Nat, i: Nat) -> Real:
    return ((zW1222(s, i) if c < 1 else (zW1284(s, i) if c < 2 else zW1335(s, i))) if c < 3 else (zW1366(s, i) if c < 4 else (zW1379(s, i) if c < 5 else zW1390(s, i))))
def zkM1227(c: Nat, i: Nat, p: Nat, q: Nat) -> Real:
    return ((zM1223(i, p, q) if c < 1 else (zM1285(i, p, q) if c < 2 else zM1336(i, p, q))) if c < 3 else (zM1367(i, p, q) if c < 4 else (zM1380(i, p, q) if c < 5 else zM1391(i, p, q))))
# Left out here: 85 repetitive lines, which define zC8604, zkN1233, zkC1233, zkV1233, zkM1233, zC8605, zkN1837, zkC1837, zkV1837, zkM1837, zC8606.

def zkN2046(c: Nat) -> Nat:
    return zn2037
def zkC2046(c: Nat) -> Nat:
    return 3
def zkV2046(c: Nat, s: Nat, i: Nat) -> Real:
    return zW2038(s, i)
def zkM2046(c: Nat, i: Nat, p: Nat, q: Nat) -> Real:
    return zM2039(i, p, q)
# Left out here: 106 repetitive lines, which define zC8607, zkN2335, zkC2335, zkV2335, zkM2335, zC8608, zkN2703, zkC2703, zkV2703, zkM2703, zC8609, zkN3453 and more.

def zkN3840(c: Nat) -> Nat:
    return ((zn3835 if c < 1 else zn3884) if c < 2 else (zn3931 if c < 3 else zn3931))
def zkC3840(c: Nat) -> Nat:
    return ((3 if c < 1 else 3) if c < 2 else (3 if c < 3 else 3))
def zkV3840(c: Nat, s: Nat, i: Nat) -> Real:
    return ((zW3836(s, i) if c < 1 else zW3885(s, i)) if c < 2 else (zW3932(s, i) if c < 3 else zW3932(s, i)))
# Left out here: 54 repetitive lines, which define zkM3840, zC8611, zkN3846, zkC3846, zkV3846, zkM3846, zC8612.

def zkN4252(c: Nat) -> Nat:
    return (zn4243 if c < 1 else (zn4278 if c < 2 else zn4292))
def zkC4252(c: Nat) -> Nat:
    return (3 if c < 1 else (3 if c < 2 else 3))
def zkV4252(c: Nat, s: Nat, i: Nat) -> Real:
    return (zW4249(s, i) if c < 1 else (zW4284(s, i) if c < 2 else zW4306(s, i)))
# Left out here: 97 repetitive lines, which define zkM4252, zC8613, zkN4579, zkC4579, zkV4579, zkM4579, zC8614, zkN4969, zkC4969, zkV4969, zkM4969, zC8615 and more.

def zkV5148(c: Nat, s: Nat, i: Nat) -> Real:
    return ((((((zW5144(s, i) if c < 1 else zW5150(s, i)) if c < 2 else (zW5174(s, i) if c < 3 else zW5178(s, i))) if c < 4 else ((zW5183(s, i) if c < 5 else zU5223(s, i)) if c < 6 else (zW5238(s, i) if c < 7 else zW5245(s, i)))) if c < 8 else (((zW5263(s, i) if c < 9 else zU5280(s, i)) if c < 10 else (zW5295(s, i) if c < 11 else zW5302(s, i))) if c < 12 else ((zW5320(s, i) if c < 13 else zU5337(s, i)) if c < 14 else (zW5354(s, i) if c < 15 else zW5361(s, i))))) if c < 16 else ((((zW5379(s, i) if c < 17 else zU5337(s, i)) if c < 18 else (zW5407(s, i) if c < 19 else zW5414(s, i))) if c < 20 else ((zW5432(s, i) if c < 21 else zW5464(s, i)) if c < 22 else (zW5474(s, i) if c < 23 else zW5478(s, i)))) if c < 24 else (((zW5483(s, i) if c < 25 else zW5502(s, i)) if c < 26 else (zW5506(s, i) if c < 27 else zW5511(s, i))) if c < 28 else ((zW5533(s, i) if c < 29 else zW5542(s, i)) if c < 30 else (zW5551(s, i) if c < 31 else zW5555(s, i)))))) if c < 32 else (((((zW5560(s, i) if c < 33 else zW5579(s, i)) if c < 34 else (zW5583(s, i) if c < 35 else zW5588(s, i))) if c < 36 else ((zW5610(s, i) if c < 37 else zW5619(s, i)) if c < 38 else (zW5628(s, i) if c < 39 else zW5632(s, i)))) if c < 40 else (((zW5637(s, i) if c < 41 else zW5658(s, i)) if c < 42 else (zW5662(s, i) if c < 43 else zW5667(s, i))) if c < 44 else ((zW5706(s, i) if c < 45 else zW5731(s, i)) if c < 46 else (zU709(s, i) if c < 47 else zU840(s, i))))) if c < 48 else ((((zU709(s, i) if c < 49 else zd960(s, i)) if c < 50 else (zU709(s, i) if c < 51 else zW5797(s, i))) if c < 52 else ((zU840(s, i) if c < 53 else zW5804(s, i)) if c < 54 else (zW5821(s, i) if c < 55 else zW5825(s, i)))) if c < 56 else (((zW5830(s, i) if c < 57 else zW5847(s, i)) if c < 58 else (zW5856(s, i) if c < 59 else zW5860(s, i))) if c < 60 else ((zW5874(s, i) if c < 61 else zW5883(s, i)) if c < 62 else (zW5887(s, i) if c < 63 else zW5944(s, i)))))))
# Left out here: 58 repetitive lines, which define zkM5148, zC8616, zkN5218, zkC5218, zkV5218, zkM5218, zC8617, zkN5974, zkC5974.

def zkV5974(c: Nat, s: Nat, i: Nat) -> Real:
    return (((((zW5971(s, i) if c < 1 else zW5981(s, i)) if c < 2 else (zW6017(s, i) if c < 3 else (zW6044(s, i) if c < 4 else zW6053(s, i)))) if c < 5 else ((zU709(s, i) if c < 6 else zW6171(s, i)) if c < 7 else (zU840(s, i) if c < 8 else (zW6231(s, i) if c < 9 else zd960(s, i))))) if c < 10 else (((zW6291(s, i) if c < 11 else zU6352(s, i)) if c < 12 else (zU6432(s, i) if c < 13 else (zW6521(s, i) if c < 14 else zW6533(s, i)))) if c < 15 else ((zU709(s, i) if c < 16 else zU840(s, i)) if c < 17 else (zU6244(s, i) if c < 18 else (zW7081(s, i) if c < 19 else zU6304(s, i)))))) if c < 20 else ((((zW7256(s, i) if c < 21 else zU6361(s, i)) if c < 22 else (zW7426(s, i) if c < 23 else (zU6184(s, i) if c < 24 else zW7766(s, i)))) if c < 25 else ((zU6304(s, i) if c < 26 else zW7934(s, i)) if c < 27 else (zU6361(s, i) if c < 28 else (zW8097(s, i) if c < 29 else zU840(s, i))))) if c < 30 else (((zU709(s, i) if c < 31 else zW8195(s, i)) if c < 32 else (zW8210(s, i) if c < 33 else (zW8239(s, i) if c < 34 else zU709(s, i)))) if c < 35 else ((zU840(s, i) if c < 36 else zW8417(s, i)) if c < 37 else (zW8210(s, i) if c < 38 else (zW8460(s, i) if c < 39 else zd8556(s, i)))))))
# Left out here: 25 repetitive lines, which define zkM5974, zC8618, zkN6156, zkC6156.

def zkV6156(c: Nat, s: Nat, i: Nat) -> Real:
    return (zW6151(s, i) if c < 1 else (zU709(s, i) if c < 2 else zU840(s, i)))
def zkM6156(c: Nat, i: Nat, p: Nat, q: Nat) -> Real:
    return (zM6152(i, p, q) if c < 1 else (zT2_710(i, p, q) if c < 2 else zT2_841(i, p, q)))
# Left out here: 82 repetitive lines, which define zC8619, zkN6480, zkC6480, zkV6480, zkM6480, zC8620, zkN6915, zkC6915, zkV6915, zkM6915, zC8621.

def zkN8186(c: Nat) -> Nat:
    return (((zn8179 if c < 1 else zn8179) if c < 2 else (zn8224 if c < 3 else zn8224)) if c < 4 else ((zn8402 if c < 5 else zn8402) if c < 6 else (zn8445 if c < 7 else zn8445)))
def zkC8186(c: Nat) -> Nat:
    return (((3 if c < 1 else 3) if c < 2 else (1 if c < 3 else 1)) if c < 4 else ((3 if c < 5 else 3) if c < 6 else (1 if c < 7 else 1)))
# Left out here: 60 repetitive lines, which define zkV8186, zkM8186, zC8622, zkN8266, zkC8266, zkV8266, zkM8266, zC8623, zkN8326, zkC8326.

def zkV8326(c: Nat, s: Nat, i: Nat) -> Real:
    return zU8317(s, i)
def zkM8326(c: Nat, i: Nat, p: Nat, q: Nat) -> Real:
    return zT3_8318(i, p, q)
# Left out here: 28 repetitive lines, which define zC8624.

def zkN8357(c: Nat) -> Nat:
    return ((zn8350 if c < 1 else zn8358) if c < 2 else (zn8367 if c < 3 else (zn8567 if c < 4 else zn8574)))
def zkC8357(c: Nat) -> Nat:
    return ((3 if c < 1 else 3) if c < 2 else (3 if c < 3 else (1 if c < 4 else 1)))
# Left out here: 59 repetitive lines, which define zkV8357, zkM8357, zC8625, zkN8550, zkC8550, zkV8550, zkM8550, zC8626.
```

The certificate's arrays, by value or by size: zd1 = [0.0]; zd2 = [1.0]; zd4 = [0.0, 0.2714566494857723, 0.011905396401951911]; zd5 = [0.001022988936671073, 0.4738360644315265, 0.02714094663180246]; zd8 = [0.0, 0.014779979537861955, 2.343156561687579e-05, 3.714743081013614e-08]; zd9 = [1.9410275635752807e-09, 0.5012227291079115, 0.0007760323775911018, 1.2385144973676303e-06]; zd12 = [0.0, 0.3779405962102642, 0.010967256117245168]; zd13 = [0.0008726526406047188, 0.9694100773199088, 0.0337172700394864]; zd16 = [0.0, 0.21530980085325466, 0.008205498154249185]; zd17 = [0.0006868615740739456, 0.4350393633950351, 0.020637411394527235]; zd20 = [0.0, 0.08367333670015169, 0.005088429537825119]; zd21 = [0.00046720958428676275, 0.10845010996734078, 0.00920032750719598]; zd24 = [0.0, 0.09312049967180601, 0.005379412090929665]; zd25 = [0.0004883796786998375, 0.12508790114370905, 0.010099394853266778]; zd28 = [0.0, 0.07234737947438206, 0.004733773670068619]; zd29 = [0.0004413060559929316, 0.08703905497567586, 0.00813868658737882]; zd32: 76; zd33: 76; zd34: 56223; zd43: 27; zd44: 27; zd45: 7513; zd54: 18; zd55: 18; zd56: 2743; znp = [166, 58, 44, 21, 0]; zla: 4 × 166; zce: 4 × 166; zxo: 4 × 82; znq = [32, 15, 8, 0]; zny = [23, 11, 5, 0]; zY: 3 × 23 × 32; zmu = [1.0, 13.5, 8.8]; zd107: 7; zd108: 7; zjh129: 64 × 8; zja129: 10189; zjb129: 10189; zjc129: 5 × 63677; zjw129: 6 × 91305; zjt129: 12687; zjh170 = [[0, 0, 0, 0, 0, 1, 1, 2], [2, 0, 0, 1, 0, 1, 1, 2]]; zja170 = [0, 110, 0, 250]; zjb170 = [0, 0, 0, 0]; zjc170: 5 × 0; zjw170: 6 × 0; zjt170 = [2.693115234375, 1.289306640625]; zjh193 = [[0, 0, 0, 0, 1453, 110, 1, 2], [111, 1453, 1453, 110, 4293, 250, 1, 2]]; zja193: 362; zjb193: 362; zjc193: 5 × 5746; zjw193: 6 × 5746; zjt193: 360; zjh203: 52 × 8; zja203: 4557; zjb203: 4557; zjc203: 5 × 43189; zjw203: 6 × 120881; zjt203: 13437; zd698: 3 × 114; zd699: 114 × 3 × 3; zjh777: 64 × 8; zja777: 11786; zjb777: 11786; zjc777: 5 × 91978; zjw777: 6 × 242054; zjt777: 23916; zjh822: 9 × 8; zja822 = [0, 415, 0, 1179, 0, 453, 0, 435, 0, 393, 0, 1167, 0, 436, 0, 405, 0, 1025]; zjb822 = [0, 0, 0, 0, 0, 0, 0, 0, 0, 0, 0, 0, 0, 0, 0, 0, 0, 0]; zjc822: 5 × 0; zjw822: 6 × 0; zjt822: 27; zd829: 3 × 314; zd830: 314 × 3 × 3; zd960: 3 × 214; zd961: 214 × 3 × 3; zd1203: 484; zjh1227: 6 × 8; zja1227: 10530; ….

The calls to `show` printed:

```text
[0.08935044147771231959428979 +/- 1.17e-24]
[0.06787711747937633978777325 +/- 1.07e-24]
```

## Proof

Comments that start with `-->` or `/->` are Lean's own output: what is new in the first goal and its hypotheses before the next tactic, apart from very long entries. In them, … is a subterm that hasn't changed since that goal or hypothesis was last shown.

```lean
set_option autoImplicit false
noncomputable section
open MeasureTheory
namespace U
section smooth
variable {X Y Z : Type} [NormedAddCommGroup X] [NormedSpace ℝ X] [FiniteDimensional ℝ X]
  [NormedAddCommGroup Y] [NormedSpace ℝ Y] [FiniteDimensional ℝ Y]
  [NormedAddCommGroup Z] [NormedSpace ℝ Z] [FiniteDimensional ℝ Z]

def Sm (f : X → ℝ) : Prop := ∃ g : SchwartzMap X ℝ, ⇑g = f
def Dec (f : X → ℝ) : Prop := ∀ k : ℕ, ∃ C, ∀ x, (1 + ‖x‖) ^ k * |f x| ≤ C

lemma Sm.dec {f : X → ℝ} (h : Sm f) : Dec f := by
  obtain ⟨g, rfl⟩ := h
  --> g : SchwartzMap X ℝ  ⊢ Dec ⇑g
  intro k
  --> k : ℕ  ⊢ ∃ C, ∀ (x : X), (1 + ‖x‖) ^ k * |g x| ≤ C
  exact ⟨_, fun x => by
    --> x : X  ⊢ (1 + ‖x‖) ^ k * |g x| ≤ ?m.40
    simpa using SchwartzMap.one_add_le_sup_seminorm_apply (𝕜 := ℝ) (m := (k, 0)) (k := k) (n := 0) le_rfl le_rfl g x⟩
lemma Sm.diff {f : X → ℝ} (h : Sm f) : Differentiable ℝ f := by
  obtain ⟨g, rfl⟩ := h; exact g.differentiable
lemma Sm.cont {f : X → ℝ} (h : Sm f) : Continuous f := h.diff.continuous
lemma Sm.der {f : X → ℝ} (h : Sm f) (v : X) : Sm fun x => fderiv ℝ f x v := by
  obtain ⟨g, rfl⟩ := h; /-> g : SchwartzMap X ℝ  ⊢ Sm fun x => (fderiv ℝ (⇑g) x) v -/ exact ⟨LineDeriv.lineDerivOp v g, rfl⟩
lemma Sm.zero : Sm fun _ : X => (0 : ℝ) := ⟨0, rfl⟩
lemma Sm.add {f g : X → ℝ} (h : Sm f) (k : Sm g) : Sm fun x => f x + g x := by
  obtain ⟨f, rfl⟩ := h; obtain ⟨g, rfl⟩ := k; exact ⟨f + g, rfl⟩
lemma Sm.sub {f g : X → ℝ} (h : Sm f) (k : Sm g) : Sm fun x => f x - g x := by
  obtain ⟨f, rfl⟩ := h; obtain ⟨g, rfl⟩ := k; exact ⟨f - g, rfl⟩
lemma Sm.neg {f : X → ℝ} (h : Sm f) : Sm fun x => -f x := by
  obtain ⟨f, rfl⟩ := h; /-> f : SchwartzMap X ℝ -/ exact ⟨-f, rfl⟩
lemma Sm.smul {f : X → ℝ} (h : Sm f) (c : ℝ) : Sm fun x => c * f x := by
  obtain ⟨f, rfl⟩ := h; exact ⟨c • f, rfl⟩
lemma Sm.temp {f : X → ℝ} (h : Sm f) : f.HasTemperateGrowth := by
  obtain ⟨f, rfl⟩ := h; /-> f : SchwartzMap X ℝ  ⊢ Function.HasTemperateGrowth ⇑f -/ exact f.hasTemperateGrowth
lemma Sm.tmul {f p : X → ℝ} (h : Sm f) (hp : p.HasTemperateGrowth) : Sm fun x => p x * f x := by
  obtain ⟨f, rfl⟩ := h
  exact ⟨SchwartzMap.smulLeftCLM ℝ p f, by ext x; simp [SchwartzMap.smulLeftCLM_apply_apply hp]⟩
lemma Sm.mul {f p : X → ℝ} (hp : Sm p) (h : Sm f) : Sm fun x => p x * f x := h.tmul hp.temp

lemma sm_coind (C : (X → ℝ) → Prop)
    (h : ∀ f, C f → Dec f ∧ Differentiable ℝ f ∧ ∀ v, C fun x => fderiv ℝ f x v) {f : X → ℝ} (hf : C f) : Sm f := by
  have h1 : ∀ n : ℕ, ∀ f, C f → ContDiff ℝ n f := by
    intro n
    --> n : ℕ  ⊢ ∀ (f : X → ℝ), C f → ContDiff ℝ (↑n) f
    induction n with
    --> ⊢ ∀ (f : X → ℝ), C f → ContDiff ℝ (↑0) f
    | zero => exact fun f hf => contDiff_zero.2 (h f hf).2.1.continuous
    | succ n ih =>
      --> ih : ∀ (f : X → ℝ), C f → ContDiff ℝ (↑n) f  ⊢ ∀ (f : X → ℝ), C f → ContDiff ℝ (↑(n + 1)) f
      intro f hf
      --> hf✝ : C f✝
      push_cast
      --> ⊢ ContDiff ℝ (↑n + 1) f
      exact contDiff_succ_iff_fderiv_apply.2 ⟨(h f hf).2.1, by simp, fun v => ih _ ((h f hf).2.2 v)⟩
  have h2 : ∀ k n : ℕ, ∀ f, C f → ∃ B, ∀ x, ‖x‖ ^ k * ‖iteratedFDeriv ℝ n f x‖ ≤ B := by
    intro k n
    --> k n : ℕ  ⊢ ∀ (f : X → ℝ), C f → ∃ B, ∀ (x : X), ‖x‖ ^ k * ‖iteratedFDeriv ℝ n f x‖ ≤ B
    induction n with
    | zero =>
      --> ⊢ ∀ (f : X → ℝ), C f → ∃ B, ∀ (x : X), ‖x‖ ^ k * ‖iteratedFDeriv ℝ 0 f x‖ ≤ B
      intro f hf
      --> hf✝ : C f✝
      obtain ⟨B, hB⟩ := (h f hf).1 k
      --> B : ℝ;  hB : ∀ (x : X), (1 + ‖x‖) ^ k * |f x| ≤ B
      refine ⟨B, fun x => le_trans ?_ (hB x)⟩
      --> x : X  ⊢ ‖x‖ ^ k * ‖iteratedFDeriv ℝ 0 f x‖ ≤ (1 + ‖x‖) ^ k * |f x|
      simp only [norm_iteratedFDeriv_zero, Real.norm_eq_abs]
      --> ⊢ ‖x‖ ^ k * |f x| ≤ (1 + ‖x‖) ^ k * |f x|
      gcongr; /-> ⊢ ‖x‖ ≤ 1 + ‖x‖ -/ linarith
    | succ n ih =>
      --> ih : ∀ (f : X → ℝ), C f → ∃ B, ∀ (x : X), ‖x‖ ^ k * ‖iteratedFDeriv ℝ n f x‖ ≤ B
      --> ⊢ ∀ (f : X → ℝ), C f → ∃ B, ∀ (x : X), ‖x‖ ^ k * ‖iteratedFDeriv ℝ (n + 1) f x‖ ≤ B
      intro f hf
      --> hf✝ : C f✝
      let b := Module.finBasis ℝ X
      choose B hB using fun i => ih _ ((h f hf).2.2 (b i))
      --> B : Fin (Module.finrank ℝ X) → ℝ
      --> hB : ∀ (i : Fin (Module.finrank ℝ X)) (x : X), ‖x‖ ^ k * ‖iteratedFDeriv ℝ n (fun x => (fderiv ℝ f x) (b i)) x‖ ≤ B i
      let L : _ → ℝ →L[ℝ] X →L[ℝ] ℝ := fun i => (ContinuousLinearMap.id ℝ ℝ).smulRight (b.coord i).toContinuousLinearMap
      have e : fderiv ℝ f = fun x => ∑ i, (L i ∘ fun x => fderiv ℝ f x (b i)) x := by
        ext x v
        --> x v : X  ⊢ (fderiv ℝ f x) v = (∑ i, (⇑(L i) ∘ fun x => (fderiv ℝ f x) (b i)) x) v
        conv_lhs => rw [← b.sum_repr v]
        --> ⊢ (fderiv ℝ f x) (∑ i, (b.repr v) i • b i) = (∑ i, (⇑(L i) ∘ fun x => (fderiv ℝ f x) (b i)) x) v
        simp [L, -Module.Basis.sum_repr, mul_comm]
      refine ⟨∑ i, ‖L i‖ * B i, fun x => ?_⟩
      --> x : X  ⊢ ‖x‖ ^ k * ‖iteratedFDeriv ℝ (n + 1) f x‖ ≤ ∑ i, ‖L i‖ * B i
      rw [← norm_iteratedFDeriv_fderiv, e, iteratedFDeriv_sum (fun i _ => (L i).contDiff.comp (h1 n _ ((h f hf).2.2 (b i)))), Finset.sum_apply]
      --> ⊢ ‖x‖ ^ k * ‖∑ c, iteratedFDeriv ℝ n (⇑(L c) ∘ fun x => (fderiv ℝ f x) (b c)) x‖ ≤ ∑ i, ‖L i‖ * B i
      refine (mul_le_mul_of_nonneg_left (norm_sum_le _ _) (by positivity)).trans ?_
      --> ⊢ ‖x‖ ^ k * ∑ i, ‖iteratedFDeriv ℝ n (⇑(L i) ∘ fun x => (fderiv ℝ f x) (b i)) x‖ ≤ ∑ i, ‖L i‖ * B i
      rw [Finset.mul_sum]
      --> ⊢ ∑ i, ‖x‖ ^ k * ‖iteratedFDeriv ℝ n (⇑(L i) ∘ fun x => (fderiv ℝ f x) (b i)) x‖ ≤ ∑ i, ‖L i‖ * B i
      refine Finset.sum_le_sum fun i _ => ?_
      --> i : Fin (Module.finrank ℝ X);  x✝ : i ∈ Finset.univ
      --> ⊢ ‖x‖ ^ k * ‖iteratedFDeriv ℝ n (⇑(L i) ∘ fun x => (fderiv ℝ f x) (b i)) x‖ ≤ ‖L i‖ * B i
      refine (mul_le_mul_of_nonneg_left ((L i).norm_iteratedFDeriv_comp_left (h1 n _ ((h f hf).2.2 (b i))).contDiffAt le_rfl) (by positivity)).trans ?_
      --> ⊢ ‖x‖ ^ k * (‖L i‖ * ‖iteratedFDeriv ℝ n (fun x => (fderiv ℝ f x) (b i)) x‖) ≤ ‖L i‖ * B i
      rw [mul_left_comm]
      --> ⊢ ‖L i‖ * (‖x‖ ^ k * ‖iteratedFDeriv ℝ n (fun x => (fderiv ℝ f x) (b i)) x‖) ≤ ‖L i‖ * B i
      exact mul_le_mul_of_nonneg_left (hB i x) (by positivity)
  exact ⟨⟨f, contDiff_infty.2 fun n => h1 n f hf, fun k n => h2 k n f hf⟩, rfl⟩

lemma Dec.add {f g : X → ℝ} (h : Dec f) (h' : Dec g) : Dec fun x => f x + g x := by
  intro k
  --> k : ℕ  ⊢ ∃ C, ∀ (x : X), (1 + ‖x‖) ^ k * |(fun x => f x + g x) x| ≤ C
  obtain ⟨A, hA⟩ := h k; obtain ⟨B, hB⟩ := h' k
  --> A : ℝ;  hA : ∀ (x : X), (1 + ‖x‖) ^ k * |f x| ≤ A;  B : ℝ;  hB : ∀ (x : X), (1 + ‖x‖) ^ k * |g x| ≤ B
  refine ⟨A + B, fun x => le_trans ?_ (add_le_add (hA x) (hB x))⟩
  --> x : X  ⊢ (1 + ‖x‖) ^ k * |(fun x => f x + g x) x| ≤ (1 + ‖x‖) ^ k * |f x| + (1 + ‖x‖) ^ k * |g x|
  rw [← mul_add]; gcongr; /-> ⊢ |(fun x => f x + g x) x| ≤ |f x| + |g x| -/ exact abs_add_le _ _

lemma Sm.prd {f : Y → ℝ} {g : Z → ℝ} (hf : Sm f) (hg : Sm g) (A : X →L[ℝ] Y) (B : X →L[ℝ] Z)
    (hi : ∀ x, A x = 0 → B x = 0 → x = 0) : Sm fun x => f (A x) * g (B x) := by
  obtain ⟨K, -, hK⟩ := LinearMap.exists_antilipschitzWith (A.prod B).toLinearMap
    (LinearMap.ker_eq_bot'.2 fun x hx => hi x (congrArg Prod.fst hx) (congrArg Prod.snd hx))
  --> K : NNReal;  hK : AntilipschitzWith K ⇑↑(A.prod B)
  have hb : ∀ x, 1 + ‖x‖ ≤ (1 + K) * (1 + ‖A x‖) * (1 + ‖B x‖) := fun x => by
    --> x : X  ⊢ 1 + ‖x‖ ≤ (1 + ↑K) * (1 + ‖A x‖) * (1 + ‖B x‖)
    have h1 : ‖x‖ ≤ K * max ‖A x‖ ‖B x‖ := by simpa [Prod.dist_eq] using hK.le_mul_dist x 0
    have a := norm_nonneg (A x); have b := norm_nonneg (B x); have k := K.coe_nonneg
    --> a : 0 ≤ ‖A x‖;  b : 0 ≤ ‖B x‖;  k : 0 ≤ ↑K
    have h2 : max ‖A x‖ ‖B x‖ ≤ ‖A x‖ + ‖B x‖ := max_le (by linarith) (by linarith)
    nlinarith [mul_nonneg a b, mul_nonneg k (mul_nonneg a b), mul_le_mul_of_nonneg_left h2 k]
  let S : Set (X → ℝ) := {h | ∃ f g, Sm f ∧ Sm g ∧ h = fun x => f (A x) * g (B x)}
  refine sm_coind (· ∈ AddSubmonoid.closure S) (fun h hh => ?_) (AddSubmonoid.subset_closure ⟨f, g, hf, hg, rfl⟩)
  --> h : X → ℝ;  hh : h ∈ AddSubmonoid.closure S
  --> ⊢ Dec h ∧ Differentiable ℝ h ∧ ∀ (v : X), (fun x => (fderiv ℝ h x) v) ∈ AddSubmonoid.closure S
  induction hh using AddSubmonoid.closure_induction with
  | mem h hh =>
    --> hh : h ∈ S
    obtain ⟨f, g, hf, hg, rfl⟩ := hh
    --> hf✝ : Sm f✝;  hg✝ : Sm g✝
    --> ⊢ (Dec fun x => f (A x) * g (B x)) ∧ (Differentiable ℝ fun x => f (A x) * g (B x)) ∧ ∀ (v : X), (fun x => (fderiv ℝ (fun x => f (A x) * g (B x)) x) v) ∈ AddSubmonoid.closure S
    refine ⟨fun k => ?_, (hf.diff.comp A.differentiable).mul (hg.diff.comp B.differentiable), fun v => ?_⟩
    --> k : ℕ  ⊢ ∃ C, ∀ (x : X), (1 + ‖x‖) ^ k * |(fun x => f (A x) * g (B x)) x| ≤ C
    · obtain ⟨a, ha⟩ := hf.dec k; obtain ⟨b, hb'⟩ := hg.dec k
      --> a : ℝ;  ha : ∀ (x : Y), (1 + ‖x‖) ^ k * |f x| ≤ a;  b : ℝ;  hb' : ∀ (x : Z), (1 + ‖x‖) ^ k * |g x| ≤ b
      refine ⟨(1 + K) ^ k * (a * b), fun x => ?_⟩
      --> x : X  ⊢ (1 + ‖x‖) ^ k * |(fun x => f (A x) * g (B x)) x| ≤ (1 + ↑K) ^ k * (a * b)
      calc _ ≤ ((1 + K) * (1 + ‖A x‖) * (1 + ‖B x‖)) ^ k * |f (A x) * g (B x)| := by gcongr; /-> ⊢ 1 + ‖x‖ ≤ (1 + ↑K) * (1 + ‖A x‖) * (1 + ‖B x‖) -/ exact hb x
        _ = (1 + K) ^ k * (((1 + ‖A x‖) ^ k * |f (A x)|) * ((1 + ‖B x‖) ^ k * |g (B x)|)) := by
          rw [mul_pow, mul_pow, abs_mul]; /-> ⊢ (1 + ↑K) ^ k * (1 + ‖A x‖) ^ k * (1 + ‖B x‖) ^ k * (|f (A x)| * |g (B x)|) = … -/ ring
        _ ≤ _ := mul_le_mul_of_nonneg_left (mul_le_mul (ha _) (hb' _) (by positivity) (le_trans (by positivity) (ha 0))) (by positivity)
    --> v : X
    · have : (fun x => fderiv ℝ (fun x => f (A x) * g (B x)) x v) =
          (fun x => f (A x) * fderiv ℝ g (B x) (B v)) + fun x => fderiv ℝ f (A x) (A v) * g (B x) := by
        ext x
        --> x : X
        --> ⊢ (fderiv ℝ (fun x => f (A x) * g (B x)) x) v = ((fun x => f (A x) * (fderiv ℝ g (B x)) (B v)) + fun x => (fderiv ℝ f (A x)) (A v) * g (B x)) x
        have : HasFDerivAt (fun x => f (A x) * g (B x)) _ x :=
          ((hf.diff _).hasFDerivAt.comp x A.hasFDerivAt).mul ((hg.diff _).hasFDerivAt.comp x B.hasFDerivAt)
        --> this : HasFDerivAt (fun x => f (A x) * g (B x)) ((f ∘ ⇑A) x • fderiv ℝ g (B x) ∘SL B + g (B x) • fderiv ℝ f (A x) ∘SL A) x
        rw [this.fderiv]; /-> ⊢ ((f ∘ ⇑A) x • fderiv ℝ g (B x) ∘SL B + g (B x) • fderiv ℝ f (A x) ∘SL A) v = … -/ simp [mul_comm]
      rw [this]
      --> ⊢ ((fun x => f (A x) * (fderiv ℝ g (B x)) (B v)) + fun x => (fderiv ℝ f (A x)) (A v) * g (B x)) ∈ AddSubmonoid.closure S
      exact add_mem (AddSubmonoid.subset_closure ⟨_, _, hf, hg.der _, rfl⟩) (AddSubmonoid.subset_closure ⟨_, _, hf.der _, hg, rfl⟩)
  | zero =>
    --> ⊢ Dec 0 ∧ Differentiable ℝ 0 ∧ ∀ (v : X), (fun x => (fderiv ℝ 0 x) v) ∈ AddSubmonoid.closure S
    refine ⟨Sm.zero.dec, differentiable_const _, fun v => ?_⟩
    --> v : X
    simp only [fderiv_zero]; /-> ⊢ (fun x => (0 x) v) ∈ AddSubmonoid.closure S -/ exact zero_mem (AddSubmonoid.closure S)
  | add a b _ _ ha hb =>
    --> a b : X → ℝ;  hx✝ : a ∈ AddSubmonoid.closure S;  hy✝ : b ∈ AddSubmonoid.closure S
    --> ha : Dec a ∧ Differentiable ℝ a ∧ ∀ (v : X), (fun x => (fderiv ℝ a x) v) ∈ AddSubmonoid.closure S
    --> hb : Dec b ∧ Differentiable ℝ b ∧ ∀ (v : X), (fun x => (fderiv ℝ b x) v) ∈ AddSubmonoid.closure S
    --> ⊢ Dec (a + b) ∧ Differentiable ℝ (a + b) ∧ ∀ (v : X), (fun x => (fderiv ℝ (a + b) x) v) ∈ AddSubmonoid.closure S
    refine ⟨ha.1.add hb.1, ha.2.1.add hb.2.1, fun v => ?_⟩
    --> v : X
    simp only [fderiv_add (ha.2.1 _) (hb.2.1 _)]
    --> ⊢ (fun x => (fderiv ℝ a x + fderiv ℝ b x) v) ∈ AddSubmonoid.closure S
    exact add_mem (ha.2.2 v) (hb.2.2 v)

lemma Sm.int [MeasurableSpace X] [BorelSpace X] {μ : Measure X} [μ.IsAddHaarMeasure] {f : X → ℝ} (h : Sm f) : Integrable f μ := by
  obtain ⟨f, rfl⟩ := h; /-> f : SchwartzMap X ℝ  ⊢ Integrable (⇑f) μ -/ exact f.integrable

lemma Sm.aff {f : Y → ℝ} (h : Sm f) (A : X →L[ℝ] Y) (hi : ∀ x, A x = 0 → x = 0) (c : Y) : Sm fun x => f (A x + c) := by
  obtain ⟨f, rfl⟩ := h
  --> f : SchwartzMap Y ℝ
  obtain ⟨K, -, hK⟩ := LinearMap.exists_antilipschitzWith A.toLinearMap (LinearMap.ker_eq_bot'.2 hi)
  --> K : NNReal;  hK : AntilipschitzWith K ⇑↑A
  exact ⟨SchwartzMap.compCLMOfAntilipschitz ℝ A.hasTemperateGrowth hK (SchwartzMap.compSubConstCLM ℝ (-c) f), by ext x; /-> x : X  ⊢ ((SchwartzMap.compCLMOfAntilipschitz ℝ ⋯ hK) ((SchwartzMap.compSubConstCLM ℝ (-c)) f)) x = f (A x + c) -/ simp⟩
lemma Sm.lin {f : Y → ℝ} (h : Sm f) (A : X → Y) (hA : IsLinearMap ℝ A) (hi : ∀ x, A x = 0 → x = 0) : Sm fun x => f (A x) := by
  simpa using h.aff (hA.mk' A).toContinuousLinearMap hi 0

lemma Sm.marg [MeasurableSpace Y] [BorelSpace Y] {μ : Measure Y} [μ.IsAddHaarMeasure] {f : X × Y → ℝ} (h : Sm f) :
    Sm (fun x => ∫ y, f (x, y) ∂μ) ∧ ∀ x v, fderiv ℝ (fun x => ∫ y, f (x, y) ∂μ) x v = ∫ y, fderiv ℝ f (x, y) (v, 0) ∂μ := by
  let d := Module.finrank ℝ Y + 1
  have hI : Integrable (fun y : Y => ((1 + ‖y‖) ^ d)⁻¹) μ := by
    refine (integrable_one_add_norm (E := Y) (μ := μ) (r := d) (by simp [d])).congr (.of_forall fun y => ?_)
    --> y : Y  ⊢ (fun x => (1 + ‖x‖) ^ (-↑d)) y = (fun y => ((1 + ‖y‖) ^ d)⁻¹) y
    simp only []; /-> ⊢ (1 + ‖y‖) ^ (-↑d) = ((1 + ‖y‖) ^ d)⁻¹ -/ rw [Real.rpow_neg (by positivity), Real.rpow_natCast]
  have hB : ∀ {F : Type} [NormedAddCommGroup F] [NormedSpace ℝ F] (g : SchwartzMap (X × Y) F) (k : ℕ), ∃ C, ∀ x y,
      (1 + ‖x‖) ^ k * ‖g (x, y)‖ ≤ C * ((1 + ‖y‖) ^ d)⁻¹ := by
    intro F _ _ g k
    --> F : Type;  g : SchwartzMap (X × Y) F;  k : ℕ
    obtain ⟨C, hC⟩ : ∃ C, ∀ p, (1 + ‖p‖) ^ (k + d) * ‖g p‖ ≤ C := ⟨_, fun x => by
      --> x : X × Y  ⊢ (1 + ‖x‖) ^ (k + d) * ‖g x‖ ≤ ?m.244
      simpa using SchwartzMap.one_add_le_sup_seminorm_apply (𝕜 := ℝ) (m := (k + d, 0)) (k := k + d) (n := 0) le_rfl le_rfl g x⟩
    refine ⟨C, fun x y => ?_⟩
    --> x : X;  y : Y
    rw [← div_eq_mul_inv, le_div_iff₀ (by positivity), mul_right_comm]
    --> ⊢ (1 + ‖x‖) ^ k * (1 + ‖y‖) ^ d * ‖g (x, y)‖ ≤ C
    refine le_trans ?_ (hC (x, y))
    --> ⊢ (1 + ‖x‖) ^ k * (1 + ‖y‖) ^ d * ‖g (x, y)‖ ≤ (1 + ‖(x, y)‖) ^ (k + d) * ‖g (x, y)‖
    rw [pow_add _ k d]; gcongr
    --> ⊢ ‖x‖ ≤ ‖(x, y)‖
    exacts [norm_fst_le (x, y), norm_snd_le (x, y)]
  have key : ∀ f : X × Y → ℝ, Sm f → Differentiable ℝ (fun x => ∫ y, f (x, y) ∂μ) ∧
      ∀ x v, fderiv ℝ (fun x => ∫ y, f (x, y) ∂μ) x v = ∫ y, fderiv ℝ f (x, y) (v, 0) ∂μ := by
    rintro _ ⟨f, rfl⟩
    --> h : Sm f✝;  f : SchwartzMap (X × Y) ℝ
    --> ⊢ … ∧ ∀ (x v : X), … = ∫ (y : Y), (fderiv ℝ ⇑f (x, y)) (v, 0) ∂μ
    let g : SchwartzMap (X × Y) (X →L[ℝ] ℝ) := SchwartzMap.postcompCLM (𝕜 := ℝ)
      ((ContinuousLinearMap.compL ℝ X (X × Y) ℝ).flip (ContinuousLinearMap.inl ℝ X Y)) (SchwartzMap.fderivCLM ℝ _ _ f)
    obtain ⟨C, hC⟩ := hB g 0
    --> C : ℝ;  hC : ∀ (x : X) (y : Y), (1 + ‖x‖) ^ 0 * ‖g (x, y)‖ ≤ C * ((1 + ‖y‖) ^ d)⁻¹
    obtain ⟨C', hC'⟩ := hB f 0
    --> C' : ℝ;  hC' : ∀ (x : X) (y : Y), (1 + ‖x‖) ^ 0 * ‖f (x, y)‖ ≤ C' * ((1 + ‖y‖) ^ d)⁻¹
    simp only [pow_zero, one_mul] at hC hC'
    --> hC : ∀ (x : X) (y : Y), ‖g (x, y)‖ ≤ C * ((1 + ‖y‖) ^ d)⁻¹
    --> hC' : ∀ (x : X) (y : Y), ‖f (x, y)‖ ≤ C' * ((1 + ‖y‖) ^ d)⁻¹
    have m1 : ∀ x, AEStronglyMeasurable (fun y => f (x, y)) μ := fun x => (f.continuous.comp (by fun_prop)).aestronglyMeasurable
    have m2 : ∀ x, AEStronglyMeasurable (fun y => g (x, y)) μ := fun x => (g.continuous.comp (by fun_prop)).aestronglyMeasurable
    have H : ∀ x, HasFDerivAt (fun x => ∫ y, f (x, y) ∂μ) (∫ y, g (x, y) ∂μ) x := fun x =>
      hasFDerivAt_integral_of_dominated_of_fderiv_le (F' := fun x y => g (x, y)) Filter.univ_mem (.of_forall m1)
        ((hI.const_mul C').mono' (m1 x) (.of_forall (hC' x))) (m2 x) (.of_forall fun y x _ => hC x y) (hI.const_mul C)
        (.of_forall fun y x _ => (f.differentiableAt (x := (x, y))).hasFDerivAt.comp x (hasFDerivAt_prodMk_left x y))
    refine ⟨fun x => (H x).differentiableAt, fun x v => ?_⟩
    --> x v : X
    rw [(H x).fderiv, ContinuousLinearMap.integral_apply ((hI.const_mul C).mono' (m2 x) (.of_forall (hC x)))]
    --> ⊢ ∫ (x_1 : Y), (g (x, x_1)) v ∂μ = ∫ (y : Y), (fderiv ℝ ⇑f (x, y)) (v, 0) ∂μ
    rfl
  refine ⟨sm_coind (fun h => ∃ f : X × Y → ℝ, Sm f ∧ h = fun x => ∫ y, f (x, y) ∂μ) ?_ ⟨f, h, rfl⟩, (key f h).2⟩
  --> ⊢ ∀ (f : X → ℝ), (∃ f_1, Sm f_1 ∧ f = fun x => ∫ (y : Y), f_1 (x, y) ∂μ) → Dec f ∧ Differentiable ℝ f ∧ ∀ (v : X), ∃ f_1, Sm f_1 ∧ (fun x => (fderiv ℝ f x) v) = fun x => ∫ (y : Y), f_1 (x, y) ∂μ
  rintro _ ⟨f, h, rfl⟩
  --> h✝ : Sm f✝
  --> ⊢ (Dec fun x => ∫ (y : Y), f (x, y) ∂μ) ∧ (Differentiable ℝ fun x => ∫ (y : Y), f (x, y) ∂μ) ∧ ∀ (v : X), ∃ f_1, Sm f_1 ∧ (fun x => (fderiv ℝ (fun x => ∫ (y : Y), f (x, y) ∂μ) x) v) = fun x => ∫ (y : Y), f_1 (x, y) ∂μ
  refine ⟨fun k => ?_, (key f h).1, fun v => ⟨_, h.der (v, 0), funext fun x => (key f h).2 x v⟩⟩
  --> k : ℕ  ⊢ ∃ C, ∀ (x : X), (1 + ‖x‖) ^ k * |(fun x => ∫ (y : Y), f (x, y) ∂μ) x| ≤ C
  obtain ⟨f, rfl⟩ := h
  --> h : Sm f✝;  f : SchwartzMap (X × Y) ℝ
  obtain ⟨C, hC⟩ := hB f k
  --> C : ℝ;  hC : ∀ (x : X) (y : Y), (1 + ‖x‖) ^ k * ‖f (x, y)‖ ≤ C * ((1 + ‖y‖) ^ d)⁻¹
  refine ⟨∫ y, C * ((1 + ‖y‖) ^ d)⁻¹ ∂μ, fun x => ?_⟩
  --> x : X  ⊢ (1 + ‖x‖) ^ k * |(fun x => ∫ (y : Y), f (x, y) ∂μ) x| ≤ ∫ (y : Y), C * ((1 + ‖y‖) ^ d)⁻¹ ∂μ
  refine (mul_le_mul_of_nonneg_left abs_integral_le_integral_abs (by positivity)).trans ?_
  --> ⊢ (1 + ‖x‖) ^ k * ∫ (a : Y), |f (x, a)| ∂μ ≤ ∫ (y : Y), C * ((1 + ‖y‖) ^ d)⁻¹ ∂μ
  rw [← integral_const_mul]
  --> ⊢ ∫ (a : Y), (1 + ‖x‖) ^ k * |f (x, a)| ∂μ ≤ ∫ (y : Y), C * ((1 + ‖y‖) ^ d)⁻¹ ∂μ
  exact integral_mono_of_nonneg (.of_forall fun y => by positivity) (hI.const_mul C) (.of_forall (hC x))

lemma temp_der {p : X → ℝ} (hp : p.HasTemperateGrowth) (v : X) : (fun x => fderiv ℝ p x v).HasTemperateGrowth := by
  have : (fderiv ℝ p).HasTemperateGrowth := ⟨hp.1.fderiv_right (by simp), fun n => by
    --> n : ℕ  ⊢ ∃ k C, ∀ (x : X), ‖iteratedFDeriv ℝ n (fderiv ℝ p) x‖ ≤ C * (1 + ‖x‖) ^ k
    simpa only [norm_iteratedFDeriv_fderiv] using hp.2 (n + 1)⟩
  exact (ContinuousLinearMap.apply ℝ ℝ v).hasTemperateGrowth.comp this

lemma sm_exp {q : X → ℝ} (hq : q.HasTemperateGrowth) (B : ℝ) (hB : ∀ x, q x ≤ B - ‖x‖) : Sm fun x => Real.exp (q x) := by
  refine sm_coind (fun h => ∃ p : X → ℝ, p.HasTemperateGrowth ∧ h = fun x => p x * Real.exp (q x)) ?_ ⟨fun _ => 1, by fun_prop, by simp⟩
  --> ⊢ ∀ (f : X → ℝ), (∃ p, Function.HasTemperateGrowth p ∧ f = fun x => p x * Real.exp (q x)) → Dec f ∧ Differentiable ℝ f ∧ ∀ (v : X), ∃ p, Function.HasTemperateGrowth p ∧ (fun x => (fderiv ℝ f x) v) = fun x => p x * Real.exp (q x)
  rintro _ ⟨p, hp, rfl⟩
  --> p : X → ℝ;  hp : Function.HasTemperateGrowth p
  --> ⊢ (Dec fun x => p x * Real.exp (q x)) ∧ (Differentiable ℝ fun x => p x * Real.exp (q x)) ∧ ∀ (v : X), ∃ p_1, Function.HasTemperateGrowth p_1 ∧ (fun x => (fderiv ℝ (fun x => p x * Real.exp (q x)) x) v) = fun x => p_1 x * Real.exp (q x)
  have H : ∀ x, HasFDerivAt (fun x => p x * Real.exp (q x)) _ x := fun x =>
    (hp.1.differentiable (by simp) x).hasFDerivAt.mul (hq.1.differentiable (by simp) x).hasFDerivAt.exp
  --> H : ∀ (x : X), HasFDerivAt (fun x => p x * Real.exp (q x)) (p x • Real.exp (q x) • fderiv ℝ q x + Real.exp (q x) • fderiv ℝ p x) x
  refine ⟨fun k => ?_, fun x => (H x).differentiableAt, fun v => ⟨fun x => p x * fderiv ℝ q x v + fderiv ℝ p x v,
    (hp.mul (temp_der hq v)).add (temp_der hp v), ?_⟩⟩
  --> k : ℕ  ⊢ ∃ C, ∀ (x : X), (1 + ‖x‖) ^ k * |(fun x => p x * Real.exp (q x)) x| ≤ C
  · obtain ⟨l, C, hC⟩ := hp.2 0
    --> l : ℕ;  C : ℝ;  hC : ∀ (x : X), ‖iteratedFDeriv ℝ 0 p x‖ ≤ C * (1 + ‖x‖) ^ l
    simp only [norm_iteratedFDeriv_zero, Real.norm_eq_abs] at hC
    --> hC : ∀ (x : X), |p x| ≤ C * (1 + ‖x‖) ^ l
    have C0 : 0 ≤ C := by simpa using (abs_nonneg _).trans (hC 0)
    refine ⟨C * (k + l).factorial * Real.exp (1 + B), fun x => ?_⟩
    --> x : X
    --> ⊢ (1 + ‖x‖) ^ k * |(fun x => p x * Real.exp (q x)) x| ≤ C * ↑(k + l).factorial * Real.exp (1 + B)
    have h1 := Real.pow_div_factorial_le_exp (1 + ‖x‖) (by positivity) (k + l)
    --> h1 : (1 + ‖x‖) ^ (k + l) / ↑(k + l).factorial ≤ Real.exp (1 + ‖x‖)
    rw [div_le_iff₀ (by positivity)] at h1
    --> h1 : (1 + ‖x‖) ^ (k + l) ≤ Real.exp (1 + ‖x‖) * ↑(k + l).factorial
    rw [abs_mul, Real.abs_exp]
    --> ⊢ (1 + ‖x‖) ^ k * (|p x| * Real.exp (q x)) ≤ C * ↑(k + l).factorial * Real.exp (1 + B)
    calc _ ≤ (1 + ‖x‖) ^ k * (C * (1 + ‖x‖) ^ l * Real.exp (B - ‖x‖)) := by gcongr; /-> ⊢ |p x| ≤ C * (1 + ‖x‖) ^ l -/ exacts [hC x, hB x]
      _ = C * (1 + ‖x‖) ^ (k + l) * Real.exp (B - ‖x‖) := by rw [pow_add]; /-> ⊢ … = C * ((1 + ‖x‖) ^ k * (1 + ‖x‖) ^ l) * Real.exp (B - ‖x‖) -/ ring
      _ ≤ C * (Real.exp (1 + ‖x‖) * (k + l).factorial) * Real.exp (B - ‖x‖) := by gcongr
      _ = _ := by rw [show 1 + B = (1 + ‖x‖) + (B - ‖x‖) by ring, Real.exp_add _ (B - _)]; /-> ⊢ … = C * ↑(k + l).factorial * (Real.exp (1 + ‖x‖) * Real.exp (B - ‖x‖)) -/ ring
  --> v : X  ⊢ … = fun x => (fun x => p x * (fderiv ℝ q x) v + (fderiv ℝ p x) v) x * Real.exp (q x)
  · ext x; rw [(H x).fderiv]; simp; /-> x : X  ⊢ p x * (Real.exp (q x) * (fderiv ℝ q x) v) + Real.exp (q x) * (fderiv ℝ p x) v = (p x * (fderiv ℝ q x) v + (fderiv ℝ p x) v) * Real.exp (q x) -/ ring

lemma sm_gauss {a : ℝ} (ha : 0 < a) (c : Space) : Sm fun x : Space => Real.exp (-(a * ‖x + c‖ ^ 2)) := by
  have : Sm fun x : Space => Real.exp (-(a * ‖x‖ ^ 2)) := sm_exp (by fun_prop) (1 / a) fun x => by
    --> x : Space  ⊢ -(a * ‖x‖ ^ 2) ≤ 1 / a - ‖x‖
    rw [le_sub_iff_add_le, le_div_iff₀ ha]; /-> ⊢ (-(a * ‖x‖ ^ 2) + ‖x‖) * a ≤ 1 -/ nlinarith [sq_nonneg (a * ‖x‖ - 1 / 2)]
  exact this.aff (ContinuousLinearMap.id ℝ Space) (fun _ h => h) c
end smooth

abbrev Cf (n : ℕ) := Fin n → Space

/-- Schwartz functions of `n` particles. -/
structure Sw (n : ℕ) where
  f : Cf n → ℝ
  sm' : Sm f
variable {n : ℕ}
instance : FunLike (Sw n) (Cf n) ℝ := ⟨Sw.f, by rintro ⟨a, _⟩ ⟨b, _⟩ h; /-> a : Cf n → ℝ;  sm'✝¹ : Sm a;  b : Cf n → ℝ;  sm'✝ : Sm b;  h : { f := a, sm' := sm'✝¹ }.f = { f := b, sm' := sm'✝ }.f  ⊢ { f := a, sm' := sm'✝¹ } = { f := b, sm' := sm'✝ } -/ congr⟩
lemma Sw.sm (f : Sw n) : Sm f := f.sm'
@[ext] lemma Sw.ext {f g : Sw n} (h : ∀ v, f v = g v) : f = g := DFunLike.ext _ _ h
@[simp] lemma mk_ap (f : Cf n → ℝ) (h) (v) : Sw.mk f h v = f v := rfl
instance : Add (Sw n) := ⟨fun f g => ⟨_, f.sm.add g.sm⟩⟩
instance : Sub (Sw n) := ⟨fun f g => ⟨_, f.sm.sub g.sm⟩⟩
instance : Neg (Sw n) := ⟨fun f => ⟨_, f.sm.neg⟩⟩
instance : Zero (Sw n) := ⟨⟨_, Sm.zero⟩⟩
instance : SMul ℝ (Sw n) := ⟨fun c f => ⟨_, f.sm.smul c⟩⟩
@[simp] lemma add_ap (f g : Sw n) (v) : (f + g) v = f v + g v := rfl
@[simp] lemma sub_ap (f g : Sw n) (v) : (f - g) v = f v - g v := rfl
@[simp] lemma neg_ap (f : Sw n) (v) : (-f) v = -f v := rfl
@[simp] lemma zero_ap (v) : (0 : Sw n) v = 0 := rfl
@[simp] lemma smul_ap (c : ℝ) (f : Sw n) (v) : (c • f) v = c * f v := rfl
instance : AddCommGroup (Sw n) where
  add_assoc _ _ _ := by ext; /-> v✝ : Cf n  ⊢ (x✝² + x✝¹ + x✝) v✝ = (x✝² + (x✝¹ + x✝)) v✝ -/ simp [add_assoc]
  zero_add _ := by ext; /-> v✝ : Cf n  ⊢ (0 + x✝) v✝ = x✝ v✝ -/ simp
  add_zero _ := by ext; /-> v✝ : Cf n  ⊢ (x✝ + 0) v✝ = x✝ v✝ -/ simp
  add_comm _ _ := by ext; /-> v✝ : Cf n  ⊢ (x✝¹ + x✝) v✝ = (x✝ + x✝¹) v✝ -/ simp [add_comm]
  neg_add_cancel _ := by ext; /-> v✝ : Cf n  ⊢ (-x✝ + x✝) v✝ = 0 v✝ -/ simp
  sub_eq_add_neg _ _ := by ext; /-> v✝ : Cf n  ⊢ (x✝¹ - x✝) v✝ = (x✝¹ + -x✝) v✝ -/ simp [sub_eq_add_neg]
  nsmul := nsmulRec
  zsmul := zsmulRec
instance : Module ℝ (Sw n) where
  one_smul _ := by ext; simp
  mul_smul _ _ _ := by ext; simp [mul_assoc]
  smul_zero _ := by ext; simp
  smul_add _ _ _ := by ext; simp [mul_add]
  add_smul _ _ _ := by ext; simp [add_mul]
  zero_smul _ := by ext; simp
@[simp] lemma sum_ap {ι : Type} (s : Finset ι) (f : ι → Sw n) (v) : (∑ i ∈ s, f i) v = ∑ i ∈ s, f i v :=
  map_sum (AddMonoidHom.mk' (fun f : Sw n => f v) fun _ _ => rfl) f s
@[fun_prop] lemma Sw.cont (f : Sw n) : Continuous f := f.sm.cont
lemma Sw.int2 (f g : Sw n) : Integrable fun v => f v * g v := (f.sm.mul g.sm).int
@[reducible] def Sw.core : InnerProductSpace.Core ℝ (Sw n) where
  inner f g := ∫ v, f v * g v
  conj_inner_symm f g := by simp [mul_comm]
  re_inner_nonneg f := integral_nonneg fun v => mul_self_nonneg (f v)
  add_left f g h := by simp only [add_ap, add_mul]; /-> ⊢ ∫ (v : Cf n), f v * h v + g v * h v = (∫ (v : Cf n), f v * h v) + ∫ (v : Cf n), g v * h v -/ exact integral_add (f.int2 h) (g.int2 h)
  smul_left f g c := by simp [mul_assoc, integral_const_mul]
  definite f h := by
    --> ⊢ f = 0
    have := (integral_eq_zero_iff_of_nonneg (fun v => mul_self_nonneg (f v)) (f.int2 f)).1 h
    --> this : (fun v => f v * f v) =ᵐ[volume] 0
    have := ((f.cont.mul f.cont).ae_eq_iff_eq volume continuous_const).1 this
    --> this : ⇑f * ⇑f = fun x => Real.zero✝
    ext v; /-> v : Cf n  ⊢ f v = 0 v -/ exact mul_self_eq_zero.1 (congrFun this v)
instance : NormedAddCommGroup (Sw n) := Sw.core.toNormedAddCommGroup
instance : InnerProductSpace ℝ (Sw n) := InnerProductSpace.ofCore Sw.core.toCore
scoped notation "⟪" x ", " y "⟫" => inner ℝ x y
lemma ip_def (f g : Sw n) : ⟪f, g⟫ = ∫ v, f v * g v := rfl
lemma nsq (f : Sw n) : ‖f‖ ^ 2 = ⟪f, f⟫ := (real_inner_self_eq_norm_sq f).symm
lemma nsq_def (f : Sw n) : ‖f‖ ^ 2 = ∫ v, f v ^ 2 := by rw [nsq, ip_def]; /-> ⊢ ∫ (v : Cf n), f v * f v = ∫ (v : Cf n), f v ^ 2 -/ simp [sq]
lemma Sw.intsq (f : Sw n) : Integrable fun v => f v ^ 2 := by simpa [sq] using f.int2 f
lemma nrm_mono {f g : Sw n} (h : ∀ v, |f v| ≤ |g v|) : ‖f‖ ≤ ‖g‖ := by
  refine le_of_pow_le_pow_left₀ two_ne_zero (norm_nonneg _) ?_
  --> ⊢ ‖f‖ ^ 2 ≤ ‖g‖ ^ 2
  rw [nsq_def, nsq_def]; /-> ⊢ ∫ (v : Cf n), f v ^ 2 ≤ ∫ (v : Cf n), g v ^ 2 -/ exact integral_mono f.intsq g.intsq fun v => sq_le_sq.2 (h v)

lemma eta1 (v : Cf 1) : v = ![v 0] := by ext1 i; fin_cases i; /-> ⊢ v ((fun i => i) ⟨0, ⋯⟩) = ![v 0] ((fun i => i) ⟨0, ⋯⟩) -/ rfl
lemma eta2 (v : Cf 2) : v = ![v 0, v 1] := by ext1 i; /-> i : Fin 2  ⊢ v i = ![v 0, v 1] i -/ fin_cases i <;> rfl
lemma eta3 (v : Cf 3) : v = ![v 0, v 1, v 2] := by ext1 i; /-> i : Fin 3  ⊢ v i = ![v 0, v 1, v 2] i -/ fin_cases i <;> rfl
lemma eta4 {α : Type} (v : Fin 4 → α) : v = ![v 0, v 1, v 2, v 3] := by ext1 i; fin_cases i <;> rfl
lemma ex1 {f g : Sw 1} (h : ∀ x, f ![x] = g ![x]) : f = g := by ext v; rw [eta1 v]; /-> v : Cf 1  ⊢ f ![v 0] = g ![v 0] -/ apply h
lemma ex2 {f g : Sw 2} (h : ∀ x y, f ![x, y] = g ![x, y]) : f = g := by ext v; rw [eta2 v]; /-> v : Cf 2  ⊢ f ![v 0, v 1] = g ![v 0, v 1] -/ apply h
lemma ex3 {f g : Sw 3} (h : ∀ x y z, f ![x, y, z] = g ![x, y, z]) : f = g := by ext v; rw [eta3 v]; /-> v : Cf 3  ⊢ f ![v 0, v 1, v 2] = g ![v 0, v 1, v 2] -/ apply h
lemma ex4 {f g : Sw 4} (h : ∀ x y z w, f ![x, y, z, w] = g ![x, y, z, w]) : f = g := by ext v; rw [eta4 v]; /-> v : Cf 4  ⊢ f ![v 0, v 1, v 2, v 3] = g ![v 0, v 1, v 2, v 3] -/ apply h

/-- An integrable function together with the value of its integral. -/
def HI {X : Type} [MeasurableSpace X] (μ : Measure X) (f : X → ℝ) (a : ℝ) : Prop := Integrable f μ ∧ ∫ x, f x ∂μ = a
section HI
variable {X : Type} [MeasurableSpace X] {μ : Measure X} {f g : X → ℝ} {a b : ℝ}
lemma HI.add (h : HI μ f a) (k : HI μ g b) : HI μ (fun x => f x + g x) (a + b) := ⟨h.1.add k.1, by rw [integral_add h.1 k.1, h.2, k.2]⟩
lemma HI.sub (h : HI μ f a) (k : HI μ g b) : HI μ (fun x => f x - g x) (a - b) := ⟨h.1.sub k.1, by rw [integral_sub h.1 k.1, h.2, k.2]⟩
lemma HI.mul (h : HI μ f a) (c : ℝ) : HI μ (fun x => c * f x) (c * a) := ⟨h.1.const_mul c, by rw [integral_const_mul, h.2]⟩
lemma HI.sum {ι : Type} (s : Finset ι) {f : ι → X → ℝ} {a : ι → ℝ} (h : ∀ i ∈ s, HI μ (f i) (a i)) : HI μ (fun x => ∑ i ∈ s, f i x) (∑ i ∈ s, a i) := …  -- left out, as it's much like another proof
lemma HI.le (h : HI μ f a) (k : HI μ g b) (hl : ∀ x, f x ≤ g x) : a ≤ b := by rw [← h.2, ← k.2]; exact integral_mono h.1 k.1 hl
lemma HI.congr (h : HI μ f a) (hl : ∀ x, f x = g x) (hab : a = b) : HI μ g b := by rwa [← funext hl, ← hab]
lemma HI.eq (h : HI μ f a) (k : HI μ g b) (hl : ∀ x, f x = g x) : a = b := by rw [← h.2, ← k.2, funext hl]
end HI
lemma hi_ip (f g : Sw n) : HI volume (fun v => f v * g v) ⟪f, g⟫ := ⟨f.int2 g, rfl⟩

def Dv (d : Cf n) : Sw n →ₗ[ℝ] Sw n where
  toFun f := ⟨_, f.sm.der d⟩
  map_add' f g := by
    --> ⊢ { f := fun x => (fderiv ℝ (⇑(f + g)) x) d, sm' := ⋯ } = { f := fun x => (fderiv ℝ (⇑f) x) d, sm' := ⋯ } + { f := fun x => (fderiv ℝ (⇑g) x) d, sm' := ⋯ }
    ext v; show fderiv ℝ (⇑f + ⇑g) v d = _; rw [fderiv_add (f.sm.diff _) (g.sm.diff _)]; /-> v : Cf n  ⊢ (fderiv ℝ (⇑f) v + fderiv ℝ (⇑g) v) d = (… + …) v -/ rfl
  map_smul' c f := by
    --> ⊢ { f := fun x => (fderiv ℝ (⇑(c • f)) x) d, sm' := ⋯ } = (RingHom.id ℝ) c • { f := fun x => (fderiv ℝ (⇑f) x) d, sm' := ⋯ }
    ext v; show fderiv ℝ (c • ⇑f) v d = _; rw [fderiv_const_smul (f.sm.diff _)]; /-> v : Cf n  ⊢ (c • fderiv ℝ (⇑f) v) d = ((RingHom.id ℝ) c • { f := fun x => (fderiv ℝ (⇑f) x) d, sm' := ⋯ }) v -/ rfl
lemma Dv_ap (d : Cf n) (f : Sw n) (v) : Dv d f v = fderiv ℝ f v d := rfl
lemma Sw.curve (f : Sw n) {c : ℝ → Cf n} {d t} (h : HasDerivAt c d t) : HasDerivAt (fun t => f (c t)) (Dv d f (c t)) t :=
  (f.sm.diff _).hasFDerivAt.comp_hasDerivAt t h
lemma Sw.line (f : Sw n) (v d : Cf n) : HasDerivAt (fun t : ℝ => f (v + t • d)) (Dv d f v) 0 :=
  (f.sm.diff _).hasFDerivAt.hasLineDerivAt d
lemma Dv_eq {f : Sw n} {v d : Cf n} {g : ℝ → ℝ} {a : ℝ} (h : HasDerivAt g a 0) (e : ∀ t : ℝ, f (v + t • d) = g t) : Dv d f v = a :=
  (f.line v d).unique (by rwa [funext e])
lemma Dv_adj (d : Cf n) (f g : Sw n) : ⟪f, Dv d g⟫ = -⟪Dv d f, g⟫ :=
  integral_mul_fderiv_eq_neg_fderiv_mul_of_integrable ((Dv d f).int2 g) (f.int2 (Dv d g)) (f.int2 g) (fun _ _ => f.sm.diff _) (fun _ _ => g.sm.diff _)
def ee (k : Fin 3) : Space := EuclideanSpace.single k 1
def DD (j : Fin n) (k : Fin 3) : Sw n →ₗ[ℝ] Sw n := Dv (Pi.single j (ee k))
def TT (j : Fin n) : Sw n →ₗ[ℝ] Sw n := (-1 / 2 : ℝ) • ∑ k, DD j k ∘ₗ DD j k
lemma TT_def (j : Fin n) (f : Sw n) : TT j f = (-1 / 2 : ℝ) • ∑ k, DD j k (DD j k f) := by simp [TT]
def kin (j : Fin n) (f : Sw n) : ℝ := 1 / 2 * ∑ k, ‖DD j k f‖ ^ 2
lemma kin_nn (j : Fin n) (f : Sw n) : 0 ≤ kin j f := by unfold kin; /-> ⊢ 0 ≤ 1 / 2 * ∑ k, ‖(DD j k) f‖ ^ 2 -/ positivity
lemma TT_ip (j : Fin n) (f g : Sw n) : ⟪TT j f, g⟫ = 1 / 2 * ∑ k, ⟪DD j k f, DD j k g⟫ := by
  simp only [TT_def, real_inner_smul_left, sum_inner, DD, Dv_adj _ _ g, Finset.sum_neg_distrib]; /-> ⊢ -1 / 2 * ∑ i, ⟪(Dv (Pi.single j (ee i))) ((Dv (Pi.single j (ee i))) f), g⟫ = 1 / 2 * -∑ i, ⟪(Dv (Pi.single j (ee i))) ((Dv (Pi.single j (ee i))) f), g⟫ -/ ring
lemma TT_adj (j : Fin n) (f g : Sw n) : ⟪TT j f, g⟫ = ⟪f, TT j g⟫ := by
  rw [real_inner_comm _ f, TT_ip, TT_ip]; /-> ⊢ 1 / 2 * ∑ k, ⟪(DD j k) f, (DD j k) g⟫ = 1 / 2 * ∑ k, ⟪(DD j k) g, (DD j k) f⟫ -/ simp only [real_inner_comm]
lemma kin_eq (j : Fin n) (f : Sw n) : kin j f = ⟪TT j f, f⟫ := by simp only [TT_ip, kin, nsq]
end U
end

noncomputable section
open MeasureTheory Finset
namespace U
variable {n a b : ℕ}

/-! Permutations, tensor products and contractions. -/
def pm (σ : Equiv.Perm (Fin n)) : Sw n →ₗ[ℝ] Sw n where
  toFun f := ⟨fun v => f (v ∘ σ), f.sm.lin (fun v => v ∘ σ) ⟨fun _ _ => rfl, fun _ _ => rfl⟩ fun x h => by
    --> ⊢ x = 0
    ext1 i; /-> i : Fin n  ⊢ x i = 0 i -/ simpa using congrFun h (σ.symm i)⟩
  map_add' _ _ := rfl
  map_smul' _ _ := rfl
lemma pm_ap (σ : Equiv.Perm (Fin n)) (f : Sw n) (v) : pm σ f v = f (v ∘ σ) := rfl
lemma int_perm (σ : Equiv.Perm (Fin n)) (g : Cf n → ℝ) : ∫ v : Cf n, g (v ∘ σ) = ∫ v, g v :=
  (volume_measurePreserving_piCongrLeft (fun _ => Space) σ).symm.integral_comp' g
lemma pm_ip (σ : Equiv.Perm (Fin n)) (f g : Sw n) : ⟪pm σ f, pm σ g⟫ = ⟪f, g⟫ := int_perm σ fun v => f v * g v
lemma pm_norm (σ : Equiv.Perm (Fin n)) (f : Sw n) : ‖pm σ f‖ = ‖f‖ := by
  rw [← sq_eq_sq₀ (norm_nonneg _) (norm_nonneg _), nsq, nsq, pm_ip]
lemma pm_pm (σ τ : Equiv.Perm (Fin n)) (f : Sw n) : pm σ (pm τ f) = pm (σ * τ) f := rfl
lemma pm_one (f : Sw n) : pm 1 f = f := rfl
lemma pm_adj (σ : Equiv.Perm (Fin n)) (f g : Sw n) : ⟪pm σ f, g⟫ = ⟪f, pm σ⁻¹ g⟫ := by
  rw [← pm_ip σ f, pm_pm, mul_inv_cancel, pm_one]
lemma pm_DD (σ : Equiv.Perm (Fin n)) (f : Sw n) (j k) : DD (σ j) k (pm σ f) = pm σ (DD j k f) := by
  ext v; refine Dv_eq (f.line _ _) fun t => ?_
  --> v : Cf n;  t : ℝ  ⊢ ((pm σ) f) (v + t • Pi.single (σ j) (ee k)) = f (v ∘ ⇑σ + t • Pi.single j (ee k))
  rw [pm_ap]; congr 1; ext1 i; /-> i : Fin n  ⊢ ((v + t • Pi.single (σ j) (ee k)) ∘ ⇑σ) i = (v ∘ ⇑σ + t • Pi.single j (ee k)) i -/ simp [Pi.single_apply]
lemma pm_TT (σ : Equiv.Perm (Fin n)) (f : Sw n) (j) : TT (σ j) (pm σ f) = pm σ (TT j f) := by
  simp only [TT_def, pm_DD, map_smul, map_sum]
lemma pm_kin (σ : Equiv.Perm (Fin n)) (f : Sw n) (j) : kin (σ j) (pm σ f) = kin j f := by
  simp only [kin, pm_DD, pm_norm]

def prd (A : Cf n → Cf a) (B : Cf n → Cf b) (hA : IsLinearMap ℝ A) (hB : IsLinearMap ℝ B)
    (hi : ∀ x, A x = 0 → B x = 0 → x = 0) : Sw a →ₗ[ℝ] Sw b →ₗ[ℝ] Sw n :=
  LinearMap.mk₂ ℝ (fun f g => ⟨fun v => f (A v) * g (B v), f.sm.prd g.sm (hA.mk' A).toContinuousLinearMap (hB.mk' B).toContinuousLinearMap hi⟩)
    (fun _ _ _ => Sw.ext fun _ => add_mul _ _ _) (fun _ _ _ => Sw.ext fun _ => mul_assoc _ _ _)
    (fun _ _ _ => Sw.ext fun _ => mul_add _ _ _) (fun _ _ _ => Sw.ext fun _ => mul_left_comm _ _ _)

abbrev Split (a b n : ℕ) := Fin a ⊕ Fin b ≃ Fin n
section split
variable (s : Split a b n)
def lft (v : Cf n) : Cf a := fun i => v (s (.inl i))
def rgt (v : Cf n) : Cf b := fun i => v (s (.inr i))
def jn (u : Cf a) (w : Cf b) : Cf n := fun i => Sum.elim u w (s.symm i)
@[simp] lemma jn_l (u w i) : jn s u w (s (.inl i)) = u i := by simp [jn]
@[simp] lemma jn_r (u w i) : jn s u w (s (.inr i)) = w i := by simp [jn]
@[simp] lemma lft_jn (u w) : lft s (jn s u w) = u := by ext1; simp [lft]
@[simp] lemma rgt_jn (u w) : rgt s (jn s u w) = w := by ext1; simp [rgt]
lemma sext {v w : Cf n} (h : ∀ i, v (s (.inl i)) = w (s (.inl i))) (k : ∀ i, v (s (.inr i)) = w (s (.inr i))) : v = w := by
  ext1 i; obtain ⟨i | i, rfl⟩ := s.surjective i; exacts [h i, k i]
def tens : Sw a →ₗ[ℝ] Sw b →ₗ[ℝ] Sw n := prd (lft s) (rgt s) ⟨fun _ _ => rfl, fun _ _ => rfl⟩ ⟨fun _ _ => rfl, fun _ _ => rfl⟩
  fun _ h k => sext s (congrFun h) (congrFun k)
lemma tens_ap (f g v) : tens s f g v = f (lft s v) * g (rgt s v) := rfl
lemma sm_jn {f : Cf n → ℝ} (h : Sm f) : Sm fun p : Cf b × Cf a => f (jn s p.2 p.1) :=
  h.lin (fun p : Cf b × Cf a => jn s p.2 p.1) ⟨fun _ _ => by apply sext s <;> simp, fun _ _ => by apply sext s <;> simp⟩ fun p h =>
    Prod.ext (by rw [← rgt_jn s p.2 p.1, h]; rfl) (by rw [← lft_jn s p.2 p.1, h]; /-> ⊢ lft s 0 = 0.2 -/ rfl)
def slc (w : Cf b) : Sw n →ₗ[ℝ] Sw a where
  toFun f := ⟨fun u => f (jn s u w), by
    --> ⊢ Sm fun u => f (jn s u w)
    simpa using (sm_jn s f.sm).aff (ContinuousLinearMap.inr ℝ (Cf b) (Cf a)) (by simp) (w, 0)⟩
  map_add' _ _ := rfl
  map_smul' _ _ := rfl
lemma slc_ap (w f u) : slc s w f u = f (jn s u w) := rfl
lemma hi_jn {f : Cf n → ℝ} (h : Integrable f) : HI volume (fun w => ∫ u, f (jn s u w)) (∫ v, f v) := by
  let e : Cf a × Cf b ≃ᵐ Cf n := (MeasurableEquiv.sumPiEquivProdPi fun _ => Space).symm.trans (MeasurableEquiv.piCongrLeft (fun _ => Space) s.symm).symm
  have he : MeasurePreserving e := (volume_measurePreserving_sumPiEquivProdPi fun _ => Space).symm.trans (volume_measurePreserving_piCongrLeft (fun _ => Space) s.symm).symm
  have h1 : ∀ u w, jn s u w = e (u, w) := fun u w => by
    --> u : Cf a;  w : Cf b  ⊢ jn s u w = e (u, w)
    ext1 i; show Sum.elim u w (s.symm i) = (MeasurableEquiv.sumPiEquivProdPi fun _ => Space).symm (u, w) (s.symm i)
    --> i : Fin n
    --> ⊢ Sum.elim u w ((Equiv.symm s) i) = (MeasurableEquiv.sumPiEquivProdPi fun x => Space).symm (u, w) ((Equiv.symm s) i)
    cases s.symm i <;> rfl
  have h2 := (he.integrable_comp_emb e.measurableEmbedding).2 h
  --> h2 : Integrable (f ∘ ⇑e) volume
  simp only [h1]
  --> ⊢ HI volume (fun w => ∫ (u : Cf a), f (e (u, w))) (∫ (v : Cf n), f v)
  exact ⟨h2.integral_prod_right, (integral_prod_symm _ h2).symm.trans (he.integral_comp' f)⟩
lemma hi_slc (f g : Sw n) : HI volume (fun w => ⟪slc s w f, slc s w g⟫) ⟪f, g⟫ := hi_jn s (f.int2 g)
lemma hi_nsq (f : Sw n) : HI volume (fun w => ‖slc s w f‖ ^ 2) (‖f‖ ^ 2) := by simpa only [nsq] using hi_slc s f f
lemma slc_DD (w f j k) : DD j k (slc s w f) = slc s w (DD (s (.inl j)) k f) := by
  ext u; refine Dv_eq (f.line _ _) fun t => ?_
  --> u : Cf a;  t : ℝ
  --> ⊢ ((slc s w) f) (u + t • Pi.single j (ee k)) = f (jn s u w + t • Pi.single (s (Sum.inl j)) (ee k))
  rw [slc_ap]; congr 1; /-> ⊢ jn s (u + t • Pi.single j (ee k)) w = jn s u w + t • Pi.single (s (Sum.inl j)) (ee k) -/ apply sext s <;> simp [Pi.single_apply]
lemma slc_TT (w f j) : TT j (slc s w f) = slc s w (TT (s (.inl j)) f) := by simp only [TT_def, slc_DD, map_smul, map_sum]
lemma hi_kin (f : Sw n) (j) : HI volume (fun w => kin j (slc s w f)) (kin (s (.inl j)) f) := by
  simp only [kin_eq, slc_TT]; /-> ⊢ HI volume (fun w => ⟪(slc s w) ((TT (s (Sum.inl j))) f), (slc s w) f⟫) ⟪(TT (s (Sum.inl j))) f, f⟫ -/ exact hi_slc s _ _
lemma slc_tens (w f g) : slc s w (tens s f g) = g w • f := by ext; /-> v✝ : Cf a  ⊢ ((slc s w) (((tens s) f) g)) v✝ = (g w • f) v✝ -/ simp [slc_ap, tens_ap, mul_comm]
lemma slc_ext {f g : Sw n} (h : ∀ w, slc s w f = slc s w g) : f = g := by
  ext v
  --> v : Cf n  ⊢ f v = g v
  have : v = jn s (lft s v) (rgt s v) := by apply sext s <;> simp [lft, rgt]
  rw [this, ← slc_ap, h]; /-> ⊢ ((slc s (rgt s v)) g) (lft s v) = g (jn s (lft s v) (rgt s v)) -/ rfl
def cons : Sw a →ₗ[ℝ] Sw n →ₗ[ℝ] Sw b :=
  LinearMap.mk₂ ℝ (fun f X => ⟨fun w => ⟪f, slc s w X⟫,
    (Sm.marg (μ := volume) ((sm_jn s X.sm).tmul (f.sm.temp.comp (ContinuousLinearMap.snd ℝ (Cf b) (Cf a)).hasTemperateGrowth))).1⟩)
    (fun f g X => Sw.ext fun w => inner_add_left f g (slc s w X)) (fun c f X => Sw.ext fun w => real_inner_smul_left f (slc s w X) c)
    (fun f X Y => Sw.ext fun w => inner_add_right f (slc s w X) (slc s w Y)) (fun c f X => Sw.ext fun w => real_inner_smul_right f (slc s w X) c)
lemma cons_ap (f X w) : cons s f X w = ⟪f, slc s w X⟫ := rfl
lemma tens_adj (f g X) : ⟪tens s f g, X⟫ = ⟪g, cons s f X⟫ :=
  (hi_slc s _ _).eq (hi_ip _ _) fun w => by rw [slc_tens, real_inner_smul_left, cons_ap]
lemma cons_tens (f f' g) : cons s f (tens s f' g) = ⟪f, f'⟫ • g := by
  ext; /-> v✝ : Cf b  ⊢ (((cons s) f) (((tens s) f') g)) v✝ = (⟪f, f'⟫ • g) v✝ -/ simp [cons_ap, slc_tens, real_inner_smul_right, mul_comm]
lemma tens_ip (f f' g g') : ⟪tens s f g, tens s f' g'⟫ = ⟪f, f'⟫ * ⟪g, g'⟫ := by
  rw [tens_adj, cons_tens, real_inner_smul_right]
lemma tens_norm (f g) : ‖tens s f g‖ = ‖f‖ * ‖g‖ := by
  rw [← sq_eq_sq₀ (by positivity) (by positivity), mul_pow]; /-> ⊢ ‖((tens s) f) g‖ ^ 2 = ‖f‖ ^ 2 * ‖g‖ ^ 2 -/ simp only [nsq, tens_ip]
def Split.fl : Split b a n := (Equiv.sumComm _ _).trans s
lemma tens_fl (f g) : tens s.fl g f = tens s f g := by ext v; /-> v : Cf n  ⊢ (((tens s.fl) g) f) v = (((tens s) f) g) v -/ exact mul_comm _ _
lemma le_of_sq {x c : ℝ} (hc : 0 ≤ c) (h : x ^ 2 ≤ c * x) : x ≤ c := by
  by_contra! k; nlinarith
lemma cons_norm (f X) : ‖cons s f X‖ ≤ ‖f‖ * ‖X‖ := le_of_sq (by positivity) <| by
  --> ⊢ ‖((cons s) f) X‖ ^ 2 ≤ ‖f‖ * ‖X‖ * ‖((cons s) f) X‖
  rw [nsq, ← tens_adj]; refine (real_inner_le_norm _ _).trans ?_; rw [tens_norm]; /-> ⊢ ‖f‖ * ‖((cons s) f) X‖ * ‖X‖ ≤ ‖f‖ * ‖X‖ * ‖((cons s) f) X‖ -/ linarith
lemma tens_DDl (f g j k) : DD (s (.inl j)) k (tens s f g) = tens s (DD j k f) g :=
  slc_ext s fun w => by rw [← slc_DD, slc_tens, slc_tens, map_smul]
lemma tens_DDr (f g j k) : DD (s (.inr j)) k (tens s f g) = tens s f (DD j k g) := by
  rw [← tens_fl, ← tens_fl s]; /-> ⊢ (DD (s (Sum.inr j)) k) (((tens s.fl) g) f) = ((tens s.fl) ((DD j k) g)) f -/ exact tens_DDl s.fl g f j k
lemma tens_TTl (f g j) : TT (s (.inl j)) (tens s f g) = tens s (TT j f) g := by simp [TT_def, tens_DDl]
lemma tens_TTr (f g j) : TT (s (.inr j)) (tens s f g) = tens s f (TT j g) := by simp [TT_def, tens_DDr]
lemma tens_kinl (f g j) : kin (s (.inl j)) (tens s f g) = kin j f * ‖g‖ ^ 2 := by simp only [kin_eq, tens_TTl, tens_ip, nsq]
lemma tens_kinr (f g j) : kin (s (.inr j)) (tens s f g) = ‖f‖ ^ 2 * kin j g := by simp only [kin_eq, tens_TTr, tens_ip, nsq]
lemma cons_DD (f X j k) : DD j k (cons s f X) = cons s f (DD (s (.inr j)) k X) := ext_inner_left ℝ fun g => by
  --> ⊢ ⟪g, (DD j k) (((cons s) f) X)⟫ = ⟪g, ((cons s) f) ((DD (s (Sum.inr j)) k) X)⟫
  rw [← tens_adj]; unfold DD; rw [Dv_adj, Dv_adj, ← tens_adj]; /-> ⊢ -⟪((tens s) f) ((Dv (Pi.single j (ee k))) g), X⟫ = -⟪(Dv (Pi.single (s (Sum.inr j)) (ee k))) (((tens s) f) g), X⟫ -/ exact congrArg (fun t => -⟪t, X⟫) (tens_DDr s f g j k).symm
lemma cons_kin (f X j) : kin j (cons s f X) ≤ ‖f‖ ^ 2 * kin (s (.inr j)) X := by
  unfold kin; rw [mul_left_comm, mul_sum _ _ (‖f‖ ^ 2)]
  --> ⊢ 1 / 2 * ∑ k, ‖(DD j k) (((cons s) f) X)‖ ^ 2 ≤ 1 / 2 * ∑ i, ‖f‖ ^ 2 * ‖(DD (s (Sum.inr j)) i) X‖ ^ 2
  gcongr with k; rw [cons_DD, ← mul_pow]; gcongr; /-> k : Fin 3;  a✝ : k ∈ univ  ⊢ ‖((cons s) f) ((DD (s (Sum.inr j)) k) X)‖ ≤ ‖f‖ * ‖(DD (s (Sum.inr j)) k) X‖ -/ exact cons_norm s _ _
end split

def s0 (n : ℕ) : Split 1 n (n + 1) where
  toFun := Sum.elim (fun _ => 0) Fin.succ
  invFun := Fin.cases (.inl 0) .inr
  left_inv := by rintro (i | i); fin_cases i; rfl; /-> i : Fin n  ⊢ (fun i => Fin.cases (Sum.inl 0) Sum.inr i) (Sum.elim (fun x => 0) Fin.succ (Sum.inr i)) = Sum.inr i -/ rfl
  right_inv i := by cases i using Fin.cases <;> rfl
def ten : Sw 1 →ₗ[ℝ] Sw n →ₗ[ℝ] Sw (n + 1) := tens (s0 n)
def con : Sw 1 →ₗ[ℝ] Sw (n + 1) →ₗ[ℝ] Sw n := cons (s0 n)
lemma ap1 (f : Sw 1) (v) : f v = f ![v 0] := congrArg f (eta1 v)
lemma ap2 (f : Sw 2) (v) : f v = f ![v 0, v 1] := congrArg f (eta2 v)
lemma ap3 (f : Sw 3) (v) : f v = f ![v 0, v 1, v 2] := congrArg f (eta3 v)
lemma ap4 (f : Sw 4) (v) : f v = f ![v 0, v 1, v 2, v 3] := congrArg f (eta4 v)
@[simp] lemma ten_ap (f : Sw 1) (g : Sw n) (x v) : ten f g (Matrix.vecCons x v) = f ![x] * g v := by
  rw [ten, tens_ap, ap1 f]; /-> ⊢ f ![lft (s0 n) (Matrix.vecCons x v) 0] * g (rgt (s0 n) (Matrix.vecCons x v)) = f ![x] * g v -/ rfl
lemma int1 (g : Cf 1 → ℝ) : ∫ v, g v = ∫ x, g ![x] := by
  rw [← (volume_preserving_funUnique (Fin 1) Space).integral_comp' fun x => g ![x]]
  --> ⊢ ∫ (v : Cf 1), g v = ∫ (x : Fin 1 → Space), g ![(MeasurableEquiv.funUnique (Fin 1) Space) x]
  congr 1; ext v; /-> v : Cf 1  ⊢ g v = g ![(MeasurableEquiv.funUnique (Fin 1) Space) v] -/ exact congrArg g (eta1 v)
lemma ip1 (f g : Sw 1) : ⟪f, g⟫ = ∫ x, f ![x] * g ![x] := int1 _
lemma jn0 (x : Space) (w : Cf n) : jn (s0 n) ![x] w = Matrix.vecCons x w := by ext1 i; /-> i : Fin (n + 1)  ⊢ jn (s0 n) ![x] w i = Matrix.vecCons x w i -/ cases i using Fin.cases <;> rfl
lemma con_ap (f : Sw 1) (X : Sw (n + 1)) (w) : con f X w = ∫ x, f ![x] * X (Matrix.vecCons x w) := by
  simp only [con, cons_ap, ip1, slc_ap, jn0]
lemma ten_adj (f) (g : Sw n) (X) : ⟪ten f g, X⟫ = ⟪g, con f X⟫ := tens_adj _ f g X
lemma con_adj (f) (g : Sw n) (X) : ⟪con f X, g⟫ = ⟪X, ten f g⟫ := by rw [real_inner_comm, ← ten_adj, real_inner_comm]
lemma con_ten (f f') (g : Sw n) : con f (ten f' g) = ⟪f, f'⟫ • g := cons_tens _ f f' g
lemma ten_norm (f) (g : Sw n) : ‖ten f g‖ = ‖f‖ * ‖g‖ := tens_norm _ f g
lemma ten_kin0 (f) (g : Sw n) : kin 0 (ten f g) = kin 0 f * ‖g‖ ^ 2 := tens_kinl (s0 n) f g 0
lemma ten_kins (f) (g : Sw n) (j : Fin n) : kin j.succ (ten f g) = ‖f‖ ^ 2 * kin j g := tens_kinr (s0 n) f g j
lemma int_cons {g : Cf (n + 1) → ℝ} (h : Integrable g) : HI volume (fun w : Cf n => ∫ x, g (Matrix.vecCons x w)) (∫ v, g v) := by
  simpa only [int1, jn0] using hi_jn (s0 n) h
lemma Sw.sm1 (f : Sw 1) : Sm fun x => f ![x] :=
  f.sm.lin (fun x => ![x]) ⟨fun _ _ => by simp, fun _ _ => by simp⟩ fun _ h => congrFun h 0
def mk1 (f : Space → ℝ) (h : Sm f) : Sw 1 := ⟨fun v => f (v 0), h.lin (fun v : Cf 1 => v 0) ⟨fun _ _ => rfl, fun _ _ => rfl⟩ fun v h => by
  --> ⊢ v = 0
  ext1 i; fin_cases i; /-> ⊢ v ((fun i => i) ⟨0, ⋯⟩) = 0 ((fun i => i) ⟨0, ⋯⟩) -/ exact h⟩
@[simp] lemma mk1_ap (f h v) : mk1 f h v = f (v 0) := rfl

def tr : Sw 2 →ₗ[ℝ] Sw 2 := pm (Equiv.swap 0 1)
@[simp] lemma tr_ap (f x y) : tr f ![x, y] = f ![y, x] := ap2 f _
@[simp] lemma tr_tr (f) : tr (tr f) = f := ex2 fun _ _ => by simp
lemma tr_adj (f g) : ⟪tr f, g⟫ = ⟪f, tr g⟫ := pm_adj _ f g
@[simp] lemma tr_norm (f) : ‖tr f‖ = ‖f‖ := pm_norm _ f
@[simp] lemma tr_ten (f g : Sw 1) : tr (ten f g) = ten g f := ex2 fun _ _ => by simp [mul_comm]
def p01 : Sw 3 →ₗ[ℝ] Sw 3 := pm (Equiv.swap 0 1)
def p12 : Sw 3 →ₗ[ℝ] Sw 3 := pm (Equiv.swap 1 2)
@[simp] lemma p01_ap (f x y z) : p01 f ![x, y, z] = f ![y, x, z] := ap3 f _
@[simp] lemma p12_ap (f x y z) : p12 f ![x, y, z] = f ![x, z, y] := ap3 f _

lemma idlin : IsLinearMap ℝ fun v : Cf n => v := ⟨fun _ _ => rfl, fun _ _ => rfl⟩
def mulS : Sw n →ₗ[ℝ] Sw n →ₗ[ℝ] Sw n := prd _ _ idlin idlin fun _ _ h => h
@[simp] lemma mulS_ap (f g : Sw n) (v) : mulS f g v = f v * g v := rfl
def mAt (j : Fin n) : Sw 1 →ₗ[ℝ] Sw n →ₗ[ℝ] Sw n := prd (fun v => ![v j]) _ ⟨fun _ _ => by simp, fun _ _ => by simp⟩ idlin fun _ _ h => h
@[simp] lemma mAt_ap (j : Fin n) (f X v) : mAt j f X v = f ![v j] * X v := rfl
def mV (i j : Fin n) : Sw 1 →ₗ[ℝ] Sw n →ₗ[ℝ] Sw n := prd (fun v => ![v i - v j]) _
  ⟨fun _ _ => by simp; abel, fun _ _ => by simp [smul_sub]⟩ idlin fun _ _ h => h
@[simp] lemma mV_ap (i j : Fin n) (f X v) : mV i j f X v = f ![v i - v j] * X v := rfl
def chn : Sw 2 →ₗ[ℝ] Sw 2 →ₗ[ℝ] Sw 3 := prd (fun v => ![v 0, v 1]) (fun v => ![v 1, v 2]) ⟨fun _ _ => by simp, fun _ _ => by simp⟩
  ⟨fun _ _ => by simp, fun _ _ => by simp⟩ fun v h k => by ext1 i; fin_cases i; exacts [congrFun h 0, congrFun k 0, congrFun k 1]
@[simp] lemma chn_ap (A B x y z) : chn A B ![x, y, z] = A ![x, y] * B ![y, z] := rfl
def kerV : Sw 1 →ₗ[ℝ] Sw 1 →ₗ[ℝ] Sw 2 := prd (fun v => ![v 0 - v 1]) (fun v => ![v 0]) ⟨fun _ _ => by simp; abel, fun _ _ => by simp [smul_sub]⟩
  ⟨fun _ _ => by simp, fun _ _ => by simp⟩ fun v h k => by
    --> ⊢ v = 0
    have a : v 0 - v 1 = 0 := congrFun h 0
    have b : v 0 = 0 := congrFun k 0
    ext1 i; fin_cases i; exacts [b, (sub_eq_zero.1 a).symm.trans b]
@[simp] lemma kerV_ap (V f x y) : kerV V f ![x, y] = V ![x - y] * f ![x] := rfl
lemma sm_cons (X : Sw (n + 1)) (w : Cf n) : Sm fun x => X (Matrix.vecCons x w) := by
  simpa only [slc_ap, jn0] using (slc (s0 n) w X).sm1
def mrg : Sw (n + 1) →ₗ[ℝ] Sw n where
  toFun X := ⟨fun w => ∫ x, X (Matrix.vecCons x w), by simpa only [int1, jn0] using (Sm.marg (μ := volume) (sm_jn (s0 n) X.sm)).1⟩
  map_add' f g := by ext w; /-> w : Cf n  ⊢ { f := fun w => ∫ (x : Space), (f + g) (Matrix.vecCons x w), sm' := ⋯ } w = ({ f := fun w => ∫ (x : Space), f (Matrix.vecCons x w), sm' := ⋯ } + { f := fun w => ∫ (x : Space), g (Matrix.vecCons x w), sm' := ⋯ }) w -/ exact integral_add (sm_cons f w).int (sm_cons g w).int
  map_smul' c f := by ext w; /-> w : Cf n  ⊢ { f := fun w => ∫ (x : Space), (c • f) (Matrix.vecCons x w), sm' := ⋯ } w = ((RingHom.id ℝ) c • { f := fun w => ∫ (x : Space), f (Matrix.vecCons x w), sm' := ⋯ }) w -/ exact integral_const_mul c _
lemma mrg_ap (X : Sw (n + 1)) (w) : mrg X w = ∫ x, X (Matrix.vecCons x w) := rfl
lemma mrg_int (X : Sw (n + 1)) : ∫ v, X v = ∫ w, mrg X w := (int_cons X.sm.int).2.symm
/-- Composition of kernels. -/
def cmp : Sw 2 →ₗ[ℝ] Sw 2 →ₗ[ℝ] Sw 2 := chn.compr₂ (mrg ∘ₗ p01)
lemma cmp_ap (A B x z) : cmp A B ![x, z] = ∫ y, A ![x, y] * B ![y, z] := by simp [cmp, mrg_ap]
def col (y : Space) : Sw 2 →ₗ[ℝ] Sw 1 := slc (s0 1) ![y]
@[simp] lemma col_ap (y A x) : col y A ![x] = A ![x, y] := by rw [col, slc_ap, jn0]
lemma cmp_ip (A B x z) : cmp A B ![x, z] = ⟪col x (tr A), col z B⟫ := by simp [cmp_ap, ip1]
lemma con_ip (f A y) : con f A ![y] = ⟪f, col y A⟫ := rfl
lemma hi1 {g : Cf 1 → ℝ} {a} (h : HI volume g a) : HI volume (fun x => g ![x]) a := by
  refine ⟨?_, by rw [← int1, h.2]⟩
  --> ⊢ Integrable (fun x => g ![x]) volume
  refine ((volume_preserving_funUnique (Fin 1) Space).integrable_comp_emb (MeasurableEquiv.measurableEmbedding _)).1 (h.1.congr (.of_forall fun v => ?_))
  --> v : Cf 1  ⊢ g v = ((fun x => g ![x]) ∘ ⇑(MeasurableEquiv.funUnique (Fin 1) Space)) v
  exact congrArg g (eta1 v)
lemma hi_col (A B : Sw 2) : HI volume (fun y => ⟪col y A, col y B⟫) ⟪A, B⟫ := hi1 (hi_slc (s0 1) A B)
lemma hi_ip1 (f g : Sw 1) : HI volume (fun x => f ![x] * g ![x]) ⟪f, g⟫ := hi1 (hi_ip f g)
lemma ip_sq {E : Type} [NormedAddCommGroup E] [InnerProductSpace ℝ E] (f g : E) : ⟪f, g⟫ ^ 2 ≤ ‖f‖ ^ 2 * ‖g‖ ^ 2 := by
  rw [← mul_pow, ← sq_abs]; gcongr; exact abs_real_inner_le_norm f g
/-- A kernel that is pointwise below a product of densities. -/
lemma norm_of_dens (C : Sw 2) {p q : Space → ℝ} {a b : ℝ} (ha : 0 ≤ a) (hb : 0 ≤ b) (hp : HI volume p (a ^ 2)) (hq : HI volume q (b ^ 2))
    (h : ∀ x y, C ![x, y] ^ 2 ≤ p x * q y) : ‖C‖ ≤ a * b := by
  refine le_of_pow_le_pow_left₀ two_ne_zero (by positivity) ?_
  --> ⊢ ‖C‖ ^ 2 ≤ (a * b) ^ 2
  rw [nsq, mul_pow]
  --> ⊢ ⟪C, C⟫ ≤ a ^ 2 * b ^ 2
  refine (hi_col C C).le (hq.mul (a ^ 2)) fun y => ?_
  --> y : Space  ⊢ ⟪(col y) C, (col y) C⟫ ≤ a ^ 2 * q y
  rw [mul_comm]
  --> ⊢ ⟪(col y) C, (col y) C⟫ ≤ q y * a ^ 2
  exact (hi_ip1 _ _).le (hp.mul (q y)) fun x => by simpa [sq, mul_comm] using h x y
lemma cmp_norm (A B) : ‖cmp A B‖ ≤ ‖A‖ * ‖B‖ := by
  rw [← tr_norm A]
  --> ⊢ ‖(cmp A) B‖ ≤ ‖tr A‖ * ‖B‖
  refine norm_of_dens _ (p := fun x => ‖col x (tr A)‖ ^ 2) (q := fun x => ‖col x B‖ ^ 2) (norm_nonneg _) (norm_nonneg _) ?_ ?_ fun x y => by rw [cmp_ip]; /-> x y : Space  ⊢ ⟪(col x) (tr A), (col y) B⟫ ^ 2 ≤ ‖(col x) (tr A)‖ ^ 2 * ‖(col y) B‖ ^ 2 -/ exact ip_sq _ _
  --> ⊢ HI volume (fun x => ‖(col x) (tr A)‖ ^ 2) (‖tr A‖ ^ 2)
  all_goals simp only [nsq]; exact hi_col _ _
lemma tr_cmp (A B) : tr (cmp A B) = cmp (tr B) (tr A) := ex2 fun _ _ => by simp [cmp_ap, mul_comm]
lemma con_cmp (f A B) : con f (cmp A B) = con (con f A) B := ex1 fun z => by
  --> ⊢ ((con f) ((cmp A) B)) ![z] = ((con ((con f) A)) B) ![z]
  have : col z (cmp A B) = con (col z B) (tr A) := ex1 fun x => by simp [cmp_ap, con_ap, mul_comm]
  rw [con_ip, con_ip, this, ← ten_adj, ← tr_adj, tr_ten, ten_adj, real_inner_comm]
lemma mAt_adj (j : Fin n) (f X Y) : ⟪mAt j f X, Y⟫ = ⟪X, mAt j f Y⟫ := (hi_ip _ _).eq (hi_ip _ _) fun _ => by simp; /-> ⊢ f ![x✝ j] * X x✝ * Y x✝ = X x✝ * (f ![x✝ j] * Y x✝) -/ ring
lemma mV_adj (i j : Fin n) (f X Y) : ⟪mV i j f X, Y⟫ = ⟪X, mV i j f Y⟫ := (hi_ip _ _).eq (hi_ip _ _) fun _ => by simp; /-> ⊢ f ![x✝ i - x✝ j] * X x✝ * Y x✝ = X x✝ * (f ![x✝ i - x✝ j] * Y x✝) -/ ring
lemma mAt_norm (j : Fin n) (f : Sw 1) (X) {C : ℝ} (h : ∀ x, |f ![x]| ≤ C) : ‖mAt j f X‖ ≤ C * ‖X‖ := by
  have h0 : 0 ≤ C := (abs_nonneg _).trans (h 0)
  rw [← norm_smul_of_nonneg h0]
  --> ⊢ ‖((mAt j) f) X‖ ≤ ‖C • X‖
  exact nrm_mono fun v => by simp only [mAt_ap, smul_ap, abs_mul, abs_of_nonneg h0]; gcongr; /-> v : Cf n  ⊢ |f ![v j]| ≤ C -/ exact h _

/-! Hardy's inequality. -/
lemma norm3 (x : Space) : ‖x‖ ^ 2 = x 0 ^ 2 + x 1 ^ 2 + x 2 ^ 2 := by simp [EuclideanSpace.norm_sq_eq, Fin.sum_univ_three]
lemma Sw.line1 (f : Sw 1) (x : Space) (k) : HasDerivAt (fun t : ℝ => f ![x + t • ee k]) (DD 0 k f ![x]) 0 := by
  unfold DD
  --> ⊢ HasDerivAt (fun t => f ![x + t • ee k]) (((Dv (Pi.single 0 (ee k))) f) ![x]) 0
  convert f.line ![x] (Pi.single 0 (ee k)) using 3
  --> x✝ : ℝ  ⊢ ![x + x✝ • ee k] = ![x] + x✝ • Pi.single 0 (ee k)
  ext1 i; fin_cases i; /-> ⊢ ![x + x✝ • ee k] ((fun i => i) ⟨0, ⋯⟩) = (![x] + x✝ • Pi.single 0 (ee k)) ((fun i => i) ⟨0, ⋯⟩) -/ simp
lemma DD1_eq {f : Sw 1} {x k} {g : ℝ → ℝ} {a} (h : HasDerivAt g a 0) (e : ∀ t : ℝ, f ![x + t • ee k] = g t) : DD 0 k f ![x] = a :=
  (f.line1 x k).unique (by rwa [funext e])
lemma nrm_shift (x : Space) (t : ℝ) (k) : ‖x + t • ee k‖ ^ 2 = ‖x‖ ^ 2 + 2 * x k * t + t ^ 2 := by
  simp only [norm3]; fin_cases k <;> simp [ee] <;> ring
lemma quad_der (a b : ℝ) : HasDerivAt (fun t : ℝ => a + 2 * b * t + t ^ 2) (2 * b) 0 := by
  simpa using! (((hasDerivAt_id (0 : ℝ)).const_mul (2 * b)).const_add a).add (hasDerivAt_pow 2 (0 : ℝ))
lemma hardy1 (f : Sw 1) (c : Space) {d : ℝ} (hd : 0 < d) : ∫ x, (‖x - c‖ ^ 2 + d ^ 2)⁻¹ * f ![x] ^ 2 ≤ 8 * kin 0 f := by
  have hW : (fun x : Space => (‖x - c‖ ^ 2 + d ^ 2)⁻¹).HasTemperateGrowth := by
    have h1 : (fun x : Space => d⁻¹ • (x - c)).HasTemperateGrowth := by fun_prop
    convert! (Function.HasTemperateGrowth.const (d ^ 2)⁻¹).mul ((Function.hasTemperateGrowth_one_add_norm_sq_rpow Space (-1)).comp h1) using 1
    --> ⊢ (fun x => (‖x - c‖ ^ 2 + d ^ 2)⁻¹) = (fun x => (d ^ 2)⁻¹) * (fun x => (1 + ‖x‖ ^ 2) ^ (-1)) ∘ fun x => d⁻¹ • (x - c)
    ext x; simp [Real.rpow_neg_one, norm_smul, mul_pow]; field_simp; /-> x : Space  ⊢ d ^ 2 + ‖x - c‖ ^ 2 = ‖x - c‖ ^ 2 + d ^ 2 -/ ring
  have hk : ∀ k, (fun x : Space => (x - c) k).HasTemperateGrowth := fun k =>
    (EuclideanSpace.proj k : Space →L[ℝ] ℝ).hasTemperateGrowth.comp (f := fun x : Space => x - c) (by fun_prop)
  let g : Fin 3 → Sw 1 := fun k => mk1 _ ((f.sm1.tmul hW).tmul (hk k))
  have hg : ∀ k x, DD 0 k (g k) ![x] = (‖x - c‖ ^ 2 + d ^ 2)⁻¹ * f ![x] + (x - c) k *
      (-(2 * (x - c) k) / (‖x - c‖ ^ 2 + d ^ 2) ^ 2 * f ![x] + (‖x - c‖ ^ 2 + d ^ 2)⁻¹ * DD 0 k f ![x]) := fun k x => by
    --> k : Fin 3;  x : Space
    --> ⊢ ((DD 0 k) (g k)) ![x] = (‖x - c‖ ^ 2 + d ^ 2)⁻¹ * f ![x] + (x - c).ofLp k * (-(2 * (x - c).ofLp k) / (‖x - c‖ ^ 2 + d ^ 2) ^ 2 * f ![x] + (‖x - c‖ ^ 2 + d ^ 2)⁻¹ * ((DD 0 k) f) ![x])
    have := ((hasDerivAt_id (0 : ℝ)).const_add ((x - c) k)).mul
      ((((quad_der (‖x - c‖ ^ 2) ((x - c) k)).add_const (d ^ 2)).inv (by simp; positivity)).mul (f.line1 x k))
    refine (DD1_eq this fun t => ?_).trans (by simp)
    --> t : ℝ
    --> ⊢ (g k) ![x + t • ee k] = ((fun x_1 => (x - c).ofLp k + id x_1) * ((fun x_1 => ‖x - c‖ ^ 2 + 2 * (x - c).ofLp k * x_1 + x_1 ^ 2 + d ^ 2)⁻¹ * fun t => f ![x + t • ee k])) t
    simp only [g, mk1_ap, Matrix.cons_val_zero, add_sub_right_comm x, nrm_shift]; /-> ⊢ (x - c + t • ee k).ofLp k * ((‖x - c‖ ^ 2 + 2 * (x - c).ofLp k * t + t ^ 2 + d ^ 2)⁻¹ * f ![x + t • ee k]) = … -/ simp [ee]
  have h1 := HI.sum univ fun k _ => (((hi_ip1 (DD 0 k f) (DD 0 k f)).mul 4).add (((hi_ip1 (DD 0 k (g k)) f).add (hi_ip1 (g k) (DD 0 k f))).mul 2))
  --> h1 : HI volume (fun x => ∑ i, (4 * (((DD 0 i) f) ![x] * ((DD 0 i) f) ![x]) + 2 * (((DD 0 i) (g i)) ![x] * f ![x] + (g i) ![x] * ((DD 0 i) f) ![x]))) (∑ i, (4 * ⟪(DD 0 i) f, (DD 0 i) f⟫ + 2 * (⟪(DD 0 i) (g i), f⟫ + ⟪g i, (DD 0 i) f⟫)))
  refine (HI.le (μ := volume) ⟨by simpa [sq] using ((f.sm1.mul f.sm1).tmul hW).int, rfl⟩ h1 fun x => ?_).trans (le_of_eq ?_)
  --> x : Space
  --> ⊢ … ≤ ∑ i, (4 * (((DD 0 i) f) ![x] * ((DD 0 i) f) ![x]) + 2 * (((DD 0 i) (g i)) ![x] * f ![x] + (g i) ![x] * ((DD 0 i) f) ![x]))
  · simp only [hg, Fin.sum_univ_three]; simp only [g, mk1_ap, Matrix.cons_val_zero, div_eq_mul_inv, ← inv_pow]
    have h2 : (‖x - c‖ ^ 2 + d ^ 2)⁻¹ * ((x - c) 0 ^ 2 + (x - c) 1 ^ 2 + (x - c) 2 ^ 2) ≤ 1 := by
      rw [← norm3, inv_mul_le_one₀ (by positivity)]; /-> ⊢ ‖x - c‖ ^ 2 ≤ ‖x - c‖ ^ 2 + d ^ 2 -/ nlinarith
    have h3 : 0 ≤ (‖x - c‖ ^ 2 + d ^ 2)⁻¹ * f ![x] ^ 2 := by positivity
    generalize (‖x - c‖ ^ 2 + d ^ 2)⁻¹ = w at *
    --> w : ℝ;  h2 : w * ((x - c).ofLp 0 ^ 2 + (x - c).ofLp 1 ^ 2 + (x - c).ofLp 2 ^ 2) ≤ 1
    --> h3 : 0 ≤ w * f ![x] ^ 2  ⊢ (long)
    have := fun k => sq_nonneg (2 * DD 0 k f ![x] + (x - c) k * w * f ![x])
    --> this : ∀ (k : Fin 3), 0 ≤ (2 * ((DD 0 k) f) ![x] + (x - c).ofLp k * w * f ![x]) ^ 2  ⊢ (long)
    nlinarith [this 0, this 1, this 2, mul_le_mul_of_nonneg_left h2 h3]
  --> ⊢ ∑ i, (4 * ⟪(DD 0 i) f, (DD 0 i) f⟫ + 2 * (⟪(DD 0 i) (g i), f⟫ + ⟪g i, (DD 0 i) f⟫)) = 8 * kin 0 f
  · simp only [DD, Dv_adj _ (g _), kin, nsq, Fin.sum_univ_three]; ring

def sj (j : Fin (n + 1)) : Split 1 n (n + 1) := (s0 n).trans (Equiv.swap 0 j)
lemma sj_l (j : Fin (n + 1)) (i) : sj j (.inl i) = j := Equiv.swap_apply_left 0 j
lemma sj_jn (j : Fin (n + 1)) (x v) : jn (sj j) ![x] (rgt (sj j) v) = Function.update v j x := by
  apply sext (sj j)
  --> ⊢ ∀ (i : Fin 1), jn (sj j) ![x] (rgt (sj j) v) ((sj j) (Sum.inl i)) = Function.update v j x ((sj j) (Sum.inl i))
  · intro i; rw [jn_l, sj_l]; /-> i : Fin 1  ⊢ ![x] i = Function.update v j x j -/ simp
  --> ⊢ ∀ (i : Fin n), jn (sj j) ![x] (rgt (sj j) v) ((sj j) (Sum.inr i)) = Function.update v j x ((sj j) (Sum.inr i))
  · intro i; rw [jn_r, Function.update_of_ne]; /-> i : Fin n  ⊢ rgt (sj j) v i = v ((sj j) (Sum.inr i)) -/ rfl
    --> i : Fin n  ⊢ (sj j) (Sum.inr i) ≠ j
    intro h; /-> h : (sj j) (Sum.inr i) = j  ⊢ False -/ simpa using (sj j).injective (h.trans (sj_l j 0).symm)

/-- Hardy's inequality about a centre that does not depend on particle `j`. -/
lemma hardy (j : Fin (n + 1)) (c : Cf (n + 1) → Space) (hc : Continuous c) (hj : ∀ v x, c (Function.update v j x) = c v)
    (hn : ∀ᵐ v : Cf (n + 1), v j - c v ≠ 0) (f : Sw (n + 1)) :
    ∃ a ≤ 8 * kin j f, HI volume (fun v => (‖v j - c v‖ ^ 2)⁻¹ * f v ^ 2) a := by
  let F : ℕ → Cf (n + 1) → ℝ := fun m v => (‖v j - c v‖ ^ 2 + (1 / (m + 1 : ℝ)) ^ 2)⁻¹ * f v ^ 2
  have h1 : ∀ m, Integrable (F m) := fun m => f.intsq.bdd_mul (c := ((1 / (m + 1 : ℝ)) ^ 2)⁻¹)
    (Measurable.aestronglyMeasurable (by have := hc.measurable; fun_prop)) (.of_forall fun v => by
      --> m : ℕ;  v : Cf (n + 1)  ⊢ ‖(‖v j - c v‖ ^ 2 + (1 / (↑m + 1)) ^ 2)⁻¹‖ ≤ ((1 / (↑m + 1)) ^ 2)⁻¹
      rw [Real.norm_of_nonneg (by positivity)]; /-> ⊢ (‖v j - c v‖ ^ 2 + (1 / (↑m + 1)) ^ 2)⁻¹ ≤ ((1 / (↑m + 1)) ^ 2)⁻¹ -/ exact inv_anti₀ (by positivity) (le_add_of_nonneg_left (by positivity)))
  have h2 : ∀ m, ∫ v, F m v ≤ 8 * kin j f := fun m => by
    --> m : ℕ  ⊢ ∫ (v : Cf (n + 1)), F m v ≤ 8 * kin j f
    have := (hi_kin (sj j) f 0).mul 8
    --> this : HI volume (fun x => 8 * kin 0 ((slc (sj j) x) f)) (8 * kin ((sj j) (Sum.inl 0)) f)
    rw [sj_l] at this
    --> this : HI volume (fun x => 8 * kin 0 ((slc (sj j) x) f)) (8 * kin j f)
    refine (hi_jn (sj j) (h1 m)).le this fun w => ?_
    --> w : Cf n  ⊢ ∫ (u : Cf 1), F m (jn (sj j) u w) ≤ 8 * kin 0 ((slc (sj j) w) f)
    obtain ⟨v, rfl⟩ : ∃ v, w = rgt (sj j) v := ⟨jn (sj j) 0 w, by simp⟩
    --> ⊢ ∫ (u : Cf 1), F m (jn (sj j) u (rgt (sj j) v)) ≤ 8 * kin 0 ((slc (sj j) (rgt (sj j) v)) f)
    simpa only [int1, F, slc_ap, sj_jn, hj, Function.update_self] using hardy1 (slc (sj j) (rgt (sj j) v) f) (c v) (d := 1 / (m + 1 : ℝ)) (by positivity)
  have h3 : ∀ᵐ v : Cf (n + 1), Filter.Tendsto (fun m => F m v) .atTop (nhds ((‖v j - c v‖ ^ 2)⁻¹ * f v ^ 2)) := by
    filter_upwards [hn] with v hv
    --> v : Cf (n + 1);  hv : v j - c v ≠ 0
    refine Filter.Tendsto.mul_const _ (Filter.Tendsto.inv₀ ?_ (by positivity))
    --> ⊢ Filter.Tendsto (fun m => ‖v j - c v‖ ^ 2 + (1 / (↑m + 1)) ^ 2) Filter.atTop (nhds (‖v j - c v‖ ^ 2))
    simpa using ((tendsto_one_div_add_atTop_nhds_zero_nat (𝕜 := ℝ)).pow 2).const_add (‖v j - c v‖ ^ 2)
  have hm := aestronglyMeasurable_of_tendsto_ae _ (fun m => (h1 m).1) h3
  --> hm : AEStronglyMeasurable (fun x => (‖x j - c x‖ ^ 2)⁻¹ * f x ^ 2) volume
  have h4 : ∫⁻ v, ENNReal.ofReal ((‖v j - c v‖ ^ 2)⁻¹ * f v ^ 2) ≤ ENNReal.ofReal (8 * kin j f) := by
    rw [lintegral_congr_ae (h3.mono fun v hv => (ENNReal.tendsto_ofReal hv).liminf_eq.symm)]
    --> ⊢ ∫⁻ (a : Cf (n + 1)), Filter.liminf (fun a_1 => ENNReal.ofReal (F a_1 a)) Filter.atTop ≤ ENNReal.ofReal (8 * kin j f)
    refine (lintegral_liminf_le' fun m => (h1 m).1.aemeasurable.ennreal_ofReal).trans (Filter.liminf_le_of_frequently_le' (.of_forall fun m => ?_))
    --> m : ℕ  ⊢ ∫⁻ (a : Cf (n + 1)), ENNReal.ofReal (F m a) ∂volume ≤ ENNReal.ofReal (8 * kin j f)
    rw [← ofReal_integral_eq_lintegral_ofReal (h1 m) (.of_forall fun v => by simp only [F, Pi.zero_apply]; /-> v : Cf (n + 1)  ⊢ 0 ≤ (‖v j - c v‖ ^ 2 + (1 / (↑m + 1)) ^ 2)⁻¹ * f v ^ 2 -/ positivity)]
    --> ⊢ ENNReal.ofReal (∫ (x : Cf (n + 1)), F m x ∂volume) ≤ ENNReal.ofReal (8 * kin j f)
    exact ENNReal.ofReal_le_ofReal (h2 m)
  have h0 : 0 ≤ᵐ[volume] fun v => (‖v j - c v‖ ^ 2)⁻¹ * f v ^ 2 := .of_forall fun v => by simp only [Pi.zero_apply]; /-> v : Cf (n + 1)  ⊢ 0 ≤ (‖v j - c v‖ ^ 2)⁻¹ * f v ^ 2 -/ positivity
  refine ⟨_, ?_, ⟨hm, (hasFiniteIntegral_iff_ofReal h0).2 (h4.trans_lt ENNReal.ofReal_lt_top)⟩, rfl⟩
  --> ⊢ ∫ (x : Cf (n + 1)), (fun v => (‖v j - c v‖ ^ 2)⁻¹ * f v ^ 2) x ≤ 8 * kin j f
  rw [integral_eq_lintegral_of_nonneg_ae h0 hm]
  --> ⊢ (∫⁻ (a : Cf (n + 1)), ENNReal.ofReal ((‖a j - c a‖ ^ 2)⁻¹ * f a ^ 2)).toReal ≤ 8 * kin j f
  exact ENNReal.toReal_le_of_le_ofReal (by have := kin_nn j f; positivity) h4
lemma ae_nuc (j : Fin n) (c : Space) : ∀ᵐ v : Cf n, v j - c ≠ 0 := by
  simpa [sub_ne_zero] using! Measure.ae_eval_ne (fun _ : Fin n => (volume : Measure Space)) j c
lemma ae_ee {i j : Fin n} (h : i ≠ j) : ∀ᵐ v : Cf n, v i - v j ≠ 0 := …  -- left out, as it's proved elsewhere
/-- `d` is a relative position to which Hardy's inequality in particle `j` applies. -/
def Har (j : Fin n) (d : Cf n → Space) : Prop := Continuous d ∧ (∀ᵐ v, d v ≠ 0) ∧ ∀ f : Sw n, ∃ a ≤ 8 * kin j f, HI volume (fun v => (‖d v‖ ^ 2)⁻¹ * f v ^ 2) a
lemma har_nuc (j : Fin (n + 1)) (c : Space) : Har j fun v => v j - c :=
  ⟨by fun_prop, ae_nuc j c, hardy j (fun _ => c) continuous_const (fun _ _ => rfl) (ae_nuc j c)⟩
lemma har_ee {i j : Fin (n + 1)} (h : i ≠ j) : Har i fun v => v i - v j :=
  ⟨by fun_prop, ae_ee h, hardy i (fun v => v j) (by fun_prop) (fun _ _ => by simp [h.symm]) (ae_ee h)⟩
end U
end

noncomputable section
open MeasureTheory Finset
namespace U
variable {n : ℕ}

/-! The heat flow and weak norms. -/
def p32 (x : ℝ) : ℝ := x * Real.sqrt x
lemma p32_pos {x : ℝ} (h : 0 < x) : 0 < p32 x := by unfold p32; positivity
lemma p32_mul {x : ℝ} (h : 0 ≤ x) (y) : p32 (x * y) = p32 x * p32 y := by unfold p32; rw [Real.sqrt_mul h]; ring
lemma p32_div {x : ℝ} (h : 0 ≤ x) (y) : p32 (x / y) = p32 x / p32 y := by unfold p32; rw [Real.sqrt_div h]; ring
lemma p32_eq {x : ℝ} (h : 0 < x) : x ^ (3 / 2 : ℝ) = p32 x := by
  rw [p32, Real.sqrt_eq_rpow, ← Real.rpow_one_add' h.le] <;> norm_num
lemma int_gauss {a : ℝ} (h : 0 < a) (c : Space) : ∫ x : Space, Real.exp (-(a * ‖x + c‖ ^ 2)) = p32 (Real.pi / a) := by
  rw [integral_add_right_eq_self (fun x : Space => Real.exp (-(a * ‖x‖ ^ 2))), ← p32_eq (by positivity)]
  --> ⊢ ∫ (x : Space), Real.exp (-(a * ‖x‖ ^ 2)) ∂volume = (Real.pi / a) ^ (3 / 2)
  simpa using GaussianFourier.integral_rexp_neg_mul_sq_norm (V := Space) h
def GG (y : Space) : ℝ := (p32 Real.pi)⁻¹ * Real.exp (-‖y‖ ^ 2)
lemma sm_heat (j : Fin n) (t : ℝ) (f : Sw n) : Sm fun p : Cf n × Space => GG p.2 * f (p.1 + Pi.single j (√t • p.2)) := by
  have : Sm GG := by simpa using! (sm_gauss one_pos 0).smul (p32 Real.pi)⁻¹
  refine this.prd f.sm (ContinuousLinearMap.snd ℝ (Cf n) Space)
    (ContinuousLinearMap.fst ℝ (Cf n) Space + ContinuousLinearMap.single ℝ (fun _ => Space) j ∘L (√t • ContinuousLinearMap.snd ℝ (Cf n) Space)) ?_
  --> ⊢ ∀ (x : Cf n × Space), (ContinuousLinearMap.snd ℝ (Cf n) Space) x = 0 → (ContinuousLinearMap.fst ℝ (Cf n) Space + ContinuousLinearMap.single ℝ (fun x => Space) j ∘SL (√t • ContinuousLinearMap.snd ℝ (Cf n) Space)) x = 0 → x = 0
  rintro ⟨v, y⟩ (rfl : y = 0) h; /-> v : Cf n;  h : (ContinuousLinearMap.fst ℝ (Cf n) Space + ContinuousLinearMap.single ℝ (fun x => Space) j ∘SL (√t • ContinuousLinearMap.snd ℝ (Cf n) Space)) (v, 0) = 0  ⊢ (v, 0) = 0 -/ simpa using h
def heat (j : Fin n) (t : ℝ) (f : Sw n) : Sw n := ⟨_, (Sm.marg (μ := volume) (sm_heat j t f)).1⟩
lemma heat_ap (j : Fin n) (t f v) : heat j t f v = ∫ y, GG y * f (v + Pi.single j (√t • y)) := rfl

abbrev Fr (n : ℕ) := PiLp 2 fun _ : Fin n => Space
def Sw.sch (f : Sw n) : SchwartzMap (Fr n) ℂ := SchwartzMap.postcompCLM (𝕜 := ℝ) Complex.ofRealCLM
  (SchwartzMap.compCLMOfContinuousLinearEquiv ℝ (PiLp.continuousLinearEquiv 2 ℝ fun _ : Fin n => Space) f.sm.choose)
@[simp] lemma sch_ap (f : Sw n) (x) : f.sch x = (f (WithLp.ofLp x) : ℂ) := by
  simp [Sw.sch, f.sm.choose_spec]; /-> ⊢ f ((PiLp.continuousLinearEquiv 2 ℝ fun x => Space) x) = f x.ofLp -/ rfl
open FourierTransform in
def FT : Sw n →ₗ[ℝ] SchwartzMap (Fr n) ℂ where
  toFun f := SchwartzMap.fourierTransformCLM ℝ f.sch
  map_add' f g := by rw [← map_add]; congr 1; ext; /-> x✝ : Fr n  ⊢ (f + g).sch x✝ = (f.sch + g.sch) x✝ -/ simp
  map_smul' c f := by rw [← map_smul]; congr 1; ext; /-> x✝ : Fr n  ⊢ (c • f).sch x✝ = ((RingHom.id ℝ) c • f.sch) x✝ -/ simp
lemma fr_vol (n : ℕ) : ∃ c : ℝ, 0 < c ∧ ∀ (F : Type) [NormedAddCommGroup F] [NormedSpace ℝ F] (g : Cf n → F), ∫ x : Fr n, g (WithLp.ofLp x) = c • ∫ v, g v := by
  let e := PiLp.continuousLinearEquiv 2 ℝ fun _ : Fin n => Space
  have : (Measure.map e volume).IsAddHaarMeasure := e.isAddHaarMeasure_map _
  refine ⟨(Measure.map e volume).addHaarScalarFactor volume, Measure.addHaarScalarFactor_pos_of_isAddHaarMeasure _ _, fun F _ _ g => ?_⟩
  --> F : Type;  x✝¹ : NormedAddCommGroup F;  x✝ : NormedSpace ℝ F;  g : Cf n → F
  --> ⊢ ∫ (x : Fr n), g x.ofLp = ↑((Measure.map (⇑e) volume).addHaarScalarFactor volume) • ∫ (v : Cf n), g v
  rw [← NNReal.smul_def, ← integral_smul_nnreal_measure, ← Measure.isAddLeftInvariant_eq_smul (Measure.map e volume) volume]
  --> ⊢ ∫ (x : Fr n), g x.ofLp = ∫ (x : Cf n), g x ∂Measure.map (⇑e) volume
  exact (e.toHomeomorph.measurableEmbedding.integral_map g).symm
def symb (j : Fin n) (ξ : Fr n) : ℝ := 2 * Real.pi ^ 2 * ‖ξ j‖ ^ 2
lemma ip_single (j : Fin n) (y : Space) (ξ : Fr n) : ⟪ξ, WithLp.toLp 2 (Pi.single j y)⟫ = ⟪ξ j, y⟫ := by
  rw [PiLp.inner_apply, sum_eq_single j] <;> simp +contextual
lemma FT_DD (j : Fin n) (k f ξ) : FT (DD j k f) ξ = 2 * Real.pi * Complex.I * ξ j k * FT f ξ := by
  have : (DD j k f).sch = LineDeriv.lineDerivOp (WithLp.toLp 2 (Pi.single j (ee k)) : Fr n) f.sch := by
    ext x
    --> x : Fr n  ⊢ ((DD j k) f).sch x = (LineDeriv.lineDerivOp (WithLp.toLp 2 (Pi.single j (ee k))) f.sch) x
    rw [SchwartzMap.lineDerivOp_apply, sch_ap]
    --> ⊢ ↑(((DD j k) f) x.ofLp) = lineDeriv ℝ (⇑f.sch) x (WithLp.toLp 2 (Pi.single j (ee k)))
    refine (HasLineDerivAt.lineDeriv ?_).symm
    --> ⊢ HasLineDerivAt ℝ (⇑f.sch) (↑(((DD j k) f) x.ofLp)) x (WithLp.toLp 2 (Pi.single j (ee k)))
    simpa only [HasLineDerivAt, sch_ap] using! (f.line (WithLp.ofLp x) (Pi.single j (ee k))).ofReal_comp
  simp only [FT, LinearMap.coe_mk, AddHom.coe_mk, SchwartzMap.fourierTransformCLM_apply, this, SchwartzMap.fourier_lineDerivOp_eq, _root_.smul_apply]
  --> ⊢ (2 * ↑Real.pi * Complex.I) • ((SchwartzMap.smulLeftCLM ℂ fun x => ⟪x, WithLp.toLp 2 (Pi.single j (ee k))⟫) (FourierTransform.fourier f.sch)) ξ = … * (FourierTransform.fourier f.sch) ξ
  rw [SchwartzMap.smulLeftCLM_apply_apply (by fun_prop), ip_single]
  --> ⊢ (2 * ↑Real.pi * Complex.I) • ⟪ξ.ofLp j, ee k⟫ • (FourierTransform.fourier f.sch) ξ = …
  simp [ee, EuclideanSpace.inner_single_right, mul_assoc]
lemma FT_TT (j : Fin n) (f ξ) : FT (TT j f) ξ = symb j ξ • FT f ξ := by
  simp only [TT_def, Fin.sum_univ_three, map_smul, map_add, _root_.smul_apply, _root_.add_apply, FT_DD, symb, norm3, Complex.real_smul]
  push_cast; ring_nf; simp only [Complex.I_sq]; /-> ⊢ -(↑Real.pi ^ 2 * -1 * ↑((ξ.ofLp j).ofLp 0) ^ 2 * (FT f) ξ * 2) - ↑Real.pi ^ 2 * -1 * (FT f) ξ * ↑((ξ.ofLp j).ofLp 1) ^ 2 * 2 - ↑Real.pi ^ 2 * -1 * (FT f) ξ * ↑((ξ.ofLp j).ofLp 2) ^ 2 * 2 = ↑Real.pi ^ 2 * ↑((ξ.ofLp j).ofLp 0) ^ 2 * (FT f) ξ * 2 + ↑Real.pi ^ 2 * (FT f) ξ * ↑((ξ.ofLp j).ofLp 1) ^ 2 * 2 + ↑Real.pi ^ 2 * (FT f) ξ * ↑((ξ.ofLp j).ofLp 2) ^ 2 * 2 -/ ring
lemma FT_heat (j : Fin n) {t : ℝ} (ht : 0 ≤ t) (f ξ) : FT (heat j t f) ξ = Real.exp (-(t / 2 * symb j ξ)) • FT f ξ := by
  obtain ⟨c, -, hc⟩ := fr_vol n
  --> c : ℝ
  --> hc : ∀ (F : Type) [inst : NormedAddCommGroup F] [inst_1 : NormedSpace ℝ F] (g : Cf n → F), ∫ (x : Fr n), g x.ofLp = c • ∫ (v : Cf n), g v
  let χ : Cf n → ℂ := fun v => Complex.exp ((-2 * Real.pi * ⟪ξ, WithLp.toLp 2 v⟫ : ℝ) * Complex.I)
  have h1 : ∀ f : Sw n, FT f ξ = c • ∫ v, χ v * f v := fun f => by
    --> ⊢ (FT f) ξ = c • ∫ (v : Cf n), χ v * ↑(f v)
    rw [← hc]
    --> ⊢ (FT f) ξ = ∫ (x : Fr n), χ x.ofLp * ↑(f x.ofLp)
    simp only [FT, LinearMap.coe_mk, AddHom.coe_mk, SchwartzMap.fourierTransformCLM_apply, SchwartzMap.fourier_coe, Real.fourier_eq', sch_ap, χ, real_inner_comm ξ]; /-> ⊢ ∫ (v : Fr n), Complex.exp (↑(-2 * Real.pi * ⟪ξ, v⟫) * Complex.I) • ↑(f v.ofLp) = ∫ (x : Fr n), Complex.exp (↑(-2 * Real.pi * ⟪ξ, WithLp.toLp 2 x.ofLp⟫) * Complex.I) * ↑(f x.ofLp) -/ rfl
  rw [h1, h1, smul_comm]; congr 1
  --> ⊢ ∫ (v : Cf n), χ v * ↑((heat j t f) v) = Real.exp (-(t / 2 * symb j ξ)) • ∫ (v : Cf n), χ v * ↑(f v)
  simp only [heat_ap, ← integral_complex_ofReal, ← integral_const_mul]
  --> ⊢ ∫ (v : Cf n) (a : Space), χ v * ↑(GG a * f (v + Pi.single j (√t • a))) = …
  rw [integral_integral_swap]
  --> ⊢ ∫ (y : Space) (x : Cf n), χ x * ↑(GG y * f (x + Pi.single j (√t • y))) = …
  · have h2 : ∀ y, ∫ v, χ v * ((GG y * f (v + Pi.single j (√t • y)) : ℝ) : ℂ) =
        ((p32 Real.pi)⁻¹ : ℝ) * Complex.exp (-1 * ‖y‖ ^ 2 + (2 * Real.pi * √t * Complex.I) * ⟪ξ j, y⟫) * ∫ v, χ v * f v := fun y => by
      --> y : Space
      --> ⊢ ∫ (v : Cf n), χ v * ↑(GG y * f (v + Pi.single j (√t • y))) = ↑(p32 Real.pi)⁻¹ * Complex.exp (-1 * ↑‖y‖ ^ 2 + 2 * ↑Real.pi * ↑√t * Complex.I * ↑⟪ξ.ofLp j, y⟫) * ∫ (v : Cf n), χ v * ↑(f v)
      rw [← integral_add_right_eq_self (fun v => χ v * f v) (Pi.single j (√t • y)), ← integral_const_mul]
      --> ⊢ … = ∫ (a : Cf n), … * (χ (a + Pi.single j (√t • y)) * ↑(f (a + Pi.single j (√t • y)))) ∂volume
      congr 1; ext v
      --> v : Cf n  ⊢ … = … * (χ (v + Pi.single j (√t • y)) * ↑(f (v + Pi.single j (√t • y))))
      simp only [χ, GG, WithLp.toLp_add, inner_add_right, ip_single, real_inner_smul_right]
      --> ⊢ Complex.exp (↑(-2 * Real.pi * ⟪ξ, WithLp.toLp 2 v⟫) * Complex.I) * ↑((p32 Real.pi)⁻¹ * Real.exp (-‖y‖ ^ 2) * f (v + Pi.single j (√t • y))) = … * (Complex.exp (↑(-2 * Real.pi * (⟪ξ, WithLp.toLp 2 v⟫ + √t * ⟪ξ.ofLp j, y⟫)) * Complex.I) * ↑(f (v + Pi.single j (√t • y))))
      push_cast
      --> ⊢ Complex.exp (-2 * ↑Real.pi * ↑⟪ξ, WithLp.toLp 2 v⟫ * Complex.I) * ((↑(p32 Real.pi))⁻¹ * Complex.exp (-↑‖y‖ ^ 2) * ↑(f (v + Pi.single j (√t • y)))) = (↑(p32 Real.pi))⁻¹ * … * (Complex.exp (-2 * ↑Real.pi * (↑⟪ξ, WithLp.toLp 2 v⟫ + ↑√t * ↑⟪ξ.ofLp j, y⟫) * Complex.I) * ↑(f (v + Pi.single j (√t • y))))
      have : ∀ a b c d p q : ℂ, a + b = c + d → Complex.exp a * (p * Complex.exp b * q) = p * Complex.exp c * (Complex.exp d * q) := fun a b c d p q h => by
        --> hc : ∀ (F : Type) [inst : NormedAddCommGroup F] [inst_1 : NormedSpace ℝ F] (g : Cf n → F), ∫ (x : Fr n), g x.ofLp = c✝ • ∫ (v : Cf n), g v
        --> h1 : ∀ (f : Sw n), (FT f) ξ = c✝ • ∫ (v : Cf n), χ v * ↑(f v);  a b c d p q : ℂ;  h : a + b = c + d
        --> ⊢ Complex.exp a * (p * Complex.exp b * q) = p * Complex.exp c * (Complex.exp d * q)
        have := congrArg Complex.exp h; simp only [Complex.exp_add] at this; /-> this : Complex.exp a * Complex.exp b = Complex.exp c * Complex.exp d -/ linear_combination p * q * this
      apply this; /-> ⊢ … * Complex.I + -↑‖y‖ ^ 2 = -1 * ↑‖y‖ ^ 2 + … + … * Complex.I -/ ring
    simp only [h2]
    --> ⊢ ∫ (y : Space), ↑(p32 Real.pi)⁻¹ * Complex.exp (-1 * ↑‖y‖ ^ 2 + 2 * ↑Real.pi * ↑√t * Complex.I * ↑⟪ξ.ofLp j, y⟫) * ∫ (v : Cf n), χ v * ↑(f v) = …
    rw [integral_mul_const, integral_const_mul, GaussianFourier.integral_cexp_neg_mul_sq_norm_add (by simp), Complex.real_smul]
    --> ⊢ ↑(p32 Real.pi)⁻¹ * ((↑Real.pi / 1) ^ (↑(Module.finrank ℝ Space) / 2) * Complex.exp ((2 * ↑Real.pi * ↑√t * Complex.I) ^ 2 * ↑‖ξ.ofLp j‖ ^ 2 / (4 * 1))) * ∫ (v : Cf n), χ v * ↑(f v) = ↑(Real.exp (-(t / 2 * symb j ξ))) * ∫ (v : Cf n), χ v * ↑(f v)
    congr 1
    --> ⊢ … = ↑(Real.exp (-(t / 2 * symb j ξ)))
    have h3 : ((Real.pi : ℂ) / 1) ^ (Module.finrank ℝ Space / 2 : ℂ) = (p32 Real.pi : ℝ) := by
      rw [← p32_eq Real.pi_pos, Complex.ofReal_cpow Real.pi_pos.le]; /-> ⊢ (↑Real.pi / 1) ^ (↑(Module.finrank ℝ Space) / 2) = ↑Real.pi ^ ↑(3 / 2) -/ simp
    rw [h3, ← mul_assoc, ← Complex.ofReal_mul, inv_mul_cancel₀ (p32_pos Real.pi_pos).ne', Complex.ofReal_one, one_mul, Complex.ofReal_exp]
    --> ⊢ … = Complex.exp ↑(-(t / 2 * symb j ξ))
    congr 1
    --> ⊢ (2 * ↑Real.pi * ↑√t * Complex.I) ^ 2 * ↑‖ξ.ofLp j‖ ^ 2 / (4 * 1) = ↑(-(t / 2 * symb j ξ))
    rw [mul_pow, mul_pow, Complex.I_sq, ← Complex.ofReal_pow, Real.sq_sqrt ht, symb]; push_cast; /-> ⊢ (2 * ↑Real.pi) ^ 2 * ↑t * -1 * ↑‖ξ.ofLp j‖ ^ 2 / (4 * 1) = -(↑t / 2 * (2 * ↑Real.pi ^ 2 * ↑‖ξ.ofLp j‖ ^ 2)) -/ ring
  --> ⊢ Integrable (Function.uncurry fun v a => χ v * ↑(GG a * f (v + Pi.single j (√t • a)))) (volume.prod volume)
  · refine Integrable.bdd_mul (c := 1) (Integrable.ofReal (haveI := Measure.prod.instIsAddHaarMeasure (volume : Measure (Cf n)) (volume : Measure Space); (sm_heat j t f).int)) (Continuous.aestronglyMeasurable (by simp only [χ]; fun_prop)) (.of_forall fun p => ?_)
    --> p : Cf n × Space  ⊢ ‖χ p.1‖ ≤ 1
    exact (Complex.norm_exp_ofReal_mul_I _).le
lemma planch (n : ℕ) : ∃ c : ℝ, 0 < c ∧ ∀ f g : Sw n, HI volume (fun ξ => ⟪FT f ξ, FT g ξ⟫) (c * ⟪f, g⟫) := by
  obtain ⟨c, c0, hc⟩ := fr_vol n
  --> c : ℝ;  c0 : 0 < c
  --> hc : ∀ (F : Type) [inst : NormedAddCommGroup F] [inst_1 : NormedSpace ℝ F] (g : Cf n → F), ∫ (x : Fr n), g x.ofLp = c • ∫ (v : Cf n), g v
  have h : ∀ f : Sw n, HI volume (fun ξ => ‖FT f ξ‖ ^ 2) (c * ‖f‖ ^ 2) := fun f => ⟨((FT f).memLp 2).integrable_norm_pow two_ne_zero, by
    --> f : Sw n  ⊢ ∫ (x : Fr n), (fun ξ => ‖(FT f) ξ‖ ^ 2) x = c * ‖f‖ ^ 2
    refine (SchwartzMap.integral_norm_sq_fourier f.sch).trans ?_
    --> ⊢ ∫ (x : Fr n), ‖f.sch x‖ ^ 2 = c * ‖f‖ ^ 2
    simpa [nsq_def] using hc ℝ fun v => f v ^ 2⟩
  refine ⟨c, c0, fun f g => ((((h (f + g)).sub (h f)).sub (h g)).mul (1 / 2)).congr (fun ξ => ?_) ?_⟩
  --> f g : Sw n;  ξ : Fr n
  --> ⊢ 1 / 2 * (‖(FT (f + g)) ξ‖ ^ 2 - ‖(FT f) ξ‖ ^ 2 - ‖(FT g) ξ‖ ^ 2) = ⟪(FT f) ξ, (FT g) ξ⟫
  · simp only [map_add, _root_.add_apply, norm_add_sq_real]; /-> ⊢ 1 / 2 * (‖(FT f) ξ‖ ^ 2 + 2 * ⟪(FT f) ξ, (FT g) ξ⟫ + ‖(FT g) ξ‖ ^ 2 - ‖(FT f) ξ‖ ^ 2 - ‖(FT g) ξ‖ ^ 2) = ⟪(FT f) ξ, (FT g) ξ⟫ -/ ring
  --> f g : Sw n  ⊢ 1 / 2 * (c * ‖f + g‖ ^ 2 - c * ‖f‖ ^ 2 - c * ‖g‖ ^ 2) = c * ⟪f, g⟫
  · rw [norm_add_sq_real]; /-> ⊢ 1 / 2 * (c * (‖f‖ ^ 2 + 2 * ⟪f, g⟫ + ‖g‖ ^ 2) - c * ‖f‖ ^ 2 - c * ‖g‖ ^ 2) = c * ⟪f, g⟫ -/ ring
lemma FT_ext {f g : Sw n} (h : ∀ ξ, FT f ξ = FT g ξ) : f = g := by
  obtain ⟨c, c0, hc⟩ := planch n
  --> c : ℝ;  c0 : 0 < c;  hc : ∀ (f g : Sw n), HI volume (fun ξ => ⟪(FT f) ξ, (FT g) ξ⟫) (c * ⟪f, g⟫)
  exact ext_inner_right ℝ fun e => mul_left_cancel₀ c0.ne' ((hc f e).eq (hc g e) fun ξ => by rw [h])
lemma heat_comm (i j : Fin n) {t} (ht : 0 ≤ t) (f) : heat i t (heat j t f) = heat j t (heat i t f) :=
  FT_ext fun ξ => by simp only [FT_heat _ ht]; /-> ⊢ Real.exp (-(t / 2 * symb i ξ)) • Real.exp (-(t / 2 * symb j ξ)) • (FT f) ξ = Real.exp (-(t / 2 * symb j ξ)) • Real.exp (-(t / 2 * symb i ξ)) • (FT f) ξ -/ rw [smul_comm]
lemma pm_heat (σ : Equiv.Perm (Fin n)) (j t f) : pm σ (heat j t f) = heat (σ j) t (pm σ f) := by
  ext v; simp only [pm_ap, heat_ap]; congr 1; ext y; congr 2; ext1 i; /-> v : Cf n;  y : Space;  i : Fin n  ⊢ (v ∘ ⇑σ + Pi.single j (√t • y)) i = ((v + Pi.single (σ j) (√t • y)) ∘ ⇑σ) i -/ simp [Pi.single_apply]

/-- The heat flow in the first `m` particles. -/
def heats (t : ℝ) (f : Sw n) : ℕ → Sw n
  | 0 => f
  | m + 1 => if h : m < n then heat ⟨m, h⟩ t (heats t f m) else heats t f m
def ms (m : ℕ) (g : Fin n → ℝ) : ℝ := ∑ j : Fin n, (if j.val < m then 1 else 0) * g j
lemma ms_nn {m} {g : Fin n → ℝ} (h : ∀ j, 0 ≤ g j) : 0 ≤ ms m g := sum_nonneg fun j _ => mul_nonneg (by positivity) (h j)
lemma FT_heats {t} (ht : 0 ≤ t) (f : Sw n) (m ξ) : FT (heats t f m) ξ = Real.exp (-(t / 2 * ms m (symb · ξ))) • FT f ξ := by
  induction m with
  --> ⊢ (FT (heats t f 0)) ξ = Real.exp (-(t / 2 * ms 0 fun x => symb x ξ)) • (FT f) ξ
  | zero => simp [heats, ms]
  | succ m ih =>
    --> ih : (FT (heats t f m)) ξ = Real.exp (-(t / 2 * ms m fun x => symb x ξ)) • (FT f) ξ
    --> ⊢ (FT (heats t f (m + 1))) ξ = Real.exp (-(t / 2 * ms (m + 1) fun x => symb x ξ)) • (FT f) ξ
    rw [heats]; split_ifs with h
    --> h : m < n
    --> ⊢ (FT (heat ⟨m, h⟩ t (heats t f m))) ξ = Real.exp (-(t / 2 * ms (m + 1) fun x => symb x ξ)) • (FT f) ξ
    · have : ms (m + 1) (symb · ξ) = symb ⟨m, h⟩ ξ + ms m (symb · ξ) := by
        rw [← Fintype.sum_ite_eq' (⟨m, h⟩ : Fin n) (symb · ξ), ms, ms, ← sum_add_distrib]
        --> ⊢ ∑ j, (if ↑j < m + 1 then 1 else 0) * symb j ξ = ∑ x, ((if x = ⟨m, h⟩ then symb x ξ else 0) + (if ↑x < m then 1 else 0) * symb x ξ)
        refine sum_congr rfl fun j _ => ?_
        --> j : Fin n;  x✝ : j ∈ univ
        --> ⊢ … = (if j = ⟨m, h⟩ then symb j ξ else 0) + (if ↑j < m then 1 else 0) * symb j ξ
        simp only [Fin.ext_iff]; /-> ⊢ … = (if ↑j = m then symb j ξ else 0) + … -/ split_ifs <;> first | omega | simp
      rw [FT_heat _ ht, ih, smul_smul, ← Real.exp_add, this]; congr 2; /-> ⊢ -(t / 2 * symb ⟨m, h⟩ ξ) + -(t / 2 * ms m fun x => symb x ξ) = -(t / 2 * (symb ⟨m, h⟩ ξ + ms m fun x => symb x ξ)) -/ ring
    --> h : ¬m < n  ⊢ (FT (heats t f m)) ξ = Real.exp (-(t / 2 * ms (m + 1) fun x => symb x ξ)) • (FT f) ξ
    · rw [ih]; congr 4; /-> ⊢ (ms m fun x => symb x ξ) = ms (m + 1) fun x => symb x ξ -/ exact sum_congr rfl fun j _ => by rw [if_pos (by omega), if_pos (by omega)]
/-- A combination of heat flows. -/
def RR (m nt : ℕ) (ta w : ℕ → ℝ) (f : Sw n) : Sw n := ∑ t ∈ range nt, w t • heats (ta t) f m
def Maj (nt : ℕ) (ta w : ℕ → ℝ) (κ : ℝ) (m : ℕ) : Prop := 0 < κ ∧ (∀ t < nt, 0 ≤ ta t) ∧
  ∀ s : ℝ, 0 ≤ s → (m = 0 → s = 0) → 1 ≤ (s + κ) * ∑ t ∈ range nt, w t * Real.exp (-(ta t / 2 * s))
def en (m : ℕ) (κ : ℝ) (f : Sw n) : ℝ := ms m (kin · f) + κ * ‖f‖ ^ 2
def nm (m : ℕ) (κ : ℝ) (f : Sw n) : ℝ := √(en m κ f)
def Wk (m : ℕ) (κ : ℝ) (X : Sw n) (ε : ℝ) : Prop := 0 ≤ ε ∧ ∀ e, ⟪X, e⟫ ≤ ε * nm m κ e
lemma en_nn (m) {κ} (h : 0 ≤ κ) (f : Sw n) : 0 ≤ en m κ f := add_nonneg (ms_nn fun _ => kin_nn _ _) (by positivity)
lemma nm_nn (m κ) (f : Sw n) : 0 ≤ nm m κ f := Real.sqrt_nonneg _
lemma nm_sq (m) {κ} (h : 0 ≤ κ) (f : Sw n) : nm m κ f ^ 2 = en m κ f := Real.sq_sqrt (en_nn m h f)
lemma cs_of {a b c : ℝ} (h : ∀ t : ℝ, 2 * t * b ≤ t ^ 2 * a + c) : b ≤ √a * √c := by
  have c0 : 0 ≤ c := by simpa using h 0
  have := discrim_le_zero (a := a) (b := -2 * b) (c := c) fun t => by nlinarith [h t]
  --> this : discrim a (-2 * b) c ≤ 0
  rw [← Real.sqrt_mul' _ c0]; apply Real.le_sqrt_of_sq_le; unfold discrim at this; /-> this : (-2 * b) ^ 2 - 4 * a * c ≤ 0  ⊢ b ^ 2 ≤ a * c -/ nlinarith
section maj
variable {m nt : ℕ} {ta w : ℕ → ℝ} {κ : ℝ} (h : Maj nt ta w κ m)
include h
lemma FT_RR (f : Sw n) (ξ) : FT (RR m nt ta w f) ξ = (∑ t ∈ range nt, w t * Real.exp (-(ta t / 2 * ms m (symb · ξ)))) • FT f ξ := by
  simp only [RR, map_sum, _root_.sum_apply, sum_smul]
  --> ⊢ ∑ i ∈ range nt, (FT (w i • heats (ta i) f m)) ξ = ∑ i ∈ range nt, (w i * Real.exp (-(ta i / 2 * ms m fun x => symb x ξ))) • (FT f) ξ
  exact sum_congr rfl fun t ht => by rw [map_smul, _root_.smul_apply, FT_heats (h.2.1 t (mem_range.1 ht)), smul_smul]
lemma RR_adj (f g : Sw n) : ⟪f, RR m nt ta w g⟫ = ⟪g, RR m nt ta w f⟫ := by
  obtain ⟨c, c0, hc⟩ := planch n
  --> c : ℝ;  c0 : 0 < c;  hc : ∀ (f g : Sw n), HI volume (fun ξ => ⟪(FT f) ξ, (FT g) ξ⟫) (c * ⟪f, g⟫)
  exact mul_left_cancel₀ c0.ne' ((hc _ _).eq (hc _ _) fun ξ => by simp only [FT_RR h, real_inner_smul_right, real_inner_comm])
lemma RR_wk (f : Sw n) : Wk m κ f √⟪f, RR m nt ta w f⟫ := by
  obtain ⟨c, c0, hc⟩ := planch n
  --> c : ℝ;  c0 : 0 < c;  hc : ∀ (f g : Sw n), HI volume (fun ξ => ⟪(FT f) ξ, (FT g) ξ⟫) (c * ⟪f, g⟫)
  refine ⟨Real.sqrt_nonneg _, fun e => cs_of fun t => le_of_mul_le_mul_left ?_ c0⟩
  --> e : Sw n;  t : ℝ  ⊢ c * (2 * t * ⟪f, e⟫) ≤ c * (t ^ 2 * ⟪f, RR m nt ta w f⟫ + en m κ e)
  have := ((hc f e).mul (2 * t)).le (((hc f (RR m nt ta w f)).mul (t ^ 2)).add
    ((HI.sum univ fun j _ => (hc (TT j e) e).mul (if j.val < m then 1 else 0)).add ((hc e e).mul κ))) fun ξ => by
    --> ξ : Fr n
    --> ⊢ 2 * t * ⟪(FT f) ξ, (FT e) ξ⟫ ≤ t ^ 2 * ⟪(FT f) ξ, (FT (RR m nt ta w f)) ξ⟫ + (∑ i, (if ↑i < m then 1 else 0) * ⟪(FT ((TT i) e)) ξ, (FT e) ξ⟫ + κ * ⟪(FT e) ξ, (FT e) ξ⟫)
    simp only [FT_RR h, FT_TT, real_inner_smul_right, real_inner_smul_left, ← mul_assoc _ (symb _ _), ← sum_mul]
    --> ⊢ 2 * t * ⟪(FT f) ξ, (FT e) ξ⟫ ≤ t ^ 2 * ((∑ t ∈ range nt, w t * Real.exp (-(ta t / 2 * ms m fun x => symb x ξ))) * ⟪(FT f) ξ, (FT f) ξ⟫) + ((∑ i, (if ↑i < m then 1 else 0) * symb i ξ) * ⟪(FT e) ξ, (FT e) ξ⟫ + κ * ⟪(FT e) ξ, (FT e) ξ⟫)
    have s0 : 0 ≤ ms m (symb · ξ) := ms_nn fun j => by unfold symb; /-> j : Fin n  ⊢ 0 ≤ 2 * Real.pi ^ 2 * ‖ξ.ofLp j‖ ^ 2 -/ positivity
    have h1 := h.2.2 _ s0 (by rintro rfl; /-> h : Maj nt ta w κ 0;  s0 : 0 ≤ ms 0 fun x => symb x ξ  ⊢ (ms 0 fun x => symb x ξ) = 0 -/ simp [ms])
    --> h1 : 1 ≤ ((ms m fun x => symb x ξ) + κ) * ∑ t ∈ range nt, w t * Real.exp (-(ta t / 2 * ms m fun x => symb x ξ))
    change _ ≤ _ + (ms m (symb · ξ) * _ + _)
    --> ⊢ 2 * t * ⟪(FT f) ξ, (FT e) ξ⟫ ≤ … + ((ms m fun x => symb x ξ) * ⟪(FT e) ξ, (FT e) ξ⟫ + κ * ⟪(FT e) ξ, (FT e) ξ⟫)
    generalize ms m (symb · ξ) = s at *
    --> s : ℝ;  s0 : 0 ≤ s;  h1 : 1 ≤ (s + κ) * ∑ t ∈ range nt, w t * Real.exp (-(ta t / 2 * s))
    --> ⊢ 2 * t * ⟪(FT f) ξ, (FT e) ξ⟫ ≤ t ^ 2 * ((∑ t ∈ range nt, w t * Real.exp (-(ta t / 2 * s))) * ⟪(FT f) ξ, (FT f) ξ⟫) + (s * ⟪(FT e) ξ, (FT e) ξ⟫ + κ * ⟪(FT e) ξ, (FT e) ξ⟫)
    have h2 := real_inner_self_nonneg (x := t • FT f ξ - (s + κ) • FT e ξ)
    --> h2 : 0 ≤ ⟪t • (FT f) ξ - (s + κ) • (FT e) ξ, t • (FT f) ξ - (s + κ) • (FT e) ξ⟫
    simp only [inner_sub_left, inner_sub_right, real_inner_smul_right, real_inner_smul_left, real_inner_comm (FT f ξ)] at h2
    --> h2 : 0 ≤ t * (t * ⟪(FT f) ξ, (FT f) ξ⟫) - t * ((s + κ) * ⟪(FT f) ξ, (FT e) ξ⟫) - ((s + κ) * (t * ⟪(FT f) ξ, (FT e) ξ⟫) - (s + κ) * ((s + κ) * ⟪(FT e) ξ, (FT e) ξ⟫))
    refine le_of_mul_le_mul_left ?_ (show 0 < s + κ by linarith [h.1])
    --> ⊢ (s + κ) * (2 * t * ⟪(FT f) ξ, (FT e) ξ⟫) ≤ (s + κ) * (… + …)
    nlinarith [mul_le_mul_of_nonneg_left h1 (mul_nonneg (sq_nonneg t) (real_inner_self_nonneg (x := FT f ξ)))]
  --> this : 2 * t * (c * ⟪f, e⟫) ≤ t ^ 2 * (c * ⟪f, RR m nt ta w f⟫) + (∑ i, (if ↑i < m then 1 else 0) * (c * ⟪(TT i) e, e⟫) + κ * (c * ⟪e, e⟫))
  simp only [mul_left_comm _ c, ← mul_sum] at this
  --> this : c * (2 * t * ⟪f, e⟫) ≤ c * (t ^ 2 * ⟪f, RR m nt ta w f⟫) + (c * ∑ i, (if ↑i < m then 1 else 0) * ⟪(TT i) e, e⟫ + c * (κ * ⟪e, e⟫))
  simp only [en, ms, kin_eq, nsq]; /-> ⊢ c * (2 * t * ⟪f, e⟫) ≤ c * (t ^ 2 * ⟪f, RR m nt ta w f⟫ + (∑ x, (if ↑x < m then 1 else 0) * ⟪(TT x) e, e⟫ + κ * ⟪e, e⟫)) -/ linarith
end maj

section wk
variable {m : ℕ} {κ a b : ℝ} {X Y : Sw n}
lemma kin_smul (j : Fin n) (c : ℝ) (f) : kin j (c • f) = c ^ 2 * kin j f := by
  simp only [kin_eq, map_smul, real_inner_smul_left, real_inner_smul_right]; /-> ⊢ c * (c * ⟪(TT j) f, f⟫) = c ^ 2 * ⟪(TT j) f, f⟫ -/ ring
lemma en_smul (m κ) (c : ℝ) (f : Sw n) : en m κ (c • f) = c ^ 2 * en m κ f := by
  simp only [en, ms, kin_smul, norm_smul, mul_pow, Real.norm_eq_abs, sq_abs, mul_left_comm _ (c ^ 2), ← mul_sum, mul_add]
lemma nm_smul (m κ) (c : ℝ) (f : Sw n) : nm m κ (c • f) = |c| * nm m κ f := by
  rw [nm, en_smul, Real.sqrt_mul (sq_nonneg c), Real.sqrt_sq_eq_abs, nm]
lemma nm_neg (m κ) (f : Sw n) : nm m κ (-f) = nm m κ f := by simpa using nm_smul m κ (-1) f
lemma nm_add (m) (h : 0 ≤ κ) (f g : Sw n) : nm m κ (f + g) ≤ nm m κ f + nm m κ g := by
  have e : ∀ t : ℝ, en m κ (t • f + g) = t ^ 2 * en m κ f + 2 * t * (ms m (fun j => ⟪TT j f, g⟫) + κ * ⟪f, g⟫) + en m κ g := fun t => by
    --> t : ℝ
    --> ⊢ en m κ (t • f + g) = t ^ 2 * en m κ f + 2 * t * ((ms m fun j => ⟪(TT j) f, g⟫) + κ * ⟪f, g⟫) + en m κ g
    have : ms m (kin · (t • f + g)) = t ^ 2 * ms m (kin · f) + 2 * t * ms m (fun j => ⟪TT j f, g⟫) + ms m (kin · g) := by
      simp only [ms, mul_sum, ← sum_add_distrib]
      --> ⊢ ∑ x, (if ↑x < m then 1 else 0) * kin x (t • f + g) = ∑ x, (t ^ 2 * ((if ↑x < m then 1 else 0) * kin x f) + 2 * t * ((if ↑x < m then 1 else 0) * ⟪(TT x) f, g⟫) + (if ↑x < m then 1 else 0) * kin x g)
      refine sum_congr rfl fun j _ => ?_
      --> j : Fin n;  x✝ : j ∈ univ
      --> ⊢ (if ↑j < m then 1 else 0) * kin j (t • f + g) = t ^ 2 * ((if ↑j < m then 1 else 0) * kin j f) + 2 * t * ((if ↑j < m then 1 else 0) * ⟪(TT j) f, g⟫) + (if ↑j < m then 1 else 0) * kin j g
      simp only [kin_eq, map_add, map_smul, inner_add_left, inner_add_right, real_inner_smul_left, real_inner_smul_right, TT_adj j g f, real_inner_comm g]; /-> ⊢ (if ↑j < m then 1 else 0) * (t * (t * ⟪(TT j) f, f⟫) + t * ⟪g, (TT j) f⟫ + (t * ⟪g, (TT j) f⟫ + ⟪g, (TT j) g⟫)) = t ^ 2 * ((if ↑j < m then 1 else 0) * ⟪(TT j) f, f⟫) + 2 * t * ((if ↑j < m then 1 else 0) * ⟪g, (TT j) f⟫) + (if ↑j < m then 1 else 0) * ⟪g, (TT j) g⟫ -/ ring
    simp only [en, this, nsq, inner_add_left, inner_add_right, real_inner_smul_left, real_inner_smul_right, real_inner_comm f]; /-> ⊢ (((t ^ 2 * ms m fun x => kin x f) + 2 * t * ms m fun j => ⟪(TT j) f, g⟫) + ms m fun x => kin x g) + κ * (t * (t * ⟪f, f⟫) + t * ⟪f, g⟫ + (t * ⟪f, g⟫ + ⟪g, g⟫)) = t ^ 2 * ((ms m fun x => kin x f) + κ * ⟪f, f⟫) + … + ((ms m fun x => kin x g) + κ * ⟪g, g⟫) -/ ring
  have c : _ ≤ nm m κ f * nm m κ g := cs_of (b := ms m (fun j => ⟪TT j f, g⟫) + κ * ⟪f, g⟫) fun t => by
    --> t : ℝ  ⊢ 2 * t * ((ms m fun j => ⟪(TT j) f, g⟫) + κ * ⟪f, g⟫) ≤ t ^ 2 * en m κ f + en m κ g
    have := en_nn m h ((-t) • f + g); rw [e] at this; /-> this : 0 ≤ (-t) ^ 2 * en m κ f + 2 * -t * ((ms m fun j => ⟪(TT j) f, g⟫) + κ * ⟪f, g⟫) + en m κ g -/ nlinarith
  --> c : (ms m fun j => ⟪(TT j) f, g⟫) + κ * ⟪f, g⟫ ≤ nm m κ f * nm m κ g
  have := e 1; rw [one_smul] at this
  --> this : en m κ (f + g) = 1 ^ 2 * en m κ f + 2 * 1 * ((ms m fun j => ⟪(TT j) f, g⟫) + κ * ⟪f, g⟫) + en m κ g
  refine Real.sqrt_le_iff.2 ⟨add_nonneg (nm_nn _ _ _) (nm_nn _ _ _), ?_⟩
  --> ⊢ en m κ (f + g) ≤ (nm m κ f + nm m κ g) ^ 2
  nlinarith [nm_sq m h f, nm_sq m h g]
lemma nm_sub (m) (h : 0 ≤ κ) (f g : Sw n) : nm m κ (f - g) ≤ nm m κ f + nm m κ g := by
  simpa [nm_neg, sub_eq_add_neg] using nm_add m h f (-g)
@[simp] lemma nm0 (f : Sw n) : nm 0 1 f = ‖f‖ := by simp [nm, en, ms]
lemma Wk.mono (h : Wk m κ X a) (k : a ≤ b) : Wk m κ X b := ⟨h.1.trans k, fun e => (h.2 e).trans (mul_le_mul_of_nonneg_right k (nm_nn _ _ _))⟩
lemma Wk.cg (h : Wk m κ X a) (k : X = Y) : Wk m κ Y a := k ▸ h
lemma Wk.add (h : Wk m κ X a) (k : Wk m κ Y b) : Wk m κ (X + Y) (a + b) :=
  ⟨add_nonneg h.1 k.1, fun e => by rw [inner_add_left, add_mul]; /-> ⊢ ⟪X, e⟫ + ⟪Y, e⟫ ≤ a * nm m κ e + b * nm m κ e -/ exact add_le_add (h.2 e) (k.2 e)⟩
lemma Wk.smul (h : Wk m κ X a) (c : ℝ) : Wk m κ (c • X) (|c| * a) :=
  ⟨mul_nonneg (abs_nonneg _) h.1, fun e => by have := h.2 (c • e); rw [real_inner_smul_right, nm_smul] at this; rw [real_inner_smul_left]; /-> this : c * ⟪X, e⟫ ≤ a * (|c| * nm m κ e)  ⊢ c * ⟪X, e⟫ ≤ |c| * a * nm m κ e -/ linarith⟩
lemma Wk.neg (h : Wk m κ X a) : Wk m κ (-X) a := by simpa using h.smul (-1)
lemma Wk.sub (h : Wk m κ X a) (k : Wk m κ Y b) : Wk m κ (X - Y) (a + b) := by simpa [sub_eq_add_neg] using h.add k.neg
lemma Wk.abs (h : Wk m κ X a) (e) : |⟪X, e⟫| ≤ a * nm m κ e := abs_le'.2 ⟨h.2 e, by simpa using h.neg.2 e⟩
lemma Wk.zero : Wk m κ (0 : Sw n) 0 := ⟨le_rfl, by simp⟩
lemma Wk.sum {ι : Type} (s : Finset ι) {X : ι → Sw n} {a : ι → ℝ} (h : ∀ i ∈ s, Wk m κ (X i) (a i)) : Wk m κ (∑ i ∈ s, X i) (∑ i ∈ s, a i) :=
  ⟨sum_nonneg fun i hi => (h i hi).1, fun e => by rw [sum_inner, sum_mul]; /-> ⊢ ∑ i ∈ s, ⟪X i, e⟫ ≤ ∑ i ∈ s, a i * nm m κ e -/ exact sum_le_sum fun i hi => (h i hi).2 e⟩
lemma wk0 (h : ‖X‖ ≤ a) : Wk 0 1 X a := Wk.mono ⟨norm_nonneg X, fun e => by simpa using real_inner_le_norm X e⟩ h
lemma Wk.norm (h : Wk 0 1 X a) : ‖X‖ ≤ a := le_of_sq h.1 (by simpa using h.2 X)
lemma nm_le {n' m' : ℕ} {κ' C : ℝ} {f : Sw n} {g : Sw n'} (C0 : 0 ≤ C) (h : en m κ f ≤ C * en m' κ' g) : nm m κ f ≤ √C * nm m' κ' g := by
  rw [nm, nm, ← Real.sqrt_mul C0]; /-> ⊢ √(en m κ f) ≤ √(C * en m' κ' g) -/ exact Real.sqrt_le_sqrt h
/-- Transfer of a weak bound through an adjoint. -/
lemma Wk.adj {n' m' : ℕ} {κ' C : ℝ} {Z : Sw n'} (h : Wk m κ X a) (C0 : 0 ≤ C)
    (k : ∀ e, ∃ f, ⟪Z, e⟫ = ⟪X, f⟫ ∧ en m κ f ≤ C ^ 2 * en m' κ' e) : Wk m' κ' Z (C * a) :=
  ⟨mul_nonneg C0 h.1, fun e => by
    --> ⊢ ⟪Z, e⟫ ≤ C * a * nm m' κ' e
    obtain ⟨f, h1, h2⟩ := k e
    --> f : Sw n;  h1 : ⟪Z, e⟫ = ⟪X, f⟫;  h2 : en m κ f ≤ C ^ 2 * en m' κ' e
    have := nm_le (sq_nonneg C) h2; rw [Real.sqrt_sq C0] at this
    --> this : nm m κ f ≤ C * nm m' κ' e
    rw [h1]; /-> ⊢ ⟪X, f⟫ ≤ C * a * nm m' κ' e -/ nlinarith [h.2 f, mul_le_mul_of_nonneg_left this h.1]⟩
lemma en_mono {m' : ℕ} {κ' : ℝ} (hm : m ≤ m') (hk : κ ≤ κ') (f : Sw n) : en m κ f ≤ en m' κ' f := by
  refine add_le_add (sum_le_sum fun j _ => mul_le_mul_of_nonneg_right ?_ (kin_nn _ _)) (by gcongr)
  --> j : Fin n;  x✝ : j ∈ univ  ⊢ (if ↑j < m then 1 else 0) ≤ if ↑j < m' then 1 else 0
  split_ifs <;> first | omega | simp
lemma Wk.weak {m' : ℕ} {κ' : ℝ} (h : Wk m κ X a) (hm : m ≤ m') (hk : κ ≤ κ') : Wk m' κ' X a := by
  simpa using h.adj zero_le_one fun e => ⟨e, rfl, by simpa using en_mono hm hk e⟩
lemma Wk.weak0 (h : Wk 0 1 X a) (m) (hk : 0 < κ) : Wk m κ X (1 / √κ * a) :=
  h.adj (by positivity) fun e => ⟨e, rfl, by
    --> ⊢ en 0 1 e ≤ (1 / √κ) ^ 2 * en m κ e
    rw [div_pow, Real.sq_sqrt hk.le, one_pow, one_div, le_inv_mul_iff₀ hk]
    --> ⊢ κ * en 0 1 e ≤ en m κ e
    simpa [en, ms] using en_mono (Nat.zero_le m) (le_refl κ) e⟩
lemma Wk.weak1 {κ' : ℝ} (h : Wk m κ X a) (h0 : 0 < κ') (hk : κ' ≤ κ) : Wk m κ' X (√(κ / κ') * a) :=
  h.adj (by positivity) fun e => ⟨e, rfl, by
    --> ⊢ en m κ e ≤ √(κ / κ') ^ 2 * en m κ' e
    have h1 : 1 ≤ κ / κ' := (one_le_div h0).2 hk
    rw [Real.sq_sqrt (by linarith), en, en, mul_add, ← mul_assoc, div_mul_cancel₀ _ h0.ne']
    --> ⊢ (ms m fun x => kin x e) + κ * ‖e‖ ^ 2 ≤ (κ / κ' * ms m fun x => kin x e) + κ * ‖e‖ ^ 2
    nlinarith [ms_nn (m := m) (kin_nn · e)]⟩
lemma en_one (κ) (f : Sw (n + 1)) : en 1 κ f = kin 0 f + κ * ‖f‖ ^ 2 := by simp [en, ms, Fin.sum_univ_succ]
lemma en_all (κ) (f : Sw n) : en n κ f = ∑ j, kin j f + κ * ‖f‖ ^ 2 := by simp [en, ms]
lemma en_pm (σ : Equiv.Perm (Fin n)) (hm : m = 0 ∨ m = n) (κ) (f : Sw n) : en m κ (pm σ f) = en m κ f := by
  rcases hm with rfl | rfl
  --> ⊢ en 0 κ ((pm σ) f) = en 0 κ f
  · simp [en, ms, pm_norm]
  --> σ : Equiv.Perm (Fin m);  f : Sw m
  · rw [en_all, en_all, pm_norm, ← Equiv.sum_comp σ]; /-> ⊢ ∑ i, kin (σ i) ((pm σ) f) + κ * ‖f‖ ^ 2 = ∑ j, kin j f + κ * ‖f‖ ^ 2 -/ simp only [pm_kin]
lemma Wk.perm (h : Wk m κ X a) (σ : Equiv.Perm (Fin n)) (hm : m = 0 ∨ m = n) : Wk m κ (pm σ X) a :=
  ⟨h.1, fun e => by simpa only [pm_adj, nm, en_pm _ hm] using h.2 (pm σ⁻¹ e)⟩
lemma Wk.tenl {f : Sw 1} (h : Wk 1 κ f a) (k0 : 0 ≤ κ) (k : ‖X‖ ≤ b) : Wk 1 κ (ten f X) (b * a) :=
  (h.adj (norm_nonneg X) fun e => ⟨cons (s0 n).fl X e, by rw [ten, ← tens_fl, tens_adj], by
    --> ⊢ en 1 κ (((cons (s0 n).fl) X) e) ≤ ‖X‖ ^ 2 * en 1 κ e
    have h1 : kin 0 (cons (s0 n).fl X e) ≤ ‖X‖ ^ 2 * kin 0 e := cons_kin (s0 n).fl X e 0
    have h2 := pow_le_pow_left₀ (norm_nonneg _) (cons_norm (s0 n).fl X e) 2
    --> h2 : ‖((cons (s0 n).fl) X) e‖ ^ 2 ≤ (‖X‖ * ‖e‖) ^ 2
    rw [en_one, en_one]; nlinarith⟩).mono (mul_le_mul_of_nonneg_right k h.1)
lemma Wk.conl {f : Sw 1} {X : Sw (n + 1)} (h : Wk 1 κ f a) (k0 : 0 ≤ κ) (k : nm 1 κ X ≤ b) : Wk 0 1 (con f X) (b * a) :=
  Wk.mono ⟨mul_nonneg (nm_nn 1 κ X) h.1, fun e => by
    --> ⊢ ⟪(con f) X, e⟫ ≤ nm 1 κ X * a * nm 0 1 e
    rw [con_adj, real_inner_comm, nm0]; linarith [(h.tenl k0 (le_refl ‖e‖)).2 X]⟩ (mul_le_mul_of_nonneg_right k h.1)
lemma Wk.conr {f : Sw 1} {X : Sw 2} {t κ' : ℝ} (h : Wk 2 κ X a) (f1 : ‖f‖ = 1) (ft : kin 0 f ≤ t) (h0 : 0 < κ') (hk : κ' ≤ κ) :
    Wk 1 κ' (con f X) (√((t + κ) / κ') * a) := by
  have : Wk 1 (t + κ) (con f X) (1 * a) := h.adj zero_le_one fun e => ⟨ten f e, con_adj _ _ _, by
    --> e : Sw 1  ⊢ en 2 κ ((ten f) e) ≤ 1 ^ 2 * en 1 (t + κ) e
    have := ten_kins f e 0
    --> this : kin (Fin.succ 0) ((ten f) e) = ‖f‖ ^ 2 * kin 0 e
    rw [en_all, en_one, Fin.sum_univ_two, ten_kin0, ten_norm]; simp only [f1, Fin.succ_zero_eq_one] at this ⊢; /-> this : kin 1 ((ten f) e) = 1 ^ 2 * kin 0 e  ⊢ kin 0 f * ‖e‖ ^ 2 + kin 1 ((ten f) e) + κ * (1 * ‖e‖) ^ 2 ≤ 1 ^ 2 * (kin 0 e + (t + κ) * ‖e‖ ^ 2) -/ nlinarith [sq_nonneg ‖e‖]⟩
  simpa only [one_mul] using this.weak1 h0 (by linarith [kin_nn 0 f])

lemma Har.mul {j : Fin n} {d} (h : Har j d) {f g : Sw n} {α β : ℝ} (a0 : 0 ≤ α) (W : Cf n → ℝ) (hg : ∀ v, g v = W v * f v)
    (hW : ∀ v, d v ≠ 0 → W v ^ 2 ≤ α * ((‖d v‖ ^ 2)⁻¹ / 8 + β)) : ‖g‖ ^ 2 ≤ α * (kin j f + β * ‖f‖ ^ 2) := by
  obtain ⟨x, hx, hI⟩ := h.2.2 f
  --> x : ℝ;  hx : x ≤ 8 * kin j f;  hI : HI volume (fun v => (‖d v‖ ^ 2)⁻¹ * f v ^ 2) x
  have := (hI.mul (α / 8)).add ((hi_ip f f).mul (α * β))
  --> this : HI volume (fun x => α / 8 * ((‖d x‖ ^ 2)⁻¹ * f x ^ 2) + α * β * (f x * f x)) (α / 8 * x + α * β * ⟪f, f⟫)
  rw [nsq_def g]
  --> ⊢ ∫ (v : Cf n), g v ^ 2 ≤ α * (kin j f + β * ‖f‖ ^ 2)
  refine (integral_mono_ae g.intsq this.1 (h.2.1.mono fun v hv => ?_)).trans ?_
  --> v : Cf n;  hv : d v ≠ 0
  --> ⊢ (fun v => g v ^ 2) v ≤ (fun x => α / 8 * ((‖d x‖ ^ 2)⁻¹ * f x ^ 2) + α * β * (f x * f x)) v
  · simp only [hg]; /-> ⊢ (W v * f v) ^ 2 ≤ α / 8 * ((‖d v‖ ^ 2)⁻¹ * f v ^ 2) + α * β * (f v * f v) -/ nlinarith [mul_le_mul_of_nonneg_right (hW v hv) (sq_nonneg (f v))]
  --> ⊢ ∫ (x : Cf n), α / 8 * ((‖d x‖ ^ 2)⁻¹ * f x ^ 2) + α * β * (f x * f x) ≤ α * (kin j f + β * ‖f‖ ^ 2)
  · rw [this.2, nsq]; /-> ⊢ α / 8 * x + α * β * ⟪f, f⟫ ≤ α * (kin j f + β * ⟪f, f⟫) -/ nlinarith
lemma Har.form {j : Fin n} {d} (h : Har j d) (f g : Sw n) {α β : ℝ} (a0 : 0 < α) (W : Cf n → ℝ) (hm : Measurable W)
    (hW : ∀ v, d v ≠ 0 → |W v| ≤ α * ((‖d v‖ ^ 2)⁻¹ / 8 + β)) :
    ∃ x, HI volume (fun v => W v * (f v * g v)) x ∧ |x| ≤ α * (√(kin j f + β * ‖f‖ ^ 2) * √(kin j g + β * ‖g‖ ^ 2)) := by
  have k : ∀ f : Sw n, ∃ x ≤ α * (kin j f + β * ‖f‖ ^ 2), HI volume (fun v => α * ((‖d v‖ ^ 2)⁻¹ / 8 + β) * f v ^ 2) x := fun f => by
    --> ⊢ ∃ x ≤ α * (kin j f + β * ‖f‖ ^ 2), HI volume (fun v => α * ((‖d v‖ ^ 2)⁻¹ / 8 + β) * f v ^ 2) x
    obtain ⟨x, hx, hI⟩ := h.2.2 f
    --> x : ℝ;  hx : x ≤ 8 * kin j f;  hI : HI volume (fun v => (‖d v‖ ^ 2)⁻¹ * f v ^ 2) x
    exact ⟨_, by rw [nsq]; nlinarith, ((hI.mul (α / 8)).add ((hi_ip f f).mul (α * β))).congr (fun v => by ring) (Eq.refl (α / 8 * x + α * β * ⟪f, f⟫))⟩
  obtain ⟨x, hx, hI⟩ := k f; obtain ⟨y, hy, hJ⟩ := k g
  --> x : ℝ;  hx : x ≤ α * (kin j f + β * ‖f‖ ^ 2)
  --> hI : HI volume (fun v => α * ((‖d v‖ ^ 2)⁻¹ / 8 + β) * f v ^ 2) x;  y : ℝ
  --> hy : y ≤ α * (kin j g + β * ‖g‖ ^ 2)
  --> hJ : HI volume (fun v => α * ((‖d v‖ ^ 2)⁻¹ / 8 + β) * g v ^ 2) y
  have p : ∀ t : ℝ, ∀ᵐ v, |2 * t * (W v * (f v * g v))| ≤ t ^ 2 * (α * ((‖d v‖ ^ 2)⁻¹ / 8 + β) * f v ^ 2) + α * ((‖d v‖ ^ 2)⁻¹ / 8 + β) * g v ^ 2 :=
    fun t => h.2.1.mono fun v hv => by
      --> t : ℝ;  v : Cf n;  hv : d v ≠ 0
      --> ⊢ |2 * t * (W v * (f v * g v))| ≤ t ^ 2 * (α * ((‖d v‖ ^ 2)⁻¹ / 8 + β) * f v ^ 2) + α * ((‖d v‖ ^ 2)⁻¹ / 8 + β) * g v ^ 2
      have : |2 * t * (f v * g v)| ≤ t ^ 2 * f v ^ 2 + g v ^ 2 := abs_le.2 ⟨by nlinarith [sq_nonneg (t * f v + g v)], by nlinarith [sq_nonneg (t * f v - g v)]⟩
      rw [mul_left_comm, abs_mul]
      --> ⊢ |W v| * |2 * t * (f v * g v)| ≤ …
      linarith [mul_le_mul (hW v hv) this (abs_nonneg _) ((abs_nonneg _).trans (hW v hv))]
  have I : Integrable fun v => W v * (f v * g v) := ((hI.mul ((1 / 2) ^ 2)).add hJ).1.mono'
    (hm.mul (f.cont.mul g.cont).measurable).aestronglyMeasurable ((p (1 / 2)).mono fun v hv => le_trans (by norm_num) hv)
  refine ⟨_, ⟨I, rfl⟩, ?_⟩
  --> ⊢ |∫ (x : Cf n), (fun v => W v * (f v * g v)) x| ≤ α * (√(kin j f + β * ‖f‖ ^ 2) * √(kin j g + β * ‖g‖ ^ 2))
  have q : ∀ t : ℝ, 2 * t * ∫ v, W v * (f v * g v) ≤ t ^ 2 * x + y := fun t => by
    --> t : ℝ  ⊢ 2 * t * ∫ (v : Cf n), W v * (f v * g v) ≤ t ^ 2 * x + y
    rw [← ((hI.mul (t ^ 2)).add hJ).2, ← integral_const_mul]
    --> ⊢ ∫ (a : Cf n), 2 * t * (W a * (f a * g a)) ≤ ∫ (x : Cf n), (fun x => t ^ 2 * (α * ((‖d x‖ ^ 2)⁻¹ / 8 + β) * f x ^ 2) + α * ((‖d x‖ ^ 2)⁻¹ / 8 + β) * g x ^ 2) x
    exact integral_mono_ae (I.const_mul _) ((hI.mul (t ^ 2)).add hJ).1 ((p t).mono fun v hv => (le_abs_self _).trans hv)
  rw [← div_le_iff₀' a0]
  --> ⊢ |∫ (x : Cf n), (fun v => W v * (f v * g v)) x| / α ≤ √(kin j f + β * ‖f‖ ^ 2) * √(kin j g + β * ‖g‖ ^ 2)
  refine cs_of fun t => ?_
  --> t : ℝ  ⊢ 2 * t * (… / α) ≤ t ^ 2 * (kin j f + β * ‖f‖ ^ 2) + (kin j g + β * ‖g‖ ^ 2)
  rw [← mul_div_assoc, div_le_iff₀ a0]
  --> ⊢ 2 * t * … ≤ (t ^ 2 * (kin j f + β * ‖f‖ ^ 2) + (kin j g + β * ‖g‖ ^ 2)) * α
  rcases abs_cases (∫ v, W v * (f v * g v)) with e | e <;> rw [e.1] <;> nlinarith [q t, q (-t), mul_le_mul_of_nonneg_left hx (sq_nonneg t)]
end wk
end U
end

noncomputable section
open MeasureTheory Finset
namespace U
variable {n : ℕ}

/-! Correlated Gaussians with centres on the axis. -/
abbrev Mt := ℕ → ℕ → ℝ
def dt (x y : Space) : ℝ := x 0 * y 0 + x 1 * y 1 + x 2 * y 2
def qf (M : Mt) (x y z : Space) : ℝ := M 0 0 + 2 * (M 0 1 * x 2 + M 0 2 * y 2 + M 0 3 * z 2) + M 1 1 * dt x x + M 2 2 * dt y y + M 3 3 * dt z z +
  2 * (M 1 2 * dt x y + M 1 3 * dt x z + M 2 3 * dt y z)
def ga (M : Mt) (x y z : Space) : ℝ := Real.exp (-qf M x y z)
def sy (M : Mt) (p q : ℕ) : ℝ := M (min p q) (max p q)
def sel (a b c p : ℕ) : ℕ := if p = 0 then 0 else if p = 1 then a else if p = 2 then b else c
def relM (a b c : ℕ) (M : Mt) : Mt := fun p q => if sel a b c p < 4 ∧ sel a b c q < 4 then sy M (sel a b c p) (sel a b c q) else 0
def addM (A B : Mt) : Mt := fun p q => A p q + B p q
def tiltM (j : ℕ) (d : ℝ) (M : Mt) : Mt := fun p q => M p q - sy M j p * sy M j q * d
def mrgM (M : Mt) : Mt := fun p q => tiltM 1 (1 / M 1 1) M (sel 2 3 4 p) (sel 2 3 4 q)
def cen (M : Mt) (y z : Space) : Space := (M 1 2 / M 1 1) • y + (M 1 3 / M 1 1) • z + (M 0 1 / M 1 1) • ee 2
lemma ga_add (A B x y z) : ga (addM A B) x y z = ga A x y z * ga B x y z := by
  simp only [ga, ← Real.exp_add, qf, addM]; congr 1; ring
lemma ga_tilt {M : Mt} (h : M 1 1 ≠ 0) (d x y z) : ga (tiltM 1 (d / M 1 1) M) x y z = Real.exp (d * (M 1 1 * ‖x + cen M y z‖ ^ 2)) * ga M x y z := by
  simp only [ga, ← Real.exp_add, norm3]; congr 1; simp [qf, tiltM, sy, dt, cen, ee]; field_simp; ring
lemma ga_split {M : Mt} (h : M 1 1 ≠ 0) (x y z) : ga M x y z = Real.exp (-(M 1 1 * ‖x + cen M y z‖ ^ 2)) * ga (mrgM M) y z 0 := by
  simp only [ga, ← Real.exp_add, norm3]; congr 1; simp [qf, tiltM, mrgM, sel, sy, dt, cen, ee]; field_simp; ring
lemma ga_mrg {M : Mt} (h : 0 < M 1 1) (y z) : HI volume (fun x => ga M x y z) (p32 (Real.pi / M 1 1) * ga (mrgM M) y z 0) :=
  (HI.mul ⟨(sm_gauss h (cen M y z)).int, int_gauss h _⟩ (ga (mrgM M) y z 0)).congr (fun x => by rw [ga_split h.ne' x, mul_comm]) (mul_comm _ _)
lemma ga_pos {M : Mt} (h : Integrable fun x => ga M x 0 0) : 0 < M 1 1 := by
  by_contra! k
  --> k : M 1 1 ≤ 0  ⊢ False
  have : Integrable fun _ : Space => Real.exp (-M 0 0) := (h.add h.comp_neg).mono' aestronglyMeasurable_const (.of_forall fun x => by
    --> x : Space  ⊢ ‖Real.exp (-M 0 0)‖ ≤ ((fun x => ga M x 0 0) + fun t => ga M (-t) 0 0) x
    have d : M 1 1 * dt x x ≤ 0 := mul_nonpos_of_nonpos_of_nonneg k (by unfold dt; /-> ⊢ 0 ≤ x.ofLp 0 * x.ofLp 0 + x.ofLp 1 * x.ofLp 1 + x.ofLp 2 * x.ofLp 2 -/ nlinarith)
    simp only [Real.norm_eq_abs, Real.abs_exp, Pi.add_apply, ga]
    --> ⊢ Real.exp (-M 0 0) ≤ Real.exp (-qf M x 0 0) + Real.exp (-qf M (-x) 0 0)
    rcases le_total (M 0 1 * x 2) 0 with e | e
    --> e : M 0 1 * x.ofLp 2 ≤ 0
    · refine le_add_of_le_of_nonneg (Real.exp_le_exp.2 ?_) (by positivity); simp [qf, dt] at d ⊢; /-> d : M 1 1 * (x.ofLp 0 * x.ofLp 0 + x.ofLp 1 * x.ofLp 1 + x.ofLp 2 * x.ofLp 2) ≤ 0  ⊢ M 1 1 * (x.ofLp 0 * x.ofLp 0 + x.ofLp 1 * x.ofLp 1 + x.ofLp 2 * x.ofLp 2) ≤ -(2 * (M 0 1 * x.ofLp 2)) -/ linarith
    --> e : 0 ≤ M 0 1 * x.ofLp 2
    · refine le_add_of_nonneg_of_le (by positivity) (Real.exp_le_exp.2 ?_); simp [qf, dt] at d ⊢; /-> d : M 1 1 * (x.ofLp 0 * x.ofLp 0 + x.ofLp 1 * x.ofLp 1 + x.ofLp 2 * x.ofLp 2) ≤ 0  ⊢ M 1 1 * (x.ofLp 0 * x.ofLp 0 + x.ofLp 1 * x.ofLp 1 + x.ofLp 2 * x.ofLp 2) ≤ 2 * (M 0 1 * x.ofLp 2) -/ linarith)
  --> this : Integrable (fun x => Real.exp (-M 0 0)) volume
  simp [integrable_const_iff, isFiniteMeasure_iff] at this
section
variable (M : Mt) (x y z : Space)
local macro "rel_tac" : tactic => `(tactic| (unfold ga; congr 2; simp [qf, relM, sel, sy, dt]; try ring))
lemma ga213 : ga (relM 2 1 3 M) x y z = ga M y x z := by rel_tac
lemma ga321 : ga (relM 3 2 1 M) x y z = ga M z y x := by rel_tac
lemma ga412 : ga (relM 4 1 2 M) x y z = ga M y z 0 := by rel_tac
lemma ga142 : ga (relM 1 4 2 M) x y z = ga M x z 0 := by rel_tac
lemma ga132 : ga (relM 1 3 2 M) x y z = ga M x z y := by rel_tac
lemma ga312 : ga (relM 3 1 2 M) x y z = ga M y z x := by rel_tac
lemma ga241 : ga (relM 2 4 1 M) x y z = ga M z x 0 := by rel_tac
lemma ga214 : ga (relM 2 1 4 M) x y z = ga M y x 0 := by rel_tac
lemma ga144 : ga (relM 1 4 4 M) x y z = ga M x 0 0 := by rel_tac
lemma ga124 : ga (relM 1 2 4 M) x y z = ga M x y 0 := by rel_tac
end
def smo (j : ℕ) (t : ℝ) (M : Mt) : Mt := tiltM j (t / (1 + t * M j j)) M
lemma ga_heat {M : Mt} (h : 0 < M 1 1) {t} (ht : 0 ≤ t) (x y z) : ∫ w, GG w * ga M (x + √t • w) y z = 1 / p32 (1 + t * M 1 1) * ga (smo 1 t M) x y z := by
  have d : 0 < 1 + t * M 1 1 := by positivity
  have e : smo 1 t M = tiltM 1 (t * M 1 1 / (1 + t * M 1 1) / M 1 1) M := by unfold smo; congr 1; /-> ⊢ t / (1 + t * M 1 1) = t * M 1 1 / (1 + t * M 1 1) / M 1 1 -/ field_simp
  have : ∀ w, GG w * ga M (x + √t • w) y z = (p32 Real.pi)⁻¹ *
      (Real.exp (-((1 + t * M 1 1) * ‖w + (√t * M 1 1 / (1 + t * M 1 1)) • (x + cen M y z)‖ ^ 2)) * ga (smo 1 t M) x y z) := fun w => by
    --> w : Space
    --> ⊢ GG w * ga M (x + √t • w) y z = (p32 Real.pi)⁻¹ * (Real.exp (-((1 + t * M 1 1) * ‖w + (√t * M 1 1 / (1 + t * M 1 1)) • (x + cen M y z)‖ ^ 2)) * ga (smo 1 t M) x y z)
    rw [e, ga_tilt h.ne', ga_split h.ne', ga_split h.ne' x, GG, mul_assoc, add_right_comm]; congr 1
    --> ⊢ Real.exp (-‖w‖ ^ 2) * (Real.exp (-(M 1 1 * ‖x + cen M y z + √t • w‖ ^ 2)) * ga (mrgM M) y z 0) = … * (Real.exp (t * M 1 1 / (1 + t * M 1 1) * (M 1 1 * ‖x + cen M y z‖ ^ 2)) * (Real.exp (-(M 1 1 * ‖x + cen M y z‖ ^ 2)) * ga (mrgM M) y z 0))
    simp only [← mul_assoc, ← Real.exp_add]; congr 2
    --> ⊢ -‖w‖ ^ 2 + -… = -… + (t * M 1 1 / (1 + t * M 1 1) * M 1 1 * ‖x + cen M y z‖ ^ 2 + -(M 1 1 * ‖x + cen M y z‖ ^ 2))
    generalize x + cen M y z = c
    --> c : Space
    --> ⊢ -‖w‖ ^ 2 + -(M 1 1 * ‖c + √t • w‖ ^ 2) = -((1 + t * M 1 1) * ‖w + (√t * M 1 1 / (1 + t * M 1 1)) • c‖ ^ 2) + (t * M 1 1 / (1 + t * M 1 1) * M 1 1 * ‖c‖ ^ 2 + -(M 1 1 * ‖c‖ ^ 2))
    obtain ⟨r, r0, rfl⟩ : ∃ r, 0 ≤ r ∧ t = r ^ 2 := ⟨√t, by positivity, (Real.sq_sqrt ht).symm⟩
    --> ⊢ -‖w‖ ^ 2 + -(M 1 1 * ‖c + √(r ^ 2) • w‖ ^ 2) = -((1 + r ^ 2 * M 1 1) * ‖w + (√(r ^ 2) * M 1 1 / (1 + r ^ 2 * M 1 1)) • c‖ ^ 2) + (r ^ 2 * M 1 1 / (1 + r ^ 2 * M 1 1) * M 1 1 * ‖c‖ ^ 2 + -(M 1 1 * ‖c‖ ^ 2))
    simp only [norm3, Real.sqrt_sq r0, PiLp.add_apply, PiLp.smul_apply, smul_eq_mul]; field_simp; ring
  simp only [this, integral_const_mul, integral_mul_const, int_gauss d, p32_div Real.pi_pos.le]
  --> ⊢ (p32 Real.pi)⁻¹ * (p32 Real.pi / p32 (1 + t * M 1 1) * ga (smo 1 t M) x y z) = …
  have := p32_pos Real.pi_pos; /-> this : 0 < p32 Real.pi -/ field_simp

def pad (v : Cf n) (k : ℕ) : Space := if h : k < n then v ⟨k, h⟩ else 0
def gv (M : Mt) (v : Cf n) : ℝ := ga M (pad v 0) (pad v 1) (pad v 2)
@[simp] lemma gv1 (M x) : gv M ![x] = ga M x 0 0 := rfl
@[simp] lemma gv2 (M x y) : gv M ![x, y] = ga M x y 0 := rfl
@[simp] lemma gv3 (M x y z) : gv M ![x, y, z] = ga M x y z := rfl
lemma gv_cons (hn : n < 3) (M x) (w : Cf n) : gv M (Matrix.vecCons x w) = ga M x (pad w 0) (pad w 1) ∧ pad w 2 = 0 := by
  interval_cases n <;> exact ⟨rfl, rfl⟩
def IsG (n : ℕ) (M : Mt) : Prop := Sm (gv (n := n) M)
open Classical in
def gs (n : ℕ) (M : Mt) : Sw n := if h : IsG n M then ⟨_, h⟩ else 0
lemma gs_ap {M} (h : IsG n M) (v) : gs n M v = gv M v := by rw [gs, dif_pos h]; /-> ⊢ { f := gv M, sm' := h } v = gv M v -/ rfl
lemma isG_of {M} {f : Sw n} {c : ℝ} (hc : c ≠ 0) (h : ∀ v, f v = c * gv M v) : IsG n M ∧ f = c • gs n M := by
  have : IsG n M := by simpa [IsG, h, hc] using f.sm.smul c⁻¹
  exact ⟨this, by ext v; /-> v : Cf n  ⊢ f v = (c • gs n M) v -/ rw [h, smul_ap, gs_ap this]⟩
lemma IsG.mrg {M} (h : IsG (n + 1) M) (hn : n < 3) : 0 < M 1 1 ∧ IsG n (mrgM M) ∧ ∫ v : Cf (n + 1), gv M v = p32 (Real.pi / M 1 1) * ∫ v : Cf n, gv (mrgM M) v := by
  have p : 0 < M 1 1 := ga_pos (by simpa [gs_ap h, (gv_cons hn _ _ _).1, pad] using (sm_cons (gs (n + 1) M) 0).int (μ := volume))
  have e : ∀ w, U.mrg (gs (n + 1) M) w = p32 (Real.pi / M 1 1) * gv (mrgM M) w := fun w => by
    --> w : Cf n  ⊢ (U.mrg (gs (n + 1) M)) w = p32 (Real.pi / M 1 1) * gv (mrgM M) w
    simp only [mrg_ap, gs_ap h, (gv_cons hn _ _ _).1, (ga_mrg p _ _).2]; /-> ⊢ p32 (Real.pi / M 1 1) * ga (mrgM M) (pad w 0) (pad w 1) 0 = p32 (Real.pi / M 1 1) * gv (mrgM M) w -/ rw [gv, (gv_cons hn M 0 w).2]
  refine ⟨p, (isG_of (p32_pos (by positivity)).ne' e).1, ?_⟩
  --> ⊢ ∫ (v : Cf (n + 1)), gv M v = p32 (Real.pi / M 1 1) * ∫ (v : Cf n), gv (mrgM M) v
  simpa only [e, gs_ap h, integral_const_mul] using mrg_int (gs (n + 1) M)
lemma isG_step {M : Mt} (hn : n < 3) (p : 0 < M 1 1) (h : IsG n (mrgM M)) : IsG (n + 1) M := by
  have l : ∀ k, IsLinearMap ℝ fun w : Cf n => pad w k := fun k => by constructor <;> intros <;> unfold pad <;> split_ifs <;> simp
  let B : Cf (n + 1) →ₗ[ℝ] Cf n := LinearMap.funLeft ℝ Space Fin.succ
  have := (sm_gauss p ((M 0 1 / M 1 1) • ee 2)).prd h (LinearMap.toContinuousLinearMap
    (LinearMap.proj 0 + ((M 1 2 / M 1 1) • (l 0).mk' _ + (M 1 3 / M 1 1) • (l 1).mk' _) ∘ₗ B)) B.toContinuousLinearMap fun v h k => by
      --> v : Cf (n + 1)
      --> h : (LinearMap.toContinuousLinearMap (LinearMap.proj 0 + ((M 1 2 / M 1 1) • IsLinearMap.mk' (fun w => pad w 0) ⋯ + (M 1 3 / M 1 1) • IsLinearMap.mk' (fun w => pad w 1) ⋯) ∘ₗ B)) v = 0
      --> k : (LinearMap.toContinuousLinearMap B) v = 0  ⊢ v = 0
      have k : B v = 0 := k
      ext1 i; cases i using Fin.cases
      --> ⊢ v 0 = 0 0
      · change v 0 + ((M 1 2 / M 1 1) • (l 0).mk' _ + (M 1 3 / M 1 1) • (l 1).mk' _) (B v) = 0 at h
        --> h : v 0 + … (B v) = 0
        rwa [k, map_zero, add_zero] at h
      --> i✝ : Fin n  ⊢ v i✝.succ = 0 i✝.succ
      · exact congrFun k _
  --> this : Sm fun x => Real.exp (-(M 1 1 * ‖(LinearMap.toContinuousLinearMap (LinearMap.proj 0 + ((M 1 2 / M 1 1) • IsLinearMap.mk' (fun w => pad w 0) ⋯ + (M 1 3 / M 1 1) • IsLinearMap.mk' (fun w => pad w 1) ⋯) ∘ₗ B)) x + (M 0 1 / M 1 1) • ee 2‖ ^ 2)) * gv (mrgM M) ((LinearMap.toContinuousLinearMap B) x)
  refine (congrArg Sm (funext fun v => ?_)).mp this
  --> v : Cf (n + 1)
  --> ⊢ Real.exp (-(M 1 1 * ‖(LinearMap.toContinuousLinearMap (LinearMap.proj 0 + ((M 1 2 / M 1 1) • IsLinearMap.mk' (fun w => pad w 0) ⋯ + (M 1 3 / M 1 1) • IsLinearMap.mk' (fun w => pad w 1) ⋯) ∘ₗ B)) v + (M 0 1 / M 1 1) • ee 2‖ ^ 2)) * gv (mrgM M) ((LinearMap.toContinuousLinearMap B) v) = gv M v
  conv_rhs => rw [← Matrix.cons_head_tail v, (gv_cons hn _ _ _).1, ga_split p.ne', cen, ← add_assoc]
  --> ⊢ … = Real.exp (-(M 1 1 * ‖Matrix.vecHead v + ((M 1 2 / M 1 1) • pad (Matrix.vecTail v) 0 + (M 1 3 / M 1 1) • pad (Matrix.vecTail v) 1) + (M 0 1 / M 1 1) • ee 2‖ ^ 2)) * ga (mrgM M) (pad (Matrix.vecTail v) 0) (pad (Matrix.vecTail v) 1) 0
  rw [gv, (gv_cons hn M 0 _).2]; /-> ⊢ … * ga (mrgM M) (pad … 0) (pad ((LinearMap.toContinuousLinearMap B) v) 1) 0 = … -/ rfl
lemma isG0 (M) : IsG 0 M := ⟨(HasCompactSupport.of_compactSpace (gv (n := 0) M)).toSchwartzMap (contDiff_const (c := ga M 0 0 0)), rfl⟩
def pd : ℕ → Mt → Prop
  | 1, M => 0 < M 1 1
  | 2, M => 0 < M 1 1 ∧ 0 < M 2 2 - M 1 2 * M 1 2 / M 1 1
  | 3, M => 0 < M 1 1 ∧ 0 < M 2 2 - M 1 2 * M 1 2 / M 1 1 ∧
    0 < M 3 3 - M 1 3 * M 1 3 / M 1 1 - (M 2 3 - M 1 2 * M 1 3 / M 1 1) * (M 2 3 - M 1 2 * M 1 3 / M 1 1) / (M 2 2 - M 1 2 * M 1 2 / M 1 1)
  | _, _ => False
lemma pd.ar {M} (h : pd n M) : n = 1 ∨ n = 2 ∨ n = 3 := by unfold pd at h; /-> h : match n, M with | 1, M => 0 < M 1 1 | 2, M => 0 < M 1 1 ∧ 0 < M 2 2 - M 1 2 * M 1 2 / M 1 1 | 3, M => 0 < M 1 1 ∧ 0 < M 2 2 - M 1 2 * M 1 2 / M 1 1 ∧ 0 < M 3 3 - M 1 3 * M 1 3 / M 1 1 - (M 2 3 - M 1 2 * M 1 3 / M 1 1) * (M 2 3 - M 1 2 * M 1 3 / M 1 1) / (M 2 2 - M 1 2 * M 1 2 / M 1 1) | x, x_1 => False -/ split at h <;> simp at h ⊢
lemma pd.isG {M} (h : pd n M) : IsG n M := by
  rcases h.ar with rfl | rfl | rfl
  --> h : pd 1 M  ⊢ IsG 1 M
  · exact isG_step (by omega) h (isG0 _)
  --> h : pd 2 M  ⊢ IsG 2 M
  · exact isG_step (by omega) h.1 (isG_step (by omega) (by simpa [mrgM, tiltM, sel, sy, div_eq_mul_inv] using h.2) (isG0 _))
  --> h : pd 3 M  ⊢ IsG 3 M
  · exact isG_step (by omega) h.1 (isG_step (by omega) (by simpa [mrgM, tiltM, sel, sy, div_eq_mul_inv] using h.2.1)
      (isG_step (by omega) (by simpa [mrgM, tiltM, sel, sy, div_eq_mul_inv] using h.2.2) (isG0 _)))
def e1 (a p : ℝ) : ℝ := Real.exp (p * p / a) / p32 a
def e2 (a h d p q : ℝ) : ℝ := Real.exp (((d * p - h * q - h * q) * p + a * q * q) / (a * d - h * h)) / p32 (a * d - h * h)
def e3 (a h d p q g f k r : ℝ) : ℝ := e1 a p * e2 (d - h * (h / a)) (f - g * (h / a)) (k - g * (g / a)) (q - p * (h / a)) (r - p * (g / a))
def ent : ℕ → Mt → ℝ
  | 1, M => e1 (M 1 1) (M 0 1)
  | 2, M => e2 (M 1 1) (M 1 2) (M 2 2) (M 0 1) (M 0 2)
  | _, M => e3 (M 1 1) (M 1 2) (M 2 2) (M 0 1) (M 0 2) (M 1 3) (M 2 3) (M 3 3) (M 0 3)
lemma int_gv {M} (hn : n = 1 ∨ n = 2 ∨ n = 3) (h : IsG n M) : ∫ v : Cf n, gv M v = Real.exp (-M 0 0) * p32 Real.pi ^ n * ent n M := by
  have k : ∀ M : Mt, p32 (Real.pi / M 1 1) * Real.exp (-mrgM M 0 0) = Real.exp (-M 0 0) * p32 Real.pi * e1 (M 1 1) (M 0 1) := fun M => by
    --> h : IsG n M✝
    --> ⊢ p32 (Real.pi / M 1 1) * Real.exp (-mrgM M 0 0) = Real.exp (-M 0 0) * p32 Real.pi * e1 (M 1 1) (M 0 1)
    rw [show -mrgM M 0 0 = -M 0 0 + M 0 1 * M 0 1 / M 1 1 by simp [mrgM, tiltM, sel, sy]; ring, Real.exp_add, p32_div Real.pi_pos.le, e1]; /-> ⊢ p32 Real.pi / p32 (M 1 1) * (Real.exp (-M 0 0) * Real.exp (M 0 1 * M 0 1 / M 1 1)) = Real.exp (-M 0 0) * p32 Real.pi * (Real.exp (M 0 1 * M 0 1 / M 1 1) / p32 (M 1 1)) -/ ring
  have h1 : ∀ M, IsG 1 M → ∫ v : Cf 1, gv M v = Real.exp (-M 0 0) * p32 Real.pi ^ 1 * ent 1 M := fun M h => by
    --> h✝ : IsG n M✝;  h : IsG 1 M  ⊢ ∫ (v : Cf 1), gv M v = Real.exp (-M 0 0) * p32 Real.pi ^ 1 * ent 1 M
    rw [(h.mrg (by omega)).2.2, pow_one, ent, ← k]; congr 1
    --> ⊢ ∫ (v : Cf 0), gv (mrgM M) v = Real.exp (-mrgM M 0 0)
    simp [gv, pad, ga, qf, dt, Measure.real, volume_pi]
  have h2 : ∀ M, IsG 2 M → ∫ v : Cf 2, gv M v = Real.exp (-M 0 0) * p32 Real.pi ^ 2 * ent 2 M := fun M h => by
    --> h✝ : IsG n M✝;  h : IsG 2 M  ⊢ ∫ (v : Cf 2), gv M v = Real.exp (-M 0 0) * p32 Real.pi ^ 2 * ent 2 M
    obtain ⟨p, g, e⟩ := h.mrg (by omega)
    --> p : 0 < M 1 1;  g : IsG 1 (mrgM M)
    --> e : ∫ (v : Cf (1 + 1)), gv M v = p32 (Real.pi / M 1 1) * ∫ (v : Cf 1), gv (mrgM M) v
    have q := (g.mrg (by omega)).1
    --> q : 0 < mrgM M 1 1
    have d : M 1 1 * M 2 2 - M 1 2 * M 1 2 = M 1 1 * mrgM M 1 1 := by simp [mrgM, tiltM, sel, sy]; /-> ⊢ M 1 1 * M 2 2 - M 1 2 * M 1 2 = M 1 1 * (M 2 2 - M 1 2 * M 1 2 * (M 1 1)⁻¹) -/ field_simp
    have : ent 2 M = e1 (M 1 1) (M 0 1) * ent 1 (mrgM M) := by
      simp only [ent, e1, e2]; rw [div_mul_div_comm, ← Real.exp_add, ← p32_mul p.le, d]; congr 2
      --> ⊢ ((M 2 2 * M 0 1 - M 1 2 * M 0 2 - M 1 2 * M 0 2) * M 0 1 + M 1 1 * M 0 2 * M 0 2) / (M 1 1 * mrgM M 1 1) = M 0 1 * M 0 1 / M 1 1 + mrgM M 0 1 * mrgM M 0 1 / mrgM M 1 1
      field_simp; simp [mrgM, tiltM, sel, sy]; field_simp; /-> ⊢ M 1 1 * (M 0 1 * (M 0 1 * M 2 2 - M 1 2 * M 0 2 - M 1 2 * M 0 2) + M 0 2 ^ 2 * M 1 1) = M 0 1 ^ 2 * (M 2 2 * M 1 1 - M 1 2 ^ 2) + (M 0 2 * M 1 1 - M 0 1 * M 1 2) ^ 2 -/ ring
    rw [e, h1 _ g, this]; /-> ⊢ p32 (Real.pi / M 1 1) * (Real.exp (-mrgM M 0 0) * p32 Real.pi ^ 1 * ent 1 (mrgM M)) = Real.exp (-M 0 0) * p32 Real.pi ^ 2 * (e1 (M 1 1) (M 0 1) * ent 1 (mrgM M)) -/ linear_combination (p32 Real.pi * ent 1 (mrgM M)) * k M
  rcases hn with rfl | rfl | rfl
  --> h : IsG 1 M  ⊢ ∫ (v : Cf 1), gv M v = Real.exp (-M 0 0) * p32 Real.pi ^ 1 * ent 1 M
  · exact h1 M h
  --> h : IsG 2 M  ⊢ ∫ (v : Cf 2), gv M v = Real.exp (-M 0 0) * p32 Real.pi ^ 2 * ent 2 M
  · exact h2 M h
  --> h : IsG 3 M  ⊢ ∫ (v : Cf 3), gv M v = Real.exp (-M 0 0) * p32 Real.pi ^ 3 * ent 3 M
  obtain ⟨p, g, e⟩ := h.mrg (by omega)
  --> p : 0 < M 1 1;  g : IsG 2 (mrgM M)
  --> e : ∫ (v : Cf (2 + 1)), gv M v = p32 (Real.pi / M 1 1) * ∫ (v : Cf 2), gv (mrgM M) v
  have : ent 3 M = e1 (M 1 1) (M 0 1) * ent 2 (mrgM M) := by
    simp only [ent, e3]; /-> ⊢ e1 (M 1 1) (M 0 1) * e2 (M 2 2 - M 1 2 * (M 1 2 / M 1 1)) (M 2 3 - M 1 3 * (M 1 2 / M 1 1)) (M 3 3 - M 1 3 * (M 1 3 / M 1 1)) (M 0 2 - M 0 1 * (M 1 2 / M 1 1)) (M 0 3 - M 0 1 * (M 1 3 / M 1 1)) = e1 (M 1 1) (M 0 1) * e2 (mrgM M 1 1) (mrgM M 1 2) (mrgM M 2 2) (mrgM M 0 1) (mrgM M 0 2) -/ congr 2 <;> simp [mrgM, tiltM, sel, sy] <;> ring
  rw [e, h2 _ g, this]; /-> ⊢ p32 (Real.pi / M 1 1) * (Real.exp (-mrgM M 0 0) * p32 Real.pi ^ 2 * ent 2 (mrgM M)) = Real.exp (-M 0 0) * p32 Real.pi ^ 3 * (e1 (M 1 1) (M 0 1) * ent 2 (mrgM M)) -/ linear_combination (p32 Real.pi ^ 2 * ent 2 (mrgM M)) * k M
lemma gs_ip {A B} (hn : n = 1 ∨ n = 2 ∨ n = 3) (a : IsG n A) (b : IsG n B) :
    ⟪gs n A, gs n B⟫ = Real.exp (-A 0 0) * Real.exp (-B 0 0) * p32 Real.pi ^ n * ent n (addM A B) := by
  have e : ∀ v, gs n A v * gs n B v = gv (addM A B) v := fun v => by rw [gs_ap a, gs_ap b]; /-> v : Cf n  ⊢ gv A v * gv B v = gv (addM A B) v -/ exact (ga_add _ _ _ _ _).symm
  have : IsG n (addM A B) := by simpa only [e, IsG] using (gs n A).sm.mul (gs n B).sm
  simp only [ip_def, e]; rw [int_gv hn this, ← Real.exp_add, ← neg_add]; /-> ⊢ Real.exp (-addM A B 0 0) * p32 Real.pi ^ n * ent n (addM A B) = Real.exp (-(A 0 0 + B 0 0)) * p32 Real.pi ^ n * ent n (addM A B) -/ rfl
lemma gs_heat {M} (hn : n = 1 ∨ n = 2 ∨ n = 3) (h : IsG n M) {t} (ht : 0 ≤ t) (j : ℕ) (hj : j < n) :
    IsG n (smo (j + 1) t M) ∧ heat ⟨j, hj⟩ t (gs n M) = (1 / p32 (1 + t * M (j + 1) (j + 1))) • gs n (smo (j + 1) t M) := by
  have I : Integrable fun x => gv M (Pi.single (⟨j, hj⟩ : Fin n) x) :=
    (Sm.lin h (fun x => Pi.single (⟨j, hj⟩ : Fin n) x) (LinearMap.single ℝ (fun _ => Space) _).isLinear (by simp)).int
  suffices 0 < M (j + 1) (j + 1) ∧ ∀ v : Cf n, ∫ w, GG w * gv M (v + Pi.single ⟨j, hj⟩ (√t • w)) = 1 / p32 (1 + t * M (j + 1) (j + 1)) * gv (smo (j + 1) t M) v by
    --> this : 0 < M (j + 1) (j + 1) ∧ ∀ (v : Cf n), ∫ (w : Space), GG w * gv M (v + Pi.single ⟨j, hj⟩ (√t • w)) = 1 / p32 (1 + t * M (j + 1) (j + 1)) * gv (smo (j + 1) t M) v
    have p := this.1
    --> p : 0 < M (j + 1) (j + 1)
    exact isG_of (one_div_pos.2 (p32_pos (by positivity))).ne' (by simpa only [heat_ap, gs_ap h] using this.2)
  have P : ∀ (v : Cf n) x k, pad (v + Pi.single ⟨j, hj⟩ x) k = pad v k + if k = j then x else 0 := fun v x k => by
    --> v : Cf n;  x : Space;  k : ℕ  ⊢ pad (v + Pi.single ⟨j, hj⟩ x) k = pad v k + if k = j then x else 0
    unfold pad; /-> ⊢ (if h : k < n then (v + Pi.single ⟨j, hj⟩ x) ⟨k, h⟩ else 0) = (if h : k < n then v ⟨k, h⟩ else 0) + if k = j then x else 0 -/ split_ifs <;> simp_all [Pi.single_apply]
  have P0 : ∀ x k, pad (Pi.single (⟨j, hj⟩ : Fin n) x) k = if k = j then x else 0 := fun x k => by
    --> x : Space;  k : ℕ  ⊢ pad (Pi.single ⟨j, hj⟩ x) k = if k = j then x else 0
    rw [← zero_add (Pi.single (⟨j, hj⟩ : Fin n) x : Cf n), P]; /-> ⊢ (pad 0 k + if k = j then x else 0) = if k = j then x else 0 -/ simp [pad]
  simp only [gv, P, P0] at I ⊢
  --> I : Integrable (fun x => ga M (if 0 = j then x else 0) (if 1 = j then x else 0) (if 2 = j then x else 0)) volume
  --> ⊢ 0 < M (j + 1) (j + 1) ∧ ∀ (v : Cf n), ∫ (w : Space), GG w * ga M (pad v 0 + if 0 = j then √t • w else 0) (pad v 1 + if 1 = j then √t • w else 0) (pad v 2 + if 2 = j then √t • w else 0) = 1 / p32 (1 + t * M (j + 1) (j + 1)) * ga (smo (j + 1) t M) (pad v 0) (pad v 1) (pad v 2)
  obtain rfl | rfl | rfl : j = 0 ∨ j = 1 ∨ j = 2 := by omega
  --> ⊢ 0 < M (0 + 1) (0 + 1) ∧ ∀ (v : Cf n), ∫ (w : Space), GG w * ga M (pad v 0 + if 0 = 0 then √t • w else 0) (pad v 1 + if 1 = 0 then √t • w else 0) (pad v 2 + if 2 = 0 then √t • w else 0) = 1 / p32 (1 + t * M (0 + 1) (0 + 1)) * ga (smo (0 + 1) t M) (pad v 0) (pad v 1) (pad v 2)
  · have p := ga_pos (M := M) (by simpa using I)
    --> p : 0 < M 1 1
    exact ⟨p, fun v => by simpa using ga_heat p ht _ _ _⟩
  --> ⊢ 0 < M (1 + 1) (1 + 1) ∧ ∀ (v : Cf n), ∫ (w : Space), GG w * ga M (pad v 0 + if 0 = 1 then √t • w else 0) (pad v 1 + if 1 = 1 then √t • w else 0) (pad v 2 + if 2 = 1 then √t • w else 0) = 1 / p32 (1 + t * M (1 + 1) (1 + 1)) * ga (smo (1 + 1) t M) (pad v 0) (pad v 1) (pad v 2)
  · have p := ga_pos (M := relM 2 1 3 M) (by simpa [ga213] using I)
    --> p : 0 < relM 2 1 3 M 1 1
    refine ⟨p, fun v => ?_⟩
    --> v : Cf n
    have := ga_heat p ht (pad v 1) (pad v 0) (pad v 2)
    --> this : ∫ (w : Space), GG w * ga (relM 2 1 3 M) (pad v 1 + √t • w) (pad v 0) (pad v 2) = 1 / p32 (1 + t * relM 2 1 3 M 1 1) * ga (smo 1 t (relM 2 1 3 M)) (pad v 1) (pad v 0) (pad v 2)
    simp only [ga213] at this
    --> this : ∫ (w : Space), GG w * ga M (pad v 0) (pad v 1 + √t • w) (pad v 2) = …
    refine Eq.trans (by simp) (this.trans ?_)
    --> ⊢ 1 / p32 (1 + t * relM 2 1 3 M 1 1) * ga (smo 1 t (relM 2 1 3 M)) (pad v 1) (pad v 0) (pad v 2) = …
    congr 1; unfold ga; congr 2; simp [qf, smo, tiltM, relM, sel, sy, dt]; ring
  --> ⊢ 0 < M (2 + 1) (2 + 1) ∧ ∀ (v : Cf n), ∫ (w : Space), GG w * ga M (pad v 0 + if 0 = 2 then √t • w else 0) (pad v 1 + if 1 = 2 then √t • w else 0) (pad v 2 + if 2 = 2 then √t • w else 0) = 1 / p32 (1 + t * M (2 + 1) (2 + 1)) * ga (smo (2 + 1) t M) (pad v 0) (pad v 1) (pad v 2)
  · have p := ga_pos (M := relM 3 2 1 M) (by simpa [ga321] using I)
    --> p : 0 < relM 3 2 1 M 1 1
    refine ⟨p, fun v => ?_⟩
    --> v : Cf n
    have := ga_heat p ht (pad v 2) (pad v 1) (pad v 0)
    --> this : ∫ (w : Space), GG w * ga (relM 3 2 1 M) (pad v 2 + √t • w) (pad v 1) (pad v 0) = 1 / p32 (1 + t * relM 3 2 1 M 1 1) * ga (smo 1 t (relM 3 2 1 M)) (pad v 2) (pad v 1) (pad v 0)
    simp only [ga321] at this
    --> this : ∫ (w : Space), GG w * ga M (pad v 0) (pad v 1) (pad v 2 + √t • w) = …
    refine Eq.trans (by simp) (this.trans ?_)
    --> ⊢ 1 / p32 (1 + t * relM 3 2 1 M 1 1) * ga (smo 1 t (relM 3 2 1 M)) (pad v 2) (pad v 1) (pad v 0) = …
    congr 1; unfold ga; congr 2; simp [qf, smo, tiltM, relM, sel, sy, dt]; ring
def smM (t : ℝ) (M : Mt) : ℕ → Mt
  | 0 => M
  | m + 1 => smo (m + 1) t (smM t M m)
def smF (t : ℝ) (M : Mt) : ℕ → ℝ
  | 0 => 1
  | m + 1 => smF t M m / p32 (1 + t * smM t M m (m + 1) (m + 1))
lemma gs_heats {M} (h : pd n M) {t} (ht : 0 ≤ t) (m : ℕ) (hm : m ≤ n) : IsG n (smM t M m) ∧ heats t (gs n M) m = smF t M m • gs n (smM t M m) := by
  induction m with
  --> hm : 0 ≤ n  ⊢ IsG n (smM t M 0) ∧ heats t (gs n M) 0 = smF t M 0 • gs n (smM t M 0)
  | zero => exact ⟨h.isG, (one_smul _ _).symm⟩
  | succ m ih =>
    --> ih : m ≤ n → IsG n (smM t M m) ∧ heats t (gs n M) m = smF t M m • gs n (smM t M m);  hm : m + 1 ≤ n
    --> ⊢ IsG n (smM t M (m + 1)) ∧ heats t (gs n M) (m + 1) = smF t M (m + 1) • gs n (smM t M (m + 1))
    obtain ⟨a, b⟩ := ih (by omega)
    --> a : IsG n (smM t M m);  b : heats t (gs n M) m = smF t M m • gs n (smM t M m)
    obtain ⟨c, d⟩ := gs_heat h.ar a ht m hm
    --> c : IsG n (smo (m + 1) t (smM t M m))
    --> d : heat ⟨m, hm⟩ t (gs n (smM t M m)) = (1 / p32 (1 + t * smM t M m (m + 1) (m + 1))) • gs n (smo (m + 1) t (smM t M m))
    have : ∀ (j : Fin n) (c : ℝ) f, heat j t (c • f) = c • heat j t f := fun j c f => by
      --> j : Fin n;  c : ℝ;  f : Sw n  ⊢ heat j t (c • f) = c • heat j t f
      ext; /-> v✝ : Cf n  ⊢ (heat j t (c • f)) v✝ = (c • heat j t f) v✝ -/ simp only [heat_ap, smul_ap, mul_left_comm _ c, integral_const_mul]
    exact ⟨c, by rw [heats, dif_pos (show m < n from hm), b, this, d, smul_smul, mul_one_div]; /-> ⊢ (smF t M m / p32 (1 + t * smM t M m (m + 1) (m + 1))) • gs n (smo (m + 1) t (smM t M m)) = … -/ rfl⟩

/-- A finite sum of Gaussians. -/
structure GS where
  n : ℕ
  W : ℕ → ℝ
  M : ℕ → Mt
def GS.ev (L : GS) (x y z : Space) : ℝ := ∑ i ∈ range L.n, L.W i * ga (L.M i) x y z
def Rep (L : GS) (Y : Sw n) : Prop := ∀ v, Y v = L.ev (pad v 0) (pad v 1) (pad v 2)
lemma rep1 {L} {Y : Sw 1} : Rep L Y ↔ ∀ x, Y ![x] = L.ev x 0 0 := ⟨fun h _ => h _, fun h v => by rw [eta1 v]; /-> ⊢ Y ![v 0] = L.ev (pad ![v 0] 0) (pad ![v 0] 1) (pad ![v 0] 2) -/ exact h _⟩
lemma rep2 {L} {Y : Sw 2} : Rep L Y ↔ ∀ x y, Y ![x, y] = L.ev x y 0 := ⟨fun h _ _ => h _, fun h v => by rw [eta2 v]; /-> ⊢ Y ![v 0, v 1] = L.ev (pad ![v 0, v 1] 0) (pad ![v 0, v 1] 1) (pad ![v 0, v 1] 2) -/ exact h _ _⟩
lemma rep3 {L} {Y : Sw 3} : Rep L Y ↔ ∀ x y z, Y ![x, y, z] = L.ev x y z := ⟨fun h _ _ _ => h _, fun h v => by rw [eta3 v]; /-> ⊢ Y ![v 0, v 1, v 2] = L.ev (pad ![v 0, v 1, v 2] 0) (pad ![v 0, v 1, v 2] 1) (pad ![v 0, v 1, v 2] 2) -/ exact h _ _ _⟩
def GS.sw (n : ℕ) (L : GS) : Sw n := ∑ i ∈ range L.n, L.W i • gs n (L.M i)
def PD (n : ℕ) (L : GS) : Prop := ∀ i < L.n, pd n (L.M i)
lemma rep_of {L : GS} (h : ∀ i < L.n, IsG n (L.M i)) : Rep L (L.sw n) := fun v => by
  --> ⊢ (GS.sw n L) v = L.ev (pad v 0) (pad v 1) (pad v 2)
  rw [GS.sw, sum_ap]; /-> ⊢ ∑ i ∈ range L.n, (L.W i • gs n (L.M i)) v = L.ev (pad v 0) (pad v 1) (pad v 2) -/ exact sum_congr rfl fun i hi => by rw [smul_ap, gs_ap (h i (mem_range.1 hi))]; /-> i : ℕ;  hi : i ∈ range L.n  ⊢ L.W i * gv (L.M i) v = L.W i * ga (L.M i) (pad v 0) (pad v 1) (pad v 2) -/ rfl
lemma PD.rep {L} (h : PD n L) : Rep L (L.sw n) := rep_of fun i hi => (h i hi).isG
lemma Rep.eq {L} {X Y : Sw n} (h : Rep L X) (k : Rep L Y) : X = Y := Sw.ext fun v => (h v).trans (k v).symm
lemma sum_dm {E : Type} [AddCommMonoid E] (a b : ℕ) (f : ℕ → ℕ → E) : ∑ i ∈ range (a * b), f (i / b) (i % b) = ∑ i ∈ range a, ∑ j ∈ range b, f i j := by
  induction a with
  | zero => simp
  | succ a ih =>
    rw [Nat.succ_mul, sum_range_add, ih, sum_range_succ]; congr 1
    refine sum_congr rfl fun j hj => ?_
    have := mem_range.1 hj
    rw [mul_comm, Nat.mul_add_div (by omega), Nat.mul_add_mod, Nat.div_eq_of_lt this, Nat.mod_eq_of_lt this]; rfl
namespace GS
def nil : GS := ⟨0, fun _ => 0, fun _ _ _ => 0⟩
def add (A B : GS) : GS := ⟨A.n + B.n, fun i => if i < A.n then A.W i else B.W (i - A.n), fun i p q => if i < A.n then A.M i p q else B.M (i - A.n) p q⟩
def sc (c : ℝ) (A : GS) : GS := ⟨A.n, fun i => c * A.W i, A.M⟩
def mul (A B : GS) : GS := ⟨A.n * B.n, fun i => A.W (i / B.n) * B.W (i % B.n), fun i => addM (A.M (i / B.n)) (B.M (i % B.n))⟩
def rel (a b c : ℕ) (A : GS) : GS := ⟨A.n, A.W, fun i => relM a b c (A.M i)⟩
def marg (A : GS) : GS := ⟨A.n, fun i => A.W i * p32 (Real.pi / A.M i 1 1), fun i => mrgM (A.M i)⟩
def ab (A : GS) : GS := ⟨A.n, fun i => |A.W i|, A.M⟩
def fan (k : ℕ) (c d : ℕ → ℝ) (A : GS) : GS :=
  ⟨A.n * k, fun i => c (i % k) * A.W (i / k) * A.M (i / k) 1 1, fun i => tiltM 1 (d (i % k) / A.M (i / k) 1 1) (A.M (i / k))⟩
def rr (m k : ℕ) (ta w : ℕ → ℝ) (A : GS) : GS :=
  ⟨A.n * k, fun i => A.W (i / k) * (w (i % k) * smF (ta (i % k)) (A.M (i / k)) m), fun i => smM (ta (i % k)) (A.M (i / k)) m⟩
def perm (p : ℕ → ℕ) (A : GS) : GS := ⟨A.n, fun i => A.W (p i), fun i => A.M (p i)⟩
variable (A B : GS) (x y z : Space)
@[simp] lemma ev_add : (add A B).ev x y z = A.ev x y z + B.ev x y z := by
  simp only [ev, add, sum_range_add]; congr 1
  --> ⊢ ∑ i ∈ range A.n, (if i < A.n then A.W i else B.W (i - A.n)) * ga (fun p q => if i < A.n then A.M i p q else B.M (i - A.n) p q) x y z = ∑ i ∈ range A.n, A.W i * ga (A.M i) x y z
  · exact sum_congr rfl fun i hi => by simp [mem_range.1 hi]
  --> ⊢ ∑ x_1 ∈ range B.n, (if A.n + x_1 < A.n then A.W (A.n + x_1) else B.W (A.n + x_1 - A.n)) * ga (fun p q => if A.n + x_1 < A.n then A.M (A.n + x_1) p q else B.M (A.n + x_1 - A.n) p q) x y z = ∑ i ∈ range B.n, B.W i * ga (B.M i) x y z
  · simp
@[simp] lemma ev_sc (c) : (sc c A).ev x y z = c * A.ev x y z := by simp [ev, sc, mul_sum, mul_assoc]
@[simp] lemma ev_mul : (mul A B).ev x y z = A.ev x y z * B.ev x y z := by
  simp only [ev, mul, ga_add, sum_mul_sum, ← sum_dm]; /-> ⊢ ∑ i ∈ range (A.n * B.n), A.W (i / B.n) * B.W (i % B.n) * (ga (A.M (i / B.n)) x y z * ga (B.M (i % B.n)) x y z) = ∑ i ∈ range (A.n * B.n), A.W (i / B.n) * ga (A.M (i / B.n)) x y z * (B.W (i % B.n) * ga (B.M (i % B.n)) x y z) -/ exact sum_congr rfl fun _ _ => by ring
@[simp] lemma ev213 : (rel 2 1 3 A).ev x y z = A.ev y x z := by simp only [ev, rel, ga213]
@[simp] lemma ev412 : (rel 4 1 2 A).ev x y z = A.ev y z 0 := by simp only [ev, rel, ga412]
@[simp] lemma ev142 : (rel 1 4 2 A).ev x y z = A.ev x z 0 := by simp only [ev, rel, ga142]
@[simp] lemma ev132 : (rel 1 3 2 A).ev x y z = A.ev x z y := by simp only [ev, rel, ga132]
@[simp] lemma ev312 : (rel 3 1 2 A).ev x y z = A.ev y z x := by simp only [ev, rel, ga312]
@[simp] lemma ev241 : (rel 2 4 1 A).ev x y z = A.ev z x 0 := by simp only [ev, rel, ga241]
@[simp] lemma ev214 : (rel 2 1 4 A).ev x y z = A.ev y x 0 := by simp only [ev, rel, ga214]
@[simp] lemma ev144 : (rel 1 4 4 A).ev x y z = A.ev x 0 0 := by simp only [ev, rel, ga144]
@[simp] lemma ev124 : (rel 1 2 4 A).ev x y z = A.ev x y 0 := by simp only [ev, rel, ga124]
lemma ev_marg {A} (h : PD 1 A) (y z) : (marg A).ev y z 0 = ∫ x, A.ev x y z := by
  simp only [ev, marg, mul_assoc]; /-> ⊢ ∑ i ∈ range A.n, A.W i * (p32 (Real.pi / A.M i 1 1) * ga (mrgM (A.M i)) y z 0) = ∫ (x : Space), ∑ i ∈ range A.n, A.W i * ga (A.M i) x y z -/ exact (HI.sum _ fun i hi => (ga_mrg (h i (mem_range.1 hi)) y z).mul _).2.symm
end GS
lemma Rep.perm {L} {Y : Sw n} (h : Rep L Y) (p q : ℕ → ℕ) (k : ∀ i < L.n, p i < L.n ∧ q (p i) = i) : Rep (L.perm p) Y := fun v => by
  --> ⊢ Y v = (GS.perm p L).ev (pad v 0) (pad v 1) (pad v 2)
  have inj : Set.InjOn p (range L.n) := fun i hi j hj e => by rw [← (k i (by simpa using hi)).2, e, (k j (by simpa using hj)).2]
  have : (range L.n).image p = range L.n := eq_of_subset_of_card_le (by simpa [image_subset_iff] using fun i hi => (k i hi).1) (card_image_of_injOn inj).ge
  rw [h, GS.ev, ← this, sum_image inj]; /-> ⊢ ∑ x ∈ range L.n, L.W (p x) * ga (L.M (p x)) (pad v 0) (pad v 1) (pad v 2) = … -/ rfl
def ipL (n : ℕ) (A B : GS) : ℝ := ∑ j ∈ range B.n, B.W j *
  (Real.exp (-B.M j 0 0) * p32 Real.pi ^ n * ∑ i ∈ range A.n, A.W i * Real.exp (-A.M i 0 0) * ent n (addM (A.M i) (B.M j)))
lemma Rep.ip {A B} {X Y : Sw n} (h : Rep A X) (k : Rep B Y) (a : PD n A) (b : PD n B) : ⟪X, Y⟫ = ipL n A B := by
  rw [h.eq a.rep, k.eq b.rep, GS.sw, GS.sw, inner_sum]
  --> ⊢ ∑ i ∈ range B.n, ⟪∑ i ∈ range A.n, A.W i • gs n (A.M i), B.W i • gs n (B.M i)⟫ = ipL n A B
  refine sum_congr rfl fun j hj => ?_
  --> j : ℕ;  hj : j ∈ range B.n
  --> ⊢ ⟪…, B.W j • gs n (B.M j)⟫ = B.W j * (Real.exp (-B.M j 0 0) * p32 Real.pi ^ n * ∑ i ∈ range A.n, A.W i * Real.exp (-A.M i 0 0) * ent n (addM (A.M i) (B.M j)))
  simp only [sum_inner, mul_sum]
  --> ⊢ ∑ i ∈ range A.n, ⟪A.W i • gs n (A.M i), B.W j • gs n (B.M j)⟫ = ∑ i ∈ range A.n, B.W j * (… * (A.W i * Real.exp (-A.M i 0 0) * ent n (addM (A.M i) (B.M j))))
  refine sum_congr rfl fun i hi => ?_
  --> i : ℕ;  hi : i ∈ range A.n
  --> ⊢ ⟪A.W i • gs n (A.M i), B.W j • gs n (B.M j)⟫ = B.W j * (Real.exp (-B.M j 0 0) * p32 Real.pi ^ n * (A.W i * Real.exp (-A.M i 0 0) * ent n (addM (A.M i) (B.M j))))
  have p := a i (mem_range.1 hi)
  --> p : pd n (A.M i)
  rw [real_inner_smul_left, real_inner_smul_right, gs_ip p.ar p.isG (b j (mem_range.1 hj)).isG]; /-> ⊢ A.W i * (B.W j * (Real.exp (-A.M i 0 0) * Real.exp (-B.M j 0 0) * p32 Real.pi ^ n * ent n (addM (A.M i) (B.M j)))) = … -/ ring

def KK (n m : ℕ) (s : Bool) (nt : ℕ) (ta w : ℕ → ℝ) (A B : Mt) : ℝ := Real.exp (-A 0 0) * ∑ t ∈ range nt,
  w t * smF (ta t) B m * Real.exp (-smM (ta t) B m 0 0) * p32 Real.pi ^ n *
    bif s then ent n (addM A (smM (ta t) B m)) + ent n (addM (relM 2 1 3 A) (smM (ta t) B m)) else ent n (addM A (smM (ta t) B m))
def GR (N : ℕ) (K : Mt) (D : ℕ → ℝ) : ℝ := ∑ i ∈ range N, D i * (D i * (if i ≤ i then K i i else 0) + 2 * ∑ j ∈ range i, D j * if j ≤ i then K i j else 0)
lemma GR_eq {N} {K K' : Mt} (D) (h : ∀ i < N, ∀ j < N, K i j = K' i j) (s : ∀ i j, K' i j = K' j i) :
    GR N K D = ∑ i ∈ range N, ∑ j ∈ range N, D i * (D j * K' i j) := by
  induction N with
  --> h : ∀ i < 0, ∀ j < 0, K i j = K' i j  ⊢ GR 0 K D = ∑ i ∈ range 0, ∑ j ∈ range 0, D i * (D j * K' i j)
  | zero => rfl
  | succ N ih =>
    --> ih : (∀ i < N, ∀ j < N, K i j = K' i j) → GR N K D = ∑ i ∈ range N, ∑ j ∈ range N, D i * (D j * K' i j)
    --> h : ∀ i < N + 1, ∀ j < N + 1, K i j = K' i j
    --> ⊢ GR (N + 1) K D = ∑ i ∈ range (N + 1), ∑ j ∈ range (N + 1), D i * (D j * K' i j)
    rw [GR, sum_range_succ, ← GR, ih fun i hi j hj => h i (by omega) j (by omega)]
    --> ⊢ ∑ i ∈ range N, ∑ j ∈ range N, D i * (D j * K' i j) + D N * ((D N * if N ≤ N then K N N else 0) + 2 * ∑ j ∈ range N, D j * if j ≤ N then K N j else 0) = …
    have a : ∑ j ∈ range N, D j * (if j ≤ N then K N j else 0) = ∑ j ∈ range N, D j * K' N j := sum_congr rfl fun j hj => by
      --> j : ℕ;  hj : j ∈ range N  ⊢ (D j * if j ≤ N then K N j else 0) = D j * K' N j
      have := mem_range.1 hj; /-> this : j < N -/ rw [if_pos this.le, h N (by omega) j (by omega)]
    rw [a]
    --> ⊢ … + D N * ((D N * if N ≤ N then K N N else 0) + 2 * ∑ j ∈ range N, D j * K' N j) = …
    simp only [sum_range_succ, sum_add_distrib]
    --> ⊢ … = ∑ i ∈ range N, ∑ j ∈ range N, D i * (D j * K' i j) + ∑ j ∈ range N, D N * (D j * K' N j) + (∑ x ∈ range N, D x * (D N * K' x N) + D N * (D N * K' N N))
    simp only [if_pos le_rfl, h N (by omega) N (by omega), mul_left_comm _ (D N), ← mul_sum, fun i => s i N]; /-> ⊢ ∑ x ∈ range N, D x * ∑ i ∈ range N, D i * K' x i + D N * (D N * K' N N + 2 * ∑ j ∈ range N, D j * K' N j) = ∑ x ∈ range N, D x * ∑ i ∈ range N, D i * K' x i + D N * ∑ j ∈ range N, D j * K' N j + (D N * ∑ i ∈ range N, D i * K' N i + D N * (D N * K' N N)) -/ ring
def Blk (n m : ℕ) (s : Bool) (nt : ℕ) (ta w : ℕ → ℝ) (nc N : ℕ) (P : ℕ → Mt) (D : Mt) (ε : ℕ → ℝ) : Prop :=
  (∀ i < N, pd n (P i)) ∧ ∀ c < nc, 0 ≤ ε c ∧ GR N (fun i j => KK n m s nt ta w (P i) (P j)) (D c) ≤ ε c * ε c
section gram
variable {m nt : ℕ} {ta w : ℕ → ℝ} {κ : ℝ} (h : Maj nt ta w κ m)
include h
lemma RR_sum (s : Finset ℕ) (c : ℕ → ℝ) (f : ℕ → Sw n) : RR m nt ta w (∑ i ∈ s, c i • f i) = ∑ i ∈ s, c i • RR m nt ta w (f i) :=
  FT_ext fun ξ => by simp only [FT_RR h, map_sum, map_smul, _root_.sum_apply, _root_.smul_apply, smul_sum]; /-> ⊢ ∑ x ∈ s, (∑ t ∈ range nt, w t * Real.exp (-(ta t / 2 * ms m fun x => symb x ξ))) • c x • (FT (f x)) ξ = ∑ x ∈ s, c x • (∑ t ∈ range nt, w t * Real.exp (-(ta t / 2 * ms m fun x => symb x ξ))) • (FT (f x)) ξ -/ exact sum_congr rfl fun _ _ => smul_comm _ _ _
lemma RR_gs (hm : m ≤ n) {B} (b : pd n B) : RR m nt ta w (gs n B) = ∑ t ∈ range nt, (w t * smF (ta t) B m) • gs n (smM (ta t) B m) :=
  sum_congr rfl fun t ht => by rw [(gs_heats b (h.2.1 t (mem_range.1 ht)) m hm).2, smul_smul]
lemma Rep.rr (hm : m ≤ n) {L} {Y : Sw n} (k : Rep L Y) (p : PD n L) : Rep (L.rr m nt ta w) (RR m nt ta w Y) := fun v => by
  --> ⊢ (RR m nt ta w Y) v = (GS.rr m nt ta w L).ev (pad v 0) (pad v 1) (pad v 2)
  rw [k.eq p.rep, GS.sw, RR_sum h, sum_ap]
  --> ⊢ ∑ i ∈ range L.n, (L.W i • RR m nt ta w (gs n (L.M i))) v = …
  refine Eq.trans (sum_congr rfl fun i hi => ?_) (sum_dm L.n nt fun i t => L.W i * (w t * smF (ta t) (L.M i) m) * gv (smM (ta t) (L.M i) m) v).symm
  --> i : ℕ;  hi : i ∈ range L.n
  --> ⊢ … = ∑ j ∈ range nt, L.W i * (w j * smF (ta j) (L.M i) m) * gv (smM (ta j) (L.M i) m) v
  have b := p i (mem_range.1 hi)
  --> b : pd n (L.M i)
  rw [RR_gs h hm b, smul_ap, sum_ap, mul_sum]
  --> ⊢ ∑ i_1 ∈ range nt, L.W i * ((w i_1 * smF (ta i_1) (L.M i) m) • gs n (smM (ta i_1) (L.M i) m)) v = …
  exact sum_congr rfl fun t ht => by rw [smul_ap, gs_ap (gs_heats b (h.2.1 t (mem_range.1 ht)) m hm).1]; /-> t : ℕ;  ht : t ∈ range nt  ⊢ L.W i * (w t * smF (ta t) (L.M i) m * gv (smM (ta t) (L.M i) m) v) = L.W i * (w t * smF (ta t) (L.M i) m) * gv (smM (ta t) (L.M i) m) v -/ ring
lemma KK_eq (hm : m ≤ n) {A B} (a : IsG n A) (b : pd n B) : KK n m false nt ta w A B = ⟪gs n A, RR m nt ta w (gs n B)⟫ := by
  rw [RR_gs h hm b, inner_sum, KK, mul_sum]
  --> ⊢ ∑ i ∈ range nt, Real.exp (-A 0 0) * (w i * smF (ta i) B m * Real.exp (-smM (ta i) B m 0 0) * p32 Real.pi ^ n * bif false then ent n (addM A (smM (ta i) B m)) + ent n (addM (relM 2 1 3 A) (smM (ta i) B m)) else ent n (addM A (smM (ta i) B m))) = ∑ i ∈ range nt, ⟪gs n A, (w i * smF (ta i) B m) • gs n (smM (ta i) B m)⟫
  exact sum_congr rfl fun t ht => by
    --> t : ℕ;  ht : t ∈ range nt
    --> ⊢ Real.exp (-A 0 0) * (w t * smF (ta t) B m * Real.exp (-smM (ta t) B m 0 0) * p32 Real.pi ^ n * bif false then ent n (addM A (smM (ta t) B m)) + ent n (addM (relM 2 1 3 A) (smM (ta t) B m)) else ent n (addM A (smM (ta t) B m))) = ⟪gs n A, (w t * smF (ta t) B m) • gs n (smM (ta t) B m)⟫
    rw [real_inner_smul_right, gs_ip b.ar a (gs_heats b (h.2.1 t (mem_range.1 ht)) m hm).1, cond_false]; /-> ⊢ Real.exp (-A 0 0) * (… * ent n (addM A (smM (ta t) B m))) = w t * smF (ta t) B m * (Real.exp (-A 0 0) * Real.exp (-smM (ta t) B m 0 0) * p32 Real.pi ^ n * ent n (addM A (smM (ta t) B m))) -/ ring
lemma wk_gram {N} {K : Mt} {D} {f : ℕ → Sw n} {ε c : ℝ} (c0 : 0 < c) (e : ∀ i < N, ∀ j < N, K i j = c⁻¹ * ⟪f i, RR m nt ta w (f j)⟫) (k : 0 ≤ ε ∧ GR N K D ≤ ε * ε) :
    Wk m κ (∑ i ∈ range N, D i • f i) (√c * ε) := by
  refine (RR_wk h _).mono (Real.sqrt_le_iff.2 ⟨mul_nonneg (by positivity) k.1, ?_⟩)
  --> ⊢ ⟪∑ i ∈ range N, D i • f i, RR m nt ta w (∑ i ∈ range N, D i • f i)⟫ ≤ (√c * ε) ^ 2
  have := k.2
  --> this : GR N K D ≤ ε * ε
  rw [GR_eq D e fun i j => by rw [RR_adj h]] at this
  --> this : ∑ i ∈ range N, ∑ j ∈ range N, D i * (D j * (c⁻¹ * ⟪f i, RR m nt ta w (f j)⟫)) ≤ ε * ε
  rw [RR_sum h, sum_inner, mul_pow, Real.sq_sqrt c0.le, ← inv_mul_le_iff₀ c0, sq]
  --> ⊢ c⁻¹ * ∑ i ∈ range N, ⟪D i • f i, ∑ i ∈ range N, D i • RR m nt ta w (f i)⟫ ≤ ε * ε
  refine le_trans (le_of_eq ?_) this
  --> ⊢ … = ∑ i ∈ range N, ∑ j ∈ range N, D i * (D j * (c⁻¹ * ⟪f i, RR m nt ta w (f j)⟫))
  simp only [inner_sum, mul_sum, real_inner_smul_left, real_inner_smul_right]
  --> ⊢ ∑ x ∈ range N, ∑ i ∈ range N, c⁻¹ * (D i * (D x * ⟪f x, RR m nt ta w (f i)⟫)) = …
  exact sum_congr rfl fun _ _ => sum_congr rfl fun _ _ => by ring
lemma Blk.wk (hm : m ≤ n) {nc N P D ε} (k : Blk n m false nt ta w nc N P D ε) {c} (hc : c < nc) : Wk m κ (∑ i ∈ range N, D c i • gs n (P i)) (ε c) := by
  simpa using wk_gram h (f := fun i => gs n (P i)) one_pos (fun i hi j hj => by simpa using KK_eq h hm (k.1 i hi).isG (k.1 j hj)) (k.2 c hc)
end gram
lemma Blk.sym {nt ta w κ} (h : Maj nt ta w κ 2) {nc N P D ε} (k : Blk 2 2 true nt ta w nc N P D ε) {c} (hc : c < nc) {Y} (r : Rep ⟨N, D c, P⟩ Y) :
    Wk 2 κ (Y + tr Y) (√2 * ε c) := by
  have t : ∀ f, RR 2 nt ta w (f + tr f) = RR 2 nt ta w f + tr (RR 2 nt ta w f) := fun f => by
    --> f : Sw 2  ⊢ RR 2 nt ta w (f + tr f) = RR 2 nt ta w f + tr (RR 2 nt ta w f)
    have : tr (RR 2 nt ta w f) = RR 2 nt ta w (tr f) := by
      simp only [RR, map_sum, map_smul]
      --> ⊢ ∑ x ∈ range nt, w x • tr (heats (ta x) f 2) = ∑ t ∈ range nt, w t • heats (ta t) (tr f) 2
      refine sum_congr rfl fun t ht => congrArg _ ?_
      --> t : ℕ;  ht : t ∈ range nt  ⊢ tr (heats (ta t) f 2) = heats (ta t) (tr f) 2
      show pm _ (heat 1 _ (heat 0 _ f)) = heat 1 _ (heat 0 _ (tr f))
      --> ⊢ (pm (Equiv.swap 0 1)) (heat 1 (ta t) (heat 0 (ta t) f)) = heat 1 (ta t) (heat 0 (ta t) (tr f))
      rw [pm_heat, pm_heat, heat_comm _ _ (h.2.1 t (mem_range.1 ht))]; /-> ⊢ heat ((Equiv.swap 0 1) 0) (ta t) (heat ((Equiv.swap 0 1) 1) (ta t) ((pm (Equiv.swap 0 1)) f)) = … -/ rfl
    rw [this]; /-> ⊢ RR 2 nt ta w (f + tr f) = RR 2 nt ta w f + RR 2 nt ta w (tr f) -/ exact FT_ext fun ξ => by simp only [FT_RR h, map_add, _root_.add_apply, smul_add]
  refine (wk_gram h (f := fun i => gs 2 (P i) + tr (gs 2 (P i))) two_pos (fun i hi j hj => ?_) (k.2 c hc)).cg ?_
  --> i : ℕ;  hi : i < N;  j : ℕ;  hj : j < N
  --> ⊢ KK 2 2 true nt ta w (P i) (P j) = 2⁻¹ * ⟪gs 2 (P i) + tr (gs 2 (P i)), RR 2 nt ta w (gs 2 (P j) + tr (gs 2 (P j)))⟫
  · have a := (k.1 i hi).isG
    --> a : IsG 2 (P i)
    obtain ⟨b, e⟩ := isG_of (M := relM 2 1 3 (P i)) (f := tr (gs 2 (P i))) one_ne_zero fun v => by rw [eta2 v, tr_ap, gs_ap a, gv2, gv2, ga213, one_mul]
    --> b : IsG 2 (relM 2 1 3 (P i));  e : tr (gs 2 (P i)) = 1 • gs 2 (relM 2 1 3 (P i))
    simp only [t, inner_add_left, inner_add_right, ← tr_adj, tr_tr]
    --> ⊢ KK 2 2 true nt ta w (P i) (P j) = 2⁻¹ * (⟪gs 2 (P i), RR 2 nt ta w (gs 2 (P j))⟫ + ⟪tr (gs 2 (P i)), RR 2 nt ta w (gs 2 (P j))⟫ + (⟪tr (gs 2 (P i)), RR 2 nt ta w (gs 2 (P j))⟫ + ⟪gs 2 (P i), RR 2 nt ta w (gs 2 (P j))⟫))
    rw [e, one_smul, ← KK_eq h le_rfl a (k.1 j hj), ← KK_eq h le_rfl b (k.1 j hj)]
    --> ⊢ KK 2 2 true nt ta w (P i) (P j) = 2⁻¹ * (KK 2 2 false nt ta w (P i) (P j) + KK 2 2 false nt ta w (relM 2 1 3 (P i)) (P j) + (KK 2 2 false nt ta w (relM 2 1 3 (P i)) (P j) + KK 2 2 false nt ta w (P i) (P j)))
    simp only [KK, cond_true, cond_false, mul_add, sum_add_distrib, show relM 2 1 3 (P i) 0 0 = P i 0 0 from rfl]; ring
  --> ⊢ ∑ i ∈ range N, D c i • (gs 2 (P i) + tr (gs 2 (P i))) = Y + tr Y
  · rw [r.eq (PD.rep k.1)]; /-> ⊢ … = GS.sw 2 { n := N, W := D c, M := P } + tr (GS.sw 2 { n := N, W := D c, M := P }) -/ simp [GS.sw, sum_add_distrib]

lemma sum_blk {E : Type} [AddCommMonoid E] {o : ℕ → ℕ} {nb} (h0 : o 0 = 0) (h : ∀ b < nb, o b ≤ o (b + 1)) (f : ℕ → E) :
    ∑ i ∈ range (o nb), f i = ∑ b ∈ range nb, ∑ i ∈ range (o (b + 1) - o b), f (o b + i) := by
  induction nb with
  --> h : ∀ b < 0, o b ≤ o (b + 1)
  --> ⊢ ∑ i ∈ range (o 0), f i = ∑ b ∈ range 0, ∑ i ∈ range (o (b + 1) - o b), f (o b + i)
  | zero => simp [h0]
  --> k : ℕ
  --> ih : (∀ b < k, o b ≤ o (b + 1)) → ∑ i ∈ range (o k), f i = ∑ b ∈ range k, ∑ i ∈ range (o (b + 1) - o b), f (o b + i)
  --> h : ∀ b < k + 1, o b ≤ o (b + 1)
  --> ⊢ ∑ i ∈ range (o (k + 1)), f i = ∑ b ∈ range (k + 1), ∑ i ∈ range (o (b + 1) - o b), f (o b + i)
  | succ k ih => rw [sum_range_succ, ← ih fun b hb => h b (by omega), ← sum_range_add, Nat.add_sub_cancel' (h k (by omega))]
lemma itz {p : Prop} {i : Decidable p} (h : @ite ℕ p i 0 1 = 0) : p := by by_contra k; simp [k] at h
def CBlk (n m nt : ℕ) (ta w : ℕ → ℝ) (nc : ℕ) (W : Mt) (M : ℕ → Mt) (o o2 ix : ℕ → ℕ) (W2 : Mt) (th : Mt) (b : ℕ) : Prop :=
  o b ≤ o (b + 1) ∧ o2 b ≤ o2 (b + 1) ∧ (∀ k < o2 (b + 1) - o2 b, o b ≤ ix (o2 b + k) ∧ ix (o2 b + k) < o (b + 1)) ∧
  Blk n m false nt ta w nc (o (b + 1) - o b) (fun i => M (o b + i))
    (fun c i => W c (o b + i) - ∑ k ∈ range (o2 (b + 1) - o2 b), if ix (o2 b + k) = o b + i then W2 c (o2 b + k) else 0) (fun c => th c b)
/-- Compression, block by block. -/
lemma compress {m nt ta w κ} (h : Maj nt ta w κ m) (hm : m ≤ n) (nc N N2 nb W M o o2 ix W2 th) (h1 : o 0 = 0 ∧ o2 0 = 0 ∧ o nb = N ∧ o2 nb = N2)
    (h2 : ∀ b < nb, CBlk n m nt ta w nc W M o o2 ix W2 th b) (c) (hc : c < nc) :
    ∃ X Y : Sw n, Rep ⟨N, W c, M⟩ X ∧ Rep ⟨N2, W2 c, fun i => M (ix i)⟩ Y ∧ Wk m κ (X - Y) (∑ b ∈ range nb, th c b) := by
  obtain ⟨a, a2, rfl, rfl⟩ := h1
  --> a : o 0 = 0;  a2 : o2 0 = 0
  --> ⊢ ∃ X Y, Rep { n := o nb, W := W c, M := M } X ∧ Rep { n := o2 nb, W := W2 c, M := fun i => M (ix i) } Y ∧ …
  have s1 := sum_blk (E := ℝ) a fun b hb => (h2 b hb).1
  --> s1 : ∀ (f : ℕ → ℝ), ∑ i ∈ range (o nb), f i = ∑ b ∈ range nb, ∑ i ∈ range (o (b + 1) - o b), f (o b + i)
  have s2 := sum_blk (E := ℝ) a2 fun b hb => (h2 b hb).2.1
  --> s2 : ∀ (f : ℕ → ℝ), ∑ i ∈ range (o2 nb), f i = ∑ b ∈ range nb, ∑ i ∈ range (o2 (b + 1) - o2 b), f (o2 b + i)
  have ex : ∀ b ∈ range nb, ∀ k ∈ range (o2 (b + 1) - o2 b), ∃ i < o (b + 1) - o b, ix (o2 b + k) = o b + i := fun b hb k hk =>
    have := (h2 b (mem_range.1 hb)).2.2.1 k (mem_range.1 hk); ⟨ix (o2 b + k) - o b, by omega, by omega⟩
  refine ⟨∑ b ∈ range nb, ∑ i ∈ range (o (b + 1) - o b), W c (o b + i) • gs n (M (o b + i)),
    ∑ b ∈ range nb, ∑ k ∈ range (o2 (b + 1) - o2 b), W2 c (o2 b + k) • gs n (M (ix (o2 b + k))), fun v => ?_, fun v => ?_, ?_⟩
  --> v : Cf n
  --> ⊢ (∑ b ∈ range nb, ∑ i ∈ range (o (b + 1) - o b), W c (o b + i) • gs n (M (o b + i))) v = { n := o nb, W := W c, M := M }.ev (pad v 0) (pad v 1) (pad v 2)
  · simp only [GS.ev, s1, sum_ap]
    --> ⊢ ∑ x ∈ range nb, ∑ i ∈ range (o (x + 1) - o x), (W c (o x + i) • gs n (M (o x + i))) v = ∑ b ∈ range nb, ∑ i ∈ range (o (b + 1) - o b), W c (o b + i) * ga (M (o b + i)) (pad v 0) (pad v 1) (pad v 2)
    exact sum_congr rfl fun b hb => sum_congr rfl fun i hi => by rw [smul_ap, gs_ap ((h2 b (mem_range.1 hb)).2.2.2.1 i (mem_range.1 hi)).isG]; /-> b : ℕ;  hb : b ∈ range nb;  i : ℕ;  hi : i ∈ range (o (b + 1) - o b)  ⊢ W c (o b + i) * gv ((fun i => M (o b + i)) i) v = … -/ rfl
  --> v : Cf n
  --> ⊢ (∑ b ∈ range nb, ∑ k ∈ range (o2 (b + 1) - o2 b), W2 c (o2 b + k) • gs n (M (ix (o2 b + k)))) v = ….ev (pad v 0) (pad v 1) (pad v 2)
  · simp only [GS.ev, s2, sum_ap]
    --> ⊢ ∑ x ∈ range nb, ∑ i ∈ range (o2 (x + 1) - o2 x), (W2 c (o2 x + i) • gs n (M (ix (o2 x + i)))) v = ∑ b ∈ range nb, ∑ i ∈ range (o2 (b + 1) - o2 b), W2 c (o2 b + i) * ga (M (ix (o2 b + i))) (pad v 0) (pad v 1) (pad v 2)
    refine sum_congr rfl fun b hb => sum_congr rfl fun k hk => ?_
    --> b : ℕ;  hb : b ∈ range nb;  k : ℕ;  hk : k ∈ range (o2 (b + 1) - o2 b)
    --> ⊢ (W2 c (o2 b + k) • gs n (M (ix (o2 b + k)))) v = W2 c (o2 b + k) * ga (M (ix (o2 b + k))) (pad v 0) (pad v 1) (pad v 2)
    obtain ⟨i, hi, e⟩ := ex b hb k hk
    --> i : ℕ;  hi : i < o (b + 1) - o b;  e : ix (o2 b + k) = o b + i
    rw [e, smul_ap, gs_ap ((h2 b (mem_range.1 hb)).2.2.2.1 i hi).isG]; /-> ⊢ W2 c (o2 b + k) * gv ((fun i => M (o b + i)) i) v = W2 c (o2 b + k) * ga (M (o b + i)) (pad v 0) (pad v 1) (pad v 2) -/ rfl
  --> ⊢ Wk m κ (∑ b ∈ range nb, ∑ i ∈ range (o (b + 1) - o b), W c (o b + i) • gs n (M (o b + i)) - ∑ b ∈ range nb, ∑ k ∈ range (o2 (b + 1) - o2 b), W2 c (o2 b + k) • gs n (M (ix (o2 b + k)))) (∑ b ∈ range nb, th c b)
  · rw [← sum_sub_distrib]
    --> ⊢ Wk m κ (∑ x ∈ range nb, (∑ i ∈ range (o (x + 1) - o x), W c (o x + i) • gs n (M (o x + i)) - ∑ k ∈ range (o2 (x + 1) - o2 x), W2 c (o2 x + k) • gs n (M (ix (o2 x + k))))) (∑ b ∈ range nb, th c b)
    refine Wk.sum _ fun b hb => (Blk.wk h hm (h2 b (mem_range.1 hb)).2.2.2 hc).cg ?_
    --> b : ℕ;  hb : b ∈ range nb
    --> ⊢ ∑ i ∈ range (o (b + 1) - o b), (W c (o b + i) - ∑ k ∈ range (o2 (b + 1) - o2 b), if ix (o2 b + k) = o b + i then W2 c (o2 b + k) else 0) • gs n (M (o b + i)) = ∑ i ∈ range (o (b + 1) - o b), W c (o b + i) • gs n (M (o b + i)) - ∑ k ∈ range (o2 (b + 1) - o2 b), W2 c (o2 b + k) • gs n (M (ix (o2 b + k)))
    simp only [sub_smul, sum_sub_distrib, sum_smul]; rw [sum_comm]; congr 1
    --> ⊢ ∑ y ∈ range (o2 (b + 1) - o2 b), ∑ x ∈ range (o (b + 1) - o b), (if ix (o2 b + y) = o b + x then W2 c (o2 b + y) else 0) • gs n (M (o b + x)) = …
    refine sum_congr rfl fun k hk => ?_
    --> k : ℕ;  hk : k ∈ range (o2 (b + 1) - o2 b)
    --> ⊢ ∑ x ∈ range (o (b + 1) - o b), (if ix (o2 b + k) = o b + x then W2 c (o2 b + k) else 0) • gs n (M (o b + x)) = …
    obtain ⟨i, hi, e⟩ := ex b hb k hk
    --> i : ℕ;  hi : i < o (b + 1) - o b;  e : ix (o2 b + k) = o b + i
    simp [e, ite_smul, hi]

/-! The kinetic energy operator on a Gaussian. -/
lemma TT_gauss {f : Sw 1} {a K : ℝ} {c} (h : ∀ x, f ![x] = Real.exp (-(a * ‖x + c‖ ^ 2)) * K) :
    (∀ k x, DD 0 k f ![x] = -2 * a * (x + c) k * f ![x]) ∧ ∀ x, TT 0 f ![x] = a * (3 - 2 * (a * ‖x + c‖ ^ 2)) * f ![x] := by
  have d1 : ∀ k x, DD 0 k f ![x] = -2 * a * (x + c) k * f ![x] := fun k x =>
    (DD1_eq (((quad_der (‖x + c‖ ^ 2) ((x + c) k)).const_mul a).neg.exp.mul_const K) fun t => by rw [h, add_right_comm, nrm_shift]; rfl).trans (by simp [h]; /-> k : Fin 3;  x : Space  ⊢ Real.exp (-(a * ‖x + c‖ ^ 2)) * (a * (2 * (x.ofLp k + c.ofLp k))) * K = 2 * a * (x.ofLp k + c.ofLp k) * (Real.exp (-(a * ‖x + c‖ ^ 2)) * K) -/ ring)
  have d2 : ∀ k x, DD 0 k (DD 0 k f) ![x] = (-2 * a + 4 * a ^ 2 * (x + c) k ^ 2) * f ![x] := fun k x =>
    (DD1_eq ((((hasDerivAt_id (0 : ℝ)).const_add ((x + c) k)).const_mul (-2 * a)).mul (f.line1 x k)) fun t => by
      --> k : Fin 3;  x : Space;  t : ℝ
      --> ⊢ ((DD 0 k) f) ![x + t • ee k] = ((fun y => -2 * a * ((x + c).ofLp k + id y)) * fun t => f ![x + t • ee k]) t
      rw [d1, add_right_comm]; simp [ee]).trans (by simp [d1]; /-> k : Fin 3;  x : Space  ⊢ -(2 * a * f ![x]) + 2 * a * (x.ofLp k + c.ofLp k) * (2 * a * (x.ofLp k + c.ofLp k) * f ![x]) = (-(2 * a) + 4 * a ^ 2 * (x.ofLp k + c.ofLp k) ^ 2) * f ![x] -/ ring)
  exact ⟨d1, fun x => by simp only [TT_def, smul_ap, sum_ap, d2, norm3]; simp only [Fin.sum_univ_three]; /-> x : Space  ⊢ -1 / 2 * ((-2 * a + 4 * a ^ 2 * (x + c).ofLp 0 ^ 2) * f ![x] + (-2 * a + 4 * a ^ 2 * (x + c).ofLp 1 ^ 2) * f ![x] + (-2 * a + 4 * a ^ 2 * (x + c).ofLp 2 ^ 2) * f ![x]) = a * (3 - 2 * (a * ((x + c).ofLp 0 ^ 2 + (x + c).ofLp 1 ^ 2 + (x + c).ofLp 2 ^ 2))) * f ![x] -/ ring⟩
lemma gs_TT {M} (h : pd (n + 1) M) {ε : ℝ} (e0 : 0 < ε) (v) :
    |TT 0 (gs (n + 1) M) v - M 1 1 * ((3 - 2 / ε) * gv (tiltM 1 (0 / M 1 1) M) v + 2 / ε * gv (tiltM 1 (-ε / M 1 1) M) v)| ≤
      16 * ε * M 1 1 * gv (tiltM 1 (1 / 2 / M 1 1) M) v := by
  have hn : n < 3 := by have := h.ar; /-> this : n + 1 = 1 ∨ n + 1 = 2 ∨ n + 1 = 3 -/ omega
  have p := (h.isG.mrg hn).1
  --> p : 0 < M 1 1
  obtain ⟨x, w, rfl⟩ : ∃ x w, v = Matrix.vecCons x w := ⟨_, _, (Matrix.cons_head_tail v).symm⟩
  --> ⊢ |((TT 0) (gs (n + 1) M)) (Matrix.vecCons x w) - M 1 1 * ((3 - 2 / ε) * gv (tiltM 1 (0 / M 1 1) M) (Matrix.vecCons x w) + 2 / ε * gv (tiltM 1 (-ε / M 1 1) M) (Matrix.vecCons x w))| ≤ 16 * ε * M 1 1 * gv (tiltM 1 (1 / 2 / M 1 1) M) (Matrix.vecCons x w)
  have := (TT_gauss (f := slc (s0 n) w (gs (n + 1) M)) fun x => by rw [slc_ap, jn0, gs_ap h.isG, (gv_cons hn _ _ _).1, ga_split p.ne']).2 x
  --> this : ((TT 0) ((slc (s0 n) w) (gs (n + 1) M))) ![x] = M 1 1 * (3 - 2 * (M 1 1 * ‖x + cen M (pad w 0) (pad w 1)‖ ^ 2)) * ((slc (s0 n) w) (gs (n + 1) M)) ![x]
  rw [slc_TT, slc_ap, slc_ap, jn0, gs_ap h.isG] at this
  --> this : ((TT ((s0 n) (Sum.inl 0))) (gs (n + 1) M)) (Matrix.vecCons x w) = … * gv M (Matrix.vecCons x w)
  erw [this]
  --> ⊢ |M 1 1 * (3 - 2 * (M 1 1 * ‖x + cen M (pad w 0) (pad w 1)‖ ^ 2)) * gv M (Matrix.vecCons x w) - …| ≤ …
  simp only [(gv_cons hn _ _ _).1, ga_tilt p.ne', zero_mul, Real.exp_zero]
  --> ⊢ |… * ga M x (pad w 0) (pad w 1) - M 1 1 * ((3 - 2 / ε) * (1 * ga M x (pad w 0) (pad w 1)) + 2 / ε * (Real.exp (-ε * (M 1 1 * ‖x + cen M (pad w 0) (pad w 1)‖ ^ 2)) * ga M x (pad w 0) (pad w 1)))| ≤ 16 * ε * M 1 1 * (Real.exp (1 / 2 * (M 1 1 * ‖x + cen M (pad w 0) (pad w 1)‖ ^ 2)) * ga M x (pad w 0) (pad w 1))
  have q0 : 0 ≤ M 1 1 * ‖x + cen M (pad w 0) (pad w 1)‖ ^ 2 := by positivity
  have g0 : 0 < ga M x (pad w 0) (pad w 1) := Real.exp_pos _
  generalize M 1 1 * ‖x + cen M (pad w 0) (pad w 1)‖ ^ 2 = q at *
  --> q : ℝ;  this : … = M 1 1 * (3 - 2 * q) * gv M (Matrix.vecCons x w);  q0 : 0 ≤ q
  --> ⊢ |M 1 1 * (3 - 2 * q) * ga M x (pad w 0) (pad w 1) - M 1 1 * (… + 2 / ε * (Real.exp (-ε * q) * ga M x (pad w 0) (pad w 1)))| ≤ 16 * ε * M 1 1 * (Real.exp (1 / 2 * q) * ga M x (pad w 0) (pad w 1))
  generalize ga M x (pad w 0) (pad w 1) = g at *
  --> g : ℝ;  g0 : 0 < g
  --> ⊢ |M 1 1 * (3 - 2 * q) * g - M 1 1 * ((3 - 2 / ε) * (1 * g) + 2 / ε * (Real.exp (-ε * q) * g))| ≤ 16 * ε * M 1 1 * (Real.exp (1 / 2 * q) * g)
  have h1 := Real.add_one_le_exp (-ε * q)
  --> h1 : -ε * q + 1 ≤ Real.exp (-ε * q)
  have h2 : Real.exp (-ε * q) ≤ 1 - ε * q + (ε * q) ^ 2 := by
    have a := Real.add_one_le_exp (ε * q)
    --> a : ε * q + 1 ≤ Real.exp (ε * q)
    have b : 0 ≤ ε * q := by positivity
    rw [neg_mul, Real.exp_neg, inv_le_iff_one_le_mul₀ (Real.exp_pos _)]
    --> ⊢ 1 ≤ (1 - ε * q + (ε * q) ^ 2) * Real.exp (ε * q)
    nlinarith [mul_le_mul_of_nonneg_left a (show 0 ≤ 1 - ε * q + (ε * q) ^ 2 by nlinarith), pow_nonneg b 3]
  have h3 : q ^ 2 ≤ 8 * Real.exp (1 / 2 * q) := by nlinarith [Real.quadratic_le_exp_of_nonneg (x := 1 / 2 * q) (by positivity)]
  calc _ = |2 * M 1 1 * g / ε * (Real.exp (-ε * q) - 1 + ε * q)| := by rw [← abs_neg]; congr 1; field_simp; /-> ⊢ -((3 - 2 * q) * ε - (3 * ε - 2 + 2 * Real.exp (-(q * ε)))) = 2 * (Real.exp (-(q * ε)) - 1 + q * ε) -/ ring
    _ ≤ 2 * M 1 1 * g / ε * (ε ^ 2 * (8 * Real.exp (1 / 2 * q))) := by
      rw [abs_of_nonneg (mul_nonneg (by positivity) (by linarith))]; gcongr; /-> ⊢ Real.exp (-ε * q) - 1 + ε * q ≤ ε ^ 2 * (8 * Real.exp (1 / 2 * q)) -/ nlinarith [mul_le_mul_of_nonneg_left h3 (sq_nonneg ε)]
    _ = _ := by field_simp; /-> ⊢ 2 * 8 = 16 -/ ring
end U
end

noncomputable section
open MeasureTheory Finset
namespace U
variable {n : ℕ}

/-! Functions approximated by sums of Gaussians. -/
section rep
variable {A B : GS}
lemma Rep.add {X Y : Sw n} (h : Rep A X) (k : Rep B Y) : Rep (A.add B) (X + Y) := fun v => by simp [h v, k v]
lemma Rep.sc {X : Sw n} (h : Rep A X) (c : ℝ) : Rep (A.sc c) (c • X) := fun v => by simp [h v]
lemma Rep.mulS {X Y : Sw n} (h : Rep A X) (k : Rep B Y) : Rep (A.mul B) (mulS X Y) := fun v => by simp [h v, k v]
lemma Rep.tr {X : Sw 2} (h : Rep A X) : Rep (A.rel 2 1 4) (tr X) := rep2.2 fun _ _ => by simp [rep2.1 h]
lemma Rep.p01 {X : Sw 3} (h : Rep A X) : Rep (A.rel 2 1 3) (p01 X) := rep3.2 fun _ _ _ => by simp [rep3.1 h]
lemma Rep.p12 {X : Sw 3} (h : Rep A X) : Rep (A.rel 1 3 2) (p12 X) := rep3.2 fun _ _ _ => by simp [rep3.1 h]
lemma Rep.ten1 {f X : Sw 1} (h : Rep A f) (k : Rep B X) : Rep ((A.rel 1 4 4).mul (B.rel 4 1 2)) (ten f X) := rep2.2 fun _ _ => by simp [rep1.1 h, rep1.1 k]
lemma Rep.mAt {f : Sw 1} {X : Sw (n + 1)} (h : Rep A f) (k : Rep B X) : Rep (B.mul (A.rel 1 4 4)) (mAt 0 f X) := fun v => by
  --> ⊢ (((U.mAt 0) f) X) v = (B.mul (GS.rel 1 4 4 A)).ev (pad v 0) (pad v 1) (pad v 2)
  simp [rep1.1 h, k v, pad, mul_comm]
lemma Rep.mrg {X : Sw (n + 1)} (h : Rep A X) (p : PD 1 A) (hn : n < 3 := by decide) : Rep A.marg (mrg X) := fun v => by
  --> ⊢ (U.mrg X) v = A.marg.ev (pad v 0) (pad v 1) (pad v 2)
  rw [(gv_cons hn 0 0 v).2, GS.ev_marg p, mrg_ap]; congr 1; ext x; rw [h]; /-> x : Space  ⊢ A.ev (pad (Matrix.vecCons x v) 0) (pad (Matrix.vecCons x v) 1) (pad (Matrix.vecCons x v) 2) = A.ev x (pad v 0) (pad v 1) -/ interval_cases n <;> rfl
lemma con_eq (f) (X : Sw (n + 1)) : con f X = mrg (mAt 0 f X) := by ext; /-> v✝ : Cf n  ⊢ ((con f) X) v✝ = (mrg (((mAt 0) f) X)) v✝ -/ simp [con_ap, mrg_ap]
lemma Rep.con {f : Sw 1} {X : Sw 2} (h : Rep A f) (k : Rep B X) (p : PD 1 (B.mul (A.rel 1 4 4))) : Rep (B.mul (A.rel 1 4 4)).marg (con f X) := by
  rw [con_eq]; /-> ⊢ Rep (B.mul (GS.rel 1 4 4 A)).marg (U.mrg (((U.mAt 0) f) X)) -/ exact (h.mAt k).mrg p
lemma Rep.cmp {X Y : Sw 2} (h : Rep A X) (k : Rep B Y) (p : PD 1 ((B.rel 1 4 2).mul (A.rel 2 1 4))) : Rep ((B.rel 1 4 2).mul (A.rel 2 1 4)).marg (cmp X Y) :=
  Rep.mrg (X := U.p01 (chn X Y)) (rep3.2 fun _ _ _ => by simp [rep2.1 h, rep2.1 k, mul_comm]) p
def m20 : Sw 2 →ₗ[ℝ] Sw 3 →ₗ[ℝ] Sw 3 := prd (fun v => ![v 2, v 0]) _ ⟨fun _ _ => by simp, fun _ _ => by simp⟩ idlin fun _ _ h => h
@[simp] lemma m20_ap (B Y x y z) : m20 B Y ![x, y, z] = B ![z, x] * Y ![x, y, z] := rfl
def cadj (B : Sw 2) (Y : Sw 3) : Sw 2 := mrg (m20 B (p01 (p12 Y)))
lemma Rep.cadj {X : Sw 2} {Y : Sw 3} (h : Rep A X) (k : Rep B Y) (p : PD 1 ((A.rel 2 4 1).mul (B.rel 3 1 2))) : Rep ((A.rel 2 4 1).mul (B.rel 3 1 2)).marg (cadj X Y) :=
  Rep.mrg (rep3.2 fun _ _ _ => by simp [rep2.1 h, rep3.1 k, m20_ap]) p
lemma chn_adj (A B Y) : ⟪chn A B, Y⟫ = ⟪A, cadj B Y⟫ := by
  have : ⟪chn A B, Y⟫ = ∫ v, mulS (p01 (p12 (chn A B))) (p01 (p12 Y)) v := ((pm_ip _ _ _).trans (pm_ip _ _ _)).symm
  rw [this, mrg_int, ip_def]; congr 1; ext v; rw [eta2 v]
  --> v : Cf 2
  --> ⊢ (mrg ((mulS (p01 (p12 ((chn A) B)))) (p01 (p12 Y)))) ![v 0, v 1] = A ![v 0, v 1] * (cadj B Y) ![v 0, v 1]
  rw [cadj, mrg_ap, mrg_ap, ← integral_const_mul]; congr 1; ext x; erw [m20_ap]; /-> x : Space  ⊢ … ![x, v 0, v 1] = A ![v 0, v 1] * (B ![v 1, x] * (p01 (p12 Y)) ![x, v 0, v 1]) -/ simp [mul_assoc]
end rep

def gsum (N : ℕ) (w al : ℕ → ℝ) (s : ℝ) : ℝ := ∑ k ∈ range N, w k * Real.exp (-(al k * s))
def lin3 (a b c : ℝ) (p : ℕ) : ℝ := if p = 0 then a else if p = 1 then b else if p = 2 then c else 0
def g1L (N : ℕ) (w al c : ℕ → ℝ) : GS := ⟨N, w, fun i p q => al i * lin3 (-c i) 1 0 p * lin3 (-c i) 1 0 q⟩
def gemL (N : ℕ) (w al : ℕ → ℝ) : GS := ⟨N, w, fun i p q => al i * lin3 0 1 (-1) p * lin3 0 1 (-1) q⟩
def zz (c : ℝ) : Space := !₂[0, 0, c]
lemma g1L_ev (N w al c x y z) : (g1L N w al c).ev x y z = ∑ k ∈ range N, w k * Real.exp (-(al k * ‖x - zz (c k)‖ ^ 2)) :=
  sum_congr rfl fun k _ => by simp only [g1L, ga, norm3]; congr 3; simp [qf, lin3, dt, zz]; /-> ⊢ al k * c k * c k + -(2 * (al k * c k * x.ofLp 2)) + al k * (x.ofLp 0 * x.ofLp 0 + x.ofLp 1 * x.ofLp 1 + x.ofLp 2 * x.ofLp 2) = al k * (x.ofLp 0 ^ 2 + x.ofLp 1 ^ 2 + (x.ofLp 2 - c k) ^ 2) -/ ring
lemma gemL_ev (N w al x y z) : (gemL N w al).ev x y z = gsum N w al (‖x - y‖ ^ 2) :=
  sum_congr rfl fun k _ => by simp only [gemL, ga, norm3]; congr 3; simp [qf, lin3, dt]; /-> ⊢ al k * (x.ofLp 0 * x.ofLp 0 + x.ofLp 1 * x.ofLp 1 + x.ofLp 2 * x.ofLp 2) + al k * (y.ofLp 0 * y.ofLp 0 + y.ofLp 1 * y.ofLp 1 + y.ofLp 2 * y.ofLp 2) + -(2 * (al k * (x.ofLp 0 * y.ofLp 0 + x.ofLp 1 * y.ofLp 1 + x.ofLp 2 * y.ofLp 2))) = al k * ((x.ofLp 0 - y.ofLp 0) ^ 2 + (x.ofLp 1 - y.ofLp 1) ^ 2 + (x.ofLp 2 - y.ofLp 2) ^ 2) -/ ring
lemma g1L_rep {N al} (h : ∀ k < N, 0 < al k) (w c) : Rep (g1L N w al c) ((g1L N w al c).sw 1) := PD.rep fun k hk => by simpa [pd, g1L, lin3] using h k hk
def Vf (N : ℕ) (w al : ℕ → ℝ) : Sw 1 := (g1L N w al fun _ => 0).sw 1
lemma Vf_ap {N al} (h : ∀ k < N, 0 < al k) (w x) : Vf N w al ![x] = gsum N w al (‖x‖ ^ 2) := by
  rw [Vf, rep1.1 (g1L_rep h _ _), g1L_ev, show zz 0 = 0 by ext i; fin_cases i <;> rfl, sub_zero]; /-> ⊢ ∑ k ∈ range N, w k * Real.exp (-(al k * ‖x‖ ^ 2)) = gsum N w al (‖x‖ ^ 2) -/ rfl
lemma Rep.mV {N al} (h : ∀ k < N, 0 < al k) (w) {B} {X : Sw 2} (k : Rep B X) : Rep (B.mul (gemL N w al)) (mV 0 1 (Vf N w al) X) :=
  rep2.2 fun _ _ => by simp [rep2.1 k, Vf_ap h, gemL_ev, mul_comm]
lemma Rep.kerV {N al} (h : ∀ k < N, 0 < al k) (w) {B} {X : Sw 1} (k : Rep B X) : Rep ((B.rel 1 4 4).mul (gemL N w al)) (kerV (Vf N w al) X) :=
  rep2.2 fun _ _ => by simp [rep1.1 k, Vf_ap h, gemL_ev, mul_comm]
def nZ (k : ℕ) : ℝ := if k = 0 then 4 else if k = 1 then 2 else 1
def nC (k : ℕ) : ℝ := if k = 0 then -1.292 else if k = 1 then 0.843 else if k = 2 then 3.079 else if k = 3 then -4.462 else 4.866
def shf (V : Sw 1) (c : Space) : Sw 1 := mk1 (fun x => V ![x - c]) (by simpa [sub_eq_add_neg] using V.sm1.aff (ContinuousLinearMap.id ℝ Space) (fun _ h => h) (-c))
def Vn (V : Sw 1) : Sw 1 := ∑ k ∈ range 5, (-nZ k) • shf V (zz (nC k))
lemma Vn_ap (V x) : Vn V ![x] = ∑ k ∈ range 5, -nZ k * V ![x - zz (nC k)] := by simp [Vn, shf]
lemma Vn_rep {N al} (h : ∀ k < N, 0 < al k) (w) :
    Rep (g1L (5 * N) (fun i => -nZ (i / N) * w (i % N)) (fun i => al (i % N)) fun i => nC (i / N)) (Vn (Vf N w al)) := rep1.2 fun x => by
  --> ⊢ (Vn (Vf N w al)) ![x] = (g1L (5 * N) (fun i => -nZ (i / N) * w (i % N)) (fun i => al (i % N)) fun i => nC (i / N)).ev x 0 0
  simp only [Vn_ap, Vf_ap h, g1L_ev, gsum, mul_sum, ← sum_dm, mul_assoc]
def gone (a c : ℝ) : GS := g1L 1 (fun _ => 1) (fun _ => a) fun _ => c
lemma ginv {a c A} {g : Sw 1} {X B : Sw (n + 1)} (hg : Rep (gone a c) g) (h : Rep A X) (k : Rep (A.mul ((gone (-a) c).rel 1 4 4)) B) : mAt 0 g B = X :=
  Rep.eq (hg.mAt k) fun v => by simp [h v, gone, g1L_ev, mul_assoc, ← Real.exp_add]

def Ob (m : ℕ) (κ : ℝ) (X : Sw n) (L : GS) (ε : ℝ) : Prop := ∃ Y, Rep L Y ∧ Wk m κ (X - Y) ε
section ob
variable {m : ℕ} {κ a b : ℝ} {X Y : Sw n} {A B : GS}
lemma Rep.ob (h : Rep A X) (m κ) : Ob m κ X A 0 := ⟨X, h, by simpa using Wk.zero⟩
lemma Ob.nn (h : Ob m κ X A a) : 0 ≤ a := h.choose_spec.2.1
lemma Ob.sub (h : Ob m κ X A a) (k : Rep A Y) : Wk m κ (X - Y) a := by obtain ⟨Z, r, w⟩ := h; /-> Z : Sw n;  r : Rep A Z;  w : Wk m κ (X - Z) a -/ rwa [k.eq r]
lemma Ob.cg (h : Ob m κ X A a) (e : X = Y) : Ob m κ Y A a := e ▸ h
lemma Wk.ob (h : Wk m κ X a) : Ob m κ X GS.nil a := ⟨0, fun _ => rfl, by simpa⟩
lemma Ob.wk {W M} (h : Ob m κ X ⟨0, W, M⟩ a) : Wk m κ X a := by simpa using h.sub (Y := 0) fun _ => rfl
lemma Ob.add (h : Ob m κ X A a) (k : Ob m κ Y B b) : Ob m κ (X + Y) (A.add B) (a + b) := by
  obtain ⟨_, r, w⟩ := h; obtain ⟨_, s, u⟩ := k; /-> r : Rep A w✝¹;  w : Wk m κ (X - w✝¹) a;  s : Rep B w✝;  u : Wk m κ (Y - w✝) b -/ exact ⟨_, r.add s, (w.add u).cg (by abel)⟩
lemma Ob.addW (h : Ob m κ X A a) (k : Wk m κ Y b) : Ob m κ (X + Y) A (a + b) := by
  obtain ⟨_, r, w⟩ := h; /-> r : Rep A w✝;  w : Wk m κ (X - w✝) a -/ exact ⟨_, r, (w.add k).cg (by abel)⟩
lemma Ob.lin {n' m' κ'} (h : Ob m κ X A a) (op : Sw n →ₗ[ℝ] Sw n') (r : ∀ Y, Rep A Y → Rep B (op Y)) (w : ∀ Z, Wk m κ Z a → Wk m' κ' (op Z) b) :
    Ob m' κ' (op X) B b := by obtain ⟨Y, s, u⟩ := h; /-> Y : Sw n;  s : Rep A Y;  u : Wk m κ (X - Y) a -/ exact ⟨_, r Y s, by simpa using w _ u⟩
lemma Ob.map {m' κ'} (h : Ob m κ X A a) (w : ∀ Z : Sw n, Wk m κ Z a → Wk m' κ' Z b) : Ob m' κ' X A b := h.lin LinearMap.id (fun _ h => h) w
lemma Ob.perm (h : Ob m κ X A a) (p q : ℕ → ℕ) (k : ∀ i < A.n, p i < A.n ∧ q (p i) = i) : Ob m κ X (A.perm p) a :=
  h.lin LinearMap.id (fun _ h => h.perm p q k) fun _ h => h
lemma Ob.sc (h : Ob m κ X A a) (c : ℝ) : Ob m κ (c • X) (A.sc c) (|c| * a) := h.lin (c • LinearMap.id) (fun _ h => h.sc c) fun _ h => h.smul c
lemma Ob.cmpr (h : Ob m κ X A a) (k : ∃ X Y : Sw n, Rep A X ∧ Rep B Y ∧ Wk m κ (X - Y) b) : Ob m κ X B (a + b) := by
  obtain ⟨X, Y, r, s, w⟩ := k; /-> h : Ob m κ X✝ A a;  Y : Sw n;  r : Rep A X;  s : Rep B Y;  w : Wk m κ (X - Y) b  ⊢ Ob m κ X✝ B (a + b) -/ exact ⟨Y, s, ((h.sub r).add w).cg (by abel)⟩
def Sc (s c δ : ℝ) : Prop := |s - c| ≤ δ
lemma Sc.le {s c δ} (h : Sc s c δ) : s ≤ c + δ := by linarith [(abs_le.1 h).2]
lemma Sc.ge {s c δ} (h : Sc s c δ) : c - δ ≤ s := by linarith [(abs_le.1 h).1]
lemma Sc.eq {s c} (h : s = c) : Sc s c 0 := by simp [Sc, h]
lemma Sc.add {s c δ s' c' δ'} (h : Sc s c δ) (k : Sc s' c' δ') : Sc (s + s') (c + c') (δ + δ') :=
  abs_le.2 ⟨by linarith [h.ge, k.ge], by linarith [h.le, k.le]⟩
lemma Sc.sc {s c δ} (h : Sc s c δ) (t : ℝ) : Sc (t * s) (t * c) (|t| * δ) := by
  rw [Sc, ← mul_sub, abs_mul]; exact mul_le_mul_of_nonneg_left h (abs_nonneg t)
lemma Ob.scA {s c δ} (h : Ob m κ X A a) (hs : Sc s c δ) (k : Wk m κ X b) : Ob m κ (s • X) (A.sc c) (|c| * a + δ * b) :=
  ((h.sc c).addW ((k.smul (s - c)).mono (mul_le_mul_of_nonneg_right hs k.1))).cg (by module)
lemma Wk.le (h : Wk 0 1 X a) : nm 0 1 X ≤ a := by simpa using h.norm
lemma Ob.ipE (h : Ob m κ X A a) (k : Rep B Y) (hY : nm m κ Y ≤ b) (p : PD n A) (q : PD n B) : Sc ⟪X, Y⟫ (ipL n A B) (a * b) := by
  obtain ⟨Z, r, w⟩ := h
  --> Z : Sw n;  r : Rep A Z;  w : Wk m κ (X - Z) a
  rw [Sc, ← r.ip k p q, ← inner_sub_left]; /-> ⊢ |⟪X - Z, Y⟫| ≤ a * b -/ exact (w.abs Y).trans (mul_le_mul_of_nonneg_left hY w.1)
lemma Ob.ip {Z : Sw n} {c d} (h : Ob m κ X A a) (k : Ob 0 1 Y B c) (hY : nm m κ Y ≤ b) (r : Rep A Z) (hZ : Wk 0 1 Z d) (p : PD n A) (q : PD n B) :
    Sc ⟪X, Y⟫ (ipL n A B) (a * b + c * d) := by
  obtain ⟨T, s, w⟩ := k
  --> T : Sw n;  s : Rep B T;  w : Wk 0 1 (Y - T) c
  have : ⟪X, Y⟫ - ⟪Z, T⟫ = ⟪X - Z, Y⟫ + ⟪Y - T, Z⟫ := by rw [inner_sub_left, inner_sub_left, real_inner_comm Z, real_inner_comm Z]; /-> ⊢ ⟪X, Y⟫ - ⟪Z, T⟫ = ⟪X, Y⟫ - ⟪Z, Y⟫ + (⟪Z, Y⟫ - ⟪Z, T⟫) -/ ring
  rw [Sc, ← r.ip s p q, this]
  --> ⊢ |⟪X - Z, Y⟫ + ⟪Y - T, Z⟫| ≤ a * b + c * d
  exact (abs_add_le _ _).trans (add_le_add (((h.sub r).abs Y).trans (mul_le_mul_of_nonneg_left hY h.nn)) ((w.abs Z).trans (mul_le_mul_of_nonneg_left hZ.le w.1)))
lemma Ob.bil {n' n'' c d} {C} {Y : Sw n'} (op : Sw n →ₗ[ℝ] Sw n' →ₗ[ℝ] Sw n'') (hb : ∀ X Y, ‖op X Y‖ ≤ ‖X‖ * ‖Y‖) (h : Ob 0 1 X A a) (k : Ob 0 1 Y B b)
    (hX : Wk 0 1 X c) (hY : Wk 0 1 Y d) (r : ∀ X Y, Rep A X → Rep B Y → Rep C (op X Y)) : Ob 0 1 (op X Y) C (a * d + (c + a) * b) := by
  obtain ⟨X', s, w⟩ := h; obtain ⟨Y', t, u⟩ := k
  --> X' : Sw n;  s : Rep A X';  w : Wk 0 1 (X - X') a;  Y' : Sw n';  t : Rep B Y';  u : Wk 0 1 (Y - Y') b
  have m : ∀ {X Y a b}, Wk 0 1 X a → Wk 0 1 Y b → Wk 0 1 (op X Y) (a * b) := fun h k => wk0 ((hb _ _).trans (mul_le_mul h.norm k.norm (norm_nonneg _) h.1))
  exact ⟨_, r _ _ s t, ((m w hY).add (m (hX.sub w) u)).cg (by simp)⟩
lemma Wk.con0 {f : Sw 1} {X : Sw (n + 1)} (h : Wk 0 1 X a) (k : Wk 0 1 f b) : Wk 0 1 (con f X) (b * a) :=
  wk0 ((cons_norm _ _ _).trans (mul_le_mul k.norm h.norm (norm_nonneg _) k.1))
lemma Wk.cmp0 {X Y : Sw 2} (h : Wk 0 1 Y a) (k : Wk 0 1 X b) : Wk 0 1 (cmp X Y) (b * a) :=
  wk0 ((cmp_norm _ _).trans (mul_le_mul k.norm h.norm (norm_nonneg _) k.1))
lemma Ob.conW {f g : Sw 1} {X : Sw 2} {c d} (h : Ob 1 κ f A a) (k : Ob 0 1 X B b) (k0 : 0 < κ) (hX : nm 1 κ X ≤ c) (r : Rep A g) (hg : Wk 0 1 g d)
    (p : PD 1 (B.mul (A.rel 1 4 4))) : Ob 0 1 (con f X) (B.mul (A.rel 1 4 4)).marg (d * b + c * a) :=
  ((k.lin (con g) (fun _ s => r.con s p) fun _ w => w.con0 hg).addW ((h.sub r).conl k0.le hX)).cg (by simp)
def Sup (f : Sw 1) (C : ℝ) : Prop := ∀ x, |f ![x]| ≤ C
def supL (A : GS) : ℝ := ∑ i ∈ range A.n, |A.W i| * Real.exp (-mrgM (A.M i) 0 0)
lemma Rep.sup {f : Sw 1} (h : Rep A f) (p : PD 1 A) : Sup f (supL A) := fun x => by
  --> ⊢ |f ![x]| ≤ supL A
  rw [rep1.1 h]; refine (abs_sum_le_sum_abs _ _).trans (sum_le_sum fun i hi => ?_)
  --> i : ℕ;  hi : i ∈ range A.n  ⊢ |A.W i * ga (A.M i) x 0 0| ≤ |A.W i| * Real.exp (-mrgM (A.M i) 0 0)
  have q : 0 < A.M i 1 1 := p i (mem_range.1 hi)
  rw [abs_mul, ga_split q.ne', ga, ← Real.exp_add, Real.abs_exp]; gcongr
  --> ⊢ -(A.M i 1 1 * ‖x + cen (A.M i) 0 0‖ ^ 2) + -qf (mrgM (A.M i)) 0 0 0 ≤ -mrgM (A.M i) 0 0
  have : 0 ≤ A.M i 1 1 * ‖x + cen (A.M i) 0 0‖ ^ 2 := by positivity
  simpa [qf, dt] using this
lemma Wk.mAt {f : Sw 1} {X : Sw (n + 1)} (h : Wk 0 1 X a) (k : Sup f b) : Wk 0 1 (mAt 0 f X) (b * a) :=
  wk0 ((mAt_norm _ _ _ k).trans (mul_le_mul_of_nonneg_left h.norm ((abs_nonneg _).trans (k 0))))
def den (B : Sw 2) : Sw 1 := mrg (mulS (tr B) (tr B))
lemma den_ap (B x) : den B ![x] = ‖col x (tr B)‖ ^ 2 := by rw [nsq, ip1]; /-> ⊢ (den B) ![x] = ∫ (x_1 : Space), ((col x) (tr B)) ![x_1] * ((col x) (tr B)) ![x_1] -/ simp [den, mrg_ap]
lemma hi_row (X : Sw 2) : HI volume (fun x => den X ![x]) (‖X‖ ^ 2) := by
  rw [← tr_norm]; simp only [den_ap, nsq]; /-> ⊢ HI volume (fun x => ⟪(col x) (tr X), (col x) (tr X)⟫) ⟪tr X, tr X⟫ -/ exact hi_col _ _
lemma Wk.mAtB {f : Sw 1} {X : Sw 2} (h : Wk 0 1 f a) (k : Sup (den X) b) : Wk 0 1 (U.mAt 0 f X) (√b * a) := by
  have b0 := (abs_nonneg _).trans (k 0)
  --> b0 : 0 ≤ b
  refine wk0 (le_trans (le_of_pow_le_pow_left₀ two_ne_zero (by positivity) ?_) (mul_le_mul_of_nonneg_left h.norm (Real.sqrt_nonneg b)))
  --> ⊢ ‖((U.mAt 0) f) X‖ ^ 2 ≤ (√b * ‖f‖) ^ 2
  rw [mul_pow, Real.sq_sqrt b0, nsq f]
  --> ⊢ ‖((U.mAt 0) f) X‖ ^ 2 ≤ b * ⟪f, f⟫
  refine (hi_row _).le ((hi_ip1 f f).mul b) fun x => ?_
  --> x : Space  ⊢ (den (((U.mAt 0) f) X)) ![x] ≤ b * (f ![x] * f ![x])
  have : den (U.mAt 0 f X) ![x] = den X ![x] * (f ![x] * f ![x]) := by
    simp only [den, mrg_ap, ← integral_mul_const]; congr 1; ext; simp; /-> ⊢ f ![x] * X ![x, x✝] * (f ![x] * X ![x, x✝]) = X ![x, x✝] * X ![x, x✝] * (f ![x] * f ![x]) -/ ring
  rw [this]; /-> ⊢ (den X) ![x] * (f ![x] * f ![x]) ≤ b * (f ![x] * f ![x]) -/ exact mul_le_mul_of_nonneg_right ((le_abs_self _).trans (k x)) (mul_self_nonneg _)
lemma mAt_g (g J : Sw 1) (X : Sw (n + 1)) : mAt 0 (mAt 0 g J) X = mAt 0 J (mAt 0 g X) := by ext; simp; /-> v✝ : Cf (n + 1)  ⊢ g ![v✝ 0] * J ![v✝ 0] * X v✝ = J ![v✝ 0] * (g ![v✝ 0] * X v✝) -/ ring
lemma mAt_c (f g : Sw 1) : mAt 0 f g = mAt 0 g f := ex1 fun _ => by simp [mul_comm]
lemma Ob.mulJ {J g : Sw 1} {u ut X : Sw 2} {c d} (h : Ob 0 1 (mAt 0 g J) A a) (k : Wk 0 1 (u - ut) b) (e : mAt 0 g X = ut) (r : Rep B X) (hJ : Sup J c) (hX : Sup (den X) d) :
    Ob 0 1 (mAt 0 J u) (B.mul (A.rel 1 4 4)) (√d * a + c * b) :=
  ((h.lin ((mAt 0).flip X) (fun _ s => s.mAt r) fun _ w => w.mAtB hX).addW (k.mAt hJ)).cg (by simp [mAt_g, e])
lemma Ob.mulJ1 {J g u X : Sw 1} {d} (h : Ob 0 1 (mAt 0 g J) A a) (e : mAt 0 g X = u) (r : Rep B X) (hX : Sup X d) : Ob 0 1 (mAt 0 J u) (B.mul (A.rel 1 4 4)) (d * a) :=
  (h.lin ((mAt 0).flip X) (fun _ s => s.mAt r) fun _ w => (w.mAt hX).cg (mAt_c _ _)).cg (by simp [mAt_g, e])
def ring (V i : Sw 1) : Sw 2 →ₗ[ℝ] Sw 2 := cmp (kerV V i)
lemma ring_g {V g X i : Sw 1} (e : mAt 0 g X = i) (M) : mAt 0 X (cmp (kerV V g) M) = ring V i M := ex2 fun _ _ => by
  --> ⊢ (((mAt 0) X) ((cmp ((kerV V) g)) M)) ![x✝¹, x✝] = ((ring V i) M) ![x✝¹, x✝]
  simp only [← e, ring, mAt_ap, cmp_ap, ← integral_const_mul]; congr 1; ext; simp; /-> ⊢ X ![x✝²] * (V ![x✝² - x✝] * g ![x✝²] * M ![x✝, x✝¹]) = V ![x✝² - x✝] * (g ![x✝²] * X ![x✝²]) * M ![x✝, x✝¹] -/ ring
lemma Ob.ring {V g f i : Sw 1} {M M' : Sw 2} {c} (h : Ob 0 1 (mAt 0 f (cmp (kerV V g) M')) A a) (e : mAt 0 g f = i) (k : Wk 0 1 (M - M') b) (hK : Wk 0 1 (kerV V i) c) :
    Ob 0 1 (ring V i M) A (a + c * b) := (h.addW (k.cmp0 hK)).cg (by simp [ring_g e, U.ring])
/-- The kernel `i(x) V(x - y) g(y)`. -/
def kg (V i g : Sw 1) : Sw 2 := mV 0 1 V (ten i g)
lemma Ob.ringW {V g g' f i : Sw 1} {M M' : Sw 2} {c} (h : Ob 0 1 (mAt 0 f (cmp (kg V g' g) M')) A a) (e : mAt 0 g' f = i) (k : Wk 0 1 (M - M') b) (hK : Wk 0 1 (kg V i g) c) :
    Ob 0 1 (U.ring V i (mAt 0 g M)) A (a + c * b) := by
  have : ∀ i M, cmp (kg V i g) M = U.ring V i (mAt 0 g M) := fun i M => ex2 fun _ _ => by simp [U.ring, cmp_ap, kg, mul_assoc]
  refine (h.addW (k.cmp0 hK)).cg ?_
  --> ⊢ ((mAt 0) f) ((cmp (kg V g' g)) M') + (cmp (kg V i g)) (M - M') = (U.ring V i) (((mAt 0) g) M)
  rw [this, this, U.ring, ring_g e]; /-> ⊢ (U.ring V i) (((mAt 0) g) M') + (U.ring V i) (((mAt 0) g) (M - M')) = (U.ring V i) (((mAt 0) g) M) -/ simp

def fc (ε : ℝ) (k : ℕ) : ℝ := if k = 0 then 3 - 2 / ε else 2 / ε
def fd (ε : ℝ) (k : ℕ) : ℝ := if k = 0 then 0 else -ε
lemma Rep.kin {X P Z : Sw (n + 1)} {c d : ℕ → ℝ} {ε : ℝ} {Y : Sw (n + 1)} (h : Rep A X) (p : PD (n + 1) A) (e0 : 0 < ε)
    (rP : Rep (A.ab.fan 1 (fun _ => 16 * ε) fun _ => 1 / 2) P) (hP : Wk 0 1 P a) (rY : Rep (A.fan 5 c d) Y)
    (rZ : Rep (A.fan 7 (fun k => if k < 5 then -c k else fc ε (k - 5)) fun k => if k < 5 then d k else fd ε (k - 5)) Z) (hZ : Wk 0 1 Z b) :
    Ob 0 1 (TT 0 X) (A.fan 5 c d) (a + b) := by
  have F : ∀ (A : GS) k c d (v : Cf (n + 1)), (A.fan k c d).ev (pad v 0) (pad v 1) (pad v 2) =
      ∑ i ∈ range A.n, ∑ j ∈ range k, c j * A.W i * A.M i 1 1 * gv (tiltM 1 (d j / A.M i 1 1) (A.M i)) v := fun A k c d v => by rw [← sum_dm]; rfl
  refine ⟨Y, rY, (Wk.add (X := TT 0 X - (Y + Z)) (wk0 (le_trans (nrm_mono fun v => le_trans ?_ (le_abs_self _)) hP.norm)) hZ).cg (by abel)⟩
  --> v : Cf (n + 1)  ⊢ |((TT 0) X - (Y + Z)) v| ≤ P v
  rw [sub_ap, add_ap, rY, rZ, rP, F, F, F, h.eq p.rep, GS.sw, map_sum, sum_ap, ← sum_add_distrib, ← sum_sub_distrib]
  --> ⊢ |∑ x ∈ range A.n, (((TT 0) (A.W x • gs (n + 1) (A.M x))) v - (∑ j ∈ range 5, c j * A.W x * A.M x 1 1 * gv (tiltM 1 (d j / A.M x 1 1) (A.M x)) v + ∑ j ∈ range 7, (if j < 5 then -c j else fc ε (j - 5)) * A.W x * A.M x 1 1 * gv (tiltM 1 ((if j < 5 then d j else fd ε (j - 5)) / A.M x 1 1) (A.M x)) v))| ≤ ∑ i ∈ range A.ab.n, ∑ j ∈ range 1, 16 * ε * A.ab.W i * A.ab.M i 1 1 * gv (tiltM 1 (1 / 2 / A.ab.M i 1 1) (A.ab.M i)) v
  refine (abs_sum_le_sum_abs _ _).trans (sum_le_sum fun i hi => ?_)
  --> i : ℕ;  hi : i ∈ range A.n
  --> ⊢ |((TT 0) (A.W i • gs (n + 1) (A.M i))) v - (∑ j ∈ range 5, c j * A.W i * A.M i 1 1 * gv (tiltM 1 (d j / A.M i 1 1) (A.M i)) v + ∑ j ∈ range 7, … * A.W i * A.M i 1 1 * gv (tiltM 1 (… / A.M i 1 1) (A.M i)) v)| ≤ …
  have := mul_le_mul_of_nonneg_left (gs_TT (p i (mem_range.1 hi)) e0 v) (abs_nonneg (A.W i))
  --> this : |A.W i| * |((TT 0) (gs (n + 1) (A.M i))) v - A.M i 1 1 * ((3 - 2 / ε) * gv (tiltM 1 (0 / A.M i 1 1) (A.M i)) v + 2 / ε * gv (tiltM 1 (-ε / A.M i 1 1) (A.M i)) v)| ≤ |A.W i| * (16 * ε * A.M i 1 1 * gv (tiltM 1 (1 / 2 / A.M i 1 1) (A.M i)) v)
  rw [← abs_mul] at this
  --> this : |A.W i * (((TT 0) (gs (n + 1) (A.M i))) v - …)| ≤ …
  refine le_trans (le_of_eq (congrArg _ ?_)) (this.trans (le_of_eq ?_))
  --> ⊢ … = A.W i * (((TT 0) (gs (n + 1) (A.M i))) v - A.M i 1 1 * ((3 - 2 / ε) * gv (tiltM 1 (0 / A.M i 1 1) (A.M i)) v + 2 / ε * gv (tiltM 1 (-ε / A.M i 1 1) (A.M i)) v))
  · simp [sum_range_succ, fc, fd]; ring
  --> ⊢ |A.W i| * (16 * ε * A.M i 1 1 * gv (tiltM 1 (1 / 2 / A.M i 1 1) (A.M i)) v) = …
  · simp [GS.ab]; /-> ⊢ |A.W i| * (16 * ε * A.M i 1 1 * gv (tiltM 1 (2⁻¹ / A.M i 1 1) (A.M i)) v) = 16 * ε * |A.W i| * A.M i 1 1 * gv (tiltM 1 (2⁻¹ / A.M i 1 1) (A.M i)) v -/ ring
lemma kin_le {X Z : Sw (n + 1)} (h : Wk 1 κ Z a) (k0 : 0 < κ) (e : ⟪TT 0 X, X⟫ = ⟪Z, X⟫) (k : Wk 0 1 X b) : kin 0 X ≤ a * (a + √κ * b) := by
  have h1 := h.2 X; rw [← e, ← kin_eq] at h1
  --> h1 : kin 0 X ≤ a * nm 1 κ X
  refine h1.trans (mul_le_mul_of_nonneg_left ?_ h.1)
  --> ⊢ nm 1 κ X ≤ a + √κ * b
  have h2 := nm_sq 1 k0.le X; rw [en_one] at h2
  --> h2 : nm 1 κ X ^ 2 = kin 0 X + κ * ‖X‖ ^ 2
  have h3 : κ * ‖X‖ ^ 2 ≤ (√κ * b) ^ 2 := by rw [mul_pow, Real.sq_sqrt k0.le]; gcongr; /-> ⊢ ‖X‖ ≤ b -/ exact k.norm
  have h4 := mul_nonneg (Real.sqrt_nonneg κ) k.1
  --> h4 : 0 ≤ √κ * b
  by_contra! c; /-> c : a + √κ * b < nm 1 κ X  ⊢ False -/ nlinarith [h.1]
lemma nm1_le {X : Sw (n + 1)} (h : kin 0 X ≤ a) (k : Wk 0 1 X b) (k0 : 0 < κ) : nm 1 κ X ≤ √(a + κ * b ^ 2) := by
  rw [nm, en_one]; gcongr; exact k.norm
lemma kin_tr (X : Sw 2) : kin 1 X = kin 0 (tr X) := (pm_kin (Equiv.swap 0 1) X 1).symm
lemma nm2_le {X : Sw 2} {c} (h : kin 0 X ≤ a) (h' : kin 0 (tr X) ≤ c) (k : Wk 0 1 X b) (k0 : 0 < κ) : nm 2 κ X ≤ √(a + c + κ * b ^ 2) := by
  rw [nm, en_all, Fin.sum_univ_two, kin_tr]; gcongr; exact k.norm
lemma Ob.sym {X : Sw 2} {nt ta w nc N P D ε c} (h : Ob 2 κ X ⟨N, D c, P⟩ a) (hm : Maj nt ta w κ 2) (k : Blk 2 2 true nt ta w nc N P D ε) (hc : c < nc) :
    Wk 2 κ (X + tr X) (a + a + √2 * ε c) := by
  obtain ⟨Y, r, u⟩ := h
  --> Y : Sw 2;  r : Rep { n := N, W := D c, M := P } Y;  u : Wk 2 κ (X - Y) a
  exact ((u.add (u.perm (Equiv.swap 0 1) (.inr rfl))).add (k.sym hm hc r)).cg (by simp only [tr, map_sub]; /-> ⊢ X - Y + ((pm (Equiv.swap 0 1)) X - (pm (Equiv.swap 0 1)) Y) + (Y + (pm (Equiv.swap 0 1)) Y) = X + (pm (Equiv.swap 0 1)) X -/ abel)

lemma chain_wk {nt ta w} (h : Maj nt ta w κ 1) (A B Y) {c δ}
    (k : Sc (⟪mrg (mulS A (RR 1 nt ta w A)), den B⟫ + (-2 * ⟪A, cadj B (RR 1 nt ta w Y)⟫ + ⟪Y, RR 1 nt ta w Y⟫)) c δ) : Wk 1 κ (chn A B - Y) √(c + δ) := by
  refine (RR_wk h _).mono (Real.sqrt_le_sqrt (le_trans (le_of_eq ?_) k.le))
  --> ⊢ ⟪(chn A) B - Y, RR 1 nt ta w ((chn A) B - Y)⟫ = ⟪mrg ((mulS A) (RR 1 nt ta w A)), den B⟫ + (-2 * ⟪A, cadj B (RR 1 nt ta w Y)⟫ + ⟪Y, RR 1 nt ta w Y⟫)
  have e1 : RR 1 nt ta w (chn A B - Y) = RR 1 nt ta w (chn A B) - RR 1 nt ta w Y := FT_ext fun ξ => by simp only [FT_RR h, map_sub, _root_.sub_apply, smul_sub]
  have e2 : RR 1 nt ta w (chn A B) = chn (RR 1 nt ta w A) B := by
    simp only [RR, map_sum, map_smul, LinearMap.sum_apply, LinearMap.smul_apply]
    --> ⊢ ∑ t ∈ range nt, w t • heats (ta t) ((chn A) B) 1 = ∑ x ∈ range nt, w x • (chn (heats (ta x) A 1)) B
    refine sum_congr rfl fun t _ => congrArg _ (ex3 fun x y z => ?_)
    --> t : ℕ;  x✝ : t ∈ range nt;  x y z : Space
    --> ⊢ (heats (ta t) ((chn A) B) 1) ![x, y, z] = ((chn (heats (ta t) A 1)) B) ![x, y, z]
    show heat 0 _ _ _ = heat 0 _ A ![x, y] * B ![y, z]
    --> ⊢ (heat 0 (ta t) (heats (ta t) ((chn A) B) 0)) ![x, y, z] = (heat 0 (ta t) A) ![x, y] * B ![y, z]
    rw [heat_ap, heat_ap, ← integral_mul_const]; congr 1; ext u
    --> u : Space
    --> ⊢ GG u * (heats (ta t) ((chn A) B) 0) (![x, y, z] + Pi.single 0 (√(ta t) • u)) = GG u * A (![x, y] + Pi.single 0 (√(ta t) • u)) * B ![y, z]
    rw [heats, ap3, chn_ap, ap2 A (_ + _)]; /-> ⊢ GG u * (A ![… 0, (![x, y, z] + Pi.single 0 (√(ta t) • u)) 1] * B ![(![x, y, z] + Pi.single 0 (√(ta t) • u)) 1, (![x, y, z] + Pi.single 0 (√(ta t) • u)) 2]) = GG u * A ![… 0, (![x, y] + Pi.single 0 (√(ta t) • u)) 1] * B ![y, z] -/ simp [mul_assoc]
  have e3 : ∀ C, ⟪chn A B, chn C B⟫ = ⟪mrg (mulS A C), den B⟫ := fun C => by
    --> C : Sw 2  ⊢ ⟪(chn A) B, (chn C) B⟫ = ⟪mrg ((mulS A) C), den B⟫
    rw [chn_adj]; refine (mrg_int (mulS A _)).trans ?_; rw [ip1, int1]; congr 1; ext y
    --> y : Space  ⊢ (mrg ((mulS A) (cadj B ((chn C) B)))) ![y] = (mrg ((mulS A) C)) ![y] * (den B) ![y]
    have : ∀ x, cadj B (chn C B) ![x, y] = C ![x, y] * den B ![y] := fun x => by
      --> x : Space  ⊢ (cadj B ((chn C) B)) ![x, y] = C ![x, y] * (den B) ![y]
      simp only [cadj, den, mrg_ap, ← integral_const_mul]; congr 1; ext; erw [m20_ap]; simp; /-> ⊢ B ![y, x✝] * (C ![x, y] * B ![y, x✝]) = C ![x, y] * (B ![y, x✝] * B ![y, x✝]) -/ ring
    simp only [mrg_ap, mulS_ap, this, ← mul_assoc, integral_mul_const]
  rw [e1, inner_sub_left, inner_sub_right, inner_sub_right, RR_adj h Y, e2, e3, chn_adj]; /-> ⊢ … - ⟪A, cadj B (RR 1 nt ta w Y)⟫ - (⟪A, cadj B (RR 1 nt ta w Y)⟫ - ⟪Y, RR 1 nt ta w Y⟫) = ⟪mrg ((mulS A) (RR 1 nt ta w A)), den B⟫ + … -/ ring
lemma chain_wk0 {nt ta w} (h : Maj nt ta w κ 1) (A B) {c δ} (k : Sc ⟪mrg (mulS A (RR 1 nt ta w A)), den B⟫ c δ) : Wk 1 κ (chn A B) √(c + δ) := by
  have : RR 1 nt ta w (0 : Sw 3) = 0 := FT_ext fun ξ => by simp [FT_RR h]
  simpa using chain_wk h A B 0 (by simpa [this, cadj] using k)
end ob

/-! Checks on one-dimensional grids. -/
lemma cover (g : ℕ → ℝ) (N : ℕ) (s : ℝ) : s < g 0 ∨ g N ≤ s ∨ ∃ k < N, g k ≤ s ∧ s ≤ g (k + 1) := by
  induction N with
  | zero => rcases lt_or_ge s (g 0) with h | h <;> simp [h]
  | succ N ih =>
    rcases ih with h | h | ⟨k, hk, h⟩
    · exact .inl h
    · exact .inr ((le_total (g (N + 1)) s).imp id fun k => ⟨N, by omega, h, k⟩)
    · exact .inr (.inr ⟨k, by omega, h⟩)
section grid
variable {N : ℕ} {w al : ℕ → ℝ} (h : ∀ k < N, 0 ≤ w k ∧ 0 ≤ al k)
include h
lemma gsum_nn (s) : 0 ≤ gsum N w al s := sum_nonneg fun k hk => mul_nonneg (h k (mem_range.1 hk)).1 (Real.exp_pos _).le
lemma gsum_anti {s t} (l : s ≤ t) : gsum N w al t ≤ gsum N w al s := sum_le_sum fun k hk => by
  obtain ⟨a, b⟩ := h k (mem_range.1 hk); gcongr
lemma gsum_tan (s t) : gsum N w al s - gsum N (fun k => w k * al k) al s * (t - s) ≤ gsum N w al t := by
  simp only [gsum, sum_mul, ← sum_sub_distrib]
  --> ⊢ ∑ x ∈ range N, (w x * Real.exp (-(al x * s)) - w x * al x * Real.exp (-(al x * s)) * (t - s)) ≤ ∑ k ∈ range N, w k * Real.exp (-(al k * t))
  refine sum_le_sum fun k hk => ?_
  --> k : ℕ;  hk : k ∈ range N
  --> ⊢ w k * Real.exp (-(al k * s)) - w k * al k * Real.exp (-(al k * s)) * (t - s) ≤ w k * Real.exp (-(al k * t))
  have := mul_le_mul_of_nonneg_left (Real.add_one_le_exp (-(al k * (t - s)))) (mul_nonneg (h k (mem_range.1 hk)).1 (Real.exp_pos (-(al k * s))).le)
  --> this : w k * Real.exp (-(al k * s)) * (-(al k * (t - s)) + 1) ≤ w k * Real.exp (-(al k * s)) * Real.exp (-(al k * (t - s)))
  rw [mul_assoc _ _ (Real.exp _), ← Real.exp_add, show -(al k * s) + -(al k * (t - s)) = -(al k * t) by ring] at this; /-> this : w k * Real.exp (-(al k * s)) * (-(al k * (t - s)) + 1) ≤ w k * Real.exp (-(al k * t)) -/ linarith
end grid
lemma maj0 {ta w : ℕ → ℝ} (h : 0 ≤ ta 0 ∧ 1 ≤ w 0) : Maj 1 ta w 1 0 := ⟨one_pos, by simpa using h.1, fun s _ e => by simpa [e rfl] using h.2⟩
lemma maj_of {nt N} {ta w g : ℕ → ℝ} {κ : ℝ} (h : (∀ t < nt, 0 ≤ w t ∧ 0 ≤ ta t) ∧ 0 < κ ∧ 0 < nt ∧ ta 0 = 0 ∧ g 0 ≤ 0 ∧ 1 ≤ (g N + κ) * w 0 ∧
    ∀ k < N, 1 ≤ (g k + κ) * gsum nt w ta (g (k + 1) / 2)) (m) : Maj nt ta w κ m := by
  obtain ⟨p, k0, n0, t0, g0, gN, c⟩ := h
  --> p : ∀ t < nt, 0 ≤ w t ∧ 0 ≤ ta t;  k0 : 0 < κ;  n0 : 0 < nt;  t0 : ta 0 = 0;  g0 : g 0 ≤ 0
  --> gN : 1 ≤ (g N + κ) * w 0;  c : ∀ k < N, 1 ≤ (g k + κ) * gsum nt w ta (g (k + 1) / 2)
  refine ⟨k0, fun t ht => (p t ht).2, fun s s0 _ => ?_⟩
  --> s : ℝ;  s0 : 0 ≤ s;  x✝ : m = 0 → s = 0
  --> ⊢ 1 ≤ (s + κ) * ∑ t ∈ range nt, w t * Real.exp (-(ta t / 2 * s))
  simp only [div_mul_eq_mul_div, mul_div_assoc]; change _ ≤ _ * gsum nt w ta (s / 2)
  --> ⊢ 1 ≤ (s + κ) * gsum nt w ta (s / 2)
  rcases cover g N s with l | l | ⟨k, hk, l, u⟩
  --> l : s < g 0
  · linarith
  --> l : g N ≤ s
  · refine gN.trans (mul_le_mul (by linarith) (le_trans (by simp [t0]) (single_le_sum (fun k hk => ?_) (mem_range.2 n0))) (p 0 n0).1 (by linarith))
    --> k : ℕ;  hk : k ∈ range nt  ⊢ 0 ≤ w k * Real.exp (-(ta k * (s / 2)))
    exact mul_nonneg (p k (mem_range.1 hk)).1 (Real.exp_pos _).le
  --> k : ℕ;  hk : k < N;  l : g k ≤ s;  u : s ≤ g (k + 1)
  · exact (c k hk).trans (mul_le_mul (by linarith) (gsum_anti p (by linarith)) (gsum_nn p _) (by linarith))
def har (β r : ℝ) : ℝ := 1 / r ^ 2 / 8 + β
lemma har_anti (β) {r s : ℝ} (h : 0 < r) (l : r ≤ s) : har β s ≤ har β r := by unfold har; /-> ⊢ 1 / s ^ 2 / 8 + β ≤ 1 / r ^ 2 / 8 + β -/ gcongr
structure VOk (V : Sw 1) (η α : ℝ) : Prop where
  pos : 0 < η
  pos' : 0 < α
  even : ∀ x y, V ![x - y] = V ![y - x]
  app : ∀ x : Space, x ≠ 0 → |1 / ‖x‖ - V ![x]| ≤ η * ((‖x‖ ^ 2)⁻¹ / 8 + 4)
  sq : ∀ x : Space, x ≠ 0 → V ![x] ^ 2 ≤ α * ((‖x‖ ^ 2)⁻¹ / 8 + 1 / 1000)
def VCell (N : ℕ) (w al : ℕ → ℝ) (T m r : ℝ) : Prop := gsum N w al (r ^ 2) - (1 / m - 1 / (2 * m ^ 3) * (r ^ 2 - m ^ 2)) ≤ T ∧
  1 / r - (gsum N w al (m ^ 2) - gsum N (fun k => w k * al k) al (m ^ 2) * (r ^ 2 - m ^ 2)) ≤ T
lemma vok_of {N K} {w al g : ℕ → ℝ} {η α : ℝ} (ha : ∀ k < N, 0 < al k) (h : (∀ k < N, 0 ≤ w k) ∧ 0 < η ∧ 0 < α ∧ 8 * g 0 ≤ η ∧ gsum N w al 0 ≤ η * har 4 (g 0) ∧
    gsum N w al 0 ^ 2 ≤ α * har (1 / 1000) (g 0) ∧ 1 ≤ 4 * η * g K ∧ gsum N w al (g K ^ 2) ≤ 4 * η ∧ (4 * η) ^ 2 ≤ α / 1000 ∧
    ∀ k < K, 0 < g k ∧ gsum N w al (g k ^ 2) ^ 2 ≤ α * har (1 / 1000) (g (k + 1)) ∧ ∀ j < 2, VCell N w al (η * har 4 (g (k + 1))) ((g k + g (k + 1)) / 2) (g (k + j))) :
    VOk (Vf N w al) η α := by
  obtain ⟨hw, e0, a0, l1, l2, l3, u1, u2, u3, c⟩ := h
  --> hw : ∀ k < N, 0 ≤ w k;  e0 : 0 < η;  a0 : 0 < α;  l1 : 8 * g 0 ≤ η
  --> l2 : gsum N w al 0 ≤ η * har 4 (g 0);  l3 : gsum N w al 0 ^ 2 ≤ α * har (1 / 1000) (g 0)
  --> u1 : 1 ≤ 4 * η * g K;  u2 : gsum N w al (g K ^ 2) ≤ 4 * η;  u3 : (4 * η) ^ 2 ≤ α / 1000
  --> c : ∀ k < K, 0 < g k ∧ gsum N w al (g k ^ 2) ^ 2 ≤ α * har (1 / 1000) (g (k + 1)) ∧ ∀ j < 2, VCell N w al (η * har 4 (g (k + 1))) ((g k + g (k + 1)) / 2) (g (k + j))
  have p : ∀ k < N, 0 ≤ w k ∧ 0 ≤ al k := fun k hk => ⟨hw k hk, (ha k hk).le⟩
  suffices ∀ r, 0 < r → |1 / r - gsum N w al (r ^ 2)| ≤ η * har 4 r ∧ gsum N w al (r ^ 2) ^ 2 ≤ α * har (1 / 1000) r from
    ⟨e0, a0, fun x y => by simp only [Vf_ap ha, norm_sub_rev], fun x hx => by simpa [Vf_ap ha, har] using (this _ (norm_pos_iff.2 hx)).1,
      fun x hx => by simpa [Vf_ap ha, har] using (this _ (norm_pos_iff.2 hx)).2⟩
  intro r r0
  --> r : ℝ;  r0 : 0 < r
  have F0 := gsum_nn p (r ^ 2)
  --> F0 : 0 ≤ gsum N w al (r ^ 2)
  have i0 : 0 < 1 / r := by positivity
  have i2 : 0 < 1 / r ^ 2 := by positivity
  rcases cover g K r with l | l | ⟨k, hk, l, u⟩
  --> l : r < g 0
  · have m := gsum_anti p (sq_nonneg r)
    --> m : gsum N w al (r ^ 2) ≤ gsum N w al 0
    refine ⟨abs_sub_le_of_nonneg_of_le i0.le ?_ F0 (by nlinarith [har_anti 4 r0 l.le]), by nlinarith [har_anti (1 / 1000) r0 l.le]⟩
    --> ⊢ 1 / r ≤ η * har 4 r
    have : 1 / r = r * (1 / r ^ 2) := by field_simp
    unfold har; /-> ⊢ 1 / r ≤ η * (1 / r ^ 2 / 8 + 4) -/ nlinarith
  --> l : g K ≤ r
  · have g0 : 0 < g K := by by_contra!; /-> this : g K ≤ 0  ⊢ False -/ nlinarith
    have m := (gsum_anti p (pow_le_pow_left₀ g0.le l 2)).trans u2
    --> m : gsum N w al (r ^ 2) ≤ 4 * η
    have : 1 / r ≤ 4 * η := by rw [div_le_iff₀ r0]; /-> ⊢ 1 ≤ 4 * η * r -/ nlinarith
    unfold har
    --> ⊢ |1 / r - gsum N w al (r ^ 2)| ≤ η * (1 / r ^ 2 / 8 + 4) ∧ gsum N w al (r ^ 2) ^ 2 ≤ α * (1 / r ^ 2 / 8 + 1 / 1000)
    exact ⟨abs_sub_le_of_nonneg_of_le i0.le (by nlinarith) F0 (by nlinarith), by nlinarith⟩
  --> k : ℕ;  hk : k < K;  l : g k ≤ r;  u : r ≤ g (k + 1)
  obtain ⟨g0, s, d⟩ := c k hk
  --> g0 : 0 < g k;  s : gsum N w al (g k ^ 2) ^ 2 ≤ α * har (1 / 1000) (g (k + 1))
  --> d : ∀ j < 2, VCell N w al (η * har 4 (g (k + 1))) ((g k + g (k + 1)) / 2) (g (k + j))
  have m := gsum_anti p (pow_le_pow_left₀ g0.le l 2)
  --> m : gsum N w al (r ^ 2) ≤ gsum N w al (g k ^ 2)
  refine ⟨le_trans ?_ (mul_le_mul_of_nonneg_left (har_anti 4 r0 u) e0.le), (pow_le_pow_left₀ F0 m 2).trans (s.trans (mul_le_mul_of_nonneg_left (har_anti _ r0 u) a0.le))⟩
  --> ⊢ |1 / r - gsum N w al (r ^ 2)| ≤ η * har 4 (g (k + 1))
  have T : ∀ m r : ℝ, 0 < m → 0 < r → 1 / m - 1 / (2 * m ^ 3) * (r ^ 2 - m ^ 2) ≤ 1 / r := fun m r _ _ => by
    --> r0 : 0 < r✝;  F0 : 0 ≤ gsum N w al (r✝ ^ 2);  i0 : 0 < 1 / r✝;  i2 : 0 < 1 / r✝ ^ 2;  l : g k ≤ r✝
    --> u : r✝ ≤ g (k + 1);  m✝ : gsum N w al (r✝ ^ 2) ≤ gsum N w al (g k ^ 2);  m : ℝ;  x✝¹ : 0 < m
    --> ⊢ 1 / m - 1 / (2 * m ^ 3) * (r ^ 2 - m ^ 2) ≤ 1 / r
    rw [← sub_nonneg, show 1 / r - (1 / m - 1 / (2 * m ^ 3) * (r ^ 2 - m ^ 2)) = (r - m) ^ 2 * (r + 2 * m) / (2 * m ^ 3 * r) by field_simp; ring]; /-> ⊢ 0 ≤ (r - m) ^ 2 * (r + 2 * m) / (2 * m ^ 3 * r) -/ positivity
  have E : ∀ c : ℝ, ∃ j < 2, 0 < g (k + j) ∧ c * r ^ 2 ≤ c * g (k + j) ^ 2 := fun c => by
    --> c : ℝ  ⊢ ∃ j < 2, 0 < g (k + j) ∧ c * r ^ 2 ≤ c * g (k + j) ^ 2
    rcases le_total c 0 with e | e
    --> e : c ≤ 0
    exacts [⟨0, two_pos, g0, mul_le_mul_of_nonpos_left (pow_le_pow_left₀ g0.le l 2) e⟩, ⟨1, one_lt_two, by linarith, by gcongr⟩]
  have m0 : 0 < (g k + g (k + 1)) / 2 := by linarith
  generalize (g k + g (k + 1)) / 2 = m at *
  --> m : ℝ;  d : ∀ j < 2, VCell N w al (η * har 4 (g (k + 1))) m (g (k + j));  m0 : 0 < m
  rw [abs_sub_le_iff]; constructor
  --> ⊢ 1 / r - gsum N w al (r ^ 2) ≤ η * har 4 (g (k + 1))
  · obtain ⟨j, hj, j0, e⟩ := E (gsum N (fun k => w k * al k) al (m ^ 2) - 1 / (2 * r ^ 3))
    --> j : ℕ;  hj : j < 2;  j0 : 0 < g (k + j)
    --> e : (gsum N (fun k => w k * al k) al (m ^ 2) - 1 / (2 * r ^ 3)) * r ^ 2 ≤ (gsum N (fun k => w k * al k) al (m ^ 2) - 1 / (2 * r ^ 3)) * g (k + j) ^ 2
    linarith [(d j hj).2, T r _ r0 j0, gsum_tan p (m ^ 2) (r ^ 2)]
  --> ⊢ gsum N w al (r ^ 2) - 1 / r ≤ η * har 4 (g (k + 1))
  · obtain ⟨j, hj, j0, e⟩ := E (1 / (2 * m ^ 3) - gsum N (fun k => w k * al k) al (r ^ 2))
    --> j : ℕ;  hj : j < 2;  j0 : 0 < g (k + j)
    --> e : (1 / (2 * m ^ 3) - gsum N (fun k => w k * al k) al (r ^ 2)) * r ^ 2 ≤ (1 / (2 * m ^ 3) - gsum N (fun k => w k * al k) al (r ^ 2)) * g (k + j) ^ 2
    linarith [(d j hj).1, T m r m0 r0, gsum_tan p (r ^ 2) (g (k + j) ^ 2)]
section vok
variable {V : Sw 1} {η α κ a : ℝ} (h : VOk V η α)
include h
lemma VOk.nrm {i j : Fin (n + 1)} (ne : i ≠ j) (f) : ‖mV i j V f‖ ^ 2 ≤ α * (kin i f + 1 / 1000 * ‖f‖ ^ 2) :=
  (har_ee ne).mul h.pos'.le _ (mV_ap _ _ _ _) fun _ => h.sq _
lemma VOk.wk {X : Sw (n + 2)} (k0 : 1 / 1000 ≤ κ) (k : Wk 0 1 X a) : Wk 1 κ (mV 0 1 V X) (√α * a) :=
  k.adj (Real.sqrt_nonneg _) fun e => ⟨_, mV_adj _ _ _ _ _, by
    --> ⊢ en 0 1 (((mV 0 1) V) e) ≤ √α ^ 2 * en 1 κ e
    rw [← nm_sq 0 zero_le_one, nm0, Real.sq_sqrt h.pos'.le, en_one]; refine (h.nrm (by simp) e).trans ?_; have := h.pos'; /-> this : 0 < α  ⊢ α * (kin 0 e + 1 / 1000 * ‖e‖ ^ 2) ≤ α * (kin 0 e + κ * ‖e‖ ^ 2) -/ gcongr⟩
lemma VOk.wkn {X : Sw (n + 1)} (k0 : 1 / 1000 ≤ κ) (k : Wk 0 1 X a) : Wk 1 κ (mAt 0 (Vn V) X) (9 * (√α * a)) := by
  have : ∀ c, Wk 1 κ (mAt 0 (shf V c) X) (√α * a) := fun c => k.adj (Real.sqrt_nonneg _) fun e => ⟨_, mAt_adj _ _ _ _, by
    --> c : Space;  e : Sw (n + 1)  ⊢ en 0 1 (((mAt 0) (shf V c)) e) ≤ √α ^ 2 * en 1 κ e
    rw [← nm_sq 0 zero_le_one, nm0, Real.sq_sqrt h.pos'.le, en_one]
    --> ⊢ ‖((mAt 0) (shf V c)) e‖ ^ 2 ≤ α * (kin 0 e + κ * ‖e‖ ^ 2)
    refine ((har_nuc 0 c).mul h.pos'.le _ (mAt_ap _ _ e) fun _ => h.sq _).trans ?_; have := h.pos'; gcongr⟩
  refine ((Wk.sum (range 5) fun k _ => (this (zz (nC k))).smul (-nZ k)).cg (by simp [Vn])).mono (le_of_eq ?_)
  --> ⊢ ∑ i ∈ range 5, |(-nZ i)| * (√α * a) = 9 * (√α * a)
  simp [sum_range_succ, nZ]; /-> ⊢ 4 * (√α * a) + 2 * (√α * a) + √α * a + √α * a + √α * a = 9 * (√α * a) -/ ring
lemma VOk.symm (i j : Fin n) : mV i j V = mV j i V := by ext; /-> x✝ : Sw n;  v✝ : Cf n  ⊢ (((mV i j) V) x✝) v✝ = (((mV j i) V) x✝) v✝ -/ simp [h.even]
lemma VOk.kg {i g : Sw 1} {t} (i1 : ‖i‖ = 1) (hg : kin 0 g ≤ t) (k : Wk 0 1 g a) : Wk 0 1 (kg V i g) √(α * (t + 1 / 1000 * a ^ 2)) := by
  refine wk0 (Real.le_sqrt_of_sq_le ?_)
  --> ⊢ ‖U.kg V i g‖ ^ 2 ≤ α * (t + 1 / 1000 * a ^ 2)
  have := ten_kins i g 0
  --> this : kin (Fin.succ 0) ((ten i) g) = ‖i‖ ^ 2 * kin 0 g
  rw [U.kg, h.symm]; refine (h.nrm (by simp) _).trans ?_
  --> ⊢ α * (kin 1 ((ten i) g) + 1 / 1000 * ‖(ten i) g‖ ^ 2) ≤ α * (t + 1 / 1000 * a ^ 2)
  simp only [Fin.succ_zero_eq_one] at this; simp only [this, ten_norm, i1, one_pow, one_mul]
  --> this : kin 1 ((ten i) g) = ‖i‖ ^ 2 * kin 0 g
  --> ⊢ α * (kin 0 g + 1 / 1000 * ‖g‖ ^ 2) ≤ α * (t + 1 / 1000 * a ^ 2)
  have := h.pos'; gcongr; /-> this : 0 < α  ⊢ ‖g‖ ≤ a -/ exact k.norm
lemma VOk.diff {V' : Sw 1} {η' α'} (h' : VOk V' η' α') {j : Fin n} {d} (hd : Har j d) (f g X : Sw n) (e : ∀ v, X v = (V ![d v] - V' ![d v]) * f v) :
    |⟪X, g⟫| ≤ (η + η') * (√(kin j f + 4 * ‖f‖ ^ 2) * √(kin j g + 4 * ‖g‖ ^ 2)) := by
  obtain ⟨x, I, l⟩ := hd.form f g (β := 4) (add_pos h.pos h'.pos) (fun v => V ![d v] - V' ![d v]) ((V.sm1.cont.sub V'.sm1.cont).comp hd.1).measurable fun v hv => by
    --> v : Cf n;  hv : d v ≠ 0  ⊢ |V ![d v] - V' ![d v]| ≤ (η + η') * ((‖d v‖ ^ 2)⁻¹ / 8 + 4)
    have a := abs_le.1 (h.app _ hv); have b := abs_le.1 (h'.app _ hv); /-> a : -(η * ((‖d v‖ ^ 2)⁻¹ / 8 + 4)) ≤ 1 / ‖d v‖ - V ![d v] ∧ 1 / ‖d v‖ - V ![d v] ≤ η * ((‖d v‖ ^ 2)⁻¹ / 8 + 4);  b : -(η' * ((‖d v‖ ^ 2)⁻¹ / 8 + 4)) ≤ 1 / ‖d v‖ - V' ![d v] ∧ 1 / ‖d v‖ - V' ![d v] ≤ η' * ((‖d v‖ ^ 2)⁻¹ / 8 + 4) -/ exact abs_le.2 ⟨by linarith, by linarith⟩
  --> x : ℝ;  I : HI volume (fun v => (V ![d v] - V' ![d v]) * (f v * g v)) x
  --> l : |x| ≤ (η + η') * (√(kin j f + 4 * ‖f‖ ^ 2) * √(kin j g + 4 * ‖g‖ ^ 2))
  rwa [(hi_ip X g).eq I fun v => by rw [e, mul_assoc]]
/-- The function `V(x - y) i(x) u(y, z)`. -/
def chV (V i : Sw 1) : Sw 2 →ₗ[ℝ] Sw 3 := mV 0 1 V ∘ₗ ten i
lemma VOk.chain {V' i : Sw 1} {η' α' t b} {u ut : Sw 2} (h' : VOk V' η' α') (k0 : 1 / 1000 ≤ κ) (k4 : κ ≤ 4) (i1 : ‖i‖ = 1) (hi : kin 0 i ≤ t) (hu : Wk 0 1 u a) (hd : Wk 0 1 (u - ut) b) :
    Wk 1 κ (chV V i u - chV V' i ut) (√(4 / κ) * ((η + η') * (√(t + 4) * a)) + √α' * b) := by
  have e := add_pos h.pos h'.pos
  --> e : 0 < η + η'
  have w : Wk 1 4 (chV V i u - chV V' i u) ((η + η') * (√(t + 4) * a)) := ⟨by have := hu.1; positivity, fun g => by
    --> g : Sw 3  ⊢ ⟪(chV V i) u - (chV V' i) u, g⟫ ≤ (η + η') * (√(t + 4) * a) * nm 1 4 g
    refine (le_abs_self _).trans ((h.diff h' (har_ee (n := 2) (i := 0) (j := 1) (by simp)) (ten i u) g _ fun v => by simp [chV, sub_mul]).trans ?_)
    --> ⊢ (η + η') * (√(kin 0 ((ten i) u) + 4 * ‖(ten i) u‖ ^ 2) * √(kin 0 g + 4 * ‖g‖ ^ 2)) ≤ …
    rw [nm, en_one, mul_assoc]; gcongr
    --> ⊢ √(kin 0 ((ten i) u) + 4 * ‖(ten i) u‖ ^ 2) ≤ √(t + 4) * a
    rw [ten_kin0, ten_norm, i1, one_mul, ← add_mul, Real.sqrt_mul' _ (sq_nonneg _), Real.sqrt_sq (norm_nonneg _)]; gcongr; /-> ⊢ ‖u‖ ≤ a -/ exact hu.norm⟩
  exact ((w.weak1 (by linarith) k4).add (h'.wk (X := ten i (u - ut)) k0 (wk0 (by rw [ten_norm, i1, one_mul]; exact hd.norm)))).cg (by simp [chV])
end vok
end U
end

noncomputable section
open MeasureTheory Finset
namespace U
variable {n : ℕ}

/-! Cylindrical harmonics. -/
def cyl (r p z : ℝ) : Space := !₂[r * Real.cos p, r * Real.sin p, z]
def toSp : (ℝ × ℝ) × ℝ ≃ᵐ Space := (MeasurableEquiv.prodComm.trans ((MeasurableEquiv.refl ℝ).prodCongr MeasurableEquiv.finTwoArrow.symm)).trans
  ((MeasurableEquiv.piFinSuccAbove (fun _ : Fin 3 => ℝ) 2).symm.trans (MeasurableEquiv.toLp 2 _))
lemma toSp_mp : MeasurePreserving toSp :=
  ((PiLp.volume_preserving_toLp (Fin 3)).comp (volume_preserving_piFinSuccAbove (fun _ : Fin 3 => ℝ) 2).symm).comp
    (((MeasurePreserving.id volume).prod (volume_preserving_finTwoArrow ℝ).symm).comp Measure.measurePreserving_swap)
lemma toSp_ap (p) : toSp p = !₂[p.1.1, p.1.2, p.2] := by ext i; /-> i : Fin 3  ⊢ (toSp p).ofLp i = !₂[p.1.1, p.1.2, p.2].ofLp i -/ fin_cases i <;> rfl
lemma int_sep (g : ℝ × ℝ → ℝ) (B A C : ℝ → ℝ) (h : ∀ r p, r * g (r * Real.cos p, r * Real.sin p) = A r * C p) :
    ∫ x : Space, g (x 0, x 1) * B (x 2) = (∫ r in Set.Ioi 0, A r) * (∫ p in -Real.pi..Real.pi, C p) * ∫ z, B z := by
  rw [← toSp_mp.integral_comp']; simp only [toSp_ap]
  --> ⊢ ∫ (x : (ℝ × ℝ) × ℝ), g (![x.1.1, x.1.2, x.2] 0, ![x.1.1, x.1.2, x.2] 1) * B (![x.1.1, x.1.2, x.2] 2) ∂volume = …
  refine (integral_prod_mul g B).trans ?_; congr 1
  --> ⊢ ∫ (x : ℝ × ℝ), g x ∂volume = (∫ (r : ℝ) in Set.Ioi 0, A r) * ∫ (p : ℝ) in -Real.pi..Real.pi, C p
  rw [← integral_comp_polarCoord_symm, intervalIntegral.integral_of_le (by linarith [Real.pi_pos]), integral_Ioc_eq_integral_Ioo, ← setIntegral_prod_mul]
  --> ⊢ ∫ (p : ℝ × ℝ) in polarCoord.target, p.1 • g (↑polarCoord.symm p) = ∫ (z : ℝ × ℝ) in Set.Ioi 0 ×ˢ Set.Ioo (-Real.pi) Real.pi, A z.1 * C z.2 ∂volume.prod volume
  simp only [polarCoord_symm_apply, smul_eq_mul, h]; /-> ⊢ ∫ (p : ℝ × ℝ) in polarCoord.target, A p.1 * C p.2 = … -/ rfl
def Yc (w : ℂ) (m : ℕ) (x : Space) : ℝ := (w * (x 0 + x 1 * Complex.I) ^ m).re
def ec (w : ℂ) (m : ℤ) (p : ℝ) : ℝ := (w * Complex.exp (m * Complex.I * p)).re
def mu (μ : ℕ) : ℕ := (μ + 1) / 2
def om (μ : ℕ) : ℂ := if μ = 0 then 1 else if μ % 2 = 1 then (√2 : ℝ) else (√2 : ℝ) * Complex.I
def YY (μ : ℕ) : Space → ℝ := Yc (om μ) (mu μ)
def eY (μ : ℕ) : ℝ → ℝ := ec (om μ) (mu μ)
@[fun_prop] lemma ec_cont (w m) : Continuous (ec w m) := by unfold ec; /-> ⊢ Continuous fun p => (w * Complex.exp (↑m * Complex.I * ↑p)).re -/ fun_prop
@[fun_prop] lemma eY_cont (μ) : Continuous (eY μ) := ec_cont _ _
lemma Yc_cyl (w m r p z) : Yc w m (cyl r p z) = r ^ m * ec w m p := by
  have : ((r * Real.cos p : ℝ) + (r * Real.sin p : ℝ) * Complex.I : ℂ) = r * Complex.exp (p * Complex.I) := by rw [Complex.exp_mul_I]; push_cast; /-> ⊢ ↑r * Complex.cos ↑p + ↑r * Complex.sin ↑p * Complex.I = ↑r * (Complex.cos ↑p + Complex.sin ↑p * Complex.I) -/ ring
  show (w * ((r * Real.cos p : ℝ) + (r * Real.sin p : ℝ) * Complex.I) ^ m).re = _
  --> ⊢ (w * (↑(r * Real.cos p) + ↑(r * Real.sin p) * Complex.I) ^ m).re = r ^ m * ec w (↑m) p
  rw [this, ec, ← Complex.re_ofReal_mul, mul_pow, ← Complex.exp_nat_mul]; push_cast; /-> ⊢ (w * (↑r ^ m * Complex.exp (↑m * (↑p * Complex.I)))).re = (↑r ^ m * (w * Complex.exp (↑m * Complex.I * ↑p))).re -/ ring_nf
lemma ec_int (w m) : ∫ p in -Real.pi..Real.pi, ec w m p = if m = 0 then 2 * Real.pi * w.re else 0 := by
  split_ifs with h
  --> h : m = 0  ⊢ ∫ (p : ℝ) in -Real.pi..Real.pi, ec w m p = 2 * Real.pi * w.re
  · simp [h, ec, two_mul]
  --> h : ¬m = 0  ⊢ ∫ (p : ℝ) in -Real.pi..Real.pi, ec w m p = 0
  refine (Complex.reCLM.intervalIntegral_comp_comm (f := fun p : ℝ => w * Complex.exp (m * Complex.I * p)) (Continuous.intervalIntegrable (by fun_prop) _ _)).trans ?_
  --> ⊢ Complex.reCLM (∫ (x : ℝ) in -Real.pi..Real.pi, w * Complex.exp (↑m * Complex.I * ↑x)) = 0
  rw [intervalIntegral.integral_const_mul, integral_exp_mul_complex (by simp [h]),
    show Complex.exp (m * Complex.I * Real.pi) = Complex.exp (m * Complex.I * (-Real.pi : ℝ)) from Complex.exp_eq_exp_iff_exists_int.2 ⟨m, by push_cast; /-> ⊢ ↑m * Complex.I * ↑Real.pi = ↑m * Complex.I * -↑Real.pi + ↑m * (2 * ↑Real.pi * Complex.I) -/ ring⟩]
  --> ⊢ Complex.reCLM (w * ((Complex.exp (↑m * Complex.I * ↑(-Real.pi)) - Complex.exp (↑m * Complex.I * ↑(-Real.pi))) / (↑m * Complex.I))) = 0
  simp
lemma eY_int (μ ν) : ∫ p in -Real.pi..Real.pi, eY μ p * eY ν p = if μ = ν then 2 * Real.pi else 0 := by
  have e : ∀ a b m k p, ec a m p * ec b k p = (ec (a * b) (m + k) p + ec (a * starRingEnd ℂ b) (m - k) p) / 2 := fun a b m k p => by
    --> a b : ℂ;  m k : ℤ;  p : ℝ
    --> ⊢ ec a m p * ec b k p = (ec (a * b) (m + k) p + ec (a * (starRingEnd ℂ) b) (m - k) p) / 2
    simp [ec, Complex.exp_re, Complex.exp_im, add_mul, sub_mul, Real.cos_add, Real.sin_add, Real.cos_sub, Real.sin_sub]; ring
  simp only [eY, e, intervalIntegral.integral_div]
  --> ⊢ (∫ (x : ℝ) in -Real.pi..Real.pi, ec (om μ * om ν) (↑(mu μ) + ↑(mu ν)) x + ec (om μ * (starRingEnd ℂ) (om ν)) (↑(mu μ) - ↑(mu ν)) x) / 2 = if μ = ν then 2 * Real.pi else 0
  rw [intervalIntegral.integral_add ((ec_cont _ _).intervalIntegrable _ _) ((ec_cont _ _).intervalIntegrable _ _), ec_int, ec_int]
  --> ⊢ ((if ↑(mu μ) + ↑(mu ν) = 0 then 2 * Real.pi * (om μ * om ν).re else 0) + if ↑(mu μ) - ↑(mu ν) = 0 then 2 * Real.pi * (om μ * (starRingEnd ℂ) (om ν)).re else 0) / 2 = if μ = ν then 2 * Real.pi else 0
  simp only [show ((mu μ : ℤ) + mu ν = 0) ↔ μ = 0 ∧ ν = 0 by unfold mu; omega, sub_eq_zero, Nat.cast_inj]
  --> ⊢ ((if μ = 0 ∧ ν = 0 then 2 * Real.pi * (om μ * om ν).re else 0) + if mu μ = mu ν then … else 0) / 2 = if μ = ν then 2 * Real.pi else 0
  by_cases a : μ = ν
  --> a : μ = ν
  · subst a; unfold om; by_cases b : μ = 0 <;> by_cases c : μ % 2 = 1 <;> simp [b, c]
  --> a : ¬μ = ν
  by_cases b : mu μ = mu ν
  --> b : mu μ = mu ν
  · obtain ⟨c, d, ⟨f, g⟩ | ⟨f, g⟩⟩ : μ ≠ 0 ∧ ν ≠ 0 ∧ (μ % 2 = 1 ∧ ν % 2 = 0 ∨ μ % 2 = 0 ∧ ν % 2 = 1) := by unfold mu at b; /-> b : (μ + 1) / 2 = (ν + 1) / 2 -/ omega
    all_goals simp [om, a, c, d, f, g]
  --> b : ¬mu μ = mu ν
  · rw [if_neg (by omega), if_neg b, if_neg a]; /-> ⊢ (0 + 0) / 2 = 0 -/ simp
def Mz (a : ℝ) : ℕ → ℝ
  | 0 => 1 | 1 => 0 | k + 2 => (k + 1) / (2 * a) * Mz a k
lemma pg_der (a : ℝ) (k : ℕ) (z : ℝ) : HasDerivAt (fun z : ℝ => z ^ k * Real.exp (-a * z ^ 2))
    (k * (z ^ (k - 1) * Real.exp (-a * z ^ 2)) - 2 * a * (z ^ (k + 1) * Real.exp (-a * z ^ 2))) z :=
  ((hasDerivAt_pow k z).mul ((hasDerivAt_pow 2 z).const_mul (-a)).exp).congr_deriv (by simp; ring)
lemma pg_int {a : ℝ} (h : 0 < a) (k : ℕ) : Integrable fun z : ℝ => z ^ k * Real.exp (-a * z ^ 2) := by
  simpa using integrable_rpow_mul_exp_neg_mul_sq h (s := k) (by linarith [k.cast_nonneg (α := ℝ)])
lemma z_mom {a : ℝ} (h : 0 < a) (k : ℕ) : ∫ z : ℝ, z ^ k * Real.exp (-a * z ^ 2) = Mz a k * √(Real.pi / a) := …  -- left out, as it's proved elsewhere
lemma r_mom {a : ℝ} (h : 0 < a) (k : ℕ) : ∫ r in Set.Ioi (0 : ℝ), r ^ (2 * k + 1) * Real.exp (-a * r ^ 2) = k.factorial / (2 * a ^ (k + 1)) := by
  have := integral_rpow_mul_exp_neg_mul_rpow two_pos (q := (2 * k + 1 : ℕ)) (by linarith [(2 * k + 1).cast_nonneg (α := ℝ)]) h
  --> this : ∫ (x : ℝ) in Set.Ioi 0, x ^ ↑(2 * k + 1) * Real.exp (-a * x ^ 2) = a ^ (-(↑(2 * k + 1) + 1) / 2) * (1 / 2) * Real.Gamma ((↑(2 * k + 1) + 1) / 2)
  simp only [Real.rpow_natCast, Real.rpow_two] at this
  --> this : ∫ (x : ℝ) in Set.Ioi 0, x ^ (2 * k + 1) * Real.exp (-a * x ^ 2) = …
  rw [this, neg_div, show (((2 * k + 1 : ℕ) : ℝ) + 1) / 2 = k + 1 by push_cast; ring, Real.Gamma_nat_eq_factorial, Real.rpow_neg h.le, Real.rpow_add_one h.ne', Real.rpow_natCast]
  --> ⊢ (a ^ k * a)⁻¹ * (1 / 2) * ↑k.factorial = ↑k.factorial / (2 * a ^ (k + 1))
  field_simp; /-> ⊢ a ^ (k + 1) = a ^ k * a -/ ring
@[fun_prop] lemma co_temp (k) : (fun x : Space => x k).HasTemperateGrowth := (EuclideanSpace.proj k : Space →L[ℝ] ℝ).hasTemperateGrowth
lemma Yc_succ (w m x) : Yc w (m + 1) x = x 0 * Yc w m x + x 1 * Yc (w * Complex.I) m x := by simp [Yc, pow_succ]; ring
lemma Yc_temp (m) : ∀ w, (Yc w m).HasTemperateGrowth := by
  induction m with
  --> ⊢ ∀ (w : ℂ), Function.HasTemperateGrowth (Yc w 0)
  | zero => intro w; unfold Yc; simp only [pow_zero]; /-> w : ℂ  ⊢ Function.HasTemperateGrowth fun x => (w * 1).re -/ fun_prop
  --> ih : ∀ (w : ℂ), Function.HasTemperateGrowth (Yc w m)
  --> ⊢ ∀ (w : ℂ), Function.HasTemperateGrowth (Yc w (m + 1))
  | succ m ih => intro w; rw [funext (Yc_succ w m)]; /-> w : ℂ  ⊢ Function.HasTemperateGrowth fun x => x.ofLp 0 * Yc w m x + x.ofLp 1 * Yc (w * Complex.I) m x -/ exact ((co_temp 0).mul (ih _)).add ((co_temp 1).mul (ih _))
lemma YY_temp (μ) : (YY μ).HasTemperateGrowth := Yc_temp _ _
lemma cs_sq (r p : ℝ) : (r * Real.cos p) ^ 2 + (r * Real.sin p) ^ 2 = r ^ 2 := by linear_combination r ^ 2 * Real.cos_sq_add_sin_sq p
lemma nzz (x : Space) (c) : ‖x - zz c‖ ^ 2 = x 0 ^ 2 + x 1 ^ 2 + (x 2 - c) ^ 2 := by simp [norm3, zz]
def mass (m : ℕ) (a : ℝ) : ℝ := m.factorial / a ^ m * p32 (Real.pi / a)
def dl (μ ν : ℕ) : ℝ := if μ = ν then 1 else 0
lemma Y_mom {a : ℝ} (h : 0 < a) (c μ ν) (j k : ℕ) : HI volume (fun x : Space => YY μ x * (YY ν x * ((x 0 ^ 2 + x 1 ^ 2) ^ j * (x 2 - c) ^ k * Real.exp (-(a * ‖x - zz c‖ ^ 2)))))
    (dl μ ν * (mass (mu μ + j) a * Mz a k)) := by
  refine ⟨((((sm_gauss h (-zz c)).tmul (by fun_prop)).tmul (YY_temp ν)).tmul (YY_temp μ)).int, ?_⟩
  --> ⊢ ∫ (x : Space), … x = dl μ ν * (mass (mu μ + j) a * Mz a k)
  have := int_sep (fun q => YY μ !₂[q.1, q.2, 0] * YY ν !₂[q.1, q.2, 0] * (q.1 ^ 2 + q.2 ^ 2) ^ j * Real.exp (-a * (q.1 ^ 2 + q.2 ^ 2)))
    (fun z => (z - c) ^ k * Real.exp (-a * (z - c) ^ 2)) (fun r => r ^ (mu μ + mu ν + 2 * j + 1) * Real.exp (-a * r ^ 2)) (fun p => eY μ p * eY ν p) fun r p => by
      --> r p : ℝ  ⊢ (long)
      simp only [cs_sq]; erw [YY, YY, Yc_cyl _ _ r p 0, Yc_cyl _ _ r p 0]; simp only [eY]; /-> ⊢ r * (r ^ mu μ * ec (om μ) (↑(mu μ)) p * (r ^ mu ν * ec (om ν) (↑(mu ν)) p) * (r ^ 2) ^ j * Real.exp (-a * r ^ 2)) = r ^ (mu μ + mu ν + 2 * j + 1) * Real.exp (-a * r ^ 2) * (ec (om μ) (↑(mu μ)) p * ec (om ν) (↑(mu ν)) p) -/ ring
  refine Eq.trans (congrArg _ (funext fun x => ?_)) (this.trans ?_)
  --> x : Space
  --> ⊢ … = YY μ !₂[(x.ofLp 0, x.ofLp 1).1, (x.ofLp 0, x.ofLp 1).2, 0] * YY ν !₂[(x.ofLp 0, x.ofLp 1).1, (x.ofLp 0, x.ofLp 1).2, 0] * ((x.ofLp 0, x.ofLp 1).1 ^ 2 + (x.ofLp 0, x.ofLp 1).2 ^ 2) ^ j * Real.exp (-a * ((x.ofLp 0, x.ofLp 1).1 ^ 2 + (x.ofLp 0, x.ofLp 1).2 ^ 2)) * ((x.ofLp 2 - c) ^ k * Real.exp (-a * (x.ofLp 2 - c) ^ 2))
  · beta_reduce; rw [nzz, mul_add, neg_add, Real.exp_add]; simp only [neg_mul]; change _ = YY μ x * YY ν x * _ * _ * _; /-> ⊢ YY μ x * (YY ν x * (… * (Real.exp (-(a * (x.ofLp 0 ^ 2 + x.ofLp 1 ^ 2))) * Real.exp (-(a * (x.ofLp 2 - c) ^ 2))))) = YY μ x * YY ν x * (x.ofLp 0 ^ 2 + x.ofLp 1 ^ 2) ^ j * Real.exp (-(a * (x.ofLp 0 ^ 2 + x.ofLp 1 ^ 2))) * ((x.ofLp 2 - c) ^ k * Real.exp (-(a * (x.ofLp 2 - c) ^ 2))) -/ ring
  --> ⊢ ((∫ (r : ℝ) in Set.Ioi 0, r ^ (mu μ + mu ν + 2 * j + 1) * Real.exp (-a * r ^ 2)) * ∫ (p : ℝ) in -Real.pi..Real.pi, eY μ p * eY ν p) * ∫ (z : ℝ), (z - c) ^ k * Real.exp (-a * (z - c) ^ 2) = …
  rw [eY_int, integral_sub_right_eq_self (fun z => z ^ k * Real.exp (-a * z ^ 2)), z_mom h, dl]
  --> ⊢ (… * if μ = ν then 2 * Real.pi else 0) * (Mz a k * √(Real.pi / a)) = (if μ = ν then 1 else 0) * (mass (mu μ + j) a * Mz a k)
  split_ifs with e
  --> e : μ = ν  ⊢ … * (2 * Real.pi) * (Mz a k * √(Real.pi / a)) = 1 * (mass (mu μ + j) a * Mz a k)
  · rw [← e, show mu μ + mu μ + 2 * j = 2 * (mu μ + j) by ring, r_mom h, mass, p32]; field_simp; /-> ⊢ Mz a k * a * a ^ (mu μ + j) = a ^ (mu μ + j + 1) * Mz a k -/ ring
  --> e : ¬μ = ν  ⊢ … * 0 * (Mz a k * √(Real.pi / a)) = 0 * (mass (mu μ + j) a * Mz a k)
  · simp
lemma Y_mom2 {a : ℝ} (h : 0 < a) (c μ ν) (p p' c0 c1 d0 d1 : ℝ) :
    HI volume (fun x : Space => YY μ x * YY ν x * ((c0 + c1 * ‖x - zz p‖ ^ 2) * (d0 + d1 * ‖x - zz p'‖ ^ 2)) * Real.exp (-(a * ‖x - zz c‖ ^ 2)))
    (dl μ ν * (mass (mu μ) a * ((c0 + c1 * ((mu μ + 3 / 2) / a + (c - p) ^ 2)) * (d0 + d1 * ((mu μ + 3 / 2) / a + (c - p') ^ 2)) +
      c1 * d1 * ((mu μ + 3 / 2) / a + 2 * (c - p) * (c - p')) / a))) := by
  have M := Y_mom h c μ ν
  --> M : ∀ (j k : ℕ), HI volume (fun x => YY μ x * (YY ν x * ((x.ofLp 0 ^ 2 + x.ofLp 1 ^ 2) ^ j * (x.ofLp 2 - c) ^ k * Real.exp (-(a * ‖x - zz c‖ ^ 2))))) (dl μ ν * (mass (mu μ + j) a * Mz a k))
  let A := c0 + c1 * (c - p) ^ 2; let B := d0 + d1 * (c - p') ^ 2; let u := 2 * c1 * (c - p); let v := 2 * d1 * (c - p')
  refine (((((((M 0 0).mul (A * B)).add ((M 0 1).mul (A * v + B * u))).add ((M 0 2).mul (u * v))).add (((M 1 0).add (M 0 2)).mul (A * d1 + B * c1))).add
    (((M 1 1).add (M 0 3)).mul (u * d1 + v * c1))).add ((((M 2 0).add ((M 1 2).mul 2)).add (M 0 4)).mul (c1 * d1))).congr (fun x => ?_) ?_
  --> x : Space  ⊢ (long)
  · simp only [nzz x p, nzz x p', A, B, u, v]; ring
  · simp only [A, B, u, v, mass, Mz, Nat.factorial_succ, add_zero]; push_cast; field_simp; ring
lemma Y_mean {a : ℝ} (h : 0 < a) (w m c) : ∫ x : Space, Yc w m x * Real.exp (-(a * ‖x + c‖ ^ 2)) = Yc w m (-c) * p32 (Real.pi / a) := by
  have z : ∀ w j, HI volume (fun x : Space => Yc w j x * Real.exp (-(a * ‖x + 0‖ ^ 2))) (if j = 0 then w.re * p32 (Real.pi / a) else 0) := fun w j => by
    --> j : ℕ
    --> ⊢ HI volume (fun x => Yc w j x * Real.exp (-(a * ‖x + 0‖ ^ 2))) (if j = 0 then w.re * p32 (Real.pi / a) else 0)
    refine ⟨((sm_gauss h 0).tmul (Yc_temp _ _)).int, ?_⟩
    --> ⊢ ∫ (x : Space), … x = if j = 0 then w.re * p32 (Real.pi / a) else 0
    split_ifs with e
    --> e : j = 0
    --> ⊢ ∫ (x : Space), (fun x => Yc w j x * Real.exp (-(a * ‖x + 0‖ ^ 2))) x = w.re * p32 (Real.pi / a)
    · simp only [e, Yc, pow_zero, mul_one, integral_const_mul, int_gauss h]
    --> e : ¬j = 0  ⊢ ∫ (x : Space), (fun x => Yc w j x * Real.exp (-(a * ‖x + 0‖ ^ 2))) x = 0
    have := int_sep (fun q => Yc w j !₂[q.1, q.2, 0] * Real.exp (-(a * (q.1 ^ 2 + q.2 ^ 2)))) (fun z => Real.exp (-(a * z ^ 2)))
      (fun r => r * r ^ j * Real.exp (-(a * r ^ 2))) (ec w j) fun r p => by simp only [cs_sq]; erw [Yc_cyl _ _ r p 0]; /-> r p : ℝ  ⊢ r * (r ^ j * ec w (↑j) p * Real.exp (-(a * r ^ 2))) = r * r ^ j * Real.exp (-(a * r ^ 2)) * ec w (↑j) p -/ ring
    --> this : ∫ (x : Space), Yc w j !₂[(x.ofLp 0, x.ofLp 1).1, (x.ofLp 0, x.ofLp 1).2, 0] * Real.exp (-(a * ((x.ofLp 0, x.ofLp 1).1 ^ 2 + (x.ofLp 0, x.ofLp 1).2 ^ 2))) * Real.exp (-(a * x.ofLp 2 ^ 2)) = ((∫ (r : ℝ) in Set.Ioi 0, r * r ^ j * Real.exp (-(a * r ^ 2))) * ∫ (p : ℝ) in -Real.pi..Real.pi, ec w (↑j) p) * ∫ (z : ℝ), Real.exp (-(a * z ^ 2))
    rw [ec_int, if_neg (by simpa), mul_zero, zero_mul] at this
    --> this : ∫ (x : Space), Yc w j !₂[(x.ofLp 0, x.ofLp 1).1, (x.ofLp 0, x.ofLp 1).2, 0] * Real.exp (-(a * ((x.ofLp 0, x.ofLp 1).1 ^ 2 + (x.ofLp 0, x.ofLp 1).2 ^ 2))) * Real.exp (-(a * x.ofLp 2 ^ 2)) = 0
    refine Eq.trans (congrArg _ (funext fun x => ?_)) this
    --> x : Space
    --> ⊢ … = Yc w j !₂[(x.ofLp 0, x.ofLp 1).1, (x.ofLp 0, x.ofLp 1).2, 0] * Real.exp (-(a * ((x.ofLp 0, x.ofLp 1).1 ^ 2 + (x.ofLp 0, x.ofLp 1).2 ^ 2))) * Real.exp (-(a * x.ofLp 2 ^ 2))
    beta_reduce; rw [add_zero, norm3, mul_add, neg_add, Real.exp_add, ← mul_assoc]; /-> ⊢ Yc w j x * Real.exp (-(a * (x.ofLp 0 ^ 2 + x.ofLp 1 ^ 2))) * Real.exp (-(a * x.ofLp 2 ^ 2)) = … -/ rfl
  rw [← integral_add_right_eq_self _ (-c)]
  --> ⊢ ∫ (x : Space), Yc w m (x + -c) * Real.exp (-(a * ‖x + -c + c‖ ^ 2)) ∂volume = Yc w m (-c) * p32 (Real.pi / a)
  refine ((HI.sum (range (m + 1)) fun j _ => z (w * ((-c) 0 + (-c) 1 * Complex.I) ^ (m - j) * m.choose j) j).congr (fun x => ?_) ?_).2
  --> x : Space
  --> ⊢ ∑ i ∈ range (m + 1), Yc (w * (↑((-c).ofLp 0) + ↑((-c).ofLp 1) * Complex.I) ^ (m - i) * ↑(m.choose i)) i x * Real.exp (-(a * ‖x + 0‖ ^ 2)) = …
  · rw [← sum_mul, add_assoc, neg_add_cancel]; congr 1
    --> ⊢ ∑ i ∈ range (m + 1), … = Yc w m (x + -c)
    simp only [Yc, ← Complex.re_sum]; congr 1
    --> ⊢ ∑ i ∈ range (m + 1), … * ↑(m.choose i) * (↑(x.ofLp 0) + ↑(x.ofLp 1) * Complex.I) ^ i = w * (↑((x + -c).ofLp 0) + ↑((x + -c).ofLp 1) * Complex.I) ^ m
    rw [show (((x + -c) 0 : ℝ) + ((x + -c) 1 : ℝ) * Complex.I : ℂ) = (x 0 + x 1 * Complex.I) + ((-c) 0 + (-c) 1 * Complex.I) by simp; ring, add_pow (_ + _), mul_sum]
    --> ⊢ … = ∑ i ∈ range (m + 1), w * ((↑(x.ofLp 0) + ↑(x.ofLp 1) * Complex.I) ^ i * (↑((-c).ofLp 0) + ↑((-c).ofLp 1) * Complex.I) ^ (m - i) * ↑(m.choose i))
    exact sum_congr rfl fun _ _ => by ring
  --> ⊢ (∑ i ∈ range (m + 1), if i = 0 then (w * (↑((-c).ofLp 0) + ↑((-c).ofLp 1) * Complex.I) ^ (m - i) * ↑(m.choose i)).re * p32 (Real.pi / a) else 0) = Yc w m (-c) * p32 (Real.pi / a)
  · rw [sum_ite_eq', if_pos (by simp)]; /-> ⊢ (w * … ^ (m - 0) * ↑(m.choose 0)).re * p32 (Real.pi / a) = Yc w m (-c) * p32 (Real.pi / a) -/ simp [Yc]
lemma Y_gauss {M} (h : IsG 1 M) (μ ν) : ∫ x : Space, YY μ x * (YY ν x * ga M x 0 0) = dl μ ν * ((mu μ).factorial / M 1 1 ^ mu μ * ∫ v : Cf 1, gv M v) := by
  have p := (h.mrg (by omega)).1
  --> p : 0 < M 1 1
  rw [int1]; simp only [gv1]; rw [(ga_mrg p 0 0).2]
  --> ⊢ … = dl μ ν * (↑(mu μ).factorial / M 1 1 ^ mu μ * (p32 (Real.pi / M 1 1) * ga (mrgM M) 0 0 0))
  refine (((Y_mom p (-(M 0 1 / M 1 1)) μ ν 0 0).mul (ga (mrgM M) 0 0 0)).congr (fun x => ?_) (by simp [mass, Mz]; ring)).2
  --> x : Space
  --> ⊢ ga (mrgM M) 0 0 0 * (YY μ x * (YY ν x * ((x.ofLp 0 ^ 2 + x.ofLp 1 ^ 2) ^ 0 * (x.ofLp 2 - -(M 0 1 / M 1 1)) ^ 0 * Real.exp (-(M 1 1 * ‖x - zz (-(M 0 1 / M 1 1))‖ ^ 2))))) = YY μ x * (YY ν x * ga M x 0 0)
  rw [ga_split p.ne' x, show x + cen M 0 0 = x - zz (-(M 0 1 / M 1 1)) by ext i; fin_cases i <;> simp [cen, zz, ee]]; /-> ⊢ … = YY μ x * (YY ν x * (Real.exp (-(M 1 1 * ‖x - zz (-(M 0 1 / M 1 1))‖ ^ 2)) * ga (mrgM M) 0 0 0)) -/ ring
def HY (μ : ℕ) (j : Fin n) : Sw n →ₗ[ℝ] Sw n where
  toFun f := ⟨fun v => YY μ (v j) * f v, f.sm.tmul ((YY_temp μ).comp (ContinuousLinearMap.proj (R := ℝ) (φ := fun _ => Space) j).hasTemperateGrowth)⟩
  map_add' _ _ := Sw.ext fun _ => mul_add _ _ _
  map_smul' _ _ := Sw.ext fun _ => mul_left_comm _ _ _
@[simp] lemma HY_ap (μ) (j : Fin n) (f v) : HY μ j f v = YY μ (v j) * f v := rfl
@[simp] lemma HY_0 (j : Fin n) (f) : HY 0 j f = f := by ext; /-> v✝ : Cf n  ⊢ ((HY 0 j) f) v✝ = f v✝ -/ simp [YY, Yc, om, mu]
def RI0 (m x : ℕ) (a h d p q : ℝ) : ℝ := if m = 0 then e2 a h d p q else m.factorial * ((if x = 0 then a else -h) / (a * d - h * h)) ^ m * e2 a h d p q
lemma Y_gauss2 {M} (h : IsG 2 M) (μ ν x : ℕ) : HI volume (fun v : Cf 2 => YY μ (v 1) * (YY ν (v (if x = 0 then 1 else 0)) * gv M v))
    (dl μ ν * (Real.exp (-M 0 0) * p32 Real.pi ^ 2 * RI0 (mu μ) x (M 1 1) (M 1 2) (M 2 2) (M 0 1) (M 0 2))) := by
  obtain ⟨p, g, e⟩ := h.mrg (by omega)
  --> p : 0 < M 1 1;  g : IsG 1 (mrgM M)
  --> e : ∫ (v : Cf (1 + 1)), gv M v = p32 (Real.pi / M 1 1) * ∫ (v : Cf 1), gv (mrgM M) v
  have q := (g.mrg (by omega)).1
  --> q : 0 < mrgM M 1 1
  let X := HY μ 1 (HY ν (if x = 0 then 1 else 0) (gs 2 M))
  refine HI.congr (f := X) ⟨X.sm.int, rfl⟩ (fun v => by simp only [X, HY_ap, gs_ap h]) ?_
  --> ⊢ ∫ (x : Cf 2), X x ∂volume = dl μ ν * …
  have k : ∀ y, mrg X ![y] = (if x = 0 then 1 else -M 1 2 / M 1 1) ^ mu ν * p32 (Real.pi / M 1 1) * (YY μ y * (YY ν y * ga (mrgM M) y 0 0)) := fun y => by
    --> y : Space
    --> ⊢ (mrg X) ![y] = (if x = 0 then 1 else -M 1 2 / M 1 1) ^ mu ν * p32 (Real.pi / M 1 1) * (YY μ y * (YY ν y * ga (mrgM M) y 0 0))
    rw [mrg_ap]; by_cases c : x = 0
    --> c : x = 0  ⊢ ∫ (x : Space), X ![x, y] = …
    · simp [X, c, gs_ap h, integral_const_mul, (ga_mrg p y 0).2]; /-> ⊢ YY μ y * (YY ν y * (p32 (Real.pi / M 1 1) * ga (mrgM M) y 0 0)) = p32 (Real.pi / M 1 1) * … -/ ring
    --> c : ¬x = 0  ⊢ ∫ (x : Space), X ![x, y] = …
    have : ∀ t, X ![t, y] = YY μ y * ga (mrgM M) y 0 0 * (Yc (om ν) (mu ν) t * Real.exp (-(M 1 1 * ‖t + cen M y 0‖ ^ 2))) := fun t => by
      --> t : Space
      --> ⊢ X ![t, y] = YY μ y * ga (mrgM M) y 0 0 * (Yc (om ν) (mu ν) t * Real.exp (-(M 1 1 * ‖t + cen M y 0‖ ^ 2)))
      simp [X, c, gs_ap h, ga_split p.ne' t, YY]; /-> ⊢ Yc (om μ) (mu μ) y * (Yc (om ν) (mu ν) t * (… * ga (mrgM M) y 0 0)) = Yc (om μ) (mu μ) y * ga (mrgM M) y 0 0 * (Yc (om ν) (mu ν) t * Real.exp (-(M 1 1 * ‖t + cen M y 0‖ ^ 2))) -/ ring
    have s : Yc (om ν) (mu ν) (-cen M y 0) = (-M 1 2 / M 1 1) ^ mu ν * YY ν y := by
      rw [YY, Yc, Yc, ← Complex.re_ofReal_mul, Complex.ofReal_pow, mul_left_comm, ← mul_pow]; congr 3; simp [cen, ee]; /-> ⊢ -(↑(M 1 2) / ↑(M 1 1) * ↑(y.ofLp 0)) + -(↑(M 1 2) / ↑(M 1 1) * ↑(y.ofLp 1) * Complex.I) = -↑(M 1 2) / ↑(M 1 1) * (↑(y.ofLp 0) + ↑(y.ofLp 1) * Complex.I) -/ ring
    simp only [this, integral_const_mul, Y_mean p, s, if_neg c]; /-> ⊢ YY μ y * ga (mrgM M) y 0 0 * ((-M 1 2 / M 1 1) ^ mu ν * YY ν y * p32 (Real.pi / M 1 1)) = (-M 1 2 / M 1 1) ^ mu ν * p32 (Real.pi / M 1 1) * … -/ ring
  have r : ∀ m x a h d p q, RI0 m x a h d p q = m.factorial * ((if x = 0 then a else -h) / (a * d - h * h)) ^ m * e2 a h d p q := fun m _ _ _ _ _ _ => by
    --> m : ℕ;  x✝⁴ x✝³ x✝² x✝¹ x✝ : ℝ
    --> ⊢ RI0 m x✝⁵ x✝⁴ x✝³ x✝² x✝¹ x✝ = ↑m.factorial * ((if x✝⁵ = 0 then x✝⁴ else -x✝³) / (x✝⁴ * x✝² - x✝³ * x✝³)) ^ m * e2 x✝⁴ x✝³ x✝² x✝¹ x✝
    by_cases c : m = 0 <;> simp [RI0, c]
  have d : (if x = 0 then M 1 1 else -M 1 2) / (M 1 1 * M 2 2 - M 1 2 * M 1 2) = (if x = 0 then 1 else -M 1 2 / M 1 1) / mrgM M 1 1 := by
    rw [show M 1 1 * M 2 2 - M 1 2 * M 1 2 = M 1 1 * mrgM M 1 1 by simp [mrgM, tiltM, sel, sy]; field_simp]; /-> ⊢ (if x = 0 then M 1 1 else -M 1 2) / (M 1 1 * mrgM M 1 1) = (if x = 0 then 1 else -M 1 2 / M 1 1) / mrgM M 1 1 -/ split_ifs <;> field_simp
  rw [int_gv (by simp) h, ent] at e
  --> e : Real.exp (-M 0 0) * p32 Real.pi ^ 2 * e2 (M 1 1) (M 1 2) (M 2 2) (M 0 1) (M 0 2) = …
  rw [mrg_int, int1]; simp only [k, integral_const_mul, Y_gauss g, r, d, dl]
  --> ⊢ (if x = 0 then 1 else -M 1 2 / M 1 1) ^ mu ν * p32 (Real.pi / M 1 1) * ((if μ = ν then 1 else 0) * (↑(mu μ).factorial / mrgM M 1 1 ^ mu μ * ∫ (v : Cf 1), gv (mrgM M) v)) = (if μ = ν then 1 else 0) * (Real.exp (-M 0 0) * p32 Real.pi ^ 2 * (↑(mu μ).factorial * ((if x = 0 then 1 else -M 1 2 / M 1 1) / mrgM M 1 1) ^ mu μ * e2 (M 1 1) (M 1 2) (M 2 2) (M 0 1) (M 0 2)))
  by_cases c : μ = ν
  --> c : μ = ν
  · subst c; rw [div_pow _ (mrgM M 1 1), if_pos rfl]
    --> k : ∀ (y : Space), (mrg X) ![y] = … ^ mu μ * p32 (Real.pi / M 1 1) * (YY μ y * (YY μ y * ga (mrgM M) y 0 0))
    --> ⊢ … ^ mu μ * p32 (Real.pi / M 1 1) * (1 * …) = 1 * (Real.exp (-M 0 0) * p32 Real.pi ^ 2 * (↑(mu μ).factorial * (… ^ mu μ / mrgM M 1 1 ^ mu μ) * …))
    linear_combination (-((mu μ).factorial * (if x = 0 then 1 else -M 1 2 / M 1 1) ^ mu μ / mrgM M 1 1 ^ mu μ)) * e
  --> c : ¬μ = ν
  · simp [c]

/-- A Gaussian with exponent `exp l` and centre `c`. -/
def gp (l c : ℝ) : Sw 1 := mk1 _ (sm_gauss (Real.exp_pos l) (-zz c))
lemma gp_ap (l c x) : gp l c ![x] = Real.exp (-(Real.exp l * ‖x - zz c‖ ^ 2)) := rfl
lemma TT_HY (μ l c x) : TT 0 (HY μ 0 (gp l c)) ![x] = (Real.exp l * (2 * mu μ + 3) + -2 * Real.exp l ^ 2 * ‖x - zz c‖ ^ 2) * HY μ 0 (gp l c) ![x] := by
  obtain ⟨d1, d2⟩ := TT_gauss (f := gp l c) (a := Real.exp l) (c := -zz c) (K := 1) fun x => (mul_one _).symm
  --> d1 : ∀ (k : Fin 3) (x : Space), ((DD 0 k) (gp l c)) ![x] = -2 * Real.exp l * (x + -zz c).ofLp k * (gp l c) ![x]
  --> d2 : ∀ (x : Space), ((TT 0) (gp l c)) ![x] = Real.exp l * (3 - 2 * (Real.exp l * ‖x + -zz c‖ ^ 2)) * (gp l c) ![x]
  let u : Fin 3 → ℂ := ![1, Complex.I, 0]
  have dY : ∀ w m x k, HasDerivAt (fun t : ℝ => Yc w m (x + t • ee k)) (m * Yc (w * u k) (m - 1) x) 0 := fun w m x k => by
    --> w : ℂ;  m : ℕ;  k : Fin 3
    --> ⊢ HasDerivAt (fun t => Yc w m (x + t • ee k)) (↑m * Yc (w * u k) (m - 1) x) 0
    have := (((((hasDerivAt_id ((0 : ℝ) : ℂ)).mul_const (u k)).const_add (x 0 + x 1 * Complex.I)).pow m).const_mul w).real_of_complex
    --> this : HasDerivAt (fun x_1 => (w * ((fun x_2 => ↑(x.ofLp 0) + ↑(x.ofLp 1) * Complex.I + id x_2 * u k) ^ m) ↑x_1).re) (w * (↑m * (↑(x.ofLp 0) + ↑(x.ofLp 1) * Complex.I + id ↑0 * u k) ^ (m - 1) * (1 * u k))).re 0
    refine (this.congr_deriv ?_).congr_of_eventuallyEq (.of_forall fun t => ?_)
    --> ⊢ (w * (↑m * (↑(x.ofLp 0) + ↑(x.ofLp 1) * Complex.I + id ↑0 * u k) ^ (m - 1) * (1 * u k))).re = ↑m * Yc (w * u k) (m - 1) x
    · rw [Yc, ← Complex.re_ofReal_mul]; congr 1; simp; /-> ⊢ w * (↑m * (↑(x.ofLp 0) + ↑(x.ofLp 1) * Complex.I) ^ (m - 1) * u k) = ↑m * (w * u k * (↑(x.ofLp 0) + ↑(x.ofLp 1) * Complex.I) ^ (m - 1)) -/ ring
    --> t : ℝ
    --> ⊢ (fun t => Yc w m (x + t • ee k)) t = (fun x_1 => (w * ((fun x_2 => ↑(x.ofLp 0) + ↑(x.ofLp 1) * Complex.I + id x_2 * u k) ^ m) ↑x_1).re) t
    · simp only [Yc, Pi.pow_apply]; congr 3; /-> ⊢ ↑((x + t • ee k).ofLp 0) + ↑((x + t • ee k).ofLp 1) * Complex.I = … + id ↑t * u k -/ fin_cases k <;> simp [ee, u] <;> ring
  have e1 : ∀ k x, DD 0 k (HY μ 0 (gp l c)) ![x] = mu μ * Yc (om μ * u k) (mu μ - 1) x * gp l c ![x] + YY μ x * DD 0 k (gp l c) ![x] := fun k x =>
    (DD1_eq ((dY (om μ) (mu μ) x k).mul ((gp l c).line1 x k)) fun t => rfl).trans (by simp [YY])
  have e2 := fun k => DD1_eq ((((dY (om μ * u k) (mu μ - 1) x k).const_mul (mu μ : ℝ)).mul ((gp l c).line1 x k)).add
    ((dY (om μ) (mu μ) x k).mul ((DD 0 k (gp l c)).line1 x k))) fun t => e1 k (x + t • ee k)
  --> e2 : ∀ (k : Fin 3), ((DD 0 k) ((DD 0 k) ((HY μ 0) (gp l c)))) ![x] = ↑(mu μ) * (↑(mu μ - 1) * Yc (om μ * u k * u k) (mu μ - 1 - 1) x) * (gp l c) ![x + 0 • ee k] + ↑(mu μ) * Yc (om μ * u k) (mu μ - 1) (x + 0 • ee k) * ((DD 0 k) (gp l c)) ![x] + (↑(mu μ) * Yc (om μ * u k) (mu μ - 1) x * ((DD 0 k) (gp l c)) ![x + 0 • ee k] + Yc (om μ) (mu μ) (x + 0 • ee k) * ((DD 0 k) ((DD 0 k) (gp l c))) ![x])
  have a : ∀ w m, Yc (w * Complex.I * Complex.I) m x = -Yc w m x := fun w m => by rw [mul_assoc, Complex.I_mul_I, Yc, Yc, ← Complex.neg_re]; congr 1; /-> w : ℂ;  m : ℕ  ⊢ w * -1 * (↑(x.ofLp 0) + ↑(x.ofLp 1) * Complex.I) ^ m = -(w * (↑(x.ofLp 0) + ↑(x.ofLp 1) * Complex.I) ^ m) -/ ring
  have b : ∀ m, Yc 0 m x = 0 := by simp [Yc]
  have eu : ∀ w (m : ℕ), m * (x 0 * Yc w (m - 1) x + x 1 * Yc (w * Complex.I) (m - 1) x) = m * Yc w m x := fun w m => by cases m <;> simp [Yc_succ]
  have := d2 x
  --> this : ((TT 0) (gp l c)) ![x] = Real.exp l * (3 - 2 * (Real.exp l * ‖x + -zz c‖ ^ 2)) * (gp l c) ![x]
  simp only [TT_def, smul_ap, sum_ap, e2] at this ⊢
  --> this : -1 / 2 * ∑ i, ((DD 0 i) ((DD 0 i) (gp l c))) ![x] = …
  --> ⊢ -1 / 2 * ∑ x_1, (↑(mu μ) * (↑(mu μ - 1) * Yc (om μ * u x_1 * u x_1) (mu μ - 1 - 1) x) * (gp l c) ![x + 0 • ee x_1] + ↑(mu μ) * Yc (om μ * u x_1) (mu μ - 1) (x + 0 • ee x_1) * ((DD 0 x_1) (gp l c)) ![x] + (↑(mu μ) * Yc (om μ * u x_1) (mu μ - 1) x * ((DD 0 x_1) (gp l c)) ![x + 0 • ee x_1] + Yc (om μ) (mu μ) (x + 0 • ee x_1) * ((DD 0 x_1) ((DD 0 x_1) (gp l c))) ![x])) = …
  simp only [Fin.sum_univ_three] at this ⊢
  --> this : -1 / 2 * (((DD 0 0) ((DD 0 0) (gp l c))) ![x] + ((DD 0 1) ((DD 0 1) (gp l c))) ![x] + ((DD 0 2) ((DD 0 2) (gp l c))) ![x]) = …
  --> ⊢ (long)
  have z0 : (x + -zz c) 0 = x 0 := by simp [zz]
  have z1 : (x + -zz c) 1 = x 1 := by simp [zz]
  simp only [zero_smul, add_zero, d1, z0, z1, show u 0 = 1 from rfl, show u 1 = Complex.I from rfl, show u 2 = 0 from rfl, mul_one, mul_zero, a, b, HY_ap, YY, Matrix.cons_val_zero]
  rw [← sub_eq_add_neg] at this
  --> this : … = Real.exp l * (3 - 2 * (Real.exp l * ‖x - zz c‖ ^ 2)) * (gp l c) ![x]  ⊢ (long)
  linear_combination Yc (om μ) (mu μ) x * this + 2 * Real.exp l * gp l c ![x] * eu (om μ) (mu μ)
end U
end

noncomputable section
open MeasureTheory Finset
namespace U

/-! Weighted averages over intervals, and finite volumes. -/
structure Iv where
  p : ℝ
  q : ℝ
  a : ℝ
  b : ℝ
namespace Iv
variable (I : Iv)
def w (t : ℝ) : ℝ := I.p + I.q * t
def vol : ℝ := (I.b - I.a) * (I.w I.a + I.w I.b) / 2
def av (f : ℝ → ℝ) : ℝ := (∫ t in I.a..I.b, I.w t * f t) / I.vol
structure Ok : Prop where
  lt : I.a < I.b
  q0 : 0 ≤ I.q
  wa : 0 ≤ I.w I.a
  wb : 0 < I.w I.b
@[fun_prop] lemma w_cont : Continuous I.w := by unfold w; /-> ⊢ Continuous fun t => I.p + I.q * t -/ fun_prop
@[fun_prop] lemma av_cont {X : Type} [TopologicalSpace X] {f : X → ℝ → ℝ} (h : Continuous f.uncurry) : Continuous fun x => I.av (f x) :=
  (intervalIntegral.continuous_parametric_intervalIntegral_of_continuous' (f := fun x t => I.w t * f x t) ((I.w_cont.comp continuous_snd).mul h) _ _).div_const _
lemma av_mul (c : ℝ) (f : ℝ → ℝ) : I.av (fun t => c * f t) = c * I.av f := by simp only [av, mul_left_comm _ c, intervalIntegral.integral_const_mul, mul_div_assoc]
lemma av_add {f g : ℝ → ℝ} (h : Continuous f) (k : Continuous g) : I.av (fun t => f t + g t) = I.av f + I.av g := by
  simp only [av, mul_add]; /-> ⊢ (∫ (t : ℝ) in I.a..I.b, I.w t * f t + I.w t * g t) / I.vol = (∫ (t : ℝ) in I.a..I.b, I.w t * f t) / I.vol + (∫ (t : ℝ) in I.a..I.b, I.w t * g t) / I.vol -/ rw [intervalIntegral.integral_add (Continuous.intervalIntegrable (by fun_prop) _ _) (Continuous.intervalIntegrable (by fun_prop) _ _), add_div]
lemma av_sum (s : Finset ℕ) {f : ℕ → ℝ → ℝ} (h : ∀ i, Continuous (f i)) : I.av (fun t => ∑ i ∈ s, f i t) = ∑ i ∈ s, I.av (f i) := by
  simp only [av, mul_sum]; /-> ⊢ (∫ (t : ℝ) in I.a..I.b, ∑ i ∈ s, I.w t * f i t) / I.vol = ∑ i ∈ s, (∫ (t : ℝ) in I.a..I.b, I.w t * f i t) / I.vol -/ rw [intervalIntegral.integral_finsetSum fun i _ => Continuous.intervalIntegrable (by fun_prop) _ _, sum_div]
lemma int_lin (p q a b : ℝ) : ∫ t in a..b, (p + q * t) = (b - a) * (p + q * a + (p + q * b)) / 2 := by
  rw [intervalIntegral.integral_add (by simp) (Continuous.intervalIntegrable (by fun_prop) _ _), intervalIntegral.integral_const_mul]; simp; /-> ⊢ (b - a) * p + q * ((b ^ 2 - a ^ 2) / 2) = (b - a) * (p + q * a + (p + q * b)) / 2 -/ ring
variable {I}
lemma Ok.pos (h : I.Ok) : 0 < I.vol := by have := sub_pos.2 h.lt; have := h.wa; have := h.wb; unfold vol; /-> this✝¹ : 0 < I.b - I.a;  this✝ : 0 ≤ I.w I.a;  this : 0 < I.w I.b  ⊢ 0 < (I.b - I.a) * (I.w I.a + I.w I.b) / 2 -/ positivity
lemma Ok.wm (h : I.Ok) {s t} (l : s ≤ t) : I.w s ≤ I.w t := by have := h.q0; unfold w; /-> this : 0 ≤ I.q  ⊢ I.p + I.q * s ≤ I.p + I.q * t -/ gcongr
lemma Ok.const (h : I.Ok) (c : ℝ) : I.av (fun _ => c) = c := by
  simp only [av, intervalIntegral.integral_mul_const, w, int_lin]; /-> ⊢ (I.b - I.a) * (I.p + I.q * I.a + (I.p + I.q * I.b)) / 2 * c / I.vol = c -/ exact mul_div_cancel_left₀ _ h.pos.ne'
lemma imono {a b : ℝ} {f g : ℝ → ℝ} (l : a ≤ b) (k : ∀ t, a ≤ t → t ≤ b → f t ≤ g t) (hf : Continuous f := by fun_prop) (hg : Continuous g := by fun_prop) :
    ∫ t in a..b, f t ≤ ∫ t in a..b, g t := intervalIntegral.integral_mono_on l (hf.intervalIntegrable _ _) (hg.intervalIntegrable _ _) fun t h => k t h.1 h.2
lemma Ok.mono (h : I.Ok) {f g : ℝ → ℝ} (k : ∀ t, I.a ≤ t → t ≤ I.b → f t ≤ g t) (hf : Continuous f := by fun_prop) (hg : Continuous g := by fun_prop) : I.av f ≤ I.av g :=
  div_le_div_of_nonneg_right (imono h.lt.le fun t a b => mul_le_mul_of_nonneg_left (k t a b) (h.wa.trans (h.wm a))) h.pos.le
lemma Ok.int (h : I.Ok) (f) : I.vol * I.av f = ∫ t in I.a..I.b, I.w t * f t := mul_div_cancel₀ _ h.pos.ne'
lemma Ok.shift (h : I.Ok) {f : ℝ → ℝ} (hf : Continuous f) (c : ℝ) : I.av (fun t => (f t - c) ^ 2) = I.av (fun t => f t ^ 2) - 2 * c * I.av f + c ^ 2 := by
  simp only [show ∀ t, (f t - c) ^ 2 = f t ^ 2 + (-2 * c * f t + c ^ 2) from fun _ => by ring]
  --> ⊢ (I.av fun t => f t ^ 2 + (-2 * c * f t + c ^ 2)) = (I.av fun t => f t ^ 2) - 2 * c * I.av f + c ^ 2
  rw [av_add _ (by fun_prop) (by fun_prop), av_add _ (by fun_prop) (by fun_prop), av_mul, h.const]; /-> ⊢ (I.av fun t => f t ^ 2) + (-2 * c * I.av f + c ^ 2) = (I.av fun t => f t ^ 2) - 2 * c * I.av f + c ^ 2 -/ ring
lemma Ok.jensen (h : I.Ok) (f : ℝ → ℝ) (hf : Continuous f := by fun_prop) : I.av f ^ 2 ≤ I.av fun t => f t ^ 2 := by
  have := h.mono (f := fun _ => 0) fun t _ _ => sq_nonneg (f t - I.av f)
  --> this : (I.av fun x => 0) ≤ I.av fun t => (f t - I.av f) ^ 2
  rw [h.shift hf, h.const] at this; /-> this : 0 ≤ (I.av fun t => f t ^ 2) - 2 * I.av f * I.av f + I.av f ^ 2 -/ linarith
lemma Ok.swap {J : Iv} (h : I.Ok) (k : J.Ok) (f : ℝ → ℝ → ℝ) (hf : Continuous f.uncurry := by fun_prop) : I.av (fun s => J.av fun t => f s t) = J.av fun t => I.av fun s => f s t := by
  simp only [av, ← mul_div_assoc, intervalIntegral.integral_div, ← intervalIntegral.integral_const_mul]
  --> ⊢ (∫ (x : ℝ) in I.a..I.b, ∫ (x_1 : ℝ) in J.a..J.b, I.w x * (J.w x_1 * f x x_1)) / J.vol / I.vol = (∫ (x : ℝ) in J.a..J.b, ∫ (x_1 : ℝ) in I.a..I.b, J.w x * (I.w x_1 * f x_1 x)) / I.vol / J.vol
  rw [div_right_comm]; congr 2
  --> ⊢ ∫ (x : ℝ) in I.a..I.b, … = ∫ (x : ℝ) in J.a..J.b, …
  simp only [intervalIntegral.integral_of_le h.lt.le, intervalIntegral.integral_of_le k.lt.le]
  --> ⊢ ∫ (x : ℝ) in Set.Ioc I.a I.b, ∫ (x_1 : ℝ) in Set.Ioc J.a J.b, I.w x * (J.w x_1 * f x x_1) ∂volume ∂volume = ∫ (x : ℝ) in Set.Ioc J.a J.b, ∫ (x_1 : ℝ) in Set.Ioc I.a I.b, J.w x * (I.w x_1 * f x_1 x) ∂volume ∂volume
  rw [integral_integral_swap]
  --> ⊢ ∫ (y : ℝ) in Set.Ioc J.a J.b, ∫ (x : ℝ) in Set.Ioc I.a I.b, I.w x * (J.w y * f x y) ∂volume ∂volume = …
  · simp only [mul_left_comm]
  --> ⊢ Integrable (Function.uncurry fun x x_1 => I.w x * (J.w x_1 * f x x_1)) ((volume.restrict (Set.Ioc I.a I.b)).prod (volume.restrict (Set.Ioc J.a J.b)))
  rw [Measure.prod_restrict]
  --> ⊢ Integrable … ((volume.prod volume).restrict (Set.Ioc I.a I.b ×ˢ Set.Ioc J.a J.b))
  exact (Continuous.continuousOn (by fun_prop)).integrableOn_compact (isCompact_Icc.prod isCompact_Icc) |>.mono_set (Set.prod_mono Set.Ioc_subset_Icc_self Set.Ioc_subset_Icc_self)
lemma icert {a b : ℝ} {g d f : ℝ → ℝ} (l : a ≤ b) (h : ∀ t, HasDerivAt g (d t) t) (k : ∀ t, a ≤ t → t ≤ b → d t ≤ f t) (hf : Continuous f := by fun_prop) : g b - g a ≤ ∫ t in a..b, f t :=
  intervalIntegral.sub_le_integral_of_hasDeriv_right_of_le l (fun t _ => (h t).continuousAt.continuousWithinAt) (fun t _ => (h t).hasDerivWithinAt) hf.integrableOn_Icc
    fun t ht => k t ht.1.le ht.2.le
def pc (I : Iv) : ℝ := I.w I.b / (I.w I.a + I.w I.b) * (I.b - I.a) ^ 2 / 4
section der
variable (h : I.Ok) {f d : ℝ → ℝ} (hd : ∀ t, HasDerivAt f (d t) t) (cd : Continuous d)
include h hd cd
lemma Ok.poincare : I.av (fun t => f t ^ 2) - I.av f ^ 2 ≤ I.pc * I.av fun t => d t ^ 2 := by
  have cf : Continuous f := continuous_iff_continuousAt.2 fun t => (hd t).continuousAt
  have lt := h.lt; have wa := h.wa; have wb := h.wb
  --> lt : I.a < I.b;  wa : 0 ≤ I.w I.a;  wb : 0 < I.w I.b
  obtain ⟨m, hm⟩ : ∃ m, m = (I.a + I.b) / 2 := ⟨_, rfl⟩
  have wm : I.w m = (I.w I.a + I.w I.b) / 2 := by simp only [w, hm]; /-> ⊢ I.p + I.q * ((I.a + I.b) / 2) = (I.p + I.q * I.a + (I.p + I.q * I.b)) / 2 -/ ring
  have am : I.a ≤ m := by linarith
  have mb : m ≤ I.b := by linarith
  have key : ∀ a s t b, I.a ≤ a → a ≤ s → s ≤ t → t ≤ b → I.w s * (f t - f s) ^ 2 ≤ (t - s) * ∫ x in a..b, I.w x * d x ^ 2 := fun a s t b h0 h1 h2 h3 => by
    --> a s t b : ℝ;  h0 : I.a ≤ a;  h1 : a ≤ s;  h2 : s ≤ t;  h3 : t ≤ b
    --> ⊢ I.w s * (f t - f s) ^ 2 ≤ (t - s) * ∫ (x : ℝ) in a..b, I.w x * d x ^ 2
    rcases h2.eq_or_lt with rfl | l
    --> h2 : s ≤ s;  h3 : s ≤ b  ⊢ I.w s * (f s - f s) ^ 2 ≤ (s - s) * ∫ (x : ℝ) in a..b, I.w x * d x ^ 2
    · simp
    --> l : s < t
    obtain ⟨c, hc⟩ : ∃ c, f t - f s = c * (t - s) := ⟨_, (div_mul_cancel₀ _ (by linarith)).symm⟩
    have ws := wa.trans (h.wm (h0.trans h1))
    --> ws : 0 ≤ I.w s
    have A := icert (f := fun x => I.w x * d x ^ 2) h2 (fun x => (((hd x).const_mul (2 * c)).sub ((hasDerivAt_id x).const_mul (c ^ 2))).const_mul (I.w s)) fun x a _ => by
      --> h0 : I.a ≤ a✝;  h1 : a✝ ≤ s;  x : ℝ;  a : s ≤ x;  x✝ : x ≤ t
      --> ⊢ I.w s * (2 * c * d x - c ^ 2 * 1) ≤ I.w x * d x ^ 2
      nlinarith [mul_nonneg ws (sq_nonneg (d x - c)), mul_le_mul_of_nonneg_right (h.wm a) (sq_nonneg (d x))]
    --> A : I.w s * ((fun y => 2 * c * f y) - fun y => c ^ 2 * id y) t - I.w s * ((fun y => 2 * c * f y) - fun y => c ^ 2 * id y) s ≤ ∫ (t : ℝ) in s..t, I.w t * d t ^ 2
    have B := intervalIntegral.integral_mono_interval (μ := volume) (f := fun x => I.w x * d x ^ 2) h1 h2 h3
      (ae_restrict_of_forall_mem measurableSet_Ioc fun x hx => mul_nonneg (wa.trans (h.wm (h0.trans hx.1.le))) (sq_nonneg _)) (Continuous.intervalIntegrable (by fun_prop) _ _)
    --> B : ∫ (x : ℝ) in s..t, I.w x * d x ^ 2 ≤ ∫ (x : ℝ) in a..b, I.w x * d x ^ 2
    refine le_trans (le_of_eq ?_) (mul_le_mul_of_nonneg_left (A.trans B) (by linarith))
    --> ⊢ I.w s * (f t - f s) ^ 2 = (t - s) * (I.w s * ((fun y => 2 * c * f y) - fun y => c ^ 2 * id y) t - I.w s * ((fun y => 2 * c * f y) - fun y => c ^ 2 * id y) s)
    simp only [Pi.sub_apply, id, eq_add_of_sub_eq hc]; /-> ⊢ I.w s * (c * (t - s) + f s - f s) ^ 2 = (t - s) * (I.w s * (2 * c * (c * (t - s) + f s) - c ^ 2 * t) - I.w s * (2 * c * f s - c ^ 2 * s)) -/ ring
  have nn : ∀ a b, I.a ≤ a → a ≤ b → 0 ≤ ∫ x in a..b, I.w x * d x ^ 2 := fun a b h0 l =>
    intervalIntegral.integral_nonneg l fun x hx => mul_nonneg (wa.trans (h.wm (h0.trans hx.1))) (sq_nonneg _)
  have L0 := nn _ _ le_rfl am; have R0 := nn _ _ am mb
  --> L0 : 0 ≤ ∫ (x : ℝ) in I.a..m, I.w x * d x ^ 2;  R0 : 0 ≤ ∫ (x : ℝ) in m..I.b, I.w x * d x ^ 2
  have sp : ∀ g : ℝ → ℝ, Continuous g → I.vol * I.av g = (∫ x in I.a..m, I.w x * g x) + ∫ x in m..I.b, I.w x * g x := fun g _ => by
    --> g : ℝ → ℝ;  x✝ : Continuous g
    --> ⊢ I.vol * I.av g = (∫ (x : ℝ) in I.a..m, I.w x * g x) + ∫ (x : ℝ) in m..I.b, I.w x * g x
    rw [h.int, intervalIntegral.integral_add_adjacent_intervals] <;> exact Continuous.intervalIntegrable (by fun_prop) _ _
  have s1 := sp (fun t => d t ^ 2) (by fun_prop); have s2 := sp (fun t => (f t - f m) ^ 2) (by fun_prop)
  --> s1 : (I.vol * I.av fun t => d t ^ 2) = (∫ (x : ℝ) in I.a..m, I.w x * d x ^ 2) + ∫ (x : ℝ) in m..I.b, I.w x * d x ^ 2
  --> s2 : (I.vol * I.av fun t => (f t - f m) ^ 2) = (∫ (x : ℝ) in I.a..m, I.w x * (f x - f m) ^ 2) + ∫ (x : ℝ) in m..I.b, I.w x * (f x - f m) ^ 2
  have kL := fun t a b => key I.a t m m le_rfl a b le_rfl
  --> kL : ∀ (t : ℝ), I.a ≤ t → t ≤ m → I.w t * (f m - f t) ^ 2 ≤ (m - t) * ∫ (x : ℝ) in I.a..m, I.w x * d x ^ 2
  have kR := fun t a b => key m m t I.b am le_rfl a b
  --> kR : ∀ (t : ℝ), m ≤ t → t ≤ I.b → I.w m * (f t - f m) ^ 2 ≤ (t - m) * ∫ (x : ℝ) in m..I.b, I.w x * d x ^ 2
  generalize (∫ x in I.a..m, I.w x * d x ^ 2) = L at *
  --> L : ℝ;  L0 : 0 ≤ L;  s1 : (I.vol * I.av fun t => d t ^ 2) = L + ∫ (x : ℝ) in m..I.b, I.w x * d x ^ 2
  --> kL : ∀ (t : ℝ), I.a ≤ t → t ≤ m → I.w t * (f m - f t) ^ 2 ≤ (m - t) * L
  generalize (∫ x in m..I.b, I.w x * d x ^ 2) = R at *
  --> R : ℝ;  R0 : 0 ≤ R;  kR : ∀ (t : ℝ), m ≤ t → t ≤ I.b → I.w m * (f t - f m) ^ 2 ≤ (t - m) * R
  --> s1 : (I.vol * I.av fun t => d t ^ 2) = L + R
  obtain ⟨r, hr⟩ : ∃ r, r = I.w I.b / I.w m := ⟨_, rfl⟩
  have r1 : 1 ≤ r := by rw [hr, one_le_div (by linarith)]; /-> ⊢ I.w m ≤ I.w I.b -/ exact h.wm mb
  have rw' : r * I.w m = I.w I.b := by rw [hr, div_mul_cancel₀]; /-> ⊢ I.w m ≠ 0 -/ linarith
  have A : ∫ t in I.a..m, I.w t * (f t - f m) ^ 2 ≤ ∫ t in I.a..m, (m * L + -L * t) := imono am fun t a b => by linarith [kL t a b]
  have B : ∫ t in m..I.b, I.w t * (f t - f m) ^ 2 ≤ ∫ t in m..I.b, (-(m * r * R) + r * R * t) := imono mb fun t a b => by
    --> t : ℝ;  a : m ≤ t;  b : t ≤ I.b  ⊢ I.w t * (f t - f m) ^ 2 ≤ -(m * r * R) + r * R * t
    linarith [mul_le_mul_of_nonneg_left (kR t a b) (zero_le_one.trans r1), mul_le_mul_of_nonneg_right ((h.wm b).trans rw'.ge) (sq_nonneg (f t - f m))]
  rw [int_lin] at A B
  --> A : ∫ (t : ℝ) in I.a..m, I.w t * (f t - f m) ^ 2 ≤ (m - I.a) * (m * L + -L * I.a + (m * L + -L * m)) / 2
  --> B : … ≤ (I.b - m) * (-(m * r * R) + r * R * m + (-(m * r * R) + r * R * I.b)) / 2
  rw [h.shift cf] at s2
  --> s2 : I.vol * ((I.av fun t => f t ^ 2) - 2 * f m * I.av f + f m ^ 2) = …
  rw [show I.pc = r * (I.b - I.a) ^ 2 / 8 by rw [pc, hr, wm]; field_simp; /-> ⊢ (I.b - I.a) ^ 2 * 8 = (I.b - I.a) ^ 2 * 4 * 2 -/ ring]
  --> ⊢ (I.av fun t => f t ^ 2) - I.av f ^ 2 ≤ r * (I.b - I.a) ^ 2 / 8 * I.av fun t => d t ^ 2
  refine le_of_mul_le_mul_left ?_ h.pos
  --> ⊢ I.vol * ((I.av fun t => f t ^ 2) - I.av f ^ 2) ≤ I.vol * (r * (I.b - I.a) ^ 2 / 8 * I.av fun t => d t ^ 2)
  rw [mul_left_comm, s1]
  --> ⊢ I.vol * ((I.av fun t => f t ^ 2) - I.av f ^ 2) ≤ r * (I.b - I.a) ^ 2 / 8 * (L + R)
  have := mul_nonneg h.pos.le (sq_nonneg (I.av f - f m))
  --> this : 0 ≤ I.vol * (I.av f - f m) ^ 2
  have := mul_le_mul_of_nonneg_right r1 (mul_nonneg L0 (sq_nonneg (I.b - I.a)))
  --> this : 1 * (L * (I.b - I.a) ^ 2) ≤ r * (L * (I.b - I.a) ^ 2)
  subst hm; linarith
lemma Ok.flux (s t : ℝ) : 2 * s * I.w I.a * (I.av f - f I.a) + 2 * t * I.w I.b * (f I.b - I.av f) - s ^ 2 * I.w I.a * (I.b - I.a) / 2 -
    (t * I.w I.b) ^ 2 * (I.b - I.a) / (I.w I.a + I.w I.b) ≤ I.vol * I.av fun t => d t ^ 2 := by
  have cf : Continuous f := continuous_iff_continuousAt.2 fun t => (hd t).continuousAt
  have lt := sub_pos.2 h.lt; have wa := h.wa; have wb := h.wb; have v := h.pos
  --> lt : 0 < I.b - I.a;  wa : 0 ≤ I.w I.a;  wb : 0 < I.w I.b;  v : 0 < I.vol
  let H : ℝ → ℝ := fun x => (x - I.a) * (I.w I.a + I.w x) / 2 / I.vol
  have dH : ∀ x, HasDerivAt H (I.w x / I.vol) x := fun x =>
    (((((hasDerivAt_id x).sub_const I.a).mul ((((hasDerivAt_id x).const_mul I.q).const_add I.p).const_add (I.w I.a))).div_const 2).div_const I.vol).congr_deriv (by simp [w]; /-> x : ℝ  ⊢ (I.p + I.q * I.a + (I.p + I.q * x) + (x - I.a) * I.q) / 2 / I.vol = (I.p + I.q * x) / I.vol -/ ring)
  have dF : ∀ x, HasDerivAt (fun x => ∫ y in I.a..x, I.w y * f y) (I.w x * f x) x := fun x => ((I.w_cont.mul cf).integral_hasStrictDerivAt _ _).hasDerivAt
  let c := t * I.w I.b - s * I.w I.a
  rw [h.int]
  --> ⊢ … ≤ ∫ (t : ℝ) in I.a..I.b, I.w t * d t ^ 2
  refine le_trans (le_of_eq ?_) (icert h.lt.le (fun x => (((((((dH x).const_mul c).const_add (s * I.w I.a)).mul (hd x)).sub ((dF x).const_mul (c / I.vol))).const_mul 2).sub
    ((((hasDerivAt_id x).sub_const I.a).pow 2).const_mul ((t * I.w I.b) ^ 2 / (2 * I.vol)))).add
    ((((hasDerivAt_id x).sub_const I.b).pow 2).const_mul (s ^ 2 * I.w I.a / (2 * (I.b - I.a))))) fun x a b => ?_)
  · have : H I.b = 1 := div_self v.ne'
    simp only [Pi.add_apply, Pi.sub_apply, Pi.mul_apply, Pi.pow_apply, id, this, ← h.int, intervalIntegral.integral_same]
    --> ⊢ … = 2 * ((s * I.w I.a + c * 1) * f I.b - c / I.vol * (I.vol * I.av f)) - (t * I.w I.b) ^ 2 / (2 * I.vol) * (I.b - I.a) ^ 2 + s ^ 2 * I.w I.a / (2 * (I.b - I.a)) * (I.b - I.b) ^ 2 - (2 * ((s * I.w I.a + c * H I.a) * f I.a - c / I.vol * 0) - (t * I.w I.b) ^ 2 / (2 * I.vol) * (I.a - I.a) ^ 2 + s ^ 2 * I.w I.a / (2 * (I.b - I.a)) * (I.a - I.b) ^ 2)
    simp only [H, c, vol]; field_simp; ring
  --> x : ℝ;  a : I.a ≤ x;  b : x ≤ I.b
  --> ⊢ 2 * (c * (I.w x / I.vol) * f x + (s * I.w I.a + c * H x) * d x - c / I.vol * (I.w x * f x)) - (t * I.w I.b) ^ 2 / (2 * I.vol) * (↑2 * (id x - I.a) ^ (2 - 1) * 1) + s ^ 2 * I.w I.a / (2 * (I.b - I.a)) * (↑2 * (id x - I.b) ^ (2 - 1) * 1) ≤ I.w x * d x ^ 2
  have xa := sub_nonneg.2 a; have xb := sub_nonneg.2 b; have w1 := sub_nonneg.2 (h.wm a); have w2 := sub_nonneg.2 (h.wm b); have wx := wa.trans (h.wm a)
  --> xa : 0 ≤ x - I.a;  xb : 0 ≤ I.b - x;  w1 : 0 ≤ I.w x - I.w I.a;  w2 : 0 ≤ I.w I.b - I.w x
  --> wx : 0 ≤ I.w x
  have A : 0 ≤ (x - I.a) / I.vol * (I.w x * (I.w I.a + I.w x) / 2 * d x ^ 2 - (I.w I.a + I.w x) * (t * I.w I.b) * d x + (t * I.w I.b) ^ 2) :=
    mul_nonneg (by positivity) (by nlinarith [sq_nonneg (t * I.w I.b - (I.w I.a + I.w x) / 2 * d x), mul_nonneg (mul_nonneg w1 (add_nonneg wa wx)) (sq_nonneg (d x))])
  have B : 0 ≤ (I.b - x) / (2 * I.vol) * ((I.w x + I.w I.b) * (I.w x * d x ^ 2 - 2 * s * I.w I.a * d x) + s ^ 2 * I.w I.a * (I.w I.a + I.w I.b)) :=
    mul_nonneg (by positivity) (le_of_mul_le_mul_left (a := I.w I.a + I.w I.b) (by
      --> ⊢ (I.w I.a + I.w I.b) * 0 ≤ (I.w I.a + I.w I.b) * ((I.w x + I.w I.b) * (I.w x * d x ^ 2 - 2 * s * I.w I.a * d x) + s ^ 2 * I.w I.a * (I.w I.a + I.w I.b))
      nlinarith [mul_nonneg wa (sq_nonneg (s * (I.w I.a + I.w I.b) - (I.w x + I.w I.b) * d x)),
        mul_nonneg (mul_nonneg (mul_nonneg w1 wb.le) (add_nonneg wx wb.le)) (sq_nonneg (d x))]) (by positivity))
  refine sub_nonneg.1 ((add_nonneg A B).trans (le_of_eq ?_))
  --> ⊢ (x - I.a) / I.vol * (I.w x * (I.w I.a + I.w x) / 2 * d x ^ 2 - (I.w I.a + I.w x) * (t * I.w I.b) * d x + (t * I.w I.b) ^ 2) + (I.b - x) / (2 * I.vol) * ((I.w x + I.w I.b) * (I.w x * d x ^ 2 - 2 * s * I.w I.a * d x) + s ^ 2 * I.w I.a * (I.w I.a + I.w I.b)) = I.w x * d x ^ 2 - (… + …)
  have z : I.w I.a + I.w I.b ≠ 0 := by positivity
  simp only [H, c, vol, id]; field_simp; simp only [w]; norm_num; ring
end der
end Iv

def cell (p q : ℝ) (g : ℕ → ℝ) (i : ℕ) : Iv := ⟨p, q, g i, g (i + 1)⟩
/-- The conductance between cells `i - 1` and `i`. -/
def cond (p q : ℝ) (g : ℕ → ℝ) (i : ℕ) : ℝ := (p + q * g i) / ((g (i + 1) - g i) / 2 + (p + q * g i) * (g i - g (i - 1)) / (p + q * g (i - 1) + (p + q * g i)))
lemma edges {p q g N} (h : ∀ i < N, (cell p q g i).Ok) {f d : ℝ → ℝ} (hd : ∀ t, HasDerivAt f (d t) t) (cd : Continuous d) :
    ∑ i ∈ range N, cond p q g i * ((cell p q g i).av f - (cell p q g (i - 1)).av f) ^ 2 ≤ ∑ i ∈ range N, (cell p q g i).vol * (cell p q g i).av fun t => d t ^ 2 := by
  cases N with
  --> h : ∀ i < 0, (cell p q g i).Ok  ⊢ ∑ i ∈ range 0, … ≤ ∑ i ∈ range 0, …
  | zero => simp
  | succ N =>
  --> h : ∀ i < N + 1, (cell p q g i).Ok  ⊢ ∑ i ∈ range (N + 1), … ≤ ∑ i ∈ range (N + 1), …
  suffices ∀ t : ℝ, ∑ i ∈ range (N + 1), cond p q g i * ((cell p q g i).av f - (cell p q g (i - 1)).av f) ^ 2 +
      (2 * t * (p + q * g (N + 1)) * (f (g (N + 1)) - (cell p q g N).av f) - (t * (p + q * g (N + 1))) ^ 2 * (g (N + 1) - g N) / (p + q * g N + (p + q * g (N + 1)))) ≤
      ∑ i ∈ range (N + 1), (cell p q g i).vol * (cell p q g i).av fun t => d t ^ 2 by simpa using this 0
  have ca : ∀ i, (cell p q g i).a = g i := fun _ => rfl
  have cb : ∀ i, (cell p q g i).b = g (i + 1) := fun _ => rfl
  have cw : ∀ i t, (cell p q g i).w t = p + q * t := fun _ _ => rfl
  induction N with
  --> h : ∀ i < 0 + 1, (cell p q g i).Ok
  --> ⊢ ∀ (t : ℝ), ∑ i ∈ range (0 + 1), … + (2 * t * (p + q * g (0 + 1)) * (f (g (0 + 1)) - (cell p q g 0).av f) - (t * (p + q * g (0 + 1))) ^ 2 * (g (0 + 1) - g 0) / (p + q * g 0 + (p + q * g (0 + 1)))) ≤ ∑ i ∈ range (0 + 1), …
  | zero => intro t; /-> t : ℝ -/ simpa [ca, cb, cw] using (h 0 one_pos).flux hd cd 0 t
  | succ N ih =>
    --> ih : (∀ i < N + 1, (cell p q g i).Ok) → ∀ (t : ℝ), ∑ i ∈ range (N + 1), cond p q g i * ((cell p q g i).av f - (cell p q g (i - 1)).av f) ^ 2 + (2 * t * (p + q * g (N + 1)) * (f (g (N + 1)) - (cell p q g N).av f) - (t * (p + q * g (N + 1))) ^ 2 * (g (N + 1) - g N) / (p + q * g N + (p + q * g (N + 1)))) ≤ ∑ i ∈ range (N + 1), (cell p q g i).vol * (cell p q g i).av fun t => d t ^ 2
    --> h : ∀ i < N + 1 + 1, (cell p q g i).Ok
    --> ⊢ ∀ (t : ℝ), ∑ i ∈ range (N + 1 + 1), … + (2 * t * (p + q * g (N + 1 + 1)) * (f (g (N + 1 + 1)) - (cell p q g (N + 1)).av f) - (t * (p + q * g (N + 1 + 1))) ^ 2 * (g (N + 1 + 1) - g (N + 1)) / (p + q * g (N + 1) + (p + q * g (N + 1 + 1)))) ≤ ∑ i ∈ range (N + 1 + 1), …
    intro t
    --> t : ℝ
    obtain ⟨R, hR⟩ : ∃ R, R = (g (N + 1 + 1) - g (N + 1)) / 2 + (p + q * g (N + 1)) * (g (N + 1) - g N) / (p + q * g N + (p + q * g (N + 1))) := ⟨_, rfl⟩
    obtain ⟨s, hs⟩ : ∃ s : ℝ, cond p q g (N + 1) * ((cell p q g (N + 1)).av f - (cell p q g N).av f) ^ 2 =
        (p + q * g (N + 1)) * (2 * s * ((cell p q g (N + 1)).av f - (cell p q g N).av f) - s ^ 2 * R) :=
      ⟨((cell p q g (N + 1)).av f - (cell p q g N).av f) / R, by rw [cond, Nat.add_sub_cancel, ← hR]; by_cases z : R = 0; simp [z]; field_simp; /-> z : ¬R = 0  ⊢ (p + q * g (N + 1)) * ((cell p q g (N + 1)).av f - (cell p q g N).av f) ^ 2 = (p + q * g (N + 1)) * ((cell p q g (N + 1)).av f - (cell p q g N).av f) ^ 2 * (2 - 1) -/ ring⟩
    have A := ih (fun i _ => h i (by omega)) s
    --> A : ∑ i ∈ range (N + 1), cond p q g i * ((cell p q g i).av f - (cell p q g (i - 1)).av f) ^ 2 + (2 * s * (p + q * g (N + 1)) * (f (g (N + 1)) - (cell p q g N).av f) - (s * (p + q * g (N + 1))) ^ 2 * (g (N + 1) - g N) / (p + q * g N + (p + q * g (N + 1)))) ≤ ∑ i ∈ range (N + 1), (cell p q g i).vol * (cell p q g i).av fun t => d t ^ 2
    have B := (h (N + 1) (by omega)).flux hd cd s t
    simp only [ca, cb, cw] at B
    --> B : 2 * s * (p + q * g (N + 1)) * ((cell p q g (N + 1)).av f - f (g (N + 1))) + 2 * t * (p + q * g (N + 1 + 1)) * (f (g (N + 1 + 1)) - (cell p q g (N + 1)).av f) - s ^ 2 * (p + q * g (N + 1)) * (g (N + 1 + 1) - g (N + 1)) / 2 - (t * (p + q * g (N + 1 + 1))) ^ 2 * (g (N + 1 + 1) - g (N + 1)) / (p + q * g (N + 1) + (p + q * g (N + 1 + 1))) ≤ (cell p q g (N + 1)).vol * (cell p q g (N + 1)).av fun t => d t ^ 2
    rw [sum_range_succ, sum_range_succ _ (N + 1), Nat.add_sub_cancel, hs, hR]
    linear_combination A + B
/-- A function on the plane with its two partial derivatives. -/
structure C1 (f a b : ℝ → ℝ → ℝ) : Prop where
  cf : Continuous f.uncurry
  ca : Continuous a.uncurry
  cb : Continuous b.uncurry
  da : ∀ s t, HasDerivAt (fun s => f s t) (a s t) s
  db : ∀ s t, HasDerivAt (fun t => f s t) (b s t) t
lemma C1.flip {f a b} (h : C1 f a b) : C1 (fun s t => f t s) (fun s t => b t s) fun s t => a t s :=
  ⟨h.cf.comp continuous_swap, h.cb.comp continuous_swap, h.ca.comp continuous_swap, fun _ _ => h.db _ _, fun _ _ => h.da _ _⟩
def av2 (I J : Iv) (f : ℝ → ℝ → ℝ) : ℝ := J.av fun t => I.av fun s => f s t
lemma edges2 {p q g N} (h : ∀ i < N, (cell p q g i).Ok) {J : Iv} (k : J.Ok) {f a b} (c : C1 f a b) :
    ∑ i ∈ range N, cond p q g i * (av2 (cell p q g i) J f - av2 (cell p q g (i - 1)) J f) ^ 2 ≤ ∑ i ∈ range N, (cell p q g i).vol * av2 (cell p q g i) J fun s t => a s t ^ 2 := by
  have := c.cf; have := c.ca
  --> this✝ : Continuous (Function.uncurry f);  this : Continuous (Function.uncurry a)
  have A := k.mono fun t _ _ => edges h (c.da · t) (by fun_prop)
  --> A : (J.av fun t => ∑ i ∈ range N, cond p q g i * (((cell p q g i).av fun s => f s t) - (cell p q g (i - 1)).av fun s => f s t) ^ 2) ≤ J.av fun t => ∑ i ∈ range N, (cell p q g i).vol * (cell p q g i).av fun t_1 => a t_1 t ^ 2
  rw [J.av_sum _ fun _ => by fun_prop, J.av_sum _ fun _ => by fun_prop] at A
  --> A : (∑ i ∈ range N, J.av fun t => …) ≤ ∑ i ∈ range N, J.av fun t => …
  simp only [J.av_mul] at A
  --> A : (∑ x ∈ range N, cond p q g x * J.av fun t => (((cell p q g x).av fun s => f s t) - (cell p q g (x - 1)).av fun s => f s t) ^ 2) ≤ ∑ x ∈ range N, (cell p q g x).vol * J.av fun t => (cell p q g x).av fun t_1 => a t_1 t ^ 2
  refine le_trans (sum_le_sum fun i hi => ?_) A
  --> i : ℕ;  hi : i ∈ range N
  --> ⊢ … ≤ cond p q g i * J.av fun t => (((cell p q g i).av fun s => f s t) - (cell p q g (i - 1)).av fun s => f s t) ^ 2
  have hi := mem_range.1 hi
  --> hi : i < N
  refine mul_le_mul_of_nonneg_left (le_trans (le_of_eq ?_) (k.jensen _)) ?_
  --> ⊢ … = (J.av fun t => ((cell p q g i).av fun s => f s t) - …) ^ 2
  · simp only [show ∀ x y : ℝ, x - y = x + -1 * y from fun _ _ => by ring]; rw [J.av_add (by fun_prop) (by fun_prop), J.av_mul]; /-> ⊢ (av2 (cell p q g i) J f + -1 * av2 (cell p q g (i - 1)) J f) ^ 2 = ((J.av fun t => (cell p q g i).av fun s => f s t) + -1 * J.av fun t => …) ^ 2 -/ rfl
  --> ⊢ 0 ≤ cond p q g i
  · have a : 0 ≤ p + q * g i := (h i hi).wa
    have b : 0 ≤ p + q * g (i - 1) := (h (i - 1) (by omega)).wa
    have c : 0 < g (i + 1) - g i := sub_pos.2 (h i hi).lt
    have d : 0 ≤ g i - g (i - 1) := by cases i; simp; /-> hi✝ : n✝ + 1 ∈ range N;  hi : n✝ + 1 < N;  a : 0 ≤ p + q * g (n✝ + 1);  b : 0 ≤ p + q * g (n✝ + 1 - 1);  c : 0 < g (n✝ + 1 + 1) - g (n✝ + 1)  ⊢ 0 ≤ g (n✝ + 1) - g (n✝ + 1 - 1) -/ exact sub_nonneg.2 (h _ (by omega)).lt.le
    unfold cond; /-> ⊢ 0 ≤ (p + q * g i) / ((g (i + 1) - g i) / 2 + (p + q * g i) * (g i - g (i - 1)) / (p + q * g (i - 1) + (p + q * g i))) -/ positivity
lemma cell_low {I J : Iv} (h : I.Ok) (k : J.Ok) {f a b} (c : C1 f a b) {ζ : ℝ → ℝ → ℝ} (cz : Continuous ζ.uncurry) {τ θ μ P : ℝ} (m0 : 0 < μ) (t0 : 0 ≤ θ)
    (h1 : (μ - P) * I.pc ≤ θ) (h2 : (μ - P) * J.pc ≤ θ) :
    τ * (av2 I J (fun s t => a s t ^ 2) + av2 I J fun s t => b s t ^ 2) + (P * av2 I J f ^ 2 + (2 * av2 I J ζ * av2 I J f + av2 I J ζ ^ 2 / μ)) ≤
      av2 I J fun s t => (τ + θ) * (a s t ^ 2 + b s t ^ 2) + P * f s t ^ 2 + (2 * ζ s t * f s t + ζ s t ^ 2 / μ) := by
  have := c.cf; have := c.ca; have := c.cb
  --> this✝¹ : Continuous (Function.uncurry f);  this✝ : Continuous (Function.uncurry a)
  --> this : Continuous (Function.uncurry b)
  have jn : ∀ f : ℝ → ℝ → ℝ, Continuous f.uncurry → av2 I J f ^ 2 ≤ av2 I J fun s t => f s t ^ 2 := fun f _ => (k.jensen _).trans (k.mono fun t _ _ => h.jensen _)
  have A := k.mono fun t _ _ => sub_le_iff_le_add.1 (h.poincare (c.da · t) (by fun_prop))
  --> A : (J.av fun t => I.av fun t_1 => f t_1 t ^ 2) ≤ J.av fun t => (I.pc * I.av fun t_1 => a t_1 t ^ 2) + (I.av fun s => f s t) ^ 2
  have B := h.mono fun s _ _ => sub_le_iff_le_add.1 (k.poincare (c.db s) (by fun_prop))
  --> B : (I.av fun s => J.av fun t => f s t ^ 2) ≤ I.av fun s => (J.pc * J.av fun t => b s t ^ 2) + (J.av fun t => f s t) ^ 2
  have C := k.mono fun t _ _ => h.jensen fun s => f s t + -1 * J.av fun t => f s t
  --> C : (J.av fun t => (I.av fun s => f s t + -1 * J.av fun t => f s t) ^ 2) ≤ J.av fun t => I.av fun t_1 => (f t_1 t + -1 * J.av fun t => f t_1 t) ^ 2
  rw [← h.swap k fun s t => (f s t + -1 * J.av fun t => f s t) ^ 2] at C
  --> C : … ≤ I.av fun s => J.av fun t => (f s t + -1 * J.av fun t => f s t) ^ 2
  have lin : ∀ t, I.av (fun s => f s t + -1 * J.av fun t => f s t) = I.av (fun s => f s t) + -1 * I.av fun s => J.av fun t => f s t := fun t => by
    --> t : ℝ
    --> ⊢ (I.av fun s => f s t + -1 * J.av fun t => f s t) = (I.av fun s => f s t) + -1 * I.av fun s => J.av fun t => f s t
    rw [I.av_add (by fun_prop) (by fun_prop), I.av_mul]
  simp only [lin] at C
  --> C : (J.av fun t => ((I.av fun s => f s t) + -1 * I.av fun s => J.av fun t => f s t) ^ 2) ≤ …
  have sh : ∀ (g : ℝ → ℝ) (c : ℝ), Continuous g → J.av (fun t => (g t + -1 * c) ^ 2) = J.av (fun t => g t ^ 2) + (c ^ 2 - 2 * c * J.av g) := fun g c cg => by
    --> g : ℝ → ℝ;  c : ℝ;  cg : Continuous g
    --> ⊢ (J.av fun t => (g t + -1 * c) ^ 2) = (J.av fun t => g t ^ 2) + (c ^ 2 - 2 * c * J.av g)
    simp only [neg_one_mul, ← sub_eq_add_neg, k.shift cg]; /-> ⊢ (J.av fun t => g t ^ 2) - 2 * c * J.av g + c ^ 2 = (J.av fun t => g t ^ 2) + (c ^ 2 - 2 * c * J.av g) -/ ring
  rw [J.av_add (by fun_prop) (by fun_prop), J.av_mul] at A
  --> A : … ≤ (I.pc * J.av fun t => I.av fun t_1 => a t_1 t ^ 2) + J.av fun t => (I.av fun s => f s t) ^ 2
  rw [I.av_add (by fun_prop) (by fun_prop), I.av_mul] at B
  --> B : … ≤ (J.pc * I.av fun s => J.av fun t => b s t ^ 2) + I.av fun s => (J.av fun t => f s t) ^ 2
  have sh1 := fun c => sh (fun t => I.av fun s => f s t) c (by fun_prop)
  --> sh1 : ∀ (c : ℝ), (J.av fun t => ((I.av fun s => f s t) + -1 * c) ^ 2) = (J.av fun t => (I.av fun s => f s t) ^ 2) + (c ^ 2 - 2 * c * J.av fun t => I.av fun s => f s t)
  have sh2 := fun s c => sh (fun t => f s t) c (by fun_prop)
  --> sh2 : ∀ (s c : ℝ), (J.av fun t => (f s t + -1 * c) ^ 2) = (J.av fun t => f s t ^ 2) + (c ^ 2 - 2 * c * J.av fun t => f s t)
  simp only [sh1, sh2, show ∀ x : ℝ, x ^ 2 - 2 * x * x = -1 * x ^ 2 from fun _ => by ring] at C
  --> C : (J.av fun t => (I.av fun s => f s t) ^ 2) + ((I.av fun s => J.av fun t => f s t) ^ 2 - (2 * I.av fun s => J.av fun t => f s t) * J.av fun t => I.av fun s => f s t) ≤ I.av fun s => (J.av fun t => f s t ^ 2) + -1 * (J.av fun t => f s t) ^ 2
  rw [I.av_add (by fun_prop) (by fun_prop), I.av_mul] at C
  --> C : … ≤ (I.av fun s => J.av fun t => f s t ^ 2) + -1 * I.av fun s => (J.av fun t => f s t) ^ 2
  rw [h.swap k fun s t => f s t ^ 2] at B C
  --> B : (J.av fun t => I.av fun s => f s t ^ 2) ≤ …;  C : … ≤ (J.av fun t => I.av fun s => f s t ^ 2) + …
  rw [h.swap k fun s t => b s t ^ 2] at B
  --> B : … ≤ (J.pc * J.av fun t => I.av fun s => b s t ^ 2) + …
  rw [h.swap k f] at C
  --> C : … + ((J.av fun t => I.av fun s => f s t) ^ 2 - (2 * J.av fun t => I.av fun s => f s t) * J.av fun t => I.av fun s => f s t) ≤ …
  have D := jn (fun s t => μ * f s t + ζ s t) (by fun_prop)
  --> D : (av2 I J fun s t => μ * f s t + ζ s t) ^ 2 ≤ av2 I J fun s t => (μ * f s t + ζ s t) ^ 2
  have e : ∀ s t, 2 * ζ s t * f s t + ζ s t ^ 2 / μ = μ⁻¹ * (μ * f s t + ζ s t) ^ 2 + -μ * f s t ^ 2 := fun s t => by field_simp; /-> s t : ℝ  ⊢ ζ s t * (2 * f s t * μ + ζ s t) = (f s t * μ + ζ s t) ^ 2 + -(f s t ^ 2 * μ ^ 2) -/ ring
  have E := jn f c.cf; have a0 := (sq_nonneg _).trans (jn a c.ca); have b0 := (sq_nonneg _).trans (jn b c.cb)
  --> E : av2 I J f ^ 2 ≤ av2 I J fun s t => f s t ^ 2;  a0 : 0 ≤ av2 I J fun s t => a s t ^ 2
  --> b0 : 0 ≤ av2 I J fun s t => b s t ^ 2
  rw [show 2 * av2 I J ζ * av2 I J f + av2 I J ζ ^ 2 / μ = μ⁻¹ * (μ * av2 I J f + av2 I J ζ) ^ 2 - μ * av2 I J f ^ 2 by field_simp; /-> ⊢ av2 I J ζ * (2 * av2 I J f * μ + av2 I J ζ) = (av2 I J f * μ + av2 I J ζ) ^ 2 - av2 I J f ^ 2 * μ ^ 2 -/ ring]
  --> ⊢ … + (P * av2 I J f ^ 2 + (μ⁻¹ * (μ * av2 I J f + av2 I J ζ) ^ 2 - μ * av2 I J f ^ 2)) ≤ …
  simp only [e]
  --> ⊢ … ≤ av2 I J fun s t => … + (μ⁻¹ * (μ * f s t + ζ s t) ^ 2 + -μ * f s t ^ 2)
  have ad : ∀ F G : ℝ → ℝ → ℝ, Continuous F.uncurry → Continuous G.uncurry → av2 I J (fun s t => F s t + G s t) = av2 I J F + av2 I J G := fun F G _ _ => by
    --> F G : ℝ → ℝ → ℝ;  x✝¹ : Continuous (Function.uncurry F);  x✝ : Continuous (Function.uncurry G)
    --> ⊢ (av2 I J fun s t => F s t + G s t) = av2 I J F + av2 I J G
    have := fun t => I.av_add (f := fun s => F s t) (g := fun s => G s t) (by fun_prop) (by fun_prop)
    --> this : ∀ (t : ℝ), (I.av fun t_1 => F t_1 t + G t_1 t) = (I.av fun s => F s t) + I.av fun s => G s t
    simp only [av2, this]; /-> ⊢ (J.av fun t => (I.av fun s => F s t) + I.av fun s => G s t) = (J.av fun t => I.av fun s => F s t) + J.av fun t => I.av fun s => G s t -/ exact J.av_add (by fun_prop) (by fun_prop)
  have ml : ∀ (c : ℝ) (F : ℝ → ℝ → ℝ), av2 I J (fun s t => c * F s t) = c * av2 I J F := fun c F => by simp only [av2, I.av_mul, J.av_mul]
  rw [ad _ _ (by fun_prop) (by fun_prop), ml] at D
  --> D : (μ * av2 I J f + av2 I J ζ) ^ 2 ≤ av2 I J fun s t => (μ * f s t + ζ s t) ^ 2
  rw [ad _ _ (by fun_prop) (by fun_prop), ad _ _ (by fun_prop) (by fun_prop), ad _ _ (by fun_prop) (by fun_prop), ml, ml, ml, ml, ad _ _ (by fun_prop) (by fun_prop)]
  --> ⊢ … ≤ ((τ + θ) * ((av2 I J fun s t => a s t ^ 2) + av2 I J fun s t => b s t ^ 2) + P * av2 I J fun s t => f s t ^ 2) + ((μ⁻¹ * av2 I J fun s t => (μ * f s t + ζ s t) ^ 2) + -μ * av2 I J fun s t => f s t ^ 2)
  simp only [av2] at D E a0 b0 ⊢
  --> D : ((μ * J.av fun t => I.av fun s => f s t) + J.av fun t => I.av fun s => ζ s t) ^ 2 ≤ J.av fun t => I.av fun s => (μ * f s t + ζ s t) ^ 2
  --> E : (J.av fun t => I.av fun s => f s t) ^ 2 ≤ J.av fun t => I.av fun s => f s t ^ 2
  --> a0 : 0 ≤ J.av fun t => I.av fun s => a s t ^ 2;  b0 : 0 ≤ J.av fun t => I.av fun s => b s t ^ 2
  --> ⊢ (long)
  have D' := mul_le_mul_of_nonneg_left D (inv_pos.2 m0).le
  --> D' : μ⁻¹ * ((μ * J.av fun t => I.av fun s => f s t) + J.av fun t => I.av fun s => ζ s t) ^ 2 ≤ μ⁻¹ * J.av fun t => I.av fun s => (μ * f s t + ζ s t) ^ 2
  --> ⊢ (long)
  rcases le_total (μ - P) 0 with l | l
  --> l : μ - P ≤ 0  ⊢ (long)
  · linarith [mul_le_mul_of_nonpos_left E l, mul_nonneg t0 a0, mul_nonneg t0 b0]
  --> l : 0 ≤ μ - P  ⊢ (long)
  · linarith [mul_le_mul_of_nonneg_left (add_le_add (add_le_add A B) C) l, mul_le_mul_of_nonneg_right h1 a0, mul_le_mul_of_nonneg_right h2 b0]

/-- A grid in the half-plane, with a lower bound on the potential in each cell. -/
structure Grid where
  nr : ℕ
  nz : ℕ
  gr : ℕ → ℝ
  gz : ℕ → ℝ
  τ : ℝ
  θ : ℝ
  μ : ℝ
  P : ℕ → ℕ → ℝ
namespace Grid
variable (G : Grid)
abbrev I := cell 0 2 G.gr
abbrev J := cell 1 0 G.gz
def Pm (m i j : ℕ) : ℝ := G.P i j + (G.τ + G.θ) * (m / G.gr (i + 1)) ^ 2
def S (F : ℕ → ℕ → ℝ) : ℝ := ∑ j ∈ range G.nz, ∑ i ∈ range G.nr, (G.J j).vol * (G.I i).vol * F i j
def col (m : ℕ) (F : ℕ → ℕ → ℝ) (j : ℕ) : ℝ := ∑ i ∈ range G.nr, (G.τ * (G.J j).vol * cond 0 2 G.gr i * (F i j - F (i - 1) j) ^ 2 +
  G.τ * (G.I i).vol * cond 1 0 G.gz j * (F i j - F i (j - 1)) ^ 2 + (G.J j).vol * (G.I i).vol * (G.Pm m i j * F i j ^ 2))
def form (m : ℕ) (F : ℕ → ℕ → ℝ) : ℝ := ∑ j ∈ range G.nz, G.col m F j
def Ok : Prop := G.gr 0 = 0 ∧ 0 < G.τ ∧ 0 < G.θ ∧ 0 < G.μ ∧ (∀ i < G.nr, 0 ≤ G.gr i ∧ G.gr i < G.gr (i + 1)) ∧ (∀ j < G.nz, G.gz j < G.gz (j + 1)) ∧
  ∀ j < G.nz, ∀ i < G.nr, (G.μ - G.P i j) * (G.I i).pc ≤ G.θ ∧ (G.μ - G.P i j) * (G.J j).pc ≤ G.θ
variable {G}
lemma Ok.I (h : G.Ok) (i) (hi : i < G.nr) : (G.I i).Ok := by
  obtain ⟨a, b⟩ := h.2.2.2.2.1 i hi
  --> a : 0 ≤ G.gr i;  b : G.gr i < G.gr (i + 1)
  constructor <;> simp [cell, Iv.w] <;> linarith
lemma Ok.J (h : G.Ok) (j) (hj : j < G.nz) : (G.J j).Ok := ⟨h.2.2.2.2.2.1 j hj, le_rfl, by simp [cell, Iv.w], by simp [cell, Iv.w]⟩
lemma Ok.mono (h : G.Ok) {F F' : ℕ → ℕ → ℝ} (k : ∀ j < G.nz, ∀ i < G.nr, F i j ≤ F' i j) : G.S F ≤ G.S F' :=
  sum_le_sum fun j hj => sum_le_sum fun i hi => by
    --> ⊢ (G.J j).vol * (G.I i).vol * F i j ≤ (G.J j).vol * (G.I i).vol * F' i j
    rw [mem_range] at hi hj; /-> hj : j < G.nz;  hi : i < G.nr -/ exact mul_le_mul_of_nonneg_left (k j hj i hi) (mul_pos (h.J j hj).pos (h.I i hi).pos).le
lemma S_add (F F' : ℕ → ℕ → ℝ) : G.S (fun i j => F i j + F' i j) = G.S F + G.S F' := by simp only [S, mul_add, sum_add_distrib]
lemma S_mul (c : ℝ) (F : ℕ → ℕ → ℝ) : G.S (fun i j => c * F i j) = c * G.S F := by simp only [S, mul_sum, mul_left_comm _ c]
lemma S_sum (s : Finset ℕ) (F : ℕ → ℕ → ℕ → ℝ) : G.S (fun i j => ∑ k ∈ s, F k i j) = ∑ k ∈ s, G.S (F k) := by
  simp only [S, mul_sum]; rw [sum_comm (s := s)]; /-> ⊢ ∑ x ∈ range G.nz, ∑ x_1 ∈ range G.nr, ∑ i ∈ s, (G.J x).vol * (G.I x_1).vol * F i x_1 x = ∑ y ∈ range G.nz, ∑ x ∈ s, ∑ i ∈ range G.nr, (G.J y).vol * (G.I i).vol * F x i y -/ exact sum_congr rfl fun _ _ => sum_comm
def mean (G : Grid) (f : ℝ → ℝ → ℝ) (i j : ℕ) : ℝ := av2 (G.I i) (G.J j) f
lemma Ok.low (h : G.Ok) (m) {f a b} (c : C1 f a b) {ζ : ℝ → ℝ → ℝ} (cz : Continuous ζ.uncurry) :
    G.form m (G.mean f) + G.S (fun i j => 2 * G.mean ζ i j * G.mean f i j + G.mean ζ i j ^ 2 / G.μ) ≤
      G.S fun i j => av2 (G.I i) (G.J j) fun s t => (G.τ + G.θ) * (a s t ^ 2 + b s t ^ 2) + G.Pm m i j * f s t ^ 2 + (2 * ζ s t * f s t + ζ s t ^ 2 / G.μ) := by
  obtain ⟨-, t0, h0, m0, -, -, p⟩ := id h
  --> t0 : 0 < G.τ;  h0 : 0 < G.θ;  m0 : 0 < G.μ
  --> p : ∀ j < G.nz, ∀ i < G.nr, (G.μ - G.P i j) * (G.I i).pc ≤ G.θ ∧ (G.μ - G.P i j) * (G.J j).pc ≤ G.θ
  have pc : ∀ {I : Iv} {i j}, I.Ok → (G.μ - G.P i j) * I.pc ≤ G.θ → (G.μ - G.Pm m i j) * I.pc ≤ G.θ := fun k l =>
    le_trans (mul_le_mul_of_nonneg_right (sub_le_sub_left (le_add_of_nonneg_right (by positivity)) _) (by have := k.wa; have := k.wb; unfold Iv.pc; positivity)) l
  refine le_trans ?_ (h.mono fun j hj i hi => cell_low (h.I i hi) (h.J j hj) c cz m0 h0.le (pc (h.I i hi) (p j hj i hi).1) (pc (h.J j hj) (p j hj i hi).2))
  --> ⊢ … ≤ G.S fun i j => G.τ * ((av2 (G.I i) (G.J j) fun s t => a s t ^ 2) + av2 (G.I i) (G.J j) fun s t => b s t ^ 2) + (G.Pm m i j * av2 (G.I i) (G.J j) f ^ 2 + (2 * av2 (G.I i) (G.J j) ζ * av2 (G.I i) (G.J j) f + av2 (G.I i) (G.J j) ζ ^ 2 / G.μ))
  have A := sum_le_sum (s := range G.nz) fun j hj => mul_le_mul_of_nonneg_left (edges2 h.I (h.J j (mem_range.1 hj)) c) (mul_pos t0 (h.J j (mem_range.1 hj)).pos).le
  --> A : ∑ i ∈ range G.nz, G.τ * (G.J i).vol * ∑ i_1 ∈ range G.nr, cond 0 2 G.gr i_1 * (av2 (cell 0 2 G.gr i_1) (G.J i) f - av2 (cell 0 2 G.gr (i_1 - 1)) (G.J i) f) ^ 2 ≤ ∑ i ∈ range G.nz, G.τ * (G.J i).vol * ∑ i_1 ∈ range G.nr, (cell 0 2 G.gr i_1).vol * av2 (cell 0 2 G.gr i_1) (G.J i) fun s t => a s t ^ 2
  have B := sum_le_sum (s := range G.nr) fun i hi => mul_le_mul_of_nonneg_left (edges2 h.J (h.I i (mem_range.1 hi)) c.flip) (mul_pos t0 (h.I i (mem_range.1 hi)).pos).le
  --> B : ∑ i ∈ range G.nr, G.τ * (G.I i).vol * ∑ i_1 ∈ range G.nz, cond 1 0 G.gz i_1 * ((av2 (cell 1 0 G.gz i_1) (G.I i) fun s t => f t s) - av2 (cell 1 0 G.gz (i_1 - 1)) (G.I i) fun s t => f t s) ^ 2 ≤ ∑ i ∈ range G.nr, G.τ * (G.I i).vol * ∑ i_1 ∈ range G.nz, (cell 1 0 G.gz i_1).vol * av2 (cell 1 0 G.gz i_1) (G.I i) fun s t => b t s ^ 2
  simp only [mul_sum] at A B
  --> A : ∑ x ∈ range G.nz, ∑ i ∈ range G.nr, G.τ * (G.J x).vol * (cond 0 2 G.gr i * (av2 (cell 0 2 G.gr i) (G.J x) f - av2 (cell 0 2 G.gr (i - 1)) (G.J x) f) ^ 2) ≤ ∑ x ∈ range G.nz, ∑ i ∈ range G.nr, G.τ * (G.J x).vol * ((cell 0 2 G.gr i).vol * av2 (cell 0 2 G.gr i) (G.J x) fun s t => a s t ^ 2)
  --> B : ∑ x ∈ range G.nr, ∑ i ∈ range G.nz, G.τ * (G.I x).vol * (cond 1 0 G.gz i * ((av2 (cell 1 0 G.gz i) (G.I x) fun s t => f t s) - av2 (cell 1 0 G.gz (i - 1)) (G.I x) fun s t => f t s) ^ 2) ≤ ∑ x ∈ range G.nr, ∑ i ∈ range G.nz, G.τ * (G.I x).vol * ((cell 1 0 G.gz i).vol * av2 (cell 1 0 G.gz i) (G.I x) fun s t => b t s ^ 2)
  rw [sum_comm, sum_comm (s := range G.nr)] at B
  --> B : ∑ y ∈ range G.nz, ∑ x ∈ range G.nr, G.τ * (G.I x).vol * (cond 1 0 G.gz y * ((av2 (cell 1 0 G.gz y) (G.I x) fun s t => f t s) - av2 (cell 1 0 G.gz (y - 1)) (G.I x) fun s t => f t s) ^ 2) ≤ ∑ y ∈ range G.nz, ∑ x ∈ range G.nr, G.τ * (G.I x).vol * ((cell 1 0 G.gz y).vol * av2 (cell 1 0 G.gz y) (G.I x) fun s t => b t s ^ 2)
  have C := sub_nonneg.2 (add_le_add A B)
  refine sub_nonneg.1 (C.trans (le_of_eq ?_))
  simp only [form, col, S, ← sum_add_distrib, ← sum_sub_distrib]
  refine sum_congr rfl fun j hj => sum_congr rfl fun i hi => ?_
  --> j : ℕ;  hj : j ∈ range G.nz;  i : ℕ;  hi : i ∈ range G.nr  ⊢ (long)
  rw [mem_range] at hi hj; have := c.cf; have := c.cb
  --> hj : j < G.nz;  hi : i < G.nr;  this✝ : Continuous (Function.uncurry f)
  --> this : Continuous (Function.uncurry b)  ⊢ (long)
  simp only [mean, av2]
  rw [(h.I i hi).swap (h.J j hj) f, (h.I i hi).swap (h.J (j - 1) (by omega)) f, (h.I i hi).swap (h.J j hj) fun s t => b s t ^ 2]; ring
end Grid

/-! Fourier modes on the circle. -/
def Ci : Iv := ⟨1, 0, -Real.pi, Real.pi⟩
lemma ci : Ci.Ok := ⟨neg_lt_self Real.pi_pos, le_rfl, by simp [Ci, Iv.w], by simp [Ci, Iv.w]⟩
lemma Ci_av (f) : Ci.av f = (∫ p in -Real.pi..Real.pi, f p) / (2 * Real.pi) := by simp [Iv.av, Iv.vol, Iv.w, Ci]; /-> ⊢ (∫ (t : ℝ) in -Real.pi..Real.pi, f t) / ((Real.pi + Real.pi) * (1 + 1) / 2) = (∫ (t : ℝ) in -Real.pi..Real.pi, f t) / (2 * Real.pi) -/ ring
def fco (μ : ℕ) (f : ℝ → ℝ) : ℝ := Ci.av fun p => eY μ p * f p
def rest (K : ℕ) (f : ℝ → ℝ) (p : ℝ) : ℝ := f p - ∑ μ ∈ range K, fco μ f * eY μ p
lemma av_modes (K) (c : ℕ → ℝ) {f : ℝ → ℝ} (h : Continuous f) : Ci.av (fun p => (∑ μ ∈ range K, c μ * eY μ p) * f p) = ∑ μ ∈ range K, c μ * fco μ f := by
  simp only [sum_mul, mul_assoc]; rw [Ci.av_sum _ fun _ => by fun_prop]; /-> ⊢ (∑ i ∈ range K, Ci.av fun p => c i * (eY i p * f p)) = ∑ μ ∈ range K, c μ * fco μ f -/ simp only [Ci.av_mul, fco]
lemma av_modes2 (K) (c : ℕ → ℝ) : Ci.av (fun p => (∑ μ ∈ range K, c μ * eY μ p) ^ 2) = ∑ μ ∈ range K, c μ ^ 2 := by
  simp only [sq]; rw [av_modes _ _ (by fun_prop)]
  --> ⊢ (∑ μ ∈ range K, c μ * fco μ fun p => ∑ μ ∈ range K, c μ * eY μ p) = ∑ x ∈ range K, c x * c x
  refine sum_congr rfl fun μ h => congrArg _ ?_
  --> μ : ℕ;  h : μ ∈ range K  ⊢ (fco μ fun p => ∑ μ ∈ range K, c μ * eY μ p) = c μ
  simp only [fco, mul_comm (eY μ _)]; rw [av_modes _ _ (by fun_prop)]
  --> ⊢ ∑ μ_1 ∈ range K, c μ_1 * fco μ_1 (eY μ) = c μ
  simp [fco, Ci_av, eY_int, ite_div, mem_range.1 h]
lemma pyth (K) {f : ℝ → ℝ} (h : Continuous f) : Ci.av (fun p => f p ^ 2) = ∑ μ ∈ range K, fco μ f ^ 2 + Ci.av fun p => rest K f p ^ 2 := by
  simp only [rest, show ∀ x y : ℝ, (x - y) ^ 2 = x ^ 2 + (-2 * (y * x) + y ^ 2) from fun _ _ => by ring]
  --> ⊢ (Ci.av fun p => f p ^ 2) = ∑ μ ∈ range K, fco μ f ^ 2 + Ci.av fun p => f p ^ 2 + (-2 * ((∑ μ ∈ range K, fco μ f * eY μ p) * f p) + (∑ μ ∈ range K, fco μ f * eY μ p) ^ 2)
  rw [Ci.av_add (by fun_prop) (by fun_prop), Ci.av_add (by fun_prop) (by fun_prop), Ci.av_mul, av_modes2, av_modes _ _ h]; simp only [← sq]; /-> ⊢ (Ci.av fun p => f p ^ 2) = ∑ μ ∈ range K, fco μ f ^ 2 + ((Ci.av fun p => f p ^ 2) + (-2 * ∑ μ ∈ range K, fco μ f ^ 2 + ∑ μ ∈ range K, fco μ f ^ 2)) -/ ring
lemma wirtinger (M : ℕ) {f d : ℝ → ℝ} (hd : ∀ t, HasDerivAt f (d t) t) (cd : Continuous d) (per : f Real.pi = f (-Real.pi)) :
    ∑ μ ∈ range (2 * M + 1), (mu μ : ℝ) ^ 2 * fco μ f ^ 2 + (M + 1) ^ 2 * Ci.av (fun p => rest (2 * M + 1) f p ^ 2) ≤ Ci.av fun p => d p ^ 2 := by
  have cf : Continuous f := continuous_iff_continuousAt.2 fun t => (hd t).continuousAt
  have lt := neg_lt_self Real.pi_pos
  --> lt : -Real.pi < Real.pi
  have P : ∀ f : ℝ → ℝ, Continuous f → HasSum (fun n => ‖fourierCoeffOn lt (fun p => (f p : ℂ)) n‖ ^ 2) (Ci.av fun p => f p ^ 2) := fun f c => by
    --> hd : ∀ (t : ℝ), HasDerivAt f✝ (d t) t;  per : f✝ Real.pi = f✝ (-Real.pi);  cf : Continuous f✝
    --> c : Continuous f
    --> ⊢ HasSum (fun n => ‖fourierCoeffOn lt (fun p => ↑(f p)) n‖ ^ 2) (Ci.av fun p => f p ^ 2)
    have := hasSum_sq_fourierCoeffOn lt (f := fun p => (f p : ℂ)) ((memLp_two_iff_integrable_sq_norm (by fun_prop)).2 (Continuous.integrableOn_Ioc (by fun_prop)))
    --> this : HasSum (fun i => ‖fourierCoeffOn lt (fun p => ↑(f p)) i‖ ^ 2) ((Real.pi - -Real.pi)⁻¹ • ∫ (x : ℝ) in -Real.pi..Real.pi, ‖↑(f x)‖ ^ 2)
    convert! this using 1; simp [Ci_av]; /-> ⊢ (∫ (p : ℝ) in -Real.pi..Real.pi, f p ^ 2) / (2 * Real.pi) = (Real.pi + Real.pi)⁻¹ * ∫ (x : ℝ) in -Real.pi..Real.pi, f x ^ 2 -/ ring
  let c := fun n => ‖fourierCoeffOn lt (fun p => (f p : ℂ)) n‖ ^ 2
  have D : ∀ n : ℤ, (n : ℝ) ^ 2 * c n ≤ ‖fourierCoeffOn lt (fun p => (d p : ℂ)) n‖ ^ 2 := fun n => by
    --> n : ℤ  ⊢ ↑n ^ 2 * c n ≤ ‖fourierCoeffOn lt (fun p => ↑(d p)) n‖ ^ 2
    by_cases z : n = 0
    --> z : n = 0
    · simp [z]
    --> z : ¬n = 0
    simp only [c, fourierCoeffOn_of_hasDerivAt lt z (fun x _ => (hd x).ofReal_comp) (Continuous.intervalIntegrable (by fun_prop) _ _), per]
    --> ⊢ ↑n ^ 2 * ‖1 / (-2 * ↑Real.pi * Complex.I * ↑n) * ((fourier (-n)) ↑(-Real.pi) * (↑(f (-Real.pi)) - ↑(f (-Real.pi))) - (↑Real.pi - ↑(-Real.pi)) * fourierCoeffOn lt (fun x => ↑(d x)) n)‖ ^ 2 ≤ …
    have : (n : ℝ) ≠ 0 := by simpa
    simp [← two_mul, mul_pow]; apply le_of_eq; /-> ⊢ ↑n ^ 2 * ((↑n ^ 2)⁻¹ * ((Real.pi ^ 2)⁻¹ * (2 ^ 2)⁻¹) * (2 ^ 2 * Real.pi ^ 2 * ‖…‖ ^ 2)) = … -/ field_simp
  have C : ∀ n : ℤ, c n = Ci.av (fun p => Real.cos (n * p) * f p) ^ 2 + Ci.av (fun p => Real.sin (n * p) * f p) ^ 2 := fun n => by
    --> n : ℤ
    --> ⊢ c n = (Ci.av fun p => Real.cos (↑n * p) * f p) ^ 2 + (Ci.av fun p => Real.sin (↑n * p) * f p) ^ 2
    have : fourierCoeffOn lt (fun p => (f p : ℂ)) n = (Ci.av fun p => Real.cos (n * p) * f p : ℝ) + (-Ci.av fun p => Real.sin (n * p) * f p : ℝ) * Complex.I := by
      have e : ∀ x : ℝ, fourier (-n) (x : AddCircle (Real.pi - -Real.pi)) • (f x : ℂ) = (Real.cos (n * x) * f x : ℝ) + -Complex.I * (Real.sin (n * x) * f x : ℝ) := fun x => by
        --> x : ℝ
        --> ⊢ (fourier (-n)) ↑x • ↑(f x) = ↑(Real.cos (↑n * x) * f x) + -Complex.I * ↑(Real.sin (↑n * x) * f x)
        rw [fourier_coe_apply, show (2 * Real.pi * Complex.I * (-n : ℤ) * x / (Real.pi - -Real.pi : ℝ) : ℂ) = -(n * x) * Complex.I by
          rw [div_eq_iff (Complex.ofReal_ne_zero.2 (by linarith))]; push_cast; ring, Complex.exp_mul_I]; simp; /-> ⊢ (Complex.cos (↑n * ↑x) + -(Complex.sin (↑n * ↑x) * Complex.I)) * ↑(f x) = Complex.cos (↑n * ↑x) * ↑(f x) + -(Complex.I * (Complex.sin (↑n * ↑x) * ↑(f x))) -/ ring
      simp only [fourierCoeffOn_eq_integral, e, Ci_av]
      --> ⊢ (1 / (Real.pi - -Real.pi)) • ∫ (x : ℝ) in -Real.pi..Real.pi, ↑(Real.cos (↑n * x) * f x) + -Complex.I * ↑(Real.sin (↑n * x) * f x) = ↑((∫ (p : ℝ) in -Real.pi..Real.pi, Real.cos (↑n * p) * f p) / (2 * Real.pi)) + ↑(-((∫ (p : ℝ) in -Real.pi..Real.pi, Real.sin (↑n * p) * f p) / (2 * Real.pi))) * Complex.I
      rw [intervalIntegral.integral_add (Continuous.intervalIntegrable (by fun_prop) _ _) (Continuous.intervalIntegrable (by fun_prop) _ _), intervalIntegral.integral_const_mul,
        intervalIntegral.integral_ofReal, intervalIntegral.integral_ofReal, Complex.real_smul]; push_cast; /-> ⊢ 1 / (↑Real.pi - -↑Real.pi) * (↑(∫ (x : ℝ) in -Real.pi..Real.pi, Real.cos (↑n * x) * f x) + -Complex.I * ↑(∫ (x : ℝ) in -Real.pi..Real.pi, Real.sin (↑n * x) * f x)) = ↑(∫ (x : ℝ) in -Real.pi..Real.pi, Real.cos (↑n * x) * f x) / (2 * ↑Real.pi) + -(↑(∫ (x : ℝ) in -Real.pi..Real.pi, Real.sin (↑n * x) * f x) / (2 * ↑Real.pi)) * Complex.I -/ ring
    simp only [c, this, Complex.sq_norm, Complex.normSq_add_mul_I, neg_sq]
  have S : ∀ k : ℝ, ∑ n ∈ Icc (-M : ℤ) M, (k - n ^ 2) * c n = ∑ μ ∈ range (2 * M + 1), (k - mu μ ^ 2) * fco μ f ^ 2 := fun k => by
    --> k : ℝ
    --> ⊢ ∑ n ∈ Icc (-↑M) ↑M, (k - ↑n ^ 2) * c n = ∑ μ ∈ range (2 * M + 1), (k - ↑(mu μ) ^ 2) * fco μ f ^ 2
    induction M with
    --> ⊢ ∑ n ∈ Icc (-↑0) ↑0, (k - ↑n ^ 2) * c n = ∑ μ ∈ range (2 * 0 + 1), (k - ↑(mu μ) ^ 2) * fco μ f ^ 2
    | zero => simp [C, fco, eY, ec, om, mu, ci.const]
    | succ M ih =>
      --> ih : ∑ n ∈ Icc (-↑M) ↑M, (k - ↑n ^ 2) * c n = ∑ μ ∈ range (2 * M + 1), (k - ↑(mu μ) ^ 2) * fco μ f ^ 2
      --> ⊢ ∑ n ∈ Icc (-↑(M + 1)) ↑(M + 1), (k - ↑n ^ 2) * c n = ∑ μ ∈ range (2 * (M + 1) + 1), (k - ↑(mu μ) ^ 2) * fco μ f ^ 2
      have a : mu (2 * M + 1) = M + 1 := by unfold mu; /-> ⊢ (2 * M + 1 + 1) / 2 = M + 1 -/ omega
      have b : mu (2 * M + 1 + 1) = M + 1 := by unfold mu; /-> ⊢ (2 * M + 1 + 1 + 1) / 2 = M + 1 -/ omega
      have f1 : fco (2 * M + 1) f = √2 * Ci.av fun p => Real.cos ((M + 1) * p) * f p := by
        rw [← Ci.av_mul, fco]; congr 1; ext; /-> ⊢ eY (2 * M + 1) x✝ * f x✝ = √2 * (Real.cos ((↑M + 1) * x✝) * f x✝) -/ simp [eY, ec, a, om, Complex.exp_re, mul_assoc]
      have f2 : fco (2 * M + 1 + 1) f = -√2 * Ci.av fun p => Real.sin ((M + 1) * p) * f p := by
        rw [← Ci.av_mul, fco]; congr 1; ext; /-> ⊢ eY (2 * M + 1 + 1) x✝ * f x✝ = -√2 * (Real.sin ((↑M + 1) * x✝) * f x✝) -/ simp [eY, ec, b, om, Complex.exp_im, mul_assoc, show (2 * M + 1 + 1) % 2 = 0 by omega]
      have cn : ∀ n, c (-n) = c n := fun n => by simp [C, Ci_av, neg_div]
      rw [show Icc (-(M + 1 : ℕ) : ℤ) (M + 1 : ℕ) = insert (M + 1 : ℤ) (insert (-(M + 1 : ℤ)) (Icc (-M : ℤ) M)) by ext; simp; omega, sum_insert (by simp; omega), sum_insert (by simp), ih,
        show 2 * (M + 1) + 1 = 2 * M + 1 + 1 + 1 by ring, sum_range_succ _ (2 * M + 1 + 1), sum_range_succ _ (2 * M + 1), a, b, f1, f2, cn, C]
      simp only [mul_pow, neg_sq, Real.sq_sqrt zero_le_two]; push_cast; ring
  have A := sum_le_hasSum (Icc (-M : ℤ) M) (fun n hn => ?_) ((P d cd).sub ((P f cf).mul_left (((M : ℝ) + 1) ^ 2)))
  --> A : ∑ i ∈ Icc (-↑M) ↑M, (‖fourierCoeffOn lt (fun p => ↑(d p)) i‖ ^ 2 - (↑M + 1) ^ 2 * ‖fourierCoeffOn lt (fun p => ↑(f p)) i‖ ^ 2) ≤ (Ci.av fun p => d p ^ 2) - (↑M + 1) ^ 2 * Ci.av fun p => f p ^ 2
  · have B := le_trans (sum_le_sum (f := fun n : ℤ => -(((M + 1) ^ 2 - n ^ 2) * c n)) fun n _ => by linarith [D n]) A
    --> B : ∑ i ∈ Icc (-↑M) ↑M, -(((↑M + 1) ^ 2 - ↑i ^ 2) * c i) ≤ (Ci.av fun p => d p ^ 2) - (↑M + 1) ^ 2 * Ci.av fun p => f p ^ 2
    rw [sum_neg_distrib, S, pyth (2 * M + 1) cf] at B
    --> B : -∑ μ ∈ range (2 * M + 1), ((↑M + 1) ^ 2 - ↑(mu μ) ^ 2) * fco μ f ^ 2 ≤ (Ci.av fun p => d p ^ 2) - (↑M + 1) ^ 2 * (∑ μ ∈ range (2 * M + 1), fco μ f ^ 2 + Ci.av fun p => rest (2 * M + 1) f p ^ 2)
    simp only [sub_mul, sum_sub_distrib, ← mul_sum] at B; /-> B : -((↑M + 1) ^ 2 * ∑ i ∈ range (2 * M + 1), fco i f ^ 2 - ∑ x ∈ range (2 * M + 1), ↑(mu x) ^ 2 * fco x f ^ 2) ≤ (Ci.av fun p => d p ^ 2) - (↑M + 1) ^ 2 * (∑ i ∈ range (2 * M + 1), fco i f ^ 2 + …) -/ linarith
  --> n : ℤ;  hn : n ∉ Icc (-↑M) ↑M
  --> ⊢ 0 ≤ ‖fourierCoeffOn lt (fun p => ↑(d p)) n‖ ^ 2 - (↑M + 1) ^ 2 * ‖fourierCoeffOn lt (fun p => ↑(f p)) n‖ ^ 2
  · have : ((M + 1) ^ 2 : ℤ) ≤ n ^ 2 := by simp only [mem_Icc] at hn; /-> hn : ¬(-↑M ≤ n ∧ n ≤ ↑M) -/ rcases (by omega : n ≤ -(M + 1) ∨ M + 1 ≤ n) with h | h <;> nlinarith
    have : ((M + 1) ^ 2 : ℝ) ≤ n ^ 2 := by exact_mod_cast this
    exact sub_nonneg.2 ((mul_le_mul_of_nonneg_right this (sq_nonneg _)).trans (D n))
lemma av_der (I : Iv) {f d : ℝ → ℝ → ℝ} (cf : Continuous f.uncurry) (cd : Continuous d.uncurry) (h : ∀ s p, HasDerivAt (fun s => f s p) (d s p) s) (s) :
    HasDerivAt (fun s => I.av (f s)) (I.av (d s)) s := by
  obtain ⟨C, hC⟩ := ((isCompact_closedBall s 1).prod (isCompact_uIcc (a := I.a) (b := I.b))).exists_bound_of_continuousOn (f := fun q => I.w q.2 * d q.1 q.2) (by fun_prop)
  --> C : ℝ;  hC : ∀ x ∈ Metric.closedBall s 1 ×ˢ Set.uIcc I.a I.b, ‖I.w x.2 * d x.1 x.2‖ ≤ C
  exact (intervalIntegral.hasDerivAt_integral_of_dominated_loc_of_deriv_le (F := fun s p => I.w p * f s p) (F' := fun s p => I.w p * d s p) (bound := fun _ => C)
    (Metric.closedBall_mem_nhds s one_pos) (.of_forall fun _ => Continuous.aestronglyMeasurable (by fun_prop)) (Continuous.intervalIntegrable (by fun_prop) _ _)
    (Continuous.aestronglyMeasurable (by fun_prop)) (.of_forall fun p hp x hx => hC (x, p) ⟨hx, Set.uIoc_subset_uIcc hp⟩) (by simp) (.of_forall fun p _ x _ => (h x p).const_mul _)).2.div_const _
end U
end

noncomputable section
open MeasureTheory Finset
namespace U

/-! A crude lower bound for the one-electron operator, up to finite rank. -/
@[fun_prop] lemma cyl_cont {X : Type} [TopologicalSpace X] {a b c : X → ℝ} (ha : Continuous a) (hb : Continuous b) (hc : Continuous c) :
    Continuous fun x => cyl (a x) (b x) (c x) := by unfold cyl; fun_prop
lemma cells_sum {p q g N} (h : ∀ i < N, (cell p q g i).Ok) {f : ℝ → ℝ} (c : Continuous f) :
    g 0 ≤ g N ∧ ∑ i ∈ range N, (cell p q g i).vol * (cell p q g i).av f = ∫ t in g 0..g N, (p + q * t) * f t := by
  constructor
  --> ⊢ g 0 ≤ g N
  · induction N with
    --> h : ∀ i < 0, (cell p q g i).Ok  ⊢ g 0 ≤ g 0
    | zero => rfl
    --> ih : (∀ i < N, (cell p q g i).Ok) → g 0 ≤ g N;  h : ∀ i < N + 1, (cell p q g i).Ok  ⊢ g 0 ≤ g (N + 1)
    | succ N ih => exact (ih fun i _ => h i (by omega)).trans (h N (by omega)).lt.le
  --> ⊢ ∑ i ∈ range N, (cell p q g i).vol * (cell p q g i).av f = ∫ (t : ℝ) in g 0..g N, (p + q * t) * f t
  rw [← intervalIntegral.sum_integral_adjacent_intervals fun _ _ => Continuous.intervalIntegrable (by fun_prop) _ _]
  --> ⊢ … = ∑ k ∈ range N, ∫ (x : ℝ) in g k..g (k + 1), (p + q * x) * f x
  exact sum_congr rfl fun i hi => (h i (mem_range.1 hi)).int f
lemma Grid.Ok.box {G : Grid} (h : G.Ok) {g : Space → ℝ} {a} (c : Continuous g) (I : HI volume g a)
    (o : ∀ x : Space, G.gr G.nr ^ 2 ≤ x 0 ^ 2 + x 1 ^ 2 ∨ x 2 ≤ G.gz 0 ∨ G.gz G.nz ≤ x 2 → 0 ≤ g x) :
    Real.pi * G.S (G.mean fun r z => Ci.av fun p => g (cyl r p z)) ≤ a := by
  let B : Set Space := {x | x 0 ^ 2 + x 1 ^ 2 ≤ G.gr G.nr ^ 2 ∧ G.gz 0 < x 2 ∧ x 2 ≤ G.gz G.nz}
  have mB : MeasurableSet B := by simp only [B]; /-> ⊢ MeasurableSet {x | x.ofLp 0 ^ 2 + x.ofLp 1 ^ 2 ≤ G.gr G.nr ^ 2 ∧ G.gz 0 < x.ofLp 2 ∧ x.ofLp 2 ≤ G.gz G.nz} -/ measurability
  have I' := I.1.indicator mB
  --> I' : Integrable (B.indicator g) volume
  rw [← I.2]
  --> ⊢ Real.pi * G.S (G.mean fun r z => Ci.av fun p => g (cyl r p z)) ≤ ∫ (x : Space), g x
  refine le_trans (le_of_eq ?_) (integral_mono I' I.1 fun x => Set.indicator_apply_le' (fun _ => le_rfl) fun k => o x (by
    --> x : Space;  k : x ∉ B
    --> ⊢ G.gr G.nr ^ 2 ≤ x.ofLp 0 ^ 2 + x.ofLp 1 ^ 2 ∨ x.ofLp 2 ≤ G.gz 0 ∨ G.gz G.nz ≤ x.ofLp 2
    by_contra! z; /-> z : x.ofLp 0 ^ 2 + x.ofLp 1 ^ 2 < G.gr G.nr ^ 2 ∧ G.gz 0 < x.ofLp 2 ∧ x.ofLp 2 < G.gz G.nz  ⊢ False -/ exact k ⟨z.1.le, z.2.1, z.2.2.le⟩))
  --> ⊢ Real.pi * G.S (G.mean fun r z => Ci.av fun p => g (cyl r p z)) = ∫ (x : Space), B.indicator g x
  have R0 : 0 ≤ G.gr G.nr := h.1 ▸ (cells_sum h.I continuous_id).1
  simp only [Grid.S, Grid.mean, av2, mul_assoc, ← mul_sum]
  --> ⊢ (Real.pi * ∑ x ∈ range G.nz, (G.J x).vol * ∑ i ∈ range G.nr, (G.I i).vol * (G.J x).av fun t => (G.I i).av fun s => Ci.av fun p => g (cyl s p t)) = ∫ (x : Space), B.indicator g x
  have : ∀ J : Iv, ∑ i ∈ range G.nr, (G.I i).vol * J.av (fun z => (G.I i).av fun r => Ci.av fun p => g (cyl r p z)) =
      J.av fun z => ∑ i ∈ range G.nr, (G.I i).vol * (G.I i).av fun r => Ci.av fun p => g (cyl r p z) := fun J => by
    --> J : Iv
    --> ⊢ (∑ i ∈ range G.nr, (G.I i).vol * J.av fun z => (G.I i).av fun r => Ci.av fun p => g (cyl r p z)) = J.av fun z => ∑ i ∈ range G.nr, (G.I i).vol * (G.I i).av fun r => Ci.av fun p => g (cyl r p z)
    rw [J.av_sum _ fun _ => by fun_prop]; /-> ⊢ … = ∑ i ∈ range G.nr, J.av fun z => … -/ simp only [J.av_mul]
  simp only [this]
  --> ⊢ (Real.pi * ∑ x ∈ range G.nz, (G.J x).vol * (G.J x).av fun z => ∑ i ∈ range G.nr, (G.I i).vol * (G.I i).av fun r => Ci.av fun p => g (cyl r p z)) = ∫ (x : Space), B.indicator g x
  obtain ⟨l, e⟩ := cells_sum h.J (f := fun z => ∑ i ∈ range G.nr, (G.I i).vol * (G.I i).av fun r => Ci.av fun p => g (cyl r p z)) (by fun_prop)
  --> l : G.gz 0 ≤ G.gz G.nz
  --> e : (∑ i ∈ range G.nz, (cell 1 0 G.gz i).vol * (cell 1 0 G.gz i).av fun z => ∑ i ∈ range G.nr, (G.I i).vol * (G.I i).av fun r => Ci.av fun p => g (cyl r p z)) = ∫ (t : ℝ) in G.gz 0..G.gz G.nz, (1 + 0 * t) * ∑ i ∈ range G.nr, (G.I i).vol * (G.I i).av fun r => Ci.av fun p => g (cyl r p t)
  rw [e, ← toSp_mp.integral_comp', Measure.volume_eq_prod, integral_prod_symm (fun x => B.indicator g (toSp x)) ((toSp_mp.integrable_comp_emb toSp.measurableEmbedding).2 I'),
    intervalIntegral.integral_of_le l, ← integral_const_mul, ← integral_indicator measurableSet_Ioc]
  --> ⊢ ∫ (x : ℝ), (Set.Ioc (G.gz 0) (G.gz G.nz)).indicator (fun a => Real.pi * ((1 + 0 * a) * ∑ i ∈ range G.nr, (G.I i).vol * (G.I i).av fun r => Ci.av fun p => g (cyl r p a))) x ∂volume = ∫ (y : ℝ) (x : ℝ × ℝ), B.indicator g (toSp (x, y))
  congr 1; ext z
  --> z : ℝ  ⊢ … … z = ∫ (x : ℝ × ℝ), B.indicator g (toSp (x, z))
  by_cases hz : G.gz 0 < z ∧ z ≤ G.gz G.nz
  swap; /-> hz : ¬(G.gz 0 < z ∧ z ≤ G.gz G.nz) -/ · simp [Set.indicator_apply, B, toSp_ap, hz]
  --> hz : G.gz 0 < z ∧ z ≤ G.gz G.nz
  rw [Set.indicator_of_mem (show z ∈ Set.Ioc _ _ from hz), (cells_sum h.I (by fun_prop)).2, ← integral_comp_polarCoord_symm, h.1]
  --> ⊢ Real.pi * ((1 + 0 * z) * ∫ (t : ℝ) in 0..G.gr G.nr, (0 + 2 * t) * Ci.av fun p => g (cyl t p z)) = ∫ (p : ℝ × ℝ) in polarCoord.target, p.1 • B.indicator g (toSp (↑polarCoord.symm p, z))
  let T := Set.Ioc 0 (G.gr G.nr) ×ˢ Set.Ioo (-Real.pi) Real.pi
  rw [setIntegral_congr_fun polarCoord.open_target.measurableSet (g := T.indicator fun q => q.1 * g (cyl q.1 q.2 z)) fun q hq => by
      --> q : ℝ × ℝ;  hq : q ∈ polarCoord.target
      --> ⊢ q.1 • B.indicator g (toSp (↑polarCoord.symm q, z)) = T.indicator (fun q => q.1 * g (cyl q.1 q.2 z)) q
      have a : 0 < q.1 := hq.1
      have b : -Real.pi < q.2 ∧ q.2 < Real.pi := hq.2
      simp [Set.indicator_apply, B, T, toSp_ap, hz, cs_sq, a, b, sq_le_sq₀ a.le R0, cyl],
    setIntegral_indicator (measurableSet_Ioc.prod measurableSet_Ioo), Set.inter_eq_right.2 (show T ⊆ polarCoord.target from fun q hq => ⟨hq.1.1, hq.2⟩), Measure.volume_eq_prod, setIntegral_prod _
      ((Continuous.continuousOn (by fun_prop)).integrableOn_compact (isCompact_Icc.prod isCompact_Icc) |>.mono_set (Set.prod_mono Set.Ioc_subset_Icc_self Set.Ioo_subset_Icc_self)),
    intervalIntegral.integral_of_le R0, ← integral_const_mul]
  --> ⊢ Real.pi * ∫ (a : ℝ) in Set.Ioc 0 (G.gr G.nr), (1 + 0 * z) * ((0 + 2 * a) * Ci.av fun p => g (cyl a p z)) ∂volume = ∫ (x : ℝ) in Set.Ioc 0 (G.gr G.nr), ∫ (y : ℝ) in Set.Ioo (-Real.pi) Real.pi, (x, y).1 * g (cyl (x, y).1 (x, y).2 z)
  rw [← integral_const_mul]; congr 1; ext r
  --> r : ℝ
  --> ⊢ Real.pi * ((1 + 0 * z) * ((0 + 2 * r) * Ci.av fun p => g (cyl r p z))) = ∫ (y : ℝ) in Set.Ioo (-Real.pi) Real.pi, (r, y).1 * g (cyl (r, y).1 (r, y).2 z)
  simp only [Ci_av, integral_const_mul]; rw [intervalIntegral.integral_of_le (neg_lt_self Real.pi_pos).le, integral_Ioc_eq_integral_Ioo]; field_simp; /-> ⊢ (1 + 0 * z) * (0 + 2 * r) * ∫ (t : ℝ) in Set.Ioo (-Real.pi) Real.pi, g (cyl r t z) ∂volume = 2 * r * ∫ (t : ℝ) in Set.Ioo (-Real.pi) Real.pi, g (cyl r t z) ∂volume -/ ring
lemma Sw.curve3 (f : Sw 1) {a b c : ℝ → ℝ} {a' b' c' t} (ha : HasDerivAt a a' t) (hb : HasDerivAt b b' t) (hc : HasDerivAt c c' t) :
    HasDerivAt (fun t => f ![!₂[a t, b t, c t]]) (a' * DD 0 0 f ![!₂[a t, b t, c t]] + b' * DD 0 1 f ![!₂[a t, b t, c t]] + c' * DD 0 2 f ![!₂[a t, b t, c t]]) t := by
  have e : ∀ a b c : ℝ, ![!₂[a, b, c]] = a • (Pi.single 0 (ee 0) : Cf 1) + b • (Pi.single 0 (ee 1) : Cf 1) + c • (Pi.single 0 (ee 2) : Cf 1) := fun a b c => by
    --> ha : HasDerivAt a✝ a' t;  hb : HasDerivAt b✝ b' t;  hc : HasDerivAt c✝ c' t;  a b c : ℝ
    --> ⊢ ![!₂[a, b, c]] = a • Pi.single 0 (ee 0) + b • Pi.single 0 (ee 1) + c • Pi.single 0 (ee 2)
    ext i j; fin_cases i; /-> j : Fin 3  ⊢ (![!₂[a, b, c]] ((fun i => i) ⟨0, ⋯⟩)).ofLp j = ((… + c • Pi.single 0 (ee 2)) ((fun i => i) ⟨0, ⋯⟩)).ofLp j -/ fin_cases j <;> simp [ee]
  simp only [e]
  --> ⊢ HasDerivAt (fun t => f (a t • Pi.single 0 (ee 0) + b t • Pi.single 0 (ee 1) + c t • Pi.single 0 (ee 2))) (a' * ((DD 0 0) f) (a t • Pi.single 0 (ee 0) + b t • Pi.single 0 (ee 1) + c t • Pi.single 0 (ee 2)) + b' * ((DD 0 1) f) (a t • Pi.single 0 (ee 0) + b t • Pi.single 0 (ee 1) + c t • Pi.single 0 (ee 2)) + c' * ((DD 0 2) f) (a t • Pi.single 0 (ee 0) + b t • Pi.single 0 (ee 1) + c t • Pi.single 0 (ee 2))) t
  exact (f.curve (((ha.smul_const _).add (hb.smul_const _)).add (hc.smul_const _))).congr_deriv (by simp [DD, Dv_ap])

theorem Grid.Ok.crude {G : Grid} (h : G.Ok) (M : ℕ) (nz : ℕ → ℕ) (ζ : ℕ → ℕ → ℝ → ℝ → ℝ) (cz : ∀ m k, Continuous (ζ m k).uncurry) (z : ℕ → ℕ → Sw 1)
    (hz : ∀ μ k r p t, z μ k ![cyl r p t] = ζ (mu μ) k r t * eY μ p)
    (hd : ∀ m ≤ M, ∀ F, 0 ≤ G.form m F + Real.pi / 2 * ∑ k ∈ range (nz m), G.S (fun i j => G.mean (ζ m k) i j * F i j) ^ 2) (hr : ∀ F, 0 ≤ G.form (M + 1) F)
    (hc : ∀ ξ : ℕ → ℕ → ℝ, ‖∑ μ ∈ range (2 * M + 1), ∑ k ∈ range (nz (mu μ)), ξ μ k • z μ k‖ ^ 2 ≤ ∑ μ ∈ range (2 * M + 1),
      (Real.pi * G.S (fun i j => (∑ k ∈ range (nz (mu μ)), ξ μ k * G.mean (ζ (mu μ) k) i j) ^ 2) + G.μ * ∑ k ∈ range (nz (mu μ)), ξ μ k ^ 2))
    {W : Space → ℝ} (cW : Continuous W) (Wi : ∀ j < G.nz, ∀ i < G.nr, ∀ r p t, G.gr i ≤ r → G.gz j ≤ t → t ≤ G.gz (j + 1) → G.P i j ≤ W (cyl r p t))
    (Wo : ∀ x : Space, G.gr G.nr ^ 2 ≤ x 0 ^ 2 + x 1 ^ 2 ∨ x 2 ≤ G.gz 0 ∨ G.gz G.nz ≤ x 2 → G.μ ≤ W x) (f : Sw 1) {a} (I : HI volume (fun x => W x * f ![x] ^ 2) a) :
    0 ≤ 2 * (G.τ + G.θ) * kin 0 f + a + ∑ μ ∈ range (2 * M + 1), ∑ k ∈ range (nz (mu μ)), ⟪z μ k, f⟫ ^ 2 := by
  obtain ⟨-, t0, h0, m0, gr0, -, -⟩ := id h
  --> t0 : 0 < G.τ;  h0 : 0 < G.θ;  m0 : 0 < G.μ;  gr0 : ∀ i < G.nr, 0 ≤ G.gr i ∧ G.gr i < G.gr (i + 1)
  have cf := f.sm1.cont; have c0 := (DD 0 0 f).sm1.cont; have c1 := (DD 0 1 f).sm1.cont; have c2 := (DD 0 2 f).sm1.cont
  --> cf : Continuous fun x => f ![x];  c0 : Continuous fun x => ((DD 0 0) f) ![x]
  --> c1 : Continuous fun x => ((DD 0 1) f) ![x];  c2 : Continuous fun x => ((DD 0 2) f) ![x]
  obtain ⟨F, eF⟩ : ∃ F : ℝ → ℝ → ℝ → ℝ, ∀ r t p, F r t p = f ![cyl r p t] := ⟨_, fun _ _ _ => rfl⟩
  obtain ⟨A, eA⟩ : ∃ F : ℝ → ℝ → ℝ → ℝ, ∀ r t p, F r t p = Real.cos p * DD 0 0 f ![cyl r p t] + Real.sin p * DD 0 1 f ![cyl r p t] := ⟨_, fun _ _ _ => rfl⟩
  obtain ⟨B, eB⟩ : ∃ F : ℝ → ℝ → ℝ → ℝ, ∀ r t p, F r t p = DD 0 2 f ![cyl r p t] := ⟨_, fun _ _ _ => rfl⟩
  obtain ⟨C, eC⟩ : ∃ F : ℝ → ℝ → ℝ → ℝ, ∀ r t p, F r t p = Real.cos p * DD 0 1 f ![cyl r p t] - Real.sin p * DD 0 0 f ![cyl r p t] := ⟨_, fun _ _ _ => rfl⟩
  have cF : Continuous fun q : ℝ × ℝ × ℝ => F q.1 q.2.1 q.2.2 := by simp only [eF]; /-> ⊢ Continuous fun q => f ![cyl q.1 q.2.2 q.2.1] -/ fun_prop
  have cA : Continuous fun q : ℝ × ℝ × ℝ => A q.1 q.2.1 q.2.2 := by simp only [eA]; /-> ⊢ Continuous fun q => Real.cos q.2.2 * ((DD 0 0) f) ![cyl q.1 q.2.2 q.2.1] + Real.sin q.2.2 * ((DD 0 1) f) ![cyl q.1 q.2.2 q.2.1] -/ fun_prop
  have cB : Continuous fun q : ℝ × ℝ × ℝ => B q.1 q.2.1 q.2.2 := by simp only [eB]; /-> ⊢ Continuous fun q => ((DD 0 2) f) ![cyl q.1 q.2.2 q.2.1] -/ fun_prop
  have cC : Continuous fun q : ℝ × ℝ × ℝ => C q.1 q.2.1 q.2.2 := by simp only [eC]; /-> ⊢ Continuous fun q => Real.cos q.2.2 * ((DD 0 1) f) ![cyl q.1 q.2.2 q.2.1] - Real.sin q.2.2 * ((DD 0 0) f) ![cyl q.1 q.2.2 q.2.1] -/ fun_prop
  have dA : ∀ r t p, HasDerivAt (fun r => F r t p) (A r t p) r := fun r t p => by
    --> r t p : ℝ  ⊢ HasDerivAt (fun r => F r t p) (A r t p) r
    simp only [eF, eA]; /-> ⊢ HasDerivAt (fun r => f ![cyl r p t]) (Real.cos p * ((DD 0 0) f) ![cyl r p t] + Real.sin p * ((DD 0 1) f) ![cyl r p t]) r -/ exact (f.curve3 (hasDerivAt_mul_const _) (hasDerivAt_mul_const _) (hasDerivAt_const _ t)).congr_deriv (by simp [cyl])
  have dB : ∀ r t p, HasDerivAt (fun t => F r t p) (B r t p) t := fun r t p => by
    --> r t p : ℝ  ⊢ HasDerivAt (fun t => F r t p) (B r t p) t
    simp only [eF, eB]; /-> ⊢ HasDerivAt (fun t => f ![cyl r p t]) (((DD 0 2) f) ![cyl r p t]) t -/ exact (f.curve3 (hasDerivAt_const _ _) (hasDerivAt_const _ _) (hasDerivAt_id t)).congr_deriv (by simp [cyl])
  have dC : ∀ r t p, HasDerivAt (fun p => F r t p) (r * C r t p) p := fun r t p => by
    --> r t p : ℝ  ⊢ HasDerivAt (fun p => F r t p) (r * C r t p) p
    simp only [eF, eC]; /-> ⊢ HasDerivAt (fun p => f ![cyl r p t]) (r * (Real.cos p * ((DD 0 1) f) ![cyl r p t] - Real.sin p * ((DD 0 0) f) ![cyl r p t])) p -/ exact (f.curve3 ((Real.hasDerivAt_cos p).const_mul r) ((Real.hasDerivAt_sin p).const_mul r) (hasDerivAt_const _ t)).congr_deriv (by simp [cyl]; /-> ⊢ -(r * Real.sin p * ((DD 0 0) f) ![!₂[r * Real.cos p, r * Real.sin p, t]]) + r * Real.cos p * ((DD 0 1) f) ![!₂[r * Real.cos p, r * Real.sin p, t]] = r * (Real.cos p * ((DD 0 1) f) ![!₂[r * Real.cos p, r * Real.sin p, t]] - Real.sin p * ((DD 0 0) f) ![!₂[r * Real.cos p, r * Real.sin p, t]]) -/ ring)
  have Cm : ∀ μ, C1 (fun r t => fco μ (F r t)) (fun r t => fco μ (A r t)) fun r t => fco μ (B r t) := fun μ =>
    ⟨by unfold fco; fun_prop, by unfold fco; fun_prop, by unfold fco; /-> μ : ℕ  ⊢ Continuous (Function.uncurry fun r t => Ci.av fun p => eY μ p * B r t p) -/ fun_prop,
      fun r t => av_der Ci (f := fun r p => eY μ p * F r t p) (d := fun r p => eY μ p * A r t p) (by fun_prop) (by fun_prop) (fun r p => (dA r t p).const_mul _) r,
      fun r t => av_der Ci (f := fun t p => eY μ p * F r t p) (d := fun t p => eY μ p * B r t p) (by fun_prop) (by fun_prop) (fun t p => (dB r t p).const_mul _) t⟩
  have Cr : ∀ p, C1 (fun r t => rest (2 * M + 1) (F r t) p) (fun r t => rest (2 * M + 1) (A r t) p) fun r t => rest (2 * M + 1) (B r t) p := fun p =>
    ⟨by unfold rest fco; fun_prop, by unfold rest fco; fun_prop, by unfold rest fco; /-> p : ℝ  ⊢ Continuous (Function.uncurry fun r t => B r t p - ∑ μ ∈ range (2 * M + 1), (Ci.av fun p => eY μ p * B r t p) * eY μ p) -/ fun_prop,
      fun r t => (dA r t p).sub (HasDerivAt.fun_sum fun μ _ => ((Cm μ).da r t).mul_const _), fun r t => (dB r t p).sub (HasDerivAt.fun_sum fun μ _ => ((Cm μ).db r t).mul_const _)⟩
  obtain ⟨ξ, eξ⟩ : ∃ ξ : ℕ → ℕ → ℝ, ∀ μ k, ξ μ k = Real.pi / 2 * G.S fun i j => G.mean (ζ (mu μ) k) i j * G.mean (fun r t => fco μ (F r t)) i j := ⟨_, fun _ _ => rfl⟩
  let Z : ℕ → ℝ → ℝ → ℝ := fun μ r t => ∑ k ∈ range (nz (mu μ)), ξ μ k * ζ (mu μ) k r t
  have cZ : ∀ μ, Continuous (Z μ).uncurry := fun μ => continuous_finsetSum _ fun k _ => continuous_const.mul (cz _ k)
  have mZ : ∀ μ i j, G.mean (Z μ) i j = ∑ k ∈ range (nz (mu μ)), ξ μ k * G.mean (ζ (mu μ) k) i j := fun μ i j => by
    --> μ i j : ℕ  ⊢ G.mean (Z μ) i j = ∑ k ∈ range (nz (mu μ)), ξ μ k * G.mean (ζ (mu μ) k) i j
    simp only [Grid.mean, av2, Z, ← Iv.av_mul]
    --> ⊢ ((G.J j).av fun t => (G.I i).av fun s => ∑ k ∈ range (nz (mu μ)), ξ μ k * ζ (mu μ) k s t) = ∑ k ∈ range (nz (mu μ)), (G.J j).av fun t => (G.I i).av fun t_1 => ξ μ k * ζ (mu μ) k t_1 t
    rw [← Iv.av_sum _ _ fun k => by have := cz (mu μ) k; fun_prop]; congr 1; ext t
    --> t : ℝ
    --> ⊢ ((G.I i).av …) = ∑ i_1 ∈ range (nz (mu μ)), (G.I i).av fun t_1 => ξ μ i_1 * ζ (mu μ) i_1 t_1 t
    exact Iv.av_sum _ _ fun k => by have := cz (mu μ) k; /-> k : ℕ;  this : Continuous (Function.uncurry (ζ (mu μ) k))  ⊢ Continuous fun s => ξ μ k * ζ (mu μ) k s t -/ fun_prop
  have cov := hc ξ
  --> cov : ‖∑ μ ∈ range (2 * M + 1), ∑ k ∈ range (nz (mu μ)), ξ μ k • z μ k‖ ^ 2 ≤ ∑ μ ∈ range (2 * M + 1), ((Real.pi * G.S fun i j => (∑ k ∈ range (nz (mu μ)), ξ μ k * G.mean (ζ (mu μ) k) i j) ^ 2) + G.μ * ∑ k ∈ range (nz (mu μ)), ξ μ k ^ 2)
  obtain ⟨u, eu⟩ : ∃ u, u = ∑ μ ∈ range (2 * M + 1), ∑ k ∈ range (nz (mu μ)), ξ μ k • z μ k := ⟨_, rfl⟩
  have uZ : ∀ r p t, u ![cyl r p t] = ∑ μ ∈ range (2 * M + 1), Z μ r t * eY μ p := fun r p t => by simp only [eu, sum_ap, smul_ap, hz, Z, sum_mul, mul_assoc]
  have cu := u.sm1.cont
  --> cu : Continuous fun x => u ![x]
  rw [← eu] at cov
  --> cov : ‖u‖ ^ 2 ≤ …
  clear_value Z
  have box := h.box (g := fun x => (G.τ + G.θ) * (DD 0 0 f ![x] ^ 2 + DD 0 1 f ![x] ^ 2 + DD 0 2 f ![x] ^ 2) + W x * f ![x] ^ 2 + (2 * (u ![x] * f ![x]) + G.μ⁻¹ * u ![x] ^ 2))
    (a := 2 * (G.τ + G.θ) * kin 0 f + a + (2 * ⟪u, f⟫ + G.μ⁻¹ * ‖u‖ ^ 2)) (by fun_prop) (by
      --> ⊢ HI volume (fun x => (G.τ + G.θ) * (((DD 0 0) f) ![x] ^ 2 + ((DD 0 1) f) ![x] ^ 2 + ((DD 0 2) f) ![x] ^ 2) + W x * f ![x] ^ 2 + (2 * (u ![x] * f ![x]) + G.μ⁻¹ * u ![x] ^ 2)) (2 * (G.τ + G.θ) * kin 0 f + a + (2 * ⟪u, f⟫ + G.μ⁻¹ * ‖u‖ ^ 2))
      have s : ∀ f : Sw 1, HI volume (fun x => f ![x] ^ 2) (‖f‖ ^ 2) := fun f => (hi_ip1 f f).congr (fun _ => (sq _).symm) (nsq f).symm
      exact ((((((s _).add (s _)).add (s _)).mul _).add I).add (((hi_ip1 u f).mul 2).add ((s u).mul _))).congr (fun _ => rfl) (by rw [kin, Fin.sum_univ_three]; /-> ⊢ (G.τ + G.θ) * (‖(DD 0 0) f‖ ^ 2 + ‖(DD 0 1) f‖ ^ 2 + ‖(DD 0 2) f‖ ^ 2) + a + (2 * ⟪u, f⟫ + G.μ⁻¹ * ‖u‖ ^ 2) = 2 * (G.τ + G.θ) * (1 / 2 * (‖(DD 0 0) f‖ ^ 2 + ‖(DD 0 1) f‖ ^ 2 + ‖(DD 0 2) f‖ ^ 2)) + a + (2 * ⟪u, f⟫ + G.μ⁻¹ * ‖u‖ ^ 2) -/ ring))
    fun x hx => by
      --> x : Space
      --> hx : G.gr G.nr ^ 2 ≤ x.ofLp 0 ^ 2 + x.ofLp 1 ^ 2 ∨ x.ofLp 2 ≤ G.gz 0 ∨ G.gz G.nz ≤ x.ofLp 2
      --> ⊢ 0 ≤ (G.τ + G.θ) * (((DD 0 0) f) ![x] ^ 2 + ((DD 0 1) f) ![x] ^ 2 + ((DD 0 2) f) ![x] ^ 2) + W x * f ![x] ^ 2 + (2 * (u ![x] * f ![x]) + G.μ⁻¹ * u ![x] ^ 2)
      have : 0 ≤ (G.τ + G.θ) * (DD 0 0 f ![x] ^ 2 + DD 0 1 f ![x] ^ 2 + DD 0 2 f ![x] ^ 2) + (W x - G.μ) * f ![x] ^ 2 + (G.μ * f ![x] + u ![x]) ^ 2 / G.μ := by
        have := sub_nonneg.2 (Wo x hx); /-> this : 0 ≤ W x - G.μ -/ positivity
      exact this.trans (le_of_eq (by field_simp; /-> ⊢ G.μ * (… + (W x - G.μ) * f ![x] ^ 2) + (G.μ * f ![x] + u ![x]) ^ 2 = G.μ * ((G.τ + G.θ) * (((DD 0 0) f) ![x] ^ 2 + ((DD 0 1) f) ![x] ^ 2 + ((DD 0 2) f) ![x] ^ 2) + W x * f ![x] ^ 2) + u ![x] * (G.μ * f ![x] * 2 + u ![x]) -/ ring))
  --> box : Real.pi * G.S (G.mean fun r z => Ci.av fun p => (G.τ + G.θ) * (((DD 0 0) f) ![cyl r p z] ^ 2 + ((DD 0 1) f) ![cyl r p z] ^ 2 + ((DD 0 2) f) ![cyl r p z] ^ 2) + W (cyl r p z) * f ![cyl r p z] ^ 2 + (2 * (u ![cyl r p z] * f ![cyl r p z]) + G.μ⁻¹ * u ![cyl r p z] ^ 2)) ≤ 2 * (G.τ + G.θ) * kin 0 f + a + (2 * ⟪u, f⟫ + G.μ⁻¹ * ‖u‖ ^ 2)
  let Jm : ℕ → ℕ → ℕ → ℝ → ℝ → ℝ := fun μ i j r t => (G.τ + G.θ) * (fco μ (A r t) ^ 2 + fco μ (B r t) ^ 2) + G.Pm (mu μ) i j * fco μ (F r t) ^ 2 +
    (2 * Z μ r t * fco μ (F r t) + Z μ r t ^ 2 / G.μ)
  let Jr : ℕ → ℕ → ℝ → ℝ → ℝ → ℝ := fun i j r t p => (G.τ + G.θ) * (rest (2 * M + 1) (A r t) p ^ 2 + rest (2 * M + 1) (B r t) p ^ 2) + G.Pm (M + 1) i j * rest (2 * M + 1) (F r t) p ^ 2
  have cJm : ∀ μ i j, Continuous (Jm μ i j).uncurry := fun μ i j => by have := cZ μ; simp only [Jm, fco]; /-> μ i j : ℕ;  this : Continuous (Function.uncurry (Z μ))  ⊢ Continuous (Function.uncurry fun r t => (G.τ + G.θ) * ((Ci.av fun p => eY μ p * A r t p) ^ 2 + (Ci.av fun p => eY μ p * B r t p) ^ 2) + G.Pm (mu μ) i j * (Ci.av fun p => eY μ p * F r t p) ^ 2 + ((2 * Z μ r t * Ci.av fun p => eY μ p * F r t p) + Z μ r t ^ 2 / G.μ)) -/ fun_prop
  have cJr : ∀ i j, Continuous fun q : ℝ × ℝ × ℝ => Jr i j q.1 q.2.1 q.2.2 := fun i j => by simp only [Jr, rest, fco]; /-> i j : ℕ  ⊢ Continuous fun q => (G.τ + G.θ) * ((A q.1 q.2.1 q.2.2 - ∑ μ ∈ range (2 * M + 1), (Ci.av fun p => eY μ p * A q.1 q.2.1 p) * eY μ q.2.2) ^ 2 + (B q.1 q.2.1 q.2.2 - ∑ μ ∈ range (2 * M + 1), (Ci.av fun p => eY μ p * B q.1 q.2.1 p) * eY μ q.2.2) ^ 2) + G.Pm (M + 1) i j * (F q.1 q.2.1 q.2.2 - ∑ μ ∈ range (2 * M + 1), (Ci.av fun p => eY μ p * F q.1 q.2.1 p) * eY μ q.2.2) ^ 2 -/ fun_prop
  have s1 : G.S (fun i j => ∑ μ ∈ range (2 * M + 1), av2 (G.I i) (G.J j) (Jm μ i j) + Ci.av fun p => av2 (G.I i) (G.J j) fun r t => Jr i j r t p) ≤
      G.S (G.mean fun r t => Ci.av fun p => (G.τ + G.θ) * (DD 0 0 f ![cyl r p t] ^ 2 + DD 0 1 f ![cyl r p t] ^ 2 + DD 0 2 f ![cyl r p t] ^ 2) + W (cyl r p t) * f ![cyl r p t] ^ 2 +
        (2 * (u ![cyl r p t] * f ![cyl r p t]) + G.μ⁻¹ * u ![cyl r p t] ^ 2)) := h.mono fun j hj i hi => by
    --> j : ℕ;  hj : j < G.nz;  i : ℕ;  hi : i < G.nr
    --> ⊢ (∑ μ ∈ range (2 * M + 1), av2 (G.I i) (G.J j) (Jm μ i j) + Ci.av fun p => av2 (G.I i) (G.J j) fun r t => Jr i j r t p) ≤ G.mean (fun r t => Ci.av fun p => (G.τ + G.θ) * (((DD 0 0) f) ![cyl r p t] ^ 2 + ((DD 0 1) f) ![cyl r p t] ^ 2 + ((DD 0 2) f) ![cyl r p t] ^ 2) + W (cyl r p t) * f ![cyl r p t] ^ 2 + (2 * (u ![cyl r p t] * f ![cyl r p t]) + G.μ⁻¹ * u ![cyl r p t] ^ 2)) i j
    have := cJr i j
    --> this : Continuous fun q => Jr i j q.1 q.2.1 q.2.2
    have e : ∑ μ ∈ range (2 * M + 1), av2 (G.I i) (G.J j) (Jm μ i j) + Ci.av (fun p => av2 (G.I i) (G.J j) fun r t => Jr i j r t p) =
        av2 (G.I i) (G.J j) fun r t => ∑ μ ∈ range (2 * M + 1), Jm μ i j r t + Ci.av fun p => Jr i j r t p := by
      have cs : Continuous fun q : ℝ × ℝ => ∑ μ ∈ range (2 * M + 1), Jm μ i j q.1 q.2 := continuous_finsetSum _ fun μ _ => cJm μ i j
      clear_value Jm Jr
      simp only [av2]
      --> ⊢ ((∑ μ ∈ range (2 * M + 1), (G.J j).av fun t => (G.I i).av fun s => Jm μ i j s t) + Ci.av fun p => (G.J j).av fun t => (G.I i).av fun s => Jr i j s t p) = (G.J j).av fun t => (G.I i).av fun s => ∑ μ ∈ range (2 * M + 1), Jm μ i j s t + Ci.av fun p => Jr i j s t p
      rw [ci.swap (h.J j hj) fun p t => (G.I i).av fun r => Jr i j r t p, ← Iv.av_sum _ _ fun k => by have := cJm k i j; fun_prop, ← Iv.av_add _ (by fun_prop) (by fun_prop)]; congr 1; ext t
      --> t : ℝ
      --> ⊢ ((∑ i_1 ∈ range (2 * M + 1), (G.I i).av fun s => Jm i_1 i j s t) + Ci.av fun s => (G.I i).av fun r => Jr i j r t s) = …
      rw [ci.swap (h.I i hi) fun p r => Jr i j r t p, ← Iv.av_sum _ _ fun k => by have := cJm k i j; fun_prop, ← Iv.av_add _ (by fun_prop) (by fun_prop)]
    rw [e]
    --> ⊢ (av2 (G.I i) (G.J j) fun r t => ∑ μ ∈ range (2 * M + 1), Jm μ i j r t + Ci.av fun p => Jr i j r t p) ≤ …
    refine (h.J j hj).mono (fun t t1 t2 => (h.I i hi).mono (fun r r1 r2 => ?_) (by clear_value Jm Jr; fun_prop)) (by clear_value Jm Jr; /-> ⊢ Continuous fun t => (G.I i).av fun s => (fun r t => …) s t -/ fun_prop)
    --> t : ℝ;  t1 : (G.J j).a ≤ t;  t2 : t ≤ (G.J j).b;  r : ℝ;  r1 : (G.I i).a ≤ r;  r2 : r ≤ (G.I i).b
    --> ⊢ (fun r t => …) r t ≤ … r t
    refine le_trans ?_ (ci.mono (f := fun p => (G.τ + G.θ) * (A r t p ^ 2 + B r t p ^ 2 + C r t p ^ 2) + G.P i j * F r t p ^ 2 +
      (2 * ((∑ μ ∈ range (2 * M + 1), Z μ r t * eY μ p) * F r t p) + G.μ⁻¹ * (∑ μ ∈ range (2 * M + 1), Z μ r t * eY μ p) ^ 2)) fun p _ _ => by
        --> p : ℝ;  x✝¹ : Ci.a ≤ p;  x✝ : p ≤ Ci.b
        --> ⊢ (G.τ + G.θ) * (A r t p ^ 2 + B r t p ^ 2 + C r t p ^ 2) + G.P i j * F r t p ^ 2 + (2 * ((∑ μ ∈ range (2 * M + 1), Z μ r t * eY μ p) * F r t p) + G.μ⁻¹ * (∑ μ ∈ range (2 * M + 1), Z μ r t * eY μ p) ^ 2) ≤ …
        rw [eA, eB, eC, eF, uZ]
        --> ⊢ (G.τ + G.θ) * ((Real.cos p * ((DD 0 0) f) ![cyl r p t] + Real.sin p * ((DD 0 1) f) ![cyl r p t]) ^ 2 + ((DD 0 2) f) ![cyl r p t] ^ 2 + (Real.cos p * ((DD 0 1) f) ![cyl r p t] - Real.sin p * ((DD 0 0) f) ![cyl r p t]) ^ 2) + G.P i j * f ![cyl r p t] ^ 2 + (2 * (… * f ![cyl r p t]) + …) ≤ … + (2 * ((∑ μ ∈ range (2 * M + 1), Z μ r t * eY μ p) * f ![cyl r p t]) + G.μ⁻¹ * (∑ μ ∈ range (2 * M + 1), Z μ r t * eY μ p) ^ 2)
        linear_combination mul_le_mul_of_nonneg_right (Wi j hj i hi r p t r1 t1 t2) (sq_nonneg (f ![cyl r p t])) +
          (G.τ + G.θ) * (DD 0 0 f ![cyl r p t] ^ 2 + DD 0 1 f ![cyl r p t] ^ 2) * Real.cos_sq_add_sin_sq p)
    --> ⊢ … ≤ Ci.av fun p => (G.τ + G.θ) * (A r t p ^ 2 + B r t p ^ 2 + C r t p ^ 2) + G.P i j * F r t p ^ 2 + (2 * ((∑ μ ∈ range (2 * M + 1), Z μ r t * eY μ p) * F r t p) + G.μ⁻¹ * (∑ μ ∈ range (2 * M + 1), Z μ r t * eY μ p) ^ 2)
    simp (disch := fun_prop) only [Iv.av_add, Iv.av_mul, av_modes2, av_modes]
    --> ⊢ (… + Ci.av fun p => Jr i j r t p) ≤ ((G.τ + G.θ) * (((Ci.av fun t_1 => A r t t_1 ^ 2) + Ci.av fun t_1 => B r t t_1 ^ 2) + Ci.av fun t_1 => C r t t_1 ^ 2) + G.P i j * Ci.av fun t_1 => F r t t_1 ^ 2) + (2 * ∑ μ ∈ range (2 * M + 1), Z μ r t * fco μ (F r t) + G.μ⁻¹ * ∑ μ ∈ range (2 * M + 1), Z μ r t ^ 2)
    have wi := wirtinger M (dC r t) (by fun_prop) (by simp [eF, cyl])
    --> wi : (∑ μ ∈ range (2 * M + 1), ↑(mu μ) ^ 2 * (fco μ fun p => F r t p) ^ 2 + (↑M + 1) ^ 2 * Ci.av fun p => rest (2 * M + 1) (fun p => F r t p) p ^ 2) ≤ Ci.av fun p => (r * C r t p) ^ 2
    simp only [mul_pow, Iv.av_mul] at wi
    --> wi : … ≤ r ^ 2 * Ci.av fun t_1 => C r t t_1 ^ 2
    have r0 : 0 ≤ r := (gr0 i hi).1.trans r1
    have g0 : 0 < G.gr (i + 1) := (gr0 i hi).1.trans_lt (gr0 i hi).2
    have wj := (div_le_iff₀' (by positivity)).2 (wi.trans (mul_le_mul_of_nonneg_right (pow_le_pow_left₀ r0 (show r ≤ G.gr (i + 1) from r2) 2) ((sq_nonneg _).trans (ci.jensen (C r t)))))
    --> wj : (∑ μ ∈ range (2 * M + 1), ↑(mu μ) ^ 2 * (fco μ fun p => F r t p) ^ 2 + (↑M + 1) ^ 2 * Ci.av fun p => rest (2 * M + 1) (fun p => F r t p) p ^ 2) / G.gr (i + 1) ^ 2 ≤ Ci.av fun t_1 => C r t t_1 ^ 2
    refine sub_nonneg.1 ((mul_nonneg (add_pos t0 h0).le (sub_nonneg.2 wj)).trans (le_of_eq ?_))
    --> ⊢ (G.τ + G.θ) * ((Ci.av fun t_1 => C r t t_1 ^ 2) - (∑ μ ∈ range (2 * M + 1), ↑(mu μ) ^ 2 * (fco μ fun p => F r t p) ^ 2 + (↑M + 1) ^ 2 * Ci.av fun p => rest (2 * M + 1) (fun p => F r t p) p ^ 2) / G.gr (i + 1) ^ 2) = … - (∑ μ ∈ range (2 * M + 1), Jm μ i j r t + Ci.av fun p => Jr i j r t p)
    rw [pyth (2 * M + 1) (f := A r t) (by fun_prop), pyth (2 * M + 1) (f := B r t) (by fun_prop), pyth (2 * M + 1) (f := F r t) (by fun_prop)]
    --> ⊢ … = (G.τ + G.θ) * ((∑ μ ∈ range (2 * M + 1), fco μ (A r t) ^ 2 + Ci.av fun p => rest (2 * M + 1) (A r t) p ^ 2) + (∑ μ ∈ range (2 * M + 1), fco μ (B r t) ^ 2 + Ci.av fun p => rest (2 * M + 1) (B r t) p ^ 2) + Ci.av fun t_1 => C r t t_1 ^ 2) + G.P i j * (∑ μ ∈ range (2 * M + 1), fco μ (F r t) ^ 2 + Ci.av fun p => rest (2 * M + 1) (F r t) p ^ 2) + … - …
    have : ∀ μ, Jm μ i j r t = (G.τ + G.θ) * (fco μ (A r t) ^ 2 + fco μ (B r t) ^ 2) + G.P i j * fco μ (F r t) ^ 2 + (G.τ + G.θ) / G.gr (i + 1) ^ 2 * (mu μ ^ 2 * fco μ (F r t) ^ 2) +
      (2 * (Z μ r t * fco μ (F r t)) + G.μ⁻¹ * Z μ r t ^ 2) := fun μ => by simp only [Jm, Grid.Pm]; /-> μ : ℕ  ⊢ (G.τ + G.θ) * (fco μ (A r t) ^ 2 + fco μ (B r t) ^ 2) + (G.P i j + (G.τ + G.θ) * (↑(mu μ) / G.gr (i + 1)) ^ 2) * fco μ (F r t) ^ 2 + (2 * Z μ r t * fco μ (F r t) + Z μ r t ^ 2 / G.μ) = (G.τ + G.θ) * (fco μ (A r t) ^ 2 + fco μ (B r t) ^ 2) + G.P i j * fco μ (F r t) ^ 2 + (G.τ + G.θ) / G.gr (i + 1) ^ 2 * (↑(mu μ) ^ 2 * fco μ (F r t) ^ 2) + (2 * (Z μ r t * fco μ (F r t)) + G.μ⁻¹ * Z μ r t ^ 2) -/ ring
    simp (disch := unfold rest; fun_prop) only [this, Jr, Iv.av_add, Iv.av_mul, sum_add_distrib, ← mul_sum, Grid.Pm]; push_cast; ring
  have s2 : 0 ≤ G.S fun i j => Ci.av fun p => av2 (G.I i) (G.J j) fun r t => Jr i j r t p := by
    have : ∀ p, 0 ≤ G.S fun i j => av2 (G.I i) (G.J j) fun r t => Jr i j r t p := fun p => by
      --> p : ℝ  ⊢ 0 ≤ G.S fun i j => av2 (G.I i) (G.J j) fun r t => Jr i j r t p
      have := h.low (M + 1) (Cr p) (ζ := fun _ _ => 0) continuous_const
      simp only [show ∀ i j, G.mean (fun _ _ => 0) i j = 0 by simp [Grid.mean, av2, Iv.av]] at this
      --> this : (G.form (M + 1) (G.mean fun r t => rest (2 * M + 1) (F r t) p) + G.S fun i j => 2 * 0 * G.mean (fun r t => rest (2 * M + 1) (F r t) p) i j + 0 ^ 2 / G.μ) ≤ G.S fun i j => av2 (G.I i) (G.J j) fun s t => (G.τ + G.θ) * (rest (2 * M + 1) (A s t) p ^ 2 + rest (2 * M + 1) (B s t) p ^ 2) + G.Pm (M + 1) i j * rest (2 * M + 1) (F s t) p ^ 2 + (2 * 0 * rest (2 * M + 1) (F s t) p + 0 ^ 2 / G.μ)
      exact (hr _).trans (by simpa [Grid.S] using this)
    clear_value Jr
    have := ci.mono (f := fun _ => 0) (fun p _ _ => this p) (by fun_prop) (by unfold Grid.S av2; /-> ⊢ Continuous fun p => ∑ j ∈ range G.nz, ∑ i ∈ range G.nr, (G.J j).vol * (G.I i).vol * (fun i j => (G.J j).av fun t => (G.I i).av fun s => (fun r t => Jr i j r t p) s t) i j -/ fun_prop)
    --> this : (Ci.av fun x => 0) ≤ Ci.av fun p => G.S fun i j => av2 (G.I i) (G.J j) fun r t => Jr i j r t p
    rw [ci.const] at this
    --> this : 0 ≤ Ci.av fun p => G.S fun i j => av2 (G.I i) (G.J j) fun r t => Jr i j r t p
    refine this.trans (le_of_eq ?_)
    --> ⊢ (Ci.av fun p => G.S fun i j => …) = G.S fun i j => Ci.av fun p => av2 (G.I i) (G.J j) fun r t => Jr i j r t p
    simp only [Grid.S, av2]
    --> ⊢ (Ci.av fun p => ∑ j ∈ range G.nz, ∑ i ∈ range G.nr, (G.J j).vol * (G.I i).vol * (G.J j).av fun t => (G.I i).av fun s => Jr i j s t p) = ∑ j ∈ range G.nz, ∑ i ∈ range G.nr, (G.J j).vol * (G.I i).vol * Ci.av fun p => (G.J j).av fun t => (G.I i).av fun s => Jr i j s t p
    rw [Ci.av_sum _ fun _ => by fun_prop]; refine sum_congr rfl fun j _ => ?_
    --> j : ℕ;  x✝ : j ∈ range G.nz  ⊢ (Ci.av fun p => …) = …
    rw [Ci.av_sum _ fun _ => by fun_prop]; /-> ⊢ (∑ i ∈ range G.nr, Ci.av fun p => …) = … -/ simp only [Ci.av_mul]
  rw [Grid.S_add, Grid.S_sum] at s1
  --> s1 : ((∑ k ∈ range (2 * M + 1), G.S fun i j => av2 (G.I i) (G.J j) (Jm k i j)) + G.S fun i j => …) ≤ …
  have s3 : ∀ μ ∈ range (2 * M + 1), 2 * ∑ k ∈ range (nz (mu μ)), ξ μ k ^ 2 + G.μ⁻¹ * (Real.pi * G.S fun i j => G.mean (Z μ) i j ^ 2) ≤ Real.pi * G.S fun i j => av2 (G.I i) (G.J j) (Jm μ i j) := fun μ hμ => by
    --> μ : ℕ;  hμ : μ ∈ range (2 * M + 1)
    --> ⊢ 2 * ∑ k ∈ range (nz (mu μ)), ξ μ k ^ 2 + G.μ⁻¹ * (Real.pi * G.S fun i j => G.mean (Z μ) i j ^ 2) ≤ Real.pi * G.S fun i j => av2 (G.I i) (G.J j) (Jm μ i j)
    refine le_trans ?_ (mul_le_mul_of_nonneg_left (h.low (mu μ) (Cm μ) (cZ μ)) Real.pi_pos.le)
    --> ⊢ … ≤ Real.pi * (G.form (mu μ) (G.mean fun r t => fco μ (F r t)) + G.S fun i j => 2 * G.mean (Z μ) i j * G.mean (fun r t => fco μ (F r t)) i j + G.mean (Z μ) i j ^ 2 / G.μ)
    have d := mul_nonneg Real.pi_pos.le (hd (mu μ) (by have := mem_range.1 hμ; unfold mu; omega) (G.mean fun r t => fco μ (F r t)))
    --> d : 0 ≤ Real.pi * (G.form (mu μ) (G.mean fun r t => fco μ (F r t)) + Real.pi / 2 * ∑ k ∈ range (nz (mu μ)), (G.S fun i j => G.mean (ζ (mu μ) k) i j * G.mean (fun r t => fco μ (F r t)) i j) ^ 2)
    have : ∀ F : ℕ → ℕ → ℝ, G.S (fun i j => 2 * G.mean (Z μ) i j * F i j) = 2 * ∑ k ∈ range (nz (mu μ)), ξ μ k * G.S fun i j => G.mean (ζ (mu μ) k) i j * F i j := fun F => by
      --> eF : ∀ (r t p : ℝ), F✝ r t p = f ![cyl r p t];  cF : Continuous fun q => F✝ q.1 q.2.1 q.2.2
      --> dA : ∀ (r t p : ℝ), HasDerivAt (fun r => F✝ r t p) (A r t p) r
      --> dB : ∀ (r t p : ℝ), HasDerivAt (fun t => F✝ r t p) (B r t p) t
      --> dC : ∀ (r t p : ℝ), HasDerivAt (fun p => F✝ r t p) (r * C r t p) p
      --> Cm : ∀ (μ : ℕ), C1 (fun r t => fco μ (F✝ r t)) (fun r t => fco μ (A r t)) fun r t => fco μ (B r t)
      --> Cr : ∀ (p : ℝ), C1 (fun r t => rest (2 * M + 1) (F✝ r t) p) … …
      --> eξ : ∀ (μ k : ℕ), ξ μ k = Real.pi / 2 * G.S fun i j => G.mean (ζ (mu μ) k) i j * G.mean (fun r t => fco μ (F✝ r t)) i j
      --> d : 0 ≤ Real.pi * (G.form (mu μ) (G.mean fun r t => fco μ (F✝ r t)) + Real.pi / 2 * ∑ k ∈ range (nz (mu μ)), (G.S fun i j => G.mean (ζ (mu μ) k) i j * G.mean (fun r t => fco μ (F✝ r t)) i j) ^ 2)
      --> F : ℕ → ℕ → ℝ
      --> ⊢ (G.S fun i j => 2 * G.mean (Z μ) i j * F i j) = 2 * ∑ k ∈ range (nz (mu μ)), ξ μ k * G.S fun i j => G.mean (ζ (mu μ) k) i j * F i j
      simp only [mZ, mul_assoc, sum_mul, Grid.S_mul, Grid.S_sum]
    rw [Grid.S_add, this]
    --> ⊢ … ≤ Real.pi * (… + ((2 * ∑ k ∈ range (nz (mu μ)), ξ μ k * G.S fun i j => G.mean (ζ (mu μ) k) i j * …) + G.S fun i j => G.mean (Z μ) i j ^ 2 / G.μ))
    simp only [div_eq_inv_mul _ G.μ, Grid.S_mul G.μ⁻¹, eξ, mul_pow, mul_assoc (Real.pi / 2), ← sq, ← mul_sum]; /-> ⊢ 2 * ((Real.pi / 2) ^ 2 * ∑ i ∈ range (nz (mu μ)), (G.S fun i_1 j => G.mean (ζ (mu μ) i) i_1 j * G.mean (fun r t => fco μ (F r t)) i_1 j) ^ 2) + … ≤ Real.pi * (… + (2 * (Real.pi / 2 * ∑ i ∈ range (nz (mu μ)), (G.S fun i_1 j => G.mean (ζ (mu μ) i) i_1 j * G.mean (fun r t => fco μ (F r t)) i_1 j) ^ 2) + G.μ⁻¹ * G.S fun i j => G.mean (Z μ) i j ^ 2)) -/ linarith
  have s4 := sum_le_sum s3
  --> s4 : ∑ i ∈ range (2 * M + 1), (2 * ∑ k ∈ range (nz (mu i)), ξ i k ^ 2 + G.μ⁻¹ * (Real.pi * G.S fun i_1 j => G.mean (Z i) i_1 j ^ 2)) ≤ ∑ i ∈ range (2 * M + 1), Real.pi * G.S fun i_1 j => av2 (G.I i_1) (G.J j) (Jm i i_1 j)
  have s5 : 2 * ⟪u, f⟫ ≤ ∑ μ ∈ range (2 * M + 1), ∑ k ∈ range (nz (mu μ)), (ξ μ k ^ 2 + ⟪z μ k, f⟫ ^ 2) := by
    simp only [eu, sum_inner, mul_sum, real_inner_smul_left]; gcongr with μ _ k; /-> μ : ℕ;  a✝¹ : μ ∈ range (2 * M + 1);  k : ℕ;  a✝ : k ∈ range (nz (mu μ))  ⊢ 2 * (ξ μ k * ⟪z μ k, f⟫) ≤ ξ μ k ^ 2 + ⟪z μ k, f⟫ ^ 2 -/ linarith [sq_nonneg (ξ μ k - ⟪z μ k, f⟫)]
  simp only [sum_add_distrib, ← mul_sum, mZ] at s4 s5 cov
  --> s4 : 2 * ∑ i ∈ range (2 * M + 1), ∑ k ∈ range (nz (mu i)), ξ i k ^ 2 + G.μ⁻¹ * (Real.pi * ∑ i ∈ range (2 * M + 1), G.S fun i_1 j => (∑ k ∈ range (nz (mu i)), ξ i k * G.mean (ζ (mu i) k) i_1 j) ^ 2) ≤ Real.pi * ∑ i ∈ range (2 * M + 1), …
  --> s5 : 2 * ⟪u, f⟫ ≤ ∑ x ∈ range (2 * M + 1), ∑ x_1 ∈ range (nz (mu x)), ξ x x_1 ^ 2 + ∑ x ∈ range (2 * M + 1), ∑ x_1 ∈ range (nz (mu x)), ⟪z x x_1, f⟫ ^ 2
  --> cov : ‖u‖ ^ 2 ≤ (Real.pi * ∑ i ∈ range (2 * M + 1), G.S fun i_1 j => (∑ k ∈ range (nz (mu i)), ξ i k * G.mean (ζ (mu i) k) i_1 j) ^ 2) + G.μ * ∑ i ∈ range (2 * M + 1), ∑ k ∈ range (nz (mu i)), ξ i k ^ 2
  have s6 := mul_le_mul_of_nonneg_left cov (inv_pos.2 m0).le
  --> s6 : G.μ⁻¹ * ‖u‖ ^ 2 ≤ G.μ⁻¹ * ((Real.pi * ∑ i ∈ range (2 * M + 1), G.S fun i_1 j => (∑ k ∈ range (nz (mu i)), ξ i k * G.mean (ζ (mu i) k) i_1 j) ^ 2) + G.μ * ∑ i ∈ range (2 * M + 1), ∑ k ∈ range (nz (mu i)), ξ i k ^ 2)
  rw [mul_add, inv_mul_cancel_left₀ m0.ne'] at s6
  --> s6 : G.μ⁻¹ * ‖u‖ ^ 2 ≤ G.μ⁻¹ * … + …
  linarith only [s4, s5, s6, box, mul_le_mul_of_nonneg_left s1 Real.pi_pos.le, mul_nonneg Real.pi_pos.le s2]
end U
end

noncomputable section
open MeasureTheory Finset
namespace U
variable {n : ℕ}

/-! Operators on one particle, and projections on orbitals. -/
def Rk (j : Fin (n + 1)) (p q : Sw 1) : Sw (n + 1) →ₗ[ℝ] Sw (n + 1) := tens (sj j) p ∘ₗ cons (sj j) q
lemma Rk_ap (j : Fin (n + 1)) (p q f v) : Rk j p q f v = p ![v j] * ∫ x, q ![x] * f (Function.update v j x) := by
  simp only [Rk, LinearMap.comp_apply, tens_ap, cons_ap, ip1, slc_ap, sj_jn]; /-> ⊢ p (lft (sj j) v) * … = p ![v j] * ∫ (x : Space), q ![x] * f (Function.update v j x) -/ rw [ap1 p, lft, sj_l]
lemma Rk_ip (j : Fin (n + 1)) (p q f g) : ⟪Rk j p q f, g⟫ = ⟪cons (sj j) q f, cons (sj j) p g⟫ := tens_adj _ _ _ _
lemma Rk_adj (j : Fin (n + 1)) (p q f g) : ⟪Rk j p q f, g⟫ = ⟪f, Rk j q p g⟫ := by rw [real_inner_comm _ f, Rk_ip, Rk_ip, real_inner_comm]
lemma Rk_Rk (j : Fin (n + 1)) (p q p' q' f) : Rk j p q (Rk j p' q' f) = ⟪q, p'⟫ • Rk j p q' f := by simp [Rk, cons_tens]
lemma Rk_pm (σ : Equiv.Perm (Fin (n + 1))) (j p q f) : Rk (σ j) p q (pm σ f) = pm σ (Rk j p q f) := by
  ext v; simp only [Rk_ap, pm_ap, Function.update_comp_eq_of_injective _ σ.injective]; /-> v : Cf (n + 1)  ⊢ p ![v (σ j)] * ∫ (x : Space), q ![x] * f (Function.update (v ∘ ⇑σ) j x) = p ![(v ∘ ⇑σ) j] * ∫ (x : Space), q ![x] * f (Function.update (v ∘ ⇑σ) j x) -/ rfl
lemma Rk_slc {a b} (s : Split (a + 1) b (n + 1)) (w j p q f) : Rk j p q (slc s w f) = slc s w (Rk (s (.inl j)) p q f) := by
  ext v; simp only [Rk_ap, slc_ap, jn_l]; congr 2; ext x; congr 2; /-> v : Cf (a + 1);  x : Space  ⊢ jn s (Function.update v j x) w = Function.update (jn s v w) (s (Sum.inl j)) x -/ apply sext s <;> simp [Function.update_apply]
lemma Rk_tensl {a b} (s : Split (a + 1) b (n + 1)) (j p q f g) : Rk (s (.inl j)) p q (tens s f g) = tens s (Rk j p q f) g :=
  slc_ext s fun w => by rw [← Rk_slc, slc_tens, slc_tens, map_smul]
lemma Rk_tensr {a b} (s : Split a (b + 1) (n + 1)) (j p q f g) : Rk (s (.inr j)) p q (tens s f g) = tens s f (Rk j p q g) := by
  rw [← tens_fl, ← tens_fl s]; /-> ⊢ (Rk (s (Sum.inr j)) p q) (((tens s.fl) g) f) = ((tens s.fl) ((Rk j p q) g)) f -/ exact Rk_tensl s.fl j p q g f
lemma Rk_cons {a b} (s : Split a (b + 1) (n + 1)) (j p q f X) : Rk j p q (cons s f X) = cons s f (Rk (s (.inr j)) p q X) :=
  ext_inner_left ℝ fun g => by rw [← Rk_adj, ← tens_adj, ← tens_adj, ← Rk_adj, Rk_tensr]
lemma sj_ex {i j : Fin (n + 1)} (h : i ≠ j) : ∃ k, i = sj j (.inr k) := by
  obtain ⟨k | k, rfl⟩ := (sj j).surjective i; /-> k : Fin 1;  h : (sj j) (Sum.inl k) ≠ j  ⊢ ∃ k_1, (sj j) (Sum.inl k) = (sj j) (Sum.inr k_1) -/ exacts [absurd (sj_l _ _) h, ⟨k, rfl⟩]
lemma Rk_0 (p q) (X : Sw (n + 1)) : Rk 0 p q X = ten p (con q X) := by simp [Rk, sj, ten, con]
lemma Rk_1 (p q f : Sw 1) : Rk 0 p q f = ⟪q, f⟫ • p := ex1 fun _ => by simp [Rk_0, con_ap, ip1, mul_comm]
/-- `A` does not act on particle `j`. -/
def Off (j : Fin (n + 1)) (A : Sw (n + 1) →ₗ[ℝ] Sw (n + 1)) : Prop := ∀ p f, Rk j p p (A f) = A (Rk j p p f)
lemma off_Rk {i j : Fin (n + 2)} (h : i ≠ j) (p q) : Off j (Rk i p q) := fun r f => by
  --> ⊢ (Rk j r r) ((Rk i p q) f) = (Rk i p q) ((Rk j r r) f)
  obtain ⟨k, rfl⟩ := sj_ex h
  --> k : Fin (n + 1);  h : (sj j) (Sum.inr k) ≠ j
  --> ⊢ (Rk j r r) ((Rk ((sj j) (Sum.inr k)) p q) f) = (Rk ((sj j) (Sum.inr k)) p q) ((Rk j r r) f)
  show tens _ _ (cons _ _ _) = Rk _ _ _ (tens _ _ _); /-> ⊢ ((tens (sj j)) r) (((cons (sj j)) r) ((Rk ((sj j) (Sum.inr k)) p q) f)) = (Rk ((sj j) (Sum.inr k)) p q) (((tens (sj j)) r) (((cons (sj j)) r) f)) -/ rw [Rk_tensr, Rk_cons]
lemma off_TT {i j : Fin (n + 1)} (h : i ≠ j) : Off j (TT i) := fun r f => by
  --> ⊢ (Rk j r r) ((TT i) f) = (TT i) ((Rk j r r) f)
  obtain ⟨k, rfl⟩ := sj_ex h
  --> k : Fin n;  h : (sj j) (Sum.inr k) ≠ j
  --> ⊢ (Rk j r r) ((TT ((sj j) (Sum.inr k))) f) = (TT ((sj j) (Sum.inr k))) ((Rk j r r) f)
  simp only [Rk, LinearMap.comp_apply, TT_def, tens_DDr, cons_DD, map_smul, map_sum]
lemma off_mAt {i j : Fin (n + 1)} (h : i ≠ j) (g) : Off j (mAt i g) := fun r f => by
  --> ⊢ (Rk j r r) (((mAt i) g) f) = ((mAt i) g) ((Rk j r r) f)
  ext v; /-> v : Cf (n + 1)  ⊢ ((Rk j r r) (((mAt i) g) f)) v = (((mAt i) g) ((Rk j r r) f)) v -/ simp only [Rk_ap, mAt_ap, Function.update_of_ne h, mul_left_comm _ (g _), integral_const_mul]
lemma off_mV {i k j : Fin (n + 1)} (h : i ≠ j) (h' : k ≠ j) (g) : Off j (mV i k g) := fun r f => by
  --> ⊢ (Rk j r r) (((mV i k) g) f) = ((mV i k) g) ((Rk j r r) f)
  ext v; /-> v : Cf (n + 1)  ⊢ ((Rk j r r) (((mV i k) g) f)) v = (((mV i k) g) ((Rk j r r) f)) v -/ simp only [Rk_ap, mV_ap, Function.update_of_ne h, Function.update_of_ne h', mul_left_comm _ (g _), integral_const_mul]

def ON (o : ℕ → Sw 1) (N : ℕ) : Prop := ∀ k < N, ∀ l < N, ⟪o k, o l⟫ = if k = l then 1 else 0
def Pr (o : ℕ → Sw 1) (N : ℕ) (j : Fin (n + 1)) (s : ℕ) : Sw (n + 1) →ₗ[ℝ] Sw (n + 1) :=
  if s < N then Rk j (o s) (o s) else LinearMap.id - ∑ k ∈ range N, Rk j (o k) (o k)
variable {o : ℕ → Sw 1} {N : ℕ}
lemma ON.mono (h : ON o N) {M} (l : M ≤ N) : ON o M := fun k _ l _ => h k (by omega) l (by omega)
lemma ON.norm (h : ON o N) (k) (hk : k < N := by decide) : ‖o k‖ = 1 := by
  rw [← sq_eq_sq₀ (norm_nonneg _) zero_le_one, nsq, h k hk k hk]; /-> ⊢ (if k = k then 1 else 0) = 1 ^ 2 -/ simp
lemma Pr_lt {s} (h : s < N) (j : Fin (n + 1)) : Pr o N j s = Rk j (o s) (o s) := if_pos h
lemma Pr_N (j : Fin (n + 1)) (f) : Pr o N j N f = f - ∑ k ∈ range N, Rk j (o k) (o k) f := by simp [Pr]
lemma Pr_nat {m} {j : Fin (n + 1)} {j' : Fin (m + 1)} (A : Sw (n + 1) →ₗ[ℝ] Sw (m + 1)) (h : ∀ p f, Rk j' p p (A f) = A (Rk j p p f)) (s f) :
    Pr o N j' s (A f) = A (Pr o N j s f) := by unfold Pr; /-> ⊢ (if s < N then Rk j' (o s) (o s) else LinearMap.id - ∑ k ∈ range N, Rk j' (o k) (o k)) (A f) = A ((if s < N then Rk j (o s) (o s) else LinearMap.id - ∑ k ∈ range N, Rk j (o k) (o k)) f) -/ split_ifs <;> simp [h]
lemma Pr_adj (j : Fin (n + 1)) (s f g) : ⟪Pr o N j s f, g⟫ = ⟪f, Pr o N j s g⟫ := by
  unfold Pr; /-> ⊢ ⟪(if s < N then Rk j (o s) (o s) else LinearMap.id - ∑ k ∈ range N, Rk j (o k) (o k)) f, g⟫ = ⟪f, (if s < N then Rk j (o s) (o s) else LinearMap.id - ∑ k ∈ range N, Rk j (o k) (o k)) g⟫ -/ split_ifs <;> simp [Rk_adj, inner_sub_left, inner_sub_right, sum_inner, inner_sum]
lemma off_Pr {i j : Fin (n + 2)} (h : i ≠ j) (s) : Off j (Pr o N i s) := fun p f => (Pr_nat _ (off_Rk h.symm p p) s f).symm
lemma Pr_comm {i j : Fin (n + 2)} (h : i ≠ j) {M} (s t f) : Pr o N i s (Pr o M j t f) = Pr o M j t (Pr o N i s f) := Pr_nat _ (off_Pr h.symm t) s f
lemma Pr_pm (σ : Equiv.Perm (Fin (n + 1))) (j s f) : Pr o N (σ j) s (pm σ f) = pm σ (Pr o N j s f) := Pr_nat _ (fun _ _ => Rk_pm _ _ _ _ _) s f
lemma Pr_sum (o N) (j : Fin (n + 1)) (f) : ∑ s ∈ range (N + 1), Pr o N j s f = f := by
  rw [sum_range_succ, Pr_N, sum_congr rfl fun s hs => by rw [Pr_lt (mem_range.1 hs)]]; /-> ⊢ ∑ s ∈ range N, (Rk j (o s) (o s)) f + (f - ∑ k ∈ range N, (Rk j (o k) (o k)) f) = f -/ abel
lemma Pr_Pr (h : ON o N) (j : Fin (n + 1)) {s t} (hs : s ≤ N) (ht : t ≤ N) (f) : Pr o N j s (Pr o N j t f) = if s = t then Pr o N j t f else 0 := by
  have a : ∀ s ∈ range N, ∀ t ∈ range N, Rk j (o s) (o s) (Rk j (o t) (o t) f) = if s = t then Rk j (o t) (o t) f else 0 := fun s hs t ht => by
    --> hs✝ : s✝ ≤ N;  ht✝ : t✝ ≤ N;  hs : s ∈ range N;  ht : t ∈ range N
    --> ⊢ (Rk j (o s) (o s)) ((Rk j (o t) (o t)) f) = if s = t then (Rk j (o t) (o t)) f else 0
    rw [Rk_Rk, h s (mem_range.1 hs) t (mem_range.1 ht)]; /-> ⊢ (if s = t then 1 else 0) • (Rk j (o s) (o t)) f = if s = t then (Rk j (o t) (o t)) f else 0 -/ split_ifs with e <;> simp [e]
  have b : ∀ s ∈ range N, Rk j (o s) (o s) (Pr o N j t f) = if s = t then Pr o N j t f else 0 := fun s hs => by
    --> hs✝ : s✝ ≤ N;  hs : s ∈ range N
    --> ⊢ (Rk j (o s) (o s)) ((Pr o N j t) f) = if s = t then (Pr o N j t) f else 0
    rcases ht.lt_or_eq with l | rfl
    --> l : t < N
    · rw [Pr_lt l]; /-> ⊢ (Rk j (o s) (o s)) ((Rk j (o t) (o t)) f) = if s = t then (Rk j (o t) (o t)) f else 0 -/ exact a s hs t (mem_range.2 l)
    --> h : ON o t;  hs✝ : s✝ ≤ t;  ht : t ≤ t
    --> a : ∀ s ∈ range t, ∀ t_1 ∈ range t, (Rk j (o s) (o s)) ((Rk j (o t_1) (o t_1)) f) = if s = t_1 then (Rk j (o t_1) (o t_1)) f else 0
    --> hs : s ∈ range t  ⊢ (Rk j (o s) (o s)) ((Pr o t j t) f) = if s = t then (Pr o t j t) f else 0
    · rw [Pr_N, map_sub, map_sum, sum_congr rfl (a s hs), sum_ite_eq, if_pos hs, if_neg (mem_range.1 hs).ne, sub_self]
  rcases hs.lt_or_eq with l | rfl
  --> l : s < N
  · rw [Pr_lt l]; /-> ⊢ (Rk j (o s) (o s)) ((Pr o N j t) f) = if s = t then (Pr o N j t) f else 0 -/ exact b s (mem_range.2 l)
  --> h : ON o s;  hs : s ≤ s;  ht : t ≤ s
  --> a : ∀ s_1 ∈ range s, ∀ t ∈ range s, (Rk j (o s_1) (o s_1)) ((Rk j (o t) (o t)) f) = if s_1 = t then (Rk j (o t) (o t)) f else 0
  --> b : ∀ s_1 ∈ range s, (Rk j (o s_1) (o s_1)) ((Pr o s j t) f) = if s_1 = t then (Pr o s j t) f else 0
  --> ⊢ (Pr o s j s) ((Pr o s j t) f) = if s = t then (Pr o s j t) f else 0
  · rw [Pr_N, sum_congr rfl b, sum_ite_eq']; simp only [mem_range]; /-> ⊢ ((Pr o s j t) f - if t < s then (Pr o s j t) f else 0) = if s = t then (Pr o s j t) f else 0 -/ split_ifs <;> first | omega | simp
/-- A quadratic form that does not involve particle `j`. -/
def Loc (j : Fin (n + 1)) (B : Sw (n + 1) → ℝ) : Prop := ∃ A, Off j A ∧ ∀ f, B f = ⟪A f, f⟫
lemma Off.loc {j : Fin (n + 1)} {A} (h : Off j A) : Loc j fun f => ⟪A f, f⟫ := ⟨A, h, fun _ => rfl⟩
lemma loc_nsq (j : Fin (n + 1)) : Loc j fun f => ‖f‖ ^ 2 := ⟨LinearMap.id, fun _ _ => rfl, nsq⟩
lemma loc_kin {i j : Fin (n + 1)} (h : i ≠ j) : Loc j (kin i) := ⟨_, off_TT h, kin_eq i⟩
lemma Loc.pr {i j : Fin (n + 2)} {B} (h : Loc j B) (ne : i ≠ j) (o N s) : Loc j fun f => B (Pr o N i s f) := by
  obtain ⟨A, a, e⟩ := h
  --> A : Sw (n + 1 + 1) →ₗ[ℝ] Sw (n + 1 + 1);  a : Off j A;  e : ∀ (f : Sw (n + 1 + 1)), B f = ⟪A f, f⟫
  exact ⟨Pr o N i s ∘ₗ A ∘ₗ Pr o N i s, fun p f => by simp [off_Pr ne s p, a p], fun f => by simp [e, Pr_adj]⟩
lemma Off.ip {j : Fin (n + 1)} {A} (a : Off j A) (h : ON o N) {s} (hs : s ∈ range (N + 1)) (f) : ⟪A (Pr o N j s f), Pr o N j s f⟫ = ⟪A f, Pr o N j s f⟫ := by
  have := mem_range_succ_iff.1 hs
  --> this : s ≤ N
  rw [← Pr_nat A a, Pr_adj, Pr_Pr h j this this, if_pos rfl]
lemma Loc.sum {j : Fin (n + 1)} {B} (l : Loc j B) (h : ON o N) (f) : B f = ∑ s ∈ range (N + 1), B (Pr o N j s f) := by
  obtain ⟨A, a, e⟩ := l
  --> A : Sw (n + 1) →ₗ[ℝ] Sw (n + 1);  a : Off j A;  e : ∀ (f : Sw (n + 1)), B f = ⟪A f, f⟫
  simp only [e]; /-> ⊢ ⟪A f, f⟫ = ∑ x ∈ range (N + 1), ⟪A ((Pr o N j x) f), (Pr o N j x) f⟫ -/ rw [sum_congr rfl fun s hs => a.ip h hs f, ← inner_sum, Pr_sum]
lemma Loc.coarse {j : Fin (n + 1)} {B} (l : Loc j B) (h : ON o N) (h2 : 2 ≤ N) (c : ℕ → ℝ) (f) :
    ∑ s ∈ range (N + 1), c (min s 2) * B (Pr o N j s f) = ∑ s ∈ range 3, c s * B (Pr o 2 j s f) := by
  have a := l.sum h f; have b := l.sum (h.mono h2) f
  --> a : B f = ∑ s ∈ range (N + 1), B ((Pr o N j s) f);  b : B f = ∑ s ∈ range (2 + 1), B ((Pr o 2 j s) f)
  obtain ⟨M, rfl⟩ := Nat.exists_eq_add_of_le h2
  --> M : ℕ;  h : ON o (2 + M);  h2 : 2 ≤ 2 + M
  --> a : B f = ∑ s ∈ range (2 + M + 1), B ((Pr o (2 + M) j s) f)
  --> ⊢ ∑ s ∈ range (2 + M + 1), c (min s 2) * B ((Pr o (2 + M) j s) f) = ∑ s ∈ range 3, c s * B ((Pr o 2 j s) f)
  rw [add_assoc, sum_range_add] at a ⊢
  --> a : B f = ∑ x ∈ range 2, B ((Pr o (2 + M) j x) f) + ∑ x ∈ range (M + 1), B ((Pr o (2 + M) j (2 + x)) f)
  --> ⊢ ∑ x ∈ range 2, c (min x 2) * B ((Pr o (2 + M) j x) f) + ∑ x ∈ range (M + 1), c (min (2 + x) 2) * B ((Pr o (2 + M) j (2 + x)) f) = …
  simp only [show ∀ x, min (2 + x) 2 = 2 by omega, ← mul_sum]
  --> ⊢ … + c 2 * ∑ i ∈ range (M + 1), B ((Pr o (2 + M) j (2 + i)) f) = …
  generalize ∑ x ∈ range (M + 1), B (Pr o (2 + M) j (2 + x) f) = T at *
  --> T : ℝ;  a : B f = ∑ x ∈ range 2, B ((Pr o (2 + M) j x) f) + T
  --> ⊢ ∑ x ∈ range 2, c (min x 2) * B ((Pr o (2 + M) j x) f) + c 2 * T = ∑ s ∈ range 3, c s * B ((Pr o 2 j s) f)
  simp [sum_range_succ, Pr_lt (show 0 < 2 + M by omega), Pr_lt (show 1 < 2 + M by omega), Pr_lt two_pos, Pr_lt one_lt_two] at a b ⊢
  --> a : B f = B ((Rk j (o 0) (o 0)) f) + B ((Rk j (o 1) (o 1)) f) + T
  --> b : B f = B ((Rk j (o 0) (o 0)) f) + B ((Rk j (o 1) (o 1)) f) + B ((Pr o 2 j 2) f)
  --> ⊢ T = B ((Pr o 2 j 2) f) ∨ c 2 = 0
  left; /-> ⊢ T = B ((Pr o 2 j 2) f) -/ linarith

def q01 : Sw 4 →ₗ[ℝ] Sw 4 := pm (Equiv.swap 0 1)
def q12 : Sw 4 →ₗ[ℝ] Sw 4 := pm (Equiv.swap 1 2)
def q23 : Sw 4 →ₗ[ℝ] Sw 4 := pm (Equiv.swap 2 3)
def fl : Sw 4 →ₗ[ℝ] Sw 4 := pm (Equiv.swap 0 2 * Equiv.swap 1 3)
@[simp] lemma q01_ap (f x y z w) : q01 f ![x, y, z, w] = f ![y, x, z, w] := ap4 f _
@[simp] lemma q12_ap (f x y z w) : q12 f ![x, y, z, w] = f ![x, z, y, w] := ap4 f _
@[simp] lemma q23_ap (f x y z w) : q23 f ![x, y, z, w] = f ![x, y, w, z] := ap4 f _
@[simp] lemma fl_ap (f x y z w) : fl f ![x, y, z, w] = f ![z, w, x, y] := ap4 f _
lemma q01_adj (f g) : ⟪q01 f, g⟫ = ⟪f, q01 g⟫ := pm_adj _ f g
lemma q12_adj (f g) : ⟪q12 f, g⟫ = ⟪f, q12 g⟫ := pm_adj _ f g
lemma q23_adj (f g) : ⟪q23 f, g⟫ = ⟪f, q23 g⟫ := pm_adj _ f g
lemma fl_adj (f g) : ⟪fl f, g⟫ = ⟪f, fl g⟫ := by rw [fl, pm_adj]; congr 3; /-> ⊢ (Equiv.swap 0 2 * Equiv.swap 1 3)⁻¹ = Equiv.swap 0 2 * Equiv.swap 1 3 -/ decide
/-- Antisymmetric in each spin, and of sign `σ` under the exchange of spins. -/
structure Sy (σ : ℝ) (e : Sw 4) : Prop where
  a : q01 e = -e
  b : q23 e = -e
  c : fl e = σ • e
def sS : Split 2 2 4 := ⟨Sum.elim ![0, 1] ![2, 3], ![.inl 0, .inl 1, .inr 0, .inr 1], by decide, by decide⟩
def sO : Split 2 2 4 := ⟨Sum.elim ![0, 2] ![1, 3], ![.inl 0, .inr 0, .inl 1, .inr 1], by decide, by decide⟩
def s31 : Split 3 1 4 := ⟨Sum.elim ![0, 1, 2] ![3], ![.inl 0, .inl 1, .inl 2, .inr 0], by decide, by decide⟩
def tS := tens sS
def tO := tens sO
def t31 := tens s31
@[simp] lemma tS_ap (A B x y z w) : tS A B ![x, y, z, w] = A ![x, y] * B ![z, w] := by rw [tS, tens_ap, ap2 A, ap2 B]; /-> ⊢ A ![lft sS ![x, y, z, w] 0, lft sS ![x, y, z, w] 1] * B ![rgt sS ![x, y, z, w] 0, rgt sS ![x, y, z, w] 1] = A ![x, y] * B ![z, w] -/ rfl
@[simp] lemma tO_ap (A B x y z w) : tO A B ![x, y, z, w] = A ![x, z] * B ![y, w] := by rw [tO, tens_ap, ap2 A, ap2 B]; /-> ⊢ A ![lft sO ![x, y, z, w] 0, lft sO ![x, y, z, w] 1] * B ![rgt sO ![x, y, z, w] 0, rgt sO ![x, y, z, w] 1] = A ![x, z] * B ![y, w] -/ rfl
@[simp] lemma t31_ap (A B x y z w) : t31 A B ![x, y, z, w] = A ![x, y, z] * B ![w] := by rw [t31, tens_ap, ap3 A, ap1 B]; /-> ⊢ A ![lft s31 ![x, y, z, w] 0, lft s31 ![x, y, z, w] 1, lft s31 ![x, y, z, w] 2] * B ![rgt s31 ![x, y, z, w] 0] = A ![x, y, z] * B ![w] -/ rfl
lemma Pr_tensl {a b} (S : Split (a + 1) b (n + 1)) (j s f g) : Pr o N (S (.inl j)) s (tens S f g) = tens S (Pr o N j s f) g :=
  Pr_nat ((tens S).flip g) (fun _ _ => Rk_tensl _ _ _ _ _ _) s f
lemma Pr_tensr {a b} (S : Split a (b + 1) (n + 1)) (j s f g) : Pr o N (S (.inr j)) s (tens S f g) = tens S f (Pr o N j s g) :=
  Pr_nat (tens S f) (fun _ _ => Rk_tensr _ _ _ _ _ _) s g

variable (o) in
def P3 (N b c d : ℕ) : Sw 4 →ₗ[ℝ] Sw 4 := Pr o N 1 b ∘ₗ Pr o N 2 c ∘ₗ Pr o N 3 d
variable (o) in
/-- The component with a given pattern: 0 and 1 are the two orbitals, and 2 is their complement. -/
def cp (a b c d : ℕ) : Sw 4 →ₗ[ℝ] Sw 4 := Pr o 2 0 a ∘ₗ P3 o 2 b c d
lemma Pr_pm' (σ : Equiv.Perm (Fin (n + 1))) (i j) (h : σ j = i := by decide) (s f) : Pr o N i s (pm σ f) = pm σ (Pr o N j s f) := h ▸ Pr_pm σ j s f
lemma P4_q01 (a b c d e) : Pr o N 0 a (P3 o N b c d (q01 e)) = q01 (Pr o N 0 b (P3 o N a c d e)) := by
  simp only [P3, LinearMap.comp_apply, q01]; /-> ⊢ (Pr o N 0 a) ((Pr o N 1 b) ((Pr o N 2 c) ((Pr o N 3 d) ((pm (Equiv.swap 0 1)) e)))) = (pm (Equiv.swap 0 1)) ((Pr o N 0 b) ((Pr o N 1 a) ((Pr o N 2 c) ((Pr o N 3 d) e)))) -/ rw [Pr_pm' _ 3 3, Pr_pm' _ 2 2, Pr_pm' _ 1 0, Pr_pm' _ 0 1, Pr_comm (i := 1) (by decide)]
lemma P4_q12 (a b c d e) : Pr o N 0 a (P3 o N b c d (q12 e)) = q12 (Pr o N 0 a (P3 o N c b d e)) := by
  simp only [P3, LinearMap.comp_apply, q12]; /-> ⊢ (Pr o N 0 a) ((Pr o N 1 b) ((Pr o N 2 c) ((Pr o N 3 d) ((pm (Equiv.swap 1 2)) e)))) = (pm (Equiv.swap 1 2)) ((Pr o N 0 a) ((Pr o N 1 c) ((Pr o N 2 b) ((Pr o N 3 d) e)))) -/ rw [Pr_pm' _ 3 3, Pr_pm' _ 2 1, Pr_pm' _ 1 2, Pr_pm' _ 0 0, Pr_comm (i := 2) (by decide)]
lemma P3_q23 (b c d e) : P3 o N b c d (q23 e) = q23 (P3 o N b d c e) := …  -- left out, as it's much like another proof
lemma P4_q23 (a b c d e) : Pr o N 0 a (P3 o N b c d (q23 e)) = q23 (Pr o N 0 a (P3 o N b d c e)) := by
  rw [P3_q23, q23, Pr_pm' _ 0 0]
lemma fl_eq (e) : fl e = q12 (q01 (q23 (q12 e))) := ex4 fun _ _ _ _ => by simp
lemma P4_fl (a b c d e) : Pr o N 0 a (P3 o N b c d (fl e)) = fl (Pr o N 0 c (P3 o N d a b e)) := by
  rw [fl_eq, fl_eq, P4_q12, P4_q01, P4_q23, P4_q12]
lemma cp_q01 (a b c d e) : cp o a b c d (q01 e) = q01 (cp o b a c d e) := P4_q01 a b c d e
lemma cp_q12 (a b c d e) : cp o a b c d (q12 e) = q12 (cp o a c b d e) := P4_q12 a b c d e
lemma cp_q23 (a b c d e) : cp o a b c d (q23 e) = q23 (cp o a b d c e) := P4_q23 a b c d e
lemma cp_fl (a b c d e) : cp o a b c d (fl e) = fl (cp o c d a b e) := P4_fl a b c d e
lemma cp_adj (a b c d f g) : ⟪cp o a b c d f, g⟫ = ⟪f, cp o a b c d g⟫ := by
  simp only [cp, P3, LinearMap.comp_apply, Pr_adj]
  --> ⊢ ⟪f, (Pr o 2 3 d) ((Pr o 2 2 c) ((Pr o 2 1 b) ((Pr o 2 0 a) g)))⟫ = ⟪f, (Pr o 2 0 a) ((Pr o 2 1 b) ((Pr o 2 2 c) ((Pr o 2 3 d) g)))⟫
  have : ∀ (i j : Fin 4) s t f, j < i → Pr o 2 i s (Pr o 2 j t f) = Pr o 2 j t (Pr o 2 i s f) := fun i j s t f h => Pr_comm h.ne' s t f
  simp (disch := decide) only [this]
variable (o) in
def P2 (a b : ℕ) : Sw 2 →ₗ[ℝ] Sw 2 := Pr o 2 0 a ∘ₗ Pr o 2 1 b
variable (o) in
def Q1 : Sw 1 →ₗ[ℝ] Sw 1 := Pr o 2 0 2
variable (o) in
def Q2 : Sw 2 →ₗ[ℝ] Sw 2 := P2 o 2 2
variable (o) in
def Q3 : Sw 3 →ₗ[ℝ] Sw 3 := Pr o 2 0 2 ∘ₗ Pr o 2 1 2 ∘ₗ Pr o 2 2 2
lemma cp_tS (a b c d A B) : cp o a b c d (tS A B) = tS (P2 o a b A) (P2 o c d B) := by
  simp only [P2, LinearMap.comp_apply, tS, ← Pr_tensl]; simp only [← Pr_tensr]; /-> ⊢ (cp o a b c d) (((tens sS) A) B) = (Pr o 2 (sS (Sum.inl 0)) a) ((Pr o 2 (sS (Sum.inl 1)) b) ((Pr o 2 (sS (Sum.inr 0)) c) ((Pr o 2 (sS (Sum.inr 1)) d) (((tens sS) A) B)))) -/ rfl
lemma tO_eq (A B) : tO A B = q12 (tS A B) := ex4 fun _ _ _ _ => by simp
lemma cp_tO (a b c d A B) : cp o a b c d (tO A B) = tO (P2 o a c A) (P2 o b d B) := by rw [tO_eq, cp_q12, cp_tS, tO_eq]
lemma cp_t31 (d A B) : cp o 2 2 2 d (t31 A B) = t31 (Q3 o A) (Pr o 2 0 d B) := by
  simp only [Q3, LinearMap.comp_apply, t31, ← Pr_tensl]; simp only [← Pr_tensr]; /-> ⊢ (cp o 2 2 2 d) (((tens s31) A) B) = (Pr o 2 (s31 (Sum.inl 0)) 2) ((Pr o 2 (s31 (Sum.inl 1)) 2) ((Pr o 2 (s31 (Sum.inl 2)) 2) ((Pr o 2 (s31 (Sum.inr 0)) d) (((tens s31) A) B)))) -/ rfl
lemma Pr_ten0 (s f) (X : Sw n) : Pr o N 0 s (ten f X) = ten (Pr o N 0 s f) X := Pr_tensl (s0 n) 0 s f X
lemma Pr_tens (j : Fin (n + 1)) (s f X) : Pr o N j.succ s (ten f X) = ten f (Pr o N j s X) := Pr_tensr (s0 _) j s f X
lemma Pr_con (j : Fin (n + 1)) (s f X) : Pr o N j s (con f X) = con f (Pr o N j.succ s X) := Pr_nat (con f) (fun _ _ => Rk_cons (s0 _) _ _ _ _ _) s X
lemma P2_ten (a b f g) : P2 o a b (ten f g) = ten (Pr o 2 0 a f) (Pr o 2 0 b g) := by rw [← Pr_ten0, ← Pr_tens]; /-> ⊢ (P2 o a b) ((ten f) g) = (Pr o 2 0 a) ((Pr o 2 (Fin.succ 0) b) ((ten f) g)) -/ rfl
lemma Q2_ten (f g) : Q2 o (ten f g) = ten (Q1 o f) (Q1 o g) := P2_ten 2 2 f g
lemma Q3_ten (f X) : Q3 o (ten f X) = ten (Q1 o f) (Q2 o X) := by
  rw [Q1, ← Pr_ten0, Q2, P2, LinearMap.comp_apply, ← Pr_tens, ← Pr_tens]; /-> ⊢ (Q3 o) ((ten f) X) = (Pr o 2 0 2) ((Pr o 2 (Fin.succ 0) 2) ((Pr o 2 (Fin.succ 1) 2) ((ten f) X))) -/ rfl
lemma P2_tr (a b X) : P2 o a b (tr X) = tr (P2 o b a X) := by
  simp only [P2, LinearMap.comp_apply, tr]; /-> ⊢ (Pr o 2 0 a) ((Pr o 2 1 b) ((pm (Equiv.swap 0 1)) X)) = (pm (Equiv.swap 0 1)) ((Pr o 2 0 b) ((Pr o 2 1 a) X)) -/ rw [Pr_pm' _ 1 0, Pr_pm' _ 0 1, Pr_comm (i := 1) (by decide)]
lemma Q2_tr (X) : Q2 o (tr X) = tr (Q2 o X) := P2_tr 2 2 X
lemma Q3_p01 (X) : Q3 o (p01 X) = p01 (Q3 o X) := by
  simp only [Q3, LinearMap.comp_apply, p01]; /-> ⊢ (Pr o 2 0 2) ((Pr o 2 1 2) ((Pr o 2 2 2) ((pm (Equiv.swap 0 1)) X))) = (pm (Equiv.swap 0 1)) ((Pr o 2 0 2) ((Pr o 2 1 2) ((Pr o 2 2 2) X))) -/ rw [Pr_pm' _ 2 2, Pr_pm' _ 1 0, Pr_pm' _ 0 1, Pr_comm (i := 1) (by decide)]
lemma Q3_p12 (X) : Q3 o (p12 X) = p12 (Q3 o X) := …  -- left out, as it's much like another proof
lemma Pr_0 (X : Sw (n + 1)) : Pr o 2 0 2 X = X - ∑ k ∈ range 2, ten (o k) (con (o k) X) := by simp only [Pr_N, Rk_0]
lemma Q1_eq (f) : Q1 o f = f - ∑ k ∈ range 2, ⟪o k, f⟫ • o k := by simp only [Q1, Pr_N, Rk_1]
lemma dec01 (X : Sw (n + 2)) : X = Pr o 2 0 2 (Pr o 2 1 2 X) + ∑ k ∈ range 2, (ten (o k) (con (o k) X) +
    pm (Equiv.swap 0 1) (ten (o k) (Pr o 2 0 2 (con (o k) (pm (Equiv.swap 0 1) X))))) := by
  have a : Pr o 2 1 2 X = pm (Equiv.swap 0 1) (Pr o 2 0 2 (pm (Equiv.swap 0 1) X)) := by
    rw [← Pr_pm, pm_pm]; /-> ⊢ (Pr o 2 1 2) X = (Pr o 2 ((Equiv.swap 0 1) 0) 2) ((pm (Equiv.swap 0 1 * Equiv.swap 0 1)) X) -/ simp [pm_one]
  have b : ∀ f (Y : Sw (n + 1)), Pr o 2 0 2 (pm (Equiv.swap 0 1) (ten f Y)) = pm (Equiv.swap 0 1) (ten f (Pr o 2 0 2 Y)) := fun f Y => by
    --> f : Sw 1;  Y : Sw (n + 1)
    --> ⊢ (Pr o 2 0 2) ((pm (Equiv.swap 0 1)) ((ten f) Y)) = (pm (Equiv.swap 0 1)) ((ten f) ((Pr o 2 0 2) Y))
    rw [← Pr_tens, ← Pr_pm]; /-> ⊢ … = (Pr o 2 ((Equiv.swap 0 1) (Fin.succ 0)) 2) ((pm (Equiv.swap 0 1)) ((ten f) Y)) -/ simp
  rw [a, Pr_0 (pm _ X), map_sub, pm_pm, Equiv.swap_mul_self, pm_one, map_sub, Pr_0 X]
  --> ⊢ X = X - ∑ k ∈ range 2, (ten (o k)) ((con (o k)) X) - (Pr o 2 0 2) ((pm (Equiv.swap 0 1)) (∑ k ∈ range 2, (ten (o k)) …)) + ∑ k ∈ range 2, ((ten (o k)) ((con (o k)) X) + (pm (Equiv.swap 0 1)) ((ten (o k)) ((Pr o 2 0 2) ((con (o k)) ((pm (Equiv.swap 0 1)) X)))))
  simp only [map_sum, b, sum_add_distrib]; /-> ⊢ X = … - ∑ x ∈ range 2, (pm (Equiv.swap 0 1)) ((ten (o x)) ((Pr o 2 0 2) ((con (o x)) ((pm (Equiv.swap 0 1)) X)))) + (∑ k ∈ range 2, (ten (o k)) ((con (o k)) X) + ∑ x ∈ range 2, (pm (Equiv.swap 0 1)) ((ten (o x)) ((Pr o 2 0 2) ((con (o x)) ((pm (Equiv.swap 0 1)) X))))) -/ abel
variable (o) in
lemma dec2 (X : Sw 2) : X = Q2 o X + ∑ k ∈ range 2, (ten (o k) (Q1 o (con (o k) X)) + ten (Q1 o (con (o k) (tr X))) (o k) +
    ∑ l ∈ range 2, ⟪ten (o k) (o l), X⟫ • ten (o k) (o l)) := by
  refine (dec01 (o := o) X).trans (congrArg _ (sum_congr rfl fun k _ => ?_))
  --> k : ℕ;  x✝ : k ∈ range 2
  --> ⊢ (ten (o k)) ((con (o k)) X) + (pm (Equiv.swap 0 1)) ((ten (o k)) ((Pr o 2 0 2) ((con (o k)) ((pm (Equiv.swap 0 1)) X)))) = … + …
  change _ + tr (ten _ (Q1 o (con _ (tr X)))) = _
  --> ⊢ (ten (o k)) ((con (o k)) X) + tr ((ten (o k)) ((Q1 o) ((con (o k)) (tr X)))) = …
  rw [Q1_eq (con _ X), tr_ten]; simp only [map_sub, map_sum, map_smul, ten_adj]; /-> ⊢ (ten (o k)) ((con (o k)) X) + … = (ten (o k)) ((con (o k)) X) - ∑ x ∈ range 2, ⟪o x, (con (o k)) X⟫ • (ten (o k)) (o x) + (ten ((Q1 o) ((con (o k)) (tr X)))) (o k) + ∑ x ∈ range 2, ⟪o x, (con (o k)) X⟫ • (ten (o k)) (o x) -/ abel
variable (o) in
lemma dec3 (X : Sw 3) (h : Pr o 2 2 2 X = X) : X = Q3 o X + ∑ k ∈ range 2, (ten (o k) (Q2 o (con (o k) X)) + p01 (ten (o k) (Q2 o (con (o k) (p01 X)))) +
    ∑ l ∈ range 2, ten (o k) (ten (o l) (con (o l) (con (o k) X)))) := by
  have a : ∀ f (X : Sw 3), Pr o 2 2 2 X = X → Q2 o (con f X) = Pr o 2 0 2 (con f X) := fun f X h => by
    --> h✝ : (Pr o 2 2 2) X✝ = X✝;  f : Sw 1  ⊢ (Q2 o) ((con f) X) = (Pr o 2 0 2) ((con f) X)
    rw [Q2, P2, LinearMap.comp_apply, Pr_con]; /-> ⊢ (Pr o 2 0 2) ((con f) ((Pr o 2 (Fin.succ 1) 2) X)) = (Pr o 2 0 2) ((con f) X) -/ congr 2
  refine (dec01 (o := o) X).trans (congrArg₂ _ (by simp [Q3, h]) (sum_congr rfl fun k _ => ?_))
  --> k : ℕ;  x✝ : k ∈ range 2
  --> ⊢ (ten (o k)) ((con (o k)) X) + (pm (Equiv.swap 0 1)) ((ten (o k)) ((Pr o 2 0 2) ((con (o k)) ((pm (Equiv.swap 0 1)) X)))) = … + …
  rw [a _ X h, a _ (p01 X) (by rw [p01, Pr_pm' _ 2 2, h]), Pr_0 (con _ X)]; simp only [map_sub, map_sum, p01]; /-> ⊢ … = (ten (o k)) ((con (o k)) X) - ∑ x ∈ range 2, (ten (o k)) ((ten (o x)) ((con (o x)) ((con (o k)) X))) + (pm (Equiv.swap 0 1)) ((ten (o k)) ((Pr o 2 0 2) ((con (o k)) ((pm (Equiv.swap 0 1)) X)))) + … -/ abel
variable (o) in
def Orth (u : Sw 2) : Prop := Q2 o u = u
lemma Orth.tr {u} (h : Orth o u) : Orth o (tr u) := by rw [Orth, Q2_tr, h]
section on
variable (h : ON o 2)
include h
lemma Pr_o {s k} (hs : s ≤ 2) (hk : k < 2) : Pr o 2 0 s (o k) = if s = k then o k else 0 := by
  have : Pr o 2 0 k (o k) = o k := by rw [Pr_lt hk, Rk_1, h k hk k hk]; /-> ⊢ (if k = k then 1 else 0) • o k = o k -/ simp
  rw [← this, Pr_Pr h _ hs hk.le]
lemma Q1_o {k} (hk : k < 2) : Q1 o (o k) = 0 := by rw [Q1, Pr_o h le_rfl hk, if_neg hk.ne']
lemma Pr_Q2 (j : Fin 2) {s} (hs : s ≤ 2) (X) : Pr o 2 j s (Q2 o X) = if s = 2 then Q2 o X else 0 := by
  fin_cases j
  --> ⊢ (Pr o 2 ((fun i => i) ⟨0, ⋯⟩) s) ((Q2 o) X) = if s = 2 then (Q2 o) X else 0
  · exact Pr_Pr h _ hs le_rfl _
  --> ⊢ (Pr o 2 ((fun i => i) ⟨1, ⋯⟩) s) ((Q2 o) X) = if s = 2 then (Q2 o) X else 0
  · rw [Q2, P2, LinearMap.comp_apply, Pr_comm (i := 0) (j := 1) (by decide)]; /-> ⊢ (Pr o 2 ((fun i => i) ⟨1, ⋯⟩) s) ((Pr o 2 1 2) ((Pr o 2 0 2) X)) = if s = 2 then (Pr o 2 1 2) ((Pr o 2 0 2) X) else 0 -/ exact Pr_Pr h _ hs le_rfl _
lemma orth_Q2 (X) : Orth o (Q2 o X) := by show Pr o 2 0 2 (Pr o 2 1 2 (Q2 o X)) = _; /-> ⊢ (Pr o 2 0 2) ((Pr o 2 1 2) ((Q2 o) X)) = (Q2 o) X -/ simp [Pr_Q2 h]
lemma Orth.pr {u} (k : Orth o u) (j : Fin 2) {s} (hs : s ≤ 2) : Pr o 2 j s u = if s = 2 then u else 0 := by rw [← k, Pr_Q2 h j hs]
lemma Orth.p2 {u} (k : Orth o u) {a b} (ha : a ≤ 2) (hb : b ≤ 2) : P2 o a b u = if a = 2 ∧ b = 2 then u else 0 := by
  by_cases e : b = 2 <;> simp [P2, k.pr h, ha, hb, e]
lemma Orth.q1 {u} (k : Orth o u) (f) : Q1 o (con f u) = con f u := by rw [Q1, Pr_con, k.pr h _ le_rfl, if_pos rfl]
lemma Orth.dec {u} (k : Orth o u) {A} (a : Off 1 A) : A u = Q2 o (A u) + ∑ k ∈ range 2, ten (o k) (con (o k) (A u)) := by
  rw [Q2, P2, LinearMap.comp_apply, Pr_nat A a, k.pr h _ le_rfl, if_pos rfl, Pr_0]; /-> ⊢ A u = A u - ∑ k ∈ range 2, (ten (o k)) ((con (o k)) (A u)) + ∑ k ∈ range 2, (ten (o k)) ((con (o k)) (A u)) -/ abel
lemma Pr_norm (j : Fin (n + 1)) (f) : ‖Pr o 2 j 2 f‖ ≤ ‖f‖ := le_of_sq (norm_nonneg _) <| by
  --> ⊢ ‖(Pr o 2 j 2) f‖ ^ 2 ≤ ‖f‖ * ‖(Pr o 2 j 2) f‖
  rw [nsq, Pr_adj, Pr_Pr h j le_rfl le_rfl, if_pos rfl]; /-> ⊢ ⟪f, (Pr o 2 j 2) f⟫ ≤ ‖f‖ * ‖(Pr o 2 j 2) f‖ -/ exact real_inner_le_norm _ _
lemma Q2_near {u : Sw 2} {a b c d} (ha : Wk 0 1 (con (o 0) u) a) (hb : Wk 0 1 (con (o 1) u) b) (hc : Wk 0 1 (con (o 0) (tr u)) c) (hd : Wk 0 1 (con (o 1) (tr u)) d) :
    Wk 0 1 (Q2 o u - u) √(a ^ 2 + b ^ 2 + c ^ 2 + d ^ 2) := by
  have p : ∀ (j : Fin 2) f, ‖f - Pr o 2 j 2 f‖ ^ 2 = ‖f‖ ^ 2 - ‖Pr o 2 j 2 f‖ ^ 2 := fun j f => by
    --> j : Fin 2;  f : Sw (1 + 1)  ⊢ ‖f - (Pr o 2 j 2) f‖ ^ 2 = ‖f‖ ^ 2 - ‖(Pr o 2 j 2) f‖ ^ 2
    rw [norm_sub_sq_real, nsq (Pr _ _ _ _ _), Pr_adj, Pr_Pr h j le_rfl le_rfl, if_pos rfl]; /-> ⊢ ‖f‖ ^ 2 - 2 * ⟪f, (Pr o 2 j 2) f⟫ + ⟪f, (Pr o 2 j 2) f⟫ = ‖f‖ ^ 2 - ⟪f, (Pr o 2 j 2) f⟫ -/ ring
  have q : ∀ u : Sw 2, ‖u - Pr o 2 0 2 u‖ ^ 2 = ‖con (o 0) u‖ ^ 2 + ‖con (o 1) u‖ ^ 2 := fun u => by
    --> ha : Wk 0 1 ((con (o 0)) u✝) a;  hb : Wk 0 1 ((con (o 1)) u✝) b;  hc : Wk 0 1 ((con (o 0)) (tr u✝)) c
    --> hd : Wk 0 1 ((con (o 1)) (tr u✝)) d
    --> ⊢ ‖u - (Pr o 2 0 2) u‖ ^ 2 = ‖(con (o 0)) u‖ ^ 2 + ‖(con (o 1)) u‖ ^ 2
    rw [p, (loc_nsq 0).sum h u]; /-> ⊢ ∑ s ∈ range (2 + 1), ‖(Pr o 2 0 s) u‖ ^ 2 - ‖(Pr o 2 0 2) u‖ ^ 2 = ‖(con (o 0)) u‖ ^ 2 + ‖(con (o 1)) u‖ ^ 2 -/ simp [sum_range_succ, Pr_lt, Rk_0, ten_norm, h.norm 0, h.norm 1]
  have r : ‖u - Pr o 2 1 2 u‖ = ‖tr u - Pr o 2 0 2 (tr u)‖ := by rw [tr, Pr_pm' _ 0 1, ← map_sub, pm_norm]
  have s : ‖Q2 o u - u‖ ^ 2 = ‖u - Pr o 2 0 2 u‖ ^ 2 + ‖Pr o 2 0 2 (u - Pr o 2 1 2 u)‖ ^ 2 := by
    have := p 0 (u - Q2 o u)
    --> this : ‖u - (Q2 o) u - (Pr o 2 0 2) (u - (Q2 o) u)‖ ^ 2 = ‖u - (Q2 o) u‖ ^ 2 - ‖(Pr o 2 0 2) (u - (Q2 o) u)‖ ^ 2
    rw [map_sub, Pr_Q2 h _ le_rfl, if_pos rfl, sub_sub_sub_cancel_right] at this
    --> this : ‖u - (Pr o 2 0 2) u‖ ^ 2 = ‖u - (Q2 o) u‖ ^ 2 - ‖(Pr o 2 0 2) u - (Q2 o) u‖ ^ 2
    rw [this, norm_sub_rev, map_sub]; /-> ⊢ ‖u - (Q2 o) u‖ ^ 2 = ‖u - (Q2 o) u‖ ^ 2 - ‖(Pr o 2 0 2) u - (Q2 o) u‖ ^ 2 + ‖(Pr o 2 0 2) u - (Pr o 2 0 2) ((Pr o 2 1 2) u)‖ ^ 2 -/ exact (sub_add_cancel _ _).symm
  refine wk0 (Real.le_sqrt_of_sq_le ?_)
  --> ⊢ ‖(Q2 o) u - u‖ ^ 2 ≤ a ^ 2 + b ^ 2 + c ^ 2 + d ^ 2
  have t := pow_le_pow_left₀ (norm_nonneg _) (Pr_norm h 0 (u - Pr o 2 1 2 u)) 2
  --> t : ‖(Pr o 2 0 2) (u - (Pr o 2 1 2) u)‖ ^ 2 ≤ ‖u - (Pr o 2 1 2) u‖ ^ 2
  rw [r, q] at t; rw [s, q]
  --> t : ‖(Pr o 2 0 2) (u - (Pr o 2 1 2) u)‖ ^ 2 ≤ ‖(con (o 0)) (tr u)‖ ^ 2 + ‖(con (o 1)) (tr u)‖ ^ 2
  --> ⊢ ‖(con (o 0)) u‖ ^ 2 + ‖(con (o 1)) u‖ ^ 2 + ‖(Pr o 2 0 2) (u - (Pr o 2 1 2) u)‖ ^ 2 ≤ a ^ 2 + b ^ 2 + c ^ 2 + d ^ 2
  have z := fun {f : Sw 1} {a} (k : Wk 0 1 f a) => pow_le_pow_left₀ (norm_nonneg _) k.norm 2
  --> z : ∀ {f : Sw 1} {a : ℝ}, Wk 0 1 f a → ‖f‖ ^ 2 ≤ a ^ 2
  linarith [z ha, z hb, z hc, z hd]
end on

variable (o) in
def wt (e : Sw 4) (a b c d : ℕ) : ℝ := ‖cp o a b c d e‖ ^ 2
variable (o) in
def kt (e : Sw 4) (b c d : ℕ) : ℝ := kin 0 (cp o 2 b c d e)
lemma kin_neg (j : Fin n) (f) : kin j (-f) = kin j f := by simpa using kin_smul j (-1) f
lemma pauli {e : Sw 4} (h : q01 e = -e) {a} (ha : a < N) (c d) : Pr o N 0 a (P3 o N a c d e) = 0 := by
  have e1 := P4_q01 (o := o) (N := N) a a c d e
  --> e1 : (Pr o N 0 a) ((P3 o N a c d) (q01 e)) = q01 ((Pr o N 0 a) ((P3 o N a c d) e))
  have e2 : ∀ X : Sw 4, q01 (Pr o N 0 a (Pr o N 1 a X)) = Pr o N 0 a (Pr o N 1 a X) := fun X => by
    --> X : Sw 4  ⊢ q01 ((Pr o N 0 a) ((Pr o N 1 a) X)) = (Pr o N 0 a) ((Pr o N 1 a) X)
    rw [Pr_lt ha 0, Rk_0]; erw [← Pr_con (0 : Fin 3)]; rw [Pr_lt ha, Rk_0]; /-> ⊢ q01 ((ten (o a)) ((ten (o a)) ((con (o a)) ((con (o a)) X)))) = (ten (o a)) ((ten (o a)) ((con (o a)) ((con (o a)) X))) -/ exact ex4 fun _ _ _ _ => by simp; /-> x✝³ x✝² x✝¹ x✝ : Space  ⊢ (o a) ![x✝²] * ((o a) ![x✝³] * ((con (o a)) ((con (o a)) X)) ![x✝¹, x✝]) = (o a) ![x✝³] * ((o a) ![x✝²] * ((con (o a)) ((con (o a)) X)) ![x✝¹, x✝]) -/ ring
  rw [h, map_neg, map_neg] at e1
  --> e1 : -(Pr o N 0 a) ((P3 o N a c d) e) = q01 ((Pr o N 0 a) ((P3 o N a c d) e))
  have := e1.trans (e2 _)
  --> this : -(Pr o N 0 a) ((P3 o N a c d) e) = (Pr o N 0 a) ((Pr o N 1 a) ((Pr o N 2 c ∘ₗ Pr o N 3 d) e))
  exact (smul_eq_zero (r := (2 : ℝ))).1 (by rw [two_smul]; exact neg_eq_iff_add_eq_zero.1 this) |>.resolve_left two_ne_zero
namespace Sy
variable {σ : ℝ} {e : Sw 4} (h : Sy σ e)
include h
lemma c01 (a b c d) : cp o a b c d e = -q01 (cp o b a c d e) := by rw [← cp_q01, h.a]; /-> ⊢ (cp o a b c d) e = -(cp o a b c d) (-e) -/ simp
lemma c23 (a b c d) : cp o a b c d e = -q23 (cp o a b d c e) := by rw [← cp_q23, h.b]; simp
lemma cfl (s : σ ^ 2 = 1) (a b c d) : cp o a b c d e = σ • fl (cp o c d a b e) := by rw [← cp_fl, h.c, map_smul, smul_smul, ← sq, s, one_smul]
lemma w01 (a b c d) : wt o e a b c d = wt o e b a c d := by rw [wt, h.c01, norm_neg, q01, pm_norm, wt]
lemma w23 (a b c d) : wt o e a b c d = wt o e a b d c := by rw [wt, h.c23, norm_neg, q23, pm_norm, wt]
lemma wfl (s : σ ^ 2 = 1) (a b c d) : wt o e a b c d = wt o e c d a b := by rw [wt, h.cfl s, norm_smul, fl, pm_norm]; /-> ⊢ (‖σ‖ * ‖(cp o c d a b) e‖) ^ 2 = wt o e c d a b -/ simp [mul_pow, s, wt]
lemma w0 (a c d) (ha : a < 2) : wt o e a a c d = 0 := by simp [wt, cp, pauli h.a ha]
lemma w0' (a b c) (hc : c < 2) : cp o a b c c e = 0 := by
  have : q01 (fl e) = -fl e := by rw [← map_neg, ← h.b]; /-> ⊢ q01 (fl e) = fl (q23 e) -/ exact ex4 fun _ _ _ _ => by simp
  have : cp o c c a b (fl e) = 0 := pauli this hc _ _
  rwa [cp_fl, ← norm_eq_zero, fl, pm_norm, norm_eq_zero] at this
lemma k23 (b c d) : kt o e b c d = kt o e b d c := by rw [kt, h.c23, kin_neg]; /-> ⊢ kin 0 (q23 ((cp o 2 b d c) e)) = kt o e b d c -/ exact pm_kin (Equiv.swap 2 3) _ 0
lemma k1 (a c d) : kin 1 (cp o a 2 c d e) = kt o e a c d := by rw [h.c01, kin_neg]; /-> ⊢ kin 1 (q01 ((cp o 2 a c d) e)) = kt o e a c d -/ exact pm_kin (Equiv.swap 0 1) _ 0
lemma k2 (s : σ ^ 2 = 1) (a b d) : kin 2 (cp o a b 2 d e) = kt o e d a b := by
  rw [h.cfl s, kin_smul, s, one_mul]; /-> ⊢ kin 2 (fl ((cp o 2 d a b) e)) = kt o e d a b -/ exact pm_kin (Equiv.swap 0 2 * Equiv.swap 1 3) _ 0
end Sy
/-- Sector `3 i + j` has `i` holes in orbital 0 and `j` in orbital 1. These are a quarter of its weight and of its kinetic energy. -/
def Ws (o : ℕ → Sw 1) (e : Sw 4) : ℕ → ℝ
  | 0 => wt o e 1 0 1 0 | 1 => 2 * wt o e 2 0 1 0 | 2 => wt o e 2 0 2 0 | 3 => 2 * wt o e 2 1 1 0 | 4 => 2 * wt o e 2 1 2 0 + wt o e 2 2 1 0
  | 5 => wt o e 2 2 2 0 | 6 => wt o e 2 1 2 1 | 7 => wt o e 2 2 2 1 | _ => wt o e 2 2 2 2 / 4
def Ks (o : ℕ → Sw 1) (e : Sw 4) : ℕ → ℝ
  | 0 => 0 | 1 => 2 * kt o e 0 1 0 | 2 => 2 * kt o e 0 2 0 | 3 => 2 * kt o e 1 1 0 | 4 => 2 * (kt o e 1 2 0 + kt o e 0 2 1 + kt o e 2 1 0)
  | 5 => 2 * kt o e 2 2 0 + kt o e 0 2 2 | 6 => 2 * kt o e 1 2 1 | 7 => 2 * kt o e 2 2 1 + kt o e 1 2 2 | _ => kt o e 2 2 2
lemma wt_nn (o e a b c d) : 0 ≤ wt o e a b c d := sq_nonneg _
lemma kt_nn (o e b c d) : 0 ≤ kt o e b c d := kin_nn _ _
lemma Ws_nn (o e s) : 0 ≤ Ws o e s := by unfold Ws wt; /-> ⊢ 0 ≤ match s with | 0 => ‖(cp o 1 0 1 0) e‖ ^ 2 | 1 => 2 * ‖(cp o 2 0 1 0) e‖ ^ 2 | 2 => ‖(cp o 2 0 2 0) e‖ ^ 2 | 3 => 2 * ‖(cp o 2 1 1 0) e‖ ^ 2 | 4 => 2 * ‖(cp o 2 1 2 0) e‖ ^ 2 + ‖(cp o 2 2 1 0) e‖ ^ 2 | 5 => ‖(cp o 2 2 2 0) e‖ ^ 2 | 6 => ‖(cp o 2 1 2 1) e‖ ^ 2 | 7 => ‖(cp o 2 2 2 1) e‖ ^ 2 | x => ‖(cp o 2 2 2 2) e‖ ^ 2 / 4 -/ split <;> positivity
lemma Ks_nn (o e s) : 0 ≤ Ks o e s := by unfold Ks kt kin; split <;> positivity
def oc (a : ℕ) : ℕ := if a = 0 then 3 else if a = 1 then 1 else 0
def sec (a b c d : ℕ) : ℕ := 8 - (oc a + oc b + oc c + oc d)
lemma Sy.sumW {σ e} (h : Sy σ e) (s : σ ^ 2 = 1) (k : ℕ → ℝ) :
    ∑ d ∈ range 3, ∑ c ∈ range 3, ∑ b ∈ range 3, ∑ a ∈ range 3, k (sec a b c d) * wt o e a b c d = 4 * ∑ s ∈ range 9, k s * Ws o e s := by
  have a := h.w01 (o := o)
  --> a : ∀ (a b c d : ℕ), wt o e a b c d = wt o e b a c d
  have b := fun c d a b => h.w23 (o := o) a b c d
  --> b : ∀ (c d a b : ℕ), wt o e a b c d = wt o e a b d c
  have c := h.wfl (o := o) s
  --> c : ∀ (a b c d : ℕ), wt o e a b c d = wt o e c d a b
  have d : ∀ a b c, c < 2 → wt o e a b c c = 0 := fun a b c hc => by simp [wt, h.w0' a b c hc]
  simp (disch := decide) only [sum_range_succ, sum_range_zero, Ws, a 0 1, a 0 2, a 1 2, b 0 1, b 0 2, b 1 2, c 1 0 2, c 2 0 2 1, c 2 0 2 2, c 2 1 2 2, d, h.w0]
  norm_num [sec, oc]; ring
lemma Sy.sumK {σ e} (h : Sy σ e) (k : ℕ → ℝ) :
    ∑ d ∈ range 3, ∑ c ∈ range 3, ∑ b ∈ range 3, k (sec 2 b c d) * kt o e b c d = ∑ s ∈ range 9, k s * Ks o e s := by
  have b := fun c d b => h.k23 (o := o) b c d
  --> b : ∀ (c d b : ℕ), kt o e b c d = kt o e b d c
  have d : ∀ b c, c < 2 → kt o e b c c = 0 := fun b c hc => by simp [kt, h.w0' 2 b c hc, kin]
  simp (disch := decide) only [sum_range_succ, sum_range_zero, Ks, b 0 1, b 0 2, b 1 2, d]
  norm_num [sec, oc]; ring
end U
end

noncomputable section
open MeasureTheory Finset
namespace U
variable {n : ℕ}

/-! From inequalities for one and two electrons to an inequality for four. -/
def Uq (y : ℕ → ℕ → Sw 1) (K : ℕ) (ny : ℕ → ℕ) (U : ℕ → Mt) (j : Fin (n + 1)) (f : Sw (n + 1)) : ℝ :=
  ∑ μ ∈ range K, ∑ k ∈ range (ny (mu μ)), ∑ l ∈ range (ny (mu μ)), U (mu μ) k l * ⟪Rk j (y μ k) (y μ l) f, f⟫
def Ut (U : ℕ → ℕ → ℕ → ℕ → ℕ → Mt) (b c d : ℕ) : ℕ → Mt := fun m k l =>
  (if b < 3 then U 0 c d b m k l else 0) + (if c < 3 then U 1 b d c m k l else 0) + (if d < 3 then U 1 b c d m k l else 0)
def sgn (σ : ℝ) (x s t : ℕ) : ℝ := if x = 0 then -1 else if s = t ∧ s < 3 then σ else 0
def nz1 (s : ℕ) : ℝ := if s = 0 then 0 else 1
def Ut' (U : ℕ → ℕ → ℕ → ℕ → ℕ → Mt) (dk : Mt) (b c d : ℕ) : ℕ → Mt := fun m k l => Ut U b c d m k l - nz1 b * nz1 c * nz1 d * (0.501 * if k = l then dk m k else 0)
def Xq (y : ℕ → ℕ → Sw 1) (K : ℕ) (ny : ℕ → ℕ) (dk : Mt) (i j : Fin (n + 1)) (f : Sw (n + 1)) : ℝ :=
  ∑ μ ∈ range K, ∑ k ∈ range (ny (mu μ)), dk (mu μ) k * ⟪Rk i (y μ k) (y μ k) (Rk j (y μ k) (y μ k) f), f⟫
variable {o : ℕ → Sw 1} {y : ℕ → ℕ → Sw 1} {K : ℕ} {ny : ℕ → ℕ} {V : Sw 1}
lemma Uq_pm (σ : Equiv.Perm (Fin (n + 1))) (U j f) : Uq y K ny U (σ j) (pm σ f) = Uq y K ny U j f := by simp only [Uq, Rk_pm, pm_ip]
lemma Uq_smul {c : ℝ} (h : c ^ 2 = 1) (U) (j : Fin (n + 1)) (f) : Uq y K ny U j (c • f) = Uq y K ny U j f := by
  simp only [Uq, map_smul, real_inner_smul_left, real_inner_smul_right, ← mul_assoc c, ← sq, h, one_mul]
lemma Uq_neg (U) (j : Fin (n + 1)) (f) : Uq y K ny U j (-f) = Uq y K ny U j f := by simp [Uq]
lemma hi_Uq {a b} (S : Split (a + 1) b (n + 1)) (U j f) : HI volume (fun w => Uq y K ny U j (slc S w f)) (Uq y K ny U (S (.inl j)) f) :=
  HI.sum _ fun _ _ => HI.sum _ fun _ _ => HI.sum _ fun _ _ => by simp only [Rk_slc]; /-> ⊢ HI volume (fun w => U (mu x✝⁵) x✝³ x✝¹ * ⟪(slc S w) ((Rk (S (Sum.inl j)) (y x✝⁵ x✝³) (y x✝⁵ x✝¹)) f), (slc S w) f⟫) (U (mu x✝⁵) x✝³ x✝¹ * ⟪(Rk (S (Sum.inl j)) (y x✝⁵ x✝³) (y x✝⁵ x✝¹)) f, f⟫) -/ exact (hi_slc S _ _).mul _
lemma Pr_slc {a b} (S : Split (a + 1) b (n + 1)) (N w j s f) : Pr o N j s (slc S w f) = slc S w (Pr o N (S (.inl j)) s f) :=
  Pr_nat _ (fun _ _ => Rk_slc _ _ _ _ _ _) s f
def Hq (V : Sw 1) (e : Sw 4) : ℝ := kin 0 e + ⟪mAt 0 (Vn V) e, e⟫ + ⟪mV 0 1 V e, e⟫ / 2 + ⟪mV 0 2 V e, e⟫
def S4 (N : ℕ) (F : ℕ → ℕ → ℕ → ℕ → ℝ) : ℝ := ∑ d ∈ range N, ∑ c ∈ range N, ∑ b ∈ range N, ∑ a ∈ range N, F a b c d
lemma Loc.sum3 {B : Sw 4 → ℝ} {N} (on : ON o N) (l : ∀ j, (0 : Fin 4) ≠ j → Loc j B) (e) :
    B e = ∑ d ∈ range (N + 1), ∑ c ∈ range (N + 1), ∑ b ∈ range (N + 1), B (P3 o N b c d e) := by
  simp only [P3, LinearMap.comp_apply, ← (l 1 (by decide)).sum on, ← (l 2 (by decide)).sum on, ← (l 3 (by decide)).sum on]
lemma Loc.lin {j : Fin (n + 1)} (s : Finset ℕ) {B : ℕ → Sw (n + 1) → ℝ} (h : ∀ i, Loc j (B i)) (c : ℕ → ℝ) : Loc j fun f => ∑ i ∈ s, c i * B i f := by
  choose A a e using h
  --> A : ℕ → Sw (n + 1) →ₗ[ℝ] Sw (n + 1);  a : ∀ (i : ℕ), Off j (A i)
  --> e : ∀ (i : ℕ) (f : Sw (n + 1)), B i f = ⟪(A i) f, f⟫
  exact ⟨∑ i ∈ s, c i • A i, fun p f => by simp [fun i => a i p], fun f => by simp [e, sum_inner, real_inner_smul_left]⟩
lemma Loc.lin' {j : Fin (n + 1)} (s : Finset ℕ) {B : ℕ → Sw (n + 1) → ℝ} (h : ∀ i, Loc j (B i)) : Loc j fun f => ∑ i ∈ s, B i f := by simpa using Loc.lin s h 1
lemma coarse (on : ON o 3) {j : Fin (n + 1)} (B : ℕ → Sw (n + 1) → ℝ) (l : Loc j (B 2)) (f) :
    ∑ s ∈ range 4, B (min s 2) (Pr o 3 j s f) = ∑ s ∈ range 3, B s (Pr o 2 j s f) := by
  have a := l.sum on f; have b := l.sum (on.mono (M := 2) (by decide)) f
  --> a : B 2 f = ∑ s ∈ range (3 + 1), B 2 ((Pr o 3 j s) f)
  --> b : B 2 f = ∑ s ∈ range (2 + 1), B 2 ((Pr o 2 j s) f)
  simp [sum_range_succ, Pr_lt] at a b ⊢; /-> a : B 2 f = B 2 ((Rk j (o 0) (o 0)) f) + B 2 ((Rk j (o 1) (o 1)) f) + B 2 ((Rk j (o 2) (o 2)) f) + B 2 ((Pr o 3 j 3) f);  b : B 2 f = B 2 ((Rk j (o 0) (o 0)) f) + B 2 ((Rk j (o 1) (o 1)) f) + B 2 ((Pr o 2 j 2) f)  ⊢ B 0 ((Rk j (o 0) (o 0)) f) + B 1 ((Rk j (o 1) (o 1)) f) + B 2 ((Rk j (o 2) (o 2)) f) + B 2 ((Pr o 3 j 3) f) = B 0 ((Rk j (o 0) (o 0)) f) + B 1 ((Rk j (o 1) (o 1)) f) + B 2 ((Pr o 2 j 2) f) -/ linarith
lemma coarse3 (on : ON o 3) (B : ℕ → ℕ → ℕ → Sw 4 → ℝ) (l : ∀ j, (0 : Fin 4) ≠ j → ∀ b c d, Loc j (B b c d)) (e) :
    ∑ d ∈ range 4, ∑ c ∈ range 4, ∑ b ∈ range 4, B (min b 2) (min c 2) (min d 2) (P3 o 3 b c d e) = ∑ d ∈ range 3, ∑ c ∈ range 3, ∑ b ∈ range 3, B b c d (P3 o 2 b c d e) := by
  refine Eq.trans (sum_congr rfl fun d _ => Eq.trans (sum_congr rfl fun c _ => coarse on (B · _ _) (l 1 (by decide) _ _ _) _)
    (coarse on (fun c f => ∑ b ∈ range 3, B b c _ (Pr o 2 1 b f)) (Loc.lin' _ fun _ => (l 2 (by decide) _ _ _).pr (by decide) _ _ _) _))
    (coarse on (fun d f => ∑ c ∈ range 3, ∑ b ∈ range 3, B b c d (Pr o 2 1 b (Pr o 2 2 c f)))
      (Loc.lin' _ fun _ => Loc.lin' _ fun _ => ((l 3 (by decide) _ _ _).pr (by decide) _ _ _).pr (by decide) _ _ _) e)

lemma pauli2 (p : Sw 1) {X : Sw 4} (h : q23 X = -X) (n1 : ‖p‖ ^ 2 ≤ 1.002) : ⟪Rk 0 p p (Rk 2 p p X), X⟫ ≤ 0.501 * ⟪Rk 0 p p X, X⟫ := by
  have a : p12 (con p X) = -con p X := ex3 fun x y z => by
    --> x y z : Space  ⊢ (p12 ((con p) X)) ![x, y, z] = (-(con p) X) ![x, y, z]
    rw [← map_neg, ← h, p12_ap, con_ap, con_ap]; congr 1; ext t; /-> t : Space  ⊢ p ![t] * X ![t, x, z, y] = p ![t] * (q23 X) ![t, x, y, z] -/ erw [q23_ap]
  rw [Rk_0, Rk_0, ten_adj, ten_adj, ← show Rk 1 p p (con p X) = con p (Rk 2 p p X) from Rk_cons (s0 3) 1 p p p X]
  --> ⊢ ⟪(Rk 1 p p) ((con p) X), (con p) X⟫ ≤ 0.501 * ⟪(con p) X, (con p) X⟫
  generalize con p X = Z at *
  --> Z : Sw 3;  a : p12 Z = -Z  ⊢ ⟪(Rk 1 p p) Z, Z⟫ ≤ 0.501 * ⟪Z, Z⟫
  have b : ⟪Rk 2 p p Z, Z⟫ = ⟪Rk 1 p p Z, Z⟫ := by rw [← pm_ip (Equiv.swap 1 2), ← Rk_pm]; erw [a]; /-> ⊢ ⟪(Rk ((Equiv.swap 1 2) 2) p p) (-Z), -Z⟫ = ⟪(Rk 1 p p) Z, Z⟫ -/ simp
  have c : ⟪Rk 1 p p Z, Rk 2 p p Z⟫ = 0 := by
    have : p12 (Rk 1 p p (Rk 2 p p Z)) = Rk 1 p p (Rk 2 p p Z) := ex3 fun x y z => by
      --> x y z : Space
      --> ⊢ (p12 ((Rk 1 p p) ((Rk 2 p p) Z))) ![x, y, z] = ((Rk 1 p p) ((Rk 2 p p) Z)) ![x, y, z]
      have u1 : ∀ a b c t : Space, Function.update ![a, b, c] 1 t = ![a, t, c] := fun _ _ _ _ => eta3 _
      have u2 : ∀ a b c t : Space, Function.update ![a, b, c] 2 t = ![a, b, t] := fun _ _ _ _ => eta3 _
      have ic : ∀ (c : ℝ) (p q : Space → ℝ), ∫ t, p t * (c * q t) = c * ∫ t, p t * q t := fun c p q => by rw [← integral_const_mul]; congr 1; ext; /-> n1 : ‖p✝‖ ^ 2 ≤ 1.002;  b : ⟪(Rk 2 p✝ p✝) Z, Z⟫ = ⟪(Rk 1 p✝ p✝) Z, Z⟫;  c : ℝ;  p q : Space → ℝ  ⊢ p x✝ * (c * q x✝) = c * (p x✝ * q x✝) -/ ring
      rw [p12_ap]; simp only [Rk_ap, u1, u2, Matrix.cons_val]; /-> ⊢ p ![z] * ∫ (x_1 : Space), p ![x_1] * (p ![y] * ∫ (x_2 : Space), p ![x_2] * Z ![x, x_1, x_2]) = p ![y] * ∫ (x_1 : Space), p ![x_1] * (p ![z] * ∫ (x_2 : Space), p ![x_2] * Z ![x, x_1, x_2]) -/ rw [ic, ic, mul_left_comm]
    have e : ⟪p12 Z, p12 (Rk 1 p p (Rk 2 p p Z))⟫ = _ := pm_ip _ _ _
    --> e : ⟪p12 Z, p12 ((Rk 1 p p) ((Rk 2 p p) Z))⟫ = ⟪Z, (Rk 1 p p) ((Rk 2 p p) Z)⟫
    rw [a, this, inner_neg_left] at e; rw [Rk_adj]; /-> e : -⟪Z, (Rk 1 p p) ((Rk 2 p p) Z)⟫ = ⟪Z, (Rk 1 p p) ((Rk 2 p p) Z)⟫  ⊢ ⟪Z, (Rk 1 p p) ((Rk 2 p p) Z)⟫ = 0 -/ linarith
  have d : ∀ j, ‖Rk j p p Z‖ ^ 2 ≤ 1.002 * ⟪Rk j p p Z, Z⟫ := fun j => by
    --> j : Fin (2 + 1)  ⊢ ‖(Rk j p p) Z‖ ^ 2 ≤ 1.002 * ⟪(Rk j p p) Z, Z⟫
    rw [nsq, ← Rk_adj, Rk_Rk, real_inner_smul_left, ← nsq]; /-> ⊢ ‖p‖ ^ 2 * ⟪(Rk j p p) Z, Z⟫ ≤ 1.002 * ⟪(Rk j p p) Z, Z⟫ -/ exact mul_le_mul_of_nonneg_right n1 (by rw [Rk_ip]; /-> ⊢ 0 ≤ ⟪((cons (sj j)) p) Z, ((cons (sj j)) p) Z⟫ -/ exact real_inner_self_nonneg)
  have := sq_nonneg ‖Rk 1 p p Z + Rk 2 p p Z - (1.002 : ℝ) • Z‖
  --> this : 0 ≤ ‖(Rk 1 p p) Z + (Rk 2 p p) Z - 1.002 • Z‖ ^ 2
  rw [norm_sub_sq_real, norm_add_sq_real, c, real_inner_smul_right, inner_add_left, norm_smul_of_nonneg (by norm_num)] at this
  --> this : 0 ≤ ‖(Rk 1 p p) Z‖ ^ 2 + 2 * 0 + ‖(Rk 2 p p) Z‖ ^ 2 - 2 * (1.002 * (⟪(Rk 1 p p) Z, Z⟫ + ⟪(Rk 2 p p) Z, Z⟫)) + (1.002 * ‖Z‖) ^ 2
  rw [← nsq]; /-> ⊢ ⟪(Rk 1 p p) Z, Z⟫ ≤ 0.501 * ‖Z‖ ^ 2 -/ linarith [d 1, d 2]
lemma Loc.nz {j : Fin (n + 1)} {B} (l : Loc j B) (on : ON o 3) (f) : ∑ s ∈ range 4, nz1 s * B (Pr o 3 j s f) = B (Pr o 1 j 1 f) := by
  have a := l.sum on f; have b := l.sum (on.mono (M := 1) (by decide)) f
  --> a : B f = ∑ s ∈ range (3 + 1), B ((Pr o 3 j s) f);  b : B f = ∑ s ∈ range (1 + 1), B ((Pr o 1 j s) f)
  simp [sum_range_succ, Pr_lt, nz1] at a b ⊢; /-> a : B f = B ((Rk j (o 0) (o 0)) f) + B ((Rk j (o 1) (o 1)) f) + B ((Rk j (o 2) (o 2)) f) + B ((Pr o 3 j 3) f);  b : B f = B ((Rk j (o 0) (o 0)) f) + B ((Pr o 1 j 1) f)  ⊢ B ((Rk j (o 1) (o 1)) f) + B ((Rk j (o 2) (o 2)) f) + B ((Pr o 3 j 3) f) = B ((Pr o 1 j 1) f) -/ linarith

theorem gapLP (on : ON o 3) {σ : ℝ} (s1 : σ ^ 2 = 1) (U : ℕ → ℕ → ℕ → ℕ → ℕ → Mt) (m0 dd d2 : ℝ) (cs ks : ℕ → ℝ) (l : ℕ → ℕ → ℕ → ℕ → ℝ) (dk : Mt)
    (hy : ∀ μ < K, ∀ k < ny (mu μ), 0 ≤ dk (mu μ) k ∧ ‖y μ k‖ ^ 2 ≤ 1.002)
    (h1 : ∀ d < 4, ∀ c < 4, ∀ b < 4, ∀ f : Sw 1, m0 * kin 0 f + cs (sec 2 (min b 2) (min c 2) (min d 2)) * kin 0 (Q1 o f) + ∑ a ∈ range 4, (l a b c d + nz1 d * (nz1 b * d2)) * ‖Pr o 3 0 a f‖ ^ 2 ≤
      kin 0 f + ⟪mAt 0 (Vn V) f, f⟫ + Uq y K ny (Ut' U dk b c d) 0 f)
    (h2 : ∀ x < 2, ∀ s < 4, ∀ t < 4, ∀ f : Sw 2, sgn σ x s t • (tr f - sgn σ x s t • f) = 0 →
      ∑ a ∈ range 3, (Uq y K ny (U x s t a) 0 (Pr o 3 1 a f) + Uq y K ny (U x (if x = 0 then s else t) (if x = 0 then t else s) a) 1 (Pr o 3 0 a f)) ≤
        ⟪mV 0 1 V f, f⟫ + dd * ‖f‖ ^ 2 + nz1 x * nz1 t * nz1 s * (d2 * ‖f‖ ^ 2 + Xq y K ny dk 0 1 (Pr o 1 1 1 f)))
    (h3 : ∀ d < 4, ∀ c < 4, ∀ b < 4, ∀ a < 4, (a = b ∧ a < 3) ∨ (c = d ∧ c < 3) ∨
      4 * ks (sec (min a 2) (min b 2) (min c 2) (min d 2)) ≤ l a b c d + l b a c d + l c d a b + l d c a b) {e} (h : Sy σ e) :
    m0 * kin 0 e + ∑ s ∈ range 9, (cs s * Ks o e s + 4 * ks s * Ws o e s) ≤ Hq V e + 3 / 2 * dd * ‖e‖ ^ 2 := by
  have cm : ∀ (i j : Fin 4) N M s t f, j < i → Pr o N i s (Pr o M j t f) = Pr o M j t (Pr o N i s f) := fun i j _ _ s t f h => Pr_comm h.ne' s t f
  have A := sum_le_sum (s := range 4) fun d hd => sum_le_sum (s := range 4) fun c hc => sum_le_sum (s := range 4) fun b hb =>
    show m0 * kin 0 (P3 o 3 b c d e) + cs (sec 2 (min b 2) (min c 2) (min d 2)) * kin 0 (Pr o 2 0 2 (P3 o 3 b c d e)) + ∑ a ∈ range 4, (l a b c d + nz1 d * (nz1 b * d2)) * ‖Pr o 3 0 a (P3 o 3 b c d e)‖ ^ 2 ≤
      kin 0 (P3 o 3 b c d e) + ⟪mAt 0 (Vn V) (P3 o 3 b c d e), P3 o 3 b c d e⟫ + Uq y K ny (Ut' U dk b c d) 0 (P3 o 3 b c d e) from
    ((((hi_kin (s0 3) _ 0).mul _).add ((hi_kin (s0 3) _ 0).mul _)).add (HI.sum _ fun _ _ => (hi_nsq (s0 3) _).mul _)).le
      (((hi_kin (s0 3) _ 0).add (hi_slc (s0 3) _ _)).add (hi_Uq (s0 3) _ 0 _)) fun w => by
        --> d : ℕ;  hd : d ∈ range 4;  c : ℕ;  hc : c ∈ range 4;  b : ℕ;  hb : b ∈ range 4;  w : Cf 3  ⊢ (long)
        have := h1 d (mem_range.1 hd) c (mem_range.1 hc) b (mem_range.1 hb) (slc (s0 3) w (P3 o 3 b c d e))
        simp only [Q1, Pr_slc] at this; exact this
  have lift : ∀ (S : Split 2 2 4), ∀ x < 2, ∀ s < 4, ∀ t < 4, ∀ f : Sw 4, sgn σ x s t • (pm (Equiv.swap (S (.inl 0)) (S (.inl 1))) f - sgn σ x s t • f) = 0 →
      ∑ a ∈ range 3, (Uq y K ny (U x s t a) (S (.inl 0)) (Pr o 3 (S (.inl 1)) a f) + Uq y K ny (U x (if x = 0 then s else t) (if x = 0 then t else s) a) (S (.inl 1)) (Pr o 3 (S (.inl 0)) a f)) ≤
        ⟪mV (S (.inl 0)) (S (.inl 1)) V f, f⟫ + dd * ‖f‖ ^ 2 + nz1 x * nz1 t * nz1 s * (d2 * ‖f‖ ^ 2 + Xq y K ny dk (S (.inl 0)) (S (.inl 1)) (Pr o 1 (S (.inl 1)) 1 f)) := fun S x hx s hs t ht f sy =>
    (HI.sum _ fun _ _ => (hi_Uq S _ _ _).add (hi_Uq S _ _ _)).le (((hi_slc S _ _).add ((hi_nsq S _).mul _)).add ((((hi_nsq S _).mul _).add (HI.sum _ fun _ _ => HI.sum _ fun _ _ => (hi_slc S _ _).mul _)).mul _)) fun w => by
      --> S : Split 2 2 4;  x : ℕ;  hx : x < 2;  s : ℕ;  hs : s < 4;  t : ℕ;  ht : t < 4;  f : Sw 4
      --> sy : sgn σ x s t • ((pm (Equiv.swap (S (Sum.inl 0)) (S (Sum.inl 1)))) f - sgn σ x s t • f) = 0
      --> w : Cf 2  ⊢ (long)
      have := h2 x hx s hs t ht (slc S w f) (by
        --> ⊢ sgn σ x s t • (tr ((slc S w) f) - sgn σ x s t • (slc S w) f) = 0
        have : tr (slc S w f) = slc S w (pm (Equiv.swap (S (.inl 0)) (S (.inl 1))) f) := by
          ext v; simp only [tr, pm_ap, slc_ap]; congr 1; apply sext S
          --> v : Cf 2
          --> ⊢ ∀ (i : Fin 2), jn S (v ∘ ⇑(Equiv.swap 0 1)) w (S (Sum.inl i)) = (jn S v w ∘ ⇑…) (S (Sum.inl i))
          · intro i; /-> i : Fin 2 -/ fin_cases i <;> simp
          --> v : Cf 2
          --> ⊢ ∀ (i : Fin 2), jn S (v ∘ ⇑(Equiv.swap 0 1)) w (S (Sum.inr i)) = (jn S v w ∘ ⇑…) (S (Sum.inr i))
          · intro i; simp [Equiv.swap_apply_of_ne_of_ne]
        simpa only [this, map_smul, map_sub, map_zero] using congrArg (slc S w) sy)
      --> this : ∑ a ∈ range 3, (Uq y K ny (U x s t a) 0 ((Pr o 3 1 a) ((slc S w) f)) + Uq y K ny (U x (if x = 0 then s else t) (if x = 0 then t else s) a) 1 ((Pr o 3 0 a) ((slc S w) f))) ≤ ⟪((mV 0 1) V) ((slc S w) f), (slc S w) f⟫ + dd * ‖(slc S w) f‖ ^ 2 + nz1 x * nz1 t * nz1 s * (d2 * ‖(slc S w) f‖ ^ 2 + Xq y K ny dk 0 1 ((Pr o 1 1 1) ((slc S w) f)))
      --> ⊢ (long)
      have mv : mV 0 1 V (slc S w f) = slc S w (mV (S (.inl 0)) (S (.inl 1)) V f) := by ext; /-> ⊢ (((mV 0 1) V) ((slc S w) f)) v✝ = ((slc S w) (((mV (S (Sum.inl 0)) (S (Sum.inl 1))) V) f)) v✝ -/ simp [slc_ap]
      simp only [Xq, Pr_slc, Rk_slc, mv] at this; exact this
  have B : ∀ d ∈ range 4, ∀ c ∈ range 4, 2 * ∑ b ∈ range 3, Uq y K ny (U 0 c d b) 0 (P3 o 3 b c d e) ≤
      ⟪mV 0 1 V (Pr o 3 2 c (Pr o 3 3 d e)), Pr o 3 2 c (Pr o 3 3 d e)⟫ + dd * ‖Pr o 3 2 c (Pr o 3 3 d e)‖ ^ 2 := fun d hd c hc => by
    --> d : ℕ;  hd : d ∈ range 4;  c : ℕ;  hc : c ∈ range 4
    --> ⊢ 2 * ∑ b ∈ range 3, Uq y K ny (U 0 c d b) 0 ((P3 o 3 b c d) e) ≤ ⟪((mV 0 1) V) ((Pr o 3 2 c) ((Pr o 3 3 d) e)), (Pr o 3 2 c) ((Pr o 3 3 d) e)⟫ + dd * ‖(Pr o 3 2 c) ((Pr o 3 3 d) e)‖ ^ 2
    have sy : pm (Equiv.swap 0 1) (Pr o 3 2 c (Pr o 3 3 d e)) = -Pr o 3 2 c (Pr o 3 3 d e) := by rw [← Pr_pm' _ 2 2, ← Pr_pm' _ 3 3]; erw [h.a]; /-> ⊢ (Pr o 3 2 c) ((Pr o 3 3 d) (-e)) = -(Pr o 3 2 c) ((Pr o 3 3 d) e) -/ simp
    have := lift sS 0 two_pos c (mem_range.1 hc) d (mem_range.1 hd) (Pr o 3 2 c (Pr o 3 3 d e)) (by erw [sy]; /-> ⊢ sgn σ 0 c d • (-(Pr o 3 2 c) ((Pr o 3 3 d) e) - sgn σ 0 c d • (Pr o 3 2 c) ((Pr o 3 3 d) e)) = 0 -/ simp [sgn])
    simp only [nz1, if_true, zero_mul, add_zero] at this
    --> this : ∑ x ∈ range 3, (Uq y K ny (U 0 c d x) (sS (Sum.inl 0)) ((Pr o 3 (sS (Sum.inl 1)) x) ((Pr o 3 2 c) ((Pr o 3 3 d) e))) + Uq y K ny (U 0 c d x) (sS (Sum.inl 1)) ((Pr o 3 (sS (Sum.inl 0)) x) ((Pr o 3 2 c) ((Pr o 3 3 d) e)))) ≤ ⟪((mV (sS (Sum.inl 0)) (sS (Sum.inl 1))) V) ((Pr o 3 2 c) ((Pr o 3 3 d) e)), (Pr o 3 2 c) ((Pr o 3 3 d) e)⟫ + dd * ‖(Pr o 3 2 c) ((Pr o 3 3 d) e)‖ ^ 2
    refine le_trans (le_of_eq ?_) this
    --> ⊢ … = ∑ x ∈ range 3, (Uq y K ny (U 0 c d x) (sS (Sum.inl 0)) ((Pr o 3 (sS (Sum.inl 1)) x) ((Pr o 3 2 c) ((Pr o 3 3 d) e))) + Uq y K ny (U 0 c d x) (sS (Sum.inl 1)) ((Pr o 3 (sS (Sum.inl 0)) x) ((Pr o 3 2 c) ((Pr o 3 3 d) e))))
    rw [mul_sum]; refine sum_congr rfl fun b _ => ?_
    --> b : ℕ;  x✝ : b ∈ range 3
    --> ⊢ 2 * … = Uq y K ny (U 0 c d b) (sS (Sum.inl 0)) ((Pr o 3 (sS (Sum.inl 1)) b) ((Pr o 3 2 c) ((Pr o 3 3 d) e))) + Uq y K ny (U 0 c d b) (sS (Sum.inl 1)) ((Pr o 3 (sS (Sum.inl 0)) b) ((Pr o 3 2 c) ((Pr o 3 3 d) e)))
    rw [two_mul]; congr 1
    --> ⊢ Uq y K ny (U 0 c d b) 0 ((P3 o 3 b c d) e) = Uq y K ny (U 0 c d b) (sS (Sum.inl 1)) ((Pr o 3 (sS (Sum.inl 0)) b) ((Pr o 3 2 c) ((Pr o 3 3 d) e)))
    rw [← Uq_pm (Equiv.swap 0 1), P3, LinearMap.comp_apply, LinearMap.comp_apply, ← Pr_pm, sy, map_neg, Uq_neg]; /-> ⊢ Uq y K ny (U 0 c d b) ((Equiv.swap 0 1) 0) ((Pr o 3 ((Equiv.swap 0 1) 1) b) ((Pr o 3 2 c) ((Pr o 3 3 d) e))) = … -/ rfl
  have C : ∀ d ∈ range 4, ∀ b ∈ range 4, ∑ c ∈ range 3, (Uq y K ny (U 1 b d c) 0 (P3 o 3 b c d e) + Uq y K ny (U 1 d b c) 0 (P3 o 3 d c b e)) ≤
      ⟪mV 0 2 V (Pr o 3 1 b (Pr o 3 3 d e)), Pr o 3 1 b (Pr o 3 3 d e)⟫ + dd * ‖Pr o 3 1 b (Pr o 3 3 d e)‖ ^ 2 + nz1 1 * nz1 d * nz1 b *
        (d2 * ‖Pr o 3 1 b (Pr o 3 3 d e)‖ ^ 2 + Xq y K ny dk 0 2 (Pr o 1 2 1 (Pr o 3 1 b (Pr o 3 3 d e)))) := fun d hd b hb => by
    --> d : ℕ;  hd : d ∈ range 4;  b : ℕ;  hb : b ∈ range 4
    --> ⊢ ∑ c ∈ range 3, (Uq y K ny (U 1 b d c) 0 ((P3 o 3 b c d) e) + Uq y K ny (U 1 d b c) 0 ((P3 o 3 d c b) e)) ≤ ⟪((mV 0 2) V) ((Pr o 3 1 b) ((Pr o 3 3 d) e)), (Pr o 3 1 b) ((Pr o 3 3 d) e)⟫ + dd * ‖(Pr o 3 1 b) ((Pr o 3 3 d) e)‖ ^ 2 + nz1 1 * nz1 d * nz1 b * (d2 * ‖(Pr o 3 1 b) ((Pr o 3 3 d) e)‖ ^ 2 + Xq y K ny dk 0 2 ((Pr o 1 2 1) ((Pr o 3 1 b) ((Pr o 3 3 d) e))))
    have sy : fl (Pr o 3 1 b (Pr o 3 3 d e)) = σ • Pr o 3 1 d (Pr o 3 3 b e) := by
      rw [fl, ← Pr_pm' _ 3 1, ← Pr_pm' _ 1 3]; erw [h.c]; /-> ⊢ (Pr o 3 3 b) ((Pr o 3 1 d) (σ • e)) = σ • (Pr o 3 1 d) ((Pr o 3 3 b) e) -/ simp only [map_smul, cm 3 1 _ _ _ _ _ (by decide)]
    have := lift sO 1 one_lt_two b (mem_range.1 hb) d (mem_range.1 hd) (Pr o 3 1 b (Pr o 3 3 d e)) (by
      --> ⊢ sgn σ 1 b d • ((pm (Equiv.swap (sO (Sum.inl 0)) (sO (Sum.inl 1)))) ((Pr o 3 1 b) ((Pr o 3 3 d) e)) - sgn σ 1 b d • (Pr o 3 1 b) ((Pr o 3 3 d) e)) = 0
      rw [sgn, if_neg one_ne_zero]; split_ifs with k; swap; /-> k : ¬(b = d ∧ b < 3)  ⊢ 0 • (… - 0 • (Pr o 3 1 b) ((Pr o 3 3 d) e)) = 0 -/ simp
      --> k : b = d ∧ b < 3  ⊢ σ • (… - σ • (Pr o 3 1 b) ((Pr o 3 3 d) e)) = 0
      obtain ⟨rfl, k⟩ := k
      --> k : b < 3;  hd : b ∈ range 4
      --> sy : fl ((Pr o 3 1 b) ((Pr o 3 3 b) e)) = σ • (Pr o 3 1 b) ((Pr o 3 3 b) e)
      --> ⊢ σ • (… ((Pr o 3 1 b) ((Pr o 3 3 b) e)) - σ • (Pr o 3 1 b) ((Pr o 3 3 b) e)) = 0
      rw [← sy, sub_eq_zero.2, smul_zero]
      --> ⊢ … = fl ((Pr o 3 1 b) ((Pr o 3 3 b) e))
      refine ex4 fun x y z w => ?_
      --> hy : ∀ μ < K, ∀ k < ny (mu μ), 0 ≤ dk (mu μ) k ∧ ‖y✝ μ k‖ ^ 2 ≤ 1.002
      --> h1 : ∀ d < 4, ∀ c < 4, ∀ b < 4, ∀ (f : Sw 1), … ≤ kin 0 f + ⟪((mAt 0) (Vn V)) f, f⟫ + Uq y✝ K ny (Ut' U dk b c d) 0 f
      --> h2 : ∀ x < 2, ∀ s < 4, ∀ t < 4, ∀ (f : Sw 2), … → ∑ a ∈ range 3, (Uq y✝ K ny (U x s t a) 0 ((Pr o 3 1 a) f) + Uq y✝ K ny … 1 ((Pr o 3 0 a) f)) ≤ ⟪((mV 0 1) V) f, f⟫ + dd * ‖f‖ ^ 2 + nz1 x * nz1 t * nz1 s * (d2 * ‖f‖ ^ 2 + Xq y✝ K ny dk 0 1 ((Pr o 1 1 1) f))
      --> lift : ∀ (S : Split 2 2 4), ∀ x < 2, ∀ s < 4, ∀ t < 4, ∀ (f : Sw 4), … → ∑ a ∈ range 3, (Uq y✝ K ny (U x s t a) (S (Sum.inl 0)) ((Pr o 3 (S (Sum.inl 1)) a) f) + Uq y✝ K ny … (S (Sum.inl 1)) ((Pr o 3 (S (Sum.inl 0)) a) f)) ≤ … + nz1 x * nz1 t * nz1 s * (d2 * ‖f‖ ^ 2 + Xq y✝ K ny dk (S (Sum.inl 0)) (S (Sum.inl 1)) ((Pr o 1 (S (Sum.inl 1)) 1) f))
      --> B : ∀ d ∈ range 4, ∀ c ∈ range 4, 2 * ∑ b ∈ range 3, Uq y✝ K ny (U 0 c d b) 0 ((P3 o 3 b c d) e) ≤ …
      --> x y z w : Space
      --> ⊢ (… ((Pr o 3 1 b) ((Pr o 3 3 b) e))) ![x, y, z, w] = (fl ((Pr o 3 1 b) ((Pr o 3 3 b) e))) ![x, y, z, w]
      rw [fl_ap, pm_ap, ap4]; change Pr o 3 1 b (Pr o 3 3 b e) ![z, y, x, w] = _
      --> ⊢ ((Pr o 3 1 b) ((Pr o 3 3 b) e)) ![z, y, x, w] = ((Pr o 3 1 b) ((Pr o 3 3 b) e)) ![z, w, x, y]
      have u1 : ∀ a b c d t : Space, Function.update ![a, b, c, d] 1 t = ![a, t, c, d] := fun _ _ _ _ _ => eta4 _
      have u3 : ∀ a b c d t : Space, Function.update ![a, b, c, d] 3 t = ![a, b, c, t] := fun _ _ _ _ _ => eta4 _
      simp only [Pr_lt k, Rk_ap, u1, u3, Matrix.cons_val]
      --> ⊢ (o b) ![y] * ∫ (x_1 : Space), (o b) ![x_1] * ((o b) ![w] * ∫ (x_2 : Space), (o b) ![x_2] * e ![z, x_1, x, x_2]) = (o b) ![w] * ∫ (x_1 : Space), (o b) ![x_1] * ((o b) ![y] * ∫ (x_2 : Space), (o b) ![x_2] * e ![z, x_1, x, x_2])
      have ic : ∀ (c : ℝ) (p q : Space → ℝ), ∫ t, p t * (c * q t) = c * ∫ t, p t * q t := fun c p q => by rw [← integral_const_mul]; congr 1; ext; /-> c : ℝ;  p q : Space → ℝ  ⊢ p x✝ * (c * q x✝) = c * (p x✝ * q x✝) -/ ring
      rw [ic, ic, mul_left_comm])
    refine le_trans (le_of_eq (sum_congr rfl fun c _ => congrArg₂ _ (congrArg _ (cm 2 1 _ _ _ _ _ (by decide)).symm) ?_)) this
    --> c : ℕ;  x✝ : c ∈ range 3
    --> ⊢ … = Uq y K ny (U 1 (if 1 = 0 then b else d) (if 1 = 0 then d else b) c) (sO (Sum.inl 1)) ((Pr o 3 (sO (Sum.inl 0)) c) ((Pr o 3 1 b) ((Pr o 3 3 d) e)))
    rw [← Uq_pm (Equiv.swap 0 2 * Equiv.swap 1 3) _ (sO _), ← Pr_pm]; erw [sy]; rw [map_smul, Uq_smul s1]
    --> ⊢ … = Uq y K ny … ((Equiv.swap 0 2 * Equiv.swap 1 3) (sO (Sum.inl 1))) ((Pr o 3 ((Equiv.swap 0 2 * Equiv.swap 1 3) (sO (Sum.inl 0))) c) ((Pr o 3 1 d) ((Pr o 3 3 b) e)))
    exact congrArg _ (cm 2 1 _ _ _ _ _ (by decide)).symm
  replace B := sum_le_sum fun d hd => sum_le_sum (B d hd)
  --> B : ∑ i ∈ range 4, ∑ i_1 ∈ range 4, 2 * ∑ b ∈ range 3, Uq y K ny (U 0 i_1 i b) 0 ((P3 o 3 b i_1 i) e) ≤ ∑ i ∈ range 4, ∑ i_1 ∈ range 4, (⟪((mV 0 1) V) ((Pr o 3 2 i_1) ((Pr o 3 3 i) e)), (Pr o 3 2 i_1) ((Pr o 3 3 i) e)⟫ + dd * ‖(Pr o 3 2 i_1) ((Pr o 3 3 i) e)‖ ^ 2)
  replace C := sum_le_sum fun d hd => sum_le_sum (C d hd)
  have lv : ∀ (i j : Fin 4) (f), 0 ≠ j → i ≠ j → ∑ s ∈ range 4, ⟪mV 0 i V (Pr o 3 j s f), Pr o 3 j s f⟫ = ⟪mV 0 i V f, f⟫ := fun i j f a b => ((off_mV a b V).loc.sum on f).symm
  have ln : ∀ (j : Fin 4) (f), ∑ s ∈ range 4, ‖Pr o 3 j s f‖ ^ 2 = ‖f‖ ^ 2 := fun j f => ((loc_nsq j).sum on f).symm
  let D : Sw 4 → ℝ := fun f => ∑ μ ∈ range K, ∑ k ∈ range (ny (mu μ)), dk (mu μ) k * ⟪Rk 0 (y μ k) (y μ k) f, f⟫
  have lD : ∀ j, (0 : Fin 4) ≠ j → Loc j D := fun j h => Loc.lin' _ fun _ => Loc.lin _ (fun _ => (off_Rk h _ _).loc) _
  have lX : ∀ j, (0 : Fin 4) ≠ j → 2 ≠ j → Loc j fun f => Xq y K ny dk 0 2 (Pr o 1 2 1 f) := fun j a b =>
    Loc.pr (B := Xq y K ny dk 0 2) (Loc.lin' _ fun μ => Loc.lin _ (fun k => ⟨Rk 0 (y μ k) (y μ k) ∘ₗ Rk 2 (y μ k) (y μ k), fun p f => by simp [off_Rk a _ _ p, off_Rk b _ _ p], fun _ => rfl⟩) _) b _ _ _
  have uD : ∀ b c d f, Uq y K ny (Ut' U dk b c d) 0 f = Uq y K ny (Ut U b c d) 0 f - 0.501 * (nz1 d * (nz1 c * (nz1 b * D f))) := fun b c d f => by
    --> b c d : ℕ;  f : Sw (3 + 1)
    --> ⊢ Uq y K ny (Ut' U dk b c d) 0 f = Uq y K ny (Ut U b c d) 0 f - 0.501 * (nz1 d * (nz1 c * (nz1 b * D f)))
    simp only [Uq, Ut', D, mul_sum, sub_mul, sum_sub_distrib]; congr 1
    --> ⊢ ∑ x ∈ range K, ∑ x_1 ∈ range (ny (mu x)), ∑ x_2 ∈ range (ny (mu x)), nz1 b * nz1 c * nz1 d * (0.501 * if x_1 = x_2 then dk (mu x) x_1 else 0) * ⟪(Rk 0 (y x x_1) (y x x_2)) f, f⟫ = ∑ x ∈ range K, ∑ i ∈ range (ny (mu x)), 0.501 * (nz1 d * (nz1 c * (nz1 b * (dk (mu x) i * ⟪(Rk 0 (y x i) (y x i)) f, f⟫))))
    exact sum_congr rfl fun μ _ => sum_congr rfl fun k hk => by simp [mem_range.1 hk]; /-> μ : ℕ;  x✝ : μ ∈ range K;  k : ℕ;  hk : k ∈ range (ny (mu μ))  ⊢ nz1 b * nz1 c * nz1 d * (0.501 * dk (mu μ) k) * ⟪(Rk 0 (y μ k) (y μ k)) f, f⟫ = 0.501 * (nz1 d * (nz1 c * (nz1 b * (dk (mu μ) k * ⟪(Rk 0 (y μ k) (y μ k)) f, f⟫)))) -/ ring
  have PX : Xq y K ny dk 0 2 (Pr o 1 2 1 (Pr o 1 1 1 (Pr o 1 3 1 e))) ≤ 0.501 * D (P3 o 1 1 1 1 e) := by
    simp only [Xq, D, mul_sum, mul_left_comm (0.501 : ℝ), cm 2 1 _ _ _ _ _ (by decide)]
    --> ⊢ ∑ x ∈ range K, ∑ x_1 ∈ range (ny (mu x)), dk (mu x) x_1 * ⟪(Rk 0 (y x x_1) (y x x_1)) ((Rk 2 (y x x_1) (y x x_1)) ((Pr o 1 1 1) ((Pr o 1 2 1) ((Pr o 1 3 1) e)))), (Pr o 1 1 1) ((Pr o 1 2 1) ((Pr o 1 3 1) e))⟫ ≤ ∑ x ∈ range K, ∑ x_1 ∈ range (ny (mu x)), dk (mu x) x_1 * (0.501 * ⟪(Rk 0 (y x x_1) (y x x_1)) ((P3 o 1 1 1 1) e), (P3 o 1 1 1 1) e⟫)
    refine sum_le_sum fun μ hμ => sum_le_sum fun k hk => ?_
    --> μ : ℕ;  hμ : μ ∈ range K;  k : ℕ;  hk : k ∈ range (ny (mu μ))
    --> ⊢ dk (mu μ) k * ⟪(Rk 0 (y μ k) (y μ k)) ((Rk 2 (y μ k) (y μ k)) …), …⟫ ≤ dk (mu μ) k * (0.501 * ⟪(Rk 0 (y μ k) (y μ k)) ((P3 o 1 1 1 1) e), (P3 o 1 1 1 1) e⟫)
    obtain ⟨a, b⟩ := hy μ (mem_range.1 hμ) k (mem_range.1 hk)
    --> a : 0 ≤ dk (mu μ) k;  b : ‖y μ k‖ ^ 2 ≤ 1.002
    exact mul_le_mul_of_nonneg_left (pauli2 (X := P3 o 1 1 1 1 e) _ (by rw [← P3_q23, h.b, map_neg]) b) a
  have sD : ∑ d ∈ range 4, nz1 d * ∑ c ∈ range 4, nz1 c * ∑ b ∈ range 4, nz1 b * D (P3 o 3 b c d e) = D (P3 o 1 1 1 1 e) := by
    simp only [P3, LinearMap.comp_apply, (lD 1 (by decide)).nz on, ((lD 2 (by decide)).pr (i := 1) (by decide) o 1 1).nz on,
      (((lD 3 (by decide)).pr (i := 1) (by decide) o 1 1).pr (i := 2) (by decide) o 1 1).nz on]
  have sN : ∀ d, ∑ c ∈ range 4, ∑ b ∈ range 4, nz1 b * (d2 * ‖P3 o 3 b c d e‖ ^ 2) = ∑ b ∈ range 4, nz1 b * (d2 * ‖Pr o 3 1 b (Pr o 3 3 d e)‖ ^ 2) := fun d => by
    --> d : ℕ
    --> ⊢ ∑ c ∈ range 4, ∑ b ∈ range 4, nz1 b * (d2 * ‖(P3 o 3 b c d) e‖ ^ 2) = ∑ b ∈ range 4, nz1 b * (d2 * ‖(Pr o 3 1 b) ((Pr o 3 3 d) e)‖ ^ 2)
    rw [sum_comm]; /-> ⊢ ∑ y ∈ range 4, ∑ x ∈ range 4, nz1 y * (d2 * ‖(P3 o 3 y x d) e‖ ^ 2) = … -/ simp only [← mul_sum, P3, LinearMap.comp_apply, ← cm 2 1 _ _ _ _ _ (by decide), ln]
  clear_value D
  simp (disch := decide) only [uD, show nz1 1 = 1 from if_neg one_ne_zero, one_mul, mul_add, add_mul, mul_assoc, sum_add_distrib, sum_sub_distrib, ← mul_sum, lv, ln, sN, sD,
    (lX 1 (by decide) (by decide)).nz on, ((lX 3 (by decide) (by decide)).pr (i := 1) (by decide) o 1 1).nz on] at A B C
  --> B : 2 * ∑ i ∈ range 4, ∑ i_1 ∈ range 4, … ≤ ⟪((mV 0 1) V) e, e⟫ + dd * ‖e‖ ^ 2
  --> C : ∑ x ∈ range 4, ∑ x_1 ∈ range 4, ∑ x_2 ∈ range 3, Uq y K ny (U 1 x_1 x x_2) 0 ((P3 o 3 x_1 x_2 x) e) + ∑ x ∈ range 4, ∑ x_1 ∈ range 4, ∑ x_2 ∈ range 3, Uq y K ny (U 1 x x_1 x_2) 0 ((P3 o 3 x x_2 x_1) e) ≤ ⟪((mV 0 2) V) e, e⟫ + dd * ‖e‖ ^ 2 + (∑ x ∈ range 4, nz1 x * ∑ i ∈ range 4, nz1 i * (d2 * ‖(Pr o 3 1 i) ((Pr o 3 3 x) e)‖ ^ 2) + Xq y K ny dk 0 2 ((Pr o 1 2 1) ((Pr o 1 1 1) ((Pr o 1 3 1) e))))
  rw [← Loc.sum3 on fun _ => loc_kin, ← Loc.sum3 on fun _ h => (off_mAt h (Vn V)).loc,
    coarse3 on (fun b c d f => cs (sec 2 b c d) * kin 0 (Pr o 2 0 2 f)) fun j h b c d => by simpa using Loc.lin {0} (fun _ => (loc_kin h).pr h o 2 2) fun _ => cs (sec 2 b c d)] at A
  have K1 : ∑ d ∈ range 3, ∑ c ∈ range 3, ∑ b ∈ range 3, cs (sec 2 b c d) * kin 0 (Pr o 2 0 2 (P3 o 2 b c d e)) = ∑ s ∈ range 9, cs s * Ks o e s := h.sumK cs
  have U1 : ∑ d ∈ range 4, ∑ c ∈ range 4, ∑ b ∈ range 4, Uq y K ny (Ut U b c d) 0 (P3 o 3 b c d e) = ∑ d ∈ range 4, ∑ c ∈ range 4, ∑ b ∈ range 3, Uq y K ny (U 0 c d b) 0 (P3 o 3 b c d e) +
      (∑ d ∈ range 4, ∑ b ∈ range 4, ∑ c ∈ range 3, Uq y K ny (U 1 b d c) 0 (P3 o 3 b c d e) + ∑ d ∈ range 4, ∑ b ∈ range 4, ∑ c ∈ range 3, Uq y K ny (U 1 d b c) 0 (P3 o 3 d c b e)) := by
    have : ∀ b c d, Uq y K ny (Ut U b c d) 0 (P3 o 3 b c d e) = (if b < 3 then Uq y K ny (U 0 c d b) 0 (P3 o 3 b c d e) else 0) +
        (if c < 3 then Uq y K ny (U 1 b d c) 0 (P3 o 3 b c d e) else 0) + (if d < 3 then Uq y K ny (U 1 b c d) 0 (P3 o 3 b d c e) else 0) := fun b c d => by
      --> b c d : ℕ
      --> ⊢ … = ((if b < 3 then … else 0) + if c < 3 then … else 0) + if d < 3 then Uq y K ny (U 1 b c d) 0 ((P3 o 3 b d c) e) else 0
      have : ∀ U, Uq y K ny U 0 (P3 o 3 b d c e) = Uq y K ny U 0 (P3 o 3 b c d e) := fun U => by
        --> h1 : ∀ d < 4, ∀ c < 4, ∀ b < 4, ∀ (f : Sw 1), … ≤ kin 0 f + ⟪((mAt 0) (Vn V)) f, f⟫ + Uq y K ny (Ut' U✝ dk b c d) 0 f
        --> h2 : ∀ x < 2, ∀ s < 4, ∀ t < 4, ∀ (f : Sw 2), … → ∑ a ∈ range 3, (Uq y K ny (U✝ x s t a) 0 ((Pr o 3 1 a) f) + Uq y K ny (U✝ x (if x = 0 then s else t) (if x = 0 then t else s) a) 1 ((Pr o 3 0 a) f)) ≤ …
        --> lift : ∀ (S : Split 2 2 4), ∀ x < 2, ∀ s < 4, ∀ t < 4, ∀ (f : Sw 4), … → ∑ a ∈ range 3, (Uq y K ny (U✝ x s t a) (S (Sum.inl 0)) ((Pr o 3 (S (Sum.inl 1)) a) f) + Uq y K ny (U✝ x (if x = 0 then s else t) (if x = 0 then t else s) a) (S (Sum.inl 1)) ((Pr o 3 (S (Sum.inl 0)) a) f)) ≤ …
        --> uD : ∀ (b c d : ℕ) (f : Sw (3 + 1)), Uq y K ny (Ut' U✝ dk b c d) 0 f = Uq y K ny (Ut U✝ b c d) 0 f - …
        --> B : 2 * ∑ i ∈ range 4, ∑ i_1 ∈ range 4, ∑ b ∈ range 3, Uq y K ny (U✝ 0 i_1 i b) 0 ((P3 o 3 b i_1 i) e) ≤ ⟪((mV 0 1) V) e, e⟫ + dd * ‖e‖ ^ 2
        --> C : ∑ x ∈ range 4, ∑ x_1 ∈ range 4, ∑ x_2 ∈ range 3, Uq y K ny (U✝ 1 x_1 x x_2) 0 ((P3 o 3 x_1 x_2 x) e) + ∑ x ∈ range 4, ∑ x_1 ∈ range 4, ∑ x_2 ∈ range 3, Uq y K ny (U✝ 1 x x_1 x_2) 0 ((P3 o 3 x x_2 x_1) e) ≤ …
        --> U : ℕ → Mt  ⊢ Uq y K ny U 0 ((P3 o 3 b d c) e) = Uq y K ny U 0 ((P3 o 3 b c d) e)
        rw [← Uq_pm (Equiv.swap 2 3)]; erw [← P3_q23]; rw [h.b, map_neg, Uq_neg]; /-> ⊢ Uq y K ny U ((Equiv.swap 2 3) 0) ((P3 o 3 b c d) e) = Uq y K ny U 0 ((P3 o 3 b c d) e) -/ rfl
      rw [this]; simp only [Uq, Ut, add_mul, sum_add_distrib]; split_ifs <;> simp
    simp [this, sum_range_succ]; ring
  have L1 : 4 * ∑ s ∈ range 9, ks s * Ws o e s ≤ S4 4 fun a b c d => l a b c d * ‖Pr o 3 0 a (P3 o 3 b c d e)‖ ^ 2 := by
    rw [← h.sumW s1]
    --> ⊢ ∑ d ∈ range 3, ∑ c ∈ range 3, ∑ b ∈ range 3, ∑ a ∈ range 3, ks (sec a b c d) * wt o e a b c d ≤ …
    refine le_trans (coarse3 on (fun b c d f => ∑ a ∈ range 3, ks (sec a b c d) * ‖Pr o 2 0 a f‖ ^ 2) (fun j h _ _ _ => Loc.lin _ (fun _ => (loc_nsq j).pr h _ _ _) _) e).ge ?_
    --> ⊢ ∑ d ∈ range 4, ∑ c ∈ range 4, ∑ b ∈ range 4, ∑ a ∈ range 3, ks (sec a (min b 2) (min c 2) (min d 2)) * ‖(Pr o 2 0 a) ((P3 o 3 b c d) e)‖ ^ 2 ≤ …
    simp only [← fun b c d f => (loc_nsq (0 : Fin 4)).coarse on (by decide) (fun a => ks (sec a b c d)) f]
    --> ⊢ ∑ x ∈ range 4, ∑ x_1 ∈ range 4, ∑ x_2 ∈ range 4, ∑ s ∈ range (3 + 1), ks (sec (min s 2) (min x_2 2) (min x_1 2) (min x 2)) * ‖(Pr o 3 0 s) ((P3 o 3 x_2 x_1 x) e)‖ ^ 2 ≤ …
    obtain ⟨w, hw⟩ : ∃ w : ℕ → ℕ → ℕ → ℕ → ℝ, ∀ a b c d, ‖Pr o 3 0 a (P3 o 3 b c d e)‖ ^ 2 = w a b c d := ⟨_, fun _ _ _ _ => rfl⟩
    have w1 : ∀ a b c d, w a b c d = w b a c d := fun a b c d => by rw [← hw, ← hw, ← pm_norm (Equiv.swap 0 1)]; erw [← P4_q01]; /-> a b c d : ℕ  ⊢ ‖(Pr o 3 0 b) ((P3 o 3 a c d) (q01 e))‖ ^ 2 = ‖(Pr o 3 0 b) ((P3 o 3 a c d) e)‖ ^ 2 -/ simp [h.a]
    have w2 : ∀ a b c d, w a b c d = w c d a b := fun a b c d => by
      --> a b c d : ℕ  ⊢ w a b c d = w c d a b
      rw [← hw, ← hw, ← pm_norm (Equiv.swap 0 2 * Equiv.swap 1 3)]; erw [← P4_fl]; /-> ⊢ ‖(Pr o 3 0 c) ((P3 o 3 d a b) (fl e))‖ ^ 2 = ‖(Pr o 3 0 c) ((P3 o 3 d a b) e)‖ ^ 2 -/ simp [h.c, norm_smul, mul_pow, s1]
    have w0 : ∀ a c d, a < 3 → w a a c d = 0 := fun a c d k => by simp [← hw, pauli h.a k]
    have e1 : ∀ F : ℕ → ℕ → Mt, S4 4 (fun a b c d => F a b c d * w a b c d) = S4 4 fun a b c d => F b a c d * w a b c d := fun F =>
      sum_congr rfl fun d _ => sum_congr rfl fun c _ => sum_comm.trans (sum_congr rfl fun b _ => sum_congr rfl fun a _ => by beta_reduce; /-> F : ℕ → ℕ → Mt;  d : ℕ;  x✝³ : d ∈ range 4;  c : ℕ;  x✝² : c ∈ range 4;  b : ℕ;  x✝¹ : b ∈ range 4;  a : ℕ;  x✝ : a ∈ range 4  ⊢ F b a c d * w b a c d = F b a c d * w a b c d -/ rw [w1])
    have e2 : ∀ F : ℕ → ℕ → Mt, S4 4 (fun a b c d => F a b c d * w a b c d) = S4 4 fun a b c d => F c d a b * w a b c d := fun F => by
      --> F : ℕ → ℕ → Mt
      --> ⊢ (S4 4 fun a b c d => F a b c d * w a b c d) = S4 4 fun a b c d => F c d a b * w a b c d
      have : ∀ F, S4 4 F = ∑ p ∈ range 4 ×ˢ range 4, ∑ q ∈ range 4 ×ˢ range 4, F q.2 q.1 p.2 p.1 := fun F => by simp only [S4, sum_product]
      rw [this, this, sum_comm]; /-> ⊢ ∑ y ∈ range 4 ×ˢ range 4, ∑ x ∈ range 4 ×ˢ range 4, F y.2 y.1 x.2 x.1 * w y.2 y.1 x.2 x.1 = ∑ p ∈ range 4 ×ˢ range 4, ∑ q ∈ range 4 ×ˢ range 4, F p.2 p.1 q.2 q.1 * w q.2 q.1 p.2 p.1 -/ exact sum_congr rfl fun _ _ => sum_congr rfl fun _ _ => by rw [w2]
    have : S4 4 (fun a b c d => 4 * (ks (sec (min a 2) (min b 2) (min c 2) (min d 2)) * w a b c d)) ≤
        S4 4 fun a b c d => l a b c d * w a b c d + l b a c d * w a b c d + l c d a b * w a b c d + l d c a b * w a b c d := by
      refine sum_le_sum fun d hd => sum_le_sum fun c hc => sum_le_sum fun b hb => sum_le_sum fun a ha => ?_
      --> d : ℕ;  hd : d ∈ range 4;  c : ℕ;  hc : c ∈ range 4;  b : ℕ;  hb : b ∈ range 4;  a : ℕ
      --> ha : a ∈ range 4  ⊢ (fun a b c d => …) a b c d ≤ (fun a b c d => …) a b c d
      rw [mem_range] at ha hb hc hd
      --> hd : d < 4;  hc : c < 4;  hb : b < 4;  ha : a < 4
      rcases h3 d hd c hc b hb a ha with ⟨rfl, k⟩ | ⟨rfl, k⟩ | k
      --> k : a < 3;  hb : a < 4  ⊢ … a a c d ≤ … a a c d
      · simp [w0 _ _ _ k]
      --> k : c < 3;  hd : c < 4  ⊢ … a b c c ≤ … a b c c
      · simp [w2 a b, w0 _ _ _ k]
      --> k : 4 * ks (sec (min a 2) (min b 2) (min c 2) (min d 2)) ≤ l a b c d + l b a c d + l c d a b + l d c a b
      · linarith [mul_le_mul_of_nonneg_right k (show 0 ≤ w a b c d by rw [← hw]; /-> ⊢ 0 ≤ ‖(Pr o 3 0 a) ((P3 o 3 b c d) e)‖ ^ 2 -/ positivity)]
    have a := e1 l; have b := e2 l; have c := e2 fun a b c d => l b a c d
    --> a : (S4 4 fun a b c d => l a b c d * w a b c d) = S4 4 fun a b c d => l b a c d * w a b c d
    --> b : (S4 4 fun a b c d => l a b c d * w a b c d) = S4 4 fun a b c d => l c d a b * w a b c d
    --> c : (S4 4 fun a b c d => l b a c d * w a b c d) = S4 4 fun a b c d => l d c a b * w a b c d
    simp only [hw, S4, sum_add_distrib, ← mul_sum] at this a b c ⊢; linarith only [this, a, b, c]
  rw [K1, U1] at A
  simp only [Hq, sum_add_distrib, mul_assoc (4 : ℝ), ← mul_sum]
  --> ⊢ m0 * kin 0 e + (∑ x ∈ range 9, cs x * Ks o e x + 4 * ∑ i ∈ range 9, ks i * Ws o e i) ≤ kin 0 e + ⟪((mAt 0) (Vn V)) e, e⟫ + ⟪((mV 0 1) V) e, e⟫ / 2 + ⟪((mV 0 2) V) e, e⟫ + 3 / 2 * dd * ‖e‖ ^ 2
  simp only [S4] at L1
  --> L1 : 4 * ∑ s ∈ range 9, ks s * Ws o e s ≤ ∑ x ∈ range 4, ∑ x_1 ∈ range 4, ∑ x_2 ∈ range 4, ∑ x_3 ∈ range 4, l x_3 x_2 x_1 x * ‖(Pr o 3 0 x_3) ((P3 o 3 x_2 x_1 x) e)‖ ^ 2
  linarith only [A, B, C, L1, PX]
end U
end

noncomputable section
open MeasureTheory Finset
namespace U

/-! Matrix certificates for the one-electron bounds. -/
def Bf (n : ℕ) (G : Mt) (x y : ℕ → ℝ) : ℝ := ∑ i ∈ range n, x i * ∑ j ∈ range n, G i j * y j
lemma Bf_eq (n G x y) : Bf n G x y = ∑ i ∈ range n, ∑ j ∈ range n, G i j * (x i * y j) := by simp only [Bf, mul_sum, mul_left_comm]
lemma psd_Bf {n G} (h : Numerics.psd n G) (x) : 0 ≤ Bf n G x x := by simpa only [Bf, mul_sum, mul_assoc] using h x
lemma Bf_add (n) (A B : Mt) (x y) : Bf n (fun i j => A i j + B i j) x y = Bf n A x y + Bf n B x y := by simp only [Bf_eq, add_mul, sum_add_distrib]
lemma Bf_sub (n) (A B : Mt) (x y) : Bf n (fun i j => A i j - B i j) x y = Bf n A x y - Bf n B x y := by simp only [Bf_eq, sub_mul, sum_sub_distrib]
lemma Bf_mul (n) (c : ℝ) (A : Mt) (x y) : Bf n (fun i j => c * A i j) x y = c * Bf n A x y := by simp only [Bf_eq, mul_sum, mul_assoc]
lemma Bf_if (n) (p : Prop) [Decidable p] (A : Mt) (x y) : Bf n (fun i j => if p then A i j else 0) x y = if p then Bf n A x y else 0 := by split_ifs <;> simp [Bf]
lemma Bf_diag (n) (d x y : ℕ → ℝ) : Bf n (fun i j => if i = j then d i else 0) x y = ∑ i ∈ range n, d i * (x i * y i) := by
  rw [Bf_eq]; /-> ⊢ ∑ i ∈ range n, ∑ j ∈ range n, (if i = j then d i else 0) * (x i * y j) = ∑ i ∈ range n, d i * (x i * y i) -/ exact sum_congr rfl fun i hi => by simp [mem_range.1 hi]
lemma Bf_sq (n m) (k : ℕ → ℝ) (A : Mt) (x) : Bf n (fun a b => ∑ c ∈ range m, k c * A c a * A c b) x x = ∑ c ∈ range m, k c * (∑ a ∈ range n, A c a * x a) ^ 2 := by
  simp only [Bf_eq, sq, sum_mul_sum]; simp only [mul_sum, sum_mul]
  --> ⊢ ∑ x_1 ∈ range n, ∑ x_2 ∈ range n, ∑ i ∈ range m, k i * A i x_1 * A i x_2 * (x x_1 * x x_2) = ∑ x_1 ∈ range m, ∑ x_2 ∈ range n, ∑ i ∈ range n, k x_1 * (A x_1 x_2 * x x_2 * (A x_1 i * x i))
  rw [sum_comm (s := range m)]; refine sum_congr rfl fun _ _ => ?_; rw [sum_comm]; /-> x✝ : x✝¹ ∈ range n  ⊢ ∑ y ∈ range m, ∑ x_1 ∈ range n, k y * A y x✝¹ * A y x_1 * (x x✝¹ * x x_1) = ∑ x_1 ∈ range m, ∑ i ∈ range n, k x_1 * (A x_1 x✝¹ * x x✝¹ * (A x_1 i * x i)) -/ exact sum_congr rfl fun _ _ => sum_congr rfl fun _ _ => by ring
def emb (o d : ℕ) (G : Mt) : Mt := fun i j => if o ≤ i ∧ i < o + d ∧ o ≤ j ∧ j < o + d then G (i - o) (j - o) else 0
lemma sum_emb {E : Type} [AddCommMonoid E] {n o d} (h : o + d ≤ n) (f : ℕ → E) (z : ∀ i < n, i < o ∨ o + d ≤ i → f i = 0) : ∑ i ∈ range n, f i = ∑ i ∈ range d, f (o + i) := by
  rw [← sum_subset (s₁ := Ico o (o + d)) (fun i => by simp; omega) fun i a b => z i (by simpa using a) (by simp at b; omega), sum_Ico_eq_sum_range]; /-> ⊢ ∑ k ∈ range (o + d - o), f (o + k) = ∑ i ∈ range d, f (o + i) -/ simp
lemma Bf_emb {n o d} (h : o + d ≤ n) (G x y) : Bf n (emb o d G) x y = Bf d G (fun i => x (o + i)) fun i => y (o + i) := by
  rw [Bf_eq, Bf_eq, sum_emb h _ fun i _ _ => sum_eq_zero fun j _ => by rw [emb, if_neg (by omega), zero_mul]]
  --> ⊢ ∑ i ∈ range d, ∑ x_1 ∈ range n, emb o d G (o + i) x_1 * (x (o + i) * y x_1) = ∑ i ∈ range d, ∑ j ∈ range d, G i j * (x (o + i) * y (o + j))
  refine sum_congr rfl fun i hi => ?_
  --> i : ℕ;  hi : i ∈ range d
  --> ⊢ ∑ x_1 ∈ range n, emb o d G (o + i) x_1 * (x (o + i) * y x_1) = ∑ j ∈ range d, G i j * (x (o + i) * y (o + j))
  rw [sum_emb h _ fun j _ _ => by rw [emb, if_neg (by omega), zero_mul]]
  --> ⊢ ∑ i_1 ∈ range d, emb o d G (o + i) (o + i_1) * (x (o + i) * y (o + i_1)) = …
  exact sum_congr rfl fun j hj => by simp [emb, mem_range.1 hi, mem_range.1 hj]
lemma sum_dl {n c} (h : c < n) (x : ℕ → ℝ) : ∑ a ∈ range n, dl c a * x a = x c := by simp [dl, h]

section chain
variable (G : Grid) (m nz : ℕ) (Z : ℕ → Mt) (S : ℕ → Mt) (pen : ℝ) (j : ℕ)
def chK (a : ℕ) : ℝ := if a < G.nr then (if j = 0 then 0 else G.τ * (G.I a).vol * cond 1 0 G.gz j) else pen
def chT (a b : ℕ) : ℝ := dl a b - if G.nr ≤ a ∧ b < G.nr then (G.J j).vol * (G.I b).vol * Z (a - G.nr) b j else 0
def chS (a b : ℕ) : ℝ := if j = G.nz then (if a = b then (if a < G.nr then 0 else -(Real.pi / 2)) else 0) else S j a b
def chB (a b : ℕ) : ℝ := ∑ c ∈ range (G.nr + nz), chK G pen j c * chT G Z j c a * chT G Z j c b +
  ∑ c ∈ range G.nr, G.τ * (G.J j).vol * (if c = 0 then 0 else cond 0 2 G.gr c) * (dl c a - dl (c - 1) a) * (dl c b - dl (c - 1) b) +
  (if a = b then (if a < G.nr then (G.J j).vol * (G.I a).vol * G.Pm m a j else 0) else 0) - chS G S (j + 1) a b
def chM (a b : ℕ) : ℝ := if a < G.nr + nz then (if b < G.nr + nz then chS G S j a b + (if a = b then chK G pen j a else 0) else -2 * chK G pen j a * chT G Z j a (b - (G.nr + nz)))
  else if b < G.nr + nz then 0 else chB G m nz Z S pen j (a - (G.nr + nz)) (b - (G.nr + nz))
lemma chain_cert (h : ∀ j < G.nz, Numerics.psd (G.nr + nz + (G.nr + nz)) (chM G m nz Z S pen j)) (F) :
    0 ≤ G.form m F + Real.pi / 2 * ∑ k ∈ range nz, G.S (fun i j => Z k i j * F i j) ^ 2 := by
  let x : Mt := fun j a => if a < G.nr then (if j = 0 then 0 else F a (j - 1)) else ∑ l ∈ range j, ∑ i ∈ range G.nr, (G.J l).vol * (G.I i).vol * (Z (a - G.nr) i l * F i l)
  have st : ∀ j ∈ range G.nz, Bf (G.nr + nz) (chS G S (j + 1)) (x (j + 1)) (x (j + 1)) - Bf (G.nr + nz) (chS G S j) (x j) (x j) ≤ G.col m F j := fun j hj => by
    --> j : ℕ;  hj : j ∈ range G.nz
    --> ⊢ Bf (G.nr + nz) (chS G S (j + 1)) (x (j + 1)) (x (j + 1)) - Bf (G.nr + nz) (chS G S j) (x j) (x j) ≤ G.col m F j
    have p := psd_Bf (h j (mem_range.1 hj)) fun a => if a < G.nr + nz then x j a else x (j + 1) (a - (G.nr + nz))
    --> p : 0 ≤ Bf (G.nr + nz + (G.nr + nz)) (chM G m nz Z S pen j) (fun a => if a < G.nr + nz then x j a else x (j + 1) (a - (G.nr + nz))) fun a => if a < G.nr + nz then x j a else x (j + 1) (a - (G.nr + nz))
    have bl : ∀ n (A B C : Mt) (x y : ℕ → ℝ), Bf (n + n) (fun a b => if a < n then (if b < n then A a b else B a (b - n)) else if b < n then 0 else C (a - n) (b - n))
        (fun a => if a < n then x a else y (a - n)) (fun a => if a < n then x a else y (a - n)) = Bf n A x x + Bf n B x y + Bf n C y y := fun n A B C x y => by
      --> p : 0 ≤ Bf (G.nr + nz + (G.nr + nz)) (chM G m nz Z S pen j) (fun a => if a < G.nr + nz then x✝ j a else x✝ (j + 1) (a - (G.nr + nz))) fun a => if a < G.nr + nz then x✝ j a else x✝ (j + 1) (a - (G.nr + nz))
      --> n : ℕ;  A B C : Mt;  x y : ℕ → ℝ
      --> ⊢ (Bf (n + n) (fun a b => if a < n then if b < n then A a b else B a (b - n) else if b < n then 0 else C (a - n) (b - n)) (fun a => if a < n then x a else y (a - n)) fun a => if a < n then x a else y (a - n)) = Bf n A x x + Bf n B x y + Bf n C y y
      simp only [Bf_eq, sum_range_add, sum_add_distrib]; simp [sum_range, add_assoc]
    replace p := p.trans (bl (G.nr + nz) (fun a b => chS G S j a b + (if a = b then chK G pen j a else 0)) (fun a b => -2 * chK G pen j a * chT G Z j a b) (chB G m nz Z S pen j) _ _).le
    --> p : 0 ≤ Bf (G.nr + nz) (fun a b => chS G S j a b + if a = b then chK G pen j a else 0) (x j) (x j) + Bf (G.nr + nz) (fun a b => -2 * chK G pen j a * chT G Z j a b) (x j) (x (j + 1)) + Bf (G.nr + nz) (chB G m nz Z S pen j) (x (j + 1)) (x (j + 1))
    unfold chB at p
    --> p : 0 ≤ … + Bf (G.nr + nz) (fun a b => (∑ c ∈ range (G.nr + nz), chK G pen j c * chT G Z j c a * chT G Z j c b + ∑ c ∈ range G.nr, (G.τ * (G.J j).vol * if c = 0 then 0 else cond 0 2 G.gr c) * (dl c a - dl (c - 1) a) * (dl c b - dl (c - 1) b) + if a = b then if a < G.nr then (G.J j).vol * (G.I a).vol * G.Pm m a j else 0 else 0) - chS G S (j + 1) a b) (x (j + 1)) (x (j + 1))
    rw [Bf_add, Bf_sub, Bf_add, Bf_add, Bf_diag, Bf_diag, Bf_sq, Bf_sq] at p
    have T : ∀ a < G.nr + nz, ∑ b ∈ range (G.nr + nz), chT G Z j a b * x (j + 1) b = if a < G.nr then F a j else x j a := fun a ha => by
      --> a : ℕ;  ha : a < G.nr + nz
      --> ⊢ ∑ b ∈ range (G.nr + nz), chT G Z j a b * x (j + 1) b = if a < G.nr then F a j else x j a
      simp only [chT, sub_mul, sum_sub_distrib, sum_dl ha]
      --> ⊢ x (j + 1) a - ∑ x_1 ∈ range (G.nr + nz), (if G.nr ≤ a ∧ x_1 < G.nr then (G.J j).vol * (G.I x_1).vol * Z (a - G.nr) x_1 j else 0) * x (j + 1) x_1 = if a < G.nr then F a j else x j a
      by_cases l : a < G.nr
      --> l : a < G.nr
      · simp [x, l, l.not_ge]
      --> l : ¬a < G.nr
      rw [sum_range_add]; simp only [x, if_neg l, sum_range_succ]; simp [sum_range, not_lt.1 l, mul_assoc]
    have e1 : ∑ a ∈ range (G.nr + nz), chK G pen j a * (x j a * x j a) + Bf (G.nr + nz) (fun a b => -2 * chK G pen j a * chT G Z j a b) (x j) (x (j + 1)) +
        ∑ c ∈ range (G.nr + nz), chK G pen j c * (∑ a ∈ range (G.nr + nz), chT G Z j c a * x (j + 1) a) ^ 2 = ∑ i ∈ range G.nr, G.τ * (G.I i).vol * cond 1 0 G.gz j * (F i j - F i (j - 1)) ^ 2 := by
      simp only [Bf, mul_assoc (-2 * _ : ℝ), ← mul_sum, ← sum_add_distrib]
      --> ⊢ ∑ x_1 ∈ range (G.nr + nz), (chK G pen j x_1 * (x j x_1 * x j x_1) + x j x_1 * (-2 * chK G pen j x_1 * ∑ i ∈ range (G.nr + nz), chT G Z j x_1 i * x (j + 1) i) + chK G pen j x_1 * (∑ a ∈ range (G.nr + nz), chT G Z j x_1 a * x (j + 1) a) ^ 2) = …
      rw [sum_range_add, sum_eq_zero (s := range nz) fun k hk => by rw [T _ (by simpa using hk), if_neg (by omega)]; ring, add_zero]
      --> ⊢ ∑ x_1 ∈ range G.nr, … = …
      refine sum_congr rfl fun i hi => ?_
      --> i : ℕ;  hi : i ∈ range G.nr
      --> ⊢ chK G pen j i * (x j i * x j i) + x j i * (-2 * chK G pen j i * ∑ i_1 ∈ range (G.nr + nz), chT G Z j i i_1 * x (j + 1) i_1) + chK G pen j i * (∑ a ∈ range (G.nr + nz), chT G Z j i a * x (j + 1) a) ^ 2 = …
      rw [mem_range] at hi; rw [T _ (by omega)]; by_cases z : j = 0 <;> simp [chK, x, hi, z]; /-> hi : i < G.nr;  z : ¬j = 0  ⊢ G.τ * (G.I i).vol * cond 1 0 G.gz j * (F i (j - 1) * F i (j - 1)) + -(F i (j - 1) * (2 * (G.τ * (G.I i).vol * cond 1 0 G.gz j) * F i j)) + G.τ * (G.I i).vol * cond 1 0 G.gz j * F i j ^ 2 = … -/ ring
    have e2 : ∑ c ∈ range G.nr, G.τ * (G.J j).vol * (if c = 0 then 0 else cond 0 2 G.gr c) * (∑ a ∈ range (G.nr + nz), (dl c a - dl (c - 1) a) * x (j + 1) a) ^ 2 =
        ∑ i ∈ range G.nr, G.τ * (G.J j).vol * cond 0 2 G.gr i * (F i j - F (i - 1) j) ^ 2 := sum_congr rfl fun i hi => by
      --> i : ℕ;  hi : i ∈ range G.nr
      --> ⊢ (G.τ * (G.J j).vol * if i = 0 then 0 else cond 0 2 G.gr i) * (∑ a ∈ range (G.nr + nz), (dl i a - dl (i - 1) a) * x (j + 1) a) ^ 2 = G.τ * (G.J j).vol * cond 0 2 G.gr i * (F i j - F (i - 1) j) ^ 2
      rw [mem_range] at hi; simp only [sub_mul, sum_sub_distrib]; rw [sum_dl (by omega), sum_dl (by omega)]; by_cases z : i = 0; simp [z]; /-> hi : i < G.nr;  z : ¬i = 0  ⊢ … * (x (j + 1) i - x (j + 1) (i - 1)) ^ 2 = … -/ simp [z, x, hi, show i - 1 < G.nr by omega]
    have e3 : ∑ a ∈ range (G.nr + nz), (if a < G.nr then (G.J j).vol * (G.I a).vol * G.Pm m a j else 0) * (x (j + 1) a * x (j + 1) a) =
        ∑ i ∈ range G.nr, (G.J j).vol * (G.I i).vol * (G.Pm m i j * F i j ^ 2) := by rw [sum_range_add]; /-> ⊢ ∑ x_1 ∈ range G.nr, (if x_1 < G.nr then (G.J j).vol * (G.I x_1).vol * G.Pm m x_1 j else 0) * (x (j + 1) x_1 * x (j + 1) x_1) + ∑ x_1 ∈ range nz, (if G.nr + x_1 < G.nr then (G.J j).vol * (G.I (G.nr + x_1)).vol * G.Pm m (G.nr + x_1) j else 0) * (x (j + 1) (G.nr + x_1) * x (j + 1) (G.nr + x_1)) = … -/ simp [sum_range, x, sq, mul_assoc]
    simp only [Grid.col, sum_add_distrib]; /-> ⊢ … ≤ ∑ x ∈ range G.nr, G.τ * (G.J j).vol * cond 0 2 G.gr x * (F x j - F (x - 1) j) ^ 2 + ∑ x ∈ range G.nr, G.τ * (G.I x).vol * cond 1 0 G.gz j * (F x j - F x (j - 1)) ^ 2 + ∑ x ∈ range G.nr, (G.J j).vol * (G.I x).vol * (G.Pm m x j * F x j ^ 2) -/ linarith only [p, e1, e2, e3]
  have := sum_le_sum st
  --> this : ∑ i ∈ range G.nz, (Bf (G.nr + nz) (chS G S (i + 1)) (x (i + 1)) (x (i + 1)) - Bf (G.nr + nz) (chS G S i) (x i) (x i)) ≤ ∑ i ∈ range G.nz, G.col m F i
  rw [sum_range_sub fun j => Bf (G.nr + nz) (chS G S j) (x j) (x j)] at this
  --> this : Bf (G.nr + nz) (chS G S G.nz) (x G.nz) (x G.nz) - Bf (G.nr + nz) (chS G S 0) (x 0) (x 0) ≤ ∑ i ∈ range G.nz, G.col m F i
  unfold chS at this; simp only [if_true] at this
  --> this : Bf (G.nr + nz) (fun a b => if a = b then if a < G.nr then 0 else -(Real.pi / 2) else 0) (x G.nz) (x G.nz) - Bf (G.nr + nz) (fun a b => if 0 = G.nz then if a = b then if a < G.nr then 0 else -(Real.pi / 2) else 0 else S 0 a b) (x 0) (x 0) ≤ ∑ i ∈ range G.nz, G.col m F i
  rw [Bf_diag, sum_range_add, sum_eq_zero fun i hi => by simp [mem_range.1 hi]] at this
  --> this : 0 + ∑ x_1 ∈ range nz, (if G.nr + x_1 < G.nr then 0 else -(Real.pi / 2)) * (x G.nz (G.nr + x_1) * x G.nz (G.nr + x_1)) - … ≤ ∑ i ∈ range G.nz, G.col m F i
  simp [Bf, x, ← sq, ← mul_sum] at this
  --> this : -(Real.pi / 2 * ∑ i ∈ range nz, (∑ x ∈ range G.nz, ∑ x_1 ∈ range G.nr, (G.J x).vol * (G.I x_1).vol * (Z i x_1 x * F x_1 x)) ^ 2) ≤ ∑ i ∈ range G.nz, G.col m F i
  simp only [Grid.form, Grid.S]; /-> ⊢ 0 ≤ ∑ j ∈ range G.nz, G.col m F j + Real.pi / 2 * ∑ x ∈ range nz, (∑ x_1 ∈ range G.nz, ∑ x_2 ∈ range G.nr, (G.J x_1).vol * (G.I x_2).vol * (Z x x_2 x_1 * F x_2 x_1)) ^ 2 -/ linarith
end chain

def ph (t d : ℝ) : ℝ := 1 / max d (t / 4) - t / 8 / max d (t / 4) ^ 2
lemma ph_anti {t a b} (h : 0 < t) (l : a ≤ b) : ph t b ≤ ph t a := by
  have k := max_le_max l (le_refl (t / 4)); have k' := le_max_right a (t / 4)
  --> k : max a (t / 4) ≤ max b (t / 4);  k' : t / 4 ≤ max a (t / 4)
  unfold ph; generalize max a (t / 4) = x at *; generalize max b (t / 4) = y at *
  --> x : ℝ;  k' : t / 4 ≤ x;  y : ℝ;  k : x ≤ y  ⊢ 1 / y - t / 8 / y ^ 2 ≤ 1 / x - t / 8 / x ^ 2
  have x0 : 0 < x := by linarith
  have y0 : 0 < y := by linarith
  rw [← sub_nonneg, show 1 / x - t / 8 / x ^ 2 - (1 / y - t / 8 / y ^ 2) = (y - x) * (x * y - t / 8 * (x + y)) / (x * y) ^ 2 by field_simp; /-> ⊢ (x * 8 - t) * y ^ 2 - x ^ 2 * (8 * y - t) = (y - x) * (x * 8 * y - t * (x + y)) -/ ring]
  --> ⊢ 0 ≤ (y - x) * (x * y - t / 8 * (x + y)) / (x * y) ^ 2
  exact div_nonneg (mul_nonneg (by linarith) (by nlinarith)) (sq_nonneg _)
def Wf (t E : ℝ) (d : ℕ → ℝ) : ℝ := -E - ∑ k ∈ range 5, nZ k * ph t (d k)
def cellP (t E : ℝ) (gr gz : ℕ → ℝ) (i j : ℕ) : ℝ := Wf t E fun k => √(gr i ^ 2 + max 0 (max (gz j - nC k) (nC k - gz (j + 1))) ^ 2)
lemma nZ_pos (k) : 0 < nZ k := by unfold nZ; positivity
lemma Wf_mono {t E} {d d' : ℕ → ℝ} (h : 0 < t) (l : ∀ k, d k ≤ d' k) : Wf t E d ≤ Wf t E d' :=
  sub_le_sub_left (sum_le_sum fun k _ => mul_le_mul_of_nonneg_left (ph_anti h (l k)) (nZ_pos k).le) _
lemma ph_cont {t} (h : 0 < t) : Continuous (ph t) := by
  have : ∀ d, max d (t / 4) ≠ 0 := fun d => by positivity
  unfold ph; /-> ⊢ Continuous fun d => 1 / max d (t / 4) - t / 8 / max d (t / 4) ^ 2 -/ fun_prop (disch := simp [this])
lemma VOk.low {V η α} (h : VOk V η α) {t} (t0 : 0 < t) (E) (f : Sw 1) : ∃ a, HI volume (fun x => Wf t E (fun k => ‖x - zz (nC k)‖) * f ![x] ^ 2) a ∧
    a ≤ ⟪mAt 0 (Vn V) f, f⟫ + 9 * (t + η) * kin 0 f + (36 * η - E) * ‖f‖ ^ 2 := by
  have : ∀ c : Space, ∃ a, HI volume (fun x => ph t ‖x - c‖ * f ![x] ^ 2) a ∧ ⟪mAt 0 (shf V c) f, f⟫ ≤ a + (t + η) * kin 0 f + 4 * η * ‖f‖ ^ 2 := fun c => by
    --> c : Space
    --> ⊢ ∃ a, HI volume (fun x => ph t ‖x - c‖ * f ![x] ^ 2) a ∧ ⟪((mAt 0) (shf V c)) f, f⟫ ≤ a + (t + η) * kin 0 f + 4 * η * ‖f‖ ^ 2
    have cp := ph_cont t0
    --> cp : Continuous (ph t)
    have I : Integrable fun v : Cf 1 => ph t ‖v 0 - c‖ * f v ^ 2 := f.intsq.bdd_mul (c := ph t 0) (Continuous.aestronglyMeasurable (by fun_prop)) (.of_forall fun v => by
      --> v : Cf 1  ⊢ ‖ph t ‖v 0 - c‖‖ ≤ ph t 0
      rw [Real.norm_of_nonneg]; /-> ⊢ ph t ‖v 0 - c‖ ≤ ph t 0 -/ exact ph_anti t0 (norm_nonneg _)
      --> ⊢ 0 ≤ ph t ‖v 0 - c‖
      have k := le_max_right ‖v 0 - c‖ (t / 4); unfold ph; generalize max _ (t / 4) = x at *
      --> x : ℝ;  k : t / 4 ≤ x  ⊢ 0 ≤ 1 / x - t / 8 / x ^ 2
      rw [sub_nonneg, div_le_div_iff₀ (pow_pos (by linarith) _) (by linarith)]; /-> ⊢ t / 8 * x ≤ 1 * x ^ 2 -/ nlinarith)
    obtain ⟨x, hx, J⟩ := (har_nuc 0 c).2.2 f
    --> x : ℝ;  hx : x ≤ 8 * kin 0 f;  J : HI volume (fun v => (‖(fun v => v 0 - c) v‖ ^ 2)⁻¹ * f v ^ 2) x
    have K := (HI.add ⟨I, rfl⟩ (J.mul ((t + η) / 8))).add ((hi_ip f f).mul (4 * η))
    --> K : HI volume (fun x => ph t ‖x 0 - c‖ * f x ^ 2 + (t + η) / 8 * ((‖(fun v => v 0 - c) x‖ ^ 2)⁻¹ * f x ^ 2) + 4 * η * (f x * f x)) ((∫ (x : Cf 1), ph t ‖x 0 - c‖ * f x ^ 2) + (t + η) / 8 * x + 4 * η * ⟪f, f⟫)
    refine ⟨_, hi1 ⟨I, rfl⟩, (integral_mono_ae (Sw.int2 _ _) K.1 ((ae_nuc 0 c).mono fun v hv => ?_)).trans (by rw [K.2, nsq]; /-> ⊢ (∫ (x : Cf 1), ph t ‖x 0 - c‖ * f x ^ 2) + (t + η) / 8 * x + 4 * η * ⟪f, f⟫ ≤ (∫ (x : Cf 1), ph t ‖x 0 - c‖ * f x ^ 2) + (t + η) * kin 0 f + 4 * η * ⟪f, f⟫ -/ nlinarith [h.pos])⟩
    --> v : Cf 1;  hv : v 0 - c ≠ 0
    --> ⊢ (fun v => (((mAt 0) (shf V c)) f) v * f v) v ≤ (fun x => ph t ‖x 0 - c‖ * f x ^ 2 + (t + η) / 8 * ((‖(fun v => v 0 - c) x‖ ^ 2)⁻¹ * f x ^ 2) + 4 * η * (f x * f x)) v
    have r0 := norm_pos_iff.2 hv
    --> r0 : 0 < ‖v 0 - c‖
    have : V ![v 0 - c] ≤ ph t ‖v 0 - c‖ + (t + η) / 8 * (‖v 0 - c‖ ^ 2)⁻¹ + 4 * η := by
      have := (abs_le.1 (h.app _ hv)).1
      --> this : -(η * ((‖v 0 - c‖ ^ 2)⁻¹ / 8 + 4)) ≤ 1 / ‖v 0 - c‖ - V ![v 0 - c]
      generalize ‖v 0 - c‖ = r at *
      --> r : ℝ;  r0 : 0 < r;  this : -(η * ((r ^ 2)⁻¹ / 8 + 4)) ≤ 1 / r - V ![v 0 - c]
      --> ⊢ V ![v 0 - c] ≤ ph t r + (t + η) / 8 * (r ^ 2)⁻¹ + 4 * η
      rcases le_total r (t / 4) with l | l
      --> l : r ≤ t / 4
      · have : ph t r = 1 / r - t / 8 * (r ^ 2)⁻¹ + (t - 4 * r) ^ 2 / (8 * t * r ^ 2) := by rw [ph, max_eq_right l]; field_simp; /-> ⊢ 4 * (8 - 4) * r ^ 2 = t * (8 * r - t) + (t - 4 * r) ^ 2 -/ ring
        linarith [show 0 ≤ (t - 4 * r) ^ 2 / (8 * t * r ^ 2) by positivity]
      --> l : t / 4 ≤ r
      · rw [ph, max_eq_left l]; /-> ⊢ V ![v 0 - c] ≤ 1 / r - t / 8 / r ^ 2 + (t + η) / 8 * (r ^ 2)⁻¹ + 4 * η -/ linear_combination this
    simp only [mAt_ap, shf, mk1_ap, Matrix.cons_val_zero]; /-> ⊢ V ![v 0 - c] * f v * f v ≤ ph t ‖v 0 - c‖ * f v ^ 2 + (t + η) / 8 * ((‖v 0 - c‖ ^ 2)⁻¹ * f v ^ 2) + 4 * η * (f v * f v) -/ linarith [mul_le_mul_of_nonneg_right this (sq_nonneg (f v))]
  choose a I l using fun k => this (zz (nC k))
  --> a : ℕ → ℝ;  I : ∀ (k : ℕ), HI volume (fun x => ph t ‖x - zz (nC k)‖ * f ![x] ^ 2) (a k)
  --> l : ∀ (k : ℕ), ⟪((mAt 0) (shf V (zz (nC k)))) f, f⟫ ≤ a k + (t + η) * kin 0 f + 4 * η * ‖f‖ ^ 2
  refine ⟨_, (((hi_ip1 f f).mul (-E)).sub (HI.sum (range 5) fun k _ => (I k).mul (nZ k))).congr (fun x => by simp only [Wf, sub_mul, sum_mul, mul_assoc, ← _root_.sq]) rfl, ?_⟩
  --> ⊢ -E * ⟪f, f⟫ - ∑ i ∈ range 5, nZ i * a i ≤ …
  simp [Vn, sum_range_succ, nZ, inner_add_left, real_inner_smul_left]; /-> ⊢ -(E * ‖f‖ ^ 2) ≤ -⟪((mAt 0) (shf V (zz (nC 4)))) f, f⟫ + (-⟪((mAt 0) (shf V (zz (nC 3)))) f, f⟫ + (-⟪((mAt 0) (shf V (zz (nC 2)))) f, f⟫ + (-(2 * ⟪((mAt 0) (shf V (zz (nC 1)))) f, f⟫) + -(4 * ⟪((mAt 0) (shf V (zz (nC 0)))) f, f⟫)))) + 9 * (t + η) * kin 0 f + (36 * η - E) * ‖f‖ ^ 2 + (4 * a 0 + 2 * a 1 + a 2 + a 3 + a 4) -/ linarith [l 0, l 1, l 2, l 3, l 4]

/-- Families of functions whose inner products are block diagonal in the harmonics. -/
def BG {n} (u v : ℕ → ℕ → Sw n) (G : ℕ → Mt) : Prop := ∀ μ ν i j, ⟪u μ i, v ν j⟫ = dl μ ν * G (mu μ) i j
def lc {n} (N : ℕ → ℕ) (A : ℕ → Mt) (u : ℕ → ℕ → Sw n) (μ k : ℕ) : Sw n := ∑ i ∈ range (N (mu μ)), A (mu μ) k i • u μ i
def tot {n} (K : ℕ) (N : ℕ → ℕ) (s : Mt) (u : ℕ → ℕ → Sw n) : Sw n := ∑ μ ∈ range K, ∑ k ∈ range (N (mu μ)), s μ k • u μ k
lemma ip_Bf {n} (N) (x y : ℕ → ℝ) (u v : ℕ → Sw n) : ⟪∑ i ∈ range N, x i • u i, ∑ i ∈ range N, y i • v i⟫ = Bf N (fun i j => ⟪u i, v j⟫) x y := by
  rw [sum_inner]; simp only [real_inner_smul_left]; /-> ⊢ ∑ x_1 ∈ range N, x x_1 * ⟪u x_1, ∑ i ∈ range N, y i • v i⟫ = Bf N (fun i j => ⟪u i, v j⟫) x y -/ simp only [inner_sum, real_inner_smul_right, Bf, mul_comm (y _)]
lemma BG.ip {n} {u v : ℕ → ℕ → Sw n} {G} (h : BG u v G) (N : ℕ → ℕ) (x y : Mt) (μ ν) :
    ⟪∑ i ∈ range (N (mu μ)), x μ i • u μ i, ∑ i ∈ range (N (mu ν)), y ν i • v ν i⟫ = dl μ ν * Bf (N (mu μ)) (G (mu μ)) (x μ) (y μ) := by
  by_cases e : μ = ν
  --> e : μ = ν
  · subst e; /-> ⊢ ⟪…, ∑ i ∈ range (N (mu μ)), y μ i • v μ i⟫ = dl μ μ * … -/ simp [ip_Bf, h _, dl]
  --> e : ¬μ = ν
  · simp [sum_inner, inner_sum, real_inner_smul_left, real_inner_smul_right, h _, dl, e]
lemma BG.lc {n} {u v : ℕ → ℕ → Sw n} {G} (h : BG u v G) (N A B) : BG (lc N A u) (lc N B v) fun m k l => Bf (N m) (G m) (A m k) (B m l) :=
  fun μ ν k l => h.ip N (fun μ => A (mu μ) k) (fun μ => B (mu μ) l) μ ν
lemma BG.tot {n} {u v : ℕ → ℕ → Sw n} {G} (h : BG u v G) (K N s) : ⟪tot K N s u, tot K N s v⟫ = ∑ μ ∈ range K, Bf (N (mu μ)) (G (mu μ)) (s μ) (s μ) := by
  rw [U.tot, sum_inner]; refine sum_congr rfl fun μ hμ => ?_
  --> μ : ℕ;  hμ : μ ∈ range K
  --> ⊢ ⟪∑ k ∈ range (N (mu μ)), s μ k • u μ k, U.tot K N s v⟫ = Bf (N (mu μ)) (G (mu μ)) (s μ) (s μ)
  rw [U.tot, inner_sum]; simp only [h.ip]; /-> ⊢ ∑ x ∈ range K, dl μ x * Bf (N (mu μ)) (G (mu μ)) (s μ) (s μ) = Bf (N (mu μ)) (G (mu μ)) (s μ) (s μ) -/ exact sum_dl (mem_range.1 hμ) _
lemma BG.one {n} {u v : ℕ → ℕ → Sw n} {G} (h : BG u v G) {K} (N s) {μ} (hμ : μ < K) (i) : ⟪u μ i, U.tot K N s v⟫ = ∑ k ∈ range (N (mu μ)), G (mu μ) i k * s μ k := by
  simp only [U.tot, inner_sum, real_inner_smul_right, h _, mul_left_comm _ (dl _ _), ← mul_sum]; rw [sum_dl hμ]; /-> ⊢ ∑ i_1 ∈ range (N (mu μ)), s μ i_1 * G (mu μ) i i_1 = ∑ k ∈ range (N (mu μ)), G (mu μ) i k * s μ k -/ simp only [mul_comm]

def I0 (m : ℕ) (a b k : ℝ) : ℝ := Real.exp (b * b / a - k) / (a ^ m * p32 a)
def I1 (m : ℕ) (a b k p p' c0 c1 d0 d1 : ℝ) : ℝ := I0 m a b k * ((c0 + c1 * ((m + 3 / 2) / a + (b / a - p) ^ 2)) * (d0 + d1 * ((m + 3 / 2) / a + (b / a - p') ^ 2)) +
  c1 * d1 * ((m + 3 / 2) / a + 2 * (b / a - p) * (b / a - p')) / a)
lemma hi_I1 {a} (h : 0 < a) (μ ν b k p p' c0 c1 d0 d1) : HI volume (fun x : Space => YY μ x * YY ν x * ((c0 + c1 * ‖x - zz p‖ ^ 2) * (d0 + d1 * ‖x - zz p'‖ ^ 2)) *
    Real.exp (-(a * ‖x‖ ^ 2 - 2 * b * x 2 + k))) (dl μ ν * ((mu μ).factorial * p32 Real.pi * I1 (mu μ) a b k p p' c0 c1 d0 d1)) := by
  refine ((Y_mom2 h (b / a) μ ν p p' c0 c1 d0 d1).mul (Real.exp (b * b / a - k))).congr (fun x => ?_) ?_
  --> x : Space
  --> ⊢ Real.exp (b * b / a - k) * (… * Real.exp (-(a * ‖x - zz (b / a)‖ ^ 2))) = YY μ x * YY ν x * ((c0 + c1 * ‖x - zz p‖ ^ 2) * (d0 + d1 * ‖x - zz p'‖ ^ 2)) * …
  · rw [mul_left_comm, ← Real.exp_add]; congr 2; rw [nzz, norm3]; field_simp; /-> ⊢ b ^ 2 - a * k + -(a ^ 2 * (x.ofLp 0 ^ 2 + x.ofLp 1 ^ 2) + (a * x.ofLp 2 - b) ^ 2) = -(a * (a * (x.ofLp 0 ^ 2 + x.ofLp 1 ^ 2 + x.ofLp 2 ^ 2) - b * x.ofLp 2 * 2 + k)) -/ ring
  --> ⊢ Real.exp (b * b / a - k) * (dl μ ν * (mass (mu μ) a * ((c0 + c1 * ((↑(mu μ) + 3 / 2) / a + (b / a - p) ^ 2)) * (d0 + d1 * ((↑(mu μ) + 3 / 2) / a + (b / a - p') ^ 2)) + c1 * d1 * ((↑(mu μ) + 3 / 2) / a + 2 * (b / a - p) * (b / a - p')) / a))) = dl μ ν * …
  · rw [I1, I0, mass, p32_div Real.pi_pos.le]; /-> ⊢ Real.exp (b * b / a - k) * (dl μ ν * (↑(mu μ).factorial / a ^ mu μ * (p32 Real.pi / p32 a) * …)) = dl μ ν * (↑(mu μ).factorial * p32 Real.pi * (Real.exp (b * b / a - k) / (a ^ mu μ * p32 a) * ((c0 + c1 * ((↑(mu μ) + 3 / 2) / a + (b / a - p) ^ 2)) * (d0 + d1 * ((↑(mu μ) + 3 / 2) / a + (b / a - p') ^ 2)) + c1 * d1 * ((↑(mu μ) + 3 / 2) / a + 2 * (b / a - p) * (b / a - p')) / a))) -/ ring
/-- Primitive Gaussians for each harmonic, and a potential that is a sum of Gaussians. -/
structure Prim where
  np : ℕ → ℕ
  la : Mt
  ce : Mt
  nv : ℕ
  vw : ℕ → ℝ
  va : ℕ → ℝ
  vc : ℕ → ℝ
namespace Prim
variable (P : Prim)
def al (m p : ℕ) : ℝ := Real.exp (P.la m p)
def g (μ p : ℕ) : Sw 1 := HY μ 0 (gp (P.la (mu μ) p) (P.ce (mu μ) p))
def ex (W : Sw 1) (μ i : ℕ) : Sw 1 := if i % 3 = 2 then mAt 0 W (P.g μ (i / 3)) else if i % 3 = 1 then TT 0 (P.g μ (i / 3)) else P.g μ (i / 3)
def c0 (m i : ℕ) : ℝ := if i % 3 = 1 then P.al m (i / 3) * (2 * m + 3) else 1
def c1 (m i : ℕ) : ℝ := if i % 3 = 1 then -2 * P.al m (i / 3) ^ 2 else 0
def pp (m k p q : ℕ) : ℝ := P.al m p * P.ce m p ^ k + P.al m q * P.ce m q ^ k
def vv (k u : ℕ) : ℝ := P.va u * P.vc u ^ k
def G1 (m i j : ℕ) (a b k : ℝ) : ℝ := I1 m (P.pp m 0 (i / 3) (j / 3) + a) (P.pp m 1 (i / 3) (j / 3) + b) (P.pp m 2 (i / 3) (j / 3) + k) (P.ce m (i / 3)) (P.ce m (j / 3))
  (P.c0 m i) (P.c1 m i) (P.c0 m j) (P.c1 m j)
def VK (m p q u v : ℕ) : ℝ := I0 m (P.pp m 0 p q + (P.vv 0 u + P.vv 0 v)) (P.pp m 1 p q + (P.vv 1 u + P.vv 1 v)) (P.pp m 2 p q + (P.vv 2 u + P.vv 2 v))
def VV (m p q : ℕ) : ℝ := if q ≤ p then GR P.nv (P.VK m p q) P.vw else 0
def gram (m i j : ℕ) : ℝ := m.factorial * p32 Real.pi * if i % 3 = 2 ∧ j % 3 = 2 then P.VV m (max (i / 3) (j / 3)) (min (i / 3) (j / 3)) else
  if i % 3 = 2 ∨ j % 3 = 2 then ∑ u ∈ range P.nv, P.vw u * P.G1 m i j (P.vv 0 u) (P.vv 1 u) (P.vv 2 u) else P.G1 m i j 0 0 0
lemma bg {W : Sw 1} (r : Rep (g1L P.nv P.vw P.va P.vc) W) (pos : ∀ u < P.nv, 0 < P.va u) : BG (P.ex W) (P.ex W) P.gram := fun μ ν i j => by
  --> ⊢ ⟪P.ex W μ i, P.ex W ν j⟫ = dl μ ν * P.gram (mu μ) i j
  let E : ℝ → ℝ → ℝ → Space → ℝ := fun a b k x => Real.exp (-(a * ‖x‖ ^ 2 - 2 * b * x 2 + k))
  have Ea : ∀ a b k a' b' k' x, E (a + a') (b + b') (k + k') x = E a b k x * E a' b' k' x := fun _ _ _ _ _ _ _ => by simp only [E, ← Real.exp_add]; congr 1; /-> x✝⁶ x✝⁵ x✝⁴ x✝³ x✝² x✝¹ : ℝ;  x✝ : Space  ⊢ -((x✝⁶ + x✝³) * ‖x✝‖ ^ 2 - 2 * (x✝⁵ + x✝²) * x✝.ofLp 2 + (x✝⁴ + x✝¹)) = -(x✝⁶ * ‖x✝‖ ^ 2 - 2 * x✝⁵ * x✝.ofLp 2 + x✝⁴) + -(x✝³ * ‖x✝‖ ^ 2 - 2 * x✝² * x✝.ofLp 2 + x✝¹) -/ ring
  have Ez : ∀ a c x, Real.exp (-(a * ‖x - zz c‖ ^ 2)) = E (a * c ^ 0) (a * c ^ 1) (a * c ^ 2) x := fun a c x => by rw [nzz]; simp only [E, norm3]; congr 1; /-> a c : ℝ;  x : Space  ⊢ -(a * (x.ofLp 0 ^ 2 + x.ofLp 1 ^ 2 + (x.ofLp 2 - c) ^ 2)) = -(a * c ^ 0 * (x.ofLp 0 ^ 2 + x.ofLp 1 ^ 2 + x.ofLp 2 ^ 2) - 2 * (a * c ^ 1) * x.ofLp 2 + a * c ^ 2) -/ ring
  let f : ℕ → ℕ → Space → ℝ := fun μ i x => (P.c0 (mu μ) i + P.c1 (mu μ) i * ‖x - zz (P.ce (mu μ) (i / 3))‖ ^ 2) * P.g μ (i / 3) ![x]
  have ef : ∀ μ i x, P.ex W μ i ![x] = (if i % 3 = 2 then ∑ u ∈ range P.nv, P.vw u * E (P.vv 0 u) (P.vv 1 u) (P.vv 2 u) x else 1) * f μ i x := fun μ i x => by
    --> x : Space
    --> ⊢ (P.ex W μ i) ![x] = (if i % 3 = 2 then ∑ u ∈ range P.nv, P.vw u * E (P.vv 0 u) (P.vv 1 u) (P.vv 2 u) x else 1) * f μ i x
    simp only [ex, f, c0, c1]; split_ifs
    --> h✝¹ : i % 3 = 2;  h✝ : i % 3 = 1
    --> ⊢ (((mAt 0) W) (P.g μ (i / 3))) ![x] = (∑ u ∈ range P.nv, …) * ((P.al (mu μ) (i / 3) * (2 * ↑(mu μ) + 3) + -2 * P.al (mu μ) (i / 3) ^ 2 * ‖x - zz (P.ce (mu μ) (i / 3))‖ ^ 2) * (P.g μ (i / 3)) ![x])
    · omega
    --> h✝¹ : i % 3 = 2;  h✝ : ¬i % 3 = 1
    --> ⊢ (((mAt 0) W) (P.g μ (i / 3))) ![x] = (∑ u ∈ range P.nv, …) * ((1 + 0 * ‖x - zz (P.ce (mu μ) (i / 3))‖ ^ 2) * (P.g μ (i / 3)) ![x])
    · simp only [mAt_ap, Matrix.cons_val_zero, rep1.1 r, g1L_ev, Ez, vv]; /-> ⊢ (∑ x_1 ∈ range P.nv, P.vw x_1 * E (P.va x_1 * P.vc x_1 ^ 0) (P.va x_1 * P.vc x_1 ^ 1) (P.va x_1 * P.vc x_1 ^ 2) x) * (P.g μ (i / 3)) ![x] = (∑ x_1 ∈ range P.nv, P.vw x_1 * E (P.va x_1 * P.vc x_1 ^ 0) (P.va x_1 * P.vc x_1 ^ 1) (P.va x_1 * P.vc x_1 ^ 2) x) * … -/ ring
    --> h✝¹ : ¬i % 3 = 2;  h✝ : i % 3 = 1
    --> ⊢ ((TT 0) (P.g μ (i / 3))) ![x] = 1 * ((P.al (mu μ) (i / 3) * (2 * ↑(mu μ) + 3) + -2 * P.al (mu μ) (i / 3) ^ 2 * ‖x - zz (P.ce (mu μ) (i / 3))‖ ^ 2) * (P.g μ (i / 3)) ![x])
    · rw [g, TT_HY, one_mul]; /-> ⊢ (Real.exp (P.la (mu μ) (i / 3)) * (2 * ↑(mu μ) + 3) + -2 * Real.exp (P.la (mu μ) (i / 3)) ^ 2 * ‖x - zz (P.ce (mu μ) (i / 3))‖ ^ 2) * ((HY μ 0) (gp (P.la (mu μ) (i / 3)) (P.ce (mu μ) (i / 3)))) ![x] = … * ((HY μ 0) (gp (P.la (mu μ) (i / 3)) (P.ce (mu μ) (i / 3)))) ![x] -/ rfl
    --> h✝¹ : ¬i % 3 = 2;  h✝ : ¬i % 3 = 1
    --> ⊢ (P.g μ (i / 3)) ![x] = 1 * ((1 + 0 * ‖x - zz (P.ce (mu μ) (i / 3))‖ ^ 2) * (P.g μ (i / 3)) ![x])
    · simp
  have H : ∀ a b k, 0 ≤ a → HI volume (fun x => E a b k x * (f μ i x * f ν j x)) (dl μ ν * ((mu μ).factorial * p32 Real.pi * P.G1 (mu μ) i j a b k)) := fun a b k a0 => by
    --> a b k : ℝ;  a0 : 0 ≤ a
    --> ⊢ HI volume (fun x => E a b k x * (f μ i x * f ν j x)) (dl μ ν * (↑(mu μ).factorial * p32 Real.pi * P.G1 (mu μ) i j a b k))
    let A := fun t : ℕ => P.al (mu μ) (i / 3) * P.ce (mu μ) (i / 3) ^ t + P.al (mu ν) (j / 3) * P.ce (mu ν) (j / 3) ^ t
    refine (hi_I1 (a := A 0 + a) (by simp only [A, al, pow_zero]; positivity) μ ν (A 1 + b) (A 2 + k) (P.ce (mu μ) (i / 3)) (P.ce (mu ν) (j / 3))
      (P.c0 (mu μ) i) (P.c1 (mu μ) i) (P.c0 (mu ν) j) (P.c1 (mu ν) j)).congr (fun x => ?_) ?_
    --> x : Space
    --> ⊢ YY μ x * YY ν x * ((P.c0 (mu μ) i + P.c1 (mu μ) i * ‖x - zz (P.ce (mu μ) (i / 3))‖ ^ 2) * (P.c0 (mu ν) j + P.c1 (mu ν) j * ‖x - zz (P.ce (mu ν) (j / 3))‖ ^ 2)) * Real.exp (-((A 0 + a) * ‖x‖ ^ 2 - 2 * (A 1 + b) * x.ofLp 2 + (A 2 + k))) = E a b k x * (f μ i x * f ν j x)
    · change _ * E _ _ _ x = _; simp only [A, Ea, f, g, HY_ap, gp_ap, Ez, al, Matrix.cons_val_zero]; ring
    --> ⊢ dl μ ν * (↑(mu μ).factorial * p32 Real.pi * I1 (mu μ) (A 0 + a) (A 1 + b) (A 2 + k) (P.ce (mu μ) (i / 3)) (P.ce (mu ν) (j / 3)) (P.c0 (mu μ) i) (P.c1 (mu μ) i) (P.c0 (mu ν) j) (P.c1 (mu ν) j)) = dl μ ν * …
    · by_cases e : μ = ν; subst e; rfl; /-> e : ¬μ = ν -/ simp [dl, e]
  have v0 : ∀ u ∈ range P.nv, 0 ≤ P.vv 0 u := fun u hu => by simpa [vv] using (pos u (mem_range.1 hu)).le
  rw [ip1]; simp only [ef, gram]
  by_cases a : i % 3 = 2 ∧ j % 3 = 2
  --> a : i % 3 = 2 ∧ j % 3 = 2  ⊢ (long)
  · have s : P.VV (mu μ) (max (i / 3) (j / 3)) (min (i / 3) (j / 3)) = GR P.nv (P.VK (mu μ) (i / 3) (j / 3)) P.vw := by
      rw [VV, if_pos min_le_max]; rcases le_total (i / 3) (j / 3) with l | l <;> simp [l]; unfold VK pp; /-> l : i / 3 ≤ j / 3  ⊢ (long) -/ simp only [add_comm (P.al _ (j / 3) * _)]
    rw [if_pos a, s, GR_eq _ (fun _ _ _ _ => rfl) fun u v => by simp only [VK, add_comm (P.vv _ u)]]
    --> ⊢ ∫ (x : Space), (if i % 3 = 2 then ∑ u ∈ range P.nv, P.vw u * E (P.vv 0 u) (P.vv 1 u) (P.vv 2 u) x else 1) * f μ i x * ((if j % 3 = 2 then ∑ u ∈ range P.nv, P.vw u * E (P.vv 0 u) (P.vv 1 u) (P.vv 2 u) x else 1) * f ν j x) = dl μ ν * (↑(mu μ).factorial * p32 Real.pi * ∑ i_1 ∈ range P.nv, ∑ j_1 ∈ range P.nv, P.vw i_1 * (P.vw j_1 * P.VK (mu μ) (i / 3) (j / 3) i_1 j_1))
    refine ((HI.sum _ fun u hu => HI.sum _ fun v hv => (H _ (P.vv 1 u + P.vv 1 v) (P.vv 2 u + P.vv 2 v) (add_nonneg (v0 u hu) (v0 v hv))).mul (P.vw u * P.vw v)).congr (fun x => ?_) ?_).2
    --> x : Space
    --> ⊢ ∑ i_1 ∈ range P.nv, ∑ i_2 ∈ range P.nv, P.vw i_1 * P.vw i_2 * (E (P.vv 0 i_1 + P.vv 0 i_2) (P.vv 1 i_1 + P.vv 1 i_2) (P.vv 2 i_1 + P.vv 2 i_2) x * (f μ i x * f ν j x)) = …
    · rw [if_pos a.1, if_pos a.2, mul_mul_mul_comm (∑ _ ∈ _, _ : ℝ), sum_mul_sum]; simp only [Ea, sum_mul]; /-> ⊢ ∑ x_1 ∈ range P.nv, ∑ x_2 ∈ range P.nv, P.vw x_1 * P.vw x_2 * (E (P.vv 0 x_1) (P.vv 1 x_1) (P.vv 2 x_1) x * E (P.vv 0 x_2) (P.vv 1 x_2) (P.vv 2 x_2) x * (f μ i x * f ν j x)) = ∑ x_1 ∈ range P.nv, ∑ i_1 ∈ range P.nv, P.vw x_1 * E (P.vv 0 x_1) (P.vv 1 x_1) (P.vv 2 x_1) x * (P.vw i_1 * E (P.vv 0 i_1) (P.vv 1 i_1) (P.vv 2 i_1) x) * (f μ i x * f ν j x) -/ exact sum_congr rfl fun _ _ => sum_congr rfl fun _ _ => by ring
    --> ⊢ ∑ i_1 ∈ range P.nv, ∑ i_2 ∈ range P.nv, P.vw i_1 * P.vw i_2 * (dl μ ν * (↑(mu μ).factorial * p32 Real.pi * P.G1 (mu μ) i j (P.vv 0 i_1 + P.vv 0 i_2) (P.vv 1 i_1 + P.vv 1 i_2) (P.vv 2 i_1 + P.vv 2 i_2))) = …
    · simp only [mul_sum]; /-> ⊢ … = ∑ x ∈ range P.nv, ∑ i_1 ∈ range P.nv, dl μ ν * (↑(mu μ).factorial * p32 Real.pi * (P.vw x * (P.vw i_1 * P.VK (mu μ) (i / 3) (j / 3) x i_1))) -/ exact sum_congr rfl fun _ _ => sum_congr rfl fun _ _ => by simp [G1, I1, VK, c0, c1, a.1, a.2]; /-> x✝² : x✝³ ∈ range P.nv;  x✝ : x✝¹ ∈ range P.nv  ⊢ (long) -/ ring
  --> a : ¬(i % 3 = 2 ∧ j % 3 = 2)  ⊢ (long)
  rw [if_neg a]
  --> ⊢ ∫ (x : Space), (if i % 3 = 2 then ∑ u ∈ range P.nv, P.vw u * E (P.vv 0 u) (P.vv 1 u) (P.vv 2 u) x else 1) * f μ i x * ((if j % 3 = 2 then ∑ u ∈ range P.nv, P.vw u * E (P.vv 0 u) (P.vv 1 u) (P.vv 2 u) x else 1) * f ν j x) = dl μ ν * (↑(mu μ).factorial * p32 Real.pi * if i % 3 = 2 ∨ j % 3 = 2 then ∑ u ∈ range P.nv, P.vw u * P.G1 (mu μ) i j (P.vv 0 u) (P.vv 1 u) (P.vv 2 u) else P.G1 (mu μ) i j 0 0 0)
  by_cases b : i % 3 = 2 ∨ j % 3 = 2
  --> b : i % 3 = 2 ∨ j % 3 = 2
  · refine ((HI.sum _ fun u hu => (H _ (P.vv 1 u) (P.vv 2 u) (v0 u hu)).mul (P.vw u)).congr (fun x => ?_) ?_).2
    --> x : Space
    --> ⊢ ∑ i_1 ∈ range P.nv, P.vw i_1 * (E (P.vv 0 i_1) (P.vv 1 i_1) (P.vv 2 i_1) x * (f μ i x * f ν j x)) = …
    · simp only [← mul_assoc (P.vw _), ← sum_mul]; /-> ⊢ (∑ i ∈ range P.nv, P.vw i * E (P.vv 0 i) (P.vv 1 i) (P.vv 2 i) x) * (f μ i x * f ν j x) = … -/ split_ifs <;> first | omega | ring
    --> ⊢ ∑ i_1 ∈ range P.nv, P.vw i_1 * (dl μ ν * (↑(mu μ).factorial * p32 Real.pi * P.G1 (mu μ) i j (P.vv 0 i_1) (P.vv 1 i_1) (P.vv 2 i_1))) = …
    · simp only [if_pos b, mul_sum]; /-> ⊢ … = ∑ i_1 ∈ range P.nv, dl μ ν * (↑(mu μ).factorial * p32 Real.pi * (P.vw i_1 * P.G1 (mu μ) i j (P.vv 0 i_1) (P.vv 1 i_1) (P.vv 2 i_1))) -/ exact sum_congr rfl fun _ _ => by ring
  --> b : ¬(i % 3 = 2 ∨ j % 3 = 2)
  · rw [if_neg b]; push Not at b; /-> b : i % 3 ≠ 2 ∧ j % 3 ≠ 2  ⊢ … = dl μ ν * (↑(mu μ).factorial * p32 Real.pi * P.G1 (mu μ) i j 0 0 0) -/ exact ((H 0 0 0 le_rfl).congr (fun x => by simp [b, E]) rfl).2
end Prim

def Ik (a x : ℝ) : ℕ → ℝ
  | 0 => √Real.pi / 2 * Numerics.erf (√a * x) / √a
  | 1 => -(Real.exp (-a * x ^ 2) / (2 * a))
  | k + 2 => ((k + 1) * Ik a x k - x ^ (k + 1) * Real.exp (-a * x ^ 2)) / (2 * a)
lemma Ik_der {a} (h : 0 < a) (x k) : HasDerivAt (Ik a · k) (x ^ k * Real.exp (-a * x ^ 2)) x := by
  induction k using Nat.twoStepInduction with
  | zero =>
    --> ⊢ HasDerivAt (fun x => Ik a x 0) (x ^ 0 * Real.exp (-a * x ^ 2)) x
    have := ((((((show Continuous fun t : ℝ => Real.exp (-t ^ 2) by fun_prop).integral_hasStrictDerivAt 0 _).hasDerivAt.comp x
      ((hasDerivAt_id x).const_mul √a)).const_mul (2 / √Real.pi)).const_mul (√Real.pi / 2)).div_const √a)
    --> this : HasDerivAt (fun x => √Real.pi / 2 * (2 / √Real.pi * ((fun u => ∫ (x : ℝ) in 0..u, Real.exp (-x ^ 2)) ∘ fun y => √a * id y) x) / √a) (√Real.pi / 2 * (2 / √Real.pi * (Real.exp (-(√a * id x) ^ 2) * (√a * 1))) / √a) x
    refine this.congr_deriv ?_
    --> ⊢ √Real.pi / 2 * (2 / √Real.pi * (Real.exp (-(√a * id x) ^ 2) * (√a * 1))) / √a = x ^ 0 * Real.exp (-a * x ^ 2)
    simp only [id, mul_pow, Real.sq_sqrt h.le, neg_mul]; /-> ⊢ √Real.pi / 2 * (2 / √Real.pi * (Real.exp (-(a * x ^ 2)) * (√a * 1))) / √a = x ^ 0 * Real.exp (-(a * x ^ 2)) -/ field_simp
  --> ⊢ HasDerivAt (fun x => Ik a x 1) (x ^ 1 * Real.exp (-a * x ^ 2)) x
  | one => exact (((hasDerivAt_pow 2 x).const_mul (-a)).exp.div_const (2 * a)).neg.congr_deriv (by simp; /-> ⊢ -(-(Real.exp (-(a * x ^ 2)) * (a * (2 * x))) / (2 * a)) = x * Real.exp (-(a * x ^ 2)) -/ field_simp)
  --> ih : HasDerivAt (fun x => Ik a x k) (x ^ k * Real.exp (-a * x ^ 2)) x
  --> a✝ : HasDerivAt (fun x => Ik a x (k + 1)) (x ^ (k + 1) * Real.exp (-a * x ^ 2)) x
  --> ⊢ HasDerivAt (fun x => Ik a x (k + 2)) (x ^ (k + 2) * Real.exp (-a * x ^ 2)) x
  | more k ih _ => exact (((ih.const_mul ((k : ℝ) + 1)).sub (pg_der a (k + 1) x)).div_const (2 * a)).congr_deriv (by simp; /-> ⊢ 2 * a * (x ^ (k + 1 + 1) * Real.exp (-(a * x ^ 2))) / (2 * a) = x ^ (k + 2) * Real.exp (-(a * x ^ 2)) -/ field_simp)
def Prim.ze (P : Prim) (m : ℕ) (c : ℕ → ℝ) (r t : ℝ) : ℝ := ∑ p ∈ range (P.np m), c p * Real.exp (-P.al m p * (t - P.ce m p) ^ 2) * (r ^ m * Real.exp (-P.al m p * r ^ 2))
def Prim.zb (P : Prim) (ik : ℝ → ℝ → ℕ → ℝ) (G : Grid) (m : ℕ) (c : ℕ → ℝ) (i j : ℕ) : ℝ := ∑ p ∈ range (P.np m),
  c p * ((ik (P.al m p) (G.gz (j + 1) - P.ce m p) 0 - ik (P.al m p) (G.gz j - P.ce m p) 0) / (G.J j).vol) * (2 * (ik (P.al m p) (G.gr (i + 1)) (m + 1) - ik (P.al m p) (G.gr i) (m + 1)) / (G.I i).vol)
lemma Prim.mean_ze (P : Prim) (G : Grid) (m c) : G.mean (P.ze m c) = P.zb Ik G m c := by
  ext i j
  --> i j : ℕ  ⊢ G.mean (P.ze m c) i j = P.zb Ik G m c i j
  have : ∀ t, (G.I i).av (fun r => P.ze m c r t) = ∑ p ∈ range (P.np m), c p * (G.I i).av (fun r => r ^ m * Real.exp (-P.al m p * r ^ 2)) * Real.exp (-P.al m p * (t - P.ce m p) ^ 2) := fun t => by
    --> t : ℝ
    --> ⊢ ((G.I i).av fun r => P.ze m c r t) = ∑ p ∈ range (P.np m), (c p * (G.I i).av fun r => r ^ m * Real.exp (-P.al m p * r ^ 2)) * Real.exp (-P.al m p * (t - P.ce m p) ^ 2)
    unfold ze; rw [Iv.av_sum _ _ fun _ => by fun_prop]; /-> ⊢ (∑ i_1 ∈ range (P.np m), (G.I i).av fun r => c i_1 * Real.exp (-P.al m i_1 * (t - P.ce m i_1) ^ 2) * (r ^ m * Real.exp (-P.al m i_1 * r ^ 2))) = … -/ exact sum_congr rfl fun _ _ => by rw [Iv.av_mul]; /-> x✝ : x✝¹ ∈ range (P.np m)  ⊢ (c x✝¹ * Real.exp (-P.al m x✝¹ * (t - P.ce m x✝¹) ^ 2) * (G.I i).av fun r => r ^ m * Real.exp (-P.al m x✝¹ * r ^ 2)) = (c x✝¹ * (G.I i).av fun r => r ^ m * Real.exp (-P.al m x✝¹ * r ^ 2)) * Real.exp (-P.al m x✝¹ * (t - P.ce m x✝¹) ^ 2) -/ ring
  simp only [Grid.mean, av2, this]; rw [Iv.av_sum _ _ fun _ => by fun_prop]
  --> ⊢ (∑ i_1 ∈ range (P.np m), (G.J j).av fun t => (c i_1 * (G.I i).av fun r => r ^ m * Real.exp (-P.al m i_1 * r ^ 2)) * Real.exp (-P.al m i_1 * (t - P.ce m i_1) ^ 2)) = P.zb Ik G m c i j
  refine sum_congr rfl fun p _ => ?_
  --> p : ℕ;  x✝ : p ∈ range (P.np m)
  --> ⊢ ((G.J j).av fun t => (c p * (G.I i).av fun r => r ^ m * Real.exp (-P.al m p * r ^ 2)) * Real.exp (-P.al m p * (t - P.ce m p) ^ 2)) = c p * ((Ik (P.al m p) (G.gz (j + 1) - P.ce m p) 0 - Ik (P.al m p) (G.gz j - P.ce m p) 0) / (G.J j).vol) * (2 * (Ik (P.al m p) (G.gr (i + 1)) (m + 1) - Ik (P.al m p) (G.gr i) (m + 1)) / (G.I i).vol)
  have a0 : 0 < P.al m p := Real.exp_pos _
  rw [Iv.av_mul, mul_right_comm, Iv.av, Iv.av,
    intervalIntegral.integral_eq_sub_of_hasDerivAt (fun x _ => ((Ik_der a0 _ 0).comp_sub_const x (P.ce m p)).congr_deriv (by simp [Iv.w, cell])) (Continuous.intervalIntegrable (by fun_prop) _ _),
    intervalIntegral.integral_eq_sub_of_hasDerivAt (fun x _ => ((Ik_der a0 x (m + 1)).const_mul 2).congr_deriv (by simp [Iv.w, cell]; ring)) (Continuous.intervalIntegrable (by fun_prop) _ _), ← mul_sub]; /-> ⊢ c p * ((Ik (P.al m p) ((G.J j).b - P.ce m p) 0 - Ik (P.al m p) ((G.J j).a - P.ce m p) 0) / (G.J j).vol) * (2 * (Ik (P.al m p) (G.I i).b (m + 1) - Ik (P.al m p) (G.I i).a (m + 1)) / (G.I i).vol) = … -/ rfl

/-- Coefficients, on the extended basis, of `T` to the power `t` applied to a combination of primitives. -/
def xc (t : ℕ) (c : ℕ → ℝ) (i : ℕ) : ℝ := if i % 3 = t then c (i / 3) else 0
lemma Prim.sum_ex (P : Prim) (W μ N) (c : ℕ → ℕ → ℝ) : ∑ i ∈ range (N * 3), c (i / 3) (i % 3) • P.ex W μ i =
    ∑ p ∈ range N, c p 0 • P.g μ p + TT 0 (∑ p ∈ range N, c p 1 • P.g μ p) + mAt 0 W (∑ p ∈ range N, c p 2 • P.g μ p) := by
  refine (sum_dm N 3 fun p t => c p t • if t = 2 then mAt 0 W (P.g μ p) else if t = 1 then TT 0 (P.g μ p) else P.g μ p).trans ?_
  --> ⊢ (∑ i ∈ range N, ∑ j ∈ range 3, c i j • if j = 2 then ((mAt 0) W) (P.g μ i) else if j = 1 then (TT 0) (P.g μ i) else P.g μ i) = …
  simp [sum_range_succ, sum_add_distrib]
lemma Prim.xc0 (P : Prim) (W μ N c) : ∑ i ∈ range (N * 3), xc 0 c i • P.ex W μ i = ∑ p ∈ range N, c p • P.g μ p :=
  (P.sum_ex W μ N fun p t => if t = 0 then c p else 0).trans (by simp)
lemma Prim.xc1 (P : Prim) (W μ N c) : ∑ i ∈ range (N * 3), xc 1 c i • P.ex W μ i = TT 0 (∑ p ∈ range N, c p • P.g μ p) :=
  (P.sum_ex W μ N fun p t => if t = 1 then c p else 0).trans (by simp)
def Prim.ov (P : Prim) (m p q : ℕ) : ℝ := P.gram m (p * 3) (q * 3)
lemma Prim.bg0 {P : Prim} {W} (h : BG (P.ex W) (P.ex W) P.gram) : BG P.g P.g P.ov := fun μ ν p q => by simpa [Prim.ex, Prim.ov] using h μ ν (p * 3) (q * 3)
def Crude (P : Prim) (W : Sw 1) (K : ℕ) (nz : ℕ → ℕ) (Zc : ℕ → Mt) (τ E : ℝ) : Prop :=
  ∀ f, E * ‖f‖ ^ 2 ≤ τ * kin 0 f + ⟪mAt 0 W f, f⟫ + ∑ μ ∈ range K, ∑ k ∈ range (nz (mu μ)), ⟪lc P.np Zc P.g μ k, f⟫ ^ 2
lemma crude_of {P : Prim} {V η α} (v : VOk V η α) (bg : BG P.g P.g P.ov) {ik} (hik : ik = Ik) (G : Grid) (t E pen M) (nz : ℕ → ℕ) (Zc : ℕ → Mt) (S : ℕ → ℕ → Mt) (ok : G.Ok)
    (hP : G.P = cellP t E G.gr G.gz) (h0 : 0 < t ∧ nz (M + 1) = 0 ∧ G.μ ≤ Wf t E (fun _ => G.gr G.nr) ∧ G.μ ≤ Wf t E (fun k => nC k - G.gz 0) ∧ G.μ ≤ Wf t E fun k => G.gz G.nz - nC k)
    (h1 : ∀ m < M + 2, ∀ j < G.nz, Numerics.psd (G.nr + nz m + (G.nr + nz m)) (chM G m (nz m) (fun k => P.zb ik G m (Zc m k)) (S m) pen j))
    (h2 : ∀ m < M + 1, Numerics.psd (nz m) fun k l => (if k = l then G.μ else 0) + Real.pi * G.S (fun i j => P.zb ik G m (Zc m k) i j * P.zb ik G m (Zc m l) i j) - Bf (P.np m) (P.ov m) (Zc m k) (Zc m l)) :
    Crude P (Vn V) (2 * M + 1) nz Zc (2 * (G.τ + G.θ) + 9 * (t + η)) (E - 36 * η) := fun f => by
  --> ⊢ (E - 36 * η) * ‖f‖ ^ 2 ≤ (2 * (G.τ + G.θ) + 9 * (t + η)) * kin 0 f + ⟪((mAt 0) (Vn V)) f, f⟫ + ∑ μ ∈ range (2 * M + 1), ∑ k ∈ range (nz (mu μ)), ⟪lc P.np Zc P.g μ k, f⟫ ^ 2
  subst hik
  --> h1 : ∀ m < M + 2, ∀ j < G.nz, Numerics.psd (G.nr + nz m + (G.nr + nz m)) (chM G m (nz m) (fun k => P.zb Ik G m (Zc m k)) (S m) pen j)
  --> h2 : ∀ m < M + 1, Numerics.psd (nz m) fun k l => ((if k = l then G.μ else 0) + Real.pi * G.S fun i j => P.zb Ik G m (Zc m k) i j * P.zb Ik G m (Zc m l) i j) - …
  obtain ⟨t0, n0, o1, o2, o3⟩ := h0
  --> t0 : 0 < t;  n0 : nz (M + 1) = 0;  o1 : G.μ ≤ Wf t E fun x => G.gr G.nr
  --> o2 : G.μ ≤ Wf t E fun k => nC k - G.gz 0;  o3 : G.μ ≤ Wf t E fun k => G.gz G.nz - nC k
  obtain ⟨a, I, l⟩ := v.low t0 E f
  --> a : ℝ;  I : HI volume (fun x => (Wf t E fun k => ‖x - zz (nC k)‖) * f ![x] ^ 2) a
  --> l : a ≤ ⟪((mAt 0) (Vn V)) f, f⟫ + 9 * (t + η) * kin 0 f + (36 * η - E) * ‖f‖ ^ 2
  have cp := ph_cont t0
  --> cp : Continuous (ph t)
  have le : ∀ (a : ℝ) (x : Space) c, a ≤ 0 ∨ a ^ 2 ≤ x 0 ^ 2 + x 1 ^ 2 + (x 2 - c) ^ 2 → a ≤ ‖x - zz c‖ := fun a x c h =>
    h.elim (·.trans (norm_nonneg _)) fun h => le_of_sq_le_sq (by rwa [nzz]) (norm_nonneg _)
  have := ok.crude M nz (fun m k => P.ze m (Zc m k)) (fun _ _ => by unfold Prim.ze; fun_prop) (lc P.np Zc P.g) (fun μ k r p t => ?_)
    (fun m hm => by simp only [P.mean_ze]; exact chain_cert G m _ _ _ _ (h1 m (by omega))) (fun F => by simpa [n0] using chain_cert G _ _ _ _ _ (h1 (M + 1) (by omega)) F) (fun ξ => ?_)
    (by unfold Wf; fun_prop) (fun j hj i hi r p z a b c => ?_) (fun x h => ?_) f I
  --> this : 0 ≤ 2 * (G.τ + G.θ) * kin 0 f + a + ∑ μ ∈ range (2 * M + 1), ∑ k ∈ range (nz (mu μ)), ⟪lc P.np Zc P.g μ k, f⟫ ^ 2
  · linarith
  --> hP : G.P = cellP t✝ E G.gr G.gz;  t0 : 0 < t✝;  o1 : G.μ ≤ Wf t✝ E fun x => G.gr G.nr
  --> o2 : G.μ ≤ Wf t✝ E fun k => nC k - G.gz 0;  o3 : G.μ ≤ Wf t✝ E fun k => G.gz G.nz - nC k
  --> I : HI volume (fun x => (Wf t✝ E fun k => ‖x - zz (nC k)‖) * f ![x] ^ 2) a
  --> l : a ≤ ⟪((mAt 0) (Vn V)) f, f⟫ + 9 * (t✝ + η) * kin 0 f + (36 * η - E) * ‖f‖ ^ 2
  --> cp : Continuous (ph t✝);  μ k : ℕ;  r p : ℝ
  --> ⊢ (lc P.np Zc P.g μ k) ![cyl r p t] = P.ze (mu μ) (Zc (mu μ) k) r t * eY μ p
  · simp only [lc, sum_ap, Prim.ze, sum_mul]; refine sum_congr rfl fun q _ => ?_
    --> q : ℕ;  x✝ : q ∈ range (P.np (mu μ))
    --> ⊢ (Zc (mu μ) k q • P.g μ q) ![cyl r p t] = Zc (mu μ) k q * Real.exp (-P.al (mu μ) q * (t - P.ce (mu μ) q) ^ 2) * (r ^ mu μ * Real.exp (-P.al (mu μ) q * r ^ 2)) * eY μ p
    simp only [smul_ap, Prim.g, HY_ap, gp_ap, Matrix.cons_val_zero, YY, Yc_cyl, nzz]; erw [cs_sq r p]
    --> ⊢ Zc (mu μ) k q * (r ^ mu μ * ec (om μ) (↑(mu μ)) p * Real.exp (-(Real.exp (P.la (mu μ) q) * (r ^ 2 + ((cyl r p t).ofLp 2 - P.ce (mu μ) q) ^ 2)))) = …
    simp only [mul_add, neg_add, Real.exp_add, neg_mul, eY, Prim.al, show cyl r p t 2 = t from rfl]; /-> ⊢ Zc (mu μ) k q * (r ^ mu μ * ec (om μ) (↑(mu μ)) p * (Real.exp (-(Real.exp (P.la (mu μ) q) * r ^ 2)) * Real.exp (-(Real.exp (P.la (mu μ) q) * (t - P.ce (mu μ) q) ^ 2)))) = Zc (mu μ) k q * Real.exp (-(Real.exp (P.la (mu μ) q) * (t - P.ce (mu μ) q) ^ 2)) * (r ^ mu μ * Real.exp (-(Real.exp (P.la (mu μ) q) * r ^ 2))) * ec (om μ) (↑(mu μ)) p -/ ring
  --> ξ : ℕ → ℕ → ℝ
  --> ⊢ ‖∑ μ ∈ range (2 * M + 1), ∑ k ∈ range (nz (mu μ)), ξ μ k • lc P.np Zc P.g μ k‖ ^ 2 ≤ ∑ μ ∈ range (2 * M + 1), ((Real.pi * G.S fun i j => (∑ k ∈ range (nz (mu μ)), ξ μ k * G.mean (P.ze (mu μ) (Zc (mu μ) k)) i j) ^ 2) + G.μ * ∑ k ∈ range (nz (mu μ)), ξ μ k ^ 2)
  · rw [nsq]; refine ((bg.lc P.np Zc Zc).tot _ nz ξ).le.trans (sum_le_sum fun μ hμ => ?_)
    --> μ : ℕ;  hμ : μ ∈ range (2 * M + 1)
    --> ⊢ Bf (nz (mu μ)) (fun k l => Bf (P.np (mu μ)) (P.ov (mu μ)) (Zc (mu μ) k) (Zc (mu μ) l)) (ξ μ) (ξ μ) ≤ … + …
    have := psd_Bf (h2 (mu μ) (by have := mem_range.1 hμ; unfold mu; omega)) (ξ μ)
    --> this : 0 ≤ Bf (nz (mu μ)) (fun k l => ((if k = l then G.μ else 0) + Real.pi * G.S fun i j => P.zb Ik G (mu μ) (Zc (mu μ) k) i j * P.zb Ik G (mu μ) (Zc (mu μ) l) i j) - Bf (P.np (mu μ)) (P.ov (mu μ)) (Zc (mu μ) k) (Zc (mu μ) l)) (ξ μ) (ξ μ)
    rw [Bf_sub, Bf_add, Bf_diag, Bf_mul, sub_nonneg, add_comm] at this
    --> this : Bf (nz (mu μ)) (fun k l => …) (ξ μ) (ξ μ) ≤ Real.pi * Bf (nz (mu μ)) (fun k l => G.S fun i j => P.zb Ik G (mu μ) (Zc (mu μ) k) i j * P.zb Ik G (mu μ) (Zc (mu μ) l) i j) (ξ μ) (ξ μ) + ∑ i ∈ range (nz (mu μ)), G.μ * (ξ μ i * ξ μ i)
    refine this.trans (le_of_eq (congrArg₂ _ (congrArg _ ?_) (by simp only [mul_sum, sq])))
    --> ⊢ Bf (nz (mu μ)) (fun k l => G.S fun i j => P.zb Ik G (mu μ) (Zc (mu μ) k) i j * P.zb Ik G (mu μ) (Zc (mu μ) l) i j) (ξ μ) (ξ μ) = …
    simp only [P.mean_ze, sq, sum_mul_sum, Grid.S_sum, Bf_eq, mul_mul_mul_comm (ξ _ _), Grid.S_mul, mul_comm (G.S _)]
  --> I : HI volume (fun x => (Wf t E fun k => ‖x - zz (nC k)‖) * f ![x] ^ 2) a✝
  --> l : a✝ ≤ ⟪((mAt 0) (Vn V)) f, f⟫ + 9 * (t + η) * kin 0 f + (36 * η - E) * ‖f‖ ^ 2;  j : ℕ
  --> hj : j < G.nz;  i : ℕ;  hi : i < G.nr;  r p z : ℝ;  a : G.gr i ≤ r;  b : G.gz j ≤ z
  --> c : z ≤ G.gz (j + 1)  ⊢ G.P i j ≤ Wf t E fun k => ‖cyl r p z - zz (nC k)‖
  · rw [hP]; refine Wf_mono t0 fun k => Real.sqrt_le_iff.2 ⟨norm_nonneg _, ?_⟩
    --> k : ℕ
    --> ⊢ G.gr i ^ 2 + max 0 (max (G.gz j - nC k) (nC k - G.gz (j + 1))) ^ 2 ≤ ‖cyl r p z - zz (nC k)‖ ^ 2
    rw [nzz]; erw [cs_sq r p]; rw [← sq_abs (_ - nC k), show cyl r p z 2 = z from rfl]
    --> ⊢ G.gr i ^ 2 + max 0 (max (G.gz j - nC k) (nC k - G.gz (j + 1))) ^ 2 ≤ r ^ 2 + |z - nC k| ^ 2
    have := (ok.2.2.2.2.1 i hi).1; gcongr
    --> this : 0 ≤ G.gr i  ⊢ max 0 (max (G.gz j - nC k) (nC k - G.gz (j + 1))) ≤ |z - nC k|
    exact max_le (abs_nonneg _) (max_le (le_abs.2 (.inl (by linarith))) (le_abs.2 (.inr (by linarith))))
  --> x : Space;  h : G.gr G.nr ^ 2 ≤ x.ofLp 0 ^ 2 + x.ofLp 1 ^ 2 ∨ x.ofLp 2 ≤ G.gz 0 ∨ G.gz G.nz ≤ x.ofLp 2
  --> ⊢ G.μ ≤ Wf t E fun k => ‖x - zz (nC k)‖
  · rcases h with h | h | h
    --> h : G.gr G.nr ^ 2 ≤ x.ofLp 0 ^ 2 + x.ofLp 1 ^ 2
    · exact o1.trans (Wf_mono t0 fun k => le _ _ _ (.inr (le_add_of_le_of_nonneg h (sq_nonneg _))))
    --> h : x.ofLp 2 ≤ G.gz 0
    · exact o2.trans (Wf_mono t0 fun k => le _ _ _ ((le_total _ _).imp id fun _ => by nlinarith))
    --> h : G.gz G.nz ≤ x.ofLp 2
    · exact o3.trans (Wf_mono t0 fun k => le _ _ _ ((le_total _ _).imp id fun _ => by nlinarith))

section level
variable (P : Prim) (nf zo nz : ℕ → ℕ) (Fc Pc Lm : ℕ → Mt) (τ E δ : ℝ)
def etC (m k i : ℕ) : ℝ := ∑ l ∈ range (nf m), Lm m k l * Fc m l i
def rsC (m k i : ℕ) : ℝ := lin3 (-E) τ 1 (i % 3) * Pc m k (i / 3) - etC nf Fc Lm m k i
def FP (m l k : ℕ) : ℝ := Bf (P.np m * 3) (P.gram m) (Fc m l) (xc 0 (Pc m k))
def lev (m k l : ℕ) : ℝ := 2 * Lm m k l + Bf (P.np m * 3) (P.gram m) (rsC nf Fc Pc Lm τ E m k) (xc 0 (Pc m l)) - Bf (P.np m * 3) (P.gram m) (etC nf Fc Lm m k) (xc 0 (Pc m l)) -
  1 / δ * Bf (P.np m * 3) (P.gram m) (rsC nf Fc Pc Lm τ E m k) (rsC nf Fc Pc Lm τ E m l) -
  ∑ z ∈ range (nz m), 1 * (dl (zo m + z) k - FP P Fc Pc m (zo m + z) k) * (dl (zo m + z) l - FP P Fc Pc m (zo m + z) l)
def Lev (F : ℕ → ℕ → Sw 1) (W : Sw 1) (K : ℕ) (L : ℕ → Mt) : Prop :=
  ∀ f, E * ‖f‖ ^ 2 + ∑ μ ∈ range K, Bf (nf (mu μ)) (L (mu μ)) (⟪F μ ·, f⟫) (⟪F μ ·, f⟫) ≤ τ * kin 0 f + ⟪mAt 0 W f, f⟫
lemma tot_lc {n} (K N A) (F : ℕ → ℕ → Sw n) (f) : ⟪tot K N (fun μ k => ⟪F μ k, f⟫) (lc N A F), f⟫ = ∑ μ ∈ range K, Bf (N (mu μ)) (A (mu μ)) (⟪F μ ·, f⟫) (⟪F μ ·, f⟫) := by
  simp only [tot, lc, sum_inner, real_inner_smul_left, Bf]
lemma level_of {W K Zc τ' E'} (bg : BG (P.ex W) (P.ex W) P.gram) (cr : Crude P W K nz Zc τ' E') (hz : ∀ m k, Fc m (zo m + k) = xc 0 (Zc m k))
    (hn : ∀ m, zo m + nz m ≤ nf m) (h : τ' ≤ τ ∧ E < E') : Lev nf τ E (lc (P.np · * 3) Fc (P.ex W)) W K (lev P nf zo nz Fc Pc Lm τ E (E' - E)) := fun f => by
  --> ⊢ (E * ‖f‖ ^ 2 + ∑ μ ∈ range K, Bf (nf (mu μ)) (lev P nf zo nz Fc Pc Lm τ E (E' - E) (mu μ)) (fun x => ⟪lc (fun x => P.np x * 3) Fc (P.ex W) μ x, f⟫) fun x => ⟪lc (fun x => P.np x * 3) Fc (P.ex W) μ x, f⟫) ≤ τ * kin 0 f + ⟪((mAt 0) W) f, f⟫
  let F := lc (P.np · * 3) Fc (P.ex W)
  let s : Mt := fun μ k => ⟪F μ k, f⟫
  let T := fun A => tot K nf s (lc (P.np · * 3) A (P.ex W))
  have ip := fun A B => (bg.lc (P.np · * 3) A B).tot K nf s
  --> ip : ∀ (A B : ℕ → Mt), ⟪tot K nf s (lc (fun x => P.np x * 3) A (P.ex W)), tot K nf s (lc (fun x => P.np x * 3) B (P.ex W))⟫ = ∑ μ ∈ range K, Bf (nf (mu μ)) (fun k l => Bf (P.np (mu μ) * 3) (P.gram (mu μ)) (A (mu μ) k) (B (mu μ) l)) (s μ) (s μ)
  unfold lev
  simp only [Bf_sub, Bf_add, Bf_sq, Bf_mul, sum_add_distrib, sum_sub_distrib, ← mul_sum]
  rw [← ip _ fun m l => xc 0 (Pc m l), ← ip _ fun m l => xc 0 (Pc m l), ← ip, ← tot_lc]
  have e1 : lc nf Lm F = lc (P.np · * 3) (etC nf Fc Lm) (P.ex W) := by
    funext μ k; simp only [lc, F, etC, smul_sum, sum_smul, smul_smul]; /-> μ k : ℕ  ⊢ ∑ x ∈ range (nf (mu μ)), ∑ x_1 ∈ range (P.np (mu μ) * 3), (Lm (mu μ) k x * Fc (mu μ) x x_1) • P.ex W μ x_1 = ∑ i ∈ range (P.np (mu μ) * 3), ∑ i_1 ∈ range (nf (mu μ)), (Lm (mu μ) k i_1 * Fc (mu μ) i_1 i) • P.ex W μ i -/ exact sum_comm
  obtain ⟨p, hp⟩ : ∃ p, T (fun m l => xc 0 (Pc m l)) = p := ⟨_, rfl⟩
  have e2 : T (rsC nf Fc Pc Lm τ E) = ((-E) • LinearMap.id + τ • TT 0 + mAt 0 W : Sw 1 →ₗ[ℝ] Sw 1) p - T (etC nf Fc Lm) := by
    simp only [← hp, T, tot, map_sum, map_smul, ← sum_sub_distrib, ← smul_sub]
    --> ⊢ ∑ μ ∈ range K, ∑ k ∈ range (nf (mu μ)), s μ k • lc (fun x => P.np x * 3) (rsC nf Fc Pc Lm τ E) (P.ex W) μ k = ∑ x ∈ range K, ∑ x_1 ∈ range (nf (mu x)), s x x_1 • (… (lc (fun x => P.np x * 3) (fun m l => xc 0 (Pc m l)) (P.ex W) x x_1) - lc (fun x => P.np x * 3) (etC nf Fc Lm) (P.ex W) x x_1)
    refine sum_congr rfl fun μ _ => sum_congr rfl fun k _ => congrArg _ ?_
    --> μ : ℕ;  x✝¹ : μ ∈ range K;  k : ℕ;  x✝ : k ∈ range (nf (mu μ))
    --> ⊢ … = … (lc (fun x => P.np x * 3) (fun m l => xc 0 (Pc m l)) (P.ex W) μ k) - lc (fun x => P.np x * 3) (etC nf Fc Lm) (P.ex W) μ k
    simp only [lc, rsC, sub_smul, sum_sub_distrib, P.xc0]; rw [P.sum_ex W μ _ fun p t => lin3 (-E) τ 1 t * Pc (mu μ) k p]
    simp only [mul_smul, ← smul_sum, map_smul, LinearMap.add_apply, LinearMap.smul_apply, LinearMap.id_apply]; simp only [lin3]; norm_num
  have e3 : ∑ μ ∈ range K, ∑ z ∈ range (nz (mu μ)), (∑ a ∈ range (nf (mu μ)), (dl (zo (mu μ) + z) a - FP P Fc Pc (mu μ) (zo (mu μ) + z) a) * s μ a) ^ 2 =
      ∑ μ ∈ range K, ∑ k ∈ range (nz (mu μ)), ⟪lc P.np Zc P.g μ k, f - p⟫ ^ 2 := sum_congr rfl fun μ hμ => sum_congr rfl fun z k => by
    --> μ : ℕ;  hμ : μ ∈ range K;  z : ℕ;  k : z ∈ range (nz (mu μ))
    --> ⊢ (∑ a ∈ range (nf (mu μ)), (dl (zo (mu μ) + z) a - FP P Fc Pc (mu μ) (zo (mu μ) + z) a) * s μ a) ^ 2 = ⟪lc P.np Zc P.g μ z, f - p⟫ ^ 2
    rw [show lc P.np Zc P.g μ z = F μ (zo (mu μ) + z) by simp only [F, lc, hz, P.xc0], inner_sub_right, ← hp, (bg.lc _ _ _).one _ _ (mem_range.1 hμ)]
    --> ⊢ … = (⟪F μ (zo (mu μ) + z), f⟫ - ∑ k ∈ range (nf (mu μ)), Bf (P.np (mu μ) * 3) (P.gram (mu μ)) (Fc (mu μ) (zo (mu μ) + z)) (xc 0 (Pc (mu μ) k)) * s μ k) ^ 2
    simp only [sub_mul, sum_sub_distrib]; rw [sum_dl (by have := hn (mu μ); have := mem_range.1 k; omega)]; /-> ⊢ (s μ (zo (mu μ) + z) - ∑ x ∈ range (nf (mu μ)), FP P Fc Pc (mu μ) (zo (mu μ) + z) x * s μ x) ^ 2 = … -/ rfl
  have c := cr (f - p)
  --> c : E' * ‖f - p‖ ^ 2 ≤ τ' * kin 0 (f - p) + ⟪((mAt 0) W) (f - p), f - p⟫ + ∑ μ ∈ range K, ∑ k ∈ range (nz (mu μ)), ⟪lc P.np Zc P.g μ k, f - p⟫ ^ 2
  --> ⊢ (long)
  erw [e1, e3]
  change _ + (2 * ⟪T _, f⟫ + ⟪T _, T _⟫ - ⟪T _, T _⟫ - _ * ⟪T _, T _⟫ - _) ≤ _
  --> ⊢ E * ‖f‖ ^ 2 + (2 * ⟪T (etC nf Fc Lm), f⟫ + ⟪T (rsC nf Fc Pc Lm τ E), T fun m l => xc 0 (Pc m l)⟫ - ⟪T (etC nf Fc Lm), T fun m l => xc 0 (Pc m l)⟫ - 1 / (E' - E) * ⟪T (rsC nf Fc Pc Lm τ E), T (rsC nf Fc Pc Lm τ E)⟫ - 1 * ∑ μ ∈ range K, ∑ k ∈ range (nz (mu μ)), ⟪lc P.np Zc P.g μ k, f - p⟫ ^ 2) ≤ τ * kin 0 f + ⟪((mAt 0) W) f, f⟫
  rw [hp]
  --> ⊢ E * ‖f‖ ^ 2 + (2 * ⟪T (etC nf Fc Lm), f⟫ + ⟪T (rsC nf Fc Pc Lm τ E), p⟫ - ⟪T (etC nf Fc Lm), p⟫ - … - …) ≤ τ * kin 0 f + ⟪((mAt 0) W) f, f⟫
  have d0 := sub_pos.2 h.2
  --> d0 : 0 < E' - E
  have q : 0 ≤ 1 / (E' - E) * ⟪T (rsC nf Fc Pc Lm τ E), T (rsC nf Fc Pc Lm τ E)⟫ + 2 * ⟪T (rsC nf Fc Pc Lm τ E), f - p⟫ + (E' - E) * ‖f - p‖ ^ 2 := by
    refine (div_nonneg (sq_nonneg ‖T (rsC nf Fc Pc Lm τ E) + (E' - E) • (f - p)‖) d0.le).trans (le_of_eq ?_)
    --> ⊢ ‖T (rsC nf Fc Pc Lm τ E) + (E' - E) • (f - p)‖ ^ 2 / (E' - E) = …
    rw [norm_add_sq_real, real_inner_smul_right, norm_smul_of_nonneg d0.le, nsq (T _)]; /-> ⊢ (… + 2 * ((E' - E) * ⟪T (rsC nf Fc Pc Lm τ E), f - p⟫) + ((E' - E) * ‖f - p‖) ^ 2) / (E' - E) = 1 / (E' - E) * ⟪T (rsC nf Fc Pc Lm τ E), T (rsC nf Fc Pc Lm τ E)⟫ + … + (E' - E) * ‖f - p‖ ^ 2 -/ field_simp
  generalize ⟪T (rsC nf Fc Pc Lm τ E), T (rsC nf Fc Pc Lm τ E)⟫ = r at *
  --> r : ℝ;  q : 0 ≤ 1 / (E' - E) * r + 2 * ⟪T (rsC nf Fc Pc Lm τ E), f - p⟫ + (E' - E) * ‖f - p‖ ^ 2
  --> ⊢ E * ‖f‖ ^ 2 + (… - 1 / (E' - E) * r - …) ≤ τ * kin 0 f + ⟪((mAt 0) W) f, f⟫
  have k := mul_le_mul_of_nonneg_right h.1 (kin_nn 0 (f - p))
  --> k : τ' * kin 0 (f - p) ≤ τ * kin 0 (f - p)
  rw [e2] at q ⊢
  --> q : 0 ≤ 1 / (E' - E) * r + 2 * ⟪(-E • LinearMap.id + τ • TT 0 + (mAt 0) W) p - T (etC nf Fc Lm), f - p⟫ + (E' - E) * ‖f - p‖ ^ 2
  --> ⊢ E * ‖f‖ ^ 2 + (2 * ⟪T (etC nf Fc Lm), f⟫ + ⟪(-E • LinearMap.id + τ • TT 0 + (mAt 0) W) p - T (etC nf Fc Lm), p⟫ - ⟪T (etC nf Fc Lm), p⟫ - 1 / (E' - E) * r - …) ≤ τ * kin 0 f + ⟪((mAt 0) W) f, f⟫
  generalize ∑ μ ∈ range K, ∑ k ∈ range (nz (mu μ)), ⟪lc P.np Zc P.g μ k, f - p⟫ ^ 2 = Z at c ⊢
  --> Z : ℝ;  c : E' * ‖f - p‖ ^ 2 ≤ τ' * kin 0 (f - p) + ⟪((mAt 0) W) (f - p), f - p⟫ + Z
  --> ⊢ E * ‖f‖ ^ 2 + (… - 1 * Z) ≤ τ * kin 0 f + ⟪((mAt 0) W) f, f⟫
  have a1 : ⟪TT 0 f, p⟫ = ⟪TT 0 p, f⟫ := by rw [TT_adj, real_inner_comm]
  have a2 : ⟪mAt 0 W f, p⟫ = ⟪mAt 0 W p, f⟫ := by rw [mAt_adj, real_inner_comm]
  simp only [nsq, kin_eq, map_sub, inner_sub_left, inner_sub_right, inner_add_left, real_inner_smul_left, LinearMap.add_apply, LinearMap.smul_apply, LinearMap.id_apply, a1, a2, real_inner_comm p f] at q c k ⊢
  --> q : 0 ≤ 1 / (E' - E) * r + 2 * (-E * ⟪p, f⟫ + τ * ⟪(TT 0) p, f⟫ + ⟪((mAt 0) W) p, f⟫ - ⟪T (etC nf Fc Lm), f⟫ - (-E * ⟪p, p⟫ + τ * ⟪(TT 0) p, p⟫ + ⟪((mAt 0) W) p, p⟫ - ⟪T (etC nf Fc Lm), p⟫)) + (E' - E) * (⟪f, f⟫ - ⟪p, f⟫ - (⟪p, f⟫ - ⟪p, p⟫))
  --> c : E' * (⟪f, f⟫ - ⟪p, f⟫ - (⟪p, f⟫ - ⟪p, p⟫)) ≤ τ' * (⟪(TT 0) f, f⟫ - ⟪(TT 0) p, f⟫ - (⟪(TT 0) p, f⟫ - ⟪(TT 0) p, p⟫)) + (⟪((mAt 0) W) f, f⟫ - ⟪((mAt 0) W) p, f⟫ - (⟪((mAt 0) W) p, f⟫ - ⟪((mAt 0) W) p, p⟫)) + Z
  --> k : τ' * (⟪(TT 0) f, f⟫ - ⟪(TT 0) p, f⟫ - (⟪(TT 0) p, f⟫ - ⟪(TT 0) p, p⟫)) ≤ τ * (⟪(TT 0) f, f⟫ - ⟪(TT 0) p, f⟫ - (⟪(TT 0) p, f⟫ - ⟪(TT 0) p, p⟫))
  --> ⊢ E * ⟪f, f⟫ + (2 * ⟪T (etC nf Fc Lm), f⟫ + (-E * ⟪p, p⟫ + τ * ⟪(TT 0) p, p⟫ + ⟪((mAt 0) W) p, p⟫ - ⟪T (etC nf Fc Lm), p⟫) - ⟪T (etC nf Fc Lm), p⟫ - 1 / (E' - E) * r - 1 * Z) ≤ τ * ⟪(TT 0) f, f⟫ + ⟪((mAt 0) W) f, f⟫
  linarith only [q, c, k]
end level
end U
end

noncomputable section
open MeasureTheory Finset
namespace U

/-! The orbitals, and the certificates for one and two electrons. -/
def unit (n : ℕ) (S : Mt) (x : ℕ → ℝ) (p : ℕ) : ℝ := 1 / √(Bf n S x x) * x p
def gs1 (n : ℕ) (S x : Mt) (p : ℕ) : ℝ := x 1 p - Bf n S (unit n S (x 0)) (x 1) / Bf n S (unit n S (x 0)) (x 3) * x 3 p
def gs2 (n : ℕ) (S x : Mt) (p : ℕ) : ℝ := x 2 p - Bf n S (unit n S (x 0)) (x 2) * unit n S (x 0) p - Bf n S (unit n S (gs1 n S x)) (x 2) * unit n S (gs1 n S x) p
def gsC (n : ℕ) (S x : Mt) (k p : ℕ) : ℝ := if k = 0 then unit n S (x 0) p else if k = 1 then unit n S (gs1 n S x) p else unit n S (gs2 n S x) p
lemma gs_on {n S x} {g : ℕ → Sw 1} (hS : ∀ p q, ⟪g p, g q⟫ = S p q)
    (h : 0 < Bf n S (x 0) (x 0) ∧ 0 < Bf n S (unit n S (x 0)) (x 3) ∧ 0 < Bf n S (gs1 n S x) (gs1 n S x) ∧ 0 < Bf n S (gs2 n S x) (gs2 n S x)) :
    ON (fun k => ∑ p ∈ range n, gsC n S x k p • g p) 3 := by
  obtain ⟨v, hv⟩ : ∃ v : (ℕ → ℝ) → Sw 1, ∀ x, ∑ p ∈ range n, x p • g p = v x := ⟨_, fun _ => rfl⟩
  have ip : ∀ x y, Bf n S x y = ⟪v x, v y⟫ := fun x y => by simp only [← hv, ip_Bf, hS]
  have un : ∀ x, v (unit n S x) = (1 / √(Bf n S x x)) • v x := fun x => by simp only [← hv, unit, mul_smul, ← smul_sum]
  have u1 : ∀ x, 0 < Bf n S x x → ⟪v (unit n S x), v (unit n S x)⟫ = 1 := fun x h => by
    --> h✝ : 0 < Bf n S (x✝ 0) (x✝ 0) ∧ 0 < Bf n S (unit n S (x✝ 0)) (x✝ 3) ∧ 0 < Bf n S (gs1 n S x✝) (gs1 n S x✝) ∧ 0 < Bf n S (gs2 n S x✝) (gs2 n S x✝)
    --> x : ℕ → ℝ;  h : 0 < Bf n S x x  ⊢ ⟪v (unit n S x), v (unit n S x)⟫ = 1
    rw [un, real_inner_smul_left, real_inner_smul_right, ← ip]; field_simp; /-> ⊢ Bf n S x x = √(Bf n S x x) ^ 2 -/ rw [Real.sq_sqrt h.le]
  have a : ⟪v (unit n S (x 0)), v (unit n S (gs1 n S x))⟫ = 0 := by
    rw [un (gs1 _ _ _), ← hv (gs1 _ _ _)]; simp only [gs1, sub_smul, mul_smul, sum_sub_distrib, ← smul_sum]
    --> ⊢ ⟪v (unit n S (x 0)), (1 / √(Bf n S (gs1 n S x) (gs1 n S x))) • (∑ x_1 ∈ range n, x 1 x_1 • g x_1 - (Bf n S (unit n S (x 0)) (x 1) / Bf n S (unit n S (x 0)) (x 3)) • ∑ x_1 ∈ range n, x 3 x_1 • g x_1)⟫ = 0
    simp only [hv, real_inner_smul_right, inner_sub_right, ← ip, div_mul_cancel₀ _ h.2.1.ne', sub_self, mul_zero]
  have a' := (real_inner_comm _ _).trans a
  --> a' : ⟪v (unit n S (gs1 n S x)), v (unit n S (x 0))⟫ = 0
  have b : ⟪v (unit n S (x 0)), v (unit n S (gs2 n S x))⟫ = 0 ∧ ⟪v (unit n S (gs1 n S x)), v (unit n S (gs2 n S x))⟫ = 0 := by
    rw [un (gs2 _ _ _), ← hv (gs2 _ _ _)]; simp only [gs2, sub_smul, mul_smul, sum_sub_distrib, ← smul_sum]
    simp only [hv, real_inner_smul_right, inner_sub_right, ip (unit _ _ _), a, a', u1 _ h.1, u1 _ h.2.2.1]; /-> ⊢ 1 / √(Bf n S (gs2 n S x) (gs2 n S x)) * (⟪v (unit n S (x 0)), v (x 2)⟫ - ⟪v (unit n S (x 0)), v (x 2)⟫ * 1 - ⟪v (unit n S (gs1 n S x)), v (x 2)⟫ * 0) = 0 ∧ 1 / √(Bf n S (gs2 n S x) (gs2 n S x)) * (⟪v (unit n S (gs1 n S x)), v (x 2)⟫ - ⟪v (unit n S (x 0)), v (x 2)⟫ * 0 - ⟪v (unit n S (gs1 n S x)), v (x 2)⟫ * 1) = 0 -/ simp
  intro k hk l hl
  --> k : ℕ;  hk : k < 3;  l : ℕ;  hl : l < 3
  --> ⊢ ⟪… k, (fun k => ∑ p ∈ range n, gsC n S x k p • g p) l⟫ = if k = l then 1 else 0
  simp only [hv]
  --> ⊢ ⟪v (gsC n S x k), v (gsC n S x l)⟫ = if k = l then 1 else 0
  interval_cases k <;> interval_cases l
  --> hk hl : 0 < 3  ⊢ ⟪v (gsC n S x 0), v (gsC n S x 0)⟫ = if 0 = 0 then 1 else 0
  exacts [u1 _ h.1, a, b.1, a', u1 _ h.2.2.1, b.2, (real_inner_comm _ _).trans b.1, (real_inner_comm _ _).trans b.2, u1 _ h.2.2.2]

/-- The orbitals and the functions on which the screening acts, in terms of the primitives. -/
structure Orb where
  oo : ℕ
  no : ℕ
  C : Mt
  nq : ℕ → ℕ
  ny : ℕ → ℕ
  Y : ℕ → Mt
namespace Orb
variable (O : Orb) (P : Prim)
def o (k : ℕ) : Sw 1 := ∑ p ∈ range O.no, O.C k p • P.g 0 (O.oo + p)
def y := lc O.nq O.Y P.g
def Fc (Zc : ℕ → Mt) (m k i : ℕ) : ℝ := if k < O.ny m then xc 0 (fun p => if p < O.nq m then O.Y m k p else 0) i else
  if k < O.ny m + 5 then xc ((k - O.ny m) / 3) (fun p => if m = 0 ∧ O.oo ≤ p ∧ p < O.oo + O.no then O.C ((k - O.ny m) % 3) (p - O.oo) else 0) i else xc 0 (Zc m (k - (O.ny m + 5))) i
lemma rep (k a d : ℕ) (h : a + d ≤ O.no ∧ ∀ p < O.no, (a ≤ p ∧ p < a + d) ∨ O.C k p = 0) :
    Rep (g1L d (fun p => O.C k (a + p)) (fun p => P.al 0 (O.oo + (a + p))) fun p => P.ce 0 (O.oo + (a + p))) (O.o P k) := rep1.2 fun x => by
  --> ⊢ (O.o P k) ![x] = (g1L d (fun p => O.C k (a + p)) (fun p => P.al 0 (O.oo + (a + p))) fun p => P.ce 0 (O.oo + (a + p))).ev x 0 0
  rw [o, sum_emb h.1 _ fun p hp _ => by rw [(h.2 p hp).resolve_left (by omega), zero_smul]]
  --> ⊢ (∑ i ∈ range d, O.C k (a + i) • P.g 0 (O.oo + (a + i))) ![x] = …
  simp [g1L_ev, Prim.g, gp_ap, mu, Prim.al]
end Orb
def bes (nf : ℕ → ℕ) (GF X : ℕ → Mt) (m k l : ℕ) : ℝ := 2 * X m k l - Bf (nf m) (GF m) (X m k) (X m l)
def tgt (T : Mt) (c : ℝ) (l : ℕ → ℝ) (a b : ℕ) : ℝ := (if a = b ∧ a < 3 then l a - l 3 else 0) + c * if b < 2 then (if a < 2 then T a b else if a = b + 3 then -2 else 0) else 0
def gramF (P : Prim) (Fc : ℕ → Mt) (m k l : ℕ) : ℝ := Bf (P.np m * 3) (P.gram m) (Fc m k) (Fc m l)
lemma oneB {P : Prim} {O : Orb} {V V' η η' α α'} (v : VOk V η α) (v' : VOk V' η' α') (on : ON (O.o P) 3) (bg : BG (P.ex (Vn V')) (P.ex (Vn V')) P.gram) {M Zc nf τ E L}
    (lv : Lev nf τ E (lc (P.np · * 3) (O.Fc Zc) (P.ex (Vn V'))) (Vn V') (2 * M + 1) L) (hn : ∀ m, O.ny m + 5 ≤ nf m) (ho : O.oo + O.no ≤ P.np 0 ∧ ∀ m < M + 1, O.nq m ≤ P.np m)
    (X U : ℕ → Mt) (m0 c : ℝ) (l : ℕ → ℝ) (h : τ + m0 + c + 9 * (η + η') ≤ 1 ∧ 0 ≤ E - 36 * (η + η') - l 3 ∧ ∀ m < M + 1, Numerics.psd (nf m) fun a b =>
      L m a b + (E - 36 * (η + η') - l 3) * bes nf (gramF P (O.Fc Zc)) X m a b + emb 0 (O.ny m) (U m) a b -
        if m = 0 then emb (O.ny 0) 5 (tgt (fun a b => gramF P (O.Fc Zc) 0 (O.ny 0 + (3 + a)) (O.ny 0 + b)) c l) a b else 0) (f : Sw 1) :
    m0 * kin 0 f + c * kin 0 (Q1 (O.o P) f) + ∑ a ∈ range 4, l a * ‖Pr (O.o P) 3 0 a f‖ ^ 2 ≤ kin 0 f + ⟪mAt 0 (Vn V) f, f⟫ + Uq (O.y P) (2 * M + 1) O.ny U 0 f := by
  have bF : BG _ _ (gramF P (O.Fc Zc)) := bg.lc (P.np · * 3) (O.Fc Zc) (O.Fc Zc)
  --> bF : BG (lc (fun x => P.np x * 3) (O.Fc Zc) (P.ex (Vn V'))) (lc (fun x => P.np x * 3) (O.Fc Zc) (P.ex (Vn V'))) (gramF P (O.Fc Zc))
  obtain ⟨F, hF⟩ : ∃ F, lc (P.np · * 3) (O.Fc Zc) (P.ex (Vn V')) = F := ⟨_, rfl⟩
  rw [hF] at bF lv
  --> lv : Lev nf τ E F (Vn V') (2 * M + 1) L;  bF : BG F F (gramF P (O.Fc Zc))
  have mM : ∀ μ ∈ range (2 * M + 1), mu μ < M + 1 := fun μ h => by have := mem_range.1 h; unfold mu; /-> μ : ℕ;  h : μ ∈ range (2 * M + 1);  this : μ < 2 * M + 1  ⊢ (μ + 1) / 2 < M + 1 -/ omega
  have Fy : ∀ μ ∈ range (2 * M + 1), ∀ k ∈ range (O.ny (mu μ)), F μ k = O.y P μ k := fun μ hμ k hk => by
    --> μ : ℕ;  hμ : μ ∈ range (2 * M + 1);  k : ℕ;  hk : k ∈ range (O.ny (mu μ))  ⊢ F μ k = O.y P μ k
    simp only [← hF, lc, Orb.Fc, if_pos (mem_range.1 hk), P.xc0, Orb.y]
    --> ⊢ ∑ p ∈ range (P.np (mu μ)), (if p < O.nq (mu μ) then O.Y (mu μ) k p else 0) • P.g μ p = ∑ i ∈ range (O.nq (mu μ)), O.Y (mu μ) k i • P.g μ i
    rw [sum_emb (o := 0) (d := O.nq (mu μ)) (by simpa using ho.2 _ (mM μ hμ)) _ fun i _ _ => by rw [if_neg (by omega), zero_smul]]; /-> ⊢ ∑ i ∈ range (O.nq (mu μ)), (if 0 + i < O.nq (mu μ) then O.Y (mu μ) k (0 + i) else 0) • P.g μ (0 + i) = … -/ simp [sum_range]
  have so : ∀ s, ∑ p ∈ range (P.np 0), (if True ∧ O.oo ≤ p ∧ p < O.oo + O.no then O.C s (p - O.oo) else 0) • P.g 0 p = O.o P s := fun s => by
    --> s : ℕ
    --> ⊢ ∑ p ∈ range (P.np 0), (if True ∧ O.oo ≤ p ∧ p < O.oo + O.no then O.C s (p - O.oo) else 0) • P.g 0 p = O.o P s
    rw [sum_emb ho.1 _ fun i _ _ => by rw [if_neg (by omega), zero_smul]]; /-> ⊢ ∑ i ∈ range O.no, (if True ∧ O.oo ≤ O.oo + i ∧ O.oo + i < O.oo + O.no then O.C s (O.oo + i - O.oo) else 0) • P.g 0 (O.oo + i) = O.o P s -/ simp [sum_range, Orb.o]
  have Fo : ∀ s < 3, F 0 (O.ny 0 + s) = O.o P s := fun s hs => by
    --> s : ℕ;  hs : s < 3  ⊢ F 0 (O.ny 0 + s) = O.o P s
    simp only [← hF, lc, Orb.Fc, show mu 0 = 0 from rfl, Nat.add_sub_cancel_left, Nat.div_eq_of_lt hs, Nat.mod_eq_of_lt hs, if_neg (show ¬O.ny 0 + s < O.ny 0 by omega),
      if_pos (show O.ny 0 + s < O.ny 0 + 5 by omega), P.xc0, so]
  have Ft : ∀ s < 2, F 0 (O.ny 0 + (3 + s)) = TT 0 (O.o P s) := fun s hs => by
    --> s : ℕ;  hs : s < 2  ⊢ F 0 (O.ny 0 + (3 + s)) = (TT 0) (O.o P s)
    simp only [← hF, lc, Orb.Fc, show mu 0 = 0 from rfl, Nat.add_sub_cancel_left, show (3 + s) / 3 = 1 by omega, show (3 + s) % 3 = s by omega, if_neg (show ¬O.ny 0 + (3 + s) < O.ny 0 by omega),
      if_pos (show O.ny 0 + (3 + s) < O.ny 0 + 5 by omega), P.xc1, so]
  have S := sum_nonneg fun μ hμ => psd_Bf (h.2.2 _ (mM μ hμ)) (⟪F μ ·, f⟫)
  --> S : 0 ≤ ∑ i ∈ range (2 * M + 1), Bf (nf (mu i)) (fun a b => L (mu i) a b + (E - 36 * (η + η') - l 3) * bes nf (gramF P (O.Fc Zc)) X (mu i) a b + emb 0 (O.ny (mu i)) (U (mu i)) a b - if mu i = 0 then emb (O.ny 0) 5 (tgt (fun a b => gramF P (O.Fc Zc) 0 (O.ny 0 + (3 + a)) (O.ny 0 + b)) c l) a b else 0) (fun x => ⟪F i x, f⟫) fun x => ⟪F i x, f⟫
  simp only [Bf_sub, Bf_add, Bf_mul, Bf_if, sum_add_distrib, sum_sub_distrib, ← mul_sum, show ∀ μ, mu μ = 0 ↔ μ = 0 by unfold mu; omega, sum_ite_eq'] at S
  have B : ∑ μ ∈ range (2 * M + 1), Bf (nf (mu μ)) (bes nf (gramF P (O.Fc Zc)) X (mu μ)) (⟪F μ ·, f⟫) (⟪F μ ·, f⟫) ≤ ‖f‖ ^ 2 := by
    unfold bes; simp only [Bf_sub, Bf_mul, sum_sub_distrib, ← mul_sum]; rw [← tot_lc, ← (bF.lc nf X X).tot _ nf fun μ k => ⟪F μ k, f⟫, ← nsq]
    --> ⊢ 2 * ⟪tot (2 * M + 1) nf (fun μ k => ⟪F μ k, f⟫) (lc nf X F), f⟫ - ‖tot (2 * M + 1) nf (fun μ k => ⟪F μ k, f⟫) (lc nf X F)‖ ^ 2 ≤ ‖f‖ ^ 2
    generalize tot _ _ _ _ = t; /-> t : Sw 1  ⊢ 2 * ⟪t, f⟫ - ‖t‖ ^ 2 ≤ ‖f‖ ^ 2 -/ linarith [norm_sub_sq_real t f, sq_nonneg ‖t - f‖]
  have Uu : ∑ μ ∈ range (2 * M + 1), Bf (nf (mu μ)) (emb 0 (O.ny (mu μ)) (U (mu μ))) (⟪F μ ·, f⟫) (⟪F μ ·, f⟫) = Uq (O.y P) (2 * M + 1) O.ny U 0 f := sum_congr rfl fun μ hμ => by
    --> μ : ℕ;  hμ : μ ∈ range (2 * M + 1)
    --> ⊢ (Bf (nf (mu μ)) (emb 0 (O.ny (mu μ)) (U (mu μ))) (fun x => ⟪F μ x, f⟫) fun x => ⟪F μ x, f⟫) = ∑ k ∈ range (O.ny (mu μ)), ∑ l ∈ range (O.ny (mu μ)), U (mu μ) k l * ⟪(Rk 0 (O.y P μ k) (O.y P μ l)) f, f⟫
    rw [Bf_emb (by have := hn (mu μ); omega), Bf_eq]
    --> ⊢ ∑ i ∈ range (O.ny (mu μ)), ∑ j ∈ range (O.ny (mu μ)), U (mu μ) i j * (⟪F μ (0 + i), f⟫ * ⟪F μ (0 + j), f⟫) = …
    exact sum_congr rfl fun k hk => sum_congr rfl fun l hl => by rw [Rk_1, real_inner_smul_left, zero_add, zero_add, Fy μ hμ k hk, Fy μ hμ l hl]; ring
  have Tt : Bf (nf (mu 0)) (emb (O.ny 0) 5 (tgt (fun a b => gramF P (O.Fc Zc) 0 (O.ny 0 + (3 + a)) (O.ny 0 + b)) c l)) (⟪F 0 ·, f⟫) (⟪F 0 ·, f⟫) + c * kin 0 f + l 3 * ‖f‖ ^ 2 =
      c * kin 0 (Q1 (O.o P) f) + (l 3 * ‖f‖ ^ 2 + ∑ a ∈ range 3, (l a - l 3) * ⟪O.o P a, f⟫ ^ 2) := by
    have g : ∀ a b, gramF P (O.Fc Zc) 0 a b = ⟪F 0 a, F 0 b⟫ := fun a b => by simp [bF 0 0, dl, mu]
    have t0 : F 0 (O.ny 0 + 3) = _ := Ft 0 two_pos; have t1 : F 0 (O.ny 0 + 4) = _ := Ft 1 one_lt_two
    --> t0 : F 0 (O.ny 0 + 3) = (TT 0) (O.o P 0);  t1 : F 0 (O.ny 0 + 4) = (TT 0) (O.o P 1)
    have tf : ∀ k, ⟪TT 0 f, O.o P k⟫ = ⟪TT 0 (O.o P k), f⟫ := fun k => by rw [TT_adj, real_inner_comm]
    erw [Bf_emb (hn 0)]
    --> ⊢ (Bf 5 … (fun i => ⟪F 0 (O.ny 0 + i), f⟫) fun i => ⟪F 0 (O.ny 0 + i), f⟫) + c * kin 0 f + l 3 * ‖f‖ ^ 2 = …
    simp [Bf, sum_range_succ, tgt, g, t0, t1, Fo, show F 0 (O.ny 0) = _ from Fo 0 (by decide), kin_eq, Q1_eq, inner_sub_left, inner_sub_right, inner_add_left, inner_add_right,
      real_inner_smul_left, real_inner_smul_right, tf]; ring
  have D : ⟪mAt 0 (Vn V') f, f⟫ ≤ ⟪mAt 0 (Vn V) f, f⟫ + 9 * ((η + η') * (kin 0 f + 4 * ‖f‖ ^ 2)) := by
    have := fun k => (le_abs_self _).trans (v.diff v' (har_nuc 0 (zz (nC k))) f f (mAt 0 (shf V (zz (nC k))) f - mAt 0 (shf V' (zz (nC k))) f) fun _ => by simp [shf, sub_mul])
    --> this : ∀ (k : ℕ), ⟪((mAt 0) (shf V (zz (nC k)))) f - ((mAt 0) (shf V' (zz (nC k)))) f, f⟫ ≤ (η + η') * (√(kin 0 f + 4 * ‖f‖ ^ 2) * √(kin 0 f + 4 * ‖f‖ ^ 2))
    simp only [Real.mul_self_sqrt (show 0 ≤ kin 0 f + 4 * ‖f‖ ^ 2 by have := kin_nn 0 f; positivity), inner_sub_left] at this
    --> this : ∀ (k : ℕ), ⟪((mAt 0) (shf V (zz (nC k)))) f, f⟫ - ⟪((mAt 0) (shf V' (zz (nC k)))) f, f⟫ ≤ (η + η') * (kin 0 f + 4 * ‖f‖ ^ 2)
    simp [Vn, sum_range_succ, nZ, inner_add_left, real_inner_smul_left]; linarith [this 0, this 1, this 2, this 3, this 4]
  have Pp : ∑ a ∈ range 4, l a * ‖Pr (O.o P) 3 0 a f‖ ^ 2 = l 3 * ‖f‖ ^ 2 + ∑ a ∈ range 3, (l a - l 3) * ⟪O.o P a, f⟫ ^ 2 := by
    rw [(loc_nsq 0).sum on f]; simp [sum_range_succ, Pr_lt, Rk_1, norm_smul, on.norm 0, on.norm 1, on.norm 2]; /-> ⊢ l 0 * ⟪O.o P 0, f⟫ ^ 2 + l 1 * ⟪O.o P 1, f⟫ ^ 2 + l 2 * ⟪O.o P 2, f⟫ ^ 2 + l 3 * ‖(Pr (O.o P) 3 0 3) f‖ ^ 2 = l 3 * (⟪O.o P 0, f⟫ ^ 2 + ⟪O.o P 1, f⟫ ^ 2 + ⟪O.o P 2, f⟫ ^ 2 + ‖(Pr (O.o P) 3 0 3) f‖ ^ 2) + ((l 0 - l 3) * ⟪O.o P 0, f⟫ ^ 2 + (l 1 - l 3) * ⟪O.o P 1, f⟫ ^ 2 + (l 2 - l 3) * ⟪O.o P 2, f⟫ ^ 2) -/ ring
  rw [if_pos (by simp)] at S
  linarith only [S, lv f, mul_le_mul_of_nonneg_left B h.2.1, Uu, Tt, D, Pp, mul_le_mul_of_nonneg_right h.1 (kin_nn 0 f)]

/-- A function of the distance that is above the reciprocal of the potential. -/
structure Rho where
  c : ℝ
  n : ℕ
  w : ℕ → ℝ
  a : ℕ → ℝ
def prodM (a c a' c' : ℝ) : Mt := fun p q => a * lin3 (-c) 1 0 p * lin3 (-c) 1 0 q + a' * lin3 (-c') 0 1 p * lin3 (-c') 0 1 q
def swx (x : ℕ) : Sw 2 →ₗ[ℝ] Sw 2 := if x = 0 then LinearMap.id else tr
lemma gs_prod (l c l' c') : IsG 2 (prodM (Real.exp l) c (Real.exp l') c') ∧ ten (gp l c) (gp l' c') = gs 2 (prodM (Real.exp l) c (Real.exp l') c') := by
  simpa using isG_of (M := prodM (Real.exp l) c (Real.exp l') c') (f := ten (gp l c) (gp l' c')) one_ne_zero fun v => by
    --> v : Cf (1 + 1)  ⊢ ((ten (gp l c)) (gp l' c')) v = 1 * gv (prodM (Real.exp l) c (Real.exp l') c') v
    rw [eta2 v, ten_ap, gp_ap, gp_ap, gv2, one_mul, ga, ← Real.exp_add, nzz, nzz]; congr 1; simp [qf, prodM, lin3, dt]; ring
namespace Rho
variable (R : Rho) (P : Prim) (O : Orb) (L : GS)
def op : Sw 2 →ₗ[ℝ] Sw 2 := R.c • LinearMap.id - mV 0 1 (Vf R.n R.w R.a)
def I (m x : ℕ) (k a h d p q : ℝ) : ℝ := Real.exp (-k) * p32 Real.pi ^ 2 * (R.c * RI0 m x a h d p q - ∑ t ∈ range R.n, R.w t * RI0 m x (a + R.a t) (h - R.a t) (d + R.a t) p q)
def IM (m x : ℕ) (M : Mt) : ℝ := R.I m x (M 0 0) (M 1 1) (M 1 2) (M 2 2) (M 0 1) (M 0 2)
def IP (m x q q' p p' : ℕ) : ℝ := R.IM m x (addM (prodM (P.al 0 p) (P.ce 0 p) (P.al m q) (P.ce m q))
  fun a b => if x = 0 then prodM (P.al 0 p') (P.ce 0 p') (P.al m q') (P.ce m q') a b else prodM (P.al m q') (P.ce m q') (P.al 0 p') (P.ce 0 p') a b)
def IH (m x q q' p p' : ℕ) : ℝ := if q < O.nq m ∧ q' ≤ q ∧ (0 < x ∨ p' ≤ p) then R.IP P m x q q' (O.oo + p) (O.oo + p') else 0
def TH (m x a b q q' : ℕ) : ℝ := if q < O.nq m ∧ q' ≤ q then Bf O.no (fun p p' => if 0 < x ∨ p' ≤ p then R.IH P O m x q q' p p' else R.IH P O m x q q' p' p) (O.C a) (O.C b) else 0
def RB (m x a b k l : ℕ) : ℝ := Bf (O.nq m) (fun q q' => if q' ≤ q then R.TH P O m x a b q q' else R.TH P O m x b a q' q) (O.Y m k) (O.Y m l)
def RX (i : ℕ) : ℝ := ∑ q ∈ range (O.nq 0), O.Y 0 (i / 6) q * ∑ p ∈ range O.no, O.C (i % 3) p * ∑ j ∈ range L.n, L.W j * R.IM 0 0 (addM (L.M j)
  fun a b => if i % 6 / 3 = 0 then prodM (P.al 0 (O.oo + p)) (P.ce 0 (O.oo + p)) (P.al 0 q) (P.ce 0 q) a b else prodM (P.al 0 q) (P.ce 0 q) (P.al 0 (O.oo + p)) (P.ce 0 (O.oo + p)) a b)
def RM (m i j : ℕ) : ℝ := if max i j < O.ny m * 6 then R.RB P O m ((i % 6 / 3 + j % 6 / 3) % 2) (i % 3) (j % 3) (i / 6) (j / 6) else if 0 < m then 0 else
  if min i j < O.ny m * 6 then R.RX P O L (min i j) else Bf L.n (fun a b => R.IM 0 0 (addM (L.M a) (L.M b))) L.W L.W
def B (μ i : ℕ) : Sw 2 := if i < O.ny (mu μ) * 6 then swx (i % 6 / 3) (ten (O.o P (i % 3)) (O.y P μ (i / 6))) else if μ = 0 then L.sw 2 else 0
variable {R} (pos : ∀ t < R.n, 0 < R.a t)
lemma comm (f g) : ⟪R.op f, g⟫ = ⟪R.op g, f⟫ := by simp [op, inner_sub_left, inner_sub_right, real_inner_smul_right, real_inner_smul_left, mV_adj _ _ _ f, real_inner_comm f]
include pos
lemma tr_op (f g) : ⟪R.op (tr f), g⟫ = ⟪R.op f, tr g⟫ := by rw [← tr_adj]; congr 1; /-> ⊢ R.op (tr f) = tr (R.op f) -/ exact ex2 fun x y => by simp [op, Vf_ap pos, norm_sub_rev]
lemma ip {A B} (a : IsG 2 A) (b : IsG 2 B) (μ ν x) : ⟪R.op (HY μ 1 (gs 2 A)), HY ν (if x = 0 then 1 else 0) (gs 2 B)⟫ = dl μ ν * R.IM (mu μ) x (addM A B) := by
  have g0 := (isG_of (M := addM A B) (f := mulS (gs 2 A) (gs 2 B)) one_ne_zero fun v => by simp [gs_ap a, gs_ap b, gv, ga_add]).1
  --> g0 : IsG 2 (addM A B)
  have e : ∀ t (v : Cf 2), gv (addM (addM A B) ((gemL 1 1 fun _ => R.a t).M 0)) v = Real.exp (-(R.a t * ‖v 0 - v 1‖ ^ 2)) * gv (addM A B) v := fun t v => by
    --> t : ℕ;  v : Cf 2
    --> ⊢ gv (addM (addM A B) ((gemL 1 1 fun x => R.a t).M 0)) v = Real.exp (-(R.a t * ‖v 0 - v 1‖ ^ 2)) * gv (addM A B) v
    have := gemL_ev 1 1 (fun _ => R.a t) (v 0) (v 1) 0
    --> this : (gemL 1 1 fun x => R.a t).ev (v 0) (v 1) 0 = gsum 1 1 (fun x => R.a t) (‖v 0 - v 1‖ ^ 2)
    simp [GS.ev, gsum, gemL] at this
    --> this : ga (fun p q => R.a t * lin3 0 1 (-1) p * lin3 0 1 (-1) q) (v 0) (v 1) 0 = Real.exp (-(R.a t * ‖v 0 - v 1‖ ^ 2))
    rw [gv, ga_add, mul_comm, ← this]; /-> ⊢ ga ((gemL 1 1 fun x => R.a t).M 0) (pad v 0) (pad v 1) (pad v 2) * ga (addM A B) (pad v 0) (pad v 1) (pad v 2) = ga (fun p q => R.a t * lin3 0 1 (-1) p * lin3 0 1 (-1) q) (v 0) (v 1) 0 * gv (addM A B) v -/ rfl
  --> e : ∀ (t : ℕ) (v : Cf 2), gv (addM (addM A B) ((gemL 1 1 fun x => R.a t).M 0)) v = Real.exp (-(R.a t * ‖v 0 - v 1‖ ^ 2)) * gv (addM A B) v
  have g1 : ∀ t ∈ range R.n, IsG 2 (addM (addM A B) ((gemL 1 1 fun _ => R.a t).M 0)) := fun t ht =>
    (isG_of (f := mV 0 1 (mk1 _ (sm_gauss (pos t (mem_range.1 ht)) 0)) (gs 2 (addM A B))) one_ne_zero fun v => by simp [e, gs_ap g0]).1
  --> g1 : ∀ t ∈ range R.n, IsG 2 (addM (addM A B) ((gemL 1 1 fun x => R.a t).M 0))
  refine (hi_ip _ _).eq ((((Y_gauss2 g0 μ ν x).mul R.c).sub (HI.sum _ fun t ht => (Y_gauss2 (g1 t ht) μ ν x).mul (R.w t))).congr (fun _ => rfl) ?_) fun v => ?_
  · simp only [IM, I, mul_sub, mul_sum]; congr 1; ring; exact sum_congr rfl fun _ _ => by simp [addM, gemL, lin3, ← sub_eq_add_neg]; /-> x✝ : x✝¹ ∈ range R.n  ⊢ R.w x✝¹ * (dl μ ν * (Real.exp (-B 0 0 - A 0 0) * p32 Real.pi ^ 2 * RI0 (mu μ) x (A 1 1 + B 1 1 + R.a x✝¹) (A 1 2 + B 1 2 - R.a x✝¹) (A 2 2 + B 2 2 + R.a x✝¹) (A 0 1 + B 0 1) (A 0 2 + B 0 2))) = dl μ ν * (Real.exp (-B 0 0 - A 0 0) * p32 Real.pi ^ 2 * (R.w x✝¹ * RI0 (mu μ) x (A 1 1 + B 1 1 + R.a x✝¹) (A 1 2 + B 1 2 - R.a x✝¹) (A 2 2 + B 2 2 + R.a x✝¹) (A 0 1 + B 0 1) (A 0 2 + B 0 2))) -/ ring
  --> v : Cf 2
  --> ⊢ (R.op ((HY μ 1) (gs 2 A))) v * ((HY ν (if x = 0 then 1 else 0)) (gs 2 B)) v = R.c * (YY μ (v 1) * (YY ν (v (if x = 0 then 1 else 0)) * gv (addM A B) v)) - ∑ i ∈ range R.n, R.w i * (YY μ (v 1) * (YY ν (v (if x = 0 then 1 else 0)) * gv (addM (addM A B) ((gemL 1 1 fun x => R.a i).M 0)) v))
  · simp only [e, show gv (addM A B) v = gv A v * gv B v from ga_add _ _ _ _ _]
    --> ⊢ … = R.c * (YY μ (v 1) * (YY ν (v (if x = 0 then 1 else 0)) * (gv A v * gv B v))) - ∑ x_1 ∈ range R.n, R.w x_1 * (YY μ (v 1) * (YY ν (v (if x = 0 then 1 else 0)) * (Real.exp (-(R.a x_1 * ‖v 0 - v 1‖ ^ 2)) * (gv A v * gv B v))))
    simp [op, Vf_ap pos, gs_ap a, gs_ap b, gsum, sub_mul, sum_mul]; congr 1; ring; /-> ⊢ ∑ i ∈ range R.n, R.w i * Real.exp (-(R.a i * ‖v 0 - v 1‖ ^ 2)) * (YY μ (v 1) * gv A v) * (YY ν (v (if x = 0 then 1 else 0)) * gv B v) = … -/ exact sum_congr rfl fun _ _ => by ring
lemma ipP (μ ν x p q p' q') : ⟪R.op (ten (P.g 0 p) (P.g μ q)), swx x (ten (P.g 0 p') (P.g ν q'))⟫ = dl μ ν * R.IP P (mu μ) x q q' p p' := by
  have a : ∀ μ f g : _, ten f (HY μ 0 (g : Sw 1)) = HY μ 1 (ten f g) := fun _ _ _ => ex2 fun _ _ => by simp [mul_left_comm]
  --> a : ∀ (μ : ℕ) (f g : Sw 1), (ten f) ((HY μ 0) g) = (HY μ 1) ((ten f) g)
  have b : ∀ μ f g : _, ten (HY μ 0 f) (g : Sw 1) = HY μ 0 (ten f g) := fun _ _ _ => ex2 fun _ _ => by simp [mul_assoc]
  --> b : ∀ (μ : ℕ) (f g : Sw 1), (ten ((HY μ 0) f)) g = (HY μ 0) ((ten f) g)
  have c := fun l c l' c' k d k' d' => ip pos (gs_prod l c l' c').1 (gs_prod k d k' d').1 μ ν x
  --> c : ∀ (l c l' c' k d k' d' : ℝ), ⟪R.op ((HY μ 1) (gs 2 (prodM (Real.exp l) c (Real.exp l') c'))), (HY ν (if x = 0 then 1 else 0)) (gs 2 (prodM (Real.exp k) d (Real.exp k') d'))⟫ = dl μ ν * R.IM (mu μ) x (addM (prodM (Real.exp l) c (Real.exp l') c') (prodM (Real.exp k) d (Real.exp k') d'))
  by_cases h : x = 0 <;> simp only [h, if_true, if_false] at c <;>
    simp only [swx, h, if_true, if_false, LinearMap.id_apply, tr_ten] <;> simp only [Prim.g, HY_0, a, b, (gs_prod _ _ _ _).2, c, IP, h, if_true, if_false] <;>
    (by_cases e : μ = ν; subst e; rfl; simp [dl, e])
lemma ipB (μ ν x a b k l) : ⟪R.op (ten (O.o P a) (O.y P μ k)), swx x (ten (O.o P b) (O.y P ν l))⟫ = dl μ ν * R.RB P O (mu μ) x a b k l := by
  have h : ∀ μ ν a b q q', ⟪R.op (ten (O.o P a) (P.g μ q)), swx x (ten (O.o P b) (P.g ν q'))⟫ = dl μ ν * Bf O.no (fun p p' => R.IP P (mu μ) x q q' (O.oo + p) (O.oo + p')) (O.C a) (O.C b) :=
    fun _ _ _ _ _ _ => by simp only [Orb.o, map_sum, map_smul, LinearMap.sum_apply, LinearMap.smul_apply, ip_Bf, ipP P pos, Bf_mul]
  have t : ∀ a b q q', q < O.nq (mu μ) → q' ≤ q → R.TH P O (mu μ) x a b q q' = Bf O.no (fun p p' => R.IP P (mu μ) x q q' (O.oo + p) (O.oo + p')) (O.C a) (O.C b) := fun a b q q' u v => by
    --> q q' : ℕ;  u : q < O.nq (mu μ);  v : q' ≤ q
    --> ⊢ R.TH P O (mu μ) x a b q q' = Bf O.no (fun p p' => R.IP P (mu μ) x q q' (O.oo + p) (O.oo + p')) (O.C a) (O.C b)
    rw [TH, if_pos ⟨u, v⟩]; congr 1; ext p p'; split_ifs with c
    --> p p' : ℕ;  c : 0 < x ∨ p' ≤ p
    --> ⊢ R.IH P O (mu μ) x q q' p p' = R.IP P (mu μ) x q q' (O.oo + p) (O.oo + p')
    · exact if_pos ⟨u, v, c⟩
    --> p p' : ℕ;  c : ¬(0 < x ∨ p' ≤ p)
    --> ⊢ R.IH P O (mu μ) x q q' p' p = R.IP P (mu μ) x q q' (O.oo + p) (O.oo + p')
    rw [IH, if_pos (by omega)]; simp only [IP, show x = 0 by omega, if_true]; congr 1; ext; simp only [addM, prodM]; ring
  simp only [Orb.y, lc, map_sum, map_smul]
  --> ⊢ ⟪∑ x ∈ range (O.nq (mu μ)), O.Y (mu μ) k x • R.op ((ten (O.o P a)) (P.g μ x)), ∑ x_1 ∈ range (O.nq (mu ν)), O.Y (mu ν) l x_1 • (swx x) ((ten (O.o P b)) (P.g ν x_1))⟫ = dl μ ν * R.RB P O (mu μ) x a b k l
  refine (BG.ip (u := fun μ q => R.op (ten (O.o P a) (P.g μ q))) (v := fun μ q => swx x (ten (O.o P b) (P.g μ q)))
    (G := fun m q q' => Bf O.no (fun p p' => R.IP P m x q q' (O.oo + p) (O.oo + p')) (O.C a) (O.C b)) (fun _ _ _ _ => h _ _ _ _ _ _) O.nq (fun μ => O.Y (mu μ) k) (fun μ => O.Y (mu μ) l) μ ν).trans (congrArg _ ?_)
  --> ⊢ Bf (O.nq (mu μ)) (fun q q' => Bf O.no (fun p p' => R.IP P (mu μ) x q q' (O.oo + p) (O.oo + p')) (O.C a) (O.C b)) (O.Y (mu μ) k) (O.Y (mu μ) l) = R.RB P O (mu μ) x a b k l
  refine sum_congr rfl fun q hq => congrArg _ (sum_congr rfl fun q' hq' => congrArg (· * _) ?_)
  --> q : ℕ;  hq : q ∈ range (O.nq (mu μ));  q' : ℕ;  hq' : q' ∈ range (O.nq (mu μ))
  --> ⊢ … q q' = (fun q q' => if q' ≤ q then R.TH P O (mu μ) x a b q q' else R.TH P O (mu μ) x b a q' q) q q'
  rw [mem_range] at hq hq'; beta_reduce; split_ifs with c
  --> hq : q < O.nq (mu μ);  hq' : q' < O.nq (mu μ);  c : q' ≤ q
  --> ⊢ Bf O.no (fun p p' => R.IP P (mu μ) x q q' (O.oo + p) (O.oo + p')) (O.C a) (O.C b) = R.TH P O (mu μ) x a b q q'
  · rw [t _ _ _ _ hq c]
  --> hq : q < O.nq (mu μ);  hq' : q' < O.nq (mu μ);  c : ¬q' ≤ q
  --> ⊢ Bf O.no (fun p p' => R.IP P (mu μ) x q q' (O.oo + p) (O.oo + p')) (O.C a) (O.C b) = R.TH P O (mu μ) x b a q' q
  have a1 := h μ μ a b q q'; have a2 := h μ μ b a q' q
  --> a1 : ⟪R.op ((ten (O.o P a)) (P.g μ q)), (swx x) ((ten (O.o P b)) (P.g μ q'))⟫ = dl μ μ * Bf O.no (fun p p' => R.IP P (mu μ) x q q' (O.oo + p) (O.oo + p')) (O.C a) (O.C b)
  --> a2 : ⟪R.op ((ten (O.o P b)) (P.g μ q')), (swx x) ((ten (O.o P a)) (P.g μ q))⟫ = dl μ μ * Bf O.no (fun p p' => R.IP P (mu μ) x q' q (O.oo + p) (O.oo + p')) (O.C b) (O.C a)
  simp only [dl, if_true, one_mul] at a1 a2
  --> a1 : ⟪R.op ((ten (O.o P a)) (P.g μ q)), (swx x) ((ten (O.o P b)) (P.g μ q'))⟫ = Bf O.no (fun p p' => R.IP P (mu μ) x q q' (O.oo + p) (O.oo + p')) (O.C a) (O.C b)
  --> a2 : ⟪R.op ((ten (O.o P b)) (P.g μ q')), (swx x) ((ten (O.o P a)) (P.g μ q))⟫ = Bf O.no (fun p p' => R.IP P (mu μ) x q' q (O.oo + p) (O.oo + p')) (O.C b) (O.C a)
  rw [t _ _ _ _ hq' (by omega), ← a1, ← a2, comm]; unfold swx; split_ifs; rfl; /-> h✝ : ¬x = 0  ⊢ ⟪R.op (tr ((ten (O.o P b)) (P.g μ q'))), (ten (O.o P a)) (P.g μ q)⟫ = ⟪R.op ((ten (O.o P b)) (P.g μ q')), tr ((ten (O.o P a)) (P.g μ q))⟫ -/ exact tr_op pos _ _
lemma bg (pd : PD 2 L) : BG (fun μ i => R.op (B P O L μ i)) (B P O L) (R.RM P O L) := fun μ ν i j => by
  --> ⊢ ⟪(fun μ i => R.op (B P O L μ i)) μ i, B P O L ν j⟫ = dl μ ν * R.RM P O L (mu μ) i j
  have X : ∀ ν i, ⟪R.op (L.sw 2), swx (i % 6 / 3) (ten (O.o P (i % 3)) (O.y P ν (i / 6)))⟫ = dl 0 ν * R.RX P O L i := fun ν i => by
    --> ⊢ ⟪R.op (GS.sw 2 L), (swx (i % 6 / 3)) ((ten (O.o P (i % 3))) (O.y P ν (i / 6)))⟫ = dl 0 ν * R.RX P O L i
    have : ∀ p q, ⟪R.op (L.sw 2), swx (i % 6 / 3) (ten (P.g 0 p) (P.g ν q))⟫ = dl 0 ν * ∑ j ∈ range L.n, L.W j * R.IM 0 0 (addM (L.M j)
        fun a b => if i % 6 / 3 = 0 then prodM (P.al 0 p) (P.ce 0 p) (P.al (mu ν) q) (P.ce (mu ν) q) a b else prodM (P.al (mu ν) q) (P.ce (mu ν) q) (P.al 0 p) (P.ce 0 p) a b) := fun p q => by
      --> p q : ℕ
      --> ⊢ ⟪R.op (GS.sw 2 L), (swx (i % 6 / 3)) ((ten (P.g 0 p)) (P.g ν q))⟫ = dl 0 ν * ∑ j ∈ range L.n, L.W j * R.IM 0 0 (addM (L.M j) fun a b => if i % 6 / 3 = 0 then prodM (P.al 0 p) (P.ce 0 p) (P.al (mu ν) q) (P.ce (mu ν) q) a b else prodM (P.al (mu ν) q) (P.ce (mu ν) q) (P.al 0 p) (P.ce 0 p) a b)
      simp only [GS.sw, map_sum, map_smul, sum_inner, real_inner_smul_left, mul_sum, mul_left_comm (dl _ _)]
      --> ⊢ ∑ x ∈ range L.n, L.W x * ⟪R.op (gs 2 (L.M x)), …⟫ = ∑ x ∈ range L.n, L.W x * (dl 0 ν * R.IM 0 0 (addM (L.M x) …))
      refine sum_congr rfl fun j hj => congrArg _ ?_
      --> hj : j ∈ range L.n  ⊢ ⟪R.op (gs 2 (L.M j)), …⟫ = dl 0 ν * R.IM 0 0 (addM (L.M j) …)
      have c := fun k d k' d' => ip pos (pd j (mem_range.1 hj)).isG (gs_prod k d k' d').1 0 ν (i % 6 / 3)
      --> c : ∀ (k d k' d' : ℝ), ⟪R.op ((HY 0 1) (gs 2 (L.M j))), (HY ν (if i % 6 / 3 = 0 then 1 else 0)) (gs 2 (prodM (Real.exp k) d (Real.exp k') d'))⟫ = dl 0 ν * R.IM (mu 0) (i % 6 / 3) (addM (L.M j) (prodM (Real.exp k) d (Real.exp k') d'))
      by_cases h : i % 6 / 3 = 0 <;> simp only [swx, h, if_true, if_false, HY_0, ← (gs_prod _ _ _ _).2] at c ⊢ <;>
        exact Eq.trans (congrArg _ (ex2 fun _ _ => by simp [Prim.g, show mu 0 = 0 from rfl]; ring)) (c _ _ _ _)
    simp only [Orb.y, lc, map_sum, map_smul, inner_sum, real_inner_smul_right]
    --> ⊢ ∑ x ∈ range (O.nq (mu ν)), O.Y (mu ν) (i / 6) x * ⟪R.op (GS.sw 2 L), (swx (i % 6 / 3)) ((ten (O.o P (i % 3))) (P.g ν x))⟫ = dl 0 ν * R.RX P O L i
    simp only [Orb.o, map_sum, map_smul, LinearMap.sum_apply, LinearMap.smul_apply, inner_sum, real_inner_smul_right, this, dl]
    --> ⊢ ∑ x ∈ range (O.nq (mu ν)), O.Y (mu ν) (i / 6) x * ∑ x_1 ∈ range O.no, O.C (i % 3) x_1 * ((if 0 = ν then 1 else 0) * ∑ j ∈ range L.n, L.W j * R.IM 0 0 (addM (L.M j) fun a b => if i % 6 / 3 = 0 then prodM (P.al 0 (O.oo + x_1)) (P.ce 0 (O.oo + x_1)) (P.al (mu ν) x) (P.ce (mu ν) x) a b else prodM (P.al (mu ν) x) (P.ce (mu ν) x) (P.al 0 (O.oo + x_1)) (P.ce 0 (O.oo + x_1)) a b)) = (if 0 = ν then 1 else 0) * R.RX P O L i
    by_cases e : 0 = ν
    --> e : 0 = ν
    · subst e; simp only [if_true, one_mul]; rfl
    --> e : ¬0 = ν
    · simp [e]
  have m0 : ∀ μ, 0 < mu μ ↔ ¬μ = 0 := fun μ => by unfold mu; /-> ⊢ 0 < (μ + 1) / 2 ↔ ¬μ = 0 -/ omega
  by_cases a : i < O.ny (mu μ) * 6 <;> by_cases b : j < O.ny (mu ν) * 6 <;> simp only [B, a, b, if_true, if_false]
  --> a : i < O.ny (mu μ) * 6;  b : j < O.ny (mu ν) * 6
  --> ⊢ ⟪R.op ((swx (i % 6 / 3)) ((ten (O.o P (i % 3))) (O.y P μ (i / 6)))), (swx (j % 6 / 3)) ((ten (O.o P (j % 3))) (O.y P ν (j / 6)))⟫ = dl μ ν * R.RM P O L (mu μ) i j
  · have : ∀ f g, ⟪R.op (swx (i % 6 / 3) f), swx (j % 6 / 3) g⟫ = ⟪R.op f, swx ((i % 6 / 3 + j % 6 / 3) % 2) g⟫ := fun f g => by
      --> f g : Sw 2
      --> ⊢ ⟪R.op ((swx (i % 6 / 3)) f), (swx (j % 6 / 3)) g⟫ = ⟪R.op f, (swx ((i % 6 / 3 + j % 6 / 3) % 2)) g⟫
      rcases (by omega : i % 6 / 3 = 0 ∨ i % 6 / 3 = 1) with h | h <;> rcases (by omega : j % 6 / 3 = 0 ∨ j % 6 / 3 = 1) with k | k <;> rw [h, k] <;> simp [swx, tr_op pos]
    rw [this, ipB P O pos]; by_cases e : μ = ν; subst e; simp [RM, a, b]; /-> e : ¬μ = ν  ⊢ dl μ ν * R.RB P O (mu μ) ((i % 6 / 3 + j % 6 / 3) % 2) (i % 3) (j % 3) (i / 6) (j / 6) = dl μ ν * R.RM P O L (mu μ) i j -/ simp [dl, e]
  --> a : i < O.ny (mu μ) * 6;  b : ¬j < O.ny (mu ν) * 6
  --> ⊢ ⟪R.op ((swx (i % 6 / 3)) ((ten (O.o P (i % 3))) (O.y P μ (i / 6)))), if ν = 0 then GS.sw 2 L else 0⟫ = dl μ ν * R.RM P O L (mu μ) i j
  · rw [comm, apply_ite R.op, apply_ite (⟪·, _⟫), X]; by_cases e : μ = ν
    --> e : μ = ν
    --> ⊢ (if ν = 0 then dl 0 μ * R.RX P O L i else ⟪R.op 0, (swx (i % 6 / 3)) …⟫) = dl μ ν * R.RM P O L (mu μ) i j
    · subst e; rw [RM, max_eq_right (by omega), min_eq_left (by omega), if_neg b, if_pos a]; simp only [m0, dl]; /-> b : ¬j < O.ny (mu μ) * 6  ⊢ (if μ = 0 then (if 0 = μ then 1 else 0) * R.RX P O L i else …) = (if True then 1 else 0) * if ¬μ = 0 then 0 else R.RX P O L i -/ split_ifs <;> first | omega | simp
    --> e : ¬μ = ν
    --> ⊢ (if ν = 0 then dl 0 μ * R.RX P O L i else ⟪R.op 0, (swx (i % 6 / 3)) …⟫) = dl μ ν * R.RM P O L (mu μ) i j
    · simp only [dl]; /-> ⊢ (if ν = 0 then (if 0 = μ then 1 else 0) * R.RX P O L i else …) = (if μ = ν then 1 else 0) * R.RM P O L (mu μ) i j -/ split_ifs <;> first | omega | simp
  --> a : ¬i < O.ny (mu μ) * 6;  b : j < O.ny (mu ν) * 6
  --> ⊢ ⟪R.op (if μ = 0 then GS.sw 2 L else 0), (swx (j % 6 / 3)) ((ten (O.o P (j % 3))) (O.y P ν (j / 6)))⟫ = dl μ ν * R.RM P O L (mu μ) i j
  · rw [apply_ite R.op, apply_ite (⟪·, _⟫), X]; by_cases e : μ = ν
    --> e : μ = ν  ⊢ (if μ = 0 then dl 0 ν * R.RX P O L j else ⟪R.op 0, …⟫) = dl μ ν * R.RM P O L (mu μ) i j
    · subst e; rw [RM, max_eq_left (by omega), min_eq_right (by omega), if_neg a, if_pos b]; simp only [m0, dl]; /-> b : j < O.ny (mu μ) * 6  ⊢ (if μ = 0 then (if 0 = μ then 1 else 0) * R.RX P O L j else ⟪R.op 0, (swx (j % 6 / 3)) ((ten (O.o P (j % 3))) (O.y P μ (j / 6)))⟫) = (if True then 1 else 0) * if ¬μ = 0 then 0 else R.RX P O L j -/ split_ifs <;> first | omega | simp
    --> e : ¬μ = ν  ⊢ (if μ = 0 then dl 0 ν * R.RX P O L j else ⟪R.op 0, …⟫) = dl μ ν * R.RM P O L (mu μ) i j
    · simp only [dl]; /-> ⊢ (if μ = 0 then (if 0 = ν then 1 else 0) * R.RX P O L j else …) = (if μ = ν then 1 else 0) * R.RM P O L (mu μ) i j -/ split_ifs <;> first | omega | simp
  --> a : ¬i < O.ny (mu μ) * 6;  b : ¬j < O.ny (mu ν) * 6
  --> ⊢ ⟪R.op (if μ = 0 then GS.sw 2 L else 0), if ν = 0 then GS.sw 2 L else 0⟫ = dl μ ν * R.RM P O L (mu μ) i j
  · have : ⟪R.op (L.sw 2), L.sw 2⟫ = Bf L.n (fun a b => R.IM 0 0 (addM (L.M a) (L.M b))) L.W L.W := by
      simp only [GS.sw, map_sum, map_smul, ip_Bf, Bf_eq]
      --> ⊢ ∑ i ∈ range L.n, ∑ j ∈ range L.n, ⟪R.op (gs 2 (L.M i)), gs 2 (L.M j)⟫ * (L.W i * L.W j) = ∑ i ∈ range L.n, ∑ j ∈ range L.n, R.IM 0 0 (addM (L.M i) (L.M j)) * (L.W i * L.W j)
      exact sum_congr rfl fun a ha => sum_congr rfl fun b hb => congrArg (· * _) (by simpa [dl, mu] using ip pos (pd a (mem_range.1 ha)).isG (pd b (mem_range.1 hb)).isG 0 0 0)
    by_cases e : μ = ν
    --> e : μ = ν
    · subst e; rw [RM, if_neg (show ¬max i j < _ by omega), if_neg (show ¬min i j < _ by omega)]; simp only [m0, dl]; /-> b : ¬j < O.ny (mu μ) * 6  ⊢ ⟪…, if μ = 0 then GS.sw 2 L else 0⟫ = (if True then 1 else 0) * if ¬μ = 0 then 0 else Bf L.n (fun a b => R.IM 0 0 (addM (L.M a) (L.M b))) L.W L.W -/ split_ifs <;> first | omega | simp [this]
    --> e : ¬μ = ν
    · simp only [dl]; /-> ⊢ … = (if μ = ν then 1 else 0) * R.RM P O L (mu μ) i j -/ split_ifs <;> first | omega | simp
end Rho
def twoM (R : Rho) (P : Prim) (O : Orb) (L : GS) (X : ℕ → Mt) (U : ℕ → ℕ → Mt) (lam sg pen : ℝ) (m i j : ℕ) : ℝ :=
  bes (O.ny · * 6 + 1) (R.RM P O L) X m i j + (if i = j then (if i = O.ny m * 6 then lam else 0) else 0) -
    emb 0 (O.ny m * 6) (fun i j => if i % 6 = j % 6 then U (i % 6) m (i / 6) (j / 6) else 0) i j -
    pen * emb 0 (O.ny m * 6) (fun i j => sg * (dl (i / 6 * 6 + (i + 3) % 6) j - sg * dl i j)) i j
lemma rho_of {R : Rho} {N w al K δ} {g : ℕ → ℝ} (pos : ∀ t < R.n, 0 < R.a t) (ha : ∀ k < N, 0 < al k) (hw : ∀ k < N, 0 ≤ w k) (h : (∀ t < R.n, 0 ≤ R.w t) ∧ 0 < δ ∧ g 0 ≤ 0 ∧
    1 ≤ (R.c - gsum R.n R.w R.a (g K)) * δ ∧ ∀ k < K, 1 ≤ (R.c - gsum R.n R.w R.a (g k)) * (gsum N w al (g (k + 1)) + δ)) (e f : Sw 2) :
    2 * ⟪e, f⟫ - ⟪R.op e, e⟫ ≤ ⟪mV 0 1 (Vf N w al) f, f⟫ + δ * ‖f‖ ^ 2 := by
  obtain ⟨w0, d0, g0, gK, c⟩ := h
  --> w0 : ∀ t < R.n, 0 ≤ R.w t;  d0 : 0 < δ;  g0 : g 0 ≤ 0;  gK : 1 ≤ (R.c - gsum R.n R.w R.a (g K)) * δ
  --> c : ∀ k < K, 1 ≤ (R.c - gsum R.n R.w R.a (g k)) * (gsum N w al (g (k + 1)) + δ)
  have p := fun k hk => And.intro (hw k hk) (ha k hk).le; have q := fun k hk => And.intro (w0 k hk) (pos k hk).le
  --> p : ∀ k < N, 0 ≤ w k ∧ 0 ≤ al k;  q : ∀ k < R.n, 0 ≤ R.w k ∧ 0 ≤ R.a k
  rw [nsq]; refine (((hi_ip _ _).mul 2).sub (hi_ip _ _)).le ((hi_ip _ _).add ((hi_ip _ _).mul δ)) fun v => ?_
  --> v : Cf 2  ⊢ 2 * (e v * f v) - (R.op e) v * e v ≤ (((mV 0 1) (Vf N w al)) f) v * f v + δ * (f v * f v)
  simp only [Rho.op, LinearMap.sub_apply, LinearMap.smul_apply, LinearMap.id_apply, sub_ap, smul_ap, mV_ap, Vf_ap pos, Vf_ap ha]
  --> ⊢ 2 * (e v * f v) - (R.c * e v - gsum R.n R.w R.a (‖v 0 - v 1‖ ^ 2) * e v) * e v ≤ gsum N w al (‖v 0 - v 1‖ ^ 2) * f v * f v + δ * (f v * f v)
  have s0 := sq_nonneg ‖v 0 - v 1‖; generalize ‖v 0 - v 1‖ ^ 2 = s at *
  --> s : ℝ;  s0 : 0 ≤ s
  --> ⊢ 2 * (e v * f v) - (R.c * e v - gsum R.n R.w R.a s * e v) * e v ≤ gsum N w al s * f v * f v + δ * (f v * f v)
  have v0 := gsum_nn p s
  --> v0 : 0 ≤ gsum N w al s
  have mo : ∀ a b, 0 < b → 1 ≤ a * b → a ≤ R.c - gsum R.n R.w R.a s → b ≤ gsum N w al s + δ → 1 ≤ (R.c - gsum R.n R.w R.a s) * (gsum N w al s + δ) := fun a b b0 h x y =>
    h.trans (mul_le_mul x y b0.le (le_trans (by by_contra!; nlinarith) x))
  have : 1 ≤ (R.c - gsum R.n R.w R.a s) * (gsum N w al s + δ) := by
    rcases cover g K s with l | l | ⟨k, hk, l, u⟩
    --> l : s < g 0
    · linarith
    --> l : g K ≤ s
    · exact mo _ _ d0 gK (by linarith [gsum_anti q l]) (by linarith)
    --> k : ℕ;  hk : k < K;  l : g k ≤ s;  u : s ≤ g (k + 1)
    · exact mo _ _ (by linarith [gsum_nn p (g (k + 1))]) (c k hk) (by linarith [gsum_anti q l]) (by linarith [gsum_anti p u])
  refine le_of_mul_le_mul_left ?_ (add_pos_of_nonneg_of_pos v0 d0)
  --> ⊢ (gsum N w al s + δ) * (2 * (e v * f v) - …) ≤ (gsum N w al s + δ) * (gsum N w al s * f v * f v + δ * (f v * f v))
  nlinarith only [sq_nonneg ((gsum N w al s + δ) * f v - e v), mul_le_mul_of_nonneg_right this (sq_nonneg (e v))]
def Orb.S (O : Orb) (ov : ℕ → Mt) (m k l : ℕ) : ℝ := Bf (O.nq m) (ov m) (O.Y m k) (O.Y m l)
def one : Rho := ⟨1, 0, fun _ => 0, fun _ => 0⟩
def xiP (P : Prim) (L : GS) (m q q' : ℕ) : ℝ := ∑ j ∈ range L.n, L.W j * one.IM m 1 (addM (L.M j) (prodM (P.al m q) (P.ce m q) (P.al m q') (P.ce m q')))
def xiE (P : Prim) (ov : ℕ → Mt) (O : Orb) (L : GS) (c : Mt) (m : ℕ) : ℝ :=
  Bf (O.ny m) (fun k l => O.S ov m k l * O.S ov m k l) (c m) (c m) - 2 * ∑ k ∈ range (O.ny m), c m k * Bf (O.nq m) (xiP P L m) (O.Y m k) (O.Y m k)
lemma xi_of {P : Prim} {O : Orb} {L ov a b} (bg : BG P.g P.g ov) (on : ON (O.o P) 3) (pd : PD 2 L) (wa : Wk 0 1 (L.sw 2) a) (wb : Wk 0 1 (con (O.o P 0) (tr (L.sw 2))) b) (K) (c dk : Mt) (lam d2 : ℝ)
    (h : (∀ μ < K, ∀ k < O.ny (mu μ), 0 < dk (mu μ) k ∧ O.S ov (mu μ) k k ≤ 1.002) ∧ 0 ≤ lam ∧ lam * 1.1 * ∑ μ ∈ range K, ∑ k ∈ range (O.ny (mu μ)), c (mu μ) k ^ 2 / dk (mu μ) k ≤ 1 ∧
      lam * 11 * (a ^ 2 + b ^ 2 + ∑ μ ∈ range K, xiE P ov O L c (mu μ)) ≤ d2) :
    (∀ μ < K, ∀ k < O.ny (mu μ), 0 ≤ dk (mu μ) k ∧ ‖O.y P μ k‖ ^ 2 ≤ 1.002) ∧ ∀ f, lam * ⟪L.sw 2, f⟫ ^ 2 ≤ d2 * ‖f‖ ^ 2 + Xq (O.y P) K O.ny dk 0 1 (Pr (O.o P) 1 1 1 f) := by
  obtain ⟨h1, l0, h2, h3⟩ := h
  --> h1 : ∀ μ < K, ∀ k < O.ny (mu μ), 0 < dk (mu μ) k ∧ O.S ov (mu μ) k k ≤ 1.002;  l0 : 0 ≤ lam
  --> h2 : lam * 1.1 * ∑ μ ∈ range K, ∑ k ∈ range (O.ny (mu μ)), c (mu μ) k ^ 2 / dk (mu μ) k ≤ 1
  --> h3 : lam * 11 * (a ^ 2 + b ^ 2 + ∑ μ ∈ range K, xiE P ov O L c (mu μ)) ≤ d2
  have by' : BG (O.y P) (O.y P) (O.S ov) := bg.lc O.nq O.Y O.Y
  refine ⟨fun μ hμ k hk => ⟨(h1 μ hμ k hk).1.le, by simpa only [nsq, by' μ μ, dl, if_true, one_mul] using (h1 μ hμ k hk).2⟩, fun f => ?_⟩
  --> f : Sw 2
  let Z := tot K O.ny (fun μ => c (mu μ)) fun μ k => ten (O.y P μ k) (O.y P μ k)
  have e1 : ‖L.sw 2 - Z‖ ^ 2 = ‖L.sw 2‖ ^ 2 + ∑ μ ∈ range K, xiE P ov O L c (mu μ) := by
    have b2 : BG (fun μ k => ten (O.y P μ k) (O.y P μ k)) (fun μ k => ten (O.y P μ k) (O.y P μ k)) fun m k l => O.S ov m k l * O.S ov m k l := fun μ ν k l => by
      --> μ ν k l : ℕ
      --> ⊢ ⟪(fun μ k => (ten (O.y P μ k)) (O.y P μ k)) μ k, (fun μ k => (ten (O.y P μ k)) (O.y P μ k)) ν l⟫ = dl μ ν * (fun m k l => O.S ov m k l * O.S ov m k l) (mu μ) k l
      simp only [ten, tens_ip, by' μ ν, dl]; /-> ⊢ (if μ = ν then 1 else 0) * O.S ov (mu μ) k l * ((if μ = ν then 1 else 0) * O.S ov (mu μ) k l) = (if μ = ν then 1 else 0) * (O.S ov (mu μ) k l * O.S ov (mu μ) k l) -/ split_ifs <;> simp
    have p : ∀ μ q q', ⟪L.sw 2, ten (P.g μ q) (P.g μ q')⟫ = xiP P L (mu μ) q q' := fun μ q q' => by
      --> μ q q' : ℕ  ⊢ ⟪GS.sw 2 L, (ten (P.g μ q)) (P.g μ q')⟫ = xiP P L (mu μ) q q'
      rw [GS.sw, sum_inner]; refine sum_congr rfl fun j hj => ?_
      --> j : ℕ;  hj : j ∈ range L.n
      --> ⊢ ⟪L.W j • gs 2 (L.M j), (ten (P.g μ q)) (P.g μ q')⟫ = L.W j * one.IM (mu μ) 1 (addM (L.M j) (prodM (P.al (mu μ) q) (P.ce (mu μ) q) (P.al (mu μ) q') (P.ce (mu μ) q')))
      have := Rho.ip (R := one) (by simp [one]) (pd j (mem_range.1 hj)).isG (gs_prod (P.la (mu μ) q) (P.ce (mu μ) q) (P.la (mu μ) q') (P.ce (mu μ) q')).1 μ μ 1
      --> this : ⟪one.op ((HY μ 1) (gs 2 (L.M j))), (HY μ (if 1 = 0 then 1 else 0)) (gs 2 (prodM (Real.exp (P.la (mu μ) q)) (P.ce (mu μ) q) (Real.exp (P.la (mu μ) q')) (P.ce (mu μ) q')))⟫ = dl μ μ * one.IM (mu μ) 1 (addM (L.M j) (prodM (Real.exp (P.la (mu μ) q)) (P.ce (mu μ) q) (Real.exp (P.la (mu μ) q')) (P.ce (mu μ) q')))
      rw [dl, if_pos rfl, one_mul, ← (gs_prod _ _ _ _).2] at this
      --> this : ⟪one.op ((HY μ 1) (gs 2 (L.M j))), (HY μ (if 1 = 0 then 1 else 0)) ((ten (gp (P.la (mu μ) q) (P.ce (mu μ) q))) (gp (P.la (mu μ) q') (P.ce (mu μ) q')))⟫ = …
      rw [real_inner_smul_left]; /-> ⊢ L.W j * ⟪gs 2 (L.M j), (ten (P.g μ q)) (P.g μ q')⟫ = … -/ exact congrArg _ (((hi_ip _ _).eq (hi_ip _ _) fun v => by rw [eta2 v]; simp [Rho.op, one, Vf, GS.sw, g1L, Prim.g]; ring).trans this)
    have q : ∀ μ k, ⟪L.sw 2, ten (O.y P μ k) (O.y P μ k)⟫ = Bf (O.nq (mu μ)) (xiP P L (mu μ)) (O.Y (mu μ) k) (O.Y (mu μ) k) := fun μ k => by
      --> μ k : ℕ
      --> ⊢ ⟪GS.sw 2 L, (ten (O.y P μ k)) (O.y P μ k)⟫ = Bf (O.nq (mu μ)) (xiP P L (mu μ)) (O.Y (mu μ) k) (O.Y (mu μ) k)
      rw [Orb.y, lc, map_sum ten, LinearMap.sum_apply]; simp only [map_smul ten, LinearMap.smul_apply, inner_sum, real_inner_smul_right]
      --> ⊢ ∑ x ∈ range (O.nq (mu μ)), O.Y (mu μ) k x * ⟪GS.sw 2 L, (ten (P.g μ x)) (∑ i ∈ range (O.nq (mu μ)), O.Y (mu μ) k i • P.g μ i)⟫ = …
      simp only [map_sum, map_smul, inner_sum, real_inner_smul_right, p, Bf, mul_comm (xiP _ _ _ _ _)]
    rw [norm_sub_sq_real, nsq Z, b2.tot]; simp only [Z, tot, inner_sum, real_inner_smul_right, q, xiE, sum_sub_distrib, ← mul_sum]; ring
  have o1 := on.mono (M := 1) (by decide)
  --> o1 : ON (O.o P) 1
  have e2 : ⟪L.sw 2, f⟫ = ⟪Z, Pr (O.o P) 1 1 1 f⟫ + (⟪L.sw 2 - Z, Pr (O.o P) 1 1 1 f⟫ + ⟪con (O.o P 0) (tr (L.sw 2)), con (O.o P 0) (tr f)⟫) ∧
      ‖f‖ ^ 2 = ‖con (O.o P 0) (tr f)‖ ^ 2 + ‖Pr (O.o P) 1 1 1 f‖ ^ 2 := by
    have r : Rk 1 (O.o P 0) (O.o P 0) f = tr (ten (O.o P 0) (con (O.o P 0) (tr f))) := by rw [← Rk_0, tr, ← Rk_pm, ← tr, tr_tr]; /-> ⊢ (Rk 1 (O.o P 0) (O.o P 0)) f = (Rk ((Equiv.swap 0 1) 0) (O.o P 0) (O.o P 0)) f -/ rfl
    constructor
    --> ⊢ ⟪GS.sw 2 L, f⟫ = ⟪Z, (Pr (O.o P) 1 1 1) f⟫ + (⟪GS.sw 2 L - Z, (Pr (O.o P) 1 1 1) f⟫ + ⟪(con (O.o P 0)) (tr (GS.sw 2 L)), (con (O.o P 0)) (tr f)⟫)
    · rw [inner_sub_left, con_adj, tr_adj, ← r, Pr_N]; simp [inner_sub_right]; /-> ⊢ ⟪GS.sw 2 L, f⟫ = ⟪Z, f⟫ - ⟪Z, (Rk 1 (O.o P 0) (O.o P 0)) f⟫ + (⟪GS.sw 2 L, f⟫ - ⟪GS.sw 2 L, (Rk 1 (O.o P 0) (O.o P 0)) f⟫ - (⟪Z, f⟫ - ⟪Z, (Rk 1 (O.o P 0) (O.o P 0)) f⟫) + ⟪GS.sw 2 L, (Rk 1 (O.o P 0) (O.o P 0)) f⟫) -/ ring
    --> ⊢ ‖f‖ ^ 2 = ‖(con (O.o P 0)) (tr f)‖ ^ 2 + ‖(Pr (O.o P) 1 1 1) f‖ ^ 2
    · rw [(loc_nsq 1).sum o1 f]; simp only [sum_range_succ, sum_range_zero, Pr_lt one_pos, r, zero_add]
      --> ⊢ ‖tr ((ten (O.o P 0)) ((con (O.o P 0)) (tr f)))‖ ^ 2 + ‖(Pr (O.o P) 1 1 1) f‖ ^ 2 = …
      exact congrArg (fun x : ℝ => x ^ 2 + _) (((tr_norm _).trans (ten_norm _ _)).trans (by rw [on.norm 0, one_mul]))
  obtain ⟨e2, e3⟩ := e2
  --> e2 : ⟪GS.sw 2 L, f⟫ = ⟪Z, (Pr (O.o P) 1 1 1) f⟫ + (⟪GS.sw 2 L - Z, (Pr (O.o P) 1 1 1) f⟫ + ⟪(con (O.o P 0)) (tr (GS.sw 2 L)), (con (O.o P 0)) (tr f)⟫)
  --> e3 : ‖f‖ ^ 2 = ‖(con (O.o P 0)) (tr f)‖ ^ 2 + ‖(Pr (O.o P) 1 1 1) f‖ ^ 2
  generalize Pr (O.o P) 1 1 1 f = g at *
  --> g : Sw (1 + 1)
  --> e2 : ⟪GS.sw 2 L, f⟫ = ⟪Z, g⟫ + (⟪GS.sw 2 L - Z, g⟫ + ⟪(con (O.o P 0)) (tr (GS.sw 2 L)), (con (O.o P 0)) (tr f)⟫)
  --> e3 : ‖f‖ ^ 2 = ‖(con (O.o P 0)) (tr f)‖ ^ 2 + ‖g‖ ^ 2
  --> ⊢ lam * ⟪GS.sw 2 L, f⟫ ^ 2 ≤ d2 * ‖f‖ ^ 2 + Xq (O.y P) K O.ny dk 0 1 g
  have cs : ⟪Z, g⟫ ^ 2 ≤ (∑ μ ∈ range K, ∑ k ∈ range (O.ny (mu μ)), c (mu μ) k ^ 2 / dk (mu μ) k) * Xq (O.y P) K O.ny dk 0 1 g ∧ 0 ≤ Xq (O.y P) K O.ny dk 0 1 g := by
    have : ∀ p, ⟪Rk 0 p p (Rk 1 p p g), g⟫ = ⟪ten p p, g⟫ ^ 2 := fun p => by
      --> p : Sw 1  ⊢ ⟪(Rk 0 p p) ((Rk 1 p p) g), g⟫ = ⟪(ten p) p, g⟫ ^ 2
      rw [Rk_0, ten_adj, ten_adj, ← show Rk 0 p p (con p g) = con p (Rk 1 p p g) from Rk_cons (s0 1) 0 p p p g, Rk_1, real_inner_smul_left, sq]
    have d : ∀ x ∈ (range K).sigma fun μ => range (O.ny (mu μ)), 0 < dk (mu x.1) x.2 := fun x hx => (h1 _ (mem_range.1 (mem_sigma.1 hx).1) _ (mem_range.1 (mem_sigma.1 hx).2)).1
    simp only [Z, tot, Xq, this, sum_inner, real_inner_smul_left, sum_sigma']
    exact ⟨sum_sq_le_sum_mul_sum_of_sq_eq_mul _ (fun x hx => by have := d x hx; positivity) (fun x hx => by have := d x hx; positivity) fun x hx => by have := d x hx; /-> x : (_ : ℕ) × ℕ;  hx : x ∈ (range K).sigma fun a => range (O.ny (mu a));  this : 0 < dk (mu x.fst) x.snd  ⊢ (c (mu x.fst) x.snd * ⟪(ten (O.y P x.fst x.snd)) (O.y P x.fst x.snd), g⟫) ^ 2 = c (mu x.fst) x.snd ^ 2 / dk (mu x.fst) x.snd * (dk (mu x.fst) x.snd * ⟪(ten (O.y P x.fst x.snd)) (O.y P x.fst x.snd), g⟫ ^ 2) -/ field_simp,
      sum_nonneg fun x hx => by have := d x hx; /-> x : (_ : ℕ) × ℕ;  hx : x ∈ (range K).sigma fun a => range (O.ny (mu a));  this : 0 < dk (mu x.fst) x.snd  ⊢ 0 ≤ dk (mu x.fst) x.snd * ⟪(ten (O.y P x.fst x.snd)) (O.y P x.fst x.snd), g⟫ ^ 2 -/ positivity⟩
  have r : (⟪L.sw 2 - Z, g⟫ + ⟪con (O.o P 0) (tr (L.sw 2)), con (O.o P 0) (tr f)⟫) ^ 2 ≤ (a ^ 2 + b ^ 2 + ∑ μ ∈ range K, xiE P ov O L c (mu μ)) * ‖f‖ ^ 2 := by
    rw [← sq_abs]; refine (pow_le_pow_left₀ (abs_nonneg _) ((abs_add_le _ _).trans (add_le_add (abs_real_inner_le_norm _ _) (abs_real_inner_le_norm _ _))) 2).trans ?_
    --> ⊢ (‖GS.sw 2 L - Z‖ * ‖g‖ + ‖(con (O.o P 0)) (tr (GS.sw 2 L))‖ * ‖(con (O.o P 0)) (tr f)‖) ^ 2 ≤ …
    refine le_trans (b := (‖L.sw 2 - Z‖ ^ 2 + ‖con (O.o P 0) (tr (L.sw 2))‖ ^ 2) * ‖f‖ ^ 2) ?_ (mul_le_mul_of_nonneg_right ?_ (sq_nonneg _))
    --> ⊢ … ≤ (‖GS.sw 2 L - Z‖ ^ 2 + ‖(con (O.o P 0)) (tr (GS.sw 2 L))‖ ^ 2) * ‖f‖ ^ 2
    · rw [e3]; /-> ⊢ … ≤ … * (‖(con (O.o P 0)) (tr f)‖ ^ 2 + ‖g‖ ^ 2) -/ linarith [sq_nonneg (‖L.sw 2 - Z‖ * ‖con (O.o P 0) (tr f)‖ - ‖con (O.o P 0) (tr (L.sw 2))‖ * ‖g‖)]
    --> ⊢ ‖GS.sw 2 L - Z‖ ^ 2 + ‖(con (O.o P 0)) (tr (GS.sw 2 L))‖ ^ 2 ≤ a ^ 2 + b ^ 2 + …
    · linarith only [e1, pow_le_pow_left₀ (norm_nonneg _) wa.norm 2, pow_le_pow_left₀ (norm_nonneg _) wb.norm 2]
  generalize ⟪L.sw 2 - Z, g⟫ + _ = t at e2 r
  --> t : ℝ;  e2 : ⟪GS.sw 2 L, f⟫ = ⟪Z, g⟫ + t
  --> r : t ^ 2 ≤ (a ^ 2 + b ^ 2 + ∑ μ ∈ range K, xiE P ov O L c (mu μ)) * ‖f‖ ^ 2
  rw [e2]; /-> ⊢ lam * (⟪Z, g⟫ + t) ^ 2 ≤ d2 * ‖f‖ ^ 2 + Xq (O.y P) K O.ny dk 0 1 g -/ linarith only [mul_nonneg l0 (sq_nonneg (⟪Z, g⟫ - 10 * t)), mul_le_mul_of_nonneg_left r l0, mul_le_mul_of_nonneg_left cs.1 l0, mul_le_mul_of_nonneg_right h2 cs.2, mul_le_mul_of_nonneg_right h3 (sq_nonneg ‖f‖)]
lemma twoB {R : Rho} {P O L V δ} (bg : BG (fun μ i => R.op (Rho.B P O L μ i)) (Rho.B P O L) (R.RM P O L)) (on : ON (O.o P) 3)
    (ro : ∀ e f : Sw 2, 2 * ⟪e, f⟫ - ⟪R.op e, e⟫ ≤ ⟪mV 0 1 V f, f⟫ + δ * ‖f‖ ^ 2) (M X) (U U' : ℕ → ℕ → Mt) (lam sg pen : ℝ)
    (h3 : ∀ m < M + 1, Numerics.psd (O.ny m * 6 + 1) (twoM R P O L X (fun c m k l => if c < 3 then U' c m k l else U (c - 3) m k l) lam sg pen m)) (f : Sw 2) (sy : sg • (tr f - sg • f) = 0)
    {T} (hT : lam * ⟪L.sw 2, f⟫ ^ 2 ≤ T) :
    ∑ c ∈ range 3, (Uq (O.y P) (2 * M + 1) O.ny (U c) 0 (Pr (O.o P) 3 1 c f) + Uq (O.y P) (2 * M + 1) O.ny (U' c) 1 (Pr (O.o P) 3 0 c f)) ≤ ⟪mV 0 1 V f, f⟫ + δ * ‖f‖ ^ 2 + T := by
  have S := sum_nonneg (s := range (2 * M + 1)) fun μ hμ => psd_Bf (h3 (mu μ) (by have := mem_range.1 hμ; unfold mu; omega)) (⟪Rho.B P O L μ ·, f⟫)
  --> S : 0 ≤ ∑ i ∈ range (2 * M + 1), Bf (O.ny (mu i) * 6 + 1) (twoM R P O L X (fun c m k l => if c < 3 then U' c m k l else U (c - 3) m k l) lam sg pen (mu i)) (fun x => ⟪Rho.B P O L i x, f⟫) fun x => ⟪Rho.B P O L i x, f⟫
  unfold twoM bes at S
  simp only [Bf_sub, Bf_add, Bf_mul, Bf_diag, sum_add_distrib, sum_sub_distrib, ← mul_sum] at S
  simp (disch := omega) only [Bf_emb, zero_add] at S
  have B := ro (tot (2 * M + 1) (O.ny · * 6 + 1) (fun μ k => ⟪Rho.B P O L μ k, f⟫) (lc (O.ny · * 6 + 1) X (Rho.B P O L))) f
  rw [tot_lc, show ∀ K N s N' A B, R.op (tot K N s (lc N' A B)) = tot K N s (lc N' A fun μ i => R.op (B μ i)) by simp [tot, lc], (bg.lc _ _ _).tot] at B
  --> B : ((2 * ∑ μ ∈ range (2 * M + 1), Bf (O.ny (mu μ) * 6 + 1) (X (mu μ)) (fun x => ⟪Rho.B P O L μ x, f⟫) fun x => ⟪Rho.B P O L μ x, f⟫) - ∑ μ ∈ range (2 * M + 1), Bf (O.ny (mu μ) * 6 + 1) (fun k l => Bf (O.ny (mu μ) * 6 + 1) (R.RM P O L (mu μ)) (X (mu μ) k) (X (mu μ) l)) (fun k => ⟪Rho.B P O L μ k, f⟫) fun k => ⟪Rho.B P O L μ k, f⟫) ≤ ⟪((mV 0 1) V) f, f⟫ + δ * ‖f‖ ^ 2
  have Z : ∀ μ, Bf (O.ny (mu μ) * 6) (fun i j => sg * (dl (i / 6 * 6 + (i + 3) % 6) j - sg * dl i j)) (⟪Rho.B P O L μ ·, f⟫) (⟪Rho.B P O L μ ·, f⟫) = 0 := fun μ =>
    sum_eq_zero fun i hi => mul_eq_zero_of_right _ <| by
      --> μ i : ℕ;  hi : i ∈ range (O.ny (mu μ) * 6)
      --> ⊢ ∑ j ∈ range (O.ny (mu μ) * 6), (fun i j => sg * (dl (i / 6 * 6 + (i + 3) % 6) j - sg * dl i j)) i j * (fun x => ⟪Rho.B P O L μ x, f⟫) j = 0
      rw [mem_range] at hi
      --> hi : i < O.ny (mu μ) * 6
      have : Rho.B P O L μ (i / 6 * 6 + (i + 3) % 6) = tr (Rho.B P O L μ i) := by
        rw [Rho.B, Rho.B, if_pos hi, if_pos (by omega), show (i / 6 * 6 + (i + 3) % 6) / 6 = i / 6 by omega, show (i / 6 * 6 + (i + 3) % 6) % 3 = i % 3 by omega]
        --> ⊢ (swx ((i / 6 * 6 + (i + 3) % 6) % 6 / 3)) ((ten (O.o P (i % 3))) (O.y P μ (i / 6))) = tr ((swx (i % 6 / 3)) ((ten (O.o P (i % 3))) (O.y P μ (i / 6))))
        unfold swx; /-> ⊢ (if (i / 6 * 6 + (i + 3) % 6) % 6 / 3 = 0 then LinearMap.id else tr) … = tr ((if i % 6 / 3 = 0 then LinearMap.id else tr) …) -/ split_ifs <;> first | omega | simp
      simp only [mul_assoc, sub_mul, ← mul_sum, sum_sub_distrib]; rw [sum_dl hi, sum_dl (by omega), this, tr_adj]
      --> ⊢ sg * (⟪Rho.B P O L μ i, tr f⟫ - sg * ⟪Rho.B P O L μ i, f⟫) = 0
      rw [← real_inner_smul_right, ← inner_sub_right, ← real_inner_smul_right, sy, inner_zero_right]
  have Xi : ∑ μ ∈ range (2 * M + 1), ∑ i ∈ range (O.ny (mu μ) * 6 + 1), (if i = O.ny (mu μ) * 6 then lam else 0) * (⟪Rho.B P O L μ i, f⟫ * ⟪Rho.B P O L μ i, f⟫) = lam * ⟪L.sw 2, f⟫ ^ 2 := by
    simp only [ite_mul, zero_mul, sum_ite_eq']; /-> ⊢ (∑ x ∈ range (2 * M + 1), if O.ny (mu x) * 6 ∈ range (O.ny (mu x) * 6 + 1) then lam * (⟪Rho.B P O L x (O.ny (mu x) * 6), f⟫ * ⟪Rho.B P O L x (O.ny (mu x) * 6), f⟫) else 0) = lam * ⟪GS.sw 2 L, f⟫ ^ 2 -/ rw [sum_eq_single 0] <;> simp +contextual [Rho.B, sq]
  have u1 : ∀ c < 3, ∀ p q (f : Sw 2), ⟪Rk 1 p q (Pr (O.o P) 3 0 c f), Pr (O.o P) 3 0 c f⟫ = ⟪ten (O.o P c) p, f⟫ * ⟪ten (O.o P c) q, f⟫ := fun c hc p q f => by
    --> sy : sg • (tr f✝ - sg • f✝) = 0;  hT : lam * ⟪GS.sw 2 L, f✝⟫ ^ 2 ≤ T
    --> B : ((2 * ∑ μ ∈ range (2 * M + 1), Bf (O.ny (mu μ) * 6 + 1) (X (mu μ)) (fun x => ⟪Rho.B P O L μ x, f✝⟫) fun x => ⟪Rho.B P O L μ x, f✝⟫) - ∑ μ ∈ range (2 * M + 1), Bf (O.ny (mu μ) * 6 + 1) … (fun k => ⟪Rho.B P O L μ k, f✝⟫) fun k => ⟪Rho.B P O L μ k, f✝⟫) ≤ ⟪((mV 0 1) V) f✝, f✝⟫ + δ * ‖f✝‖ ^ 2
    --> Z : ∀ (μ : ℕ), (Bf (O.ny (mu μ) * 6) … (fun x => ⟪Rho.B P O L μ x, f✝⟫) fun x => ⟪Rho.B P O L μ x, f✝⟫) = 0
    --> Xi : ∑ μ ∈ range (2 * M + 1), ∑ i ∈ range (O.ny (mu μ) * 6 + 1), … * (⟪Rho.B P O L μ i, f✝⟫ * ⟪Rho.B P O L μ i, f✝⟫) = lam * ⟪GS.sw 2 L, f✝⟫ ^ 2
    --> c : ℕ;  hc : c < 3;  p q : Sw 1
    --> ⊢ ⟪(Rk 1 p q) ((Pr (O.o P) 3 0 c) f), (Pr (O.o P) 3 0 c) f⟫ = ⟪(ten (O.o P c)) p, f⟫ * ⟪(ten (O.o P c)) q, f⟫
    rw [Pr_lt hc, Rk_0]; erw [Rk_tensr (s0 1) 0, tens_ip]; rw [on c hc c hc, Rk_1, real_inner_smul_left, ten_adj, ten_adj, if_pos rfl]; /-> ⊢ 1 * (⟪q, (con (O.o P c)) f⟫ * ⟪p, (con (O.o P c)) f⟫) = ⟪p, (con (O.o P c)) f⟫ * ⟪q, (con (O.o P c)) f⟫ -/ ring
  have u0 : ∀ c < 3, ∀ p q, ⟪Rk 0 p q (Pr (O.o P) 3 1 c f), Pr (O.o P) 3 1 c f⟫ = ⟪tr (ten (O.o P c) p), f⟫ * ⟪tr (ten (O.o P c) q), f⟫ := fun c hc p q => by
    --> c : ℕ;  hc : c < 3;  p q : Sw 1
    --> ⊢ ⟪(Rk 0 p q) ((Pr (O.o P) 3 1 c) f), (Pr (O.o P) 3 1 c) f⟫ = ⟪tr ((ten (O.o P c)) p), f⟫ * ⟪tr ((ten (O.o P c)) q), f⟫
    rw [tr_adj, tr_adj, ← u1 c hc, ← pm_ip (Equiv.swap 0 1), ← Rk_pm, ← Pr_pm]; /-> ⊢ ⟪(Rk ((Equiv.swap 0 1) 0) p q) ((Pr (O.o P) 3 ((Equiv.swap 0 1) 1) c) ((pm (Equiv.swap 0 1)) f)), (Pr (O.o P) 3 ((Equiv.swap 0 1) 1) c) ((pm (Equiv.swap 0 1)) f)⟫ = ⟪(Rk 1 p q) ((Pr (O.o P) 3 0 c) (tr f)), (Pr (O.o P) 3 0 c) (tr f)⟫ -/ rfl
  have Uu : ∀ (W : ℕ → Mt) (n) (t : ℕ → ℝ), Bf (n * 6) (fun i j => if i % 6 = j % 6 then W (i % 6) (i / 6) (j / 6) else 0) t t =
      ∑ c ∈ range 6, ∑ k ∈ range n, ∑ l ∈ range n, W c k l * (t (k * 6 + c) * t (l * 6 + c)) := fun W n t => by
    --> W : ℕ → Mt;  n : ℕ;  t : ℕ → ℝ
    --> ⊢ Bf (n * 6) (fun i j => if i % 6 = j % 6 then W (i % 6) (i / 6) (j / 6) else 0) t t = ∑ c ∈ range 6, ∑ k ∈ range n, ∑ l ∈ range n, W c k l * (t (k * 6 + c) * t (l * 6 + c))
    have d : ∀ F : Mt, ∑ i ∈ range (n * 6), F (i / 6) (i % 6) * t i = ∑ k ∈ range n, ∑ c ∈ range 6, F k c * t (k * 6 + c) := fun F => by simp only [← sum_dm, Nat.div_add_mod']
    simp only [Bf, mul_comm (t _) (∑ _ ∈ _, _)]
    --> ⊢ ∑ x ∈ range (n * 6), (∑ x_1 ∈ range (n * 6), (if x % 6 = x_1 % 6 then W (x % 6) (x / 6) (x_1 / 6) else 0) * t x_1) * t x = …
    rw [d fun k c => ∑ j ∈ range (n * 6), (if c = j % 6 then W c k (j / 6) else 0) * t j, sum_comm]
    --> ⊢ ∑ y ∈ range 6, ∑ x ∈ range n, (∑ j ∈ range (n * 6), (if y = j % 6 then W y x (j / 6) else 0) * t j) * t (x * 6 + y) = …
    refine sum_congr rfl fun c hc => sum_congr rfl fun k _ => ?_
    --> c : ℕ;  hc : c ∈ range 6;  k : ℕ;  x✝ : k ∈ range n
    --> ⊢ (∑ j ∈ range (n * 6), (if c = j % 6 then W c k (j / 6) else 0) * t j) * t (k * 6 + c) = …
    rw [d fun l e => if c = e then W c k l else 0, sum_mul]; /-> ⊢ ∑ i ∈ range n, (∑ c_1 ∈ range 6, (if c = c_1 then W c k i else 0) * t (i * 6 + c_1)) * t (k * 6 + c) = … -/ exact sum_congr rfl fun _ _ => by simp [mem_range.1 hc]; /-> x✝ : x✝¹ ∈ range n  ⊢ W c k x✝¹ * t (x✝¹ * 6 + c) * t (k * 6 + c) = W c k x✝¹ * (t (k * 6 + c) * t (x✝¹ * 6 + c)) -/ ring
  simp only [Z, sum_const_zero, Xi, fun m => Uu fun c k l => if c < 3 then U' c m k l else U (c - 3) m k l] at S
  rw [sum_comm, show range 6 = range (3 + 3) from rfl, sum_range_add _ 3 3, ← sum_add_distrib] at S
  generalize eT : ∑ c ∈ range 3, (∑ μ ∈ range (2 * M + 1), _ + ∑ μ ∈ range (2 * M + 1), _ : ℝ) = T' at S
  --> T' : ℝ
  --> S : 0 ≤ ((2 * ∑ i ∈ range (2 * M + 1), Bf (O.ny (mu i) * 6 + 1) (X (mu i)) (fun x => ⟪Rho.B P O L i x, f⟫) fun x => ⟪Rho.B P O L i x, f⟫) - ∑ x ∈ range (2 * M + 1), Bf (O.ny (mu x) * 6 + 1) (fun i j => Bf (O.ny (mu x) * 6 + 1) (R.RM P O L (mu x)) (X (mu x) i) (X (mu x) j)) (fun x_1 => ⟪Rho.B P O L x x_1, f⟫) fun x_1 => ⟪Rho.B P O L x x_1, f⟫) + lam * ⟪GS.sw 2 L, f⟫ ^ 2 - T' - pen * 0
  refine le_trans (le_of_eq (Eq.trans (sum_congr rfl fun c hc => ?_) eT)) (by linarith)
  --> c : ℕ;  hc : c ∈ range 3  ⊢ (long)
  rw [mem_range] at hc; rw [add_comm]; congr 1
  --> hc : c < 3
  --> ⊢ … = ∑ μ ∈ range (2 * M + 1), ∑ k ∈ range (O.ny (mu μ)), ∑ l ∈ range (O.ny (mu μ)), (if c < 3 then U' c (mu μ) k l else U (c - 3) (mu μ) k l) * (⟪Rho.B P O L μ (k * 6 + c), f⟫ * ⟪Rho.B P O L μ (l * 6 + c), f⟫)
  all_goals
    refine sum_congr rfl fun μ _ => sum_congr rfl fun k hk => sum_congr rfl fun l hl => ?_
    rw [mem_range] at hk hl
    have e : ∀ k < O.ny (mu μ), Rho.B P O L μ (k * 6 + c) = ten (O.o P c) (O.y P μ k) ∧ Rho.B P O L μ (k * 6 + (3 + c)) = tr (ten (O.o P c) (O.y P μ k)) := fun k _ => by
      constructor <;> rw [Rho.B, if_pos (by omega), swx]
      · rw [if_pos (by omega), show (k * 6 + c) / 6 = k by omega, show (k * 6 + c) % 3 = c by omega]; rfl
      · rw [if_neg (by omega), show (k * 6 + (3 + c)) / 6 = k by omega, show (k * 6 + (3 + c)) % 3 = c by omega]
    simp [e k hk, e l hl, u0 c hc, u1 c hc, hc]
end U
end

noncomputable section
open MeasureTheory Finset
namespace U
variable {n : ℕ}

/-! The residual of the trial function, sector by sector. -/
def h1 (V : Sw 1) (j : Fin n) : Sw n →ₗ[ℝ] Sw n := TT j + mAt j (Vn V)
def H2 (V : Sw 1) : Sw 2 →ₗ[ℝ] Sw 2 := h1 V 0 + h1 V 1 + mV 0 1 V
def H4 (V : Sw 1) : Sw 4 →ₗ[ℝ] Sw 4 := h1 V 0 + h1 V 1 + h1 V 2 + h1 V 3 + (mV 0 1 V + mV 0 2 V + mV 0 3 V + mV 1 2 V + mV 1 3 V + mV 2 3 V)
def Bo (e : Sw 4) := tO.compr₂ (innerₗ (Sw 4) e)
def Bs (e : Sw 4) := tS.compr₂ (innerₗ (Sw 4) e)
def B3 (e : Sw 4) := t31.compr₂ (innerₗ (Sw 4) e)
lemma Bo_eq (e A B) : ⟪tO A B, e⟫ = Bo e A B := real_inner_comm _ _
lemma Bs_eq (e A B) : ⟪tS A B, e⟫ = Bs e A B := real_inner_comm _ _
lemma B3_eq (e A B) : ⟪t31 A B, e⟫ = B3 e A B := real_inner_comm _ _
macro "pw4" : tactic => `(tactic| (apply ex4; intro _ _ _ _; simp <;> ring))
section defs
variable (o : ℕ → Sw 1) (V : Sw 1)
def b3 (e : Sw 4) (k : ℕ) := (B3 e).flip (o k)
def bo (e : Sw 4) (k l : ℕ) := (Bo e).flip (ten (o k) (o l))
def bs (e : Sw 4) := (Bs e).flip (ten (o 0) (o 1))
def b1 (e : Sw 4) (k : ℕ) := bs o e ∘ₗ ten.flip (o k)
def b0 (e : Sw 4) : ℝ := b1 o e 1 (o 0)
def KV (i j : ℕ) : Sw 2 := mV 0 1 V (ten (o i) (o j))
def JJ (n : ℕ) : Sw 1 := mrg (kerV V (mulS (o (n / 2)) (o ((n + 1) / 2))))
def mm (n j : ℕ) : Sw 1 := mAt 0 (JJ o V n) (o j)
def gg (n m : ℕ) : ℝ := ⟪mm o V n (m / 2), o ((m + 1) / 2)⟫
def hh (m : ℕ) : ℝ := ⟪h1 V 0 (o (m / 2)), o ((m + 1) / 2)⟫
def ff (i j : ℕ) : Sw 1 := h1 V 0 (o i) + mm o V (2 * i) i + (2 : ℝ) • mm o V (2 * j) i - mm o V 1 j
def nn (k : ℕ) (u : Sw 2) : Sw 1 := con (o k) (mV 0 1 V u)
def ss (k l : ℕ) (u : Sw 2) : ℝ := ⟪nn o V k u, o l⟫
def rg (i l : ℕ) (u : Sw 2) : Sw 2 := ring V (o i) (mAt 0 (o l) u)
def QC (i : ℕ) (u : Sw 2) : Sw 3 := Q3 o (chV V (o i) u)
def Rs (i j : ℕ) (G F w : Sw 2) : Sw 1 := ff o V i j + nn o V i G + (2 : ℝ) • nn o V j (tr w) - nn o V j w +
  con (ff o V i j - mm o V (2 * i) i) G - con (mm o V 1 j) F +
  con ((2 : ℝ) • (ff o V j i - mm o V (2 * i) j) + mm o V 1 i) (tr w) - con (ff o V j i - mm o V (2 * i) j + (2 : ℝ) • mm o V 1 i) w
def Rd (E : ℝ) (i j : ℕ) (G F w : Sw 2) : Sw 2 := (1 / 2 : ℝ) • (KV o V i i + mV 0 1 V G) + h1 V 0 G + (2 : ℝ) • mAt 0 (JJ o V (2 * j)) G -
  rg o V j j G + rg o V i j ((2 : ℝ) • tr w - w) - mAt 0 (JJ o V 1) (w + tr w) +
  ((2 * hh o V (2 * j) + gg o V (2 * j) (2 * j) - E + ss o V j j F) / 2) • G + ((gg o V 1 1 + ss o V j j G) / 2) • F -
  (hh o V 1 + gg o V 1 (2 * j)) • w - cmp F (rg o V j j G)
def Rw (E : ℝ) (G F w : Sw 2) : Sw 2 := KV o V 0 1 + mV 0 1 V w + h1 V 0 w + mAt 0 (JJ o V 0 + JJ o V 2) w - mAt 0 (JJ o V 1) (G + F) +
  rg o V 0 0 (w - tr w) + rg o V 0 1 F - rg o V 1 1 w +
  tr (h1 V 0 (tr w) + mAt 0 (JJ o V 0 + JJ o V 2) (tr w) - mAt 0 (JJ o V 1) (G + F) + rg o V 1 1 (tr w - w) + rg o V 1 0 G - rg o V 0 0 (tr w)) +
  (hh o V 0 + hh o V 2 + gg o V 0 2 - E) • w + gg o V 1 1 • tr w - (hh o V 1 + gg o V 1 2 + ss o V 0 1 F) • G -
  (hh o V 1 + gg o V 1 0 + ss o V 0 1 G) • F + cmp G (rg o V 0 1 F) + cmp F (rg o V 0 1 G)
def R0 (E : ℝ) (G F w : Sw 2) : ℝ := 2 * hh o V 0 + 2 * hh o V 2 + gg o V 0 0 + gg o V 2 2 + 4 * gg o V 0 2 - 2 * gg o V 1 1 - E +
  ss o V 0 0 G + ss o V 1 1 F + 4 * ss o V 0 1 w - 2 * ss o V 1 0 w
def CC (i : ℕ) (f : Sw 1) (u : Sw 2) : Sw 3 := chV V (o i) u + ten f u
def psi (i j : ℕ) (U : Sw 1) (G : Sw 2) : Sw 1 :=
  (1 / 2 : ℝ) • (ff o V i j - (2 : ℝ) • mm o V (2 * j) i + mm o V 1 j + nn o V i G + con (h1 V 0 (o i) + (2 : ℝ) • mAt 0 U (o i)) G)
def phi (i j : ℕ) : Sw 1 := (1 / 2 : ℝ) • (ff o V i j - mm o V 0 i - mm o V 2 i)
def Rt (i j : ℕ) (U U' : Sw 1) (G F w : Sw 2) : Sw 3 :=
  CC o V i (psi o V i j U G) F - CC o V j (phi o V j i) w - ten (mm o V 1 i) (w + tr w) +
  ten (mm o V 1 j + nn o V i F + con (h1 V 0 (o i) + (2 : ℝ) • mAt 0 U' (o i)) F) G +
  p12 (CC o V i (psi o V i j U G) F - CC o V j (phi o V j i) (tr w)) + p12 (p01 (CC o V j (phi o V j i) w - CC o V j (phi o V j i) (tr w)))
def Rq (E : ℝ) (i : ℕ) (U : Sw 1) (G : Sw 2) : Sw 2 := (1 / 2 : ℝ) • (KV o V i i + mV 0 1 V G - E • G) + h1 V 0 G + (2 : ℝ) • mAt 0 U G
def X6 (U : Sw 1) (G F : Sw 2) : Sw 4 := mV 0 1 V (tO G F) - mAt 1 U (tO G F)
def X6' (U : Sw 1) (G F : Sw 2) : Sw 4 := X6 V U G F - ∑ k ∈ range 2, ∑ l ∈ range 2, tS (ten (o k) (o l)) (cmp G (rg o V k l F))
def Db (e : Sw 4) (G F w : Sw 2) : ℝ := bo o e 1 1 G + bo o e 0 0 F - 2 * bo o e 1 0 w + 2 * bs o e w
/-- The primitive of a function with a reference part and doubles. -/
def Pm (c : ℝ) (G F w : Sw 2) : Sw 4 := c • tO (ten (o 0) (o 0)) (ten (o 1) (o 1)) + tO G (ten (o 1) (o 1)) + tO F (ten (o 0) (o 0)) -
  (2 : ℝ) • tO w (ten (o 1) (o 0)) + (2 : ℝ) • tS w (ten (o 0) (o 1))
def sym : Sw 2 →ₗ[ℝ] Sw 2 := LinearMap.id + tr
lemma sym_eq (X) : sym X = X + tr X := rfl
end defs

section rel
variable {o : ℕ → Sw 1} {e : Sw 4} (h : Sy 1 e)
include h
lemma Sy.ia (X) : ⟪q01 X, e⟫ = -⟪X, e⟫ := by rw [q01_adj, h.a, inner_neg_right]
lemma Sy.ib (X) : ⟪q23 X, e⟫ = -⟪X, e⟫ := by rw [q23_adj, h.b, inner_neg_right]
lemma Sy.ic (X) : ⟪fl X, e⟫ = ⟪X, e⟫ := by rw [fl_adj, h.c, one_smul]
lemma Sy.Bs_l (A B) : Bs e (tr A) B = -Bs e A B := by rw [← Bs_eq, ← Bs_eq, ← h.ia]; congr 1; /-> ⊢ (tS (tr A)) B = q01 ((tS A) B) -/ pw4
lemma Sy.Bs_c (A B) : Bs e A B = Bs e B A := by rw [← Bs_eq, ← Bs_eq, ← h.ic]; congr 1; /-> ⊢ fl ((tS A) B) = (tS B) A -/ pw4
lemma Sy.Bs_r (A B) : Bs e A (tr B) = -Bs e A B := by rw [h.Bs_c, h.Bs_l, h.Bs_c]
lemma Sy.Bo_t (A B) : Bo e (tr A) B = Bo e A (tr B) := by rw [← Bo_eq, ← Bo_eq, ← h.ic]; congr 1; /-> ⊢ fl ((tO (tr A)) B) = (tO A) (tr B) -/ pw4
lemma Sy.Bo_c (A B) : Bo e A B = Bo e B A := by rw [← Bo_eq, ← Bo_eq, ← neg_inj, ← h.ia, ← h.ib]; congr 1; /-> ⊢ q01 ((tO A) B) = q23 ((tO B) A) -/ pw4
lemma Sy.b3_01 (k X) : b3 o e k (p01 X) = -b3 o e k X := by
  simp only [b3, LinearMap.flip_apply, ← B3_eq]; rw [← h.ia]; congr 1; /-> ⊢ (t31 (p01 X)) (o k) = q01 ((t31 X) (o k)) -/ pw4
lemma Sy.Bo_fo (k X f) : Bo e X (ten f (o k)) = -b3 o e k (ten f X) := by
  simp only [b3, LinearMap.flip_apply, ← B3_eq, ← Bo_eq]; rw [← h.ia]; congr 1; /-> ⊢ (tO X) ((ten f) (o k)) = q01 ((t31 ((ten f) X)) (o k)) -/ pw4
lemma Sy.Bo_of (k X f) : Bo e X (ten (o k) f) = -b3 o e k (ten f (tr X)) := by rw [← h.Bo_fo, h.Bo_t, tr_ten]
lemma Sy.Bs_fo (k X f) : Bs e X (ten f (o k)) = b3 o e k (p12 (p01 (ten f X))) := by
  simp only [b3, LinearMap.flip_apply, ← B3_eq, ← Bs_eq]; congr 1; /-> ⊢ (tS X) ((ten f) (o k)) = (t31 (p12 (p01 ((ten f) X)))) (o k) -/ pw4
lemma Sy.Bs_of (k X f) : Bs e X (ten (o k) f) = -b3 o e k (p12 (p01 (ten f X))) := by rw [← h.Bs_fo, ← h.Bs_r, tr_ten]
lemma Sy.Bs_oo {k l} (hk : k < 2) (hl : l < 2) (X) : Bs e X (ten (o k) (o l)) = ((l : ℝ) - k) * bs o e X := by
  have := h.Bs_r X (ten (o k) (o l)); rw [tr_ten] at this
  --> this : ((Bs e) X) ((ten (o l)) (o k)) = -((Bs e) X) ((ten (o k)) (o l))
  interval_cases k <;> interval_cases l <;> simp [bs] <;> linarith
lemma Sy.b3_o (k m X) : b3 o e k (ten (o m) X) = -bo o e m k X := by rw [bo, LinearMap.flip_apply, h.Bo_fo, neg_neg]
lemma Sy.b3_o' {k m} (hk : k < 2) (hm : m < 2) (X) : b3 o e k (p12 (p01 (ten (o m) X))) = ((k : ℝ) - m) * bs o e X := by rw [← h.Bs_fo, h.Bs_oo hm hk]
lemma Sy.b3_tr (k f X) : b3 o e k (p12 (p01 (ten f (tr X)))) = -b3 o e k (p12 (p01 (ten f X))) := by rw [← h.Bs_fo, ← h.Bs_fo, h.Bs_l]
lemma Sy.bs_tr (X) : bs o e (tr X) = -bs o e X := h.Bs_l _ _
lemma Sy.bs_fo (k f) : bs o e (ten f (o k)) = b1 o e k f := rfl
lemma Sy.bs_of (k f) : bs o e (ten (o k) f) = -b1 o e k f := by rw [← h.bs_fo, ← h.bs_tr, tr_ten]
lemma Sy.b1_o {k l} (hk : k < 2) (hl : l < 2) : b1 o e l (o k) = ((l : ℝ) - k) * b0 o e := (h.Bs_c _ _).trans (h.Bs_oo hk hl _)
lemma Sy.bo_tr (k l X) : bo o e k l (tr X) = bo o e l k X := (h.Bo_t _ _).trans (by rw [tr_ten]; /-> ⊢ ((Bo e) X) ((ten (o l)) (o k)) = (bo o e l k) X -/ rfl)
lemma Sy.bo_fo {m l} (hm : m < 2) (hl : l < 2) (k f) : bo o e k l (ten f (o m)) = ((l : ℝ) - m) * b1 o e k f := by
  rw [← h.bs_fo, ← h.Bs_oo hm hl, bo, LinearMap.flip_apply, ← Bo_eq, ← Bs_eq]; congr 1; /-> ⊢ (tO ((ten f) (o m))) ((ten (o k)) (o l)) = (tS ((ten f) (o k))) ((ten (o m)) (o l)) -/ pw4
lemma Sy.bo_of {m k} (hm : m < 2) (hk : k < 2) (l f) : bo o e k l (ten (o m) f) = ((k : ℝ) - m) * b1 o e l f := by rw [← h.bo_tr, tr_ten, h.bo_fo hm hk]
end rel
lemma p12_ten (f X) : p12 (ten f X) = ten f (tr X) := ex3 fun _ _ _ => by simp
lemma p01_p01 (X) : p01 (p01 X) = X := ex3 fun _ _ _ => by simp

section ham
variable {o : ℕ → Sw 1} {V : Sw 1}
lemma h1_tensl {a b} (s : Split a b n) (j f g) : h1 V (s (.inl j)) (tens s f g) = tens s (h1 V j f) g := by
  simp only [h1, LinearMap.add_apply, map_add, tens_TTl]; congr 1; ext; /-> v✝ : Cf n  ⊢ (((mAt (s (Sum.inl j))) (Vn V)) (((tens s) f) g)) v✝ = (((tens s) (((mAt j) (Vn V)) f)) g) v✝ -/ exact (mul_assoc _ _ _).symm
lemma h1_tensr {a b} (s : Split a b n) (j f g) : h1 V (s (.inr j)) (tens s f g) = tens s f (h1 V j g) := by
  rw [← tens_fl, ← tens_fl s]; /-> ⊢ (h1 V (s (Sum.inr j))) (((tens s.fl) g) f) = ((tens s.fl) ((h1 V j) g)) f -/ exact h1_tensl s.fl j g f
lemma h1_adj (j : Fin n) (f g) : ⟪h1 V j f, g⟫ = ⟪f, h1 V j g⟫ := by simp [h1, inner_add_left, inner_add_right, TT_adj, mAt_adj]
lemma h1_pm (σ : Equiv.Perm (Fin n)) (j f) : h1 V (σ j) (pm σ f) = pm σ (h1 V j f) := by
  simp only [h1, LinearMap.add_apply, map_add, pm_TT]; /-> ⊢ (pm σ) ((TT j) f) + ((mAt (σ j)) (Vn V)) ((pm σ) f) = (pm σ) ((TT j) f) + (pm σ) (((mAt j) (Vn V)) f) -/ rfl
lemma H4_tO (A B) : H4 V (tO A B) = tO (H2 V A) B + tO A (H2 V B) + (mV 0 1 V + mV 0 3 V + mV 1 2 V + mV 2 3 V : Sw 4 →ₗ[ℝ] Sw 4) (tO A B) := by
  have a0 : h1 V 0 (tO A B) = tO _ _ := h1_tensl sO 0 A B; have a2 : h1 V 2 (tO A B) = tO _ _ := h1_tensl sO 1 A B
  --> a0 : (h1 V 0) ((tO A) B) = (tO ((h1 V 0) A)) B;  a2 : (h1 V 2) ((tO A) B) = (tO ((h1 V 1) A)) B
  have a1 : h1 V 1 (tO A B) = tO _ _ := h1_tensr sO 0 A B; have a3 : h1 V 3 (tO A B) = tO _ _ := h1_tensr sO 1 A B
  --> a1 : (h1 V 1) ((tO A) B) = (tO A) ((h1 V 0) B);  a3 : (h1 V 3) ((tO A) B) = (tO A) ((h1 V 1) B)
  simp only [H4, H2, LinearMap.add_apply, a0, a1, a2, a3]; pw4
lemma H4_tS (A B) : H4 V (tS A B) = tS (H2 V A) B + tS A (H2 V B) + (mV 0 2 V + mV 0 3 V + mV 1 2 V + mV 1 3 V : Sw 4 →ₗ[ℝ] Sw 4) (tS A B) := by
  have a0 : h1 V 0 (tS A B) = tS _ _ := h1_tensl sS 0 A B; have a2 : h1 V 1 (tS A B) = tS _ _ := h1_tensl sS 1 A B
  --> a0 : (h1 V 0) ((tS A) B) = (tS ((h1 V 0) A)) B;  a2 : (h1 V 1) ((tS A) B) = (tS ((h1 V 1) A)) B
  have a1 : h1 V 2 (tS A B) = tS _ _ := h1_tensr sS 0 A B; have a3 : h1 V 3 (tS A B) = tS _ _ := h1_tensr sS 1 A B
  --> a1 : (h1 V 2) ((tS A) B) = (tS A) ((h1 V 0) B);  a3 : (h1 V 3) ((tS A) B) = (tS A) ((h1 V 1) B)
  simp only [H4, H2, LinearMap.add_apply, a0, a1, a2, a3]; pw4
lemma con_h1 (f) (u : Sw 2) : con f (h1 V 0 u) = con (h1 V 0 f) u := ext_inner_right ℝ fun g => by
  --> ⊢ ⟪(con f) ((h1 V 0) u), g⟫ = ⟪(con ((h1 V 0) f)) u, g⟫
  rw [con_adj, con_adj, h1_adj]; /-> ⊢ ⟪u, (h1 V 0) ((ten f) g)⟫ = ⟪u, (ten ((h1 V 0) f)) g⟫ -/ exact congrArg _ (h1_tensl (s0 1) 0 f g)
lemma con_mAt (f g) (u : Sw 2) : con f (mAt 0 g u) = con (mAt 0 g f) u := by ext; /-> v✝ : Cf 1  ⊢ ((con f) (((mAt 0) g) u)) v✝ = ((con (((mAt 0) g) f)) u) v✝ -/ simp [con_ap, mul_left_comm, mul_assoc]
lemma JJ_ap {k i} (hk : k < 2) (hi : i < 2) (y) : JJ o V (k + i) ![y] = ∫ x, o k ![x] * (V ![x - y] * o i ![x]) := by
  rw [JJ, mrg_ap]; congr 1; ext; /-> ⊢ ((kerV V) ((mulS (o ((k + i) / 2))) (o ((k + i + 1) / 2)))) ![x✝, y] = (o k) ![x✝] * (V ![x✝ - y] * (o i) ![x✝]) -/ interval_cases k <;> interval_cases i <;> simp <;> ring
lemma con_KV {k i} (hk : k < 2) (hi : i < 2) (j) : con (o k) (KV o V i j) = mm o V (k + i) j := ex1 fun _ => by
  --> ⊢ ((con (o k)) (KV o V i j)) ![x✝] = (mm o V (k + i) j) ![x✝]
  simp [mm, JJ_ap hk hi, con_ap, KV, ← integral_mul_const, mul_assoc]
lemma ip_KV {k i l j} (hk : k < 2) (hi : i < 2) (hl : l < 2) (hj : j < 2) : ⟪ten (o k) (o l), KV o V i j⟫ = gg o V (k + i) (l + j) := by
  rw [ten_adj, con_KV hk hi, gg, mm, mm]
  --> ⊢ ⟪o l, ((mAt 0) (JJ o V (k + i))) (o j)⟫ = ⟪((mAt 0) (JJ o V (k + i))) (o ((l + j) / 2)), o ((l + j + 1) / 2)⟫
  interval_cases l <;> interval_cases j <;> first | exact real_inner_comm _ _ | exact (mAt_adj _ _ _ _).symm
variable (ev : ∀ x y, V ![x - y] = V ![y - x])
include ev
lemma tr_mV (u) : tr (mV 0 1 V u) = mV 0 1 V (tr u) := ex2 fun _ _ => by simp [ev]
lemma tr_KV (i j) : tr (KV o V i j) = KV o V j i := by rw [KV, tr_mV ev, tr_ten, KV]
lemma gg_comm {k i l j} (hk : k < 2) (hi : i < 2) (hl : l < 2) (hj : j < 2) : gg o V (k + i) (l + j) = gg o V (l + j) (k + i) := by
  rw [← ip_KV hk hi hl hj, ← ip_KV hl hj hk hi, ← tr_KV ev, ← tr_adj, tr_ten]
lemma H2_oo {i j} (hi : i < 2) (hj : j < 2) : H2 V (ten (o i) (o j)) = ten (Q1 o (h1 V 0 (o i))) (o j) + ten (o i) (Q1 o (h1 V 0 (o j))) + Q2 o (KV o V i j) +
    ∑ k ∈ range 2, (hh o V (k + i) • ten (o k) (o j) + hh o V (k + j) • ten (o i) (o k) + ten (o k) (Q1 o (mm o V (k + i) j)) + ten (Q1 o (mm o V (k + j) i)) (o k) +
      ∑ l ∈ range 2, gg o V (k + i) (l + j) • ten (o k) (o l)) := by
  have a : H2 V (ten (o i) (o j)) = ten (h1 V 0 (o i)) (o j) + ten (o i) (h1 V 0 (o j)) + KV o V i j := by
    rw [ten, ← h1_tensl, ← h1_tensr]; /-> ⊢ (H2 V) (((tens (s0 1)) (o i)) (o j)) = (h1 V ((s0 1) (Sum.inl 0))) (((tens (s0 1)) (o i)) (o j)) + (h1 V ((s0 1) (Sum.inr 0))) (((tens (s0 1)) (o i)) (o j)) + KV o V i j -/ rfl
  have b : ∀ k < 2, ∀ i < 2, ⟪o k, h1 V 0 (o i)⟫ = hh o V (k + i) := fun k hk i hi => by
    --> hi✝ : i✝ < 2
    --> a : (H2 V) ((ten (o i✝)) (o j)) = (ten ((h1 V 0) (o i✝))) (o j) + (ten (o i✝)) ((h1 V 0) (o j)) + KV o V i✝ j
    --> k : ℕ;  hk : k < 2  ⊢ ⟪o k, (h1 V 0) (o i)⟫ = hh o V (k + i)
    interval_cases k <;> interval_cases i <;> first | exact real_inner_comm _ _ | exact (h1_adj _ _ _).symm
  rw [a]; conv_lhs => rw [dec2 o (KV o V i j)]
  --> ⊢ (ten ((h1 V 0) (o i))) (o j) + (ten (o i)) ((h1 V 0) (o j)) + ((Q2 o) (KV o V i j) + ∑ k ∈ range 2, ((ten (o k)) ((Q1 o) ((con (o k)) (KV o V i j))) + (ten ((Q1 o) ((con (o k)) (tr (KV o V i j))))) (o k) + ∑ l ∈ range 2, ⟪(ten (o k)) (o l), KV o V i j⟫ • (ten (o k)) (o l))) = …
  rw [Q1_eq (h1 V 0 (o i)), Q1_eq (h1 V 0 (o j))]
  --> ⊢ … = (ten ((h1 V 0) (o i) - ∑ k ∈ range 2, ⟪o k, (h1 V 0) (o i)⟫ • o k)) (o j) + (ten (o i)) ((h1 V 0) (o j) - ∑ k ∈ range 2, ⟪o k, (h1 V 0) (o j)⟫ • o k) + (Q2 o) (KV o V i j) + …
  simp [sum_range_succ, tr_KV ev, con_KV, ip_KV, b, hi, hj]; module
lemma H2_u (on : ON o 2) {u} (k : Orth o u) : H2 V u = Q2 o (h1 V 0 u) + tr (Q2 o (h1 V 0 (tr u))) + Q2 o (mV 0 1 V u) +
    ∑ k ∈ range 2, (ten (o k) (Q1 o (nn o V k u) + con (h1 V 0 (o k)) u) + ten (Q1 o (nn o V k (tr u)) + con (h1 V 0 (o k)) (tr u)) (o k) +
      ∑ l ∈ range 2, ss o V k l u • ten (o k) (o l)) := by
  have a : H2 V u = h1 V 0 u + tr (h1 V 0 (tr u)) + mV 0 1 V u := by
    rw [show h1 V 0 (tr u) = tr (h1 V 1 u) from h1_pm (Equiv.swap 0 1) 1 u, tr_tr]; /-> ⊢ (H2 V) u = (h1 V 0) u + (h1 V 1) u + ((mV 0 1) V) u -/ rfl
  have f : Off 1 (h1 V (0 : Fin 2)) := fun p f => by simp [h1, off_TT (i := (0 : Fin 2)) (j := 1) (by decide) p, off_mAt (i := (0 : Fin 2)) (j := 1) (by decide) _ p]
  rw [a]; conv_lhs => rw [dec2 o (mV 0 1 V u), k.dec on f, k.tr.dec on f]
  --> ⊢ (Q2 o) ((h1 V 0) u) + ∑ k ∈ range 2, (ten (o k)) ((con (o k)) ((h1 V 0) u)) + tr ((Q2 o) ((h1 V 0) (tr u)) + ∑ k ∈ range 2, (ten (o k)) ((con (o k)) ((h1 V 0) (tr u)))) + ((Q2 o) (((mV 0 1) V) u) + ∑ k ∈ range 2, ((ten (o k)) ((Q1 o) ((con (o k)) (((mV 0 1) V) u))) + (ten ((Q1 o) ((con (o k)) (tr (((mV 0 1) V) u))))) (o k) + ∑ l ∈ range 2, ⟪(ten (o k)) (o l), ((mV 0 1) V) u⟫ • (ten (o k)) (o l))) = …
  simp [sum_range_succ, tr_mV ev, con_h1, nn, ss, ten_adj, real_inner_comm (o _)]; module
lemma ch_dec (on : ON o 2) {u} (k : Orth o u) {i} (hi : i < 2) : chV V (o i) u = QC o V i u + ∑ k ∈ range 2, (ten (o k) (Q2 o (mAt 0 (JJ o V (k + i)) u)) +
    p01 (ten (o k) (Q2 o (rg o V i k u))) + ∑ l ∈ range 2, ten (o k) (ten (o l) (con (mm o V (k + i) l) u))) := by
  refine (dec3 o _ ?_).trans (congrArg _ (sum_congr rfl fun m hm => ?_))
  --> ⊢ (Pr o 2 2 2) ((chV V (o i)) u) = (chV V (o i)) u
  · rw [chV, LinearMap.comp_apply, Pr_nat _ (off_mV (j := (2 : Fin 3)) (by decide) (by decide) V)]; erw [Pr_tens (1 : Fin 2)]; /-> ⊢ ((mV 0 1) V) ((ten (o i)) ((Pr o 2 1 2) u)) = ((mV 0 1) V) ((ten (o i)) u) -/ rw [k.pr on _ le_rfl, if_pos rfl]
  --> m : ℕ;  hm : m ∈ range 2
  --> ⊢ (ten (o m)) ((Q2 o) ((con (o m)) ((chV V (o i)) u))) + p01 ((ten (o m)) ((Q2 o) ((con (o m)) (p01 ((chV V (o i)) u))))) + ∑ l ∈ range 2, (ten (o m)) ((ten (o l)) ((con (o l)) ((con (o m)) ((chV V (o i)) u)))) = (ten (o m)) ((Q2 o) (((mAt 0) (JJ o V (m + i))) u)) + p01 ((ten (o m)) ((Q2 o) (rg o V i m u))) + ∑ l ∈ range 2, (ten (o m)) ((ten (o l)) ((con (mm o V (m + i) l)) u))
  have a : con (o m) (chV V (o i) u) = mAt 0 (JJ o V (m + i)) u := ex2 fun _ _ => by
    --> x✝¹ x✝ : Space
    --> ⊢ ((con (o m)) ((chV V (o i)) u)) ![x✝¹, x✝] = (((mAt 0) (JJ o V (m + i))) u) ![x✝¹, x✝]
    simp [JJ_ap (mem_range.1 hm) hi, con_ap, chV, ← integral_mul_const, mul_assoc]
  have b : con (o m) (p01 (chV V (o i) u)) = rg o V i m u := ex2 fun _ _ => by
    --> x✝¹ x✝ : Space  ⊢ ((con (o m)) (p01 ((chV V (o i)) u))) ![x✝¹, x✝] = (rg o V i m u) ![x✝¹, x✝]
    simp only [con_ap, rg, ring, cmp_ap]; congr 1; ext; simp [chV]; /-> ⊢ (o m) ![x✝] * (V ![x✝² - x✝] * ((o i) ![x✝²] * u ![x✝, x✝¹])) = V ![x✝² - x✝] * (o i) ![x✝²] * ((o m) ![x✝] * u ![x✝, x✝¹]) -/ ring
  simp only [a, b, con_mAt, mm]
lemma Gam_eq (k l G F U) (hG : con (o k) G = 0) : con (o l) (con (o k) (X6 V U G F)) = tr (cmp (tr F) (rg o V l k G)) := ex2 fun x y => by
  --> ⊢ ((con (o l)) ((con (o k)) (X6 V U G F))) ![x, y] = (tr ((cmp (tr F)) (rg o V l k G))) ![x, y]
  have z : ∫ t, o k ![t] * G ![t, x] = 0 := by rw [← con_ap, hG]; /-> ⊢ 0 ![x] = 0 -/ rfl
  simp only [tr_ap, con_ap, cmp_ap, rg, ring]; congr 1; ext t
  --> t : Space
  --> ⊢ (o l) ![t] * ∫ (x_1 : Space), (o k) ![x_1] * (X6 V U G F) ![x_1, t, x, y] = F ![t, y] * ∫ (y : Space), ((kerV V) (o l)) ![t, y] * (((mAt 0) (o k)) G) ![y, x]
  have := (HI.sub ⟨(sm_cons (mAt 0 (o k) (mV 0 1 V (tO G F))) ![t, x, y]).int (μ := volume), rfl⟩ (HI.mul ⟨(sm_cons (mAt 0 (o k) G) ![x]).int, z⟩ (U ![t] * F ![t, y])))
  --> this : HI volume (fun x_1 => (((mAt 0) (o k)) (((mV 0 1) V) ((tO G) F))) ![x_1, t, x, y] - U ![t] * F ![t, y] * (((mAt 0) (o k)) G) ![x_1, x]) ((∫ (x_1 : Space), (((mAt 0) (o k)) (((mV 0 1) V) ((tO G) F))) ![x_1, t, x, y]) - U ![t] * F ![t, y] * 0)
  rw [(this.congr (g := fun s => o k ![s] * X6 V U G F ![s, t, x, y]) (fun s => by simp [X6]; ring) rfl).2, mul_zero, sub_zero, ← integral_const_mul, ← integral_const_mul]
  --> ⊢ ∫ (a : Space), (o l) ![t] * (((mAt 0) (o k)) (((mV 0 1) V) ((tO G) F))) ![a, t, x, y] = ∫ (a : Space), F ![t, y] * (((kerV V) (o l)) ![t, a] * (((mAt 0) (o k)) G) ![a, x])
  congr 1; ext s; simp [ev t s]; /-> s : Space  ⊢ (o l) ![t] * ((o k) ![s] * (V ![s - t] * (G ![s, x] * F ![t, y]))) = F ![t, y] * (V ![s - t] * (o l) ![t] * ((o k) ![s] * G ![s, x])) -/ ring
lemma Gam_tr (k l G F) : tr (cmp (tr F) (rg o V l k G)) = cmp (tr G) (rg o V k l F) := ex2 fun x y => by
  --> ⊢ (tr ((cmp (tr F)) (rg o V l k G))) ![x, y] = ((cmp (tr G)) (rg o V k l F)) ![x, y]
  have : ∀ k l G F x y, cmp (tr G) (rg o V k l F) ![x, y] = ⟪ten (col y F) (col x G), KV o V l k⟫ := fun k l G F x y => by
    --> ⊢ ((cmp (tr G)) (rg o V k l F)) ![x, y] = ⟪(ten ((col y) F)) ((col x) G), KV o V l k⟫
    simp only [ten_adj, ip1, cmp_ap, con_ap, rg, ring, tr_ap, col_ap]; congr 1; ext s; congr 2; ext t; simp [KV, ev s t]; /-> s t : Space  ⊢ V ![t - s] * (o k) ![s] * ((o l) ![t] * F ![t, y]) = F ![t, y] * (V ![t - s] * ((o l) ![t] * (o k) ![s])) -/ ring
  rw [tr_ap, this, this, ← tr_KV ev, ← tr_adj, tr_ten]

end ham
end U
end

noncomputable section
open MeasureTheory Finset
namespace U
variable {n : ℕ} {o : ℕ → Sw 1} {V : Sw 1}

/-! Bounds in each sector. -/
def Wq1 (o : ℕ → Sw 1) (κ : ℝ) (R : Sw 1) (ε : ℝ) : Prop := ∃ X, Wk 1 κ X ε ∧ Q1 o X = Q1 o R
def Wq2 (o : ℕ → Sw 1) (κ : ℝ) (R : Sw 2) (ε : ℝ) : Prop := ∃ X, Wk 2 κ X ε ∧ Q2 o X = Q2 o R
def Wa (κ : ℝ) (X : Sw 3) (ε : ℝ) : Prop := 0 ≤ ε ∧ ∀ t, p01 t = -t → |⟪X, t⟫| ≤ ε * nm 3 κ t
def Wq3 (o : ℕ → Sw 1) (κ : ℝ) (R : Sw 3) (ε : ℝ) : Prop := ∃ X, Wa κ X ε ∧ Q3 o X = Q3 o R
def En (o : ℕ → Sw 1) (e : Sw 4) (κ : ℝ) (s : ℕ) : ℝ := if s = 0 then 2 * Ws o e 5 + 2 * Ws o e 7 + 4 * Ws o e 8 else Ks o e s + κ * Ws o e s
lemma wa_of {κ κ' a d1 d2 d3} {X1 X2 X3 Y1 Y2 Y3 : Sw 3} (h1 : Wk 1 κ (X1 - Y1) d1) (h2 : Wk 1 κ (X2 - Y2) d2) (h3 : Wk 1 κ (X3 - Y3) d3)
    (h : Wk 3 κ' (Y1 + p12 Y2 + p12 (p01 Y3) + (-1 : ℝ) • p01 (Y1 + p12 Y2 + p12 (p01 Y3))) a) (k0 : 0 < κ) (k3 : 3 * κ ≤ κ') :
    Wa κ' (X1 + p12 X2 + p12 (p01 X3)) (a / 2 + √((d1 + d2) ^ 2 / 2 + d3 ^ 2)) := by
  refine ⟨by have := h.1; positivity, fun t ht => ?_⟩
  --> t : Sw 3;  ht : p01 t = -t
  --> ⊢ |⟪X1 + p12 X2 + p12 (p01 X3), t⟫| ≤ (a / 2 + √((d1 + d2) ^ 2 / 2 + d3 ^ 2)) * nm 3 κ' t
  have a1 := abs_le.1 (h1.abs t); have a2 := abs_le.1 (h2.abs (p12 t)); have a3 := abs_le.1 (h3.abs (p01 (p12 t))); have a4 := abs_le.1 (h.abs t)
  --> a1 : -(d1 * nm 1 κ t) ≤ ⟪X1 - Y1, t⟫ ∧ ⟪X1 - Y1, t⟫ ≤ d1 * nm 1 κ t
  --> a2 : -(d2 * nm 1 κ (p12 t)) ≤ ⟪X2 - Y2, p12 t⟫ ∧ ⟪X2 - Y2, p12 t⟫ ≤ d2 * nm 1 κ (p12 t)
  --> a3 : -(d3 * nm 1 κ (p01 (p12 t))) ≤ ⟪X3 - Y3, p01 (p12 t)⟫ ∧ ⟪X3 - Y3, p01 (p12 t)⟫ ≤ d3 * nm 1 κ (p01 (p12 t))
  --> a4 : -(a * nm 3 κ' t) ≤ ⟪Y1 + p12 Y2 + p12 (p01 Y3) + -1 • p01 (Y1 + p12 Y2 + p12 (p01 Y3)), t⟫ ∧ ⟪Y1 + p12 Y2 + p12 (p01 Y3) + -1 • p01 (Y1 + p12 Y2 + p12 (p01 Y3)), t⟫ ≤ a * nm 3 κ' t
  have j1 : ∀ f g, ⟪p01 f, g⟫ = ⟪f, p01 g⟫ := pm_adj _
  have j2 : ∀ f g, ⟪p12 f, g⟫ = ⟪f, p12 g⟫ := pm_adj _
  have n2 : nm 1 κ (p12 t) = nm 1 κ t := by simp only [nm, en_one, p12, pm_norm]; rw [← pm_kin (Equiv.swap 1 2) t 0]; /-> ⊢ √(kin 0 ((pm (Equiv.swap 1 2)) t) + κ * ‖t‖ ^ 2) = √(kin ((Equiv.swap 1 2) 0) ((pm (Equiv.swap 1 2)) t) + κ * ‖t‖ ^ 2) -/ rfl
  have cs : (d1 + d2) * nm 1 κ t + d3 * nm 1 κ (p01 (p12 t)) ≤ √((d1 + d2) ^ 2 / 2 + d3 ^ 2) * nm 3 κ' t := cs_of fun x => by
    --> x : ℝ
    --> ⊢ 2 * x * ((d1 + d2) * nm 1 κ t + d3 * nm 1 κ (p01 (p12 t))) ≤ x ^ 2 * ((d1 + d2) ^ 2 / 2 + d3 ^ 2) + en 3 κ' t
    have e1 := nm_sq 1 k0.le t; have e2 := nm_sq 1 k0.le (p01 (p12 t))
    --> e1 : nm 1 κ t ^ 2 = en 1 κ t;  e2 : nm 1 κ (p01 (p12 t)) ^ 2 = en 1 κ (p01 (p12 t))
    have k1 : kin 1 t = kin 0 t := by rw [← kin_neg, ← ht]; /-> ⊢ kin 1 (p01 t) = kin 0 t -/ exact pm_kin (Equiv.swap 0 1) t 0
    have k2 : kin 0 (p01 (p12 t)) = kin 2 t := (pm_kin (Equiv.swap 0 1) _ 1).trans (pm_kin (Equiv.swap 1 2) _ 2)
    rw [en_one] at e1 e2; rw [k2, show ‖p01 (p12 t)‖ = ‖t‖ by simp only [p01, p12, pm_norm]] at e2
    --> e1 : nm 1 κ t ^ 2 = kin 0 t + κ * ‖t‖ ^ 2;  e2 : nm 1 κ (p01 (p12 t)) ^ 2 = kin 2 t + κ * ‖t‖ ^ 2
    rw [en_all, Fin.sum_univ_three, k1]
    --> ⊢ … ≤ … + (kin 0 t + kin 0 t + kin 2 t + κ' * ‖t‖ ^ 2)
    linarith [sq_nonneg (x * (d1 + d2) - 2 * nm 1 κ t), sq_nonneg (x * d3 - nm 1 κ (p01 (p12 t))), mul_le_mul_of_nonneg_right k3 (sq_nonneg ‖t‖)]
  simp only [inner_add_left, inner_sub_left, real_inner_smul_left, j1, j2, ht, map_neg, inner_neg_right, n2] at a1 a2 a3 a4 ⊢
  --> a1 : -(d1 * nm 1 κ t) ≤ ⟪X1, t⟫ - ⟪Y1, t⟫ ∧ ⟪X1, t⟫ - ⟪Y1, t⟫ ≤ d1 * nm 1 κ t
  --> a2 : -(d2 * nm 1 κ t) ≤ ⟪X2, p12 t⟫ - ⟪Y2, p12 t⟫ ∧ ⟪X2, p12 t⟫ - ⟪Y2, p12 t⟫ ≤ d2 * nm 1 κ t
  --> a3 : -(d3 * nm 1 κ (p01 (p12 t))) ≤ ⟪X3, p01 (p12 t)⟫ - ⟪Y3, p01 (p12 t)⟫ ∧ ⟪X3, p01 (p12 t)⟫ - ⟪Y3, p01 (p12 t)⟫ ≤ d3 * nm 1 κ (p01 (p12 t))
  --> a4 : -(a * nm 3 κ' t) ≤ ⟪Y1, t⟫ + ⟪Y2, p12 t⟫ + ⟪Y3, p01 (p12 t)⟫ + -1 * -(⟪Y1, t⟫ + ⟪Y2, p12 t⟫ + ⟪Y3, p01 (p12 t)⟫) ∧ ⟪Y1, t⟫ + ⟪Y2, p12 t⟫ + ⟪Y3, p01 (p12 t)⟫ + -1 * -(⟪Y1, t⟫ + ⟪Y2, p12 t⟫ + ⟪Y3, p01 (p12 t)⟫) ≤ a * nm 3 κ' t
  --> ⊢ |⟪X1, t⟫ + ⟪X2, p12 t⟫ + ⟪X3, p01 (p12 t)⟫| ≤ (a / 2 + √((d1 + d2) ^ 2 / 2 + d3 ^ 2)) * nm 3 κ' t
  exact abs_le.2 ⟨by linarith [a1.1, a2.1, a3.1, a4.1], by linarith [a1.2, a2.2, a3.2, a4.2]⟩
lemma cons_nm {a b} (S : Split a b n) (g Y) {κ} (k0 : 0 ≤ κ) : nm a κ (cons S.fl g Y) ≤ ‖g‖ * √(∑ j, kin (S (.inl j)) Y + κ * ‖Y‖ ^ 2) := by
  rw [← Real.sqrt_sq (norm_nonneg g), ← Real.sqrt_mul (sq_nonneg _), nm, en_all, mul_add, mul_sum, mul_left_comm, ← mul_pow]
  --> ⊢ √(∑ j, kin j (((cons S.fl) g) Y) + κ * ‖((cons S.fl) g) Y‖ ^ 2) ≤ √(∑ i, ‖g‖ ^ 2 * kin (S (Sum.inl i)) Y + κ * (‖g‖ * ‖Y‖) ^ 2)
  gcongr with j; /-> j : Fin a;  a✝ : j ∈ univ  ⊢ kin j (((cons S.fl) g) Y) ≤ ‖g‖ ^ 2 * kin (S (Sum.inl j)) Y -/ exacts [cons_kin S.fl g Y j, cons_norm _ _ _]
lemma sec_ip {a b} (S : Split a b n) {X κ ε} (h : Wk a κ X ε) (k0 : 0 ≤ κ) (g Y) : |⟪tens S X g, Y⟫| ≤ ε * ‖g‖ * √(∑ j, kin (S (.inl j)) Y + κ * ‖Y‖ ^ 2) := by
  rw [← tens_fl, tens_adj, mul_assoc]; /-> ⊢ |⟪X, ((cons S.fl) g) Y⟫| ≤ ε * (‖g‖ * √(∑ j, kin (S (Sum.inl j)) Y + κ * ‖Y‖ ^ 2)) -/ exact (h.abs _).trans (mul_le_mul_of_nonneg_left (cons_nm S g Y k0) h.1)
lemma P2_oo (on : ON o 2) {a b k l} (ha : a ≤ 2) (hb : b ≤ 2) (hk : k < 2) (hl : l < 2) : P2 o a b (ten (o k) (o l)) = if a = k ∧ b = l then ten (o k) (o l) else 0 := by
  rw [P2_ten, Pr_o on ha hk, Pr_o on hb hl]; /-> ⊢ (ten (if a = k then o k else 0)) (if b = l then o l else 0) = if a = k ∧ b = l then (ten (o k)) (o l) else 0 -/ by_cases a = k <;> by_cases b = l <;> simp [*]
lemma Q2_adj (f g) : ⟪Q2 o f, g⟫ = ⟪f, Q2 o g⟫ := by simp only [Q2, P2, LinearMap.comp_apply, Pr_adj]; /-> ⊢ ⟪f, (Pr o 2 1 2) ((Pr o 2 0 2) g)⟫ = ⟪f, (Pr o 2 0 2) ((Pr o 2 1 2) g)⟫ -/ rw [Pr_comm (by decide)]
lemma ip_Q2 {X R t} (h : Q2 o X = Q2 o R) (k : Orth o t) : ⟪X, t⟫ = ⟪R, t⟫ := by rw [← k, ← Q2_adj, h, Q2_adj]
lemma Q2_TT (on : ON o 2) (u) : Q2 o (TT 0 (Q2 o u)) = Q2 o (TT 0 u - ten (TT 0 (o 0)) (con (o 0) u) - ten (TT 0 (o 1)) (con (o 1) u)) := by
  have : Q2 o (TT 0 (Q2 o u)) = Q2 o (TT 0 (Pr o 2 0 2 u)) := by
    simp only [Q2, P2, LinearMap.comp_apply]; /-> ⊢ (Pr o 2 0 2) ((Pr o 2 1 2) ((TT 0) ((Pr o 2 0 2) ((Pr o 2 1 2) u)))) = (Pr o 2 0 2) ((Pr o 2 1 2) ((TT 0) ((Pr o 2 0 2) u))) -/ rw [Pr_comm (by decide) _ _ u, ← Pr_nat _ (off_TT (by decide)), Pr_Pr on _ le_rfl le_rfl, if_pos rfl]
  rw [this, Pr_0]; congr 1; /-> ⊢ (TT 0) (u - ∑ k ∈ range 2, (ten (o k)) ((con (o k)) u)) = … - … -/ simp [sum_range_succ, sub_sub, show ∀ f g : Sw 1, TT 0 (ten f g) = ten (TT 0 f) g from fun f g => tens_TTl (s0 1) f g 0]
section sect
variable (on : ON o 2) {e : Sw 4} {κ ε : ℝ}
include on
lemma oo_norm {k l} (hk : k < 2) (hl : l < 2) : ‖ten (o k) (o l)‖ = 1 := by rw [ten_norm, on.norm k hk, on.norm l hl, one_mul]
lemma bo_cp {k l} (hk : k < 2) (hl : l < 2) (X) : bo o e k l (Q2 o X) = ⟪tO X (ten (o k) (o l)), cp o 2 k 2 l e⟫ := by
  rw [← cp_adj, cp_tO, P2_oo on hk.le hl.le hk hl, if_pos ⟨rfl, rfl⟩, Bo_eq]; /-> ⊢ (bo o e k l) ((Q2 o) X) = ((Bo e) ((P2 o 2 2) X)) ((ten (o k)) (o l)) -/ rfl
lemma bs_cp (X) : bs o e (Q2 o X) = ⟪tS X (ten (o 0) (o 1)), cp o 2 2 0 1 e⟫ := by
  rw [← cp_adj, cp_tS, P2_oo on zero_le_two one_le_two two_pos one_lt_two, if_pos ⟨rfl, rfl⟩, Bs_eq]; /-> ⊢ (bs o e) ((Q2 o) X) = ((Bs e) ((P2 o 2 2) X)) ((ten (o 0)) (o 1)) -/ rfl
variable (h : Sy 1 e) (k0 : 0 ≤ κ)
include h k0
lemma Wq1.le {R} (w : Wq1 o κ R ε) {k} (hk : k < 2) : |2 * b1 o e k (Q1 o R)| ≤ √2 * ε * √(En o e κ (2 * k + 1)) := by
  obtain ⟨X, w, q⟩ := w
  --> X : Sw 1;  w : Wk 1 κ X ε;  q : (Q1 o) X = (Q1 o) R
  have : b1 o e k (Q1 o X) = ⟪ten X (ten (o k) (ten (o 0) (o 1))), cp o 2 k 0 1 e⟫ := by
    rw [show ten X (ten (o k) (ten (o 0) (o 1))) = tS (ten X (o k)) (ten (o 0) (o 1)) by pw4, ← cp_adj, cp_tS, P2_oo on zero_le_two one_le_two two_pos one_lt_two, P2_ten, Pr_o on hk.le hk,
      if_pos rfl, if_pos ⟨rfl, rfl⟩, Bs_eq]; /-> ⊢ (b1 o e k) ((Q1 o) X) = ((Bs e) ((ten ((Pr o 2 0 2) X)) (o k))) ((ten (o 0)) (o 1)) -/ rfl
  have e2 : En o e κ (2 * k + 1) = 2 * (kt o e k 0 1 + κ * wt o e 2 k 0 1) := by rw [h.k23, h.w23]; /-> ⊢ En o e κ (2 * k + 1) = 2 * (kt o e k 1 0 + κ * wt o e 2 k 1 0) -/ interval_cases k <;> simp [En, Ks, Ws] <;> ring
  have b := sec_ip (s0 3) w k0 (ten (o k) (ten (o 0) (o 1))) (cp o 2 k 0 1 e)
  --> b : |⟪((tens (s0 3)) X) ((ten (o k)) ((ten (o 0)) (o 1))), (cp o 2 k 0 1) e⟫| ≤ ε * ‖(ten (o k)) ((ten (o 0)) (o 1))‖ * √(∑ j, kin ((s0 3) (Sum.inl j)) ((cp o 2 k 0 1) e) + κ * ‖(cp o 2 k 0 1) e‖ ^ 2)
  rw [ten_norm, oo_norm on two_pos one_lt_two, on.norm k hk, Fin.sum_univ_one, mul_one, mul_one] at b
  --> b : … ≤ ε * √(kin ((s0 3) (Sum.inl 0)) ((cp o 2 k 0 1) e) + κ * ‖(cp o 2 k 0 1) e‖ ^ 2)
  rw [← q, this, e2, Real.sqrt_mul zero_le_two, mul_mul_mul_comm, Real.mul_self_sqrt zero_le_two, abs_mul, abs_two]; /-> ⊢ 2 * |⟪(ten X) ((ten (o k)) ((ten (o 0)) (o 1))), (cp o 2 k 0 1) e⟫| ≤ 2 * (ε * √(kt o e k 0 1 + κ * wt o e 2 k 0 1)) -/ exact mul_le_mul_of_nonneg_left b zero_le_two
lemma Wq2.bo {R} (w : Wq2 o κ R ε) {k l} (hk : k < 2) (hl : l < 2) : |bo o e k l (Q2 o R)| ≤ ε * √(kt o e k 2 l + kt o e l 2 k + κ * wt o e 2 k 2 l) := by
  obtain ⟨X, w, q⟩ := w
  --> X : Sw 2;  w : Wk 2 κ X ε;  q : (Q2 o) X = (Q2 o) R
  have b := sec_ip sO w k0 (ten (o k) (o l)) (cp o 2 k 2 l e)
  --> b : |⟪((tens sO) X) ((ten (o k)) (o l)), (cp o 2 k 2 l) e⟫| ≤ ε * ‖(ten (o k)) (o l)‖ * √(∑ j, kin (sO (Sum.inl j)) ((cp o 2 k 2 l) e) + κ * ‖(cp o 2 k 2 l) e‖ ^ 2)
  rw [oo_norm on hk hl, Fin.sum_univ_two, mul_one] at b
  --> b : … ≤ ε * √(kin (sO (Sum.inl 0)) ((cp o 2 k 2 l) e) + kin (sO (Sum.inl 1)) ((cp o 2 k 2 l) e) + κ * ‖(cp o 2 k 2 l) e‖ ^ 2)
  rw [← q, bo_cp on hk hl, ← h.k2 (one_pow 2) 2 k l]; /-> ⊢ |⟪(tO X) ((ten (o k)) (o l)), (cp o 2 k 2 l) e⟫| ≤ ε * √(kt o e k 2 l + kin 2 ((cp o 2 k 2 l) e) + κ * wt o e 2 k 2 l) -/ exact b
lemma Wq2.le {R} (w : Wq2 o κ R ε) {k} (hk : k < 2) : |U.bo o e k k (Q2 o R)| ≤ ε * √(En o e κ (4 * k + 2)) :=
  (w.bo on h k0 hk hk).trans (by interval_cases k <;> simp [En, Ks, Ws, two_mul])
lemma Wq2.lew {R} (w : Wq2 o κ R ε) : |2 * bs o e (Q2 o R) - 2 * U.bo o e 1 0 (Q2 o R)| ≤ √6 * ε * √(En o e κ 4) := by
  have a := w.bo on h k0 one_lt_two two_pos
  --> a : |(U.bo o e 1 0) ((Q2 o) R)| ≤ ε * √(kt o e 1 2 0 + kt o e 0 2 1 + κ * wt o e 2 1 2 0)
  obtain ⟨X, w, q⟩ := w
  --> X : Sw 2;  w : Wk 2 κ X ε;  q : (Q2 o) X = (Q2 o) R
  have b : |bs o e (Q2 o R)| ≤ ε * √(kt o e 2 0 1 + kt o e 2 0 1 + κ * wt o e 2 2 0 1) := by
    have b := sec_ip sS w k0 (ten (o 0) (o 1)) (cp o 2 2 0 1 e)
    --> b : |⟪((tens sS) X) ((ten (o 0)) (o 1)), (cp o 2 2 0 1) e⟫| ≤ ε * ‖(ten (o 0)) (o 1)‖ * √(∑ j, kin (sS (Sum.inl j)) ((cp o 2 2 0 1) e) + κ * ‖(cp o 2 2 0 1) e‖ ^ 2)
    rw [oo_norm on two_pos one_lt_two, Fin.sum_univ_two, mul_one, show sS (.inl 1) = 1 from rfl, h.k1] at b
    --> b : … ≤ ε * √(kin (sS (Sum.inl 0)) ((cp o 2 2 0 1) e) + kt o e 2 0 1 + κ * ‖(cp o 2 2 0 1) e‖ ^ 2)
    rw [← q, bs_cp on]; /-> ⊢ |⟪(tS X) ((ten (o 0)) (o 1)), (cp o 2 2 0 1) e⟫| ≤ ε * √(kt o e 2 0 1 + kt o e 2 0 1 + κ * wt o e 2 2 0 1) -/ exact b
  rw [h.k23, h.w23] at b
  --> b : |(bs o e) ((Q2 o) R)| ≤ ε * √(kt o e 2 1 0 + kt o e 2 1 0 + κ * wt o e 2 2 1 0)
  have c : ∀ x y : ℝ, 0 ≤ x → 0 ≤ y → 2 * x + y = En o e κ 4 → 2 * √x + 2 * √y ≤ √6 * √(En o e κ 4) := fun x y a b c => cs_of fun t => by
    --> x y : ℝ;  a : 0 ≤ x;  b : 0 ≤ y;  c : 2 * x + y = En o e κ 4;  t : ℝ
    --> ⊢ 2 * t * (2 * √x + 2 * √y) ≤ t ^ 2 * 6 + En o e κ 4
    linarith [sq_nonneg (t - √x), sq_nonneg (2 * t - √y), Real.sq_sqrt a, Real.sq_sqrt b]
  have := mul_le_mul_of_nonneg_left (c (kt o e 1 2 0 + kt o e 0 2 1 + κ * wt o e 2 1 2 0) (kt o e 2 1 0 + kt o e 2 1 0 + κ * wt o e 2 2 1 0)
    (by unfold kt kin wt; positivity) (by unfold kt kin wt; positivity) (by simp [En, Ks, Ws]; ring)) w.1
  --> this : ε * (2 * √(kt o e 1 2 0 + kt o e 0 2 1 + κ * wt o e 2 1 2 0) + 2 * √(kt o e 2 1 0 + kt o e 2 1 0 + κ * wt o e 2 2 1 0)) ≤ ε * (√6 * √(En o e κ 4))
  rw [abs_le] at a b ⊢; /-> a : -(ε * …) ≤ (U.bo o e 1 0) ((Q2 o) R) ∧ (U.bo o e 1 0) ((Q2 o) R) ≤ ε * √(kt o e 1 2 0 + kt o e 0 2 1 + κ * wt o e 2 1 2 0);  b : -(ε * …) ≤ (bs o e) ((Q2 o) R) ∧ (bs o e) ((Q2 o) R) ≤ ε * √(kt o e 2 1 0 + kt o e 2 1 0 + κ * wt o e 2 2 1 0)  ⊢ -(√6 * ε * √(En o e κ 4)) ≤ … ∧ 2 * (bs o e) ((Q2 o) R) - 2 * (U.bo o e 1 0) ((Q2 o) R) ≤ √6 * ε * √(En o e κ 4) -/ constructor <;> linarith [a.1, a.2, b.1, b.2]
lemma Wq3.le {R} (w : Wq3 o κ R ε) {k} (hk : k < 2) : |b3 o e k (Q3 o R)| ≤ ε * √(En o e κ (2 * k + 5)) := by
  obtain ⟨X, w, q⟩ := w
  --> X : Sw 3;  w : Wa κ X ε;  q : (Q3 o) X = (Q3 o) R
  have : b3 o e k (Q3 o X) = ⟪X, cons s31.fl (o k) (cp o 2 2 2 k e)⟫ := by
    rw [← tens_adj, tens_fl, ← cp_adj]; erw [cp_t31]; rw [Pr_o on hk.le hk, if_pos rfl, B3_eq]; /-> ⊢ (b3 o e k) ((Q3 o) X) = ((B3 e) ((Q3 o) X)) (o k) -/ rfl
  rw [← q, this]
  --> ⊢ |⟪X, ((cons s31.fl) (o k)) ((cp o 2 2 2 k) e)⟫| ≤ ε * √(En o e κ (2 * k + 5))
  refine (w.2 _ (ext_inner_left ℝ fun Y => ?_)).trans (mul_le_mul_of_nonneg_left ((cons_nm s31 _ _ k0).trans (le_of_eq ?_)) w.1)
  --> Y : Sw 3
  --> ⊢ ⟪Y, p01 (((cons s31.fl) (o k)) ((cp o 2 2 2 k) e))⟫ = ⟪Y, -((cons s31.fl) (o k)) ((cp o 2 2 2 k) e)⟫
  · rw [inner_neg_right, ← show ∀ f g, ⟪p01 f, g⟫ = ⟪f, p01 g⟫ from pm_adj _, ← tens_adj, ← tens_adj, tens_fl, tens_fl]
    --> ⊢ ⟪((tens s31) (p01 Y)) (o k), (cp o 2 2 2 k) e⟫ = -⟪((tens s31) Y) (o k), (cp o 2 2 2 k) e⟫
    conv_rhs => rw [h.c01, inner_neg_right, neg_neg, ← q01_adj]
    --> ⊢ ⟪((tens s31) (p01 Y)) (o k), (cp o 2 2 2 k) e⟫ = ⟪q01 (((tens s31) Y) (o k)), (cp o 2 2 2 k) e⟫
    congr 1; change t31 _ _ = q01 (t31 _ _); /-> ⊢ (t31 (p01 Y)) (o k) = q01 ((t31 Y) (o k)) -/ pw4
  --> ⊢ ‖o k‖ * √(∑ j, kin (s31 (Sum.inl j)) ((cp o 2 2 2 k) e) + κ * ‖(cp o 2 2 2 k) e‖ ^ 2) = √(En o e κ (2 * k + 5))
  · rw [on.norm k hk, one_mul, Fin.sum_univ_three, show s31 (.inl 1) = 1 from rfl, show s31 (.inl 2) = 2 from rfl, h.k1, h.k2 (one_pow 2)]; congr 1
    --> ⊢ kin (s31 (Sum.inl 0)) ((cp o 2 2 2 k) e) + kt o e 2 2 k + kt o e k 2 2 + κ * ‖(cp o 2 2 2 k) e‖ ^ 2 = En o e κ (2 * k + 5)
    change kt o e 2 2 k + _ + _ + κ * wt o e 2 2 2 k = _; /-> ⊢ kt o e 2 2 k + kt o e 2 2 k + kt o e k 2 2 + κ * wt o e 2 2 2 k = En o e κ (2 * k + 5) -/ interval_cases k <;> simp [En, Ks, Ws, two_mul]
lemma Wq2.le4 {R A a} (w : Wq2 o κ R ε) (oA : Orth o A) (hA : Wk 0 1 A a) :
    |Bo e A (Q2 o R)| ≤ ε * a * (√2 * √(En o e (2 * κ) 8)) ∧ |Bs e A (Q2 o R)| ≤ ε * a * (√2 * √(En o e (2 * κ) 8)) := by
  obtain ⟨X, w, q⟩ := w
  --> X : Sw 2;  w : Wk 2 κ X ε;  q : (Q2 o) X = (Q2 o) R
  have e2 : √2 * √(En o e (2 * κ) 8) = √(kt o e 2 2 2 + kt o e 2 2 2 + κ * wt o e 2 2 2 2) := by rw [← Real.sqrt_mul zero_le_two]; congr 1; simp [En, Ks, Ws]; /-> ⊢ 2 * (kt o e 2 2 2 + 2 * κ * (wt o e 2 2 2 2 / 4)) = kt o e 2 2 2 + kt o e 2 2 2 + κ * wt o e 2 2 2 2 -/ ring
  have m := fun x => mul_le_mul_of_nonneg_right (mul_le_mul_of_nonneg_left hA.norm w.1) (Real.sqrt_nonneg x)
  --> m : ∀ (x : ℝ), ε * ‖A‖ * √x ≤ ε * a * √x
  have a := (sec_ip sO w k0 A (cp o 2 2 2 2 e)).trans (m _); have b := (sec_ip sS w k0 A (cp o 2 2 2 2 e)).trans (m _)
  --> hA : Wk 0 1 A a✝;  m : ∀ (x : ℝ), ε * ‖A‖ * √x ≤ ε * a✝ * √x
  --> a : |⟪((tens sO) X) A, (cp o 2 2 2 2) e⟫| ≤ ε * a✝ * √(∑ j, kin (sO (Sum.inl j)) ((cp o 2 2 2 2) e) + κ * ‖(cp o 2 2 2 2) e‖ ^ 2)
  --> b : |⟪((tens sS) X) A, (cp o 2 2 2 2) e⟫| ≤ ε * a✝ * √(∑ j, kin (sS (Sum.inl j)) ((cp o 2 2 2 2) e) + κ * ‖(cp o 2 2 2 2) e‖ ^ 2)
  --> ⊢ |((Bo e) A) ((Q2 o) R)| ≤ ε * a✝ * (√2 * √(En o e (2 * κ) 8)) ∧ |((Bs e) A) ((Q2 o) R)| ≤ ε * a✝ * (√2 * √(En o e (2 * κ) 8))
  rw [Fin.sum_univ_two, ← cp_adj] at a b
  --> a : |⟪(cp o 2 2 2 2) (((tens sO) X) A), e⟫| ≤ ε * a✝ * √(kin (sO (Sum.inl 0)) ((cp o 2 2 2 2) e) + kin (sO (Sum.inl 1)) ((cp o 2 2 2 2) e) + κ * ‖(cp o 2 2 2 2) e‖ ^ 2)
  --> b : |⟪(cp o 2 2 2 2) (((tens sS) X) A), e⟫| ≤ ε * a✝ * √(kin (sS (Sum.inl 0)) ((cp o 2 2 2 2) e) + kin (sS (Sum.inl 1)) ((cp o 2 2 2 2) e) + κ * ‖(cp o 2 2 2 2) e‖ ^ 2)
  rw [← tO, cp_tO, show sO (.inl 1) = 2 from rfl, h.k2 (one_pow 2)] at a; rw [← tS, cp_tS, show sS (.inl 1) = 1 from rfl, h.k1] at b
  --> a : |⟪(tO ((P2 o 2 2) X)) ((P2 o 2 2) A), e⟫| ≤ ε * a✝ * √(… + kt o e 2 2 2 + κ * ‖(cp o 2 2 2 2) e‖ ^ 2)
  --> b : |⟪(tS ((P2 o 2 2) X)) ((P2 o 2 2) A), e⟫| ≤ ε * a✝ * √(… + kt o e 2 2 2 + κ * ‖(cp o 2 2 2 2) e‖ ^ 2)
  rw [h.Bo_c, h.Bs_c, ← q, ← oA, ← Bo_eq, ← Bs_eq, e2]; /-> ⊢ |⟪(tO ((Q2 o) X)) ((Q2 o) A), e⟫| ≤ ε * a✝ * √(kt o e 2 2 2 + kt o e 2 2 2 + κ * wt o e 2 2 2 2) ∧ |⟪(tS ((Q2 o) X)) ((Q2 o) A), e⟫| ≤ ε * a✝ * √(kt o e 2 2 2 + kt o e 2 2 2 + κ * wt o e 2 2 2 2) -/ exact ⟨a, b⟩
end sect
lemma Wq2.tr {κ R ε} (w : Wq2 o κ R ε) : Wq2 o κ (tr R) ε := by
  obtain ⟨X, w, q⟩ := w; /-> X : Sw 2;  w : Wk 2 κ X ε;  q : (Q2 o) X = (Q2 o) R -/ exact ⟨U.tr X, w.perm _ (.inr rfl), by rw [Q2_tr, Q2_tr, q]⟩
structure Amp (o : ℕ → Sw 1) (G F w : Sw 2) : Prop where
  oG : Orth o G
  oF : Orth o F
  ow : Orth o w
  tG : tr G = G
  tF : tr F = F
lemma Orth.sub {A B} (a : Orth o A) (b : Orth o B) : Orth o (A - B) := by rw [Orth, map_sub, a, b]
lemma Orth.smul {A} (a : Orth o A) (c : ℝ) : Orth o (c • A) := by rw [Orth, map_smul, a]
lemma Amp.sub {G F w G' F' w'} (a : Amp o G F w) (b : Amp o G' F' w') : Amp o (G - G') (F - F') (w - w') :=
  ⟨a.oG.sub b.oG, a.oF.sub b.oF, a.ow.sub b.ow, by rw [map_sub, a.tG, b.tG], by rw [map_sub, a.tF, b.tF]⟩
lemma amp_of (on : ON o 2) (G F w) : Amp o (Q2 o (G + tr G)) (Q2 o (F + tr F)) (Q2 o w) :=
  ⟨orth_Q2 on _, orth_Q2 on _, orth_Q2 on _, by simp [Q2_tr, add_comm], by simp [Q2_tr, add_comm]⟩
lemma X6_le (on : ON o 2) (ev : ∀ x y, V ![x - y] = V ![y - x]) {U G F w ε} (a : Amp o G F w) (h6 : ‖X6 V U G F‖ ≤ ε) {e} (h : Sy 1 e) (κ) :
    |2 * (⟪X6' o V U G F, e⟫ - ⟪q12 (q23 (X6' o V U G F)), e⟫)| ≤ 4 * ε * √(En o e κ 0) := by
  have p : ∀ j : Fin 4, 0 ≠ j → 1 ≠ j → Pr o 2 j 2 (tO G F) = tO G F → Pr o 2 j 2 (X6 V U G F) = X6 V U G F := fun j a b c => by
    --> j : Fin 4;  a : 0 ≠ j;  b : 1 ≠ j;  c : (Pr o 2 j 2) ((tO G) F) = (tO G) F
    --> ⊢ (Pr o 2 j 2) (X6 V U G F) = X6 V U G F
    rw [X6, map_sub, Pr_nat _ (off_mV a b V), Pr_nat _ (off_mAt b U), c]
  have p2 := p 2 (by decide) (by decide) ((Pr_tensl sO 1 2 G F).trans (by rw [a.oG.pr on _ le_rfl]; /-> ⊢ ((tens sO) (if 2 = 2 then G else 0)) F = (tO G) F -/ rfl))
  --> p2 : (Pr o 2 2 2) (X6 V U G F) = X6 V U G F
  have p3 := p 3 (by decide) (by decide) ((Pr_tensr sO 1 2 G F).trans (by rw [a.oF.pr on _ le_rfl]; /-> ⊢ ((tens sO) G) (if 2 = 2 then F else 0) = (tO G) F -/ rfl))
  --> p3 : (Pr o 2 3 2) (X6 V U G F) = X6 V U G F
  have c : ∀ k < 2, ∀ l < 2, tS (ten (o k) (o l)) (cmp G (rg o V k l F)) = cp o k l 2 2 (X6 V U G F) := fun k hk l hl => by
    --> k : ℕ;  hk : k < 2;  l : ℕ;  hl : l < 2
    --> ⊢ (tS ((ten (o k)) (o l))) ((cmp G) (rg o V k l F)) = (cp o k l 2 2) (X6 V U G F)
    have z : con (o k) G = 0 := by
      have := a.oG.pr on 0 hk.le; /-> this : (Pr o 2 0 k) G = if k = 2 then G else 0 -/ rwa [if_neg hk.ne, Pr_lt hk, Rk_0, ← norm_eq_zero, ten_norm, on.norm k hk, one_mul, norm_eq_zero] at this
    simp only [cp, P3, LinearMap.comp_apply, p2, p3]
    --> ⊢ (tS ((ten (o k)) (o l))) ((cmp G) (rg o V k l F)) = (Pr o 2 0 k) ((Pr o 2 1 l) (X6 V U G F))
    rw [Pr_lt hk 0, Rk_0]; erw [← Pr_con (0 : Fin 3)]; rw [Pr_lt hl, Rk_0, Gam_eq ev _ _ _ _ _ z, Gam_tr ev, a.tG]; /-> ⊢ (tS ((ten (o k)) (o l))) ((cmp G) (rg o V k l F)) = (ten (o k)) ((ten (o l)) ((cmp G) (rg o V k l F))) -/ pw4
  have key : ∀ e, |⟪X6' o V U G F, e⟫| ≤ ε * √(wt o e 2 0 2 2 + wt o e 2 1 2 2 + wt o e 0 2 2 2 + wt o e 1 2 2 2 + wt o e 2 2 2 2) := fun e => by
    --> h : Sy 1 e✝
    --> ⊢ |⟪X6' o V U G F, e⟫| ≤ ε * √(wt o e 2 0 2 2 + wt o e 2 1 2 2 + wt o e 0 2 2 2 + wt o e 1 2 2 2 + wt o e 2 2 2 2)
    have s : ∑ b ∈ range 3, ∑ a ∈ range 3, cp o a b 2 2 (X6 V U G F) = X6 V U G F := by simp only [cp, P3, LinearMap.comp_apply, p2, p3, Pr_sum o 2]
    have : ⟪X6' o V U G F, e⟫ = ⟪X6 V U G F, cp o 2 0 2 2 e + cp o 2 1 2 2 e + cp o 0 2 2 2 e + cp o 1 2 2 2 e + cp o 2 2 2 2 e⟫ := by
      have := congrArg (⟪·, e⟫) s
      --> this : ⟪∑ b ∈ range 3, ∑ a ∈ range 3, (cp o a b 2 2) (X6 V U G F), e⟫ = ⟪X6 V U G F, e⟫
      simp (disch := decide) only [X6', sum_range_succ, sum_range_zero, zero_add, c, inner_add_left, inner_sub_left, inner_add_right, cp_adj] at this ⊢; linarith
    rw [this]; refine (abs_real_inner_le_norm _ _).trans (mul_le_mul h6 (Real.le_sqrt_of_sq_le (le_of_eq ?_)) (norm_nonneg _) ((norm_nonneg _).trans h6))
    --> ⊢ ‖(cp o 2 0 2 2) e + (cp o 2 1 2 2) e + (cp o 0 2 2 2) e + (cp o 1 2 2 2) e + (cp o 2 2 2 2) e‖ ^ 2 = … + wt o e 2 2 2 2
    rw [(loc_nsq 1).sum on]; conv_lhs => enter [2, s]; rw [(loc_nsq 0).sum on]
    --> ⊢ ∑ s ∈ range (2 + 1), ∑ s_1 ∈ range (2 + 1), ‖(Pr o 2 0 s_1) ((Pr o 2 1 s) (… + (cp o 2 2 2 2) e))‖ ^ 2 = …
    simp [sum_range_succ, wt, cp, P3, Pr_comm (i := (1 : Fin 4)) (j := 0) (by decide), Pr_Pr on, add_assoc]
  have A := key e; have B := key (q23 (q12 e))
  --> A : |⟪X6' o V U G F, e⟫| ≤ ε * √(wt o e 2 0 2 2 + wt o e 2 1 2 2 + wt o e 0 2 2 2 + wt o e 1 2 2 2 + wt o e 2 2 2 2)
  --> B : |⟪X6' o V U G F, q23 (q12 e)⟫| ≤ ε * √(wt o (q23 (q12 e)) 2 0 2 2 + wt o (q23 (q12 e)) 2 1 2 2 + wt o (q23 (q12 e)) 0 2 2 2 + wt o (q23 (q12 e)) 1 2 2 2 + wt o (q23 (q12 e)) 2 2 2 2)
  have pw : ∀ a b c d, wt o (q23 (q12 e)) a b c d = wt o e a d b c := fun _ _ _ _ => by simp only [wt, cp_q23, cp_q12]; /-> x✝³ x✝² x✝¹ x✝ : ℕ  ⊢ ‖q23 (q12 ((cp o x✝³ x✝ x✝² x✝¹) e))‖ ^ 2 = ‖(cp o x✝³ x✝ x✝² x✝¹) e‖ ^ 2 -/ simp only [q23, q12, pm_norm]
  rw [← q23_adj, ← q12_adj] at B
  --> B : |⟪q12 (q23 (X6' o V U G F)), e⟫| ≤ …
  simp only [pw, h.w01 0 2, h.w01 1 2, h.w23 2 2 0, h.w23 2 2 1, h.wfl (one_pow 2) 2 0, h.wfl (one_pow 2) 2 1] at A B
  --> A : |⟪X6' o V U G F, e⟫| ≤ ε * √(wt o e 2 2 2 0 + wt o e 2 2 2 1 + wt o e 2 2 2 0 + wt o e 2 2 2 1 + wt o e 2 2 2 2)
  --> B : |⟪q12 (q23 (X6' o V U G F)), e⟫| ≤ ε * √(wt o e 2 2 2 0 + wt o e 2 2 2 1 + wt o e 2 2 2 0 + wt o e 2 2 2 1 + wt o e 2 2 2 2)
  rw [show En o e κ 0 = wt o e 2 2 2 0 + wt o e 2 2 2 1 + wt o e 2 2 2 0 + wt o e 2 2 2 1 + wt o e 2 2 2 2 by simp [En, Ws]; /-> ⊢ 2 * wt o e 2 2 2 0 + 2 * wt o e 2 2 2 1 + 4 * (wt o e 2 2 2 2 / 4) = … -/ ring]
  --> ⊢ … ≤ 4 * ε * √(wt o e 2 2 2 0 + wt o e 2 2 2 1 + wt o e 2 2 2 0 + wt o e 2 2 2 1 + wt o e 2 2 2 2)
  rw [abs_le] at A B ⊢; constructor <;> linarith [A.1, A.2, B.1, B.2]
lemma X6_norm {η α κ a b c d u s δ} (v : VOk V η α) {U g : Sw 1} {G F G' F' BG BF : Sw 2} (eG : mAt 0 g BG = G') (eF : mAt 0 g BF = F') (hG : Wk 0 1 (G - G') a) (hF : Wk 0 1 (F - F') b)
    (nG : nm 1 κ G' ≤ c) (nF : nm 1 κ F ≤ d) (k1 : 1 ≤ κ) (hU : Sup U u)
    (h : Sc ⟪con (den BG) (mulS (kg V g g + ten g ((-1 : ℝ) • mAt 0 g U)) (kg V g g + ten g ((-1 : ℝ) • mAt 0 g U))), den BF⟫ s δ) : ‖X6 V U G F‖ ≤ √(s + δ) + (√α + u) * (a * d + b * c) := by
  have u0 := (abs_nonneg _).trans (hU 0)
  --> u0 : 0 ≤ u
  have a0 := v.pos'
  --> a0 : 0 < α
  have t : ∀ (A B A' B' : Sw 2) {a d} (i j : Fin 4), i ≠ j → mV 0 1 V = mV i j V → ‖tO A B‖ = ‖A'‖ * ‖B'‖ → kin i (tO A B) = ‖A'‖ ^ 2 * kin 0 B' → Wk 0 1 A' a → nm 1 κ B' ≤ d →
      ‖X6 V U A B‖ ≤ (√α + u) * (a * d) := fun A B A' B' a d i j ne e n k w l => by
    --> hG : Wk 0 1 (G - G') a✝;  nF : nm 1 κ F ≤ d✝;  A B A' B' : Sw 2;  i j : Fin 4;  ne : i ≠ j
    --> e : (mV 0 1) V = (mV i j) V;  n : ‖(tO A) B‖ = ‖A'‖ * ‖B'‖
    --> k : kin i ((tO A) B) = ‖A'‖ ^ 2 * kin 0 B';  w : Wk 0 1 A' a;  l : nm 1 κ B' ≤ d
    --> ⊢ ‖X6 V U A B‖ ≤ (√α + u) * (a * d)
    have s := nm_sq 1 (zero_le_one.trans k1) B'; rw [en_one] at s; have z := nm_nn 1 κ B'; have k' := mul_le_mul_of_nonneg_right k1 (sq_nonneg ‖B'‖)
    --> h : Sc ⟪(con (den BG)) ((mulS (kg V g g + (ten g) (-1 • ((mAt 0) g) U))) (kg V g g + (ten g) (-1 • ((mAt 0) g) U))), den BF⟫ s✝ δ
    --> s : nm 1 κ B' ^ 2 = kin 0 B' + κ * ‖B'‖ ^ 2;  z : 0 ≤ nm 1 κ B';  k' : 1 * ‖B'‖ ^ 2 ≤ κ * ‖B'‖ ^ 2
    refine le_trans ?_ (mul_le_mul_of_nonneg_left (mul_le_mul w.norm l z w.1) (by positivity))
    --> ⊢ ‖X6 V U A B‖ ≤ (√α + u) * (‖A'‖ * nm 1 κ B')
    rw [add_mul]; refine (norm_sub_le _ _).trans (add_le_add (le_of_sq_le_sq ?_ (by positivity)) ((mAt_norm _ _ _ hU).trans ?_))
    --> ⊢ ‖((mV 0 1) V) ((tO A) B)‖ ^ 2 ≤ (√α * (‖A'‖ * nm 1 κ B')) ^ 2
    · rw [e]; refine (v.nrm ne _).trans ?_
      --> ⊢ α * (kin i ((tO A) B) + 1 / 1000 * ‖(tO A) B‖ ^ 2) ≤ (√α * (‖A'‖ * nm 1 κ B')) ^ 2
      rw [mul_pow √α, Real.sq_sqrt a0.le, k, n, mul_pow, mul_pow, s, mul_left_comm (1 / 1000), ← mul_add]; gcongr; /-> ⊢ 1 / 1000 ≤ κ -/ linarith
    --> ⊢ u * ‖(tO A) B‖ ≤ u * (‖A'‖ * nm 1 κ B')
    · rw [n]; gcongr; /-> ⊢ ‖B'‖ ≤ nm 1 κ B' -/ exact le_of_sq_le_sq (by linarith [kin_nn 0 B']) z
  have m : ‖X6 V U G' F'‖ ≤ √(s + δ) := Real.le_sqrt_of_sq_le <| le_trans (le_of_eq <| by
    --> ⊢ ‖X6 V U G' F'‖ ^ 2 = ⟪(con (den BG)) ((mulS (kg V g g + (ten g) (-1 • ((mAt 0) g) U))) (kg V g g + (ten g) (-1 • ((mAt 0) g) U))), den BF⟫
    rw [con_adj]; refine (hi_nsq sS.fl _).eq (hi_ip _ _) fun w => ?_
    --> w : Cf 2  ⊢ ‖(slc sS.fl w) (X6 V U G' F')‖ ^ 2 = … w * ((ten (den BG)) (den BF)) w
    rw [eta2 w]; generalize w 0 = x; generalize w 1 = y
    --> x y : Space
    --> ⊢ ‖(slc sS.fl ![x, y]) (X6 V U G' F')‖ ^ 2 = … ![x, y] * ((ten (den BG)) (den BF)) ![x, y]
    have : slc sS.fl ![x, y] (X6 V U G' F') = ((V ![x - y] - U ![y]) * g ![x] * g ![y]) • ten (col x (tr BG)) (col y (tr BF)) := ex2 fun s t => by
      --> h : Sc ⟪(con (den BG)) ((mulS (kg V g g + (ten g) (-1 • ((mAt 0) g) U))) (kg V g g + (ten g) (-1 • ((mAt 0) g) U))), den BF⟫ s✝ δ
      --> s t : Space
      --> ⊢ ((slc sS.fl ![x, y]) (X6 V U G' F')) ![s, t] = (((V ![x - y] - U ![y]) * g ![x] * g ![y]) • (ten ((col x) (tr BG))) ((col y) (tr BF))) ![s, t]
      rw [slc_ap, ap4]; change X6 V U G' F' ![x, y, s, t] = _; simp [X6, ← eG, ← eF]; /-> ⊢ V ![x - y] * (g ![x] * BG ![x, s] * (g ![y] * BF ![y, t])) - U ![y] * (g ![x] * BG ![x, s] * (g ![y] * BF ![y, t])) = (V ![x - y] - U ![y]) * g ![x] * g ![y] * (BG ![x, s] * BF ![y, t]) -/ ring
    rw [this, norm_smul, mul_pow, Real.norm_eq_abs, sq_abs]; simp [ten_norm, den_ap, kg]; ring) h.le
  rw [show X6 V U G F = X6 V U G' F' + (X6 V U (G - G') F + X6 V U G' (F - F')) by simp [X6]; abel, mul_add]
  --> ⊢ ‖X6 V U G' F' + (X6 V U (G - G') F + X6 V U G' (F - F'))‖ ≤ √(s + δ) + ((√α + u) * (a * d) + (√α + u) * (b * c))
  exact norm_add_le_of_le m (norm_add_le_of_le (t _ _ _ _ 1 0 (by decide) (v.symm _ _) (tens_norm _ _ _) (tens_kinr sO _ _ 0) hG nF)
    (t _ _ _ _ 0 1 (by decide) rfl ((tens_norm _ _ _).trans (mul_comm _ _)) ((tens_kinl sO _ _ 0).trans (mul_comm _ _)) hF nG))
lemma sc_con {p q p' q' : Sw 1} {D : Sw 2} {a b c d e s δ} (hp : Wk 0 1 (p - p') a) (hq : Wk 0 1 (q - q') b) (h1 : Wk 0 1 (con p' D) c) (h2 : Wk 0 1 (con q' (tr D)) d) (h3 : Wk 0 1 D e)
    (h : Sc ⟪con p' D, q'⟫ s δ) : Sc ⟪con p D, q⟫ s (δ + (b * (c + a * e) + a * d)) := by
  have : ⟪con p D, q⟫ = ⟪con p' D, q'⟫ + (⟪q - q', con p' D + con (p - p') D⟫ + ⟪p - p', con q' (tr D)⟫) := by
    rw [← ten_adj q', ← tr_adj, tr_ten, ten_adj, real_inner_comm q, real_inner_comm q' (con p' D)]; /-> ⊢ ⟪q, (con p) D⟫ = ⟪q', (con p') D⟫ + (⟪q - q', (con p') D + (con (p - p')) D⟫ + ⟪q', (con (p - p')) D⟫) -/ simp [inner_sub_left, inner_sub_right]
  rw [Sc, this, add_sub_right_comm]
  --> ⊢ |⟪(con p') D, q'⟫ - s + (⟪q - q', (con p') D + (con (p - p')) D⟫ + ⟪p - p', (con q') (tr D)⟫)| ≤ δ + (b * (c + a * e) + a * d)
  exact (abs_add_le _ _).trans (add_le_add h ((abs_add_le _ _).trans (add_le_add ((hq.abs _).trans (mul_le_mul_of_nonneg_left (h1.add (h3.con0 hp)).le hq.1))
    ((hp.abs _).trans (mul_le_mul_of_nonneg_left h2.le hp.1)))))

/-! Antisymmetrised functions with a reference part, doubles and quadruples. -/
def As : Sw 4 →ₗ[ℝ] Sw 4 := (1 / 2 : ℝ) • ((LinearMap.id + fl) ∘ₗ (LinearMap.id - q01) ∘ₗ (LinearMap.id - q23))
lemma As_eq (X) : As X = (1 / 2 : ℝ) • (X - q23 X - q01 (X - q23 X) + fl (X - q23 X - q01 (X - q23 X))) := rfl
lemma sy_As (X) : Sy 1 (As X) := by rw [As_eq]; /-> ⊢ Sy 1 ((1 / 2) • (X - q23 X - q01 (X - q23 X) + fl (X - q23 X - q01 (X - q23 X)))) -/ constructor <;> pw4
lemma Sy.As {e} (h : Sy 1 e) (X) : ⟪As X, e⟫ = 4 * ⟪X, e⟫ := by
  simp only [As_eq, real_inner_smul_left, inner_add_left, inner_sub_left, h.ia, h.ib, h.ic]; /-> ⊢ 1 / 2 * (⟪X, e⟫ - -⟪X, e⟫ - -(⟪X, e⟫ - -⟪X, e⟫) + (⟪X, e⟫ - -⟪X, e⟫ - -(⟪X, e⟫ - -⟪X, e⟫))) = 4 * ⟪X, e⟫ -/ ring
lemma Sy.sub {σ e f} (h : Sy σ e) (k : Sy σ f) : Sy σ (e - f) := by constructor <;> simp only [map_sub, h.a, h.b, h.c, k.a, k.b, k.c] <;> module
lemma Sy.add {σ e f} (h : Sy σ e) (k : Sy σ f) : Sy σ (e + f) := by constructor <;> simp only [map_add, h.a, h.b, h.c, k.a, k.b, k.c] <;> module
lemma Sy.smul {σ e} (h : Sy σ e) (c : ℝ) : Sy σ (c • e) := by constructor <;> simp only [map_smul, h.a, h.b, h.c] <;> module
lemma As_nm {κ} (k0 : 0 ≤ κ) (X) : nm 4 κ (As X) ≤ 4 * nm 4 κ X := by
  have p : ∀ σ (X : Sw 4), nm 4 κ (pm σ X) = nm 4 κ X := fun σ X => by rw [nm, en_pm σ (.inr rfl), nm]
  have a := nm_sub 4 k0 X (q23 X); have b := nm_sub 4 k0 (X - q23 X) (q01 (X - q23 X)); have c := nm_add 4 k0 (X - q23 X - q01 (X - q23 X)) (fl (X - q23 X - q01 (X - q23 X)))
  --> a : nm 4 κ (X - q23 X) ≤ nm 4 κ X + nm 4 κ (q23 X)
  --> b : nm 4 κ (X - q23 X - q01 (X - q23 X)) ≤ nm 4 κ (X - q23 X) + nm 4 κ (q01 (X - q23 X))
  --> c : nm 4 κ (X - q23 X - q01 (X - q23 X) + fl (X - q23 X - q01 (X - q23 X))) ≤ nm 4 κ (X - q23 X - q01 (X - q23 X)) + nm 4 κ (fl (X - q23 X - q01 (X - q23 X)))
  rw [show nm 4 κ (q23 _) = _ from p _ _] at a; rw [show nm 4 κ (q01 _) = _ from p _ _] at b; rw [show nm 4 κ (fl _) = _ from p _ _] at c
  --> a : nm 4 κ (X - q23 X) ≤ nm 4 κ X + nm 4 κ X
  --> b : nm 4 κ (X - q23 X - q01 (X - q23 X)) ≤ nm 4 κ (X - q23 X) + nm 4 κ (X - q23 X)
  --> c : … ≤ … + nm 4 κ (X - q23 X - q01 (X - q23 X))
  rw [As_eq, nm_smul, abs_of_pos (by norm_num)]; /-> ⊢ 1 / 2 * nm 4 κ (X - q23 X - q01 (X - q23 X) + fl (X - q23 X - q01 (X - q23 X))) ≤ 4 * nm 4 κ X -/ linarith
def Pure (o : ℕ → Sw 1) (Z : Sw 4) : Prop := ∀ a b c d, a ≤ 2 → b ≤ 2 → c ≤ 2 → d ≤ 2 → cp o a b c d Z = if a = 2 ∧ b = 2 ∧ c = 2 ∧ d = 2 then Z else 0
lemma Pure.sub {Y Z} (h : Pure o Y) (k : Pure o Z) : Pure o (Y - Z) := fun a b c d p q r s => by rw [map_sub, h a b c d p q r s, k a b c d p q r s]; /-> ⊢ ((if a = 2 ∧ b = 2 ∧ c = 2 ∧ d = 2 then Y else 0) - if a = 2 ∧ b = 2 ∧ c = 2 ∧ d = 2 then Z else 0) = if a = 2 ∧ b = 2 ∧ c = 2 ∧ d = 2 then Y - Z else 0 -/ split_ifs <;> simp
lemma pure_tO (on : ON o 2) {G F} (a : Orth o G) (b : Orth o F) : Pure o (tO G F) := fun _ _ _ _ p q r s => by
  --> ⊢ (cp o x✝³ x✝² x✝¹ x✝) ((tO G) F) = if x✝³ = 2 ∧ x✝² = 2 ∧ x✝¹ = 2 ∧ x✝ = 2 then (tO G) F else 0
  rw [cp_tO, a.p2 on p r, b.p2 on q s]; /-> ⊢ (tO (if x✝³ = 2 ∧ x✝¹ = 2 then G else 0)) (if x✝² = 2 ∧ x✝ = 2 then F else 0) = … -/ split_ifs <;> first | omega | simp
lemma b0_eq (e) : b0 o e = ⟪tS (ten (o 0) (o 1)) (ten (o 0) (o 1)), e⟫ := (Bs_eq _ _ _).symm
structure Form (o : ℕ → Sw 1) (y : Sw 4) (c : ℝ) (G F w : Sw 2) (Z : Sw 4) : Prop where
  sy : Sy 1 y
  am : Amp o G F w
  c0 : b0 o y = c
  c1 : ∀ k < 2, cp o 2 k 1 0 y = 0 ∧ cp o 2 2 2 k y = 0 ∧ cp o 2 k 2 2 y = 0
  cG : cp o 2 1 2 1 y = tO G (ten (o 1) (o 1))
  cF : cp o 2 0 2 0 y = tO F (ten (o 0) (o 0))
  cO : cp o 2 1 2 0 y = -tO w (ten (o 1) (o 0))
  cS : cp o 2 2 0 1 y = tS (w - tr w) (ten (o 0) (o 1))
  cZ : cp o 2 2 2 2 y = As Z
lemma form_As (on : ON o 2) {G F w Z} (a : Amp o G F w) (z : Pure o Z) (c) : Form o (As (Pm o c G F w + Z)) c G F w Z := by
  have k : ∀ a b c d X, cp o a b c d (As X) = (1 / 2 : ℝ) • (cp o a b c d X - q23 (cp o a b d c X) - q01 (cp o b a c d X - q23 (cp o b a d c X)) +
      fl (cp o c d a b X - q23 (cp o c d b a X) - q01 (cp o d c a b X - q23 (cp o d c b a X)))) := fun _ _ _ _ _ => by simp only [As_eq, map_smul, map_add, map_sub, cp_q01, cp_q23, cp_fl]
  have k0 : b0 o (As (Pm o c G F w + Z)) = ⟪tS (ten (o 0) (o 1)) (ten (o 0) (o 1)), cp o 0 1 0 1 (As (Pm o c G F w + Z))⟫ := by rw [← cp_adj, cp_tS, b0_eq]; /-> ⊢ ⟪…, As (Pm o c G F w + Z)⟫ = ⟪(tS ((P2 o 0 1) ((ten (o 0)) (o 1)))) ((P2 o 0 1) ((ten (o 0)) (o 1))), As (Pm o c G F w + Z)⟫ -/ simp [P2_oo on]
  have sF : ∀ x y, F ![x, y] = F ![y, x] := fun x y => by rw [← tr_ap, a.tF]
  have sG : ∀ x y, G ![x, y] = G ![y, x] := fun x y => by rw [← tr_ap, a.tG]
  have z' : ∀ a b c d, a ≤ 2 → b ≤ 2 → c ≤ 2 → d ≤ 2 → cp o a b c d Z = if a = 2 ∧ b = 2 ∧ c = 2 ∧ d = 2 then Z else 0 := z
  have k1 : cp o 0 1 0 1 (As (Pm o c G F w + Z)) = c • tS (ten (o 0) (o 1)) (ten (o 0) (o 1)) := by
    rw [k]; simp [Pm, cp_tO, cp_tS, P2_oo on, a.oG.p2 on, a.oF.p2 on, a.ow.p2 on, z']; /-> ⊢ 2⁻¹ • c • (tO ((ten (o 0)) (o 0))) ((ten (o 1)) (o 1)) + 2⁻¹ • c • fl ((tO ((ten (o 0)) (o 0))) ((ten (o 1)) (o 1))) = … -/ pw4
  refine ⟨sy_As _, a, by rw [k0, k1, real_inner_smul_right, ← nsq, tS, tens_norm, oo_norm on two_pos one_lt_two]; ring, fun j hj => ?_, ?_, ?_, ?_, ?_, ?_⟩
  --> j : ℕ;  hj : j < 2
  --> ⊢ (cp o 2 j 1 0) (As (Pm o c G F w + Z)) = 0 ∧ (cp o 2 2 2 j) (As (Pm o c G F w + Z)) = 0 ∧ (cp o 2 j 2 2) (As (Pm o c G F w + Z)) = 0
  · simp only [k]; interval_cases j <;> simp [Pm, cp_tO, cp_tS, P2_oo on, a.oG.p2 on, a.oF.p2 on, a.ow.p2 on, z']
  --> ⊢ (cp o 2 1 2 1) (As (Pm o c G F w + Z)) = (tO G) ((ten (o 1)) (o 1))
  all_goals rw [k]; simp [Pm, cp_tO, cp_tS, P2_oo on, a.oG.p2 on, a.oF.p2 on, a.ow.p2 on, z', As_eq] <;> exact ex4 fun x _ z _ => by simp [sF z x, sG z x] <;> ring
lemma ip_tO (A B G F) : ⟪tO A B, tO G F⟫ = ⟪A, G⟫ * ⟪B, F⟫ := tens_ip _ _ _ _ _
lemma ip_tS (A B G F) : ⟪tS A B, tS G F⟫ = ⟪A, G⟫ * ⟪B, F⟫ := tens_ip _ _ _ _ _
lemma ip_ring (A B G F) : ⟪tS A B, tO G F⟫ = ⟪A, cmp G (cmp B (tr F))⟫ := by
  rw [tS, ← tens_fl, tens_adj]; congr 1; refine ex2 fun x y => ?_
  --> x y : Space  ⊢ (((cons sS.fl) B) ((tO G) F)) ![x, y] = ((cmp G) ((cmp B) (tr F))) ![x, y]
  have : slc sS.fl ![x, y] (tO G F) = tr (ten (col y (tr F)) (col x (tr G))) := ex2 fun s t => by rw [slc_ap, ap4]; change tO G F ![x, y, s, t] = _; /-> s t : Space  ⊢ ((tO G) F) ![x, y, s, t] = (tr ((ten ((col y) (tr F))) ((col x) (tr G)))) ![s, t] -/ simp
  rw [cons_ap, this, ← tr_adj, ← con_adj]; /-> ⊢ ⟪(con ((col y) (tr F))) (tr B), (col x) (tr G)⟫ = ((cmp G) ((cmp B) (tr F))) ![x, y] -/ simp [ip1, con_ap, cmp_ap, mul_comm]
lemma cmp_adj (A B C) : ⟪cmp A B, C⟫ = ⟪B, cmp (tr A) C⟫ := (hi_col _ _).eq (hi_col _ _) fun z => by
  --> ⊢ ⟪(col z) ((cmp A) B), (col z) C⟫ = ⟪(col z) B, (col z) ((cmp (tr A)) C)⟫
  have : ∀ A B, col z (cmp A B) = con (col z B) (tr A) := fun A B => ex1 fun x => by simp [cmp_ap, con_ap, mul_comm]
  rw [this, this, tr_tr, con_adj, tr_adj, tr_ten, ← con_adj, real_inner_comm]
lemma As_ip {G F} (tG : tr G = G) (tF : tr F = F) (A B) :
    ⟪tO A B, As (tO G F)⟫ = ⟪A, G⟫ * ⟪B, F⟫ + ⟪A, F⟫ * ⟪B, G⟫ - ⟪A, cmp G (cmp (tr B) F)⟫ - ⟪A, cmp F (cmp (tr B) G)⟫ ∧
    ⟪tS A B, As (tO G F)⟫ = ⟪A - tr A, cmp G (cmp B F) + cmp F (cmp B G)⟫ := by
  have sF : ∀ x y, F ![x, y] = F ![y, x] := fun x y => by rw [← tr_ap, tF]
  have sG : ∀ x y, G ![x, y] = G ![y, x] := fun x y => by rw [← tr_ap, tG]
  have : As (tO G F) = tO G F + tO F G - q01 (tO G F + tO F G) := ex4 fun x y z w => by
    --> x y z w : Space
    --> ⊢ (As ((tO G) F)) ![x, y, z, w] = ((tO G) F + (tO F) G - q01 ((tO G) F + (tO F) G)) ![x, y, z, w]
    simp [As_eq, sF z x, sF z y, sF w x, sF w y, sG z x, sG z y, sG w x, sG w y]; /-> ⊢ 2⁻¹ * (G ![x, z] * F ![y, w] - G ![x, w] * F ![y, z] - (G ![y, z] * F ![x, w] - G ![y, w] * F ![x, z])) + 2⁻¹ * (G ![x, z] * F ![y, w] - G ![y, z] * F ![x, w] - (G ![x, w] * F ![y, z] - G ![y, w] * F ![x, z])) = G ![x, z] * F ![y, w] + F ![x, z] * G ![y, w] - (G ![y, z] * F ![x, w] + F ![y, z] * G ![x, w]) -/ ring
  have r : ∀ G F, tr G = G → ⟪tO A B, q01 (tO G F)⟫ = ⟪A, cmp F (cmp (tr B) G)⟫ := fun G F t => by
    --> tG : tr G✝ = G✝;  tF : tr F✝ = F✝;  sF : ∀ (x y : Space), F✝ ![x, y] = F✝ ![y, x]
    --> sG : ∀ (x y : Space), G✝ ![x, y] = G✝ ![y, x]
    --> this : As ((tO G✝) F✝) = (tO G✝) F✝ + (tO F✝) G✝ - q01 ((tO G✝) F✝ + (tO F✝) G✝);  t : tr G = G
    --> ⊢ ⟪(tO A) B, q01 ((tO G) F)⟫ = ⟪A, (cmp F) ((cmp (tr B)) G)⟫
    have := ip_ring A (tr B) F (tr G); rw [tr_tr] at this
    --> this : ⟪(tS A) (tr B), (tO F) (tr G)⟫ = ⟪A, (cmp F) ((cmp (tr B)) G)⟫
    rw [← this, show tO A B = q12 (q23 (tS A (tr B))) by pw4, q12_adj, q23_adj]; congr 1; /-> ⊢ q23 (q12 (q01 ((tO G) F))) = (tO F) (tr G) -/ pw4
  rw [this]; constructor
  --> ⊢ ⟪(tO A) B, (tO G) F + (tO F) G - q01 ((tO G) F + (tO F) G)⟫ = …
  · simp only [map_add, inner_add_right, inner_sub_right, ip_tO, r _ _ tG, r _ _ tF]; /-> ⊢ ⟪A, G⟫ * ⟪B, F⟫ + ⟪A, F⟫ * ⟪B, G⟫ - (⟪A, (cmp F) ((cmp (tr B)) G)⟫ + ⟪A, (cmp G) ((cmp (tr B)) F)⟫) = … -/ ring
  --> ⊢ ⟪(tS A) B, (tO G) F + (tO F) G - q01 ((tO G) F + (tO F) G)⟫ = …
  · rw [inner_sub_right, ← q01_adj, show q01 (tS A B) = tS (tr A) B by pw4]; simp only [inner_add_right, inner_sub_left, ip_ring, tG, tF]; /-> ⊢ ⟪A, (cmp G) ((cmp B) F)⟫ + ⟪A, (cmp F) ((cmp B) G)⟫ - (⟪tr A, (cmp G) ((cmp B) F)⟫ + ⟪tr A, (cmp F) ((cmp B) G)⟫) = ⟪A, (cmp G) ((cmp B) F)⟫ - ⟪tr A, (cmp G) ((cmp B) F)⟫ + (⟪A, (cmp F) ((cmp B) G)⟫ - ⟪tr A, (cmp F) ((cmp B) G)⟫) -/ ring
lemma As_norm {G F} (tG : tr G = G) (tF : tr F = F) : ‖As (tO G F)‖ ^ 2 = 4 * (‖G‖ ^ 2 * ‖F‖ ^ 2 + ⟪G, F⟫ ^ 2 - 2 * ‖cmp G F‖ ^ 2) := by
  have a : ⟪G, cmp F (cmp F G)⟫ = ‖cmp G F‖ ^ 2 := by rw [← tr_norm (cmp G F), tr_cmp, tG, tF, nsq, cmp_adj, tF]
  have b : ⟪G, cmp G (cmp F F)⟫ = ⟪G, cmp F (cmp F G)⟫ := by
    have x := ip_ring G F G F; have y := ip_ring G F F G; rw [tF] at x; rw [tG] at y
    --> x : ⟪(tS G) F, (tO G) F⟫ = ⟪G, (cmp G) ((cmp F) F)⟫
    --> y : ⟪(tS G) F, (tO F) G⟫ = ⟪G, (cmp F) ((cmp F) G)⟫
    rw [← x, ← y, show tO G F = q01 (q23 (tO F G)) by pw4, ← q01_adj, ← q23_adj, show q23 (q01 (tS G F)) = tS (tr G) (tr F) by pw4, tG, tF]
  rw [nsq, (sy_As _).As, (As_ip tG tF _ _).1, tF, b, a, nsq G, nsq F, real_inner_comm G F]; /-> ⊢ 4 * (⟪G, G⟫ * ⟪F, F⟫ + ⟪G, F⟫ * ⟪G, F⟫ - ‖(cmp G) F‖ ^ 2 - ‖(cmp G) F‖ ^ 2) = 4 * (⟪G, G⟫ * ⟪F, F⟫ + ⟪G, F⟫ ^ 2 - 2 * ‖(cmp G) F‖ ^ 2) -/ ring
def Gw (o : ℕ → Sw 1) (V : Sw 1) (G F : Sw 2) : Sw 2 := cmp G (rg o V 0 1 F) + cmp F (rg o V 0 1 G) - ss o V 0 1 F • G - ss o V 0 1 G • F
lemma quadK {G F} (tG : tr G = G) (tF : tr F = F) (w) :
    2 * (⟪tS w (KV o V 0 1), As (tO G F)⟫ - ⟪tO w (tr (KV o V 0 1)), As (tO G F)⟫) = ⟪Gw o V G F, (4 : ℝ) • w - (2 : ℝ) • tr w⟫ := by
  have a : ∀ u, cmp (KV o V 0 1) u = rg o V 0 1 u := fun u => ex2 fun _ _ => by simp [cmp_ap, rg, ring, KV, mul_assoc]
  have b : ∀ u, ⟪KV o V 0 1, u⟫ = ss o V 0 1 u := fun u => by rw [KV, mV_adj, ten_adj, real_inner_comm]; /-> u : Sw 2  ⊢ ⟪(con (o 0)) (((mV 0 1) V) u), o 1⟫ = ss o V 0 1 u -/ rfl
  rw [(As_ip tG tF _ _).1, (As_ip tG tF _ _).2, real_inner_comm _ (Gw _ _ _ _)]
  --> ⊢ 2 * (⟪w - tr w, (cmp G) ((cmp (KV o V 0 1)) F) + (cmp F) ((cmp (KV o V 0 1)) G)⟫ - (⟪w, G⟫ * ⟪tr (KV o V 0 1), F⟫ + ⟪w, F⟫ * ⟪tr (KV o V 0 1), G⟫ - ⟪w, (cmp G) ((cmp (tr (tr (KV o V 0 1)))) F)⟫ - ⟪w, (cmp F) ((cmp (tr (tr (KV o V 0 1)))) G)⟫)) = ⟪4 • w - 2 • tr w, Gw o V G F⟫
  simp only [Gw, tr_tr, a, inner_add_right, inner_sub_right, inner_sub_left, real_inner_smul_left, real_inner_smul_right, tr_adj _ G, tr_adj _ F, tG, tF, b]; ring
namespace Form
variable (on : ON o 2) {y Z : Sw 4} {c : ℝ} {G F w : Sw 2} (f : Form o y c G F w Z)
include on f
lemma db (A B C) : Db o y (Q2 o A) (Q2 o B) (Q2 o C) = ⟪A, G⟫ + ⟪B, F⟫ + ⟪C, (4 : ℝ) • w - (2 : ℝ) • tr w⟫ := by
  simp (disch := decide) only [Db, bo_cp on, bs_cp on, f.cG, f.cF, f.cO, f.cS, inner_neg_right, ip_tO, ip_tS, ← nsq, oo_norm on, inner_sub_right, real_inner_smul_right]; /-> ⊢ ⟪A, G⟫ * 1 ^ 2 + ⟪B, F⟫ * 1 ^ 2 - 2 * -(⟪C, w⟫ * 1 ^ 2) + 2 * ((⟪C, w⟫ - ⟪C, tr w⟫) * 1 ^ 2) = ⟪A, G⟫ + ⟪B, F⟫ + (4 * ⟪C, w⟫ - 2 * ⟪C, tr w⟫) -/ ring
lemma odd {s} (h : s % 2 = 1 ∧ s < 8) : Ks o y s = 0 ∧ Ws o y s = 0 := by
  obtain rfl | rfl | rfl | rfl : s = 1 ∨ s = 3 ∨ s = 5 ∨ s = 7 := by omega
  --> ⊢ Ks o y 1 = 0 ∧ Ws o y 1 = 0
  all_goals simp [Ks, Ws, kt, wt, f.c1 0 two_pos, f.c1 1 one_lt_two, kin]
lemma wts : Ws o y 2 = ⟪F, F⟫ ∧ Ws o y 6 = ⟪G, G⟫ ∧ Ws o y 4 = ⟪w, (4 : ℝ) • w - (2 : ℝ) • tr w⟫ ∧ Ws o y 8 = ‖As Z‖ ^ 2 / 4 := by
  simp only [Ws, f.sy.w23 2 2 1 0]
  --> ⊢ wt o y 2 0 2 0 = ⟪F, F⟫ ∧ wt o y 2 1 2 1 = ⟪G, G⟫ ∧ 2 * wt o y 2 1 2 0 + wt o y 2 2 0 1 = ⟪w, 4 • w - 2 • tr w⟫ ∧ wt o y 2 2 2 2 / 4 = ‖As Z‖ ^ 2 / 4
  simp (disch := decide) only [wt, f.cG, f.cF, f.cO, f.cS, f.cZ, norm_neg, tO, tS, tens_norm, oo_norm on, mul_one, ← nsq, true_and, and_true, norm_sub_sq_real, tr_norm, inner_sub_right, real_inner_smul_right]; /-> ⊢ 2 * ‖w‖ ^ 2 + (‖w‖ ^ 2 - 2 * ⟪w, tr w⟫ + ‖w‖ ^ 2) = 4 * ‖w‖ ^ 2 - 2 * ⟪w, tr w⟫ -/ ring
lemma cross {e} (h : Sy 1 e) : Ws o (y + e) 2 = Ws o y 2 + 2 * bo o e 0 0 F + Ws o e 2 ∧ Ws o (y + e) 6 = Ws o y 6 + 2 * bo o e 1 1 G + Ws o e 6 ∧
    Ws o (y + e) 4 = Ws o y 4 + 2 * (2 * bs o e w - 2 * bo o e 1 0 w) + Ws o e 4 ∧ Ws o (y + e) 8 = Ws o y 8 + 2 * ⟪Z, e⟫ + Ws o e 8 := by
  have z : ⟪As Z, cp o 2 2 2 2 e⟫ = 4 * ⟪Z, e⟫ := by
    have cm : ∀ (i j : Fin 4) s t f, j < i → Pr o 2 i s (Pr o 2 j t f) = Pr o 2 j t (Pr o 2 i s f) := fun i j s t f h => Pr_comm h.ne' s t f
    rw [← h.As, ← cp_adj, ← f.cZ]; congr 1
    --> ⊢ (cp o 2 2 2 2) ((cp o 2 2 2 2) y) = (cp o 2 2 2 2) y
    simp only [cp, P3, LinearMap.comp_apply, cm 3 0 _ _ _ (by decide), cm 2 0 _ _ _ (by decide), cm 1 0 _ _ _ (by decide), cm 3 1 _ _ _ (by decide), cm 2 1 _ _ _ (by decide), cm 3 2 _ _ _ (by decide),
      Pr_Pr on _ le_rfl le_rfl, if_true]
  have s : 2 * bs o e w = bs o e (Q2 o (w - tr w)) := by rw [f.am.ow.sub f.am.ow.tr, map_sub, h.bs_tr]; /-> ⊢ 2 * (bs o e) w = (bs o e) w - -(bs o e) w -/ ring
  have a := bo_cp on (e := e) two_pos two_pos F; have b := bo_cp on (e := e) one_lt_two one_lt_two G; have c := bo_cp on (e := e) one_lt_two two_pos w
  --> f : Form o y c✝ G F w Z;  a : (bo o e 0 0) ((Q2 o) F) = ⟪(tO F) ((ten (o 0)) (o 0)), (cp o 2 0 2 0) e⟫
  --> b : (bo o e 1 1) ((Q2 o) G) = ⟪(tO G) ((ten (o 1)) (o 1)), (cp o 2 1 2 1) e⟫
  --> c : (bo o e 1 0) ((Q2 o) w) = ⟪(tO w) ((ten (o 1)) (o 0)), (cp o 2 1 2 0) e⟫
  rw [f.am.oF] at a; rw [f.am.oG] at b; rw [f.am.ow] at c
  --> a : (bo o e 0 0) F = ⟪(tO F) ((ten (o 0)) (o 0)), (cp o 2 0 2 0) e⟫
  --> b : (bo o e 1 1) G = ⟪(tO G) ((ten (o 1)) (o 1)), (cp o 2 1 2 1) e⟫
  --> c : (bo o e 1 0) w = ⟪(tO w) ((ten (o 1)) (o 0)), (cp o 2 1 2 0) e⟫
  rw [s, bs_cp on, a, b, c]
  --> ⊢ Ws o (y + e) 2 = Ws o y 2 + 2 * ⟪(tO F) ((ten (o 0)) (o 0)), (cp o 2 0 2 0) e⟫ + Ws o e 2 ∧ Ws o (y + e) 6 = Ws o y 6 + 2 * ⟪(tO G) ((ten (o 1)) (o 1)), (cp o 2 1 2 1) e⟫ + Ws o e 6 ∧ Ws o (y + e) 4 = Ws o y 4 + 2 * (⟪(tS (w - tr w)) ((ten (o 0)) (o 1)), (cp o 2 2 0 1) e⟫ - 2 * ⟪(tO w) ((ten (o 1)) (o 0)), (cp o 2 1 2 0) e⟫) + Ws o e 4 ∧ …
  simp only [Ws, f.sy.w23 2 2 1 0, h.w23 2 2 1 0, (f.sy.add h).w23 2 2 1 0]
  --> ⊢ wt o (y + e) 2 0 2 0 = wt o y 2 0 2 0 + … + wt o e 2 0 2 0 ∧ wt o (y + e) 2 1 2 1 = wt o y 2 1 2 1 + … + wt o e 2 1 2 1 ∧ 2 * wt o (y + e) 2 1 2 0 + wt o (y + e) 2 2 0 1 = 2 * wt o y 2 1 2 0 + wt o y 2 2 0 1 + … + (2 * wt o e 2 1 2 0 + wt o e 2 2 0 1) ∧ wt o (y + e) 2 2 2 2 / 4 = wt o y 2 2 2 2 / 4 + 2 * ⟪Z, e⟫ + wt o e 2 2 2 2 / 4
  simp only [wt, map_add (cp o _ _ _ _), f.cG, f.cF, f.cO, f.cS, f.cZ, norm_add_sq_real, inner_neg_left, z, true_and]; constructor <;> ring
lemma cross' (e) {s} (h : s % 2 = 1 ∧ s < 8) : Ws o (y + e) s = Ws o e s := by
  obtain rfl | rfl | rfl | rfl : s = 1 ∨ s = 3 ∨ s = 5 ∨ s = 7 := by omega
  --> ⊢ Ws o (y + e) 1 = Ws o e 1
  all_goals simp [Ws, wt, f.c1 0 two_pos, f.c1 1 one_lt_two]
end Form
lemma H4_comm (ev : ∀ x y, V ![x - y] = V ![y - x]) (X) : H4 V (q01 X) = q01 (H4 V X) ∧ H4 V (q12 X) = q12 (H4 V X) ∧ H4 V (q23 X) = q23 (H4 V X) := by
  have : ∀ σ, h1 V 0 (pm σ X) + h1 V 1 (pm σ X) + h1 V 2 (pm σ X) + h1 V 3 (pm σ X) = pm σ (h1 V 0 X + h1 V 1 X + h1 V 2 X + h1 V 3 X) := fun σ => by
    --> σ : Equiv.Perm (Fin 4)
    --> ⊢ (h1 V 0) ((pm σ) X) + (h1 V 1) ((pm σ) X) + (h1 V 2) ((pm σ) X) + (h1 V 3) ((pm σ) X) = (pm σ) ((h1 V 0) X + (h1 V 1) X + (h1 V 2) X + (h1 V 3) X)
    rw [← Fin.sum_univ_four fun j => h1 V j X, ← Fin.sum_univ_four fun j => h1 V j (pm σ X), ← Equiv.sum_comp σ, map_sum]; /-> ⊢ ∑ i, (h1 V (σ i)) ((pm σ) X) = ∑ x, (pm σ) ((h1 V x) X) -/ simp only [h1_pm]
  refine ⟨?_, ?_, ?_⟩ <;> (simp only [H4, LinearMap.add_apply]; rw [map_add]; refine congrArg₂ _ (this _) (ex4 fun x y z w => ?_); simp [ev y x, ev z y, ev w z]; ring)
lemma H4_As (ev : ∀ x y, V ![x - y] = V ![y - x]) (X) : H4 V (As X) = As (H4 V X) := by simp only [As_eq, fl_eq, map_smul, map_add, map_sub, H4_comm ev]
end U
end

noncomputable section
open MeasureTheory Finset
namespace U
variable {n : ℕ} {o : ℕ → Sw 1} {V : Sw 1} {A B : GS} {κ a b : ℝ}

lemma Rep.ten2 {f : Sw 1} {X : Sw 2} (h : Rep A f) (k : Rep B X) : Rep ((A.rel 1 4 4).mul (B.rel 4 1 2)) (ten f X) := rep3.2 fun _ _ _ => by simp [rep1.1 h, rep2.1 k]
lemma Ob.ten2 {f : Sw 1} {X : Sw 2} {c d} (h : Ob 1 κ f A a) (k : Ob 0 1 X B b) (k0 : 0 < κ) (hf : Wk 1 κ f c) (hX : Wk 0 1 X d) :
    Ob 1 κ (ten f X) ((A.rel 1 4 4).mul (B.rel 4 1 2)) (d * a + b * (c + a)) := by
  obtain ⟨f', r, w⟩ := h; obtain ⟨X', s, u⟩ := k
  --> f' : Sw 1;  r : Rep A f';  w : Wk 1 κ (f - f') a;  X' : Sw 2;  s : Rep B X';  u : Wk 0 1 (X - X') b
  exact ⟨_, r.ten2 s, ((w.tenl k0.le hX.norm).add ((hf.sub w).tenl k0.le u.norm)).cg (by simp)⟩
lemma Rep.rew {X Y : Sw n} {N W} {ix : ℕ → ℕ} (h : Rep A X) (k : Rep ⟨N, W, fun i => A.M (ix i)⟩ Y) (l : ∀ k < N, ix k < A.n) :
    Rep ⟨A.n, fun i => A.W i - ∑ k ∈ range N, if ix k = i then W k else 0, A.M⟩ (X - Y) := fun v => by
  --> ⊢ (X - Y) v = { n := A.n, W := fun i => A.W i - ∑ k ∈ range N, if ix k = i then W k else 0, M := A.M }.ev (pad v 0) (pad v 1) (pad v 2)
  rw [sub_ap, h, k]; simp only [GS.ev, sub_mul, sum_sub_distrib, sum_mul]; rw [sum_comm]; congr 1
  --> ⊢ ∑ x ∈ range N, W x * ga (A.M (ix x)) (pad v 0) (pad v 1) (pad v 2) = ∑ y ∈ range N, ∑ x ∈ range A.n, (if ix y = x then W y else 0) * ga (A.M x) (pad v 0) (pad v 1) (pad v 2)
  exact sum_congr rfl fun k hk => by simp [l k (mem_range.1 hk)]
lemma Rep.cols {X Y : Sw n} {N W W' M} (h : Rep ⟨N, W, M⟩ X) (k : Rep ⟨N, W', M⟩ Y) (t : ℝ) : Rep ⟨N, fun i => W i - t * W' i, M⟩ (X - t • Y) := fun v => by
  --> ⊢ (X - t • Y) v = { n := N, W := fun i => W i - t * W' i, M := M }.ev (pad v 0) (pad v 1) (pad v 2)
  rw [sub_ap, smul_ap, h, k]; /-> ⊢ { n := N, W := W, M := M }.ev (pad v 0) (pad v 1) (pad v 2) - t * { n := N, W := W', M := M }.ev (pad v 0) (pad v 1) (pad v 2) = … -/ simp only [GS.ev, sub_mul, sum_sub_distrib, mul_sum, mul_assoc]
lemma Sc.cg {s s' c δ} (h : Sc s c δ) (e : s = s') : Sc s' c δ := e ▸ h
lemma Rep.cg {X Y : Sw n} (h : Rep A X) (e : X = Y) : Rep A Y := e ▸ h
lemma mAt_gf {g f l : Sw 1} (e : mAt 0 g f = l) (u : Sw 2) : mAt 0 g (mAt 0 f u) = mAt 0 l u := by subst e; ext; /-> v✝ : Cf 2  ⊢ (((mAt 0) g) (((mAt 0) f) u)) v✝ = (((mAt 0) (((mAt 0) g) f)) u) v✝ -/ simp [mul_assoc]
def kinQ (o : ℕ → Sw 1) (u : Sw 2) : Sw 2 := TT 0 u + -(ten (TT 0 (o 0)) (con (o 0) u) + ten (TT 0 (o 1)) (con (o 1) u))
lemma kinQ_eq (on : ON o 2) {u t} (e : Q2 o t = u) : Q2 o (kinQ o t) = Q2 o (TT 0 u) := by rw [← e, Q2_TT on, kinQ]; congr 1; /-> ⊢ (TT 0) t + -((ten ((TT 0) (o 0))) ((con (o 0)) t) + (ten ((TT 0) (o 1))) ((con (o 1)) t)) = (TT 0) t - (ten ((TT 0) (o 0))) ((con (o 0)) t) - (ten ((TT 0) (o 1))) ((con (o 1)) t) -/ abel
lemma kinQ_ip (on : ON o 2) {u t} (e : Q2 o t = u) : ⟪TT 0 u, u⟫ = ⟪kinQ o t, u⟫ := (ip_Q2 (kinQ_eq on e) (e ▸ orth_Q2 on t)).symm
lemma chain_ob {V' i i' g J f v0 f1 : Sw 1} {u ut X At : Sw 2} {Y : Sw 3} {η α a1 a2 a3 δ nu nj nf eu ef} (v : VOk V' η α) (k0 : 1 / 1000 ≤ κ) (e : mAt 0 g X = ut)
    (h1 : Wk 1 κ (chV V i u - chV V' i ut) a1) (hd : Wk 0 1 (i - i') δ) (hu : Wk 0 1 ut nu) (hj : Wk 0 1 (mAt 0 J X) nj) (hf : Wk 1 κ f nf) (he : Wk 0 1 (u - ut) eu)
    (h4 : Wk 1 κ (f + (-1 : ℝ) • v0 - f1) ef) (h2 : Wk 1 κ (chn (mV 0 1 V' (ten i' g) + ten i' J + ten v0 g - At) X) a2) (h3 : Wk 1 κ (chn (At + ten f1 g) X - Y) a3) (r : Rep A Y) :
    Ob 1 κ (chV V i u + ten f u + ten i (mAt 0 J X)) A (a1 + √α * (δ * nu) + nj * (1 / √κ * δ) + eu * nf + nu * ef + a2 + a3) := by
  have k : 0 < κ := by linarith
  refine ⟨Y, r, ((((((h1.add (v.wk (X := ten (i - i') ut) k0 (wk0 ?_))).add ((hd.weak0 1 k).tenl k.le hj.norm)).add (hf.tenl k.le he.norm)).add (h4.tenl k.le hu.norm)).add h2).add h3).cg
    (ex3 fun _ _ _ => by simp [← e, chV]; /-> x✝² x✝¹ x✝ : Space  ⊢ (long) -/ ring)⟩
  --> ⊢ ‖(ten (i - i')) ut‖ ≤ δ * nu
  rw [ten_norm]; /-> ⊢ ‖i - i'‖ * ‖ut‖ ≤ δ * nu -/ exact mul_le_mul hd.norm hu.norm (norm_nonneg _) hd.1
lemma wa_ob {κ' d1 d2 d3} {L1 L2 L3 : GS} {X1 X2 X3 Z : Sw 3} (h1 : Ob 1 κ X1 L1 d1) (h2 : Ob 1 κ X2 L2 d2) (h3 : Ob 1 κ X3 L3 d3)
    (r : Rep (((L1.add (L2.rel 1 3 2)).add ((L3.rel 2 1 3).rel 1 3 2)).add ((((L1.add (L2.rel 1 3 2)).add ((L3.rel 2 1 3).rel 1 3 2)).rel 2 1 3).sc (-1))) Z)
    (h : Wk 3 κ' Z a) (k0 : 0 < κ) (k3 : 3 * κ ≤ κ') : Wa κ' (X1 + p12 X2 + p12 (p01 X3)) (a / 2 + √((d1 + d2) ^ 2 / 2 + d3 ^ 2)) := by
  obtain ⟨_, r1, w1⟩ := h1; obtain ⟨_, r2, w2⟩ := h2; obtain ⟨_, r3, w3⟩ := h3
  --> r1 : Rep L1 w✝²;  w1 : Wk 1 κ (X1 - w✝²) d1;  r2 : Rep L2 w✝¹;  w2 : Wk 1 κ (X2 - w✝¹) d2
  --> r3 : Rep L3 w✝;  w3 : Wk 1 κ (X3 - w✝) d3
  have t := (r1.add r2.p12).add r3.p01.p12
  --> t : Rep ((L1.add (GS.rel 1 3 2 L2)).add (GS.rel 1 3 2 (GS.rel 2 1 3 L3))) (w✝² + p12 w✝¹ + p12 (p01 w✝))
  exact wa_of w1 w2 w3 (h.cg (r.eq (t.add (t.p01.sc (-1))))) k0 k3
lemma Sup.sub {f g : Sw 1} (h : Sup f a) (k : Sup g b) : Sup (f - g) (a + b) := fun x => (abs_sub _ _).trans (add_le_add (h x) (k x))
lemma nm42 {w : Sw 2} (k0 : 0 < κ) (h : nm 2 κ w ≤ a) : nm 2 κ ((4 : ℝ) • w - (2 : ℝ) • tr w) ≤ 6 * a := by
  refine (nm_sub 2 k0.le _ _).trans ?_
  --> ⊢ nm 2 κ (4 • w) + nm 2 κ (2 • tr w) ≤ 6 * a
  rw [nm_smul, nm_smul, show nm 2 κ (tr w) = nm 2 κ w by rw [nm, tr, en_pm _ (.inr rfl), nm]]; norm_num; /-> ⊢ 4 * nm 2 κ w + 2 * nm 2 κ w ≤ 6 * a -/ linarith
lemma ip_sym {X R t} (k : Orth o t) (s : tr t = t) (h : Q2 o (sym X) = Q2 o (sym R)) : ⟪X, t⟫ = ⟪R, t⟫ := by
  have := ip_Q2 h k; simp only [sym_eq, inner_add_left, tr_adj, s] at this; /-> this : ⟪X, t⟫ + ⟪X, t⟫ = ⟪R, t⟫ + ⟪R, t⟫ -/ linarith
lemma dspP {c : Prop} {d : Decidable c} {n n' : ℕ} {W W' : ℕ → ℝ} {M M' : ℕ → ℕ → ℕ → ℝ} {L} (h : c) (e : GS.mk n W M = L) :
    GS.mk (if c then n else n') (fun i => if c then W i else W' i) (fun i p q => if c then M i p q else M' i p q) = L := by simpa only [if_pos h] using e
lemma dspN {c : Prop} {d : Decidable c} {n n' : ℕ} {W W' : ℕ → ℝ} {M M' : ℕ → ℕ → ℕ → ℝ} {L} (h : ¬c) (e : GS.mk n' W' M' = L) :
    GS.mk (if c then n else n') (fun i => if c then W i else W' i) (fun i p q => if c then M i p q else M' i p q) = L := by simpa only [if_neg h] using e
lemma flat {P : ℕ → ℕ → Prop} {nb : ℕ → ℕ} {n M c b : ℕ} (h : ∀ k < M * n, nb (k % n) ≤ k / n ∨ P (k % n) (k / n)) (hc : c < n) (hM : nb c ≤ M) (hb : b < nb c) : P c b := by
  have := h (c + b * n) (by nlinarith [Nat.mul_le_mul_right n (show b + 1 ≤ M by omega)])
  --> this : nb ((c + b * n) % n) ≤ (c + b * n) / n ∨ P ((c + b * n) % n) ((c + b * n) / n)
  rw [Nat.add_mul_mod_self_right, Nat.mod_eq_of_lt hc, Nat.add_mul_div_right _ _ (by omega), Nat.div_eq_of_lt hc, Nat.zero_add] at this
  --> this : nb c ≤ b ∨ P c b
  exact this.resolve_left (by omega)
lemma strided {P : ℕ → Prop} {n : ℕ} (h : ∀ k < 1021, ∀ u < n / 1021 + 1, P (u * 1021 + k)) : ∀ k < n, P k := fun k hk => by
  --> ⊢ P k
  have := h (k % 1021) (by omega) (k / 1021) (by omega)
  --> this : P (k / 1021 * 1021 + k % 1021)
  rwa [show k / 1021 * 1021 + k % 1021 = k by omega] at this
lemma ring_err {V i l : Sw 1} {u e : Sw 2} {b c : ℝ} (k : Wk 0 1 (u - e) b) (hK : Wk 0 1 (kg V i l) c) : Wk 0 1 (U.ring V i (mAt 0 l (u - e))) (c * b) :=
  (k.cmp0 hK).cg (ex2 fun _ _ => by simp only [U.ring, cmp_ap]; /-> ⊢ ∫ (y : Space), (kg V i l) ![x✝¹, y] * (u - e) ![y, x✝] = ∫ (y : Space), ((kerV V) i) ![x✝¹, y] * (((mAt 0) l) (u - e)) ![y, x✝] -/ simp [kg, mul_assoc, -map_sub])
lemma ss_KV (o : ℕ → Sw 1) (V : Sw 1) (k l : ℕ) (u : Sw 2) : ⟪KV o V k l, u⟫ = ss o V k l u := by rw [ss, nn, con_adj, KV, mV_adj, real_inner_comm]
def GS.flip (A : GS) (f : ℕ → ℕ) : GS := ⟨A.n, A.W, fun i p q => if f i = 0 then A.M i p q else relM 2 1 4 (A.M i) p q⟩
lemma Ob.flip {m κ A a} {X Y Z : Sw 2} (f : ℕ → ℕ) (h : Ob m κ X A a) (r : Rep A Y) (s : Rep (A.flip f) Z) :
    Ob m κ (X + (1 / 2 : ℝ) • (Z - Y - tr (Z - Y))) (A.flip f) a := by
  have g : ∀ M x y, ga (relM 2 1 4 M) x y 0 = ga M y x 0 := fun M x y => by
    --> M : Mt;  x y : Space  ⊢ ga (relM 2 1 4 M) x y 0 = ga M y x 0
    have : ((GS.mk 1 1 fun _ => M).rel 2 1 4).ev x y 0 = (GS.mk 1 1 fun _ => M).ev y x 0 := by simp
    --> this : (GS.rel 2 1 4 { n := 1, W := 1, M := fun x => M }).ev x y 0 = { n := 1, W := 1, M := fun x => M }.ev y x 0
    simpa only [GS.ev, GS.rel, sum_range_one, Pi.one_apply, one_mul] using this
  have e : Z + tr Z = Y + tr Y := ex2 fun x y => by
    --> x y : Space  ⊢ (Z + tr Z) ![x, y] = (Y + tr Y) ![x, y]
    have : (A.flip f).ev x y 0 + (A.flip f).ev y x 0 = A.ev x y 0 + A.ev y x 0 := by
      simp only [GS.ev, GS.flip, ← sum_add_distrib]; refine sum_congr rfl fun i _ => ?_
      --> i : ℕ;  x✝ : i ∈ range A.n
      --> ⊢ A.W i * ga (fun p q => if f i = 0 then A.M i p q else relM 2 1 4 (A.M i) p q) x y 0 + A.W i * ga (fun p q => if f i = 0 then A.M i p q else relM 2 1 4 (A.M i) p q) y x 0 = A.W i * ga (A.M i) x y 0 + A.W i * ga (A.M i) y x 0
      by_cases c : f i = 0
      --> c : f i = 0
      · simp only [if_pos c]
      --> c : ¬f i = 0
      · simp only [if_neg c]; /-> ⊢ A.W i * ga (fun p q => relM 2 1 4 (A.M i) p q) x y 0 + A.W i * ga (fun p q => relM 2 1 4 (A.M i) p q) y x 0 = … -/ rw [g, g, add_comm]
    simpa [rep2.1 r, rep2.1 s] using this
  exact ⟨Z, s, (h.sub r).cg (by rw [map_sub]; /-> ⊢ X - Y = X + (1 / 2) • (Z - Y - (tr Z - tr Y)) - Z -/ linear_combination (norm := module) (1 / 2 : ℝ) • e)⟩
lemma Ob.wk' {n m κ a N W M} {X : Sw n} (h : Ob m κ X ⟨N, W, M⟩ a) (e : N = 0) : Wk m κ X a := by subst e; /-> h : Ob m κ X { n := 0, W := W, M := M } a -/ exact h.wk
end U
end

noncomputable section
open MeasureTheory Finset
namespace U
variable {n : ℕ} {o : ℕ → Sw 1}

/-! The one-electron density matrix. -/
def row (x : Space) : Sw 4 →ₗ[ℝ] Sw 3 := slc (s0 3).fl ![x]
@[simp] lemma row_ap (x f w) : row x f w = f (Matrix.vecCons x w) := congrArg f (by ext1 i; /-> i : Fin 4  ⊢ jn (s0 3).fl w ![x] i = Matrix.vecCons x w i -/ cases i using Fin.cases <;> rfl)
lemma sm_Gm (f g : Sw 4) : Sm fun v : Cf 2 => ⟪row (v 0) f, row (v 1) g⟫ := by
  let A : Fin 2 → Cf 2 × Cf 3 →L[ℝ] Cf 4 := fun i => (IsLinearMap.mk' (fun p : Cf 2 × Cf 3 => Matrix.vecCons (p.1 i) p.2) ⟨fun _ _ => by simp, fun _ _ => by simp⟩).toContinuousLinearMap
  simp only [ip_def, row_ap]
  --> ⊢ Sm fun v => ∫ (v_1 : Cf 3), f (Matrix.vecCons (v 0) v_1) * g (Matrix.vecCons (v 1) v_1)
  exact (Sm.marg (μ := volume) (f.sm.prd g.sm (A 0) (A 1) fun p h k => Prod.ext (by ext1 i; fin_cases i; exacts [congrFun h 0, congrFun k 0]) (funext fun i => congrFun h i.succ))).1
def Gm : Sw 4 →ₗ[ℝ] Sw 4 →ₗ[ℝ] Sw 2 := LinearMap.mk₂ ℝ (fun f g => ⟨_, sm_Gm f g⟩)
  (fun f g X => Sw.ext fun v => inner_add_left (row (v 0) f) (row (v 0) g) (row (v 1) X)) (fun c f X => Sw.ext fun v => real_inner_smul_left (row (v 0) f) (row (v 1) X) c)
  (fun f X Y => Sw.ext fun v => inner_add_right (row (v 0) f) (row (v 1) X) (row (v 1) Y)) (fun c f X => Sw.ext fun v => real_inner_smul_right (row (v 0) f) (row (v 1) X) c)
lemma Gm_ap (f g x y) : Gm f g ![x, y] = ⟪row x f, row y g⟫ := rfl
lemma Gm_norm (f g) : ‖Gm f g‖ ≤ ‖f‖ * ‖g‖ := norm_of_dens _ (norm_nonneg _) (norm_nonneg _) (hi1 (hi_nsq (s0 3).fl f)) (hi1 (hi_nsq (s0 3).fl g)) fun _ _ => ip_sq (row _ f) (row _ g)
lemma Gm_tr (f g) : tr (Gm f g) = Gm g f := ex2 fun _ _ => by rw [tr_ap, Gm_ap, Gm_ap, real_inner_comm]
lemma row_ten (x p A) : row x (ten p A) = p ![x] • A := by ext; /-> v✝ : Cf 3  ⊢ ((row x) ((ten p) A)) v✝ = (p ![x] • A) v✝ -/ simp
lemma Gm_ten (p q A B) : Gm (ten p A) (ten q B) = ⟪A, B⟫ • ten p q := ex2 fun _ _ => by simp [Gm_ap, row_ten, real_inner_smul_left, real_inner_smul_right]; /-> ⊢ q ![x✝] * (p ![x✝¹] * ⟪A, B⟫) = ⟪A, B⟫ * (p ![x✝¹] * q ![x✝]) -/ ring
lemma Gm_con (p f g y) : con p (Gm f g) ![y] = ⟪con p f, row y g⟫ := by
  have : col y (Gm f g) = cons (s0 3).fl (row y g) f := ex1 fun x => by rw [col_ap, Gm_ap, real_inner_comm]; /-> x : Space  ⊢ ⟪(row y) g, (row x) f⟫ = (((cons (s0 3).fl) ((row y) g)) f) ![x] -/ rfl
  rw [con_ip, this, ← tens_adj, tens_fl, con_adj, real_inner_comm]; /-> ⊢ ⟪f, ((tens (s0 3)) p) ((row y) g)⟫ = ⟪f, (ten p) ((row y) g)⟫ -/ rfl
lemma Gm_Pr (s f g) : Pr o 2 0 s (Gm f g) = Gm (Pr o 2 0 s f) g := Pr_nat (Gm.flip g) (fun p f => ex2 fun x y => by
  --> ⊢ ((Rk 0 p p) ((Gm.flip g) f)) ![x, y] = ((Gm.flip g) ((Rk 0 p p) f)) ![x, y]
  show Rk (n := 1) 0 p p (Gm f g) ![x, y] = Gm (Rk 0 p p f) g ![x, y]
  rw [Rk_0, Rk_0, ten_ap, Gm_con, Gm_ap, row_ten, real_inner_smul_left]) s f
lemma Gm_P2 (s t f g) : P2 o s t (Gm f g) = Gm (Pr o 2 0 s f) (Pr o 2 0 t g) := by
  rw [← Gm_Pr, ← Gm_tr (Pr _ _ _ _ _), ← Gm_Pr, tr, ← Pr_pm, ← tr, Gm_tr]; /-> ⊢ (P2 o s t) ((Gm f) g) = (Pr o 2 0 s) ((Pr o 2 ((Equiv.swap 0 1) 0) t) ((Gm f) g)) -/ rfl
lemma Gm_split (on : ON o 2) (j : Fin 3) (f g) : Gm f g = ∑ s ∈ range 3, Gm (Pr o 2 j.succ s f) (Pr o 2 j.succ s g) := ex2 fun x y => by
  --> ⊢ ((Gm f) g) ![x, y] = (∑ s ∈ range 3, (Gm ((Pr o 2 j.succ s) f)) ((Pr o 2 j.succ s) g)) ![x, y]
  have : ∀ x s f, row x (Pr o 2 j.succ s f) = Pr o 2 j s (row x f) := fun x s f => (Pr_nat _ (fun _ _ => Rk_slc (s0 3).fl _ _ _ _ _) s f).symm
  simp only [sum_ap, Gm_ap, this]
  --> ⊢ ⟪(row x) f, (row y) g⟫ = ∑ i ∈ range 3, ⟪(Pr o 2 j i) ((row x) f), (Pr o 2 j i) ((row y) g)⟫
  conv_lhs => rw [← Pr_sum o 2 j (row y g), inner_sum]
  --> ⊢ ∑ i ∈ range (2 + 1), ⟪(row x) f, (Pr o 2 j i) ((row y) g)⟫ = …
  exact sum_congr rfl fun s hs => by rw [Pr_adj, Pr_Pr on _ (mem_range_succ_iff.1 hs) (mem_range_succ_iff.1 hs), if_pos rfl]
lemma Gm_cp (on : ON o 2) (s t f) : P2 o s t (Gm f f) = ∑ d ∈ range 3, ∑ c ∈ range 3, ∑ b ∈ range 3, Gm (cp o s b c d f) (cp o t b c d f) := by
  simp only [cp, P3, LinearMap.comp_apply, ← Gm_P2, ← map_sum (P2 o s t)]
  --> ⊢ (P2 o s t) ((Gm f) f) = (P2 o s t) (∑ x ∈ range 3, ∑ x_1 ∈ range 3, ∑ x_2 ∈ range 3, (Gm ((Pr o 2 1 x_2) ((Pr o 2 2 x_1) ((Pr o 2 3 x) f)))) ((Pr o 2 1 x_2) ((Pr o 2 2 x_1) ((Pr o 2 3 x) f))))
  exact congrArg _ ((Gm_split on 2 _ _).trans (sum_congr rfl fun _ _ => (Gm_split on 1 _ _).trans (sum_congr rfl fun _ _ => Gm_split on 0 _ _)))
def sig : Fin 4 → Equiv.Perm (Fin 4) := ![1, Equiv.swap 0 1, Equiv.swap 0 2 * Equiv.swap 1 3, Equiv.swap 0 1 * (Equiv.swap 0 2 * Equiv.swap 1 3)]
def gam (f : Sw 4) : Sw 2 := ∑ j, Gm (pm (sig j) f) (pm (sig j) f)
lemma unpaired_eq (f : Sw 4) : unpaired f = 8 - ‖gam f‖ ^ 2 := by
  have key : ∀ (j) (p : Sw 1) a, ∫ v : Cf 4, p ![v j] * (f v * f (Function.update v j a)) = ∫ b, p ![b] * Gm (pm (sig j) f) (pm (sig j) f) ![b, a] := fun j p a => by
    --> j : Fin 4;  p : Sw 1;  a : Space
    --> ⊢ ∫ (v : Cf 4), p ![v j] * (f v * f (Function.update v j a)) = ∫ (b : Space), p ![b] * ((Gm ((pm (sig j)) f)) ((pm (sig j)) f)) ![b, a]
    have s : sig j j = 0 := by revert j; /-> ⊢ ∀ (j : Fin 4), (sig j) j = 0 -/ decide
    rw [← con_ap, Gm_con, con_adj, ip_def, ← int_perm (sig j)]; congr 1; ext v
    --> v : Cf 4
    --> ⊢ p ![(v ∘ ⇑(sig j)) j] * (f (v ∘ ⇑(sig j)) * f (Function.update (v ∘ ⇑(sig j)) j a)) = ((pm (sig j)) f) v * ((ten p) ((row a) ((pm (sig j)) f))) v
    obtain ⟨x, w, rfl⟩ : ∃ x w, v = Matrix.vecCons x w := ⟨_, _, (Matrix.cons_head_tail v).symm⟩
    --> ⊢ p ![(Matrix.vecCons x w ∘ ⇑(sig j)) j] * (f (Matrix.vecCons x w ∘ ⇑(sig j)) * f (Function.update (Matrix.vecCons x w ∘ ⇑(sig j)) j a)) = ((pm (sig j)) f) (Matrix.vecCons x w) * … (Matrix.vecCons x w)
    rw [← Function.update_comp_eq_of_injective _ (sig j).injective, Function.comp_apply, s, ten_ap, row_ap, pm_ap, pm_ap,
      show Function.update (Matrix.vecCons x w) 0 a = Matrix.vecCons a w from Fin.update_cons_zero _ _ _]; /-> ⊢ p ![Matrix.vecCons x w 0] * (f (Matrix.vecCons x w ∘ ⇑(sig j)) * f (Matrix.vecCons a w ∘ ⇑(sig j))) = f (Matrix.vecCons x w ∘ ⇑(sig j)) * (p ![x] * f (Matrix.vecCons a w ∘ ⇑(sig j))) -/ simp [mul_left_comm]
  rw [unpaired, nsq, gam, sum_inner]; congr 1; /-> ⊢ 2 * ↑4 = 8 -/ norm_num
  --> ⊢ ∑ i, ∑ j, ∫ (x : Fin 4 → Space) (y : Fin 4 → Space), f x * f y * f (Function.update x i (y j)) * f (Function.update y j (x i)) = ∑ i, ⟪(Gm ((pm (sig i)) f)) ((pm (sig i)) f), ∑ j, (Gm ((pm (sig j)) f)) ((pm (sig j)) f)⟫
  refine sum_congr rfl fun i _ => ?_; rw [inner_sum]; refine sum_congr rfl fun j _ => ?_
  --> i : Fin 4;  x✝¹ : i ∈ univ;  j : Fin 4;  x✝ : j ∈ univ
  --> ⊢ ∫ (x : Fin 4 → Space) (y : Fin 4 → Space), f x * f y * f (Function.update x i (y j)) * f (Function.update y j (x i)) = ⟪(Gm ((pm (sig i)) f)) ((pm (sig i)) f), (Gm ((pm (sig j)) f)) ((pm (sig j)) f)⟫
  have ki := key i; have kj := key j; have t := Gm_tr (pm (sig j) f) (pm (sig j) f)
  --> ki : ∀ (p : Sw 1) (a : Space), ∫ (v : Cf 4), p ![v i] * (f v * f (Function.update v i a)) = ∫ (b : Space), p ![b] * ((Gm ((pm (sig i)) f)) ((pm (sig i)) f)) ![b, a]
  --> kj : ∀ (p : Sw 1) (a : Space), ∫ (v : Cf 4), p ![v j] * (f v * f (Function.update v j a)) = ∫ (b : Space), p ![b] * ((Gm ((pm (sig j)) f)) ((pm (sig j)) f)) ![b, a]
  --> t : tr ((Gm ((pm (sig j)) f)) ((pm (sig j)) f)) = (Gm ((pm (sig j)) f)) ((pm (sig j)) f)
  generalize Gm (pm (sig i) f) (pm (sig i) f) = A at *; generalize Gm (pm (sig j) f) (pm (sig j) f) = B at *
  --> A : Sw 2;  ki : ∀ (p : Sw 1) (a : Space), … = ∫ (b : Space), p ![b] * A ![b, a];  B : Sw 2
  --> kj : ∀ (p : Sw 1) (a : Space), … = ∫ (b : Space), p ![b] * B ![b, a];  t : tr B = B  ⊢ … = ⟪A, B⟫
  have a : ∀ x : Cf 4, ∫ y : Cf 4, f x * f y * f (Function.update x i (y j)) * f (Function.update y j (x i)) = ∫ b, B ![b, x i] * (f x * f (Function.update x i b)) := fun x => by
    --> x : Cf 4  ⊢ ∫ (y : Cf 4), … = ∫ (b : Space), B ![b, x i] * (f x * f (Function.update x i b))
    have := kj (f x • slc (sj i) (rgt (sj i) x) f) (x i)
    --> this : ∫ (v : Cf 4), (f x • (slc (sj i) (rgt (sj i) x)) f) ![v j] * (f v * f (Function.update v j (x i))) = ∫ (b : Space), (f x • (slc (sj i) (rgt (sj i) x)) f) ![b] * B ![b, x i]
    simp only [smul_ap, slc_ap, sj_jn] at this
    --> this : ∫ (v : Cf 4), f x * f (Function.update x i (v j)) * … = ∫ (b : Space), f x * f (Function.update x i b) * B ![b, x i]
    exact Eq.trans (congrArg _ (funext fun _ => by ring)) (this.trans (congrArg _ (funext fun _ => by ring)))
  simp only [a]; rw [integral_integral_swap, ← (hi_col A B).2]
  --> ⊢ ∫ (y : Space) (x : Fin 4 → Space), B ![y, x i] * (f x * f (Function.update x i y)) = ∫ (x : Space), (fun y => ⟪(col y) A, (col y) B⟫) x
  · congr 1; ext b; have := ki (col b (tr B)) b; beta_reduce; conv_rhs => rw [← t, real_inner_comm, ip1]
    --> b : Space
    --> this : ∫ (v : Cf 4), ((col b) (tr B)) ![v i] * (f v * f (Function.update v i b)) = ∫ (b_1 : Space), ((col b) (tr B)) ![b_1] * A ![b_1, b]
    --> ⊢ ∫ (x : Fin 4 → Space), B ![b, x i] * (f x * f (Function.update x i b)) = ∫ (x : Space), ((col b) (tr B)) ![x] * ((col b) A) ![x]
    simpa using this
  --> ⊢ Integrable (Function.uncurry fun x b => B ![b, x i] * (f x * f (Function.update x i b))) (volume.prod volume)
  haveI := Measure.prod.instIsAddHaarMeasure (volume : Measure (Cf 4)) (volume : Measure Space)
  --> this : (volume.prod volume).IsAddHaarMeasure
  let L : Cf 4 × Space →L[ℝ] Cf 4 := (IsLinearMap.mk' (fun p : Cf 4 × Space => Function.update p.1 i p.2)
    ⟨fun _ _ => Function.update_add _ _ _ _ _, fun _ _ => Function.update_smul _ _ _ _⟩).toContinuousLinearMap
  let K : Cf 4 × Space →L[ℝ] Cf 2 := (IsLinearMap.mk' (fun p : Cf 4 × Space => ![p.2, p.1 i]) ⟨fun _ _ => by simp, fun _ _ => by simp⟩).toContinuousLinearMap
  have := (f.sm.prd f.sm (ContinuousLinearMap.fst ℝ (Cf 4) Space) L fun (p : Cf 4 × Space) h k => Prod.ext h (by have : Function.update p.1 i p.2 i = 0 := congrFun k i; simpa using this)).tmul (B.sm.temp.comp K.hasTemperateGrowth)
  --> this : Sm fun x => (⇑B ∘ ⇑K) x * (f ((ContinuousLinearMap.fst ℝ (Cf 4) Space) x) * f (L x))
  exact this.int
lemma Gm_diff (f d) : ‖Gm (f + d) (f + d) - Gm f f‖ ≤ ‖d‖ * (‖f + d‖ + ‖f‖) := by
  rw [show Gm (f + d) (f + d) - Gm f f = Gm d (f + d) + Gm f d by simp; abel]; /-> ⊢ ‖(Gm d) (f + d) + (Gm f) d‖ ≤ ‖d‖ * (‖f + d‖ + ‖f‖) -/ linarith [norm_add_le_of_le (Gm_norm d (f + d)) (Gm_norm f d)]
lemma gam_diff (f d) : |‖gam (f + d)‖ - ‖gam f‖| ≤ 4 * (‖d‖ * (‖f + d‖ + ‖f‖)) := by
  refine (abs_norm_sub_norm_le _ _).trans ?_; rw [gam, gam, ← sum_sub_distrib]
  --> ⊢ ‖∑ x, ((Gm ((pm (sig x)) (f + d))) ((pm (sig x)) (f + d)) - (Gm ((pm (sig x)) f)) ((pm (sig x)) f))‖ ≤ 4 * (‖d‖ * (‖f + d‖ + ‖f‖))
  refine (norm_sum_le_of_le _ (n := fun _ => ‖d‖ * (‖f + d‖ + ‖f‖)) fun j _ => ?_).trans (by simp)
  --> j : Fin 4;  x✝ : j ∈ univ
  --> ⊢ ‖(Gm ((pm (sig j)) (f + d))) ((pm (sig j)) (f + d)) - (Gm ((pm (sig j)) f)) ((pm (sig j)) f)‖ ≤ ‖d‖ * (‖f + d‖ + ‖f‖)
  simpa only [← map_add (pm _), pm_norm] using Gm_diff (pm (sig j) f) (pm (sig j) d)
lemma gam_norm (f) : ‖gam f‖ ≤ 4 * ‖f‖ ^ 2 := by simpa [gam, sq] using gam_diff 0 f
lemma Sy.gam {f} (h : Sy 1 f) : gam f = (4 : ℝ) • Gm f f := by
  rw [U.gam, Fin.sum_univ_four]; change Gm f f + Gm (q01 f) (q01 f) + Gm (fl f) (fl f) + Gm (q01 (fl f)) (q01 (fl f)) = _
  --> ⊢ (Gm f) f + (Gm (q01 f)) (q01 f) + (Gm (fl f)) (fl f) + (Gm (q01 (fl f))) (q01 (fl f)) = 4 • (Gm f) f
  simp [h.a, h.c]; /-> ⊢ (Gm f) f + (Gm f) f + (Gm f) f + (Gm f) f = 4 • (Gm f) f -/ module

lemma P3_orb {b c d} (hb : b < 2) (hc : c < 2) (hd : d < 2) (f) : ∃ t, P3 o 2 b c d f = ten t (ten (o b) (ten (o c) (o d))) := by
  refine ⟨con (o b) (tr (con (o c) (p01 (p12 (con (o d) (q01 (q12 (q23 f)))))))), ex4 fun x y z w => ?_⟩
  --> x y z w : Space
  --> ⊢ ((P3 o 2 b c d) f) ![x, y, z, w] = ((ten ((con (o b)) (tr ((con (o c)) (p01 (p12 ((con (o d)) (q01 (q12 (q23 f)))))))))) ((ten (o b)) ((ten (o c)) (o d)))) ![x, y, z, w]
  have u1 : ∀ a b c d t : Space, Function.update ![a, b, c, d] 1 t = ![a, t, c, d] := fun _ _ _ _ _ => eta4 _
  have u2 : ∀ a b c d t : Space, Function.update ![a, b, c, d] 2 t = ![a, b, t, d] := fun _ _ _ _ _ => eta4 _
  have u3 : ∀ a b c d t : Space, Function.update ![a, b, c, d] 3 t = ![a, b, c, t] := fun _ _ _ _ _ => eta4 _
  have ic : ∀ (c : ℝ) (p q : Space → ℝ), ∫ t, p t * (c * q t) = c * ∫ t, p t * q t := fun c p q => by rw [← integral_const_mul]; congr 1; ext; /-> hc : c✝ < 2;  c : ℝ;  p q : Space → ℝ  ⊢ p x✝ * (c * q x✝) = c * (p x✝ * q x✝) -/ ring
  simp only [P3, LinearMap.comp_apply, Pr_lt hb, Pr_lt hc, Pr_lt hd, Rk_ap, u1, u2, u3, Matrix.cons_val, ic, ten_ap, con_ap, tr_ap, p01_ap, p12_ap, q01_ap, q12_ap, q23_ap]
  --> ⊢ (o b) ![y] * ((o c) ![z] * ((o d) ![w] * ∫ (t : Space), (o b) ![t] * ∫ (t_1 : Space), (o c) ![t_1] * ∫ (x_1 : Space), (o d) ![x_1] * f ![x, t, t_1, x_1])) = (∫ (x_1 : Space), (o b) ![x_1] * … ![x_1, x]) * ((o b) ![y] * ((o c) ![z] * (o d) ![w]))
  have e : ∀ t, tr (con (o c) (p01 (p12 (con (o d) (q01 (q12 (q23 f))))))) ![t, x] = ∫ s, o c ![s] * ∫ r, o d ![r] * f ![x, t, s, r] := fun t => by simp [con_ap]
  simp [e]; /-> ⊢ … = (∫ (x_1 : Space), (o b) ![x_1] * ∫ (s : Space), (o c) ![s] * ∫ (r : Space), (o d) ![r] * f ![x, x_1, s, r]) * … -/ ring
lemma Sy.W0 (on : ON o 2) {σ e} (h : Sy σ e) : Ws o e 0 = b0 o e ^ 2 := by
  obtain ⟨t, k⟩ := P3_orb (o := o) one_lt_two two_pos one_lt_two e
  --> t : Sw 1;  k : (P3 o 2 1 0 1) e = (ten t) ((ten (o 1)) ((ten (o 0)) (o 1)))
  have a : cp o 0 1 0 1 e = ⟪o 0, t⟫ • tS (ten (o 0) (o 1)) (ten (o 0) (o 1)) := by rw [cp, LinearMap.comp_apply, k, Pr_ten0, Pr_lt two_pos, Rk_1]; /-> ⊢ (ten (⟪o 0, t⟫ • o 0)) ((ten (o 1)) ((ten (o 0)) (o 1))) = … -/ exact ex4 fun _ _ _ _ => by simp [mul_assoc]
  have b : b0 o e = ⟪tS (ten (o 0) (o 1)) (ten (o 0) (o 1)), cp o 0 1 0 1 e⟫ := by rw [← cp_adj, cp_tS, b0_eq]; /-> ⊢ ⟪…, e⟫ = ⟪(tS ((P2 o 0 1) ((ten (o 0)) (o 1)))) ((P2 o 0 1) ((ten (o 0)) (o 1))), e⟫ -/ simp [P2_oo on]
  rw [Ws, h.w01, h.w23, wt, b, a, real_inner_smul_right, ← nsq, norm_smul, tS, tens_norm, oo_norm on two_pos one_lt_two]; /-> ⊢ (‖⟪o 0, t⟫‖ * (1 * 1)) ^ 2 = (⟪o 0, t⟫ * (1 * 1) ^ 2) ^ 2 -/ simp
lemma Sy.norm (on : ON o 2) {σ e} (h : Sy σ e) (s : σ ^ 2 = 1) : ‖e‖ ^ 2 = 4 * ∑ s ∈ range 9, Ws o e s := by
  have := h.sumW (o := o) s 1
  --> this : ∑ d ∈ range 3, ∑ c ∈ range 3, ∑ b ∈ range 3, ∑ a ∈ range 3, 1 (sec a b c d) * wt o e a b c d = 4 * ∑ s ∈ range 9, 1 s * Ws o e s
  simpa only [Pi.one_apply, one_mul, wt, cp, P3, LinearMap.comp_apply, ← fun j : Fin 4 => (loc_nsq j).sum on] using this

def aU : ℕ → ℝ | 0 => 0 | 1 => 1.28 | 2 => 8 | 3 => 5 | 4 => 8 | 5 => 15 | 6 => 8 | 7 => 18 | _ => 16
def aL : ℕ → ℝ | 0 => 0 | 1 => -1.69 | 2 => 8 | 3 => -4.77 | 4 => 7.4 | 5 => 3 | 6 => 8 | 7 => 2.9 | _ => 15.2
set_option maxHeartbeats 1000000 in
lemma ubound (on : ON o 2) {f} (h : Sy 1 f) (w0 : Ws o f 0 = 1) (w1 : Ws o f 1 ≤ 0.0098) (w2 : Ws o f 2 ≤ 0.142 ^ 2) (w3 : Ws o f 3 ≤ 0.00115) (w4 : Ws o f 4 ≤ 0.049 ^ 2) (w5 : Ws o f 5 ≤ 0.00115)
    (w6 : Ws o f 6 ≤ 0.075 ^ 2) (w7 : Ws o f 7 ≤ 0.00115) (w8 : Ws o f 8 ≤ 0.035 ^ 2) {N} (hN : N = ∑ s ∈ range 9, Ws o f s) :
    8 * N - ‖Gm f f‖ ^ 2 / N ≤ ∑ s ∈ range 9, aU s * Ws o f s - 3.8 * (Ws o f 2 ^ 2 + Ws o f 6 ^ 2) ∧
    ∑ s ∈ range 9, aL s * Ws o f s - 4 * (Ws o f 2 ^ 2 + Ws o f 6 ^ 2) - 4 * (‖Gm (cp o 2 0 2 0 f) (cp o 2 0 2 0 f)‖ + ‖Gm (cp o 2 1 2 1 f) (cp o 2 1 2 1 f)‖) ^ 2 ≤ 8 * N - ‖Gm f f‖ ^ 2 / N := by
  obtain ⟨x, hx⟩ : ∃ x : ℕ → ℕ → Mt, ∀ a b c d, ‖cp o a b c d f‖ = x a b c d := ⟨_, fun _ _ _ _ => rfl⟩
  obtain ⟨g, hg⟩ : ∃ g : Mt, ∀ s t, ‖P2 o s t (Gm f f)‖ = g s t := ⟨_, fun _ _ => rfl⟩
  have x0 : ∀ a b c d, 0 ≤ x a b c d := by simp [← hx]
  have g0 : ∀ s t, 0 ≤ g s t := by simp [← hg]
  have wx : ∀ a b c d, wt o f a b c d = x a b c d ^ 2 := by simp [wt, hx]
  have xw : ∀ a b c d, x a b c d = √(wt o f a b c d) := by simp [wx, x0]
  have a : ∀ a b c d, x a b c d = x b a c d := fun _ _ _ _ => by rw [xw, xw, h.w01]
  have b : ∀ c d a b, x a b c d = x a b d c := fun _ _ _ _ => by rw [xw, xw, h.w23]
  have c : ∀ a b c d, x a b c d = x c d a b := fun _ _ _ _ => by rw [xw, xw, h.wfl (one_pow 2)]
  have z : ∀ a c d, a < 2 → x a a c d = 0 := fun _ _ _ k => by simp [xw, h.w0 _ _ _ k]
  have z' : ∀ a c d, a < 2 → x c d a a = 0 := fun _ _ _ k => by rw [c, z _ _ _ k]
  have x1 : x 1 0 1 0 = 1 := by rw [xw, show wt o f 1 0 1 0 = 1 from w0, Real.sqrt_one]
  have gs : ∀ s t, g s t = g t s := fun s t => by rw [← hg, ← hg, ← tr_norm, ← P2_tr, Gm_tr]
  have tot : ‖Gm f f‖ ^ 2 = ∑ t ∈ range 3, ∑ s ∈ range 3, g s t ^ 2 := by simp only [← hg, P2, LinearMap.comp_apply, ← fun j : Fin 2 => (loc_nsq j).sum on]
  have dg : ∀ k < 2, g k k = ∑ d ∈ range 3, ∑ c ∈ range 3, ∑ b ∈ range 3, x k b c d ^ 2 := fun k hk => by
    --> k : ℕ;  hk : k < 2  ⊢ g k k = ∑ d ∈ range 3, ∑ c ∈ range 3, ∑ b ∈ range 3, x k b c d ^ 2
    have : ∀ b c d, Gm (cp o k b c d f) (cp o k b c d f) = x k b c d ^ 2 • ten (o k) (o k) := fun b c d => by
      --> b c d : ℕ  ⊢ (Gm ((cp o k b c d) f)) ((cp o k b c d) f) = x k b c d ^ 2 • (ten (o k)) (o k)
      rw [← hx, cp, LinearMap.comp_apply, Pr_lt hk, Rk_0, Gm_ten, ten_norm, on.norm k hk, one_mul, nsq]
    simp only [← hg, Gm_cp on, this, ← sum_smul]; /-> ⊢ ‖(∑ i ∈ range 3, ∑ i_1 ∈ range 3, ∑ i_2 ∈ range 3, x k i_2 i_1 i ^ 2) • (ten (o k)) (o k)‖ = … -/ rw [norm_smul_of_nonneg (by positivity), oo_norm on hk hk, mul_one]
  have sp : ∀ s t b c d, c < 3 → d < 3 → b < 3 → c ≠ d → |g s t - 2 * ‖Gm (cp o s b c d f) (cp o t b c d f)‖| ≤
      ∑ d ∈ range 3, ∑ c ∈ range 3, ∑ b ∈ range 3, x s b c d * x t b c d - 2 * (x s b c d * x t b c d) := fun s t b' c d hc hd hb ne => by
    --> s t b' c d : ℕ;  hc : c < 3;  hd : d < 3;  hb : b' < 3;  ne : c ≠ d
    --> ⊢ |g s t - 2 * ‖(Gm ((cp o s b' c d) f)) ((cp o t b' c d) f)‖| ≤ ∑ d ∈ range 3, ∑ c ∈ range 3, ∑ b ∈ range 3, x s b c d * x t b c d - 2 * (x s b' c d * x t b' c d)
    have sub : ({(d, c, b'), (c, d, b')} : Finset _) ⊆ range 3 ×ˢ range 3 ×ˢ range 3 := by simp [insert_subset_iff, hc, hd, hb]
    --> sub : {(d, c, b'), (c, d, b')} ⊆ range 3 ×ˢ range 3 ×ˢ range 3
    have e : Gm (cp o s b' d c f) (cp o t b' d c f) = Gm (cp o s b' c d f) (cp o t b' c d f) := ex2 fun _ _ => by
      --> x✝¹ x✝ : Space
      --> ⊢ ((Gm ((cp o s b' d c) f)) ((cp o t b' d c) f)) ![x✝¹, x✝] = ((Gm ((cp o s b' c d) f)) ((cp o t b' c d) f)) ![x✝¹, x✝]
      have : ∀ x f, row x (q23 f) = p12 (row x f) := fun _ _ => ex3 fun _ _ _ => by simp
      rw [h.c23 s, h.c23 t]; /-> ⊢ ((Gm (-q23 ((cp o s b' c d) f))) (-q23 ((cp o t b' c d) f))) ![x✝¹, x✝] = … -/ simp only [Gm_ap, map_neg (row _), this, inner_neg_neg, p12, pm_ip]
    have sp : ∀ {E : Type} [AddCommMonoid E] (F : ℕ → ℕ → ℕ → E), ∑ d ∈ range 3, ∑ c ∈ range 3, ∑ b ∈ range 3, F b c d =
        ∑ p ∈ (range 3 ×ˢ range 3 ×ˢ range 3) \ {(d, c, b'), (c, d, b')}, F p.2.2 p.2.1 p.1 + (F b' c d + F b' d c) := fun F => by
      --> E✝ : Type;  F : ℕ → ℕ → ℕ → E✝
      --> ⊢ ∑ d ∈ range 3, ∑ c ∈ range 3, ∑ b ∈ range 3, F b c d = ∑ p ∈ range 3 ×ˢ range 3 ×ˢ range 3 \ {(d, c, b'), (c, d, b')}, F p.2.2 p.2.1 p.1 + (F b' c d + F b' d c)
      rw [← sum_pair (f := fun p : ℕ × ℕ × ℕ => F p.2.2 p.2.1 p.1) (a := (d, c, b')) (b := (c, d, b')) (by simp [ne]), sum_sdiff sub]; /-> ⊢ ∑ d ∈ range 3, ∑ c ∈ range 3, ∑ b ∈ range 3, F b c d = ∑ x ∈ range 3 ×ˢ range 3 ×ˢ range 3, F x.2.2 x.2.1 x.1 -/ simp only [sum_product]
    rw [← hg, Gm_cp on, sp, sp, e, b d c, b d c, ← two_mul, add_sub_cancel_right, ← two_smul ℝ, ← norm_smul_of_nonneg zero_le_two]
    --> ⊢ |‖∑ p ∈ range 3 ×ˢ range 3 ×ˢ range 3 \ {(d, c, b'), (c, d, b')}, (Gm ((cp o s p.2.2 p.2.1 p.1) f)) ((cp o t p.2.2 p.2.1 p.1) f) + 2 • …‖ - ‖2 • (Gm ((cp o s b' c d) f)) ((cp o t b' c d) f)‖| ≤ ∑ p ∈ range 3 ×ˢ range 3 ×ˢ range 3 \ {(d, c, b'), (c, d, b')}, x s p.2.2 p.2.1 p.1 * x t p.2.2 p.2.1 p.1
    refine (abs_norm_sub_norm_le _ _).trans ?_; rw [add_sub_cancel_right]
    --> ⊢ ‖∑ p ∈ range 3 ×ˢ range 3 ×ˢ range 3 \ {(d, c, b'), (c, d, b')}, (Gm ((cp o s p.2.2 p.2.1 p.1) f)) ((cp o t p.2.2 p.2.1 p.1) f)‖ ≤ ∑ p ∈ range 3 ×ˢ range 3 ×ˢ range 3 \ {(d, c, b'), (c, d, b')}, x s p.2.2 p.2.1 p.1 * x t p.2.2 p.2.1 p.1
    exact norm_sum_le_of_le _ fun _ _ => by rw [← hx, ← hx]; /-> x✝¹ : ℕ × ℕ × ℕ;  x✝ : x✝¹ ∈ range 3 ×ˢ range 3 ×ˢ range 3 \ {(d, c, b'), (c, d, b')}  ⊢ ‖(Gm ((cp o s x✝¹.2.2 x✝¹.2.1 x✝¹.1) f)) ((cp o t x✝¹.2.2 x✝¹.2.1 x✝¹.1) f)‖ ≤ ‖(cp o s x✝¹.2.2 x✝¹.2.1 x✝¹.1) f‖ * ‖(cp o t x✝¹.2.2 x✝¹.2.1 x✝¹.1) f‖ -/ exact Gm_norm _ _
  have mn : ∀ k < 2, ∀ l < 2, ‖Gm (cp o k l 1 0 f) (cp o 2 l 1 0 f)‖ = x k l 1 0 * x 2 l 1 0 := fun k hk l hl => by
    --> k : ℕ;  hk : k < 2;  l : ℕ;  hl : l < 2
    --> ⊢ ‖(Gm ((cp o k l 1 0) f)) ((cp o 2 l 1 0) f)‖ = x k l 1 0 * x 2 l 1 0
    obtain ⟨t, e⟩ := P3_orb (o := o) hl one_lt_two two_pos f
    --> t : Sw 1;  e : (P3 o 2 l 1 0) f = (ten t) ((ten (o l)) ((ten (o 1)) (o 0)))
    simp only [← hx, cp, LinearMap.comp_apply, e, Pr_ten0, Gm_ten, ← nsq]; rw [norm_smul_of_nonneg (by positivity)]; simp only [ten_norm]; /-> ⊢ (‖o l‖ * (‖o 1‖ * ‖o 0‖)) ^ 2 * (‖(Pr o 2 0 k) t‖ * ‖(Pr o 2 0 2) t‖) = ‖(Pr o 2 0 k) t‖ * (‖o l‖ * (‖o 1‖ * ‖o 0‖)) * (‖(Pr o 2 0 2) t‖ * (‖o l‖ * (‖o 1‖ * ‖o 0‖))) -/ ring
  have g02 := sp 0 2 1 1 0 (by decide) (by decide) (by decide) (by decide); rw [mn 0 two_pos 1 one_lt_two] at g02
  --> g02 : |g 0 2 - 2 * (x 0 1 1 0 * x 2 1 1 0)| ≤ ∑ d ∈ range 3, ∑ c ∈ range 3, ∑ b ∈ range 3, x 0 b c d * x 2 b c d - 2 * (x 0 1 1 0 * x 2 1 1 0)
  have g12 := sp 1 2 0 1 0 (by decide) (by decide) (by decide) (by decide); rw [mn 1 one_lt_two 0 two_pos] at g12
  --> g12 : |g 1 2 - 2 * (x 1 0 1 0 * x 2 0 1 0)| ≤ ∑ d ∈ range 3, ∑ c ∈ range 3, ∑ b ∈ range 3, x 1 b c d * x 2 b c d - 2 * (x 1 0 1 0 * x 2 0 1 0)
  have up : ∀ s t, g s t ≤ ∑ d ∈ range 3, ∑ c ∈ range 3, ∑ b ∈ range 3, ‖Gm (cp o s b c d f) (cp o t b c d f)‖ := fun s t => by
    --> s t : ℕ
    --> ⊢ g s t ≤ ∑ d ∈ range 3, ∑ c ∈ range 3, ∑ b ∈ range 3, ‖(Gm ((cp o s b c d) f)) ((cp o t b c d) f)‖
    rw [← hg, Gm_cp on]; /-> ⊢ ‖∑ d ∈ range 3, ∑ c ∈ range 3, ∑ b ∈ range 3, …‖ ≤ ∑ d ∈ range 3, ∑ c ∈ range 3, ∑ b ∈ range 3, ‖(Gm ((cp o s b c d) f)) ((cp o t b c d) f)‖ -/ exact norm_sum_le_of_le _ fun _ _ => norm_sum_le_of_le _ fun _ _ => norm_sum_le _ _
  have gn : ∀ s t b c d, ‖Gm (cp o s b c d f) (cp o t b c d f)‖ ≤ x s b c d * x t b c d := fun _ _ _ _ _ => by rw [← hx, ← hx]; /-> x✝⁴ x✝³ x✝² x✝¹ x✝ : ℕ  ⊢ ‖(Gm ((cp o x✝⁴ x✝² x✝¹ x✝) f)) ((cp o x✝³ x✝² x✝¹ x✝) f)‖ ≤ ‖(cp o x✝⁴ x✝² x✝¹ x✝) f‖ * ‖(cp o x✝³ x✝² x✝¹ x✝) f‖ -/ exact Gm_norm _ _
  have g01 := (up 0 1).trans (sum_le_sum fun d _ => sum_le_sum fun c _ => sum_le_sum fun b _ => gn 0 1 b c d)
  --> g01 : g 0 1 ≤ ∑ i ∈ range 3, ∑ i_1 ∈ range 3, ∑ i_2 ∈ range 3, x 0 i_2 i_1 i * x 1 i_2 i_1 i
  have g22 : g 2 2 ≤ ∑ d ∈ range 3, ∑ c ∈ range 3, ∑ b ∈ range 3, if b < 2 ∧ (c = 2 ∧ d = b ∨ c = b ∧ d = 2) then ‖Gm (cp o 2 b 2 b f) (cp o 2 b 2 b f)‖ else x 2 b c d * x 2 b c d :=
    (up 2 2).trans (sum_le_sum fun d _ => sum_le_sum fun c _ => sum_le_sum fun b _ => by
      --> d : ℕ;  x✝² : d ∈ range 3;  c : ℕ;  x✝¹ : c ∈ range 3;  b : ℕ;  x✝ : b ∈ range 3
      --> ⊢ ‖(Gm ((cp o 2 b c d) f)) ((cp o 2 b c d) f)‖ ≤ if b < 2 ∧ (c = 2 ∧ d = b ∨ c = b ∧ d = 2) then ‖(Gm ((cp o 2 b 2 b) f)) ((cp o 2 b 2 b) f)‖ else x 2 b c d * x 2 b c d
      split_ifs with k; swap; /-> k : ¬(b < 2 ∧ (c = 2 ∧ d = b ∨ c = b ∧ d = 2))  ⊢ ‖(Gm ((cp o 2 b c d) f)) ((cp o 2 b c d) f)‖ ≤ x 2 b c d * x 2 b c d -/ exact gn _ _ _ _ _
      --> k : b < 2 ∧ (c = 2 ∧ d = b ∨ c = b ∧ d = 2)
      --> ⊢ ‖(Gm ((cp o 2 b c d) f)) ((cp o 2 b c d) f)‖ ≤ ‖(Gm ((cp o 2 b 2 b) f)) ((cp o 2 b 2 b) f)‖
      obtain ⟨-, ⟨rfl, rfl⟩ | ⟨rfl, rfl⟩⟩ := k; /-> b : ∀ (c d a b : ℕ), x a b c d = x a b d c;  c : ∀ (a b c d : ℕ), x a b c d = x c d a b;  x✝¹ : 2 ∈ range 3  ⊢ ‖(Gm ((cp o 2 d 2 d) f)) ((cp o 2 d 2 d) f)‖ ≤ ‖(Gm ((cp o 2 d 2 d) f)) ((cp o 2 d 2 d) f)‖ -/ rfl
      --> b : ∀ (c d a b : ℕ), x a b c d = x a b d c;  x✝ : 2 ∈ range 3
      --> ⊢ ‖(Gm ((cp o 2 c c 2) f)) ((cp o 2 c c 2) f)‖ ≤ ‖(Gm ((cp o 2 c 2 c) f)) ((cp o 2 c 2 c) f)‖
      refine le_of_eq (congrArg _ (ex2 fun _ _ => ?_))
      --> x✝¹ x✝ : Space
      --> ⊢ ((Gm ((cp o 2 c c 2) f)) ((cp o 2 c c 2) f)) ![x✝¹, x✝] = ((Gm ((cp o 2 c 2 c) f)) ((cp o 2 c 2 c) f)) ![x✝¹, x✝]
      have : ∀ x f, row x (q23 f) = p12 (row x f) := fun _ _ => ex3 fun _ _ _ => by simp
      rw [h.c23 2 c c]; /-> ⊢ ((Gm (-q23 ((cp o 2 c 2 c) f))) (-q23 ((cp o 2 c 2 c) f))) ![x✝¹, x✝] = … -/ simp only [Gm_ap, map_neg (row _), this, inner_neg_neg, p12, pm_ip])
  have g00 := dg 0 two_pos; have g11 := dg 1 one_lt_two
  --> g00 : g 0 0 = ∑ d ∈ range 3, ∑ c ∈ range 3, ∑ b ∈ range 3, x 0 b c d ^ 2
  --> g11 : g 1 1 = ∑ d ∈ range 3, ∑ c ∈ range 3, ∑ b ∈ range 3, x 1 b c d ^ 2
  have gF := gn 2 2 0 2 0; have gG := gn 2 2 1 2 1
  --> gF : ‖(Gm ((cp o 2 0 2 0) f)) ((cp o 2 0 2 0) f)‖ ≤ x 2 0 2 0 * x 2 0 2 0
  --> gG : ‖(Gm ((cp o 2 1 2 1) f)) ((cp o 2 1 2 1) f)‖ ≤ x 2 1 2 1 * x 2 1 2 1
  have gF0 := norm_nonneg (Gm (cp o 2 0 2 0 f) (cp o 2 0 2 0 f)); have gG0 := norm_nonneg (Gm (cp o 2 1 2 1 f) (cp o 2 1 2 1 f))
  --> gF0 : 0 ≤ ‖(Gm ((cp o 2 0 2 0) f)) ((cp o 2 0 2 0) f)‖
  --> gG0 : 0 ≤ ‖(Gm ((cp o 2 1 2 1) f)) ((cp o 2 1 2 1) f)‖
  rw [tot]; clear tot dg sp mn up gn
  --> ⊢ 8 * N - (∑ t ∈ range 3, ∑ s ∈ range 3, g s t ^ 2) / N ≤ … ∧ … ≤ 8 * N - (∑ t ∈ range 3, ∑ s ∈ range 3, g s t ^ 2) / N
  simp +decide (disch := decide) only [sum_range_succ, sum_range_zero, Ws, wx, aU, aL, a 0 1, a 0 2, a 1 2, b 0 1, b 0 2, b 1 2, c 1 0 2, c 2 0 2 1, c 2 0 2 2, c 2 1 2 2, z, z', x1, gs 1 0, gs 2 0, gs 2 1,
    if_true, if_false, zero_mul, mul_zero, add_zero, zero_add, one_mul] at w1 w2 w3 w4 w5 w6 w7 w8 hN g02 g12 g01 g22 g00 g11 ⊢
  --> w1 : 2 * x 2 0 1 0 ^ 2 ≤ 98e-4;  w2 : x 2 0 2 0 ^ 2 ≤ 0.142 ^ 2;  w3 : 2 * x 2 1 1 0 ^ 2 ≤ 115e-5
  --> w4 : 2 * x 2 1 2 0 ^ 2 + x 2 2 1 0 ^ 2 ≤ 49e-3 ^ 2;  w5 : x 2 2 2 0 ^ 2 ≤ 115e-5
  --> w6 : x 2 1 2 1 ^ 2 ≤ 75e-3 ^ 2;  w7 : x 2 2 2 1 ^ 2 ≤ 115e-5;  w8 : x 2 2 2 2 ^ 2 / 4 ≤ 35e-3 ^ 2
  --> hN : N = 1 ^ 2 + 2 * x 2 0 1 0 ^ 2 + x 2 0 2 0 ^ 2 + 2 * x 2 1 1 0 ^ 2 + (2 * x 2 1 2 0 ^ 2 + x 2 2 1 0 ^ 2) + x 2 2 2 0 ^ 2 + x 2 1 2 1 ^ 2 + x 2 2 2 1 ^ 2 + x 2 2 2 2 ^ 2 / 4
  --> g02 : |g 0 2 - 2 * x 2 1 1 0| ≤ x 2 1 1 0 + x 2 0 1 0 * x 2 2 1 0 + (x 2 0 1 0 * x 2 1 2 0 + x 2 0 2 0 * x 2 2 2 0) + (x 2 1 1 0 + x 2 0 1 0 * x 2 2 1 0 + (x 2 1 1 0 * x 2 1 2 1 + x 2 1 2 0 * x 2 2 2 1)) + (x 2 0 1 0 * x 2 1 2 0 + x 2 0 2 0 * x 2 2 2 0 + (x 2 1 1 0 * x 2 1 2 1 + x 2 1 2 0 * x 2 2 2 1) + (x 2 2 1 0 * x 2 2 2 1 + x 2 2 2 0 * x 2 2 2 2)) - 2 * x 2 1 1 0
  --> g12 : |g 1 2 - 2 * x 2 0 1 0| ≤ x 2 0 1 0 + x 2 1 1 0 * x 2 2 1 0 + (x 2 0 1 0 * x 2 0 2 0 + x 2 1 2 0 * x 2 2 2 0) + (x 2 0 1 0 + x 2 1 1 0 * x 2 2 1 0 + (x 2 1 1 0 * x 2 1 2 0 + x 2 1 2 1 * x 2 2 2 1)) + (x 2 0 1 0 * x 2 0 2 0 + x 2 1 2 0 * x 2 2 2 0 + (x 2 1 1 0 * x 2 1 2 0 + x 2 1 2 1 * x 2 2 2 1) + (x 2 2 1 0 * x 2 2 2 0 + x 2 2 2 1 * x 2 2 2 2)) - 2 * x 2 0 1 0
  --> g01 : g 0 1 ≤ x 2 0 1 0 * x 2 1 1 0 + x 2 0 2 0 * x 2 1 2 0 + (x 2 0 1 0 * x 2 1 1 0 + x 2 1 2 0 * x 2 1 2 1) + (x 2 0 2 0 * x 2 1 2 0 + x 2 1 2 0 * x 2 1 2 1 + x 2 2 2 0 * x 2 2 2 1)
  --> g00 : g 0 0 = 0 ^ 2 + 0 ^ 2 + 0 ^ 2 + (0 ^ 2 + 1 ^ 2 + x 2 0 1 0 ^ 2) + (0 ^ 2 + x 2 0 1 0 ^ 2 + x 2 0 2 0 ^ 2) + (0 ^ 2 + 1 ^ 2 + x 2 0 1 0 ^ 2 + (0 ^ 2 + 0 ^ 2 + 0 ^ 2) + (0 ^ 2 + x 2 1 1 0 ^ 2 + x 2 1 2 0 ^ 2)) + (0 ^ 2 + x 2 0 1 0 ^ 2 + x 2 0 2 0 ^ 2 + (0 ^ 2 + x 2 1 1 0 ^ 2 + x 2 1 2 0 ^ 2) + (0 ^ 2 + x 2 2 1 0 ^ 2 + x 2 2 2 0 ^ 2))
  --> g11 : g 1 1 = 0 ^ 2 + 0 ^ 2 + 0 ^ 2 + (1 ^ 2 + 0 ^ 2 + x 2 1 1 0 ^ 2) + (x 2 0 1 0 ^ 2 + 0 ^ 2 + x 2 1 2 0 ^ 2) + (1 ^ 2 + 0 ^ 2 + x 2 1 1 0 ^ 2 + (0 ^ 2 + 0 ^ 2 + 0 ^ 2) + (x 2 1 1 0 ^ 2 + 0 ^ 2 + x 2 1 2 1 ^ 2)) + (x 2 0 1 0 ^ 2 + 0 ^ 2 + x 2 1 2 0 ^ 2 + (x 2 1 1 0 ^ 2 + 0 ^ 2 + x 2 1 2 1 ^ 2) + (x 2 2 1 0 ^ 2 + 0 ^ 2 + x 2 2 2 1 ^ 2))
  --> ⊢ (long)
  have A0 := x0 2 1 1 0; have B0 := x0 2 0 1 0; have G0 := x0 2 1 2 1; have F0 := x0 2 0 2 0; have O0 := x0 2 1 2 0; have S0 := x0 2 2 1 0
  --> A0 : 0 ≤ x 2 1 1 0;  B0 : 0 ≤ x 2 0 1 0;  G0 : 0 ≤ x 2 1 2 1;  F0 : 0 ≤ x 2 0 2 0;  O0 : 0 ≤ x 2 1 2 0
  --> S0 : 0 ≤ x 2 2 1 0  ⊢ (long)
  have Ta0 := x0 2 2 2 1; have Tb0 := x0 2 2 2 0; have Z0 := x0 2 2 2 2
  --> Ta0 : 0 ≤ x 2 2 2 1;  Tb0 : 0 ≤ x 2 2 2 0;  Z0 : 0 ≤ x 2 2 2 2  ⊢ (long)
  clear a b c z z' x1 gs hx hg x0 wx xw w0
  generalize x 2 1 1 0 = A at *; generalize x 2 0 1 0 = B at *; generalize x 2 1 2 1 = G at *; generalize x 2 0 2 0 = F at *; generalize x 2 1 2 0 = O at *
  --> A : ℝ;  w3 : 2 * A ^ 2 ≤ 115e-5;  A0 : 0 ≤ A;  B : ℝ;  w1 : 2 * B ^ 2 ≤ 98e-4;  B0 : 0 ≤ B;  G : ℝ
  --> gG : ‖(Gm ((cp o 2 1 2 1) f)) ((cp o 2 1 2 1) f)‖ ≤ G * G;  w6 : G ^ 2 ≤ 75e-3 ^ 2;  G0 : 0 ≤ G
  --> F : ℝ;  gF : ‖(Gm ((cp o 2 0 2 0) f)) ((cp o 2 0 2 0) f)‖ ≤ F * F;  w2 : F ^ 2 ≤ 0.142 ^ 2
  --> F0 : 0 ≤ F;  O : ℝ;  w4 : 2 * O ^ 2 + x 2 2 1 0 ^ 2 ≤ 49e-3 ^ 2;  O0 : 0 ≤ O
  --> g11 : g 1 1 = 0 ^ 2 + 0 ^ 2 + 0 ^ 2 + (1 ^ 2 + 0 ^ 2 + A ^ 2) + (B ^ 2 + 0 ^ 2 + O ^ 2) + (1 ^ 2 + 0 ^ 2 + A ^ 2 + (0 ^ 2 + 0 ^ 2 + 0 ^ 2) + (A ^ 2 + 0 ^ 2 + G ^ 2)) + (B ^ 2 + 0 ^ 2 + O ^ 2 + (A ^ 2 + 0 ^ 2 + G ^ 2) + …)
  --> g00 : g 0 0 = 0 ^ 2 + 0 ^ 2 + 0 ^ 2 + (0 ^ 2 + 1 ^ 2 + B ^ 2) + (0 ^ 2 + B ^ 2 + F ^ 2) + (0 ^ 2 + 1 ^ 2 + B ^ 2 + (0 ^ 2 + 0 ^ 2 + 0 ^ 2) + (0 ^ 2 + A ^ 2 + O ^ 2)) + (0 ^ 2 + B ^ 2 + F ^ 2 + (0 ^ 2 + A ^ 2 + O ^ 2) + …)
  --> hN : N = 1 ^ 2 + 2 * B ^ 2 + F ^ 2 + 2 * A ^ 2 + (2 * O ^ 2 + x 2 2 1 0 ^ 2) + x 2 2 2 0 ^ 2 + G ^ 2 + x 2 2 2 1 ^ 2 + x 2 2 2 2 ^ 2 / 4
  --> g02 : |g 0 2 - 2 * A| ≤ A + B * x 2 2 1 0 + (B * O + F * x 2 2 2 0) + (A + B * x 2 2 1 0 + (A * G + O * x 2 2 2 1)) + (B * O + F * x 2 2 2 0 + (A * G + O * x 2 2 2 1) + …) - 2 * A
  --> g12 : |g 1 2 - 2 * B| ≤ B + A * x 2 2 1 0 + (B * F + O * x 2 2 2 0) + (B + A * x 2 2 1 0 + (A * O + G * x 2 2 2 1)) + (B * F + O * x 2 2 2 0 + (A * O + G * x 2 2 2 1) + …) - 2 * B
  --> g01 : g 0 1 ≤ B * A + F * O + (B * A + O * G) + (F * O + O * G + x 2 2 2 0 * x 2 2 2 1)  ⊢ (long)
  generalize x 2 2 1 0 = S at *; generalize x 2 2 2 1 = Ta at *; generalize x 2 2 2 0 = Tb at *; generalize x 2 2 2 2 = Z at *
  --> S : ℝ;  S0 : 0 ≤ S;  w4 : 2 * O ^ 2 + S ^ 2 ≤ 49e-3 ^ 2;  Ta : ℝ;  w7 : Ta ^ 2 ≤ 115e-5;  Ta0 : 0 ≤ Ta
  --> g11 : g 1 1 = … + (… + (S ^ 2 + 0 ^ 2 + Ta ^ 2));  Tb : ℝ;  w5 : Tb ^ 2 ≤ 115e-5;  Tb0 : 0 ≤ Tb
  --> g00 : g 0 0 = … + (… + (0 ^ 2 + S ^ 2 + Tb ^ 2))
  --> g01 : g 0 1 ≤ B * A + F * O + (B * A + O * G) + (F * O + O * G + Tb * Ta);  Z : ℝ
  --> w8 : Z ^ 2 / 4 ≤ 35e-3 ^ 2;  Z0 : 0 ≤ Z
  --> g22 : g 2 2 ≤ B * B + A * A + S * S + (‖(Gm ((cp o 2 0 2 0) f)) ((cp o 2 0 2 0) f)‖ + O * O + Tb * Tb) + (B * B + A * A + S * S + (O * O + ‖(Gm ((cp o 2 1 2 1) f)) ((cp o 2 1 2 1) f)‖ + Ta * Ta)) + (‖(Gm ((cp o 2 0 2 0) f)) ((cp o 2 0 2 0) f)‖ + O * O + Tb * Tb + (O * O + ‖(Gm ((cp o 2 1 2 1) f)) ((cp o 2 1 2 1) f)‖ + Ta * Ta) + (Tb * Tb + Ta * Ta + Z * Z))
  --> hN : N = 1 ^ 2 + 2 * B ^ 2 + F ^ 2 + 2 * A ^ 2 + (2 * O ^ 2 + S ^ 2) + Tb ^ 2 + G ^ 2 + Ta ^ 2 + Z ^ 2 / 4
  --> g02 : |g 0 2 - 2 * A| ≤ A + B * S + (B * O + F * Tb) + (A + B * S + (A * G + O * Ta)) + (B * O + F * Tb + (A * G + O * Ta) + (S * Ta + Tb * Z)) - 2 * A
  --> g12 : |g 1 2 - 2 * B| ≤ B + A * S + (B * F + O * Tb) + (B + A * S + (A * O + G * Ta)) + (B * F + O * Tb + (A * O + G * Ta) + (S * Tb + Ta * Z)) - 2 * B
  --> ⊢ (long)
  generalize ‖Gm (cp o 2 0 2 0 f) (cp o 2 0 2 0 f)‖ = p at *; generalize ‖Gm (cp o 2 1 2 1 f) (cp o 2 1 2 1 f)‖ = q at *
  --> p : ℝ;  gF0 : 0 ≤ p;  gF : p ≤ F * F;  q : ℝ;  gG0 : 0 ≤ q;  gG : q ≤ G * G
  --> g22 : g 2 2 ≤ B * B + A * A + S * S + (p + O * O + Tb * Tb) + (B * B + A * A + S * S + (O * O + q + Ta * Ta)) + (p + O * O + Tb * Tb + (O * O + q + Ta * Ta) + (Tb * Tb + Ta * Ta + Z * Z))
  --> ⊢ (long)
  have A2 := sq_nonneg A; have B2 := sq_nonneg B; have G2 := sq_nonneg G; have F2 := sq_nonneg F; have O2 := sq_nonneg O; have S2 := sq_nonneg S
  --> A2 : 0 ≤ A ^ 2;  B2 : 0 ≤ B ^ 2;  G2 : 0 ≤ G ^ 2;  F2 : 0 ≤ F ^ 2;  O2 : 0 ≤ O ^ 2;  S2 : 0 ≤ S ^ 2
  --> ⊢ (long)
  have Ta2 := sq_nonneg Ta; have Tb2 := sq_nonneg Tb; have Z2 := sq_nonneg Z
  --> Ta2 : 0 ≤ Ta ^ 2;  Tb2 : 0 ≤ Tb ^ 2;  Z2 : 0 ≤ Z ^ 2  ⊢ (long)
  have Fb : F ≤ 0.142 := le_of_sq_le_sq w2 (by norm_num)
  have Gb : G ≤ 0.075 := le_of_sq_le_sq w6 (by norm_num)
  have Ob : O + S ≤ 0.061 := le_of_sq_le_sq (by linarith only [w4, sq_nonneg (2 * O - S)]) (by norm_num)
  have Sb : 2 * O + S ≤ 0.088 := le_of_sq_le_sq (by linarith only [w4, sq_nonneg (O - S)]) (by norm_num)
  have Zb : Z ≤ 0.07 := le_of_sq_le_sq (by linarith only [w8]) (by norm_num)
  have m := fun {a b c : ℝ} (h : a ≤ b) (k : 0 ≤ c) => mul_le_mul_of_nonneg_left h k
  --> m : ∀ {a b c : ℝ}, a ≤ b → 0 ≤ c → c * a ≤ c * b  ⊢ (long)
  have rb := abs_le.1 (g12.trans (c := 0.284 * B + 0.124 * A + 0.088 * Tb + 0.22 * Ta) (by linarith only [A0, m Fb B0, m Ob A0, m Sb A0, m Ob Tb0, m Sb Tb0, m Gb Ta0, m Zb Ta0]))
  --> rb : -(0.284 * B + 0.124 * A + 88e-3 * Tb + 0.22 * Ta) ≤ g 1 2 - 2 * B ∧ g 1 2 - 2 * B ≤ 0.284 * B + 0.124 * A + 88e-3 * Tb + 0.22 * Ta
  --> ⊢ (long)
  have ra := abs_le.1 (g02.trans (c := 0.15 * A + 0.124 * B + 0.088 * Ta + 0.354 * Tb) (by linarith only [B0, m Gb A0, m Ob B0, m Sb B0, m Ob Ta0, m Sb Ta0, m Fb Tb0, m Zb Tb0]))
  --> ra : -(0.15 * A + 0.124 * B + 88e-3 * Ta + 0.354 * Tb) ≤ g 0 2 - 2 * A ∧ g 0 2 - 2 * A ≤ 0.15 * A + 0.124 * B + 88e-3 * Ta + 0.354 * Tb
  --> ⊢ (long)
  have N1 : 1 ≤ N := by linarith only [hN, A2, B2, G2, F2, O2, S2, Ta2, Tb2, Z2]
  have N2 : N ≤ 1.043 := by linarith only [hN, w1, w2, w3, w4, w5, w6, w7, w8]
  obtain ⟨ha, eha⟩ : ∃ r, r = A ^ 2 + O ^ 2 + S ^ 2 / 2 + Ta ^ 2 + Tb ^ 2 / 2 + Z ^ 2 / 4 := ⟨_, rfl⟩
  obtain ⟨hb, ehb⟩ : ∃ r, r = B ^ 2 + O ^ 2 + S ^ 2 / 2 + Tb ^ 2 + Ta ^ 2 / 2 + Z ^ 2 / 4 := ⟨_, rfl⟩
  have ha0 : 0 ≤ ha := by rw [eha]; /-> ⊢ 0 ≤ A ^ 2 + O ^ 2 + S ^ 2 / 2 + Ta ^ 2 + Tb ^ 2 / 2 + Z ^ 2 / 4 -/ positivity
  have hb0 : 0 ≤ hb := by rw [ehb]; /-> ⊢ 0 ≤ B ^ 2 + O ^ 2 + S ^ 2 / 2 + Tb ^ 2 + Ta ^ 2 / 2 + Z ^ 2 / 4 -/ positivity
  obtain ⟨Y, eY⟩ : ∃ Y, Y = 4 * (G ^ 2 + ha) ^ 2 + 4 * (F ^ 2 + hb) ^ 2 + 2 * g 0 1 ^ 2 + g 2 2 ^ 2 + 2 * g 0 2 ^ 2 + 2 * g 1 2 ^ 2 := ⟨_, rfl⟩
  generalize hT : 8 * N - _ / N = T
  --> T : ℝ
  --> hT : 8 * N - (g 0 0 ^ 2 + g 0 1 ^ 2 + g 0 2 ^ 2 + (g 0 1 ^ 2 + g 1 1 ^ 2 + g 1 2 ^ 2) + (g 0 2 ^ 2 + g 1 2 ^ 2 + g 2 2 ^ 2)) / N = T
  --> ⊢ T ≤ 1.28 * (2 * B ^ 2) + 8 * F ^ 2 + 5 * (2 * A ^ 2) + 8 * (2 * O ^ 2 + S ^ 2) + 15 * Tb ^ 2 + 8 * G ^ 2 + 18 * Ta ^ 2 + 16 * (Z ^ 2 / 4) - 3.8 * ((F ^ 2) ^ 2 + (G ^ 2) ^ 2) ∧ -1.69 * (2 * B ^ 2) + 8 * F ^ 2 + -4.77 * (2 * A ^ 2) + 7.4 * (2 * O ^ 2 + S ^ 2) + 3 * Tb ^ 2 + 8 * G ^ 2 + 2.9 * Ta ^ 2 + 15.2 * (Z ^ 2 / 4) - 4 * ((F ^ 2) ^ 2 + (G ^ 2) ^ 2) - 4 * (p + q) ^ 2 ≤ T
  have eT : T = 8 * (G ^ 2 + ha + F ^ 2 + hb) - Y / N := by
    rw [← hT, eY, show g 0 0 = 2 * (N - (G ^ 2 + ha)) by linarith only [g00, hN, eha], show g 1 1 = 2 * (N - (F ^ 2 + hb)) by linarith only [g11, hN, ehb]]; field_simp; /-> ⊢ 8 * N ^ 2 - (2 ^ 2 * (N - (G ^ 2 + ha)) ^ 2 + g 0 1 ^ 2 + g 0 2 ^ 2 + (g 0 1 ^ 2 + 2 ^ 2 * (N - (F ^ 2 + hb)) ^ 2 + g 1 2 ^ 2) + (g 0 2 ^ 2 + g 1 2 ^ 2 + g 2 2 ^ 2)) = 8 * N * (G ^ 2 + ha + F ^ 2 + hb) - (4 * ((G ^ 2 + ha) ^ 2 + (F ^ 2 + hb) ^ 2) + 2 * g 0 1 ^ 2 + g 2 2 ^ 2 + 2 * g 0 2 ^ 2 + 2 * g 1 2 ^ 2) -/ ring
  have Y0 : 0 ≤ Y := by rw [eY]; /-> ⊢ 0 ≤ 4 * (G ^ 2 + ha) ^ 2 + 4 * (F ^ 2 + hb) ^ 2 + 2 * g 0 1 ^ 2 + g 2 2 ^ 2 + 2 * g 0 2 ^ 2 + 2 * g 1 2 ^ 2 -/ positivity
  constructor
  --> ⊢ T ≤ 1.28 * (2 * B ^ 2) + 8 * F ^ 2 + 5 * (2 * A ^ 2) + 8 * (2 * O ^ 2 + S ^ 2) + 15 * Tb ^ 2 + 8 * G ^ 2 + 18 * Ta ^ 2 + 16 * (Z ^ 2 / 4) - 3.8 * ((F ^ 2) ^ 2 + (G ^ 2) ^ 2)
  · have y : 0.958 * Y ≤ Y / N := by rw [le_div_iff₀ (by linarith only [N1])]; /-> ⊢ 0.958 * Y * N ≤ Y -/ linarith only [m N2 Y0, Y0]
    linarith only [y, eT, eY, eha, ehb, m rb.1 B0, sq_nonneg (g 1 2 - 1.716 * B), sq_nonneg (g 0 1), sq_nonneg (g 2 2), sq_nonneg (g 0 2), sq_nonneg ha, sq_nonneg hb, mul_nonneg ha0 G2, mul_nonneg hb0 F2,
      sq_nonneg (A - 0.204 * B), sq_nonneg (Ta - 0.1207 * B), sq_nonneg (Tb - 0.0966 * B), mul_nonneg A0 B0, mul_nonneg Ta0 B0, mul_nonneg Tb0 B0, A2, B2, Ta2, Tb2, sq_nonneg (F ^ 2), sq_nonneg (G ^ 2)]
  --> ⊢ -1.69 * (2 * B ^ 2) + 8 * F ^ 2 + -4.77 * (2 * A ^ 2) + 7.4 * (2 * O ^ 2 + S ^ 2) + 3 * Tb ^ 2 + 8 * G ^ 2 + 2.9 * Ta ^ 2 + 15.2 * (Z ^ 2 / 4) - 4 * ((F ^ 2) ^ 2 + (G ^ 2) ^ 2) - 4 * (p + q) ^ 2 ≤ T
  have y : Y / N ≤ Y := div_le_self Y0 N1
  have s1 := pow_le_pow_left₀ (g0 1 2) (sub_le_iff_le_add.1 rb.2) 2
  --> s1 : g 1 2 ^ 2 ≤ (0.284 * B + 0.124 * A + 88e-3 * Tb + 0.22 * Ta + 2 * B) ^ 2
  have s2 := pow_le_pow_left₀ (g0 0 2) (sub_le_iff_le_add.1 ra.2) 2
  --> s2 : g 0 2 ^ 2 ≤ (0.15 * A + 0.124 * B + 88e-3 * Ta + 0.354 * Tb + 2 * A) ^ 2
  have s3 : 2 * g 0 2 ^ 2 + 2 * g 1 2 ^ 2 ≤ 10.9 * B ^ 2 + 16 * A ^ 2 + 8 * Ta ^ 2 + 8 * Tb ^ 2 := by
    linarith only [s1, s2, sq_nonneg ((1) * A + (-18040/280177) * Ta + (-193003/840531) * Tb + (-45818/280177) * B), sq_nonneg ((1) * Ta + (-1754962319/68817027707) * Tb + (-9609956939/68817027707) * B), sq_nonneg ((1) * Tb + (-19877739087/190302198268) * B), sq_nonneg ((1) * B)]
  have s4 : g 0 1 ^ 2 ≤ 0.2035 * O ^ 2 + 0.6 * A ^ 2 + 0.25 * Ta ^ 2 := by
    have Bb : B ≤ 0.07 := le_of_sq_le_sq (by linarith only [w1]) (by norm_num)
    have Tbb : Tb ≤ 0.1 := le_of_sq_le_sq (by linarith only [w5]) (by norm_num)
    have := pow_le_pow_left₀ (g0 0 1) (show _ ≤ 0.434 * O + 0.14 * A + 0.1 * Ta by linarith only [g01, m Fb O0, m Gb O0, m Bb A0, m Tbb Ta0]) 2
    --> this : g 0 1 ^ 2 ≤ (0.434 * O + 0.14 * A + 0.1 * Ta) ^ 2
    linarith only [this, sq_nonneg ((1) * A + (-35/1451) * Ta + (-1519/14510) * O), sq_nonneg ((1) * Ta + (-1302/6955) * O), sq_nonneg ((1) * O)]
  obtain ⟨r, er⟩ : ∃ r, r = 2 * A ^ 2 + 2 * B ^ 2 + 4 * O ^ 2 + 2 * S ^ 2 + 3 * Ta ^ 2 + 3 * Tb ^ 2 + Z ^ 2 := ⟨_, rfl⟩
  have s5 := pow_le_pow_left₀ (g0 2 2) (show _ ≤ 2 * (p + q) + r by linarith only [g22, er]) 2
  --> s5 : g 2 2 ^ 2 ≤ (2 * (p + q) + r) ^ 2
  have s6 := m (show 4 * (p + q) + r ≤ 0.132 by linarith only [gF, gG, er, w1, w2, w3, w4, w5, w6, w7, w8]) (show 0 ≤ r by rw [er]; /-> ⊢ 0 ≤ 2 * A ^ 2 + 2 * B ^ 2 + 4 * O ^ 2 + 2 * S ^ 2 + 3 * Ta ^ 2 + 3 * Tb ^ 2 + Z ^ 2 -/ positivity)
  --> s6 : r * (4 * (p + q) + r) ≤ r * 0.132
  have s7 := m (show 2 * G ^ 2 + ha ≤ 0.016 by linarith only [eha, w3, w4, w5, w6, w7, w8]) ha0
  --> s7 : ha * (2 * G ^ 2 + ha) ≤ ha * 16e-3
  have s8 := m (show 2 * F ^ 2 + hb ≤ 0.05 by linarith only [ehb, w1, w2, w4, w5, w7, w8]) hb0
  --> s8 : hb * (2 * F ^ 2 + hb) ≤ hb * 5e-2
  linarith only [y, eT, eY, eha, ehb, er, s3, s4, s5, s6, s7, s8, A2, B2, O2, S2, Ta2, Tb2, Z2]
lemma Gm_pair (on : ON o 2) {k} (hk : k < 2) {G} (t : tr G = G) : Gm (tO G (ten (o k) (o k))) (tO G (ten (o k) (o k))) = cmp G G := ex2 fun x y => by
  --> ⊢ ((Gm ((tO G) ((ten (o k)) (o k)))) ((tO G) ((ten (o k)) (o k)))) ![x, y] = ((cmp G) G) ![x, y]
  have : ∀ x, row x (tO G (ten (o k) (o k))) = ten (o k) (ten (col x (tr G)) (o k)) := fun x => ex3 fun _ _ _ => by simp; /-> ⊢ G ![x, x✝¹] * ((o k) ![x✝²] * (o k) ![x✝]) = (o k) ![x✝²] * (G ![x, x✝¹] * (o k) ![x✝]) -/ ring
  simp only [Gm_ap, this]; /-> ⊢ ⟪(ten (o k)) ((ten ((col x) (tr G))) (o k)), (ten (o k)) ((ten ((col y) (tr G))) (o k))⟫ = ((cmp G) G) ![x, y] -/ simp only [ten, tens_ip, on k hk k hk, cmp_ip, t, if_true, one_mul, mul_one]
end U
end

noncomputable section
open MeasureTheory Finset
namespace U
variable {o : ℕ → Sw 1} {V : Sw 1} {η α : ℝ}

/-! The Coulomb Hamiltonian itself. -/
def Qt (f g : Sw 4) : ℝ := ∑ j, ⟪TT j f, g⟫ + ∫ v, coulomb nuclei v * (f v * g v)
def nj (j : Fin 4) (f : Sw 4) : ℝ := √(kin j f + 4 * ‖f‖ ^ 2)
lemma VOk.coul (v : VOk V η α) (f g : Sw 4) : Integrable (fun v => coulomb nuclei v * (f v * g v)) ∧
    |Qt f g - ⟪H4 V f, g⟫| ≤ η * (9 * (nj 0 f * nj 0 g) + 10 * (nj 1 f * nj 1 g) + 11 * (nj 2 f * nj 2 g) + 12 * (nj 3 f * nj 3 g)) := by
  have k : ∀ {j d}, Har j d → ∀ X : Sw 4, (∀ v, X v = V ![d v] * f v) → ∃ x, HI volume (fun v => 1 / ‖d v‖ * (f v * g v)) (x + ⟪X, g⟫) ∧ Sc x 0 (η * (nj j f * nj j g)) := fun {j d} h X e => by
    --> j : Fin 4;  d : Cf 4 → Space;  h : Har j d;  X : Sw 4;  e : ∀ (v : Cf 4), X v = V ![d v] * f v
    --> ⊢ ∃ x, HI volume (fun v => 1 / ‖d v‖ * (f v * g v)) (x + ⟪X, g⟫) ∧ Sc x 0 (η * (nj j f * nj j g))
    obtain ⟨x, I, l⟩ := h.form f g v.pos (fun w => 1 / ‖d w‖ - V ![d w]) (by have := h.1.measurable; have := V.sm1.cont.measurable; fun_prop) fun _ => v.app _
    --> x : ℝ;  I : HI volume (fun v => (1 / ‖d v‖ - V ![d v]) * (f v * g v)) x
    --> l : |x| ≤ η * (√(kin j f + 4 * ‖f‖ ^ 2) * √(kin j g + 4 * ‖g‖ ^ 2))
    exact ⟨x, (I.add (hi_ip X g)).congr (fun _ => by rw [e]; ring) rfl, by simpa [Sc, nj] using l⟩
  choose a Ia la using fun j c => k (har_nuc j (zz (nC c))) (mAt j (shf V (zz (nC c))) f) fun _ => rfl
  --> a : Fin (3 + 1) → ℕ → ℝ
  --> Ia : ∀ (j : Fin (3 + 1)) (c : ℕ), HI volume (fun v => 1 / ‖v j - zz (nC c)‖ * (f v * g v)) (a j c + ⟪((mAt j) (shf V (zz (nC c)))) f, g⟫)
  --> la : ∀ (j : Fin (3 + 1)) (c : ℕ), Sc (a j c) 0 (η * (nj j f * nj j g))
  choose! b Ib lb using fun i j (h : i ≠ j) => k (har_ee h) (mV j i V f) fun _ => by rw [mV_ap, v.even]
  --> b : Fin (3 + 1) → Fin (3 + 1) → ℝ
  --> Ib : ∀ (i j : Fin (3 + 1)), i ≠ j → HI volume (fun v => 1 / ‖v i - v j‖ * (f v * g v)) (b i j + ⟪((mV j i) V) f, g⟫)
  --> lb : ∀ (i j : Fin (3 + 1)), i ≠ j → Sc (b i j) 0 (η * (nj i f * nj i g))
  have I := (HI.sum univ fun j _ => HI.sum (range 5) fun c _ => (Ia j c).mul (-nZ c)).add
    ((((((Ib 1 0 (by decide)).add (Ib 2 0 (by decide))).add (Ib 3 0 (by decide))).add (Ib 2 1 (by decide))).add (Ib 3 1 (by decide))).add (Ib 3 2 (by decide)))
  replace I := I.congr (g := fun v => coulomb nuclei v * (f v * g v)) (fun w => by
    --> w : Fin 4 → Space
    --> ⊢ ∑ i, ∑ i_1 ∈ range 5, -nZ i_1 * (1 / ‖w i - zz (nC i_1)‖ * (f w * g w)) + (1 / ‖w 1 - w 0‖ * (f w * g w) + 1 / ‖w 2 - w 0‖ * (f w * g w) + 1 / ‖w 3 - w 0‖ * (f w * g w) + 1 / ‖w 2 - w 1‖ * (f w * g w) + 1 / ‖w 3 - w 1‖ * (f w * g w) + 1 / ‖w 3 - w 2‖ * (f w * g w)) = coulomb nuclei w * (f w * g w)
    simp [coulomb, nuclei, Fin.sum_univ_four, sum_range_succ, nZ, nC, zz, show Iio (0 : Fin 4) = ∅ by decide, show Iio (1 : Fin 4) = {0} by decide, show Iio (2 : Fin 4) = {0, 1} by decide,
      show Iio (3 : Fin 4) = {0, 1, 2} by decide]; ring) rfl
  --> I : HI volume (fun v => coulomb nuclei v * (f v * g v)) (∑ i, ∑ i_1 ∈ range 5, -nZ i_1 * (a i i_1 + ⟪((mAt i) (shf V (zz (nC i_1)))) f, g⟫) + (b 1 0 + ⟪((mV 0 1) V) f, g⟫ + (b 2 0 + ⟪((mV 0 2) V) f, g⟫) + (b 3 0 + ⟪((mV 0 3) V) f, g⟫) + (b 2 1 + ⟪((mV 1 2) V) f, g⟫) + (b 3 1 + ⟪((mV 1 3) V) f, g⟫) + (b 3 2 + ⟪((mV 2 3) V) f, g⟫)))
  refine ⟨I.1, ?_⟩
  --> ⊢ |Qt f g - ⟪(H4 V) f, g⟫| ≤ η * (9 * (nj 0 f * nj 0 g) + 10 * (nj 1 f * nj 1 g) + 11 * (nj 2 f * nj 2 g) + 12 * (nj 3 f * nj 3 g))
  have s := fun j => (((((la j 0).sc (-4)).add ((la j 1).sc (-2))).add ((la j 2).sc (-1))).add ((la j 3).sc (-1))).add ((la j 4).sc (-1))
  --> s : ∀ (j : Fin (3 + 1)), Sc (-4 * a j 0 + -2 * a j 1 + -1 * a j 2 + -1 * a j 3 + -1 * a j 4) (-4 * 0 + -2 * 0 + -1 * 0 + -1 * 0 + -1 * 0) (|(-4)| * (η * (nj j f * nj j g)) + |(-2)| * (η * (nj j f * nj j g)) + |(-1)| * (η * (nj j f * nj j g)) + |(-1)| * (η * (nj j f * nj j g)) + |(-1)| * (η * (nj j f * nj j g)))
  have t := ((((s 0).add (s 1)).add (s 2)).add (s 3)).add
    ((((((lb 1 0 (by decide)).add (lb 2 0 (by decide))).add (lb 3 0 (by decide))).add (lb 2 1 (by decide))).add (lb 3 1 (by decide))).add (lb 3 2 (by decide)))
  refine le_trans (le_of_eq (congrArg _ ?_)) (le_trans t (le_of_eq (by norm_num; ring)))
  rw [Qt, I.2]; simp [H4, h1, Vn, Fin.sum_univ_four, sum_range_succ, nZ, inner_add_left, real_inner_smul_left]; ring
lemma Sy.nj {σ f} (h : Sy σ f) (s : σ ^ 2 = 1) (j) : nj j f = nm 4 16 f / 2 ∧ kin j f = kin 0 f := by
  have a : kin 1 f = kin 0 f := by rw [← kin_neg, ← h.a]; /-> ⊢ kin 1 (q01 f) = kin 0 f -/ exact pm_kin (Equiv.swap 0 1) f 0
  have b : kin 3 f = kin 2 f := by rw [← kin_neg, ← h.b]; /-> ⊢ kin 3 (q23 f) = kin 2 f -/ exact pm_kin (Equiv.swap 2 3) f 2
  have c : kin 2 f = kin 0 f := by rw [← one_mul (kin 2 f), ← s, ← kin_smul, ← h.c]; /-> ⊢ kin 2 (fl f) = kin 0 f -/ exact pm_kin (Equiv.swap 0 2 * Equiv.swap 1 3) f 0
  have d : kin j f = kin 0 f := by fin_cases j <;> simp [a, b, c]
  refine ⟨(sq_eq_sq₀ (Real.sqrt_nonneg _) (div_nonneg (nm_nn _ _ _) zero_le_two)).1 ?_, d⟩
  --> ⊢ √(kin j f + 4 * ‖f‖ ^ 2) ^ 2 = (nm 4 16 f / 2) ^ 2
  rw [div_pow, nm_sq _ (by norm_num), Real.sq_sqrt (by have := kin_nn j f; positivity), en_all, Fin.sum_univ_four, d, a, b, c]; /-> ⊢ kin 0 f + 4 * ‖f‖ ^ 2 = (kin 0 f + kin 0 f + kin 0 f + kin 0 f + 16 * ‖f‖ ^ 2) / 2 ^ 2 -/ ring
lemma VOk.near (v : VOk V η α) {σ f g} (h : Sy σ f) (k : Sy σ g) (s : σ ^ 2 = 1) : |Qt f g - ⟪H4 V f, g⟫| ≤ 10.5 * η * (nm 4 16 f * nm 4 16 g) :=
  (v.coul f g).2.trans (le_of_eq (by simp only [(h.nj s _).1, (k.nj s _).1]; /-> ⊢ η * (9 * (nm 4 16 f / 2 * (nm 4 16 g / 2)) + 10 * (nm 4 16 f / 2 * (nm 4 16 g / 2)) + 11 * (nm 4 16 f / 2 * (nm 4 16 g / 2)) + 12 * (nm 4 16 f / 2 * (nm 4 16 g / 2))) = 10.5 * η * (nm 4 16 f * nm 4 16 g) -/ ring))
def E0 : ℝ := (molecule 4 2 nuclei).groundEnergy - nuclearRepulsion nuclei
def QQ (f g : Sw 4) : ℝ := Qt f g - E0 * ⟪f, g⟫
lemma QQ_comm (f g) : QQ f g = QQ g f := by simp only [QQ, Qt, TT_adj _ f, real_inner_comm f, mul_comm (f _)]
lemma VOk.add (v : VOk V η α) (f g e) : QQ (f + g) e = QQ f e + QQ g e := by
  simp only [QQ, Qt, map_add, inner_add_left, sum_add_distrib, add_ap, add_mul, mul_add]; rw [integral_add (v.coul _ _).1 (v.coul _ _).1]; /-> ⊢ ∑ x, ⟪(TT x) f, e⟫ + ∑ x, ⟪(TT x) g, e⟫ + ((∫ (a : Fin 4 → Space), coulomb nuclei a * (f a * e a)) + ∫ (a : Fin 4 → Space), coulomb nuclei a * (g a * e a)) - (E0 * ⟪f, e⟫ + E0 * ⟪g, e⟫) = (∑ x, ⟪(TT x) f, e⟫ + ∫ (v : Fin 4 → Space), coulomb nuclei v * (f v * e v)) - E0 * ⟪f, e⟫ + ((∑ x, ⟪(TT x) g, e⟫ + ∫ (v : Fin 4 → Space), coulomb nuclei v * (g v * e v)) - E0 * ⟪g, e⟫) -/ ring
lemma Qt_smul (c : ℝ) (f e) : Qt (c • f) e = c * Qt f e ∧ Qt f (c • e) = c * Qt f e := by
  simp only [Qt, map_smul, real_inner_smul_left, real_inner_smul_right, smul_ap, mul_assoc, mul_left_comm _ c, integral_const_mul, ← mul_sum, mul_add, and_self]
lemma QQ_smul (c : ℝ) (f e) : QQ (c • f) e = c * QQ f e := by simp only [QQ, Qt_smul, real_inner_smul_left]; /-> ⊢ c * Qt f e - E0 * (c * ⟪f, e⟫) = c * (Qt f e - E0 * ⟪f, e⟫) -/ ring
lemma VOk.lin (v : VOk V η α) : (∀ f g e, QQ (f + g) e = QQ f e + QQ g e) ∧ (∀ f g e, QQ e (f + g) = QQ e f + QQ e g) ∧ (∀ f g e, QQ (f - g) e = QQ f e - QQ g e) ∧
    (∀ f g e, QQ e (f - g) = QQ e f - QQ e g) ∧ (∀ (c : ℝ) f e, QQ (c • f) e = c * QQ f e) ∧ ∀ (c : ℝ) f e, QQ e (c • f) = c * QQ e f := by
  have : ∀ f g e, QQ (f - g) e = QQ f e - QQ g e := fun f g e => by rw [eq_sub_iff_add_eq, ← v.add, sub_add_cancel]
  exact ⟨v.add, fun f g e => by simp only [QQ_comm e, v.add], this, fun f g e => by simp only [QQ_comm e, this], QQ_smul, fun c f e => by simp only [QQ_comm e, QQ_smul]⟩
lemma VOk.energy (v : VOk V η α) (f : Sw 4) : (molecule 4 2 nuclei).energy f = Qt f f + nuclearRepulsion nuclei * ‖f‖ ^ 2 := by
  refine ((((HI.sum univ fun j _ => (HI.sum univ fun k _ => hi_ip (DD j k f) (DD j k f)).mul (1 / 2)).add ⟨(v.coul f f).1, rfl⟩).add ((hi_ip f f).mul (nuclearRepulsion nuclei))).congr (fun w => ?_) ?_).2
  --> w : Cf 4
  --> ⊢ ∑ i, 1 / 2 * ∑ i_1, ((DD i i_1) f) w * ((DD i i_1) f) w + coulomb nuclei w * (f w * f w) + nuclearRepulsion nuclei * (f w * f w) = kinetic (molecule 4 2 nuclei).mass (⇑f) w + (molecule 4 2 nuclei).potential w * f w ^ 2
  · simp only [kinetic, molecule, DD, Dv_ap, ee, Fin.sum_univ_four, Fin.sum_univ_three]; ring
  --> ⊢ (∑ i, 1 / 2 * ∑ i_1, ⟪(DD i i_1) f, (DD i i_1) f⟫ + ∫ (x : Cf 4), coulomb nuclei x * (f x * f x)) + nuclearRepulsion nuclei * ⟪f, f⟫ = …
  · simp only [Qt, TT_ip, nsq]
lemma pauli_iff (f : Sw 4) : Pauli 2 f ↔ q01 f = -f ∧ q23 f = -f := by
  refine ⟨fun h => ⟨Sw.ext (h 0 1 (by decide) (by decide)), Sw.ext (h 2 3 (by decide) (by decide))⟩, fun ⟨a, b⟩ i j ne k x => ?_⟩
  --> x✝ : q01 f = -f ∧ q23 f = -f;  i j : Fin 4;  ne : i ≠ j;  k : ↑i < 2 ↔ ↑j < 2;  x : Fin 4 → Space
  --> a : q01 f = -f;  b : q23 f = -f  ⊢ f (x ∘ ⇑(Equiv.swap i j)) = -f x
  obtain e | e : Equiv.swap i j = Equiv.swap 0 1 ∨ Equiv.swap i j = Equiv.swap 2 3 := by revert i j; /-> ⊢ ∀ (i j : Fin 4), i ≠ j → (↑i < 2 ↔ ↑j < 2) → Equiv.swap i j = Equiv.swap 0 1 ∨ Equiv.swap i j = Equiv.swap 2 3 -/ decide
  · rw [e]; /-> ⊢ f (x ∘ ⇑(Equiv.swap 0 1)) = -f x -/ exact DFunLike.congr_fun a x
  · rw [e]; /-> ⊢ f (x ∘ ⇑(Equiv.swap 2 3)) = -f x -/ exact DFunLike.congr_fun b x
lemma Sw.bdd {n} (f : Sw n) : ∃ C, ∀ v, |f v| ≤ C := by simpa using f.sm.dec 0
lemma VOk.dense (v : VOk V η α) {c} (H : ∀ ψ, (molecule 4 2 nuclei).IsState ψ → c + nuclearRepulsion nuclei ≤ (molecule 4 2 nuclei).energy ψ) {f : Sw 4} (p : Pauli 2 f) : c * ⟪f, f⟫ ≤ Qt f f := by
  have cs : ∀ f : Sw 4, Pauli 2 f → HasCompactSupport f → c * ⟪f, f⟫ ≤ Qt f f := fun f p k => by
    --> p✝ : Pauli 2 ⇑f✝;  k : HasCompactSupport ⇑f
    by_cases z : f = 0; /-> z : f = 0 -/ · simp [z, Qt]
    --> z : ¬f = 0
    have n0 := norm_pos_iff.2 z
    --> n0 : 0 < ‖f‖
    have n1 : ‖‖f‖⁻¹ • f‖ = 1 := norm_smul_inv_norm z
    have := H (‖f‖⁻¹ • f : Sw 4) ⟨(Sw.sm _).temp.1, k.mul_left, fun i j a b x => by simp [p i j a b x], by rw [← nsq_def, n1, one_pow]⟩
    --> this : c + nuclearRepulsion nuclei ≤ (molecule 4 2 nuclei).energy ⇑(‖f‖⁻¹ • f)
    rw [v.energy, n1, (Qt_smul _ _ _).1, (Qt_smul _ _ _).2, one_pow, mul_one, add_le_add_iff_right, le_inv_mul_iff₀ n0, le_inv_mul_iff₀ n0] at this
    --> this : ‖f‖ * (‖f‖ * c) ≤ Qt f f
    rw [← nsq]; /-> ⊢ c * ‖f‖ ^ 2 ≤ Qt f f -/ linarith
  let b : ContDiffBump (0 : Space) := ⟨1, 2, one_pos, one_lt_two⟩
  have k : HasCompactSupport fun v : Cf 4 => ∏ j, b (v j) := HasCompactSupport.intro (isCompact_closedBall 0 2) fun v h => by
    --> v : Cf 4;  h : v ∉ Metric.closedBall 0 2  ⊢ ∏ j, ↑b (v j) = 0
    rw [mem_closedBall_zero_iff, pi_norm_le_iff_of_nonneg zero_le_two] at h; push Not at h; obtain ⟨j, h⟩ := h
    --> j : Fin 4;  h : 2 < ‖v j‖
    exact prod_eq_zero (mem_univ j) (b.zero_of_le_dist (by simpa using h.le))
  let χ : Sw 4 := ⟨fun v => ∏ j, b (v j), k.toSchwartzMap (contDiff_prod fun j _ => b.contDiff.comp (contDiff_apply ℝ Space j)), rfl⟩
  have χ0 : χ 0 = 1 := by show ∏ _j : Fin 4, b 0 = 1; rw [b.one_of_mem_closedBall (by simp [b])]; /-> ⊢ ∏ _j, 1 = 1 -/ simp
  let M : Sw 4 → Sw 4 → ℝ → Sw 4 := fun a f t => ⟨fun v => a (t • v) * f v, f.sm.tmul (a.sm.temp.comp (t • ContinuousLinearMap.id ℝ (Cf 4)).hasTemperateGrowth)⟩
  have Ma : ∀ a f t v, M a f t v = a (t • v) * f v := fun _ _ _ _ => rfl
  have ci : ∀ (a b : Sw 4) {g : Cf 4 → ℝ}, Integrable g → Continuous fun t : ℝ => ∫ v, mulS a b (t • v) * g v := fun a b g I => by
    --> k : HasCompactSupport fun v => ∏ j, ↑b✝ (v j);  a b : Sw 4;  g : Cf 4 → ℝ;  I : Integrable g volume
    --> ⊢ Continuous fun t => ∫ (v : Cf 4), ((mulS a) b) (t • v) * g v
    obtain ⟨C, hC⟩ := (mulS a b).bdd
    --> C : ℝ;  hC : ∀ (v : Cf 4), |((mulS a) b) v| ≤ C
    exact continuous_of_dominated (bound := fun v => C * ‖g v‖) (fun t => (Continuous.aestronglyMeasurable (by fun_prop)).mul I.1)
      (fun t => .of_forall fun v => by rw [norm_mul]; gcongr; exact hC _) (I.norm.const_mul C) (.of_forall fun v => by fun_prop)
  have cp : ∀ a b f g, Continuous fun t => ⟪M a f t, M b g t⟫ := fun a b f g => (ci a b (f.int2 g)).congr fun t => congrArg _ (funext fun v => by simp only [Ma, mulS_ap]; /-> p : Pauli 2 ⇑f✝;  k : HasCompactSupport fun v => ∏ j, ↑b✝ (v j);  a b g : Sw 4;  t : ℝ;  v : Cf 4  ⊢ a (t • v) * b (t • v) * (f v * g v) = a (t • v) * f v * (b (t • v) * g v) -/ ring)
  have dM : ∀ j k t, DD j k (M χ f t) = t • M (DD j k χ) f t + M χ (DD j k f) t := fun j k t => Sw.ext fun w =>
    (Dv_eq ((χ.line (t • w) (t • Pi.single j (ee k))).mul (f.line w (Pi.single j (ee k)))) fun s => by rw [Ma, smul_add, smul_comm]; rfl).trans (by simp [Ma, DD, Dv_ap, mul_assoc])
  have M0 : M χ f 0 = f := by ext; /-> v✝ : Cf 4  ⊢ (M χ f 0) v✝ = f v✝ -/ simp [Ma, χ0]
  have cQ : Continuous fun t => Qt (M χ f t) (M χ f t) := by
    simp only [Qt, TT_ip, dM, inner_add_left, inner_add_right, real_inner_smul_left, real_inner_smul_right]
    --> ⊢ Continuous fun t => ∑ x, 1 / 2 * ∑ x_1, (t * (t * ⟪M ((DD x x_1) χ) f t, M ((DD x x_1) χ) f t⟫) + t * ⟪M χ ((DD x x_1) f) t, M ((DD x x_1) χ) f t⟫ + (t * ⟪M ((DD x x_1) χ) f t, M χ ((DD x x_1) f) t⟫ + ⟪M χ ((DD x x_1) f) t, M χ ((DD x x_1) f) t⟫)) + ∫ (v : Fin 4 → Space), coulomb nuclei v * ((M χ f t) v * (M χ f t) v)
    refine Continuous.add (continuous_finsetSum _ fun j _ => continuous_const.mul (continuous_finsetSum _ fun k _ => ?_))
      ((ci χ χ (v.coul f f).1).congr fun t => congrArg _ (funext fun v => by simp only [Ma, mulS_ap]; /-> t : ℝ;  v : Cf 4  ⊢ χ (t • v) * χ (t • v) * (coulomb nuclei v * (f v * f v)) = coulomb nuclei v * (χ (t • v) * f v * (χ (t • v) * f v)) -/ ring))
    --> j : Fin 4;  x✝¹ : j ∈ univ;  k : Fin 3;  x✝ : k ∈ univ
    --> ⊢ Continuous fun t => t * (t * ⟪M ((DD j k) χ) f t, M ((DD j k) χ) f t⟫) + t * ⟪M χ ((DD j k) f) t, M ((DD j k) χ) f t⟫ + (t * ⟪M ((DD j k) χ) f t, M χ ((DD j k) f) t⟫ + ⟪M χ ((DD j k) f) t, M χ ((DD j k) f) t⟫)
    repeat' first | exact cp _ _ _ _ | exact continuous_id | apply Continuous.add | apply Continuous.mul
  rw [← M0]
  --> ⊢ c * ⟪M χ f 0, M χ f 0⟫ ≤ Qt (M χ f 0) (M χ f 0)
  refine le_on_closure (s := {0}ᶜ) (fun t z => cs _ (fun i j a b' x => ?_) (k.comp_smul z).mul_right) (continuous_const.mul (cp χ χ f f)).continuousOn cQ.continuousOn (by simp)
  --> t : ℝ;  z : t ∈ {0}ᶜ;  i j : Fin 4;  a : i ≠ j;  b' : ↑i < 2 ↔ ↑j < 2;  x : Fin 4 → Space
  --> ⊢ (M χ f t) (x ∘ ⇑(Equiv.swap i j)) = -(M χ f t) x
  rw [Ma, Ma, p i j a b' x, mul_neg]; /-> ⊢ -(χ (t • x ∘ ⇑(Equiv.swap i j)) * f x) = -(χ (t • x) * f x) -/ exact congrArg (fun y : ℝ => -(y * f x)) (Equiv.prod_comp (Equiv.swap i j) fun l : Fin 4 => (b (t • x l) : ℝ))
lemma VOk.ground (v : VOk V η α) (e1 : η ≤ 1e-7) {f : Sw 4} (p : Pauli 2 f) (z : f ≠ 0) : (∀ f : Sw 4, Pauli 2 f → 0 ≤ QQ f f) ∧
    ∀ ε > 0, ∃ ψ, (molecule 4 2 nuclei).IsState ψ ∧ (molecule 4 2 nuclei).energy ψ ≤ (molecule 4 2 nuclei).groundEnergy + ε := by
  constructor
  --> ⊢ ∀ (f : Sw 4), Pauli 2 ⇑f → 0 ≤ QQ f f
  · obtain ⟨A, hA⟩ := V.bdd; obtain ⟨B, hB⟩ := (Vn V).bdd
    --> A : ℝ;  hA : ∀ (v : Cf 1), |V v| ≤ A;  B : ℝ;  hB : ∀ (v : Cf 1), |(Vn V) v| ≤ B
    refine fun f p => sub_nonneg.2 (v.dense (fun ψ h => ?_) p)
    --> p✝ : Pauli 2 ⇑f✝;  z : f✝ ≠ 0;  ψ : (Fin 4 → Space) → ℝ;  h : (molecule 4 2 nuclei).IsState ψ
    --> ⊢ E0 + nuclearRepulsion nuclei ≤ (molecule 4 2 nuclei).energy ψ
    rw [E0, sub_add_cancel]; refine csInf_le ⟨-6 * A - 4 * B - 168 * η + nuclearRepulsion nuclei, ?_⟩ ⟨ψ, h, rfl⟩
    --> ⊢ -6 * A - 4 * B - 168 * η + nuclearRepulsion nuclei ∈ lowerBounds ((molecule 4 2 nuclei).energy '' {ψ | (molecule 4 2 nuclei).IsState ψ})
    rintro _ ⟨ψ, h, rfl⟩
    --> h✝ : (molecule 4 2 nuclei).IsState ψ✝;  h : ψ ∈ {ψ | (molecule 4 2 nuclei).IsState ψ}
    --> ⊢ -6 * A - 4 * B - 168 * η + nuclearRepulsion nuclei ≤ (molecule 4 2 nuclei).energy ψ
    obtain ⟨f, rfl⟩ : ∃ f : Sw 4, ⇑f = ψ := ⟨⟨ψ, h.2.1.toSchwartzMap h.1, rfl⟩, rfl⟩
    --> ⊢ -6 * A - 4 * B - 168 * η + nuclearRepulsion nuclei ≤ (molecule 4 2 nuclei).energy ⇑f
    have n : ‖f‖ ^ 2 = 1 := (nsq_def f).trans h.2.2.2
    have l : ∀ (X : Sw 4) (W : Cf 4 → ℝ) C, (∀ v, X v = W v * f v) → (∀ v, |W v| ≤ C) → -C ≤ ⟪X, f⟫ := fun X W C e b => by
      --> X : Sw 4;  W : Cf 4 → ℝ;  C : ℝ;  e : ∀ (v : Cf 4), X v = W v * f v;  b : ∀ (v : Cf 4), |W v| ≤ C
      --> ⊢ -C ≤ ⟪X, f⟫
      have := ((hi_ip f f).mul (-C)).le (hi_ip X f) fun v => by rw [e]; /-> v : Cf 4  ⊢ -C * (f v * f v) ≤ W v * f v * f v -/ nlinarith [(abs_le.1 (b v)).1, mul_self_nonneg (f v)]
      --> this : -C * ⟪f, f⟫ ≤ ⟪X, f⟫
      rwa [← nsq, n, mul_one] at this
    have a := fun i j => l (mV i j V f) _ A (mV_ap _ _ _ _) fun _ => hA _
    --> a : ∀ (i j : Fin 4), -A ≤ ⟪((mV i j) V) f, f⟫
    have b := fun j => l (mAt j (Vn V) f) _ B (mAt_ap _ _ _) fun _ => hB _
    --> b : ∀ (j : Fin 4), -B ≤ ⟪((mAt j) (Vn V)) f, f⟫
    have c := (abs_le.1 (v.coul f f).2).1
    --> c : -(η * (9 * (nj 0 f * nj 0 f) + 10 * (nj 1 f * nj 1 f) + 11 * (nj 2 f * nj 2 f) + 12 * (nj 3 f * nj 3 f))) ≤ Qt f f - ⟪(H4 V) f, f⟫
    have d := fun j => mul_le_mul_of_nonneg_right e1 (kin_nn j f)
    --> d : ∀ (j : Fin 4), η * kin j f ≤ 1e-7 * kin j f
    simp only [show ∀ j, nj j f * nj j f = kin j f + 4 from fun j => by rw [nj, Real.mul_self_sqrt (by have := kin_nn j f; positivity), n, mul_one], H4, h1, LinearMap.add_apply, inner_add_left, ← kin_eq] at c
    --> c : -(η * (9 * (kin 0 f + 4) + 10 * (kin 1 f + 4) + 11 * (kin 2 f + 4) + 12 * (kin 3 f + 4))) ≤ Qt f f - (kin 0 f + ⟪((mAt 0) (Vn V)) f, f⟫ + (kin 1 f + ⟪((mAt 1) (Vn V)) f, f⟫) + (kin 2 f + ⟪((mAt 2) (Vn V)) f, f⟫) + (kin 3 f + ⟪((mAt 3) (Vn V)) f, f⟫) + (⟪((mV 0 1) V) f, f⟫ + ⟪((mV 0 2) V) f, f⟫ + ⟪((mV 0 3) V) f, f⟫ + ⟪((mV 1 2) V) f, f⟫ + ⟪((mV 1 3) V) f, f⟫ + ⟪((mV 2 3) V) f, f⟫))
    rw [v.energy, n]; /-> ⊢ -6 * A - 4 * B - 168 * η + nuclearRepulsion nuclei ≤ Qt f f + nuclearRepulsion nuclei * 1 -/ linarith [a 0 1, a 0 2, a 0 3, a 1 2, a 1 3, a 2 3, b 0, b 1, b 2, b 3, d 0, d 1, d 2, d 3, kin_nn 0 f, kin_nn 1 f, kin_nn 2 f, kin_nn 3 f]
  --> ⊢ ∀ ε > 0, ∃ ψ, (molecule 4 2 nuclei).IsState ψ ∧ (molecule 4 2 nuclei).energy ψ ≤ (molecule 4 2 nuclei).groundEnergy + ε
  intro ε e0
  --> ε : ℝ;  e0 : ε > 0
  have ne : ((molecule 4 2 nuclei).energy '' {ψ | (molecule 4 2 nuclei).IsState ψ}).Nonempty := by
    by_contra k
    --> k : ¬((molecule 4 2 nuclei).energy '' {ψ | (molecule 4 2 nuclei).IsState ψ}).Nonempty  ⊢ False
    have := v.dense (c := (Qt f f + 1) / ⟪f, f⟫) (fun ψ h => absurd ⟨_, ψ, h, rfl⟩ k) p
    --> this : (Qt f f + 1) / ⟪f, f⟫ * ⟪f, f⟫ ≤ Qt f f
    rw [div_mul_cancel₀ _ (inner_self_ne_zero.2 z)] at this; /-> this : Qt f f + 1 ≤ Qt f f -/ linarith
  obtain ⟨_, ⟨ψ, h, rfl⟩, l⟩ := Real.lt_sInf_add_pos ne e0
  --> ψ : (Fin 4 → Space) → ℝ;  h : ψ ∈ {ψ | (molecule 4 2 nuclei).IsState ψ}
  --> l : (molecule 4 2 nuclei).energy ψ < sInf ((molecule 4 2 nuclei).energy '' {ψ | (molecule 4 2 nuclei).IsState ψ}) + ε
  exact ⟨ψ, h, l.le⟩
lemma Sy.pauli {σ f} (h : Sy σ f) : Pauli 2 f := (pauli_iff f).2 ⟨h.a, h.b⟩
/-- It is enough to bound the quantity for nearly minimising functions that are even under the exchange of spins. -/
theorem VOk.claim (v : VOk V η α) (e1 : η ≤ 1e-7) {y : Sw 4} (sy : Sy 1 y) (z : y ≠ 0) {lo hi L U : ℝ} (l : L < lo) (u : hi < U) (T : ∀ f, Sy (-1) f → ‖f‖ ^ 2 ≤ 100 * QQ f f)
    (H : ∃ ε > 0, ∀ f, Sy 1 f → 1 / 2 ≤ ‖f‖ ^ 2 → QQ f f ≤ ε → (8 - hi) * ‖f‖ ^ 4 ≤ ‖gam f‖ ^ 2 ∧ ‖gam f‖ ^ 2 ≤ (8 - lo) * ‖f‖ ^ 4) (l8 : lo ≤ 8) (h0 : 0 ≤ hi) : Claim L ∧ ¬Claim U := by
  obtain ⟨pos, ex⟩ := v.ground e1 sy.pauli z
  --> pos : ∀ (f : Sw 4), Pauli 2 ⇑f → 0 ≤ QQ f f
  --> ex : ∀ ε > 0, ∃ ψ, (molecule 4 2 nuclei).IsState ψ ∧ (molecule 4 2 nuclei).energy ψ ≤ (molecule 4 2 nuclei).groundEnergy + ε
  obtain ⟨ε, e0, H⟩ := H
  --> ε : ℝ;  e0 : ε > 0
  --> H : ∀ (f : Sw 4), Sy 1 f → 1 / 2 ≤ ‖f‖ ^ 2 → QQ f f ≤ ε → (8 - hi) * ‖f‖ ^ 4 ≤ ‖gam f‖ ^ 2 ∧ ‖gam f‖ ^ 2 ≤ (8 - lo) * ‖f‖ ^ 4
  obtain ⟨t, t0, t1, t2, t3⟩ : ∃ t : ℝ, 0 < t ∧ t ≤ 1 / 2 ∧ t ≤ (lo - L) / 100 ∧ t ≤ (U - hi) / 100 :=
    ⟨min (1 / 2) (min ((lo - L) / 100) ((U - hi) / 100)), by simp [l, u], by simp, by simp, by simp⟩
  have e2 : 0 < min ε (t ^ 2 / 100) := by positivity
  have key : ∀ ψ, (molecule 4 2 nuclei).IsState ψ → (molecule 4 2 nuclei).energy ψ ≤ (molecule 4 2 nuclei).groundEnergy + min ε (t ^ 2 / 100) → L ≤ unpaired ψ ∧ unpaired ψ ≤ U - t := fun ψ h k => by
    --> ψ : (Fin 4 → Space) → ℝ;  h : (molecule 4 2 nuclei).IsState ψ
    --> k : (molecule 4 2 nuclei).energy ψ ≤ (molecule 4 2 nuclei).groundEnergy + min ε (t ^ 2 / 100)
    --> ⊢ L ≤ unpaired ψ ∧ unpaired ψ ≤ U - t
    obtain ⟨f, rfl⟩ : ∃ f : Sw 4, ⇑f = ψ := ⟨⟨ψ, h.2.1.toSchwartzMap h.1, rfl⟩, rfl⟩
    --> ⊢ L ≤ unpaired ⇑f ∧ unpaired ⇑f ≤ U - t
    have n : ‖f‖ ^ 2 = 1 := (nsq_def f).trans h.2.2.2
    have q : QQ f f ≤ min ε (t ^ 2 / 100) := by rw [v.energy, n] at k; rw [QQ, ← nsq, n, E0]; /-> k : Qt f f + nuclearRepulsion nuclei * 1 ≤ (molecule 4 2 nuclei).groundEnergy + min ε (t ^ 2 / 100)  ⊢ Qt f f - ((molecule 4 2 nuclei).groundEnergy - nuclearRepulsion nuclei) * 1 ≤ min ε (t ^ 2 / 100) -/ linarith
    obtain ⟨p1, p2⟩ := (pauli_iff f).1 h.2.2.1
    --> p1 : q01 f = -f;  p2 : q23 f = -f
    have r1 : q01 (fl f) = -fl f := by rw [← map_neg, ← p2]; /-> ⊢ q01 (fl f) = fl (q23 f) -/ pw4
    have r2 : q23 (fl f) = -fl f := by rw [← map_neg, ← p1]; /-> ⊢ q23 (fl f) = fl (q01 f) -/ pw4
    have r3 : fl (fl f) = f := by pw4
    obtain ⟨s, a, hs, ha, rfl⟩ : ∃ s a, Sy 1 s ∧ Sy (-1) a ∧ f = s + a := by
      refine ⟨(1 / 2 : ℝ) • (f + fl f), (1 / 2 : ℝ) • (f - fl f), ?_, ?_, by module⟩ <;> constructor <;> simp only [map_smul, map_add, map_sub, p1, p2, r1, r2, r3] <;> module
    --> ⊢ L ≤ unpaired ⇑(s + a) ∧ unpaired ⇑(s + a) ≤ U - t
    have o1 : ⟪a, s⟫ = 0 := by have := hs.ic a; rw [ha.c, real_inner_smul_left] at this; /-> this : -1 * ⟪a, s⟫ = ⟪a, s⟫ -/ linarith
    have o2 : QQ (fl s) (fl a) = QQ s a := by
      simp only [QQ, Qt, fl, pm_ip]; congr 2
      --> ⊢ ∑ j, ⟪(TT j) ((pm (Equiv.swap 0 2 * Equiv.swap 1 3)) s), (pm (Equiv.swap 0 2 * Equiv.swap 1 3)) a⟫ = ∑ j, ⟪(TT j) s, a⟫
      · rw [← Equiv.sum_comp (Equiv.swap 0 2 * Equiv.swap 1 3)]; /-> ⊢ ∑ i, ⟪(TT ((Equiv.swap 0 2 * Equiv.swap 1 3) i)) …, …⟫ = ∑ j, ⟪(TT j) s, a⟫ -/ simp only [pm_TT, pm_ip]
      --> ⊢ ∫ (v : Fin 4 → Space), coulomb nuclei v * (((pm (Equiv.swap 0 2 * Equiv.swap 1 3)) s) v * ((pm (Equiv.swap 0 2 * Equiv.swap 1 3)) a) v) = ∫ (v : Fin 4 → Space), coulomb nuclei v * (s v * a v)
      rw [← int_perm (Equiv.swap 0 2 * Equiv.swap 1 3) fun v => coulomb nuclei v * (s v * a v)]; congr 1; ext w; congr 1
      --> w : Fin 4 → Space  ⊢ coulomb nuclei w = coulomb nuclei (w ∘ ⇑(Equiv.swap 0 2 * Equiv.swap 1 3))
      rw [eta4 (w ∘ _)]; change _ = coulomb nuclei ![w 2, w 3, w 0, w 1]
      --> ⊢ coulomb nuclei w = coulomb nuclei ![w 2, w 3, w 0, w 1]
      simp [coulomb, Fin.sum_univ_four, show Iio (0 : Fin 4) = ∅ by decide, show Iio (1 : Fin 4) = {0} by decide, show Iio (2 : Fin 4) = {0, 1} by decide,
        show Iio (3 : Fin 4) = {0, 1, 2} by decide, norm_sub_rev (w 0), norm_sub_rev (w 1) (w 2), norm_sub_rev (w 1) (w 3)]; ring
    simp only [hs.c, ha.c, v.lin] at o2 q
    --> o2 : 1 * (-1 * QQ s a) = QQ s a;  q : QQ s s + QQ s a + (QQ a s + QQ a a) ≤ min ε (t ^ 2 / 100)
    rw [QQ_comm a s, le_min_iff] at q
    --> q : QQ s s + QQ s a + (QQ s a + QQ a a) ≤ ε ∧ QQ s s + QQ s a + (QQ s a + QQ a a) ≤ t ^ 2 / 100
    have qa := pos a ha.pauli; have qs := pos s hs.pauli
    --> qa : 0 ≤ QQ a a;  qs : 0 ≤ QQ s s
    have na : ‖a‖ ≤ t := le_of_sq_le_sq (by linarith [T a ha, q.2]) t0.le
    have ns : ‖s‖ ^ 2 = 1 - ‖a‖ ^ 2 := by rw [norm_add_sq_real, real_inner_comm, o1] at n; /-> n : ‖s‖ ^ 2 + 2 * 0 + ‖a‖ ^ 2 = 1 -/ linarith
    have a0 := norm_nonneg a
    --> a0 : 0 ≤ ‖a‖
    have a2 : ‖a‖ ^ 2 ≤ t / 2 := by nlinarith only [na, a0, t1]
    obtain ⟨b1, b2⟩ := H s hs (by linarith) (by linarith [q.1])
    --> b1 : (8 - hi) * ‖s‖ ^ 4 ≤ ‖gam s‖ ^ 2;  b2 : ‖gam s‖ ^ 2 ≤ (8 - lo) * ‖s‖ ^ 4
    have n1 : ‖s + a‖ ≤ 1 := le_of_sq_le_sq (by linarith) zero_le_one
    have s1 : ‖s‖ ≤ 1 := le_of_sq_le_sq (by linarith [sq_nonneg ‖a‖]) zero_le_one
    have d := (gam_diff s a).trans (show _ ≤ 4 * (t * (1 + 1)) by gcongr)
    --> d : |‖gam (s + a)‖ - ‖gam s‖| ≤ 4 * (t * (1 + 1))
    have := abs_le.1 ((abs_mul _ _).le.trans (mul_le_mul d (show |‖gam (s + a)‖ + ‖gam s‖| ≤ 8 by
      rw [abs_of_nonneg (by positivity)]; linarith [gam_norm s, gam_norm (s + a), sq_nonneg ‖a‖]) (abs_nonneg _) (by positivity)))
    --> this : -(4 * (t * (1 + 1)) * 8) ≤ (‖gam (s + a)‖ - ‖gam s‖) * (‖gam (s + a)‖ + ‖gam s‖) ∧ (‖gam (s + a)‖ - ‖gam s‖) * (‖gam (s + a)‖ + ‖gam s‖) ≤ 4 * (t * (1 + 1)) * 8
    have s4 : ‖s‖ ^ 4 ≤ 1 := pow_le_one₀ (norm_nonneg _) s1
    have s5 : 1 - t ≤ ‖s‖ ^ 4 := by rw [show ‖s‖ ^ 4 = (‖s‖ ^ 2) ^ 2 by ring, ns]; /-> ⊢ 1 - t ≤ (1 - ‖a‖ ^ 2) ^ 2 -/ linarith [sq_nonneg (‖a‖ ^ 2)]
    rw [unpaired_eq]; /-> ⊢ L ≤ 8 - ‖gam (s + a)‖ ^ 2 ∧ 8 - ‖gam (s + a)‖ ^ 2 ≤ U - t -/ constructor <;> linarith [this.1, this.2, mul_le_mul_of_nonneg_left s4 (sub_nonneg.2 l8), mul_le_mul_of_nonneg_left s4 h0]
  have ub : ∀ a ∈ {a | ∃ ε > 0, ∀ ψ, (molecule 4 2 nuclei).IsState ψ → (molecule 4 2 nuclei).energy ψ ≤ (molecule 4 2 nuclei).groundEnergy + ε → a ≤ unpaired ψ}, a ≤ U - t := by
    rintro a ⟨δ, d0, k⟩
    --> a δ : ℝ;  d0 : δ > 0
    --> k : ∀ (ψ : (Fin 4 → Space) → ℝ), (molecule 4 2 nuclei).IsState ψ → (molecule 4 2 nuclei).energy ψ ≤ (molecule 4 2 nuclei).groundEnergy + δ → a ≤ unpaired ψ
    obtain ⟨ψ, h, l⟩ := ex _ (lt_min d0 e2)
    --> ψ : (Fin 4 → Space) → ℝ;  h : (molecule 4 2 nuclei).IsState ψ
    --> l : (molecule 4 2 nuclei).energy ψ ≤ (molecule 4 2 nuclei).groundEnergy + min δ (min ε (t ^ 2 / 100))
    exact (k ψ h (l.trans (by simp))).trans (key ψ h (by linarith [min_le_right δ (min ε (t ^ 2 / 100))])).2
  have mem : L ∈ {a | ∃ ε > 0, ∀ ψ, (molecule 4 2 nuclei).IsState ψ → (molecule 4 2 nuclei).energy ψ ≤ (molecule 4 2 nuclei).groundEnergy + ε → a ≤ unpaired ψ} := ⟨_, e2, fun ψ a b => (key ψ a b).1⟩
  exact ⟨le_csSup ⟨_, ub⟩ mem, not_le.2 ((csSup_le ⟨_, mem⟩ ub).trans_lt (by linarith))⟩
end U
end

noncomputable section
open MeasureTheory Finset
namespace U
lemma sum2 {E : Type} [AddCommMonoid E] (f : ℕ → E) : ∑ k ∈ range 2, f k = f 0 + f 1 := by simp [sum_range_succ]
section ham
variable {o : ℕ → Sw 1} {V : Sw 1} (ev : ∀ x y, V ![x - y] = V ![y - x])
include ev
set_option maxHeartbeats 800000 in
theorem resid (on : ON o 2) {e} (h : Sy 1 e) {G F w} (oG : Orth o G) (oF : Orth o F) (ow : Orth o w) (tG : tr G = G) (tF : tr F = F) (E EG : ℝ) (U : Sw 1) :
    ⟪H4 V (Pm o 1 G F w + tO G F), e⟫ - E * ⟪Pm o 1 G F w + tO G F, e⟫ = R0 o V E G F w * b0 o e +
      2 * b1 o e 1 (Q1 o (Rs o V 0 1 G F w)) - 2 * b1 o e 0 (Q1 o (Rs o V 1 0 F G (tr w))) +
      Db o e (Q2 o (sym (Rd o V E 0 1 G F w))) (Q2 o (sym (Rd o V E 1 0 F G (tr w)))) (Q2 o (Rw o V E G F w)) -
      2 * b3 o e 0 (Q3 o (Rt o V 0 1 0 U G F w)) - 2 * b3 o e 1 (Q3 o (Rt o V 1 0 U 0 F G (tr w))) +
      (Bo e F (Q2 o (sym (Rq o V EG 0 0 G))) + Bo e G (Q2 o (sym (Rq o V (E - EG) 1 U F))) + 2 * (Bs e w (Q2 o (KV o V 0 1)) - Bo e w (tr (Q2 o (KV o V 0 1))))) +
      2 * (⟪X6' o V U G F, e⟫ - ⟪q12 (q23 (X6' o V U G F)), e⟫) := by
  have k3 : ∀ X k, B3 e X (o k) = b3 o e k X := fun _ _ => rfl
  have ko : ∀ X k l, Bo e X (ten (o k) (o l)) = bo o e k l X := fun _ _ _ => rfl
  have A : ⟪H4 V (tO (ten (o 0) (o 0)) (ten (o 1) (o 1))), e⟫ = bo o e 1 1 (H2 V (ten (o 0) (o 0))) + bo o e 0 0 (H2 V (ten (o 1) (o 1))) +
      2 * bs o e (KV o V 0 1) - 2 * bo o e 1 0 (KV o V 0 1) := by
    have : (mV 0 1 V + mV 0 3 V + mV 1 2 V + mV 2 3 V : Sw 4 →ₗ[ℝ] Sw 4) (tO (ten (o 0) (o 0)) (ten (o 1) (o 1))) =
        tS (KV o V 0 1) (ten (o 0) (o 1)) + q23 (tO (KV o V 0 1) (ten (o 1) (o 0))) + fl (tS (KV o V 0 1) (ten (o 0) (o 1)) + q23 (tO (KV o V 0 1) (ten (o 1) (o 0)))) :=
      ex4 fun x y z w => by simp [KV, ev z y]; /-> ow : Orth o w✝;  x y z w : Space  ⊢ (long) -/ ring
    rw [H4_tO, this]; simp only [inner_add_left, h.ic, h.ib, Bo_eq, Bs_eq, h.Bo_c (ten _ _) (H2 _ _), bo, bs, LinearMap.flip_apply]; ring
  have B : ∀ u p q, ⟪H4 V (tO u (ten (o p) (o q))), e⟫ = bo o e p q (H2 V u) + Bo e u (H2 V (ten (o p) (o q))) -
      b3 o e q (chV V (o p) u + p12 (chV V (o p) (tr u))) - b3 o e p (chV V (o q) (tr u) + p12 (chV V (o q) u)) := fun u p q => by
    --> u : Sw 2;  p q : ℕ
    --> ⊢ ⟪(H4 V) ((tO u) ((ten (o p)) (o q))), e⟫ = (bo o e p q) ((H2 V) u) + ((Bo e) u) ((H2 V) ((ten (o p)) (o q))) - (b3 o e q) ((chV V (o p)) u + p12 ((chV V (o p)) (tr u))) - (b3 o e p) ((chV V (o q)) (tr u) + p12 ((chV V (o q)) u))
    have : (mV 0 1 V + mV 0 3 V + mV 1 2 V + mV 2 3 V : Sw 4 →ₗ[ℝ] Sw 4) (tO u (ten (o p) (o q))) =
        q01 (t31 (chV V (o p) u + p12 (chV V (o p) (tr u))) (o q)) + fl (q01 (t31 (chV V (o q) (tr u) + p12 (chV V (o q) u)) (o p))) :=
      ex4 fun x y z w => by simp [chV, ev y x, ev w x, ev w z]; ring
    rw [H4_tO, this]; simp only [inner_add_left, h.ic, h.ia, Bo_eq, B3_eq, k3, ko]; /-> ⊢ … + (-… + -…) = (bo o e p q) ((H2 V) u) + ((Bo e) u) ((H2 V) ((ten (o p)) (o q))) - (b3 o e q) ((chV V (o p)) u + p12 ((chV V (o p)) (tr u))) - (b3 o e p) ((chV V (o q)) (tr u) + p12 ((chV V (o q)) u)) -/ ring
  have C : ⟪H4 V (tS w (ten (o 0) (o 1))), e⟫ = bs o e (H2 V w) + Bs e w (H2 V (ten (o 0) (o 1))) +
      b3 o e 1 (p12 (p01 (chV V (o 0) w)) + p01 (p12 (p01 (chV V (o 0) (tr w))))) - b3 o e 0 (p12 (p01 (chV V (o 1) w)) + p01 (p12 (p01 (chV V (o 1) (tr w))))) := by
    have : (mV 0 2 V + mV 0 3 V + mV 1 2 V + mV 1 3 V : Sw 4 →ₗ[ℝ] Sw 4) (tS w (ten (o 0) (o 1))) = t31 (p12 (p01 (chV V (o 0) w)) + p01 (p12 (p01 (chV V (o 0) (tr w))))) (o 1) +
        q23 (t31 (p12 (p01 (chV V (o 1) w)) + p01 (p12 (p01 (chV V (o 1) (tr w))))) (o 0)) :=
      ex4 fun x y z w => by simp [chV, ev z x, ev w x, ev w y, ev z y]; ring
    rw [H4_tS, this]; simp only [inner_add_left, h.ib, Bs_eq, B3_eq, k3, bs, LinearMap.flip_apply]; /-> ⊢ ((Bs e) ((H2 V) w)) ((ten (o 0)) (o 1)) + … + (… + -…) = ((Bs e) ((H2 V) w)) ((ten (o 0)) (o 1)) + ((Bs e) w) ((H2 V) ((ten (o 0)) (o 1))) + (b3 o e 1) (p12 (p01 ((chV V (o 0)) w)) + p01 (p12 (p01 ((chV V (o 0)) (tr w))))) - (b3 o e 0) (p12 (p01 ((chV V (o 1)) w)) + p01 (p12 (p01 ((chV V (o 1)) (tr w))))) -/ ring
  have D : ⟪H4 V (tO G F), e⟫ = Bo e F (H2 V G) + Bo e G (H2 V F) + 2 * Bo e G (sym (mAt 0 U F)) + 2 * (⟪X6' o V U G F, e⟫ - ⟪q12 (q23 (X6' o V U G F)), e⟫) +
      2 * ∑ k ∈ range 2, ∑ l ∈ range 2, (Bs e (cmp G (rg o V k l F)) (ten (o k) (o l)) - bo o e l k (cmp G (rg o V k l F))) := by
    have sF : ∀ x y, F ![x, y] = F ![y, x] := fun x y => by rw [← tr_ap, tF]
    have sG : ∀ x y, G ![x, y] = G ![y, x] := fun x y => by rw [← tr_ap, tG]
    have : (mV 0 1 V + mV 0 3 V + mV 1 2 V + mV 2 3 V : Sw 4 →ₗ[ℝ] Sw 4) (tO G F) = (2 : ℝ) • tO G (sym (mAt 0 U F)) +
        (X6 V U G F + q23 (q12 (q23 (X6 V U G F)))) + fl (X6 V U G F + q23 (q12 (q23 (X6 V U G F)))) :=
      ex4 fun x y z w => by simp [X6, sym_eq, ev z y, sG z x, sF w y]; /-> ow : Orth o w✝;  C : ⟪(H4 V) ((tS w✝) ((ten (o 0)) (o 1))), e⟫ = (bs o e) ((H2 V) w✝) + ((Bs e) w✝) ((H2 V) ((ten (o 0)) (o 1))) + (b3 o e 1) (p12 (p01 ((chV V (o 0)) w✝)) + p01 (p12 (p01 ((chV V (o 0)) (tr w✝))))) - (b3 o e 0) (p12 (p01 ((chV V (o 1)) w✝)) + p01 (p12 (p01 ((chV V (o 1)) (tr w✝)))));  x y z w : Space  ⊢ (long) -/ ring
    have t : ∀ A B, q12 (q23 (tS A B)) = tO A (tr B) := fun _ _ => by pw4
    rw [H4_tO, this]
    --> ⊢ ⟪(tO ((H2 V) G)) F + (tO G) ((H2 V) F) + (2 • (tO G) (sym (((mAt 0) U) F)) + (X6 V U G F + q23 (q12 (q23 (X6 V U G F)))) + fl (X6 V U G F + q23 (q12 (q23 (X6 V U G F))))), e⟫ = …
    simp only [X6', sum_range_succ, sum_range_zero, zero_add, map_sub q23, map_sub q12, map_add q23, map_add q12, t, inner_add_left, inner_sub_left, real_inner_smul_left, h.ic, h.ib, Bo_eq, Bs_eq,
      h.Bo_c (H2 V G), h.Bs_c (ten _ _) (cmp _ _), h.Bo_c (ten _ _) (tr _), ko, h.bo_tr]; ring
  have QG : ∀ {A B} (k l), Orth o A → Orth o B → Q2 o (cmp A (rg o V k l B)) = cmp A (rg o V k l B) := fun {A B} k l a b => by
    --> A B : Sw 2;  k l : ℕ;  a : Orth o A;  b : Orth o B
    --> ⊢ (Q2 o) ((cmp A) (rg o V k l B)) = (cmp A) (rg o V k l B)
    have z : ∀ {A} X, Orth o A → Pr o 2 0 2 (cmp A X) = cmp A X := fun {A} X a => by
      --> a✝ : Orth o A✝;  X : Sw 2  ⊢ (Pr o 2 0 2) ((cmp A) X) = (cmp A) X
      conv_rhs => rw [← (a.pr on 0 le_rfl).trans (if_pos rfl)]
      --> ⊢ (Pr o 2 0 2) ((cmp A) X) = (cmp ((Pr o 2 0 2) A)) X
      refine Pr_nat (cmp.flip X) (fun p f => ?_) 2 A
      --> p : Sw 1;  f : Sw (1 + 1)  ⊢ (Rk 0 p p) ((cmp.flip X) f) = (cmp.flip X) ((Rk 0 p p) f)
      show Rk (n := 1) 0 p p (cmp f X) = cmp (Rk 0 p p f) X
      rw [Rk_0, Rk_0, con_cmp]
      --> ⊢ (ten p) ((con ((con p) f)) X) = (cmp ((ten p) ((con p) f))) X
      exact ex2 fun _ _ => by rw [ten_ap, con_ap, cmp_ap]; /-> x✝¹ x✝ : Space  ⊢ p ![x✝¹] * ∫ (x : Space), ((con p) f) ![x] * X ![x, x✝] = ∫ (y : Space), ((ten p) ((con p) f)) ![x✝¹, y] * X ![y, x✝] -/ simp only [ten_ap, mul_assoc, integral_const_mul]
    have := Gam_tr (o := o) ev k l (tr A) B; rw [tr_tr] at this
    --> this : tr ((cmp (tr B)) (rg o V l k (tr A))) = (cmp A) (rg o V k l B)
    have y : Pr o 2 1 2 (cmp A (rg o V k l B)) = cmp A (rg o V k l B) := by
      rw [← this]; /-> ⊢ (Pr o 2 1 2) (tr ((cmp (tr B)) (rg o V l k (tr A)))) = tr ((cmp (tr B)) (rg o V l k (tr A))) -/ exact (Pr_pm (Equiv.swap 0 1) 0 2 _).trans (congrArg _ (z _ b.tr))
    rw [Q2, P2, LinearMap.comp_apply, y, z _ a]
  have Gt : ∀ k l, cmp F (rg o V k l G) = tr (cmp G (rg o V l k F)) := fun k l => by simpa [tF, tG] using (Gam_tr (o := o) ev k l F G).symm
  have sS : ∀ {u}, tr u = u → ss o V 1 0 u = ss o V 0 1 u := fun {u} t => by
    --> u : Sw 2;  t : tr u = u  ⊢ ss o V 1 0 u = ss o V 0 1 u
    simp only [ss, nn, con_adj]; /-> ⊢ ⟪((mV 0 1) V) u, (ten (o 1)) (o 0)⟫ = ⟪((mV 0 1) V) u, (ten (o 0)) (o 1)⟫ -/ rw [← tr_ten, ← tr_adj, tr_mV ev, t]
  have s1 : ∀ {u}, tr u = u → bs o e u = 0 := fun {u} t => by have := h.bs_tr (o := o) u; rw [t] at this; /-> u : Sw 2;  t : tr u = u;  this : (bs o e) u = -(bs o e) u  ⊢ (bs o e) u = 0 -/ linarith
  have s2 : ∀ {u}, tr u = u → bo o e 0 1 u = bo o e 1 0 u := fun {u} t => by rw [← h.bo_tr, t]
  have s3 : ∀ {u}, tr u = u → ∀ k f, b3 o e k (p12 (p01 (ten f u))) = 0 := fun {u} t k f => by have := h.b3_tr (o := o) k f u; rw [t] at this; /-> u : Sw 2;  t : tr u = u;  k : ℕ;  f : Sw 1;  this : (b3 o e k) (p12 (p01 ((ten f) u))) = -(b3 o e k) (p12 (p01 ((ten f) u)))  ⊢ (b3 o e k) (p12 (p01 ((ten f) u))) = 0 -/ linarith
  have g1 : gg o V 0 1 = gg o V 1 0 := (gg_comm (o := o) ev two_pos two_pos two_pos one_lt_two :)
  have g2 : gg o V 2 0 = gg o V 0 2 := (gg_comm (o := o) ev one_lt_two one_lt_two two_pos two_pos :)
  have g3 : gg o V 2 1 = gg o V 1 2 := (gg_comm (o := o) ev one_lt_two one_lt_two two_pos one_lt_two :)
  have qc : ∀ i u, Q3 o (chV V (o i) u) = QC o V i u := fun _ _ => rfl
  have r1 : ∀ i j u v, rg o V i j (u - v) = rg o V i j u - rg o V i j v := by simp [rg]
  have r2 : ∀ i j u (c : ℝ), rg o V i j (c • u) = c • rg o V i j u := by simp [rg]
  simp only [Pm, map_add (H4 V), map_sub (H4 V), map_smul (H4 V), inner_add_left, inner_sub_left, real_inner_smul_left]
  rw [A, B, B, B, C, D]
  conv_lhs => rw [dec2 o (KV o V 0 1), oF.dec on (off_mAt (i := (0 : Fin 2)) (by decide) U)]
  clear A B C D k3
  simp (disch := decide) only [Bo_eq, Bs_eq, ko, H2_oo ev, H2_u ev on oG, H2_u ev on oF, H2_u ev on ow, tG, tF, ch_dec ev on oG, ch_dec ev on oF, ch_dec ev on ow, ch_dec ev on ow.tr,
    sum2, tr_KV ev, con_KV, ip_KV, con_mAt, Nat.reduceAdd]
  simp only [Nat.reduceMul, R0, Rs, Rd, Rw, Rt, Rq, CC, psi, phi, ff, Db, sym_eq, Gt, r1, r2]
  rw [← tr_KV ev 0 1]
  simp only [map_add, map_sub, map_smul, map_zero, LinearMap.add_apply, LinearMap.sub_apply, LinearMap.smul_apply, LinearMap.zero_apply, Q2_tr, Q3_p01, Q3_p12, Q3_ten, qc, tr_tr, tr_ten,
    p12_ten, p01_p01, tG, tF, show Q2 o G = G from oG, show Q2 o F = F from oF, show Q2 o w = w from ow, oG.q1 on, oF.q1 on, ow.q1 on, ow.tr.q1 on, QG _ _ oG oF, smul_eq_mul]
  simp (disch := decide) only [h.b3_01, h.Bo_fo, h.Bo_of, h.Bs_fo, h.Bs_of, h.b3_o, h.b3_o', h.b3_tr, h.bs_tr, h.bs_fo, h.bs_of, h.b1_o, h.bo_tr, h.bo_fo, h.bo_of, tr_tr, tr_ten, tG, tF,
    s1 tG, s1 tF, s2 tG, s2 tF, s3 tG, s3 tF, sS tG, sS tF, g1, g2, g3, h.Bo_c F G, ← h.Bo_t F, ← h.Bo_t G, Nat.cast_zero, Nat.cast_one]
  ring1
end ham
end U
end

noncomputable section
open MeasureTheory Finset
namespace U
variable {o : ℕ → Sw 1} {V : Sw 1} {η α E : ℝ}

/-! The conclusion from the bounds on the residuals and on the gap. -/
def ell (V : Sw 1) (E : ℝ) (f g : Sw 4) : ℝ := (⟪H4 V f, g⟫ - E * ⟪f, g⟫) / 4
def tri (o : ℕ → Sw 1) (G F w : Sw 2) : Sw 4 := As (Pm o 1 G F w + tO G F)
def DD' (o : ℕ → Sw 1) (c k : ℕ → ℝ) (e : Sw 4) : ℝ := ∑ s ∈ range 8, (c (s + 1) * Ks o e (s + 1) + k (s + 1) * Ws o e (s + 1))
def Gap (o : ℕ → Sw 1) (V : Sw 1) (E σ : ℝ) (c k : ℕ → ℝ) : Prop := ∀ e, Sy σ e → b0 o e = 0 → 5e-5 * nm 4 16 e ^ 2 + DD' o c k e ≤ ell V E e e
def gapK (E dd : ℝ) (ks : ℕ → ℝ) (s : ℕ) : ℝ := 4 * ks s - E - 6 * dd - 0.0032
lemma gap_of (on : ON o 2) (v : VOk V η α) {σ dd} {cs ks : ℕ → ℝ} (s1 : σ ^ 2 = 1) (H : ∀ {e}, Sy σ e →
    0.0002 * kin 0 e + ∑ s ∈ range 9, (cs s * Ks o e s + 4 * ks s * Ws o e s) ≤ Hq V e + 3 / 2 * dd * ‖e‖ ^ 2) (E) : Gap o V E σ cs (gapK E dd ks) := fun e h z => by
  --> ⊢ 5e-5 * nm 4 16 e ^ 2 + DD' o cs (gapK E dd ks) e ≤ ell V E e e
  have a := H h
  --> a : 2e-4 * kin 0 e + ∑ s ∈ range 9, (cs s * Ks o e s + 4 * ks s * Ws o e s) ≤ Hq V e + 3 / 2 * dd * ‖e‖ ^ 2
  have w0 : Ws o e 0 = 0 := by rw [h.W0 on, z]; /-> ⊢ 0 ^ 2 = 0 -/ ring
  have q : ⟪H4 V e, e⟫ = 4 * Hq V e := by
    have p : ∀ τ (c : ℝ), c ^ 2 = 1 → pm τ e = c • e → (∀ j, ⟪h1 V (τ j) e, e⟫ = ⟪h1 V j e, e⟫) ∧ ∀ i j, ⟪mV (τ i) (τ j) V e, e⟫ = ⟪mV i j V e, e⟫ := fun τ c c1 k => by
      --> τ : Equiv.Perm (Fin 4);  c : ℝ;  c1 : c ^ 2 = 1;  k : (pm τ) e = c • e
      --> ⊢ (∀ (j : Fin 4), ⟪(h1 V (τ j)) e, e⟫ = ⟪(h1 V j) e, e⟫) ∧ ∀ (i j : Fin 4), ⟪((mV (τ i) (τ j)) V) e, e⟫ = ⟪((mV i j) V) e, e⟫
      have : ∀ A : Sw 4 →ₗ[ℝ] Sw 4, ⟪A e, e⟫ = ⟪A (pm τ e), pm τ e⟫ := fun A => by rw [k, map_smul, real_inner_smul_left, real_inner_smul_right, ← mul_assoc, ← sq, c1, one_mul]
      exact ⟨fun j => by rw [this, h1_pm, pm_ip], fun i j => (this _).trans (pm_ip τ (mV i j V e) e)⟩
    obtain ⟨a1, a2⟩ := p (Equiv.swap 0 1) (-1) (by norm_num) (h.a.trans (by simp)); obtain ⟨b1, b2⟩ := p (Equiv.swap 2 3) (-1) (by norm_num) (h.b.trans (by simp))
    --> a1 : ∀ (j : Fin 4), ⟪(h1 V ((Equiv.swap 0 1) j)) e, e⟫ = ⟪(h1 V j) e, e⟫
    --> a2 : ∀ (i j : Fin 4), ⟪((mV ((Equiv.swap 0 1) i) ((Equiv.swap 0 1) j)) V) e, e⟫ = ⟪((mV i j) V) e, e⟫
    --> b1 : ∀ (j : Fin 4), ⟪(h1 V ((Equiv.swap 2 3) j)) e, e⟫ = ⟪(h1 V j) e, e⟫
    --> b2 : ∀ (i j : Fin 4), ⟪((mV ((Equiv.swap 2 3) i) ((Equiv.swap 2 3) j)) V) e, e⟫ = ⟪((mV i j) V) e, e⟫
    obtain ⟨c1, c2⟩ := p _ σ s1 h.c
    --> c1 : ∀ (j : Fin 4), ⟪(h1 V ((Equiv.swap 0 2 * Equiv.swap 1 3) j)) e, e⟫ = ⟪(h1 V j) e, e⟫
    --> c2 : ∀ (i j : Fin 4), ⟪((mV ((Equiv.swap 0 2 * Equiv.swap 1 3) i) ((Equiv.swap 0 2 * Equiv.swap 1 3) j)) V) e, e⟫ = ⟪((mV i j) V) e, e⟫
    have := And.intro (a1 0) (And.intro (b1 2) (And.intro (c1 0) (And.intro (a2 0 2) (And.intro (a2 0 3) (And.intro (b2 0 2) (c2 0 1))))))
    simp +decide [Equiv.swap_apply_def] at this
    --> this : ⟪(h1 V 1) e, e⟫ = ⟪(h1 V 0) e, e⟫ ∧ ⟪(h1 V 3) e, e⟫ = ⟪(h1 V 2) e, e⟫ ∧ ⟪(h1 V 2) e, e⟫ = ⟪(h1 V 0) e, e⟫ ∧ ⟪((mV 1 2) V) e, e⟫ = ⟪((mV 0 2) V) e, e⟫ ∧ ⟪((mV 1 3) V) e, e⟫ = ⟪((mV 0 3) V) e, e⟫ ∧ ⟪((mV 0 3) V) e, e⟫ = ⟪((mV 0 2) V) e, e⟫ ∧ ⟪((mV 2 3) V) e, e⟫ = ⟪((mV 0 1) V) e, e⟫
    obtain ⟨x1, x2, x3, x4, x5, x6, x7⟩ := this
    --> x1 : ⟪(h1 V 1) e, e⟫ = ⟪(h1 V 0) e, e⟫;  x2 : ⟪(h1 V 3) e, e⟫ = ⟪(h1 V 2) e, e⟫
    --> x3 : ⟪(h1 V 2) e, e⟫ = ⟪(h1 V 0) e, e⟫;  x4 : ⟪((mV 1 2) V) e, e⟫ = ⟪((mV 0 2) V) e, e⟫
    --> x5 : ⟪((mV 1 3) V) e, e⟫ = ⟪((mV 0 3) V) e, e⟫;  x6 : ⟪((mV 0 3) V) e, e⟫ = ⟪((mV 0 2) V) e, e⟫
    --> x7 : ⟪((mV 2 3) V) e, e⟫ = ⟪((mV 0 1) V) e, e⟫
    simp only [H4, LinearMap.add_apply, inner_add_left, x1, x2, x3, x4, x5, x6, x7]; simp only [h1, Hq, kin_eq, LinearMap.add_apply, inner_add_left]; /-> ⊢ ⟪(TT 0) e, e⟫ + ⟪((mAt 0) (Vn V)) e, e⟫ + (⟪(TT 0) e, e⟫ + ⟪((mAt 0) (Vn V)) e, e⟫) + (⟪(TT 0) e, e⟫ + ⟪((mAt 0) (Vn V)) e, e⟫) + (⟪(TT 0) e, e⟫ + ⟪((mAt 0) (Vn V)) e, e⟫) + (⟪((mV 0 1) V) e, e⟫ + ⟪((mV 0 2) V) e, e⟫ + ⟪((mV 0 2) V) e, e⟫ + ⟪((mV 0 2) V) e, e⟫ + ⟪((mV 0 2) V) e, e⟫ + ⟪((mV 0 1) V) e, e⟫) = 4 * (⟪(TT 0) e, e⟫ + ⟪((mAt 0) (Vn V)) e, e⟫ + ⟪((mV 0 1) V) e, e⟫ / 2 + ⟪((mV 0 2) V) e, e⟫) -/ ring
  rw [ell, q, ← nsq, nm_sq _ (by norm_num), en_all, sum_congr rfl fun j _ => (h.nj s1 j).2]
  --> ⊢ 5e-5 * (∑ j, kin 0 e + 16 * ‖e‖ ^ 2) + DD' o cs (gapK E dd ks) e ≤ (4 * Hq V e - E * ‖e‖ ^ 2) / 4
  rw [h.norm on s1] at a ⊢
  --> a : … ≤ Hq V e + 3 / 2 * dd * (4 * ∑ s ∈ range 9, Ws o e s)
  --> ⊢ 5e-5 * (∑ j, kin 0 e + 16 * (4 * ∑ s ∈ range 9, Ws o e s)) + DD' o cs (gapK E dd ks) e ≤ (4 * Hq V e - E * (4 * ∑ s ∈ range 9, Ws o e s)) / 4
  simp [sum_range_succ, DD', gapK, w0, show Ks o e 0 = 0 from rfl] at a ⊢; linarith
def QK (o : ℕ → Sw 1) (V : Sw 1) (w : Sw 2) (e : Sw 4) : ℝ := 2 * (Bs e w (Q2 o (KV o V 0 1)) - Bo e w (tr (Q2 o (KV o V 0 1))))
def src (o : ℕ → Sw 1) (G F w : Sw 2) (l : ℕ → ℝ) (e : Sw 4) : ℝ := Db o e (l 6 • G) (l 2 • F) (l 4 • w) + (l 6 + l 2) * Bo e G F
/-- Bounds `b` on the parts of the residual of a trial function, with a source `l`. -/
structure Col (o : ℕ → Sw 1) (V : Sw 1) (E EG : ℝ) (U : Sw 1) (vG vF vw G F w : Sw 2) (l κ b : ℕ → ℝ) : Prop where
  am : Amp o G F w
  av : Amp o vG vF vw
  k0 : ∀ s < 9, 0 < κ s
  h0 : ‖X6 V U G F‖ ≤ b 0
  h1 : Wq1 o (κ 1) (Rs o V 1 0 F G (tr w)) (b 1)
  h2 : Wq2 o (κ 2) (sym (Rd o V E 1 0 F G (tr w)) - l 2 • vF) (b 2)
  h3 : Wq1 o (κ 3) (Rs o V 0 1 G F w) (b 3)
  h4 : Wq2 o (κ 4) (Rw o V E G F w - l 4 • vw) (b 4)
  h5 : Wq3 o (κ 5) (Rt o V 0 1 0 U G F w) (b 5)
  h6 : Wq2 o (κ 6) (sym (Rd o V E 0 1 G F w) - l 6 • vG) (b 6)
  h7 : Wq3 o (κ 7) (Rt o V 1 0 U 0 F G (tr w)) (b 7)
  h8 : Wq2 o (κ 8) (sym (Rq o V EG 0 0 G) - l 6 • vG) (b 8)
  h9 : Wq2 o (κ 8) (sym (Rq o V (E - EG) 1 U F) - l 2 • vF) (b 9)
  h10 : Wq2 o (κ 8) (KV o V 0 1) (b 10)
  h11 : Wq2 o (κ 8) vG (b 11)
  h12 : Wq2 o (κ 8) vF (b 12)
  h13 : Wk 0 1 G (b 13)
  h14 : Wk 0 1 F (b 14)
  h15 : Wk 0 1 w (b 15)
  h16 : Wk 0 1 (G - vG) (b 16)
  h17 : Wk 0 1 (F - vF) (b 17)
def bQ (l b : ℕ → ℝ) : ℝ := √2 * (b 8 * b 14 + b 9 * b 13 + |l 6| * (b 11 * b 17) + |l 2| * (b 12 * b 16))
def aa (l b : ℕ → ℝ) (s : ℕ) : ℝ := if s = 0 then 4 * b 0 else if s = 8 then bQ l b + √2 * (4 * (b 10 * b 15)) else
  (if s = 1 ∨ s = 3 then √2 else if s = 4 then √6 else if s = 5 ∨ s = 7 then 2 else 1) * b s
def kk (κ : ℕ → ℝ) (s : ℕ) : ℝ := if s = 8 then 2 * κ 8 else κ s
def cost (l b m : ℕ → ℝ) : ℝ := ∑ s ∈ range 9, aa l b s ^ 2 / (4 * m s)
def used (κ m : ℕ → ℝ) (s : ℕ) : ℝ := m s * kk κ s + m 0 * if s = 8 then 4 else if s = 5 ∨ s = 7 then 2 else 0
section col
variable {EG : ℝ} {U : Sw 1} {vG vF vw G F w : Sw 2} {l κ b : ℕ → ℝ} (on : ON o 2) (v : VOk V η α) (C : Col o V E EG U vG vF vw G F w l κ b)
include on v C
lemma Col.rest {e} (h : Sy 1 e) : Sc (ell V E (tri o G F w) e) (src o vG vF vw l e + R0 o V E G F w * b0 o e + QK o V w e +
    Db o e (Q2 o (sym (Rd o V E 0 1 G F w) - l 6 • vG)) (Q2 o (sym (Rd o V E 1 0 F G (tr w)) - l 2 • vF)) (Q2 o (Rw o V E G F w - l 4 • vw)))
    (4 * b 0 * √(En o e (κ 0) 0) + √2 * b 1 * √(En o e (κ 1) 1) + √2 * b 3 * √(En o e (κ 3) 3) + 2 * b 5 * √(En o e (κ 5) 5) + 2 * b 7 * √(En o e (κ 7) 7) + bQ l b * √(En o e (2 * κ 8) 8)) := by
  have k := fun s (h : s < 9) => (C.k0 s h).le
  --> k : ∀ s < 9, 0 ≤ κ s
  have r := resid v.even on h C.am.oG C.am.oF C.am.ow C.am.tG C.am.tF E EG U
  have z : ∀ {x y : ℝ}, |x| ≤ y → Sc x 0 y := fun h => by simpa [Sc]
  have q := fun {R A ε a} (w : Wq2 o (κ 8) R ε) (o : Orth o A) (n : Wk 0 1 A a) => z (w.le4 on h (k 8 (by decide)) o n).1
  --> q : ∀ {R A : Sw 2} {ε a : ℝ}, Wq2 o (κ 8) R ε → Orth o A → Wk 0 1 A a → Sc (((Bo e) A) ((Q2 o) R)) 0 (ε * a * (√2 * √(En o e (2 * κ 8) 8)))
  have := ((((((((z (X6_le on v.even C.am C.h0 h (κ 0))).add ((z (C.h1.le on h (k 1 (by decide)) two_pos)).sc (-1))).add (z (C.h3.le on h (k 3 (by decide)) one_lt_two))).add
    ((z (C.h5.le on h (k 5 (by decide)) two_pos)).sc (-2))).add ((z (C.h7.le on h (k 7 (by decide)) one_lt_two)).sc (-2))).add (q C.h8 C.am.oF C.h14)).add (q C.h9 C.am.oG C.h13)).add
    ((q C.h11 (C.am.oF.sub C.av.oF) C.h17).sc (l 6))).add ((q C.h12 (C.am.oG.sub C.av.oG) C.h16).sc (l 2))
  refine le_trans (le_of_eq (congrArg _ ?_)) (le_trans this (le_of_eq (by simp only [abs_neg, abs_one, abs_two, bQ, Nat.reduceMul, Nat.reduceAdd]; ring)))
  rw [ell, tri, H4_As v.even, h.As, h.As]
  simp only [src, QK, Db, map_sub, map_smul, LinearMap.sub_apply, show Q2 o vG = vG from C.av.oG, show Q2 o vF = vF from C.av.oF, show Q2 o vw = vw from C.av.ow, h.Bo_c vF vG, smul_eq_mul] at r ⊢
  linear_combination r
lemma Col.le {m : ℕ → ℝ} (m0 : ∀ s < 9, 0 < m s) {e} (h : Sy 1 e) (z : b0 o e = 0) (t : ℝ) (t0 : 0 < t) :
    src o vG vF vw l e - ell V E (tri o G F w) e ≤ t⁻¹ * cost l b m + t * DD' o m (used κ m) e := by
  have k := fun s (h : s < 9) => (C.k0 s h).le
  --> k : ∀ s < 9, 0 ≤ κ s
  refine le_trans (b := ∑ s ∈ range 9, aa l b s * √(En o e (kk κ s) s)) ?_ ((sum_le_sum (g := fun s => t⁻¹ * (aa l b s ^ 2 / (4 * m s)) + t * (m s * En o e (kk κ s) s)) fun s hs => ?_).trans (le_of_eq ?_))
  --> ⊢ src o vG vF vw l e - ell V E (tri o G F w) e ≤ ∑ s ∈ range 9, aa l b s * √(En o e (kk κ s) s)
  · have r := (C.rest on v h).ge
    --> r : src o vG vF vw l e + R0 o V E G F w * b0 o e + QK o V w e + Db o e ((Q2 o) (sym (Rd o V E 0 1 G F w) - l 6 • vG)) ((Q2 o) (sym (Rd o V E 1 0 F G (tr w)) - l 2 • vF)) ((Q2 o) (Rw o V E G F w - l 4 • vw)) - (4 * b 0 * √(En o e (κ 0) 0) + √2 * b 1 * √(En o e (κ 1) 1) + √2 * b 3 * √(En o e (κ 3) 3) + 2 * b 5 * √(En o e (κ 5) 5) + 2 * b 7 * √(En o e (κ 7) 7) + bQ l b * √(En o e (2 * κ 8) 8)) ≤ ell V E (tri o G F w) e
    have a1 := (abs_le.1 (C.h2.le on h (k 2 (by decide)) two_pos)).1; have a2 := (abs_le.1 (C.h6.le on h (k 6 (by decide)) one_lt_two)).1
    --> a1 : -(b 2 * √(En o e (κ 2) (4 * 0 + 2))) ≤ (bo o e 0 0) ((Q2 o) (sym (Rd o V E 1 0 F G (tr w)) - l 2 • vF))
    --> a2 : -(b 6 * √(En o e (κ 6) (4 * 1 + 2))) ≤ (bo o e 1 1) ((Q2 o) (sym (Rd o V E 0 1 G F w) - l 6 • vG))
    have a3 := (abs_le.1 (C.h4.lew on h (k 4 (by decide)))).1
    --> a3 : -(√6 * b 4 * √(En o e (κ 4) 4)) ≤ 2 * (bs o e) ((Q2 o) (Rw o V E G F w - l 4 • vw)) - 2 * (bo o e 1 0) ((Q2 o) (Rw o V E G F w - l 4 • vw))
    have a4 := (abs_le.1 (C.h10.le4 on h (k 8 (by decide)) C.am.ow C.h15).2).1; have a5 := (abs_le.1 (C.h10.tr.le4 on h (k 8 (by decide)) C.am.ow C.h15).1).2
    --> a4 : -(b 10 * b 15 * (√2 * √(En o e (2 * κ 8) 8))) ≤ ((Bs e) w) ((Q2 o) (KV o V 0 1))
    --> a5 : ((Bo e) w) ((Q2 o) (tr (KV o V 0 1))) ≤ b 10 * b 15 * (√2 * √(En o e (2 * κ 8) 8))
    rw [Q2_tr] at a5; rw [z, QK, Db] at r
    --> r : src o vG vF vw l e + R0 o V E G F w * 0 + 2 * (((Bs e) w) ((Q2 o) (KV o V 0 1)) - ((Bo e) w) (tr ((Q2 o) (KV o V 0 1)))) + ((bo o e 1 1) … + (bo o e 0 0) … - 2 * (bo o e 1 0) … + 2 * (bs o e) ((Q2 o) (Rw o V E G F w - l 4 • vw))) - … ≤ ell V E (tri o G F w) e
    --> a5 : ((Bo e) w) (tr ((Q2 o) (KV o V 0 1))) ≤ b 10 * b 15 * (√2 * √(En o e (2 * κ 8) 8))
    simp +decide only [sum_range_succ, sum_range_zero, aa, kk, if_true, if_false]; simp only [Nat.reduceMul, Nat.reduceAdd] at a1 a2; linarith only [r, a1, a2, a3, a4, a5]
  --> s : ℕ;  hs : s ∈ range 9
  --> ⊢ aa l b s * √(En o e (kk κ s) s) ≤ t⁻¹ * (aa l b s ^ 2 / (4 * m s)) + t * (m s * En o e (kk κ s) s)
  · rw [mem_range] at hs
    --> hs : s < 9
    have e0 : 0 ≤ En o e (kk κ s) s := by
      have := k s hs; have := k 8 (by decide); have := Ks_nn o e s; have := Ws_nn o e s; have := Ws_nn o e 5; have := Ws_nn o e 7; have := Ws_nn o e 8; unfold En kk; /-> this✝⁵ : 0 ≤ κ s;  this✝⁴ : 0 ≤ κ 8;  this✝³ : 0 ≤ Ks o e s;  this✝² : 0 ≤ Ws o e s;  this✝¹ : 0 ≤ Ws o e 5;  this✝ : 0 ≤ Ws o e 7;  this : 0 ≤ Ws o e 8  ⊢ 0 ≤ if s = 0 then 2 * Ws o e 5 + 2 * Ws o e 7 + 4 * Ws o e 8 else Ks o e s + (if s = 8 then 2 * κ 8 else κ s) * Ws o e s -/ positivity
    have := m0 s hs; conv_rhs => rw [← Real.sq_sqrt e0]
    --> this : 0 < m s
    --> ⊢ aa l b s * √(En o e (kk κ s) s) ≤ t⁻¹ * (aa l b s ^ 2 / (4 * m s)) + t * (m s * √(En o e (kk κ s) s) ^ 2)
    generalize √(En o e (kk κ s) s) = x
    --> x : ℝ  ⊢ aa l b s * x ≤ t⁻¹ * (aa l b s ^ 2 / (4 * m s)) + t * (m s * x ^ 2)
    refine sub_nonneg.1 (le_trans (b := (aa l b s - 2 * t * m s * x) ^ 2 / (4 * t * m s)) (by positivity) (le_of_eq (by field_simp; /-> ⊢ (aa l b s - 2 * t * m s * x) ^ 2 = aa l b s ^ 2 + t ^ 2 * m s ^ 2 * x ^ 2 * 4 - aa l b s * t * m s * x * 4 -/ ring)))
  --> ⊢ ∑ i ∈ range 9, (t⁻¹ * (aa l b i ^ 2 / (4 * m i)) + t * (m i * En o e (kk κ i) i)) = …
  · rw [sum_add_distrib, ← mul_sum, ← mul_sum]; congr 2; simp [sum_range_succ, DD', used, En, kk]; ring
lemma Col.lin (l0 : ∀ s, l s = 0) {y c dG dF dw Z} (f : Form o y c dG dF dw Z) {n z} (hn : nm 4 (2 * κ 8) Z ≤ n) (hz : ‖As Z‖ ≤ z) :
    Sc (ell V E (tri o G F w) y) (R0 o V E G F w * c + 2 * (⟪tS w (KV o V 0 1), As Z⟫ - ⟪tO w (tr (KV o V 0 1)), As Z⟫) +
      (2 * ⟪Rd o V E 0 1 G F w, dG⟫ + 2 * ⟪Rd o V E 1 0 F G (tr w), dF⟫ + ⟪Rw o V E G F w, (4 : ℝ) • dw - (2 : ℝ) • tr dw⟫)) (4 * b 0 * z + 2 * bQ l b * n) := by
  have r := C.rest on v f.sy
  --> r : Sc (ell V E (tri o G F w) y) (src o vG vF vw l y + R0 o V E G F w * b0 o y + QK o V w y + Db o y ((Q2 o) (sym (Rd o V E 0 1 G F w) - l 6 • vG)) ((Q2 o) (sym (Rd o V E 1 0 F G (tr w)) - l 2 • vF)) ((Q2 o) (Rw o V E G F w - l 4 • vw))) (4 * b 0 * √(En o y (κ 0) 0) + √2 * b 1 * √(En o y (κ 1) 1) + √2 * b 3 * √(En o y (κ 3) 3) + 2 * b 5 * √(En o y (κ 5) 5) + 2 * b 7 * √(En o y (κ 7) 7) + bQ l b * √(En o y (2 * κ 8) 8))
  have k0 : 0 ≤ 2 * κ 8 := by linarith [C.k0 8 (by decide)]
  have a : QK o V w y = 2 * (⟪tS w (KV o V 0 1), As Z⟫ - ⟪tO w (tr (KV o V 0 1)), As Z⟫) := by
    rw [← f.cZ, ← cp_adj, ← cp_adj, cp_tS, cp_tO, Bs_eq, Bo_eq, ← Q2, C.am.ow, Q2_tr]; /-> ⊢ QK o V w y = 2 * (((Bs y) w) ((Q2 o) (KV o V 0 1)) - ((Bo y) w) (tr ((Q2 o) (KV o V 0 1)))) -/ rfl
  have e0 : √(En o y (κ 0) 0) = ‖As Z‖ := by rw [← Real.sqrt_sq (norm_nonneg _)]; congr 1; simp [En, f.odd on, (f.wts on).2.2.2]; /-> ⊢ 4 * (‖As Z‖ ^ 2 / 4) = ‖As Z‖ ^ 2 -/ ring
  have e8 : √(En o y (2 * κ 8) 8) ≤ 2 * n := by
    refine le_trans (b := nm 4 (2 * κ 8) (As Z) / 2) (Real.sqrt_le_iff.2 ⟨div_nonneg (nm_nn _ _ _) zero_le_two, le_of_eq ?_⟩) (by linarith [As_nm k0 Z])
    --> ⊢ En o y (2 * κ 8) 8 = (nm 4 (2 * κ 8) (As Z) / 2) ^ 2
    rw [div_pow, nm_sq _ k0, en_all, sum_congr rfl fun j _ => ((sy_As Z).nj (one_pow 2) j).2]; simp [En, Ks, Ws, kt, wt, f.cZ]; /-> ⊢ kin 0 (As Z) + 2 * κ 8 * (‖As Z‖ ^ 2 / 4) = (4 * kin 0 (As Z) + 2 * κ 8 * ‖As Z‖ ^ 2) / 2 ^ 2 -/ ring
  have b0 := (norm_nonneg _).trans C.h0
  --> b0 : 0 ≤ b 0
  have bq : 0 ≤ bQ l b := by
    obtain ⟨_, ⟨_, _⟩, _⟩ := C.h8; obtain ⟨_, ⟨_, _⟩, _⟩ := C.h9; have := C.h13.1; have := C.h14.1; simp only [bQ, l0, abs_zero, zero_mul]; /-> right✝³ : (Q2 o) w✝¹ = (Q2 o) (sym (Rq o V EG 0 0 G) - l 6 • vG);  left✝¹ : 0 ≤ b 8;  right✝² : ∀ (e : Sw 2), ⟪w✝¹, e⟫ ≤ b 8 * nm 2 (κ 8) e;  right✝¹ : (Q2 o) w✝ = (Q2 o) (sym (Rq o V (E - EG) 1 U F) - l 2 • vF);  left✝ : 0 ≤ b 9;  right✝ : ∀ (e : Sw 2), ⟪w✝, e⟫ ≤ b 9 * nm 2 (κ 8) e;  this✝ : 0 ≤ b 13;  this : 0 ≤ b 14  ⊢ 0 ≤ √2 * (b 8 * b 14 + b 9 * b 13 + 0 + 0) -/ positivity
  rw [f.db on, f.c0, a, e0] at r
  refine le_trans (le_of_eq (congrArg _ ?_)) (le_trans r ?_)
  --> ⊢ ell V E (tri o G F w) y - … = ell V E (tri o G F w) y - (src o vG vF vw l y + R0 o V E G F w * c + 2 * (⟪(tS w) (KV o V 0 1), As Z⟫ - ⟪(tO w) (tr (KV o V 0 1)), As Z⟫) + (⟪sym (Rd o V E 0 1 G F w) - l 6 • vG, dG⟫ + ⟪sym (Rd o V E 1 0 F G (tr w)) - l 2 • vF, dF⟫ + ⟪Rw o V E G F w - l 4 • vw, 4 • dw - 2 • tr dw⟫))
  · simp only [src, Db, l0, zero_smul, sub_zero, map_zero, sym_eq, inner_add_left, tr_adj _ dG, tr_adj _ dF, f.am.tG, f.am.tF]; /-> ⊢ … = ell V E (tri o G F w) y - (0 + 0 - 2 * 0 + 2 * 0 + (0 + 0) * ((Bo y) vG) vF + R0 o V E G F w * c + … + (⟪Rd o V E 0 1 G F w, dG⟫ + ⟪Rd o V E 0 1 G F w, dG⟫ + (⟪Rd o V E 1 0 F G (tr w), dF⟫ + ⟪Rd o V E 1 0 F G (tr w), dF⟫) + ⟪Rw o V E G F w, 4 • dw - 2 • tr dw⟫)) -/ ring
  --> ⊢ 4 * b 0 * ‖As Z‖ + √2 * b 1 * √(En o y (κ 1) 1) + √2 * b 3 * √(En o y (κ 3) 3) + 2 * b 5 * √(En o y (κ 5) 5) + 2 * b 7 * √(En o y (κ 7) 7) + bQ l b * √(En o y (2 * κ 8) 8) ≤ 4 * b 0 * z + 2 * bQ l b * n
  have : ∀ s, s % 2 = 1 ∧ s < 8 → En o y (κ s) s = 0 := fun s h => by rw [En, if_neg (by omega)]; /-> s : ℕ;  h : s % 2 = 1 ∧ s < 8  ⊢ Ks o y s + κ s * Ws o y s = 0 -/ simp [f.odd on h]
  simp (disch := decide) only [this, Real.sqrt_zero]; /-> ⊢ 4 * b 0 * ‖As Z‖ + √2 * b 1 * 0 + √2 * b 3 * 0 + 2 * b 5 * 0 + 2 * b 7 * 0 + bQ l b * √(En o y (2 * κ 8) 8) ≤ 4 * b 0 * z + 2 * bQ l b * n -/ linarith [mul_le_mul_of_nonneg_left hz b0, mul_le_mul_of_nonneg_left e8 bq]
end col
lemma nm_tens (S : Split 2 2 4) {κ} (k0 : 0 ≤ κ) {A B a b c d} (h1 : nm 2 κ A ≤ a) (h2 : ‖A‖ ≤ b) (h3 : nm 2 κ B ≤ c) (h4 : ‖B‖ ≤ d) : nm 4 (2 * κ) (tens S A B) ≤ √((a * d) ^ 2 + (b * c) ^ 2) := by
  have : en 4 (2 * κ) (tens S A B) = (nm 2 κ A * ‖B‖) ^ 2 + (‖A‖ * nm 2 κ B) ^ 2 := by
    rw [en_all, ← Equiv.sum_comp S]; simp [mul_pow, nm_sq _ k0, en_all, tens_kinl, tens_kinr, tens_norm]; /-> ⊢ kin 0 A * ‖B‖ ^ 2 + kin 1 A * ‖B‖ ^ 2 + (‖A‖ ^ 2 * kin 0 B + ‖A‖ ^ 2 * kin 1 B) + 2 * κ * (‖A‖ ^ 2 * ‖B‖ ^ 2) = (kin 0 A + kin 1 A + κ * ‖A‖ ^ 2) * ‖B‖ ^ 2 + ‖A‖ ^ 2 * (kin 0 B + kin 1 B + κ * ‖B‖ ^ 2) -/ ring
  have x := nm_nn 2 κ A; have y := nm_nn 2 κ B; have := x.trans h1; have := (norm_nonneg _).trans h2
  --> x : 0 ≤ nm 2 κ A;  y : 0 ≤ nm 2 κ B;  this✝ : 0 ≤ a;  this : 0 ≤ b
  rw [nm, ‹en 4 _ _ = _›]; /-> ⊢ √((nm 2 κ A * ‖B‖) ^ 2 + (‖A‖ * nm 2 κ B) ^ 2) ≤ √((a * d) ^ 2 + (b * c) ^ 2) -/ gcongr
/-- Bounds on the norms `z 0, z 1, z 2` and the kinetic energies `z 3, z 4, z 5` of three pair functions. -/
structure Size (G F w : Sw 2) (z : ℕ → ℝ) : Prop where
  nG : Wk 0 1 G (z 0)
  nF : Wk 0 1 F (z 1)
  nw : Wk 0 1 w (z 2)
  kG : kin 0 G + kin 0 (tr G) ≤ z 3
  kF : kin 0 F + kin 0 (tr F) ≤ z 4
  kw : kin 0 w + kin 0 (tr w) ≤ z 5
def hyp (κ a k b l : ℝ) : ℝ := √(k * b ^ 2 + a ^ 2 * l + κ * (a * b) ^ 2)
lemma nm_hyp (S : Split 2 2 4) {κ} (k0 : 0 ≤ κ) {A B a k b l} (h1 : Wk 0 1 A a) (h2 : kin 0 A + kin 0 (tr A) ≤ k) (h3 : Wk 0 1 B b) (h4 : kin 0 B + kin 0 (tr B) ≤ l) :
    nm 4 κ (tens S A B) ≤ hyp κ a k b l := by
  have e : en 4 κ (tens S A B) = (kin 0 A + kin 0 (tr A)) * ‖B‖ ^ 2 + ‖A‖ ^ 2 * (kin 0 B + kin 0 (tr B)) + κ * (‖A‖ * ‖B‖) ^ 2 := by
    rw [en_all, ← Equiv.sum_comp S]; simp [tens_kinl, tens_kinr, tens_norm, kin_tr]; /-> ⊢ kin 0 A * ‖B‖ ^ 2 + kin 0 (tr A) * ‖B‖ ^ 2 + (‖A‖ ^ 2 * kin 0 B + ‖A‖ ^ 2 * kin 0 (tr B)) = … -/ ring
  have := (add_nonneg (kin_nn _ _) (kin_nn _ _)).trans h2; have := add_nonneg (kin_nn 0 B) (kin_nn 0 (tr B)); have := h1.norm; have := h3.norm; have := h1.1
  --> this✝³ : 0 ≤ k;  this✝² : 0 ≤ kin 0 B + kin 0 (tr B);  this✝¹ : ‖A‖ ≤ a;  this✝ : ‖B‖ ≤ b
  --> this : 0 ≤ a
  rw [nm, e, hyp]; /-> ⊢ √((kin 0 A + kin 0 (tr A)) * ‖B‖ ^ 2 + ‖A‖ ^ 2 * (kin 0 B + kin 0 (tr B)) + κ * (‖A‖ * ‖B‖) ^ 2) ≤ √(k * b ^ 2 + a ^ 2 * l + κ * (a * b) ^ 2) -/ gcongr
def szP (z : ℕ → ℝ) : ℝ := hyp 16 (z 0) (z 3) 1 5 + hyp 16 (z 1) (z 4) 1 20 + 4 * hyp 16 (z 2) (z 5) 1 13
def szQ (κ : ℝ) (x d v : ℕ → ℝ) : ℝ := hyp κ (x 0) (x 3) (d 1) (d 4) + hyp κ (d 0) (d 3) (v 1) (v 4)
def szT (z : ℕ → ℝ) : ℝ := 4 * (hyp 16 1 20 1 5 + szP z + hyp 16 (z 0) (z 3) (z 1) (z 4))
def szN (z : ℕ → ℝ) (q : ℝ) : ℝ := √(z 0 ^ 2 + z 1 ^ 2 + 6 * z 2 ^ 2 + q ^ 2 / 4)
lemma Size.pm (on : ON o 2) (ka : kin 0 (o 0) ≤ 10) (kb : kin 0 (o 1) ≤ 2.5) {G F w z} (h : Size G F w z) {c} (c0 : 0 ≤ c) : nm 4 16 (Pm o c G F w) ≤ c * hyp 16 1 20 1 5 + szP z := by
  have k0 : (0 : ℝ) ≤ 16 := by norm_num
  have n := fun k l (a : k < 2) (b : l < 2) => wk0 (oo_norm on a b).le
  --> n : ∀ (k l : ℕ), k < 2 → l < 2 → Wk 0 1 ((ten (o k)) (o l)) 1
  have k : ∀ k l t, k < 2 → l < 2 → kin 0 (o k) + kin 0 (o l) ≤ t → kin 0 (ten (o k) (o l)) + kin 0 (tr (ten (o k) (o l))) ≤ t := fun k l t a b h => by
    --> k l : ℕ;  t : ℝ;  a : k < 2;  b : l < 2;  h : kin 0 (o k) + kin 0 (o l) ≤ t
    --> ⊢ kin 0 ((ten (o k)) (o l)) + kin 0 (tr ((ten (o k)) (o l))) ≤ t
    simpa [ten_kin0, on.norm k a, on.norm l b]
  have z := two_pos (α := ℕ); have u := one_lt_two (α := ℕ)
  --> h : Size G F w z✝;  z : 0 < 2;  u : 1 < 2  ⊢ nm 4 16 (Pm o c G F w) ≤ c * hyp 16 1 20 1 5 + szP z✝
  have a0 := nm_hyp sO k0 (n 0 0 z z) (k 0 0 20 z z (by linarith)) (n 1 1 u u) (k 1 1 5 u u (by linarith))
  --> a0 : nm 4 16 (((tens sO) ((ten (o 0)) (o 0))) ((ten (o 1)) (o 1))) ≤ hyp 16 1 20 1 5
  have a1 := nm_hyp sO k0 h.nG h.kG (n 1 1 u u) (k 1 1 5 u u (by linarith)); have a2 := nm_hyp sO k0 h.nF h.kF (n 0 0 z z) (k 0 0 20 z z (by linarith))
  --> a1 : nm 4 16 (((tens sO) G) ((ten (o 1)) (o 1))) ≤ hyp 16 (z✝ 0) (z✝ 3) 1 5
  --> a2 : nm 4 16 (((tens sO) F) ((ten (o 0)) (o 0))) ≤ hyp 16 (z✝ 1) (z✝ 4) 1 20
  have a3 := nm_hyp sO k0 h.nw h.kw (n 1 0 u z) (k 1 0 13 u z (by linarith)); have a4 := nm_hyp sS k0 h.nw h.kw (n 0 1 z u) (k 0 1 13 z u (by linarith))
  --> a3 : nm 4 16 (((tens sO) w) ((ten (o 1)) (o 0))) ≤ hyp 16 (z✝ 2) (z✝ 5) 1 13
  --> a4 : nm 4 16 (((tens sS) w) ((ten (o 0)) (o 1))) ≤ hyp 16 (z✝ 2) (z✝ 5) 1 13
  rw [Pm]; grw [nm_add 4 k0, nm_sub 4 k0, nm_add 4 k0, nm_add 4 k0]
  --> ⊢ nm 4 16 (c • (tO ((ten (o 0)) (o 0))) ((ten (o 1)) (o 1))) + nm 4 16 ((tO G) ((ten (o 1)) (o 1))) + nm 4 16 ((tO F) ((ten (o 0)) (o 0))) + nm 4 16 (2 • (tO w) ((ten (o 1)) (o 0))) + nm 4 16 (2 • (tS w) ((ten (o 0)) (o 1))) ≤ c * hyp 16 1 20 1 5 + szP z✝
  simp only [nm_smul, abs_two, abs_of_nonneg c0, szP, tO, tS]; /-> ⊢ c * nm 4 16 (((tens sO) ((ten (o 0)) (o 0))) ((ten (o 1)) (o 1))) + nm 4 16 (((tens sO) G) ((ten (o 1)) (o 1))) + nm 4 16 (((tens sO) F) ((ten (o 0)) (o 0))) + 2 * nm 4 16 (((tens sO) w) ((ten (o 1)) (o 0))) + 2 * nm 4 16 (((tens sS) w) ((ten (o 0)) (o 1))) ≤ c * hyp 16 1 20 1 5 + (hyp 16 (z✝ 0) (z✝ 3) 1 5 + hyp 16 (z✝ 1) (z✝ 4) 1 20 + 4 * hyp 16 (z✝ 2) (z✝ 5) 1 13) -/ linarith [mul_le_mul_of_nonneg_left a0 c0]
lemma Form.small (on : ON o 2) {y G F w Z z q} (f : Form o y 0 G F w Z) (h : Size G F w z) (hq : ‖As Z‖ ≤ q) : ‖y‖ / 2 ≤ szN z q := Real.le_sqrt_of_sq_le <| by
  --> ⊢ (‖y‖ / 2) ^ 2 ≤ z 0 ^ 2 + z 1 ^ 2 + 6 * z 2 ^ 2 + q ^ 2 / 4
  rw [div_pow, f.sy.norm on (one_pow 2)]
  --> ⊢ (4 * ∑ s ∈ range 9, Ws o y s) / 2 ^ 2 ≤ z 0 ^ 2 + z 1 ^ 2 + 6 * z 2 ^ 2 + q ^ 2 / 4
  have p := fun {n} {f : Sw n} {a} (k : ‖f‖ ≤ a) => pow_le_pow_left₀ (norm_nonneg _) k 2
  --> p : ∀ {n : ℕ} {f : Sw n} {a : ℝ}, ‖f‖ ≤ a → ‖f‖ ^ 2 ≤ a ^ 2
  have := (abs_le.1 (abs_real_inner_le_norm w (tr w))).1; rw [tr_norm] at this
  --> this : -(‖w‖ * ‖w‖) ≤ ⟪w, tr w⟫
  simp (disch := decide) only [sum_range_succ, sum_range_zero, f.sy.W0 on, f.c0, fun s h => (f.odd on (s := s) h).2, f.wts on, inner_sub_right, real_inner_smul_right, ← nsq]
  --> ⊢ 4 * (0 + 0 ^ 2 + 0 + ‖F‖ ^ 2 + 0 + (4 * ‖w‖ ^ 2 - 2 * ⟪w, tr w⟫) + 0 + ‖G‖ ^ 2 + 0 + ‖As Z‖ ^ 2 / 4) / 2 ^ 2 ≤ …
  linarith [p h.nG.norm, p h.nF.norm, p h.nw.norm, p hq]
lemma As_le {G F a b c δ} (tG : tr G = G) (tF : tr F = F) (h : Wk 0 1 G a) (k : Wk 0 1 F b) (s : Sc ⟪G, F⟫ c δ) : ‖As (tO G F)‖ ≤ 2 * √((a * b) ^ 2 + (|c| + δ) ^ 2) := by
  refine le_of_sq_le_sq ?_ (by positivity)
  --> ⊢ ‖As ((tO G) F)‖ ^ 2 ≤ (2 * √((a * b) ^ 2 + (|c| + δ) ^ 2)) ^ 2
  rw [As_norm tG tF, mul_pow, Real.sq_sqrt (by positivity)]
  --> ⊢ 4 * (‖G‖ ^ 2 * ‖F‖ ^ 2 + ⟪G, F⟫ ^ 2 - 2 * ‖(cmp G) F‖ ^ 2) ≤ 2 ^ 2 * ((a * b) ^ 2 + (|c| + δ) ^ 2)
  have x := pow_le_pow_left₀ (abs_nonneg _) (show |⟪G, F⟫| ≤ |c| + δ by linarith [(abs_sub_abs_le_abs_sub _ _).trans s]) 2; rw [sq_abs] at x
  --> x : ⟪G, F⟫ ^ 2 ≤ (|c| + δ) ^ 2
  linarith [pow_le_pow_left₀ (by positivity) (mul_le_mul h.norm k.norm (norm_nonneg _) h.1) 2, sq_nonneg ‖cmp G F‖]
lemma As_le' {G F a b} (tG : tr G = G) (tF : tr F = F) (h : Wk 0 1 G a) (k : Wk 0 1 F b) : ‖As (tO G F)‖ ≤ 3 * (a * b) := by
  refine le_of_sq_le_sq ?_ (by have := h.1; have := k.1; /-> this✝ : 0 ≤ a;  this : 0 ≤ b  ⊢ 0 ≤ 3 * (a * b) -/ positivity)
  --> ⊢ ‖As ((tO G) F)‖ ^ 2 ≤ (3 * (a * b)) ^ 2
  rw [As_norm tG tF]; /-> ⊢ 4 * (‖G‖ ^ 2 * ‖F‖ ^ 2 + ⟪G, F⟫ ^ 2 - 2 * ‖(cmp G) F‖ ^ 2) ≤ (3 * (a * b)) ^ 2 -/ linarith [pow_le_pow_left₀ (by positivity) (mul_le_mul h.norm k.norm (norm_nonneg _) h.1) 2, sq_nonneg ‖cmp G F‖, ip_sq G F, sq_nonneg (a * b)]
lemma tri_form (on : ON o 2) {G F w} (a : Amp o G F w) : Form o (tri o G F w) 1 G F w (tO G F) := form_As on a (pure_tO on a.oG a.oF) 1
lemma Size.tri (on : ON o 2) (ka : kin 0 (o 0) ≤ 10) (kb : kin 0 (o 1) ≤ 2.5) {G F w z} (h : Size G F w z) (a : Amp o G F w) :
    nm 4 16 (tri o G F w) ≤ szT z ∧ (∀ e, Sy 1 e → b0 o e = 0 → |⟪tri o G F w, e⟫ / 4| ≤ szN z (3 * (z 0 * z 1)) * (‖e‖ / 2)) := by
  constructor
  --> ⊢ nm 4 16 (U.tri o G F w) ≤ szT z
  · refine (As_nm (by norm_num) _).trans (mul_le_mul_of_nonneg_left ((nm_add 4 (by norm_num) _ _).trans (add_le_add ?_ (nm_hyp sO (by norm_num) h.nG h.kG h.nF h.kF))) (by norm_num))
    --> ⊢ nm 4 16 (Pm o 1 G F w) ≤ hyp 16 1 20 1 5 + szP z
    simpa using h.pm on ka kb zero_le_one
  --> ⊢ ∀ (e : Sw 4), Sy 1 e → b0 o e = 0 → |⟪U.tri o G F w, e⟫ / 4| ≤ szN z (3 * (z 0 * z 1)) * (‖e‖ / 2)
  intro e s z
  --> h : Size G F w z✝;  e : Sw 4;  s : Sy 1 e;  z : b0 o e = 0
  --> ⊢ |⟪U.tri o G F w, e⟫ / 4| ≤ szN z✝ (3 * (z✝ 0 * z✝ 1)) * (‖e‖ / 2)
  have r : ⟪tO (ten (o 0) (o 0)) (ten (o 1) (o 1)), e⟫ = 0 := by rw [← z, b0_eq]; congr 1; /-> ⊢ (tO ((ten (o 0)) (o 0))) ((ten (o 1)) (o 1)) = (tS ((ten (o 0)) (o 1))) ((ten (o 0)) (o 1)) -/ pw4
  have : ⟪U.tri o G F w, e⟫ = ⟪As (Pm o 0 G F w + tO G F), e⟫ := by simp only [U.tri, s.As, Pm, inner_add_left, inner_sub_left, real_inner_smul_left, r, mul_zero]
  rw [this, abs_div, Nat.abs_ofNat]
  --> ⊢ |⟪As (Pm o 0 G F w + (tO G) F), e⟫| / 4 ≤ szN z✝ (3 * (z✝ 0 * z✝ 1)) * (‖e‖ / 2)
  linarith [abs_real_inner_le_norm (As (Pm o 0 G F w + tO G F)) e,
    mul_le_mul_of_nonneg_right ((form_As on a (pure_tO on a.oG a.oF) 0).small on h (As_le' a.tG a.tF h.nG h.nF)) (norm_nonneg e)]

/-- What the argument needs to know about the error `e` of the central trial function `x`. -/
structure Err (o : ℕ → Sw 1) (E : ℝ) (x e : Sw 4) (Λ qb : ℝ) : Prop where
  sy : Sy 1 e
  z : b0 o e = 0
  dl : -Λ ≤ E - E0
  du : |E - E0| ≤ QQ e e / 4 + Λ
  q0 : 0 ≤ QQ e e
  qu : QQ e e / 4 ≤ qb
lemma VOk.ell (v : VOk V η α) {f g} (h : Sy 1 f) (k : Sy 1 g) {a b} (ha : nm 4 16 f ≤ a) (hb : nm 4 16 g ≤ b) (E) : Sc (QQ f g / 4) (ell V E f g + (E - E0) * (⟪f, g⟫ / 4)) (2.625 * η * a * b) := by
  have := abs_le.1 ((v.near h k (one_pow 2)).trans (mul_le_mul_of_nonneg_left (mul_le_mul ha hb (nm_nn _ _ _) ((nm_nn _ _ _).trans ha)) (by linarith [v.pos])))
  --> this : -(10.5 * η * (a * b)) ≤ Qt f g - ⟪(H4 V) f, g⟫ ∧ Qt f g - ⟪(H4 V) f, g⟫ ≤ 10.5 * η * (a * b)
  exact abs_le.2 ⟨by rw [QQ, U.ell]; linarith [this.1], by rw [QQ, U.ell]; /-> ⊢ (Qt f g - E0 * ⟪f, g⟫) / 4 - ((⟪(H4 V) f, g⟫ - E * ⟪f, g⟫) / 4 + (E - E0) * (⟪f, g⟫ / 4)) ≤ 2.625 * η * a * b -/ linarith [this.2]⟩
lemma nm16 (e : Sw 4) : 16 * ‖e‖ ^ 2 ≤ nm 4 16 e ^ 2 := by rw [nm_sq _ (by norm_num), en]; /-> ⊢ 16 * ‖e‖ ^ 2 ≤ (ms 4 fun x => kin x e) + 16 * ‖e‖ ^ 2 -/ linarith [ms_nn (m := 4) (kin_nn · e)]
lemma Gap.qq (v : VOk V η α) (e1 : η ≤ 1e-7) {σ c k} (g : Gap o V E σ c k) (s1 : σ ^ 2 = 1) {e} (h : Sy σ e) (z : b0 o e = 0) :
    4.9e-5 * nm 4 16 e ^ 2 + DD' o c k e + (E - E0) * ‖e‖ ^ 2 / 4 ≤ QQ e e / 4 := by
  have := g e h z; rw [ell] at this; rw [QQ, nsq]
  --> this : 5e-5 * nm 4 16 e ^ 2 + DD' o c k e ≤ (⟪(H4 V) e, e⟫ - E * ⟪e, e⟫) / 4
  --> ⊢ 49e-6 * nm 4 16 e ^ 2 + DD' o c k e + (E - E0) * ⟪e, e⟫ / 4 ≤ (Qt e e - E0 * ⟪e, e⟫) / 4
  linarith [(abs_le.1 (v.near h h s1)).1, mul_le_mul_of_nonneg_right e1 (sq_nonneg (nm 4 16 e)), sq_nonneg (nm 4 16 e)]
lemma DD_mono {c k c' k' : ℕ → ℝ} {t : ℝ} (h : ∀ s < 8, c (s + 1) ≤ t * c' (s + 1) ∧ k (s + 1) ≤ t * k' (s + 1)) (e) : DD' o c k e ≤ t * DD' o c' k' e := by
  rw [DD', DD', mul_sum]; refine sum_le_sum fun s hs => ?_
  --> s : ℕ;  hs : s ∈ range 8
  --> ⊢ c (s + 1) * Ks o e (s + 1) + k (s + 1) * Ws o e (s + 1) ≤ t * (c' (s + 1) * Ks o e (s + 1) + k' (s + 1) * Ws o e (s + 1))
  obtain ⟨a, b⟩ := h s (mem_range.1 hs); /-> a : c (s + 1) ≤ t * c' (s + 1);  b : k (s + 1) ≤ t * k' (s + 1) -/ linarith [mul_le_mul_of_nonneg_right a (Ks_nn o e (s + 1)), mul_le_mul_of_nonneg_right b (Ws_nn o e (s + 1))]
lemma apriori (on : ON o 2) (v : VOk V η α) (e1 : η ≤ 1e-7) (pos : ∀ f : Sw 4, Pauli 2 f → 0 ≤ QQ f f) {c k x e n r Λ C} (g : Gap o V E 1 c k) (sx : Sy 1 x) (x1 : b0 o x = 1) (hn : nm 4 16 x ≤ n)
    (h : Sy 1 e) (z : b0 o e = 0) (hr : |⟪x, e⟫ / 4| ≤ r * (‖e‖ / 2)) (r1 : r ≤ 0.11) (hl : |ell V E x x| + 2.625 * η * n * n + 1e-10 ≤ Λ) (L1 : Λ ≤ 2e-3)
    (hC : -ell V E x e ≤ 2 * C + DD' o c k e / 2) (t1 : QQ (x + e) (x + e) ≤ 1e-11) (t2 : |QQ (x + e) x| ≤ 1e-11) :
    Err o E x e Λ (4.1 * C + 0.05 * Λ + 1000000 * (η * n) ^ 2 + 1e-10) := by
  have t0 := pos _ (sx.add h).pauli; have q0 := pos _ h.pauli
  --> t0 : 0 ≤ QQ (x + e) (x + e);  q0 : 0 ≤ QQ e e
  simp only [v.lin, QQ_comm e x, abs_le] at t0 t1 t2
  --> t0 : 0 ≤ QQ x x + QQ x e + (QQ x e + QQ e e);  t1 : QQ x x + QQ x e + (QQ x e + QQ e e) ≤ 1e-11
  --> t2 : -1e-11 ≤ QQ x x + QQ x e ∧ QQ x x + QQ x e ≤ 1e-11
  have N : 1 ≤ ⟪x, x⟫ / 4 := by
    rw [← nsq, sx.norm on (one_pow 2), sum_range_succ', sx.W0 on, x1]; /-> ⊢ 1 ≤ 4 * (∑ k ∈ range 8, Ws o x (k + 1) + 1 ^ 2) / 4 -/ linarith [sum_nonneg (s := range 8) fun s _ => Ws_nn o x (s + 1)]
  have a := v.ell sx sx hn hn E; have b := v.ell sx h hn le_rfl E
  --> a : Sc (QQ x x / 4) (ell V E x x + (E - E0) * (⟪x, x⟫ / 4)) (2.625 * η * n * n)
  --> b : Sc (QQ x e / 4) (ell V E x e + (E - E0) * (⟪x, e⟫ / 4)) (2.625 * η * n * nm 4 16 e)
  have l1 := neg_abs_le (ell V E x x); have l2 := le_abs_self (ell V E x x)
  --> l1 : -|ell V E x x| ≤ ell V E x x;  l2 : ell V E x x ≤ |ell V E x x|
  have L0 : 0 ≤ Λ := by linarith [a.le, a.ge]
  have d : (E - E0 ≤ 0 ∧ -Λ ≤ E - E0) ∨ (0 ≤ E - E0 ∧ E - E0 ≤ QQ e e / 4 + Λ) := (le_total (E - E0) 0).imp
    (fun l => ⟨l, by linarith [a.le, mul_le_mul_of_nonpos_left N l, t2.1]⟩) fun l => ⟨l, by linarith [a.ge, mul_le_mul_of_nonneg_left N l, t2.2]⟩
  refine ⟨h, z, by rcases d with d | d <;> linarith [d.1, d.2], abs_le.2 (by rcases d with d | d <;> constructor <;> linarith [d.1, d.2]), q0, ?_⟩
  --> ⊢ QQ e e / 4 ≤ 4.1 * C + 5e-2 * Λ + 1000000 * (η * n) ^ 2 + 1e-10
  have G := g.qq v e1 (one_pow 2) h z
  --> G : 49e-6 * nm 4 16 e ^ 2 + DD' o c k e + (E - E0) * ‖e‖ ^ 2 / 4 ≤ QQ e e / 4
  have s := abs_le.1 (hr.trans (show _ ≤ 0.00605 + ‖e‖ ^ 2 / 8 by linarith [mul_le_mul_of_nonneg_right r1 (norm_nonneg e), sq_nonneg (‖e‖ - 0.22)]))
  --> s : -(605e-5 + ‖e‖ ^ 2 / 8) ≤ ⟪x, e⟫ / 4 ∧ ⟪x, e⟫ / 4 ≤ 605e-5 + ‖e‖ ^ 2 / 8
  have m := sq_nonneg (3.5e5 * (η * n) - nm 4 16 e)
  --> m : 0 ≤ (35e4 * (η * n) - nm 4 16 e) ^ 2
  rcases d with d | d
  --> d : E - E0 ≤ 0 ∧ -Λ ≤ E - E0
  · have s := abs_le.1 (hr.trans (show _ ≤ 0.0242 + ‖e‖ ^ 2 / 32 by linarith [mul_le_mul_of_nonneg_right r1 (norm_nonneg e), sq_nonneg (‖e‖ - 0.88)]))
    --> s : -(242e-4 + ‖e‖ ^ 2 / 32) ≤ ⟪x, e⟫ / 4 ∧ ⟪x, e⟫ / 4 ≤ 242e-4 + ‖e‖ ^ 2 / 32
    linarith [b.ge, t2.1, mul_le_mul_of_nonpos_left s.2 d.1, mul_le_mul_of_nonneg_right (show -2e-3 ≤ E - E0 by linarith [d.2]) (sq_nonneg ‖e‖), nm16 e, d.2, sq_nonneg ‖e‖, sq_nonneg (η * n)]
  --> d : 0 ≤ E - E0 ∧ E - E0 ≤ QQ e e / 4 + Λ
  · linarith [b.ge, t2.1, mul_le_mul_of_nonneg_left s.1 d.1, d.2, sq_nonneg (nm 4 16 e), sq_nonneg (η * n)]
lemma Err.gap (v : VOk V η α) (e1 : η ≤ 1e-7) {c k x e Λ qb} (r : Err o E x e Λ qb) (L1 : Λ ≤ 2e-3) (g : Gap o V E 1 c k) : 1.7e-5 * nm 4 16 e ^ 2 + DD' o c k e ≤ QQ e e / 4 := by
  linarith [g.qq v e1 (one_pow 2) r.sy r.z, mul_le_mul_of_nonneg_right (show -2e-3 ≤ E - E0 by linarith [r.dl]) (sq_nonneg ‖e‖), nm16 e, sq_nonneg ‖e‖]
lemma Err.side (v : VOk V η α) (e1 : η ≤ 1e-7) {c k x y e Λ qb nx ny nd β1 β2} (r : Err o E x e Λ qb) (L1 : Λ ≤ 2e-3) (g : Gap o V E 1 c k) (sx : Sy 1 x) (sy : Sy 1 y)
    (hx : nm 4 16 x ≤ nx) (hy : nm 4 16 y ≤ ny) (hd : nm 4 16 (y - x) ≤ nd) (h1 : |⟪x, y - x⟫ / 4| ≤ β1) (h2 : |⟪y, e⟫ / 4| ≤ β2) {β} (hb : β1 + β2 ≤ β) (b1 : β ≤ 0.1)
    (t1 : QQ (x + e) (x + e) ≤ 1e-11) (t2 : |QQ (x + e) x| ≤ 1e-11) (t3 : |QQ (x + e) y| ≤ 1e-11) :
    ell V E y e + (1 - β) * DD' o c k e ≤ -ell V E x (y - x) + 2.625 * η * nx * nd + 120000 * (η * ny) ^ 2 + β * Λ + 1e-10 := by
  have a := (v.ell sx (sy.sub sx) hx hd E).ge; have b := (v.ell sy r.sy hy le_rfl E).ge
  --> a : ell V E x (y - x) + (E - E0) * (⟪x, y - x⟫ / 4) - 2.625 * η * nx * nd ≤ QQ x (y - x) / 4
  --> b : ell V E y e + (E - E0) * (⟪y, e⟫ / 4) - 2.625 * η * ny * nm 4 16 e ≤ QQ y e / 4
  have G := mul_le_mul_of_nonneg_left (r.gap v e1 L1 g) (show 0 ≤ 1 - β by linarith)
  --> G : (1 - β) * (17e-6 * nm 4 16 e ^ 2 + DD' o c k e) ≤ (1 - β) * (QQ e e / 4)
  have m := (abs_le.1 ((abs_mul _ _).le.trans (mul_le_mul r.du (((abs_add_le _ _).trans (add_le_add h1 h2)).trans hb) (abs_nonneg _) ((abs_nonneg _).trans r.du)))).1
  --> m : -((QQ e e / 4 + Λ) * β) ≤ (E - E0) * (⟪x, y - x⟫ / 4 + ⟪y, e⟫ / 4)
  simp only [v.lin, QQ_comm e x, QQ_comm e y, abs_le] at t1 t2 t3 a
  --> t1 : QQ x x + QQ x e + (QQ x e + QQ e e) ≤ 1e-11
  --> t2 : -1e-11 ≤ QQ x x + QQ x e ∧ QQ x x + QQ x e ≤ 1e-11
  --> t3 : -1e-11 ≤ QQ x y + QQ y e ∧ QQ x y + QQ y e ≤ 1e-11
  --> a : ell V E x (y - x) + (E - E0) * (⟪x, y - x⟫ / 4) - 2.625 * η * nx * nd ≤ (QQ x y - QQ x x) / 4
  linarith [t2.1, t3.2, sq_nonneg (9e4 * (η * ny) - nm 4 16 e), mul_le_mul_of_nonneg_right b1 (sq_nonneg (nm 4 16 e)), sq_nonneg (nm 4 16 e), sq_nonneg (η * ny)]
lemma VOk.small (v : VOk V η α) (pos : ∀ f : Sw 4, Pauli 2 f → 0 ≤ QQ f f) {y} (sy : Sy 1 y) : ∃ ε > 0, ∀ f, Sy 1 f → QQ f f ≤ ε → |QQ f y| ≤ 1e-11 := by
  have y0 := pos y sy.pauli
  --> y0 : 0 ≤ QQ y y
  obtain ⟨t, t0, h⟩ : ∃ t : ℝ, 0 < t ∧ t * (QQ y y + 1) = 1e-11 := ⟨1e-11 / (QQ y y + 1), by positivity, by field_simp⟩
  refine ⟨t ^ 2, by positivity, fun f s l => le_of_mul_le_mul_left ?_ t0⟩
  --> f : Sw 4;  s : Sy 1 f;  l : QQ f f ≤ t ^ 2  ⊢ t * |QQ f y| ≤ t * 1e-11
  have a := pos _ (s.add (sy.smul t)).pauli; have b := pos _ (s.sub (sy.smul t)).pauli
  --> a : 0 ≤ QQ (f + t • y) (f + t • y);  b : 0 ≤ QQ (f - t • y) (f - t • y)
  simp only [v.lin, QQ_comm y f] at a b
  --> a : 0 ≤ QQ f f + t * QQ f y + (t * QQ f y + t * (t * QQ y y))
  --> b : 0 ≤ QQ f f - t * QQ f y - (t * QQ f y - t * (t * QQ y y))
  rcases abs_cases (QQ f y) with e | e <;> rw [e.1] <;> linarith [congrArg (t * ·) h]
end U
end

noncomputable section
open MeasureTheory Finset
namespace U
variable {o : ℕ → Sw 1} {V : Sw 1} {η α E : ℝ}

def tau (s : ℕ) : ℝ := if s = 0 then 0 else 1
def tst (G : ℕ → Sw 2) (s : ℕ) : Sw 2 := G s - tau s • G 0
lemma Wk.tst {G : ℕ → Sw 2} {s a} (h : Wk 0 1 (tst G s) a) : Wk 0 1 (G s - G 0) a := by
  by_cases z : s = 0
  --> z : s = 0
  · simpa [z] using Wk.zero.mono h.1
  --> z : ¬s = 0
  · simpa [U.tst, tau, z] using h
/-- The coefficients of the sector weights in the upper (`t = 1`) and lower (`t = 2`) bound. -/
def alp (t s : ℕ) : ℝ := if t = 1 then (if s = 1 then 1.204 else if s = 2 then 7.86548 else if s = 3 then 4.924 else if s = 4 then 7.924 else if s = 5 then 14.924 else
  if s = 6 then 7.91032 else if s = 7 then 17.924 else 16.1) else
  (if s = 1 then 1.766 else if s = 2 then -7.86232928 else if s = 3 then 4.846 else if s = 4 then -7.324 else if s = 5 then -2.924 else if s = 6 then -7.909888 else if s = 7 then -2.824 else -14.4)
def lamb (μ : ℕ → ℝ) (t s : ℕ) : ℝ := if t = 0 then 0 else 2 * alp t s / μ t
/-- The numbers that enter the final estimate, each for the three trial functions. -/
structure Fin' where
  η : ℝ
  κ : ℕ → ℝ
  μ : ℕ → ℝ
  b : Mt
  m : Mt
  z : Mt
  d : Mt
  c : Mt
  k : Mt
  v : Mt
  e : Mt
  ω : ℕ → ℝ
namespace Fin'
variable (N : Fin')
def ZZ (t : ℕ) : ℝ := 2 * √((N.z t 0 * N.d t 1) ^ 2 + (|N.v t 2| + N.e t 2) ^ 2) + tau t * (3 * (N.d t 0 * N.z 0 1))
def le (t : ℕ) : ℝ := 4 * N.b 0 0 * N.ZZ t + 2 * bQ (lamb N.μ 0) (N.b 0) *
  (hyp (2 * N.κ 8) (N.z t 0) (N.z t 3) (N.d t 1) (N.d t 4) + tau t * hyp (2 * N.κ 8) (N.d t 0) (N.d t 3) (N.z 0 1) (N.z 0 4)) + N.e t 0 + N.e t 1 + tau t * N.e 0 1
def lv (t : ℕ) : ℝ := N.v t 0 + N.v t 1 - tau t * N.v 0 1
def La : ℝ := |N.v 0 3 + N.lv 0| + (N.e 0 3 + N.le 0) + 2.625 * N.η * szT (N.z 0) * szT (N.z 0) + 1e-10
def C (t : ℕ) : ℝ := cost (lamb N.μ t) (N.b t) (N.m t)
def qb : ℝ := 4.1 * N.C 0 + 0.05 * N.La + 1000000 * (N.η * szT (N.z 0)) ^ 2 + 1e-10
def r (t : ℕ) : ℝ := szN (N.z t) (3 * (N.z t 0 * N.z t 1))
def be (t : ℕ) : ℝ := N.r 0 * szN (N.d t) (N.ZZ t) + N.r t * 0.14
def tot (t : ℕ) : ℝ := N.C t - N.lv t + N.le t + 2.625 * N.η * szT (N.z 0) * (4 * (szP (N.d t) + szQ 16 (N.z t) (N.d t) (N.z 0))) + 120000 * (N.η * szT (N.z t)) ^ 2 + N.be t * N.La + 1e-10
def hi : ℝ := 0.000237614 + 7.86548 * (N.v 0 4 + N.e 0 4) + 7.91032 * (N.v 0 5 + N.e 0 5) + 7.924 * (N.v 0 6 + N.e 0 6) + 16.1 * (N.ZZ 0 ^ 2 / 4) + N.μ 1 * N.tot 1
def lo : ℝ := 0.000247 + 7.86232928 * (N.v 0 4 - N.e 0 4) + 7.909888 * (N.v 0 5 - N.e 0 5) + 7.324 * (N.v 0 6 - N.e 0 6) +
  14.4 * ((N.v 0 5 - N.e 0 5) * (N.v 0 4 - N.e 0 4) - 2 * N.ω 2 ^ 2) - 4.2 * (N.ω 0 + N.ω 1) ^ 2 - N.μ 2 * N.tot 2
def cap (s : ℕ) : ℝ := if s = 1 then 0.0098 else if s = 2 then 0.00297 else if s = 4 then 0.001267 else if s = 6 then 0.001069 else if s = 8 then 0.00096 else 0.00115
def Ok : Prop := N.η ≤ 1e-7 ∧ N.La ≤ 2e-3 ∧ N.r 0 ≤ 0.11 ∧ N.ZZ 0 ≤ 0.008 ∧ (0.0858 ^ 2 ≤ N.v 0 4 - N.e 0 4 ∧ N.v 0 4 + N.e 0 4 ≤ 0.0875 ^ 2 ∧ 0.04 ^ 2 ≤ N.v 0 5 - N.e 0 5 ∧ N.v 0 5 + N.e 0 5 ≤ 0.0423 ^ 2 ∧
  N.v 0 6 + N.e 0 6 ≤ 0.0134 ^ 2) ∧ (∀ t < 3, 0 < N.μ t ∧ N.be t ≤ 0.1 ∧ ∀ s < 9, 0 < N.m t s) ∧ N.lo ≤ 0.076 ∧ 0.076 ≤ N.hi ∧
  ∀ s < 8, (∀ t < 3, 0 ≤ N.c t (s + 1) ∧ 0.02 ≤ N.k t (s + 1)) ∧ N.qb ≤ cap (s + 1) * max (N.k 1 (s + 1)) (N.k 2 (s + 1)) ∧
    (N.m 0 (s + 1) ≤ 1 * N.c 3 (s + 1) ∧ used N.κ (N.m 0) (s + 1) ≤ 1 * N.k 3 (s + 1)) ∧ ∀ t < 2, N.m (t + 1) (s + 1) ≤ (1 - N.be (t + 1)) * N.c (t + 1) (s + 1) ∧
      used N.κ (N.m (t + 1)) (s + 1) + (alp (t + 1) (s + 1) + if t = 1 ∧ (s = 1 ∨ s = 5) then 6.2 else 0) / N.μ (t + 1) ≤ (1 - N.be (t + 1)) * N.k (t + 1) (s + 1)
end Fin'
lemma Pure.add {Y Z} (h : Pure o Y) (k : Pure o Z) : Pure o (Y + Z) := fun a b c d p q r s => by rw [map_add, h a b c d p q r s, k a b c d p q r s]; /-> ⊢ ((if a = 2 ∧ b = 2 ∧ c = 2 ∧ d = 2 then Y else 0) + if a = 2 ∧ b = 2 ∧ c = 2 ∧ d = 2 then Z else 0) = if a = 2 ∧ b = 2 ∧ c = 2 ∧ d = 2 then Y + Z else 0 -/ split_ifs <;> simp
lemma DD_ge {c k : ℕ → ℝ} (h : ∀ s < 8, 0 ≤ c (s + 1) ∧ 0.02 ≤ k (s + 1)) (e) :
    0.02 * ∑ s ∈ range 8, Ws o e (s + 1) ≤ DD' o c k e ∧ ∀ s < 8, k (s + 1) * Ws o e (s + 1) ≤ DD' o c k e := by
  have a := fun s hs => mul_nonneg (h s hs).1 (Ks_nn o e (s + 1)); have b := fun s hs => mul_le_mul_of_nonneg_right (h s hs).2 (Ws_nn o e (s + 1))
  --> a : ∀ s < 8, 0 ≤ c (s + 1) * Ks o e (s + 1)
  --> b : ∀ s < 8, 2e-2 * Ws o e (s + 1) ≤ k (s + 1) * Ws o e (s + 1)
  rw [mul_sum]
  --> ⊢ ∑ i ∈ range 8, 2e-2 * Ws o e (i + 1) ≤ DD' o c k e ∧ ∀ s < 8, k (s + 1) * Ws o e (s + 1) ≤ DD' o c k e
  exact ⟨sum_le_sum fun s hs => by linarith [a s (mem_range.1 hs), b s (mem_range.1 hs)], fun s hs => (le_add_of_nonneg_left (a s hs)).trans
    (single_le_sum (f := fun s => c (s + 1) * Ks o e (s + 1) + k (s + 1) * Ws o e (s + 1)) (fun s hs => by linarith [a s (mem_range.1 hs), b s (mem_range.1 hs), Ws_nn o e (s + 1)]) (mem_range.2 hs))⟩
lemma Ws_add (x e) {a b : ℝ} (a0 : 0 < a) (b0 : 0 < b) {s} (h : Ws o x s ≤ a ^ 2) (k : Ws o e s ≤ b ^ 2) : Ws o (x + e) s ≤ (a + b) ^ 2 := by
  have : a * b * Ws o (x + e) s + Ws o (b • x - a • e) s = (a + b) * (b * Ws o x s + a * Ws o e s) := by
    unfold Ws; split <;> simp only [wt, map_add, map_sub, map_smul, norm_add_sq_real, norm_sub_sq_real, real_inner_smul_left, real_inner_smul_right, norm_smul_of_nonneg a0.le, norm_smul_of_nonneg b0.le] <;> ring
  refine le_of_mul_le_mul_left ?_ (mul_pos a0 b0)
  --> ⊢ a * b * Ws o (x + e) s ≤ a * b * (a + b) ^ 2
  linarith [Ws_nn o (b • x - a • e) s, show (a + b) * (b * Ws o x s + a * Ws o e s) ≤ (a + b) * (b * a ^ 2 + a * b ^ 2) by gcongr]
lemma pair_near (x e : Sw 4) {ω a c : ℝ} (h : ‖Gm x x‖ ≤ ω) (c0 : 0.002 ≤ c) (l : (c - 0.002) ^ 2 ≤ ‖x‖ ^ 2) (u : ‖x‖ ^ 2 ≤ (c + 0.002) ^ 2) (a0 : 0 ≤ a) (k : ‖x + e‖ ^ 2 ≤ a ^ 2) :
    ‖Gm (x + e) (x + e)‖ ≤ ω + (a + c + 0.002) * ‖e‖ ∧ (‖x + e‖ ^ 2 - c ^ 2) ^ 2 ≤ (a + c) ^ 2 * (2 * ‖e‖ ^ 2 + 8e-6) := by
  replace l := le_of_sq_le_sq l (norm_nonneg _); replace u := le_of_sq_le_sq u (by linarith); replace k := le_of_sq_le_sq k a0
  --> l : c - 2e-3 ≤ ‖x‖;  u : ‖x‖ ≤ c + 2e-3;  k : ‖x + e‖ ≤ a
  constructor
  --> ⊢ ‖(Gm (x + e)) (x + e)‖ ≤ ω + (a + c + 2e-3) * ‖e‖
  · linarith [(norm_sub_norm_le _ _).trans (Gm_diff x e), mul_le_mul_of_nonneg_left (add_le_add k u) (norm_nonneg e)]
  --> ⊢ (‖x + e‖ ^ 2 - c ^ 2) ^ 2 ≤ (a + c) ^ 2 * (2 * ‖e‖ ^ 2 + 8e-6)
  have := abs_le.1 (abs_norm_sub_norm_le (x + e) x); rw [add_sub_cancel_left] at this
  --> this : -‖e‖ ≤ ‖x + e‖ - ‖x‖ ∧ ‖x + e‖ - ‖x‖ ≤ ‖e‖
  rw [show (‖x + e‖ ^ 2 - c ^ 2) ^ 2 = (‖x + e‖ + c) ^ 2 * (‖x + e‖ - c) ^ 2 by ring]
  --> ⊢ (‖x + e‖ + c) ^ 2 * (‖x + e‖ - c) ^ 2 ≤ (a + c) ^ 2 * (2 * ‖e‖ ^ 2 + 8e-6)
  refine mul_le_mul (by gcongr) ((sq_le_sq' (b := ‖e‖ + 0.002) (by linarith [this.1]) (by linarith [this.2])).trans (by linarith [sq_nonneg (‖e‖ - 0.002)])) (sq_nonneg _) (sq_nonneg _)

set_option maxHeartbeats 2000000 in
theorem final (N : Fin') (on : ON o 2) (v : VOk V N.η α) (ka : kin 0 (o 0) ≤ 10) (kb : kin 0 (o 1) ≤ 2.5) {EG : ℕ → ℝ} {U} {G F w : ℕ → Sw 2}
    (C : ∀ t < 3, Col o V E (EG t) U (G 0) (F 0) (w 0) (G t) (F t) (w t) (lamb N.μ t) N.κ (N.b t)) (Z : ∀ t < 3, Size (G t) (F t) (w t) (N.z t))
    (D : ∀ t < 3, Size (tst G t) (tst F t) (tst w t) (N.d t)) (g : ∀ t < 4, Gap o V E (if t = 0 then -1 else 1) (N.c t) (N.k t))
    (s0 : ∀ t < 3, Sc (2 * ⟪Rd o V E 0 1 (G 0) (F 0) (w 0), tst G t⟫ + 2 * ⟪Rd o V E 1 0 (F 0) (G 0) (tr (w 0)), tst F t⟫ +
      ⟪Rw o V E (G 0) (F 0) (w 0), (4 : ℝ) • tst w t - (2 : ℝ) • tr (tst w t)⟫) (N.v t 0) (N.e t 0))
    (s1 : ∀ t < 3, Sc ⟪Gw o V (G t) (F t), (4 : ℝ) • w 0 - (2 : ℝ) • tr (w 0)⟫ (N.v t 1) (N.e t 1)) (s2 : ∀ t < 3, Sc ⟪G t, tst F t⟫ (N.v t 2) (N.e t 2))
    (s3 : Sc (R0 o V E (G 0) (F 0) (w 0)) (N.v 0 3) (N.e 0 3)) (s4 : Sc ⟪F 0, F 0⟫ (N.v 0 4) (N.e 0 4)) (s5 : Sc ⟪G 0, G 0⟫ (N.v 0 5) (N.e 0 5))
    (s6 : Sc ⟪w 0, (4 : ℝ) • w 0 - (2 : ℝ) • tr (w 0)⟫ (N.v 0 6) (N.e 0 6)) (o0 : Wk 0 1 (cmp (G 0) (G 0)) (N.ω 0)) (o1 : Wk 0 1 (cmp (F 0) (F 0)) (N.ω 1))
    (o2 : Wk 0 1 (cmp (G 0) (F 0)) (N.ω 2)) (ok : N.Ok) {L U' : ℝ} (hL : L < N.lo) (hU : N.hi < U') : Claim L ∧ ¬Claim U' := by
  obtain ⟨e1, L1, r1, z1, ⟨f1, f2, g1, g2, w2⟩, mp, lo1, hi1, ks⟩ := ok
  --> e1 : N.η ≤ 1e-7;  L1 : N.La ≤ 2e-3;  r1 : N.r 0 ≤ 0.11;  z1 : N.ZZ 0 ≤ 8e-3
  --> f1 : 858e-4 ^ 2 ≤ N.v 0 4 - N.e 0 4;  f2 : N.v 0 4 + N.e 0 4 ≤ 875e-4 ^ 2
  --> g1 : 4e-2 ^ 2 ≤ N.v 0 5 - N.e 0 5;  g2 : N.v 0 5 + N.e 0 5 ≤ 423e-4 ^ 2
  --> w2 : N.v 0 6 + N.e 0 6 ≤ 134e-4 ^ 2;  mp : ∀ t < 3, 0 < N.μ t ∧ N.be t ≤ 0.1 ∧ ∀ s < 9, 0 < N.m t s
  --> lo1 : N.lo ≤ 76e-3;  hi1 : 76e-3 ≤ N.hi
  have h0 : 0 < 3 := by decide
  have A := (C 0 h0).am
  --> A : Amp o (G 0) (F 0) (w 0)
  have fx := tri_form on A
  --> fx : Form o (tri o (G 0) (F 0) (w 0)) 1 (G 0) (F 0) (w 0) ((tO (G 0)) (F 0))
  have t0 : ∀ G, tst G 0 = G 0 := by simp [tst, tau]
  have k8 : 0 ≤ 2 * N.κ 8 := by linarith [(C 0 h0).k0 8 (by decide)]
  have lin := @Col.lin _ _ _ _ _ _ _ _ _ _ _ _ _ _ _ _ on v (C 0 h0) (fun _ => if_pos rfl)
  obtain ⟨nx, rx⟩ := (Z 0 h0).tri on ka kb A
  --> nx : nm 4 16 (tri o (G 0) (F 0) (w 0)) ≤ szT (N.z 0)
  --> rx : ∀ (e : Sw 4), Sy 1 e → b0 o e = 0 → |⟪tri o (G 0) (F 0) (w 0), e⟫ / 4| ≤ szN (N.z 0) (3 * (N.z 0 0 * N.z 0 1)) * (‖e‖ / 2)
  have Z0 : ‖As (tO (G 0) (F 0))‖ ≤ N.ZZ 0 := by
    have a := (D 0 h0).nF; have b := s2 0 h0; rw [t0] at a b; /-> a : Wk 0 1 (F 0) (N.d 0 1);  b : Sc ⟪G 0, F 0⟫ (N.v 0 2) (N.e 0 2) -/ simpa [Fin'.ZZ, tau] using As_le A.tG A.tF (Z 0 h0).nG a b
  have l0 : |ell V E (tri o (G 0) (F 0) (w 0)) (tri o (G 0) (F 0) (w 0))| + 2.625 * N.η * szT (N.z 0) * szT (N.z 0) + 1e-10 ≤ N.La := by
    have d := D 0 h0; have a := s0 0 h0; simp only [t0] at d a
    --> d : Size (G 0) (F 0) (w 0) (N.d 0)
    --> a : Sc (2 * ⟪Rd o V E 0 1 (G 0) (F 0) (w 0), G 0⟫ + 2 * ⟪Rd o V E 1 0 (F 0) (G 0) (tr (w 0)), F 0⟫ + ⟪Rw o V E (G 0) (F 0) (w 0), 4 • w 0 - 2 • tr (w 0)⟫) (N.v 0 0) (N.e 0 0)
    have := lin fx (nm_hyp sO k8 (Z 0 h0).nG (Z 0 h0).kG d.nF d.kF) Z0; rw [quadK A.tG A.tF] at this
    --> this : Sc (ell V E (tri o (G 0) (F 0) (w 0)) (tri o (G 0) (F 0) (w 0))) (R0 o V E (G 0) (F 0) (w 0) * 1 + ⟪Gw o V (G 0) (F 0), 4 • w 0 - 2 • tr (w 0)⟫ + (2 * ⟪Rd o V E 0 1 (G 0) (F 0) (w 0), G 0⟫ + 2 * ⟪Rd o V E 1 0 (F 0) (G 0) (tr (w 0)), F 0⟫ + ⟪Rw o V E (G 0) (F 0) (w 0), 4 • w 0 - 2 • tr (w 0)⟫)) (4 * N.b 0 0 * N.ZZ 0 + 2 * bQ (lamb N.μ 0) (N.b 0) * hyp (2 * N.κ 8) (N.z 0 0) (N.z 0 3) (N.d 0 1) (N.d 0 4))
    rw [Fin'.La]; gcongr; simp only [Fin'.le, Fin'.lv, tau, if_true, zero_mul, add_zero, sub_zero]
    --> ⊢ … ≤ |N.v 0 3 + (N.v 0 0 + N.v 0 1)| + (N.e 0 3 + (4 * N.b 0 0 * N.ZZ 0 + 2 * bQ (lamb N.μ 0) (N.b 0) * hyp (2 * N.κ 8) (N.z 0 0) (N.z 0 3) (N.d 0 1) (N.d 0 4) + N.e 0 0 + N.e 0 1))
    exact abs_le.2 ⟨by linarith only [this.ge, a.ge, (s1 0 h0).ge, s3.ge, neg_abs_le (N.v 0 3 + (N.v 0 0 + N.v 0 1))], by linarith only [this.le, a.le, (s1 0 h0).le, s3.le, le_abs_self (N.v 0 3 + (N.v 0 0 + N.v 0 1))]⟩
  have xz : tri o (G 0) (F 0) (w 0) ≠ 0 := fun h => by simpa [h, b0_eq] using fx.c0
  have pos := (v.ground e1 fx.sy.pauli xz).1
  --> pos : ∀ (f : Sw 4), Pauli 2 ⇑f → 0 ≤ QQ f f
  have dg := fun t (ht : t < 3) => DD_ge (o := o) fun s hs => (ks s hs).1 t ht
  --> dg : ∀ t < 3, ∀ (e : Sw 4), 2e-2 * ∑ s ∈ range 8, Ws o e (s + 1) ≤ DD' o (N.c t) (N.k t) e ∧ ∀ s < 8, N.k t (s + 1) * Ws o e (s + 1) ≤ DD' o (N.c t) (N.k t) e
  have side : ∀ t < 2, ∀ e, Err o E (tri o (G 0) (F 0) (w 0)) e N.La N.qb → ‖e‖ / 2 ≤ 0.14 → QQ (tri o (G 0) (F 0) (w 0) + e) (tri o (G 0) (F 0) (w 0) + e) ≤ 1e-11 →
      |QQ (tri o (G 0) (F 0) (w 0) + e) (tri o (G 0) (F 0) (w 0))| ≤ 1e-11 → |QQ (tri o (G 0) (F 0) (w 0) + e) (tri o (G (t + 1)) (F (t + 1)) (w (t + 1)))| ≤ 1e-11 →
      2 * src o (G 0) (F 0) (w 0) (alp (t + 1)) e + ∑ s ∈ range 8, (alp (t + 1) (s + 1) + if t = 1 ∧ (s = 1 ∨ s = 5) then 6.2 else 0) * Ws o e (s + 1) ≤ N.μ (t + 1) * N.tot (t + 1) := fun t ht e r ne q1 q2 q3 => by
    --> t : ℕ;  ht : t < 2;  e : Sw 4;  r : Err o E (tri o (G 0) (F 0) (w 0)) e N.La N.qb
    --> ne : ‖e‖ / 2 ≤ 0.14;  q1 : QQ (tri o (G 0) (F 0) (w 0) + e) (tri o (G 0) (F 0) (w 0) + e) ≤ 1e-11
    --> q2 : |QQ (tri o (G 0) (F 0) (w 0) + e) (tri o (G 0) (F 0) (w 0))| ≤ 1e-11
    --> q3 : |QQ (tri o (G 0) (F 0) (w 0) + e) (tri o (G (t + 1)) (F (t + 1)) (w (t + 1)))| ≤ 1e-11
    --> ⊢ 2 * src o (G 0) (F 0) (w 0) (alp (t + 1)) e + ∑ s ∈ range 8, (alp (t + 1) (s + 1) + if t = 1 ∧ (s = 1 ∨ s = 5) then 6.2 else 0) * Ws o e (s + 1) ≤ N.μ (t + 1) * N.tot (t + 1)
    have h : t + 1 < 3 := by omega
    have ta : tau (t + 1) = 1 := if_neg t.succ_ne_zero
    have d := D _ h; have a := s0 _ h; have c := s2 _ h; have z := Z _ h; have B := (C _ h).am; simp only [tst, ta, one_smul] at d a c
    --> z : Size (G (t + 1)) (F (t + 1)) (w (t + 1)) (N.z (t + 1))
    --> B : Amp o (G (t + 1)) (F (t + 1)) (w (t + 1))
    --> d : Size (G (t + 1) - G 0) (F (t + 1) - F 0) (w (t + 1) - w 0) (N.d (t + 1))
    --> a : Sc (2 * ⟪Rd o V E 0 1 (G 0) (F 0) (w 0), G (t + 1) - G 0⟫ + 2 * ⟪Rd o V E 1 0 (F 0) (G 0) (tr (w 0)), F (t + 1) - F 0⟫ + ⟪Rw o V E (G 0) (F 0) (w 0), 4 • (w (t + 1) - w 0) - 2 • tr (w (t + 1) - w 0)⟫) (N.v (t + 1) 0) (N.e (t + 1) 0)
    --> c : Sc ⟪G (t + 1), F (t + 1) - F 0⟫ (N.v (t + 1) 2) (N.e (t + 1) 2)
    have fd := form_As on (B.sub A) ((pure_tO on B.oG (B.sub A).oF).add (pure_tO on (B.sub A).oG A.oF)) 0
    --> fd : Form o (As (Pm o 0 (G (t + 1) - G 0) (F (t + 1) - F 0) (w (t + 1) - w 0) + ((tO (G (t + 1))) (F (t + 1) - F 0) + (tO (G (t + 1) - G 0)) (F 0)))) 0 (G (t + 1) - G 0) (F (t + 1) - F 0) (w (t + 1) - w 0) ((tO (G (t + 1))) (F (t + 1) - F 0) + (tO (G (t + 1) - G 0)) (F 0))
    have ed : As (Pm o 0 (G (t + 1) - G 0) (F (t + 1) - F 0) (w (t + 1) - w 0) + (tO (G (t + 1)) (F (t + 1) - F 0) + tO (G (t + 1) - G 0) (F 0))) =
        tri o (G (t + 1)) (F (t + 1)) (w (t + 1)) - tri o (G 0) (F 0) (w 0) := by rw [tri, tri, ← map_sub]; congr 1; simp only [Pm, map_sub, LinearMap.sub_apply]; module
    have nq := fun {κ} (k : 0 ≤ κ) => (nm_add 4 k _ _).trans (add_le_add (nm_hyp sO k z.nG z.kG d.nF d.kF) (nm_hyp sO k d.nG d.kG (Z 0 h0).nF (Z 0 h0).kF))
    --> nq : ∀ {κ : ℝ}, 0 ≤ κ → nm 4 κ (((tens sO) (G (t + 1))) (F (t + 1) - F 0) + ((tens sO) (G (t + 1) - G 0)) (F 0)) ≤ hyp κ (N.z (t + 1) 0) (N.z (t + 1) 3) (N.d (t + 1) 1) (N.d (t + 1) 4) + hyp κ (N.d (t + 1) 0) (N.d (t + 1) 3) (N.z 0 1) (N.z 0 4)
    have zq : ‖As (tO (G (t + 1)) (F (t + 1) - F 0) + tO (G (t + 1) - G 0) (F 0))‖ ≤ N.ZZ (t + 1) := by
      rw [map_add, Fin'.ZZ, ta, one_mul]; /-> ⊢ ‖As ((tO (G (t + 1))) (F (t + 1) - F 0)) + As ((tO (G (t + 1) - G 0)) (F 0))‖ ≤ 2 * √((N.z (t + 1) 0 * N.d (t + 1) 1) ^ 2 + (|N.v (t + 1) 2| + N.e (t + 1) 2) ^ 2) + 3 * (N.d (t + 1) 0 * N.z 0 1) -/ exact norm_add_le_of_le (As_le B.tG (B.sub A).tF z.nG d.nF c) (As_le' (B.sub A).tG A.tF d.nG (Z 0 h0).nF)
    have k16 : (0 : ℝ) ≤ 16 := by norm_num
    have nd := (As_nm k16 _).trans (mul_le_mul_of_nonneg_left ((nm_add 4 k16 _ _).trans (add_le_add (d.pm on ka kb le_rfl) (nq k16))) zero_le_four)
    --> nd : nm 4 16 (As (Pm o 0 (G (t + 1) - G 0) (F (t + 1) - F 0) (w (t + 1) - w 0) + (((tens sO) (G (t + 1))) (F (t + 1) - F 0) + ((tens sO) (G (t + 1) - G 0)) (F 0)))) ≤ 4 * (0 * hyp 16 1 20 1 5 + szP (N.d (t + 1)) + (hyp 16 (N.z (t + 1) 0) (N.z (t + 1) 3) (N.d (t + 1) 1) (N.d (t + 1) 4) + hyp 16 (N.d (t + 1) 0) (N.d (t + 1) 3) (N.z 0 1) (N.z 0 4)))
    have l := (lin fd (nq k8) zq).ge
    have b1 := (rx _ fd.sy fd.c0).trans (mul_le_mul_of_nonneg_left (fd.small on d zq) (Real.sqrt_nonneg _))
    --> b1 : |⟪tri o (G 0) (F 0) (w 0), As (Pm o 0 (G (t + 1) - G 0) (F (t + 1) - F 0) (w (t + 1) - w 0) + ((tO (G (t + 1))) (F (t + 1) - F 0) + (tO (G (t + 1) - G 0)) (F 0)))⟫ / 4| ≤ szN (N.z 0) (3 * (N.z 0 0 * N.z 0 1)) * szN (N.d (t + 1)) (N.ZZ (t + 1))
    rw [← tO, zero_mul, zero_add] at nd; rw [ed] at nd l b1
    --> nd : nm 4 16 (tri o (G (t + 1)) (F (t + 1)) (w (t + 1)) - tri o (G 0) (F 0) (w 0)) ≤ 4 * (szP (N.d (t + 1)) + …)
    --> b1 : |⟪tri o (G 0) (F 0) (w 0), tri o (G (t + 1)) (F (t + 1)) (w (t + 1)) - tri o (G 0) (F 0) (w 0)⟫ / 4| ≤ …
    obtain ⟨ny, ry⟩ := z.tri on ka kb B
    --> ny : nm 4 16 (tri o (G (t + 1)) (F (t + 1)) (w (t + 1))) ≤ szT (N.z (t + 1))
    --> ry : ∀ (e : Sw 4), Sy 1 e → b0 o e = 0 → |⟪tri o (G (t + 1)) (F (t + 1)) (w (t + 1)), e⟫ / 4| ≤ szN (N.z (t + 1)) (3 * (N.z (t + 1) 0 * N.z (t + 1) 1)) * (‖e‖ / 2)
    have S := r.side v e1 L1 (by simpa using g (t + 1) (by omega)) fx.sy (tri_form on B).sy nx ny nd b1 ((ry e r.sy r.z).trans (mul_le_mul_of_nonneg_left ne (Real.sqrt_nonneg _))) (β := N.be (t + 1)) le_rfl (mp _ h).2.1 q1 q2 q3
    have R := (C _ h).le on v (mp _ h).2.2 r.sy r.z 1 one_pos
    --> R : src o (G 0) (F 0) (w 0) (lamb N.μ (t + 1)) e - ell V E (tri o (G (t + 1)) (F (t + 1)) (w (t + 1))) e ≤ 1⁻¹ * cost (lamb N.μ (t + 1)) (N.b (t + 1)) (N.m (t + 1)) + 1 * DD' o (N.m (t + 1)) (used N.κ (N.m (t + 1))) e
    have M := DD_mono (o := o) (c := N.m (t + 1)) (c' := N.c (t + 1)) (k' := N.k (t + 1)) (t := 1 - N.be (t + 1))
      (k := fun s => used N.κ (N.m (t + 1)) s + (alp (t + 1) s + if t = 1 ∧ (s - 1 = 1 ∨ s - 1 = 5) then 6.2 else 0) / N.μ (t + 1)) (fun s hs => (ks s hs).2.2.2 t ht) e
    --> M : DD' o (N.m (t + 1)) (fun s => used N.κ (N.m (t + 1)) s + (alp (t + 1) s + if t = 1 ∧ (s - 1 = 1 ∨ s - 1 = 5) then 6.2 else 0) / N.μ (t + 1)) e ≤ (1 - N.be (t + 1)) * DD' o (N.c (t + 1)) (N.k (t + 1)) e
    rw [show tO (G (t + 1)) (F (t + 1) - F 0) + tO (G (t + 1) - G 0) (F 0) = tO (G (t + 1)) (F (t + 1)) - tO (G 0) (F 0) by simp] at l
    simp only [map_sub As, inner_sub_right (𝕜 := ℝ) _ (As _)] at l
    rw [← div_le_iff₀' (mp _ h).1]
    --> ⊢ (… + …) / N.μ (t + 1) ≤ N.tot (t + 1)
    refine le_trans (le_of_eq ?_) (show src o (G 0) (F 0) (w 0) (lamb N.μ (t + 1)) e + DD' o (N.m (t + 1)) (fun s => used N.κ (N.m (t + 1)) s +
      (alp (t + 1) s + if t = 1 ∧ (s - 1 = 1 ∨ s - 1 = 5) then 6.2 else 0) / N.μ (t + 1)) e - DD' o (N.m (t + 1)) (used N.κ (N.m (t + 1))) e ≤ _ from ?_)
    --> ⊢ … = src o (G 0) (F 0) (w 0) (lamb N.μ (t + 1)) e + DD' o (N.m (t + 1)) (fun s => used N.κ (N.m (t + 1)) s + (alp (t + 1) s + if t = 1 ∧ (s - 1 = 1 ∨ s - 1 = 5) then 6.2 else 0) / N.μ (t + 1)) e - DD' o (N.m (t + 1)) (used N.κ (N.m (t + 1))) e
    · simp only [src, Db, DD', lamb, if_neg t.succ_ne_zero, map_smul, smul_eq_mul, Nat.add_sub_cancel]; simp only [sum_range_succ, sum_range_zero]; ring
    --> ⊢ src o (G 0) (F 0) (w 0) (lamb N.μ (t + 1)) e + DD' o (N.m (t + 1)) (fun s => used N.κ (N.m (t + 1)) s + (alp (t + 1) s + if t = 1 ∧ (s - 1 = 1 ∨ s - 1 = 5) then 6.2 else 0) / N.μ (t + 1)) e - DD' o (N.m (t + 1)) (used N.κ (N.m (t + 1))) e ≤ N.tot (t + 1)
    simp only [Fin'.tot, Fin'.le, Fin'.lv, Fin'.C, ta, szQ]
    linarith only [S, R, M, l, a.ge, (s1 _ h).ge, (s1 0 h0).le, quadK (o := o) (V := V) A.tG A.tF (w 0), quadK (o := o) (V := V) B.tG B.tF (w 0)]
  obtain ⟨ε0, p0, sm0⟩ := v.small pos fx.sy
  --> ε0 : ℝ;  p0 : ε0 > 0
  --> sm0 : ∀ (f : Sw 4), Sy 1 f → QQ f f ≤ ε0 → |QQ f (tri o (G 0) (F 0) (w 0))| ≤ 1e-11
  obtain ⟨ε1, p1, sm1⟩ := v.small pos (tri_form on (C 1 (by decide)).am).sy
  --> ε1 : ℝ;  p1 : ε1 > 0
  --> sm1 : ∀ (f : Sw 4), Sy 1 f → QQ f f ≤ ε1 → |QQ f (tri o (G 1) (F 1) (w 1))| ≤ 1e-11
  obtain ⟨ε2, p2, sm2⟩ := v.small pos (tri_form on (C 2 (by decide)).am).sy
  --> ε2 : ℝ;  p2 : ε2 > 0
  --> sm2 : ∀ (f : Sw 4), Sy 1 f → QQ f f ≤ ε2 → |QQ f (tri o (G 2) (F 2) (w 2))| ≤ 1e-11
  have hC := fun e s z => (C 0 h0).le on v (mp _ h0).2.2 (e := e) s z (1 / 2) (by norm_num)
  --> hC : ∀ (e : Sw 4), Sy 1 e → b0 o e = 0 → src o (G 0) (F 0) (w 0) (lamb N.μ 0) e - ell V E (tri o (G 0) (F 0) (w 0)) e ≤ (1 / 2)⁻¹ * cost (lamb N.μ 0) (N.b 0) (N.m 0) + 1 / 2 * DD' o (N.m 0) (used N.κ (N.m 0)) e
  clear lin s0 s1 s2 s3 C D Z
  generalize tri o (G 0) (F 0) (w 0) = x at *
  --> x : Sw 4;  fx : Form o x 1 (G 0) (F 0) (w 0) ((tO (G 0)) (F 0));  nx : nm 4 16 x ≤ szT (N.z 0)
  --> rx : ∀ (e : Sw 4), Sy 1 e → b0 o e = 0 → |⟪x, e⟫ / 4| ≤ szN (N.z 0) (3 * (N.z 0 0 * N.z 0 1)) * (‖e‖ / 2)
  --> l0 : |ell V E x x| + 2.625 * N.η * szT (N.z 0) * szT (N.z 0) + 1e-10 ≤ N.La;  xz : x ≠ 0
  --> side : ∀ t < 2, ∀ (e : Sw 4), Err o E x e N.La N.qb → ‖e‖ / 2 ≤ 0.14 → QQ (x + e) (x + e) ≤ 1e-11 → |QQ (x + e) x| ≤ 1e-11 → |QQ (x + e) …| ≤ 1e-11 → …
  --> sm0 : ∀ (f : Sw 4), Sy 1 f → QQ f f ≤ ε0 → |QQ f x| ≤ 1e-11
  --> hC : ∀ (e : Sw 4), Sy 1 e → b0 o e = 0 → … - ell V E x e ≤ …
  have core : ∀ f, Sy 1 f → b0 o f = 1 → QQ f f ≤ min 1e-11 (min ε0 (min ε1 ε2)) → (8 - N.hi) * ‖f‖ ^ 4 ≤ ‖gam f‖ ^ 2 ∧ ‖gam f‖ ^ 2 ≤ (8 - N.lo) * ‖f‖ ^ 4 := fun f sf z q => by
    --> f : Sw 4;  sf : Sy 1 f;  z : b0 o f = 1;  q : QQ f f ≤ min 1e-11 (min ε0 (min ε1 ε2))
    --> ⊢ (8 - N.hi) * ‖f‖ ^ 4 ≤ ‖gam f‖ ^ 2 ∧ ‖gam f‖ ^ 2 ≤ (8 - N.lo) * ‖f‖ ^ 4
    simp only [le_min_iff] at q
    --> q : QQ f f ≤ 1e-11 ∧ QQ f f ≤ ε0 ∧ QQ f f ≤ ε1 ∧ QQ f f ≤ ε2
    obtain ⟨e, rfl, se, ze⟩ : ∃ e, f = x + e ∧ Sy 1 e ∧ b0 o e = 0 := ⟨f - x, by abel, sf.sub fx.sy, by rw [b0_eq, inner_sub_right, ← b0_eq, ← b0_eq, z, fx.c0, sub_self]⟩
    --> ⊢ (8 - N.hi) * ‖x + e‖ ^ 4 ≤ ‖gam (x + e)‖ ^ 2 ∧ ‖gam (x + e)‖ ^ 2 ≤ (8 - N.lo) * ‖x + e‖ ^ 4
    have G1 : Gap o V E 1 (N.c 1) (N.k 1) := g 1 (by decide)
    have G2 : Gap o V E 1 (N.c 2) (N.k 2) := g 2 (by decide)
    have r : Err o E x e N.La N.qb := apriori on v e1 pos (show Gap o V E 1 (N.c 3) (N.k 3) from g 3 (by decide)) fx.sy fx.c0 nx se ze (rx e se ze) r1 l0 L1 (by
      --> ⊢ -ell V E x e ≤ 2 * N.C 0 + DD' o (N.c 3) (N.k 3) e / 2
      have := hC e se ze; simp only [src, Db, lamb, if_true, zero_smul, map_zero] at this
      --> this : 0 + 0 - 2 * 0 + 2 * 0 + (0 + 0) * ((Bo e) (G 0)) (F 0) - ell V E x e ≤ (1 / 2)⁻¹ * cost (lamb N.μ 0) (N.b 0) (N.m 0) + 1 / 2 * DD' o (N.m 0) (used N.κ (N.m 0)) e
      rw [Fin'.C]; linarith only [this, DD_mono (o := o) (fun s hs => (ks s hs).2.2.1) e]) q.1 (sm0 _ sf q.2.1)
    have W : ∀ s < 8, Ws o e (s + 1) ≤ Fin'.cap (s + 1) := fun s hs => by
      --> s : ℕ;  hs : s < 8  ⊢ Ws o e (s + 1) ≤ Fin'.cap (s + 1)
      have a := (dg 1 (by decide) e).2 s hs; have b := (dg 2 (by decide) e).2 s hs; have c := ((ks s hs).1 1 (by decide)).2
      --> a : N.k 1 (s + 1) * Ws o e (s + 1) ≤ DD' o (N.c 1) (N.k 1) e
      --> b : N.k 2 (s + 1) * Ws o e (s + 1) ≤ DD' o (N.c 2) (N.k 2) e;  c : 2e-2 ≤ N.k 1 (s + 1)
      refine le_of_mul_le_mul_right (le_trans ?_ (ks s hs).2.1) (lt_max_of_lt_left (by linarith only [c]))
      --> ⊢ Ws o e (s + 1) * max (N.k 1 (s + 1)) (N.k 2 (s + 1)) ≤ N.qb
      rcases max_choice (N.k 1 (s + 1)) (N.k 2 (s + 1)) with h | h <;> rw [h] <;> linarith only [a, b, r.gap v e1 L1 G1, r.gap v e1 L1 G2, r.qu, sq_nonneg (nm 4 16 e)]
    simp only [Nat.forall_lt_succ_right, Fin'.cap] at W; simp +decide only [if_true, if_false, Nat.reduceAdd] at W
    --> W : ((((((((∀ m < 0, Ws o e (m + 1) ≤ if m + 1 = 1 then 98e-4 else if m + 1 = 2 then 297e-5 else if m + 1 = 4 then 1267e-6 else if m + 1 = 6 then 1069e-6 else if m + 1 = 8 then 96e-5 else 115e-5) ∧ Ws o e 1 ≤ 98e-4) ∧ Ws o e 2 ≤ 297e-5) ∧ Ws o e 3 ≤ 115e-5) ∧ Ws o e 4 ≤ 1267e-6) ∧ Ws o e 5 ≤ 115e-5) ∧ Ws o e 6 ≤ 1069e-6) ∧ Ws o e 7 ≤ 115e-5) ∧ Ws o e 8 ≤ 96e-5
    obtain ⟨⟨⟨⟨⟨⟨⟨⟨-, W1⟩, W2⟩, W3⟩, W4⟩, W5⟩, W6⟩, W7⟩, W8⟩ := W
    --> W8 : Ws o e 8 ≤ 96e-5;  W7 : Ws o e 7 ≤ 115e-5;  W6 : Ws o e 6 ≤ 1069e-6;  W5 : Ws o e 5 ≤ 115e-5
    --> W4 : Ws o e 4 ≤ 1267e-6;  W3 : Ws o e 3 ≤ 115e-5;  W2 : Ws o e 2 ≤ 297e-5;  W1 : Ws o e 1 ≤ 98e-4
    have ne : ‖e‖ / 2 ≤ 0.14 := le_of_sq_le_sq (by
      --> ⊢ (‖e‖ / 2) ^ 2 ≤ 0.14 ^ 2
      rw [div_pow, se.norm on (one_pow 2)]; simp only [sum_range_succ, sum_range_zero, se.W0 on, ze]; linarith only [W1, W2, W3, W4, W5, W6, W7, W8]) (by norm_num)
    have S1 := side 0 two_pos e r ne q.1 (sm0 _ sf q.2.1) (sm1 _ sf q.2.2.1); have S2 := side 1 one_lt_two e r ne q.1 (sm0 _ sf q.2.1) (sm2 _ sf q.2.2.2)
    --> S1 : 2 * src o (G 0) (F 0) (w 0) (alp (0 + 1)) e + ∑ s ∈ range 8, (alp (0 + 1) (s + 1) + if 0 = 1 ∧ (s = 1 ∨ s = 5) then 6.2 else 0) * Ws o e (s + 1) ≤ N.μ (0 + 1) * N.tot (0 + 1)
    --> S2 : 2 * src o (G 0) (F 0) (w 0) (alp (1 + 1)) e + ∑ s ∈ range 8, (alp (1 + 1) (s + 1) + if 1 = 1 ∧ (s = 1 ∨ s = 5) then 6.2 else 0) * Ws o e (s + 1) ≤ N.μ (1 + 1) * N.tot (1 + 1)
    obtain ⟨x2, x6, x4, x8⟩ := fx.wts on; obtain ⟨c2, c6, c4, c8⟩ := fx.cross on se
    --> x2 : Ws o x 2 = ⟪F 0, F 0⟫;  x6 : Ws o x 6 = ⟪G 0, G 0⟫
    --> x4 : Ws o x 4 = ⟪w 0, 4 • w 0 - 2 • tr (w 0)⟫;  x8 : Ws o x 8 = ‖As ((tO (G 0)) (F 0))‖ ^ 2 / 4
    --> c2 : Ws o (x + e) 2 = Ws o x 2 + 2 * (bo o e 0 0) (F 0) + Ws o e 2
    --> c6 : Ws o (x + e) 6 = Ws o x 6 + 2 * (bo o e 1 1) (G 0) + Ws o e 6
    --> c4 : Ws o (x + e) 4 = Ws o x 4 + 2 * (2 * (bs o e) (w 0) - 2 * (bo o e 1 0) (w 0)) + Ws o e 4
    --> c8 : Ws o (x + e) 8 = Ws o x 8 + 2 * ⟪(tO (G 0)) (F 0), e⟫ + Ws o e 8
    rw [← x2] at s4; rw [← x6] at s5; rw [← x4] at s6; rw [Bo_eq] at c8
    --> s6 : Sc (Ws o x 4) (N.v 0 6) (N.e 0 6);  s5 : Sc (Ws o x 6) (N.v 0 5) (N.e 0 5)
    --> s4 : Sc (Ws o x 2) (N.v 0 4) (N.e 0 4)
    --> c8 : Ws o (x + e) 8 = Ws o x 8 + 2 * ((Bo e) (G 0)) (F 0) + Ws o e 8
    have u8 : Ws o x 8 ≤ N.ZZ 0 ^ 2 / 4 := by rw [x8]; /-> ⊢ ‖As ((tO (G 0)) (F 0))‖ ^ 2 / 4 ≤ N.ZZ 0 ^ 2 / 4 -/ gcongr
    have l8 : (N.v 0 5 - N.e 0 5) * (N.v 0 4 - N.e 0 4) - 2 * N.ω 2 ^ 2 ≤ Ws o x 8 := by
      rw [x8, As_norm A.tG A.tF, nsq (G 0), nsq (F 0), ← x2, ← x6]
      --> ⊢ … ≤ 4 * (Ws o x 6 * Ws o x 2 + ⟪G 0, F 0⟫ ^ 2 - 2 * ‖(cmp (G 0)) (F 0)‖ ^ 2) / 4
      linarith only [mul_le_mul s5.ge s4.ge ((sq_nonneg _).trans f1) (Ws_nn _ _ _), pow_le_pow_left₀ (norm_nonneg _) o2.norm 2, sq_nonneg ⟪G 0, F 0⟫]
    have y8 : Ws o (x + e) 8 ≤ 2 * Ws o x 8 + 2 * Ws o e 8 := by
      simp only [Ws, wt, map_add]; /-> ⊢ ‖(cp o 2 2 2 2) x + (cp o 2 2 2 2) e‖ ^ 2 / 4 ≤ 2 * (‖(cp o 2 2 2 2) x‖ ^ 2 / 4) + 2 * (‖(cp o 2 2 2 2) e‖ ^ 2 / 4) -/ linarith only [norm_add_sq_real (cp o 2 2 2 2 x) (cp o 2 2 2 2 e), norm_sub_sq_real (cp o 2 2 2 2 x) (cp o 2 2 2 2 e), sq_nonneg ‖cp o 2 2 2 2 x - cp o 2 2 2 2 e‖]
    have od := fun s h => fx.cross' on e (s := s) h
    --> od : ∀ (s : ℕ), s % 2 = 1 ∧ s < 8 → Ws o (x + e) s = Ws o e s
    have y2 : Ws o (x + e) 2 ≤ 0.142 ^ 2 := (Ws_add x e (b := 0.0545) (by norm_num) (by norm_num) (s4.le.trans f2) (W2.trans (by norm_num))).trans (by norm_num)
    have y6 : Ws o (x + e) 6 ≤ 0.075 ^ 2 := (Ws_add x e (b := 0.0327) (by norm_num) (by norm_num) (s5.le.trans g2) (W6.trans (by norm_num))).trans (by norm_num)
    have w0 : Ws o (x + e) 0 = 1 := by rw [sf.W0 on, z, one_pow]
    obtain ⟨M, hM⟩ : ∃ M, M = ∑ s ∈ range 9, Ws o (x + e) s := ⟨_, rfl⟩
    obtain ⟨U1, U2⟩ := ubound on sf w0 ((od 1 (by decide)).le.trans W1) y2 ((od 3 (by decide)).le.trans W3)
      ((Ws_add x e (b := 0.0356) (by norm_num) (by norm_num) (s6.le.trans w2) (W4.trans (by norm_num))).trans (by norm_num)) ((od 5 (by decide)).le.trans W5) y6 ((od 7 (by decide)).le.trans W7)
      ((Ws_add x e (a := 0.004) (b := 0.031) (by norm_num) (by norm_num) (by linarith only [u8, pow_le_pow_left₀ ((norm_nonneg _).trans Z0) z1 2]) (W8.trans (by norm_num))).trans (by norm_num)) hM
    --> U1 : 8 * M - ‖(Gm (x + e)) (x + e)‖ ^ 2 / M ≤ ∑ s ∈ range 9, aU s * Ws o (x + e) s - 3.8 * (Ws o (x + e) 2 ^ 2 + Ws o (x + e) 6 ^ 2)
    --> U2 : ∑ s ∈ range 9, aL s * Ws o (x + e) s - 4 * (Ws o (x + e) 2 ^ 2 + Ws o (x + e) 6 ^ 2) - 4 * (‖(Gm ((cp o 2 0 2 0) (x + e))) ((cp o 2 0 2 0) (x + e))‖ + ‖(Gm ((cp o 2 1 2 1) (x + e))) ((cp o 2 1 2 1) (x + e))‖) ^ 2 ≤ 8 * M - ‖(Gm (x + e)) (x + e)‖ ^ 2 / M
    have M1 : 1 ≤ M := by rw [hM, sum_range_succ', w0]; /-> ⊢ 1 ≤ ∑ k ∈ range 8, Ws o (x + e) (k + 1) + 1 -/ linarith only [sum_nonneg (s := range 8) fun s _ => Ws_nn o (x + e) (s + 1)]
    obtain ⟨pF, qF⟩ := pair_near (cp o 2 0 2 0 x) (cp o 2 0 2 0 e) (ω := N.ω 1) (c := 0.0878) (a := 0.142) (by rw [fx.cF, Gm_pair on two_pos A.tF]; exact o1.norm) (by norm_num)
      (le_trans (by norm_num) (f1.trans s4.ge)) ((s4.le.trans f2).trans (by norm_num)) (by norm_num) (by rw [← map_add]; /-> ⊢ ‖(cp o 2 0 2 0) (x + e)‖ ^ 2 ≤ 0.142 ^ 2 -/ exact y2)
    --> pF : ‖(Gm ((cp o 2 0 2 0) x + (cp o 2 0 2 0) e)) ((cp o 2 0 2 0) x + (cp o 2 0 2 0) e)‖ ≤ N.ω 1 + (0.142 + 878e-4 + 2e-3) * ‖(cp o 2 0 2 0) e‖
    --> qF : (‖(cp o 2 0 2 0) x + (cp o 2 0 2 0) e‖ ^ 2 - 878e-4 ^ 2) ^ 2 ≤ (0.142 + 878e-4) ^ 2 * (2 * ‖(cp o 2 0 2 0) e‖ ^ 2 + 8e-6)
    obtain ⟨pG, qG⟩ := pair_near (cp o 2 1 2 1 x) (cp o 2 1 2 1 e) (ω := N.ω 0) (c := 0.042) (a := 0.075) (by rw [fx.cG, Gm_pair on one_lt_two A.tG]; exact o0.norm) (by norm_num)
      (le_trans (by norm_num) (g1.trans s5.ge)) ((s5.le.trans g2).trans (by norm_num)) (by norm_num) (by rw [← map_add]; /-> ⊢ ‖(cp o 2 1 2 1) (x + e)‖ ^ 2 ≤ 75e-3 ^ 2 -/ exact y6)
    --> pG : ‖(Gm ((cp o 2 1 2 1) x + (cp o 2 1 2 1) e)) ((cp o 2 1 2 1) x + (cp o 2 1 2 1) e)‖ ≤ N.ω 0 + (75e-3 + 42e-3 + 2e-3) * ‖(cp o 2 1 2 1) e‖
    --> qG : (‖(cp o 2 1 2 1) x + (cp o 2 1 2 1) e‖ ^ 2 - 42e-3 ^ 2) ^ 2 ≤ (75e-3 + 42e-3) ^ 2 * (2 * ‖(cp o 2 1 2 1) e‖ ^ 2 + 8e-6)
    rw [← map_add] at pF qF pG qG
    --> pF : ‖(Gm ((cp o 2 0 2 0) (x + e))) ((cp o 2 0 2 0) (x + e))‖ ≤ …
    --> qF : (‖(cp o 2 0 2 0) (x + e)‖ ^ 2 - 878e-4 ^ 2) ^ 2 ≤ (0.142 + 878e-4) ^ 2 * (2 * ‖(cp o 2 0 2 0) e‖ ^ 2 + 8e-6)
    --> pG : ‖(Gm ((cp o 2 1 2 1) (x + e))) ((cp o 2 1 2 1) (x + e))‖ ≤ N.ω 0 + (75e-3 + 42e-3 + 2e-3) * ‖(cp o 2 1 2 1) e‖
    --> qG : (‖(cp o 2 1 2 1) (x + e)‖ ^ 2 - 42e-3 ^ 2) ^ 2 ≤ (75e-3 + 42e-3) ^ 2 * (2 * ‖(cp o 2 1 2 1) e‖ ^ 2 + 8e-6)
    have pp := pow_le_pow_left₀ (by positivity) (add_le_add pF pG) 2
    --> pp : (‖(Gm ((cp o 2 0 2 0) (x + e))) ((cp o 2 0 2 0) (x + e))‖ + ‖(Gm ((cp o 2 1 2 1) (x + e))) ((cp o 2 1 2 1) (x + e))‖) ^ 2 ≤ (N.ω 1 + (0.142 + 878e-4 + 2e-3) * ‖(cp o 2 0 2 0) e‖ + (N.ω 0 + (75e-3 + 42e-3 + 2e-3) * ‖(cp o 2 1 2 1) e‖)) ^ 2
    have a2 : Ws o e 2 = ‖cp o 2 0 2 0 e‖ ^ 2 := rfl
    have a6 : Ws o e 6 = ‖cp o 2 1 2 1 e‖ ^ 2 := rfl
    change (Ws o (x + e) 2 - _) ^ 2 ≤ _ at qF; change (Ws o (x + e) 6 - _) ^ 2 ≤ _ at qG
    --> qF : (Ws o (x + e) 2 - 878e-4 ^ 2) ^ 2 ≤ (0.142 + 878e-4) ^ 2 * (2 * ‖(cp o 2 0 2 0) e‖ ^ 2 + 8e-6)
    --> qG : (Ws o (x + e) 6 - 42e-3 ^ 2) ^ 2 ≤ (75e-3 + 42e-3) ^ 2 * (2 * ‖(cp o 2 1 2 1) e‖ ^ 2 + 8e-6)
    simp +decide (disch := decide) only [sum_range_succ, sum_range_zero, alp, aU, aL, src, Db, map_smul, smul_eq_mul, if_true, if_false, od, w0, Nat.reduceAdd] at S1 S2 U1 U2
    --> S1 : 2 * (7.91032 * (bo o e 1 1) (G 0) + 7.86548 * (bo o e 0 0) (F 0) - 2 * (7.924 * (bo o e 1 0) (w 0)) + 2 * (7.924 * (bs o e) (w 0)) + (7.91032 + 7.86548) * ((Bo e) (G 0)) (F 0)) + (0 + (1.204 + 0) * Ws o e 1 + (7.86548 + 0) * Ws o e 2 + (4.924 + 0) * Ws o e 3 + (7.924 + 0) * Ws o e 4 + (14.924 + 0) * Ws o e 5 + (7.91032 + 0) * Ws o e 6 + (17.924 + 0) * Ws o e 7 + (16.1 + 0) * Ws o e 8) ≤ N.μ 1 * N.tot 1
    --> U1 : … ≤ 0 + 0 * 1 + 1.28 * Ws o e 1 + 8 * Ws o (x + e) 2 + 5 * Ws o e 3 + 8 * Ws o (x + e) 4 + 15 * Ws o e 5 + 8 * Ws o (x + e) 6 + 18 * Ws o e 7 + 16 * Ws o (x + e) 8 - …
    --> U2 : 0 + 0 * 1 + -1.69 * Ws o e 1 + 8 * Ws o (x + e) 2 + -4.77 * Ws o e 3 + 7.4 * Ws o (x + e) 4 + 3 * Ws o e 5 + 8 * Ws o (x + e) 6 + 2.9 * Ws o e 7 + 15.2 * Ws o (x + e) 8 - … - … ≤ …
    have R1 : 8 * M - ‖Gm (x + e) (x + e)‖ ^ 2 / M ≤ N.hi * M := by
      have := mul_le_mul_of_nonneg_left M1 (sub_nonneg.2 hi1)
      --> this : (N.hi - 76e-3) * 1 ≤ (N.hi - 76e-3) * M
      simp (disch := decide) only [sum_range_succ, sum_range_zero, od, w0] at hM
      --> hM : M = 0 + 1 + Ws o e 1 + Ws o (x + e) 2 + Ws o e 3 + Ws o (x + e) 4 + Ws o e 5 + Ws o (x + e) 6 + Ws o e 7 + Ws o (x + e) 8
      linarith only [this, hM, Fin'.hi.eq_1 N, U1, S1, c2, c4, c6, c8, y8, u8, s4.le, s5.le, s6.le, Ws_nn o x 8, Ws_nn o e 8, sq_nonneg (Ws o (x + e) 2 - 0.0077), sq_nonneg (Ws o (x + e) 6 - 0.0018)]
    have R2 : N.lo * M ≤ 8 * M - ‖Gm (x + e) (x + e)‖ ^ 2 / M := by
      have := mul_le_mul_of_nonneg_left M1 (sub_nonneg.2 lo1)
      --> this : (76e-3 - N.lo) * 1 ≤ (76e-3 - N.lo) * M
      simp (disch := decide) only [sum_range_succ, sum_range_zero, od, w0] at hM
      --> hM : M = 0 + 1 + Ws o e 1 + Ws o (x + e) 2 + Ws o e 3 + Ws o (x + e) 4 + Ws o e 5 + Ws o (x + e) 6 + Ws o e 7 + Ws o (x + e) 8
      linarith only [this, hM, Fin'.lo.eq_1 N, U2, S2, c2, c4, c6, c8, y8, l8, s4.ge, s5.ge, s6.ge, Ws_nn o x 8, Ws_nn o e 8, Ws_nn o e 2, Ws_nn o e 6, qF, qG, pp, a2, a6,
        sq_nonneg (N.ω 0 + N.ω 1 - 20 * (0.2318 * ‖cp o 2 0 2 0 e‖ + 0.119 * ‖cp o 2 1 2 1 e‖)), sq_nonneg (N.ω 0 + N.ω 1), sq_nonneg (0.119 * ‖cp o 2 0 2 0 e‖ - 0.2318 * ‖cp o 2 1 2 1 e‖)]
    rw [sub_le_comm, le_div_iff₀ (by linarith only [M1])] at R1; rw [le_sub_comm, div_le_iff₀ (by linarith only [M1])] at R2
    --> R1 : (8 * M - N.hi * M) * M ≤ ‖(Gm (x + e)) (x + e)‖ ^ 2
    --> R2 : ‖(Gm (x + e)) (x + e)‖ ^ 2 ≤ (8 * M - N.lo * M) * M
    rw [sf.gam, norm_smul_of_nonneg zero_le_four, show ‖x + e‖ ^ 4 = (‖x + e‖ ^ 2) ^ 2 by ring, sf.norm on (one_pow 2), ← hM]; /-> ⊢ (8 - N.hi) * (4 * M) ^ 2 ≤ (4 * ‖(Gm (x + e)) (x + e)‖) ^ 2 ∧ (4 * ‖(Gm (x + e)) (x + e)‖) ^ 2 ≤ (8 - N.lo) * (4 * M) ^ 2 -/ constructor <;> linarith only [R1, R2]
  clear side hC
  have dl : -2e-3 ≤ E - E0 := by
    have n : 1 ≤ ⟪x, x⟫ / 4 := by rw [← nsq, fx.sy.norm on (one_pow 2), sum_range_succ', fx.sy.W0 on, fx.c0]; linarith only [sum_nonneg (s := range 8) fun s _ => Ws_nn o x (s + 1)]
    by_contra! l
    --> l : E - E0 < -2e-3  ⊢ False
    linarith only [l, l0, L1, pos x fx.sy.pauli, (v.ell fx.sy fx.sy nx nx E).le, le_abs_self (ell V E x x), mul_le_mul_of_nonpos_left n (show E - E0 ≤ 0 by linarith only [l])]
  have co : ∀ t < 3, ∀ e, Sy (if t = 0 then -1 else 1) e → b0 o e = 0 → ‖e‖ ^ 2 ≤ 100 * QQ e e := fun t ht e s z => by
    --> t : ℕ;  ht : t < 3;  e : Sw 4;  s : Sy (if t = 0 then -1 else 1) e;  z : b0 o e = 0
    --> ⊢ ‖e‖ ^ 2 ≤ 100 * QQ e e
    have s1 : (if t = 0 then -1 else 1 : ℝ) ^ 2 = 1 := by simp
    have := s.norm on s1; rw [sum_range_succ', s.W0 on, z] at this
    --> this : ‖e‖ ^ 2 = 4 * (∑ k ∈ range 8, Ws o e (k + 1) + 0 ^ 2)
    linarith only [this, (g t (by omega)).qq v e1 s1 s z, (dg t ht e).1, sq_nonneg (nm 4 16 e), sq_nonneg ‖e‖, mul_le_mul_of_nonneg_right dl (sq_nonneg ‖e‖)]
  refine v.claim e1 fx.sy xz hL hU (fun f s => co 0 h0 f s ?_) ?_ (by linarith only [lo1]) (by linarith only [hi1])
  --> f : Sw 4;  s : Sy (-1) f  ⊢ b0 o f = 0
  · have : ⟪fl (tS (ten (o 0) (o 1)) (ten (o 0) (o 1))), f⟫ = b0 o f := by rw [b0_eq]; congr 1; /-> ⊢ fl ((tS ((ten (o 0)) (o 1))) ((ten (o 0)) (o 1))) = (tS ((ten (o 0)) (o 1))) ((ten (o 0)) (o 1)) -/ pw4
    rw [fl_adj, s.c, real_inner_smul_right, ← b0_eq] at this; /-> this : -1 * b0 o f = b0 o f -/ linarith only [this]
  --> ⊢ ∃ ε > 0, ∀ (f : Sw 4), Sy 1 f → 1 / 2 ≤ ‖f‖ ^ 2 → QQ f f ≤ ε → (8 - N.hi) * ‖f‖ ^ 4 ≤ ‖gam f‖ ^ 2 ∧ ‖gam f‖ ^ 2 ≤ (8 - N.lo) * ‖f‖ ^ 4
  have ep : 0 < min 1e-11 (min ε0 (min ε1 ε2)) := by positivity
  generalize min 1e-11 (min ε0 (min ε1 ε2)) = ε at *
  --> ε : ℝ;  core : ∀ (f : Sw 4), Sy 1 f → b0 o f = 1 → QQ f f ≤ ε → …;  ep : 0 < ε
  obtain ⟨K, K0, hK⟩ : ∃ K : ℝ, 0 < K ∧ K = 8 * ‖x‖ ^ 2 + 1600 * QQ x x + 1 := ⟨_, by have := pos x fx.sy.pauli; positivity, rfl⟩
  refine ⟨min (1 / 1600) (ε / K), by positivity, fun f s n q => ?_⟩
  --> f : Sw 4;  s : Sy 1 f;  n : 1 / 2 ≤ ‖f‖ ^ 2;  q : QQ f f ≤ min (1 / 1600) (ε / K)
  rw [le_min_iff, le_div_iff₀ K0] at q
  --> q : QQ f f ≤ 1 / 1600 ∧ QQ f f * K ≤ ε
  obtain ⟨c, hc⟩ : ∃ c, b0 o f = c := ⟨_, rfl⟩
  have c1 : 1 ≤ c ^ 2 * K := by
    have a := co 1 (by decide) (f - c • x) (s.sub (fx.sy.smul c)) (by rw [b0_eq, inner_sub_right, real_inner_smul_right, ← b0_eq, ← b0_eq, hc, fx.c0]; /-> ⊢ c - c * 1 = 0 -/ ring)
    --> a : ‖f - c • x‖ ^ 2 ≤ 100 * QQ (f - c • x) (f - c • x)
    have b := pos _ (s.add (fx.sy.smul c)).pauli; have d := sq_nonneg ‖f - (2 * c) • x‖
    --> b : 0 ≤ QQ (f + c • x) (f + c • x);  d : 0 ≤ ‖f - (2 * c) • x‖ ^ 2
    simp only [v.lin, norm_sub_sq_real, real_inner_smul_right, norm_smul, mul_pow, Real.norm_eq_abs, sq_abs] at a b d
    --> a : ‖f‖ ^ 2 - 2 * (c * ⟪f, x⟫) + c ^ 2 * ‖x‖ ^ 2 ≤ 100 * (QQ f f - c * QQ f x - (c * QQ x f - c * (c * QQ x x)))
    --> b : 0 ≤ QQ f f + c * QQ f x + (c * QQ x f + c * (c * QQ x x))
    --> d : 0 ≤ ‖f‖ ^ 2 - 2 * (2 * c * ⟪f, x⟫) + 2 ^ 2 * c ^ 2 * ‖x‖ ^ 2
    rw [hK]; /-> ⊢ 1 ≤ c ^ 2 * (8 * ‖x‖ ^ 2 + 1600 * QQ x x + 1) -/ linarith only [a, b, d, n, q.1, sq_nonneg c]
  have c0 : c ≠ 0 := by rintro rfl; /-> hc : b0 o f = 0;  c1 : 1 ≤ 0 ^ 2 * K  ⊢ False -/ norm_num at c1
  obtain ⟨f, rfl, sf⟩ : ∃ g, f = c • g ∧ Sy 1 g := ⟨c⁻¹ • f, by simp [c0], s.smul _⟩
  --> ⊢ (8 - N.hi) * ‖c • f‖ ^ 4 ≤ ‖gam (c • f)‖ ^ 2 ∧ ‖gam (c • f)‖ ^ 2 ≤ (8 - N.lo) * ‖c • f‖ ^ 4
  simp only [v.lin] at q
  --> q : c * (c * QQ f f) ≤ 1 / 1600 ∧ c * (c * QQ f f) * K ≤ ε
  have := core f sf (by rw [b0_eq, real_inner_smul_right, ← b0_eq] at hc; simpa [c0] using hc) (by linarith only [q.2, mul_le_mul_of_nonneg_right c1 (pos f sf.pauli)])
  --> this : (8 - N.hi) * ‖f‖ ^ 4 ≤ ‖gam f‖ ^ 2 ∧ ‖gam f‖ ^ 2 ≤ (8 - N.lo) * ‖f‖ ^ 4
  rw [show gam (c • f) = c ^ 2 • gam f by simp [gam, smul_sum, smul_smul, sq], norm_smul_of_nonneg (sq_nonneg c), norm_smul, mul_pow _ _ 4, Real.norm_eq_abs, Even.pow_abs (by decide)]
  --> ⊢ (8 - N.hi) * (c ^ 4 * ‖f‖ ^ 4) ≤ (c ^ 2 * ‖gam f‖) ^ 2 ∧ (c ^ 2 * ‖gam f‖) ^ 2 ≤ (8 - N.lo) * (c ^ 4 * ‖f‖ ^ 4)
  have c4 : 0 ≤ c ^ 4 := by positivity
  constructor <;> linarith only [mul_le_mul_of_nonneg_left this.1 c4, mul_le_mul_of_nonneg_left this.2 c4]
end U
end

noncomputable section
open MeasureTheory Finset
namespace U
open Lean Elab Command in
run_cmd liftCoreM do
  -- Name the conjuncts of `Facts`, in order, as `fa0`, `fa1`, and so on.
  let mut t := (← getConstInfo ``Facts).value!
  let mut p := Expr.bvar 0
  for k in [0:805] do
    let a := t.consumeMData.appFn!.appArg!
    t := t.consumeMData.appArg!
    let add := fun (n : String) (s v : Expr) => addDecl <| .thmDecl {
      name := .str `U s!"{n}{k}", levelParams := [], type := .forallE `h (.const ``Facts []) s .default, value := .lam `h (.const ``Facts []) v .default }
    add "fa" a (.proj ``And 0 p)
    p := .proj ``And 1 p
lemma lt03 : 0 < 3 := by decide
lemma Ob.perm' {n m κ a N N' W M} {X : Sw n} (h : Ob m κ X ⟨N, W, M⟩ a) (p q : ℕ → ℕ) (k : ∀ i < N', p i < N' ∧ q (p i) = i) (e : N' = N) :
    Ob m κ X ⟨N, fun i => W (p i), fun i => M (p i)⟩ a := by subst e; /-> h : Ob m κ X { n := N', W := W, M := M } a  ⊢ Ob m κ X { n := N', W := fun i => W (p i), M := fun i => M (p i) } a -/ exact h.perm p q k
theorem cls129 (h : Facts) (c : ℕ) (hc : c < 64) (s : ℕ) (hs : s < Numerics.zkC129 c) {κ : ℝ} (hm : Maj 1 Numerics.zd1 Numerics.zd2 κ 0) {N W M}
    (e : GS.mk (Numerics.zkN129 c) (Numerics.zkV129 c s) (Numerics.zkM129 c) = GS.mk N W M) : ∃ X Y : Sw 1, Rep ⟨N, W, M⟩ X ∧
    Rep ⟨Numerics.zkn129 c, Numerics.zkW129 c s, fun i => M (Numerics.zki129 c i)⟩ Y ∧ Wk 0 κ (X - Y) (Numerics.zke129 c s) := by
  obtain ⟨rfl, rfl, rfl⟩ := GS.mk.inj e
  --> e : … = { n := Numerics.zkN129 c, W := Numerics.zkV129 c s, M := Numerics.zkM129 c }
  --> ⊢ ∃ X Y, Rep { n := Numerics.zkN129 c, W := Numerics.zkV129 c s, M := Numerics.zkM129 c } X ∧ Rep { n := Numerics.zkn129 c, W := Numerics.zkW129 c s, M := fun i => Numerics.zkM129 c (Numerics.zki129 c i) } Y ∧ …
  exact compress (n := 1) hm (by decide) (Numerics.zkC129 c) (Numerics.zkN129 c) (Numerics.zkn129 c) (Numerics.zkb129 c) (Numerics.zkV129 c) (Numerics.zkM129 c) (Numerics.zko129 c) (Numerics.zkp129 c) (Numerics.zki129 c) (Numerics.zkW129 c) (Numerics.zkt129 c) ((fa747 h) c hc).2
    (fun b hb => (itz (flat (nb := Numerics.zkb129) (P := fun c b => Numerics.zC8598 c b = 0) (strided (n := 5000 * 64) (P := fun k => Numerics.zkb129 (k % 64) ≤ k / 64 ∨ Numerics.zC8598 (k % 64) (k / 64) = 0) (fa748 h)) hc ((fa747 h) c hc).1 hb) :)) s hs
theorem dsp129_0 (s : ℕ) : GS.mk (Numerics.zkN129 0) (Numerics.zkV129 0 s) (Numerics.zkM129 0) = GS.mk Numerics.zn111 (Numerics.zW112 s) Numerics.zM113 := by
  delta Numerics.zkN129 Numerics.zkV129 Numerics.zkM129; exact (dspP (by decide) (dspP (by decide) (dspP (by decide) (dspP (by decide) (dspP (by decide) (dspP (by decide) rfl))))))
theorem dsp129_1 (s : ℕ) : GS.mk (Numerics.zkN129 1) (Numerics.zkV129 1 s) (Numerics.zkM129 1) = GS.mk Numerics.zn123 (Numerics.zW124 s) Numerics.zM125 := by
  delta Numerics.zkN129 Numerics.zkV129 Numerics.zkM129; exact (dspP (by decide) (dspP (by decide) (dspP (by decide) (dspP (by decide) (dspP (by decide) (dspN (by decide) rfl))))))
theorem dsp129_2 (s : ℕ) : GS.mk (Numerics.zkN129 2) (Numerics.zkV129 2 s) (Numerics.zkM129 2) = GS.mk Numerics.zn137 (Numerics.zW138 s) Numerics.zM139 := by
  delta Numerics.zkN129 Numerics.zkV129 Numerics.zkM129; exact (dspP (by decide) (dspP (by decide) (dspP (by decide) (dspP (by decide) (dspN (by decide) (dspP (by decide) rfl))))))
theorem dsp129_3 (s : ℕ) : GS.mk (Numerics.zkN129 3) (Numerics.zkV129 3 s) (Numerics.zkM129 3) = GS.mk Numerics.zn149 (Numerics.zW150 s) Numerics.zM151 := …  -- left out, as it's much like another proof
theorem dsp129_4 (s : ℕ) : GS.mk (Numerics.zkN129 4) (Numerics.zkV129 4 s) (Numerics.zkM129 4) = GS.mk Numerics.zn116 (Numerics.zU119 s) Numerics.zT1_120 := by
  delta Numerics.zkN129 Numerics.zkV129 Numerics.zkM129; exact (dspP (by decide) (dspP (by decide) (dspP (by decide) (dspN (by decide) (dspP (by decide) (dspP (by decide) rfl))))))
theorem dsp129_5 (s : ℕ) : GS.mk (Numerics.zkN129 5) (Numerics.zkV129 5 s) (Numerics.zkM129 5) = GS.mk Numerics.zn142 (Numerics.zU145 s) Numerics.zT1_146 := …  -- left out, as it's much like another proof
theorem dsp129_6 (s : ℕ) : GS.mk (Numerics.zkN129 6) (Numerics.zkV129 6 s) (Numerics.zkM129 6) = GS.mk Numerics.zn306 (Numerics.zW307 s) Numerics.zM308 := …  -- left out, as it's much like another proof
theorem dsp129_7 (s : ℕ) : GS.mk (Numerics.zkN129 7) (Numerics.zkV129 7 s) (Numerics.zkM129 7) = GS.mk Numerics.zn311 (Numerics.zW317 s) Numerics.zM318 := by
  delta Numerics.zkN129 Numerics.zkV129 Numerics.zkM129; exact (dspP (by decide) (dspP (by decide) (dspP (by decide) (dspN (by decide) (dspN (by decide) (dspN (by decide) rfl))))))

-- Left out here: 37 repetitive declarations (dsp129_8, dsp129_9, dsp129_10, …, dsp129_44).
theorem dsp129_45 (s : ℕ) : GS.mk (Numerics.zkN129 45) (Numerics.zkV129 45 s) (Numerics.zkM129 45) = GS.mk Numerics.zn896 (Numerics.zW897 s) Numerics.zM898 := by
  delta Numerics.zkN129 Numerics.zkV129 Numerics.zkM129; exact (dspN (by decide) (dspP (by decide) (dspN (by decide) (dspN (by decide) (dspP (by decide) (dspN (by decide) rfl))))))

-- Left out here: 90 repetitive declarations (dsp129_46, dsp129_47, dsp129_48, …, dsp777_11).
theorem dsp777_12 (s : ℕ) : GS.mk (Numerics.zkN777 12) (Numerics.zkV777 12 s) (Numerics.zkM777 12) = GS.mk Numerics.zn962 (Numerics.zd960 s) Numerics.zT2_1025 := by
  delta Numerics.zkN777 Numerics.zkV777 Numerics.zkM777; exact (dspP (by decide) (dspP (by decide) (dspN (by decide) (dspN (by decide) (dspP (by decide) (dspP (by decide) rfl))))))

-- Left out here: 38 repetitive declarations (dsp777_13, dsp777_14, dsp777_15, …, dsp777_50).
theorem dsp777_51 (s : ℕ) : GS.mk (Numerics.zkN777 51) (Numerics.zkV777 51 s) (Numerics.zkM777 51) = GS.mk Numerics.zn705 (Numerics.zW2559 s) Numerics.zT2_710 := by
  delta Numerics.zkN777 Numerics.zkV777 Numerics.zkM777; exact (dspN (by decide) (dspN (by decide) (dspP (by decide) (dspP (by decide) (dspN (by decide) (dspN (by decide) rfl))))))

-- Left out here: 497 repetitive declarations (dsp777_52, dsp777_53, dsp777_54, …, dsp8550_0).
-- @@ setup
theorem th3 (h : Facts) : Maj 1 Numerics.zd1 Numerics.zd2 (1 : ℝ) 0 :=
  (maj0 (fa0 h) :)
theorem th7 (h : Facts) : ∀ m, Maj 3 Numerics.zd4 Numerics.zd5 (Numerics.zrl 0) m :=
  by exact maj_of (g := Numerics.zg6) (N := Numerics.zsz 0) (fa1 h)
theorem th11 (h : Facts) : ∀ m, Maj 4 Numerics.zd8 Numerics.zd9 (Numerics.zrl 0) m :=
  by exact maj_of (g := Numerics.zg10) (N := Numerics.zsz 1) (fa4 h)
theorem th15 (h : Facts) : ∀ m, Maj 3 Numerics.zd12 Numerics.zd13 (Numerics.zrl 2) m :=
  by exact maj_of (g := Numerics.zg14) (N := Numerics.zsz 2) (fa5 h)
theorem th19 (h : Facts) : ∀ m, Maj 3 Numerics.zd16 Numerics.zd17 (Numerics.zrl 3) m :=
  by exact maj_of (g := Numerics.zg18) (N := Numerics.zsz 3) (fa6 h)
theorem th23 (h : Facts) : ∀ m, Maj 3 Numerics.zd20 Numerics.zd21 (Numerics.zrl 4) m :=
  by exact maj_of (g := Numerics.zg22) (N := Numerics.zsz 4) (fa7 h)
theorem th27 (h : Facts) : ∀ m, Maj 3 Numerics.zd24 Numerics.zd25 (Numerics.zrl 5) m :=
  by exact maj_of (g := Numerics.zg26) (N := Numerics.zsz 5) (fa8 h)
theorem th31 (h : Facts) : ∀ m, Maj 3 Numerics.zd28 Numerics.zd29 (Numerics.zrl 7) m :=
  by exact maj_of (g := Numerics.zg30) (N := Numerics.zsz 6) (fa9 h)
def V0 : Sw 1 := Vf Numerics.zNV0 Numerics.zd33 Numerics.zd32
theorem th36 (h : Facts) : VOk V0 (Numerics.zrl 10) (Numerics.zrl 11) :=
  (vok_of (K := Numerics.zsz 8) (w := Numerics.zd33) (g := Numerics.zd34) (η := (Numerics.zrl 10)) (α := (Numerics.zrl 11)) (fa10 h) (fa11 h) :)
theorem th41 (h : Facts) : ∀ {B} {X : Sw 2}, Rep B X → Rep (B.mul (GS.mk Numerics.zNV0 (Numerics.zU39 0) Numerics.zT2_40)) (mV 0 1 V0 X) :=
  by intro B X r; /-> B : GS;  X : Sw 2;  r : Rep B X -/ exact Rep.mV (fa10 h) Numerics.zd33 r
theorem th42 (h : Facts) : ∀ {B} {X : Sw 1}, Rep B X → Rep ((B.rel 1 4 4).mul (GS.mk Numerics.zNV0 (Numerics.zU39 0) Numerics.zT2_40)) (kerV V0 X) :=
  by intro B X r; /-> B : GS;  X : Sw 1;  r : Rep B X -/ exact Rep.kerV (fa10 h) Numerics.zd33 r
def V1 : Sw 1 := Vf Numerics.zNV1 Numerics.zd44 Numerics.zd43
theorem th47 (h : Facts) : VOk V1 (Numerics.zrl 12) (Numerics.zrl 13) := …  -- left out, as it's much like another proof
theorem th52 (h : Facts) : ∀ {B} {X : Sw 2}, Rep B X → Rep (B.mul (GS.mk Numerics.zNV1 (Numerics.zU50 0) Numerics.zT2_51)) (mV 0 1 V1 X) :=
  by intro B X r; exact Rep.mV (fa12 h) Numerics.zd44 r
theorem th53 (h : Facts) : ∀ {B} {X : Sw 1}, Rep B X → Rep ((B.rel 1 4 4).mul (GS.mk Numerics.zNV1 (Numerics.zU50 0) Numerics.zT2_51)) (kerV V1 X) :=
  by intro B X r; exact Rep.kerV (fa12 h) Numerics.zd44 r
def V2 : Sw 1 := Vf Numerics.zNV2 Numerics.zd55 Numerics.zd54
theorem th58 (h : Facts) : VOk V2 (Numerics.zrl 14) (Numerics.zrl 15) := …  -- left out, as it's much like another proof
theorem th63 (h : Facts) : ∀ {B} {X : Sw 2}, Rep B X → Rep (B.mul (GS.mk Numerics.zNV2 (Numerics.zU61 0) Numerics.zT2_62)) (mV 0 1 V2 X) :=
  by intro B X r; exact Rep.mV (fa14 h) Numerics.zd55 r
theorem th64 (h : Facts) : ∀ {B} {X : Sw 1}, Rep B X → Rep ((B.rel 1 4 4).mul (GS.mk Numerics.zNV2 (Numerics.zU61 0) Numerics.zT2_62)) (kerV V2 X) :=
  by intro B X r; exact Rep.kerV (fa14 h) Numerics.zd55 r
def PP : Prim := ⟨Numerics.znp, Numerics.zla, Numerics.zce, Numerics.znv, Numerics.zvw, fun i => Numerics.zd43 (i % Numerics.zNV1), fun i => nC (i / Numerics.zNV1)⟩
def OO : Orb := ⟨Numerics.zoo, Numerics.zno, Numerics.zCo, Numerics.znq, Numerics.zny, Numerics.zY⟩
def oo : ℕ → Sw 1 := OO.o PP
lemma ov_eq : PP.ov = Numerics.zov := by
  ext m p q; refine Eq.trans (b := m.factorial * p32 Real.pi * I0 m (PP.pp m 0 p q) (PP.pp m 1 p q) (PP.pp m 2 p q)) ?_ rfl
  --> m p q : ℕ
  --> ⊢ PP.ov m p q = ↑m.factorial * p32 Real.pi * I0 m (PP.pp m 0 p q) (PP.pp m 1 p q) (PP.pp m 2 p q)
  simp [Prim.ov, Prim.gram, Prim.G1, I1, Prim.c0, Prim.c1]
theorem hbg (h : Facts) : BG (PP.ex (Vn V1)) (PP.ex (Vn V1)) PP.gram :=
  by exact PP.bg (Vn_rep (fa12 h) Numerics.zd44) fun u _ => (fa12 h) _ (Nat.mod_lt _ (fa16 h))
theorem on3 (h : Facts) : ON oo 3 :=
  by exact gs_on (n := Numerics.zno) (S := Numerics.zSo) (x := Numerics.zxo) (g := fun p => PP.g 0 (Numerics.zoo + p))
      (fun p q => by rw [Prim.bg0 (hbg h), ov_eq, dl, if_pos rfl, one_mul]; rfl) (fa17 h)
theorem on2 (h : Facts) : ON oo 2 :=
  by exact (on3 h).mono (by decide)
theorem th70 (h : Facts) : Rep (n := 1) (GS.mk Numerics.zn65 (Numerics.zU68 0) Numerics.zT1_69) (oo 0) :=
  (OO.rep PP 0 (Numerics.zsz 15) (Numerics.zsz 16) (fa18 h) :)
theorem th76 (h : Facts) : Rep (n := 1) (GS.mk Numerics.zn71 (Numerics.zU74 0) Numerics.zT1_75) (oo 1) :=
  (OO.rep PP 1 (Numerics.zsz 17) (Numerics.zsz 18) (fa19 h) :)
lemma oo_def : oo = OO.o PP := rfl
attribute [irreducible] oo
theorem th82 (h : Facts) : Rep (n := 1) (GS.mk Numerics.zn77 (Numerics.zU80 0) Numerics.zT1_81) (Vn V0) :=
  (Vn_rep (fa10 h) Numerics.zd33 :)
def xx88 : Sw 1 := GS.sw 1 (GS.mk Numerics.zn83 (Numerics.zU86 0) Numerics.zT1_87)
theorem th89 (h : Facts) : Rep (n := 1) (GS.mk Numerics.zn83 (Numerics.zU86 0) Numerics.zT1_87) xx88 :=
  (PD.rep (n := 1) (L := (GS.mk Numerics.zn83 (Numerics.zU86 0) Numerics.zT1_87)) (fa20 h) :)
attribute [irreducible] xx88
def xx95 : Sw 1 := GS.sw 1 (GS.mk Numerics.zn83 (Numerics.zU86 0) Numerics.zT1_94)
theorem th96 (h : Facts) : Rep (n := 1) (GS.mk Numerics.zn83 (Numerics.zU86 0) Numerics.zT1_94) xx95 :=
  (PD.rep (n := 1) (L := (GS.mk Numerics.zn83 (Numerics.zU86 0) Numerics.zT1_94)) (fa21 h) :)
attribute [irreducible] xx95
def xx102 : Sw 1 := GS.sw 1 (GS.mk Numerics.zn83 (Numerics.zU86 0) Numerics.zT1_101)
theorem th103 (h : Facts) : Rep (n := 1) (GS.mk Numerics.zn83 (Numerics.zU86 0) Numerics.zT1_101) xx102 :=
  (PD.rep (n := 1) (L := (GS.mk Numerics.zn83 (Numerics.zU86 0) Numerics.zT1_101)) (fa22 h) :)
attribute [irreducible] xx102
theorem th110 (h : Facts) : ∀ m, Maj 7 Numerics.zd107 Numerics.zd108 (Numerics.zrl 24) m :=
  by exact maj_of (g := Numerics.zg109) (N := Numerics.zsz 19) (fa23 h)
-- @@ one
def xx114 : Sw 1 := GS.sw 1 (GS.mk Numerics.zn111 (Numerics.zW112 0) Numerics.zM113)
theorem th115 (h : Facts) : Rep (n := 1) (GS.mk Numerics.zn111 (Numerics.zW112 0) Numerics.zM113) xx114 :=
  (PD.rep (n := 1) (L := (GS.mk Numerics.zn111 (Numerics.zW112 0) Numerics.zM113)) (fa24 h) :)
attribute [irreducible] xx114
def xx121 : Sw 1 := GS.sw 1 (GS.mk Numerics.zn116 (Numerics.zU119 0) Numerics.zT1_120)
theorem th122 (h : Facts) : Rep (n := 1) (GS.mk Numerics.zn116 (Numerics.zU119 0) Numerics.zT1_120) xx121 := …  -- left out, as it's much like another proof
attribute [irreducible] xx121
def xx126 : Sw 1 := GS.sw 1 (GS.mk Numerics.zn123 (Numerics.zW124 0) Numerics.zM125)
theorem th127 (h : Facts) : Rep (n := 1) (GS.mk Numerics.zn123 (Numerics.zW124 0) Numerics.zM125) xx126 :=
  (PD.rep (n := 1) (L := (GS.mk Numerics.zn123 (Numerics.zW124 0) Numerics.zM125)) (fa26 h) :)
attribute [irreducible] xx126
theorem th128 (h : Facts) : Ob (n := 1) 0 (1 : ℝ) xx114 (GS.mk Numerics.zn111 (Numerics.zW112 0) Numerics.zM113) (0 : ℝ) :=
  (Rep.ob (th115 h) 0 (1 : ℝ) :)
theorem th131 (h : Facts) : Wk (n := 1) 0 (1 : ℝ) xx114 (Numerics.zr130 0) :=
  (Ob.wk' (Ob.cmpr (th128 h) (cls129 h 0 (by decide) 0 Nat.one_pos (th3 h) (dsp129_0 0))) (fa27 h) :)
theorem th132 (h : Facts) : Ob (n := 1) 0 (1 : ℝ) xx126 (GS.mk Numerics.zn123 (Numerics.zW124 0) Numerics.zM125) (0 : ℝ) :=
  (Rep.ob (th127 h) 0 (1 : ℝ) :)
theorem th134 (h : Facts) : Wk (n := 1) 0 (1 : ℝ) xx126 (Numerics.zr133 0) := …  -- left out, as it's much like another proof
theorem th136 (h : Facts) : Ob (n := 1) 0 (1 : ℝ) (TT 0 (oo 0)) (GS.mk Numerics.zn116 (Numerics.zU119 0) Numerics.zT1_120) (Numerics.zr135 0) :=
  (Rep.kin (c := Numerics.zfc) (d := Numerics.zfd) (th70 h) (fa29 h) (fa30 h) (th115 h) (th131 h) (th122 h) (th127 h) (th134 h) :)

-- Left out here: 11 repetitive declarations (xx140, th141, xx147, …, th161).
theorem th163 (h : Facts) : Wk (n := 1) 0 (1 : ℝ) (TT 0 (oo 0)) (Numerics.zr162 0) :=
  (Ob.wk' (Ob.cmpr (th136 h) (cls129 h 4 (by decide) 0 Nat.one_pos (th3 h) (dsp129_4 0))) (fa37 h) :)
theorem th165 (h : Facts) : Wk (n := 1) 0 (1 : ℝ) (TT 0 (oo 1)) (Numerics.zr164 0) := …  -- left out, as it's much like another proof
theorem th166 (h : Facts) : Wk (n := 1) 0 (1 : ℝ) (oo 0) (1 : ℝ) :=
  (wk0 ((on2 h).norm 0).le :)
theorem th167 (h : Facts) : Wk (n := 1) 0 (1 : ℝ) (oo 1) (1 : ℝ) :=
  (wk0 ((on2 h).norm 1).le :)
theorem th169 (h : Facts) : Ob (n := 1) 1 (Numerics.zrl 24) (TT 0 (oo 0)) (GS.mk Numerics.zn116 (Numerics.zU119 0) Numerics.zT1_120) (Numerics.zr168 0) :=
  (Ob.map (th136 h) (fun _ w => Wk.weak0 w 1 (fa39 h)) :)
theorem th172 (h : Facts) : Wk (n := 1) 1 (Numerics.zrl 24) (TT 0 (oo 0)) (Numerics.zr171 0) :=
  (Ob.wk' (Ob.cmpr (th169 h) (cls170 h 0 (by decide) 0 Nat.one_pos ((th110 h) 1) (dsp170_0 0))) (fa40 h) :)
theorem th174 (h : Facts) : kin 0 (oo 0) ≤ (Numerics.zr173 0) :=
  (kin_le (X := (oo 0)) (th172 h) (fa39 h) rfl (th166 h) :)
theorem th176 (h : Facts) : Ob (n := 1) 1 (Numerics.zrl 24) (TT 0 (oo 1)) (GS.mk Numerics.zn142 (Numerics.zU145 0) Numerics.zT1_146) (Numerics.zr175 0) :=
  (Ob.map (th161 h) (fun _ w => Wk.weak0 w 1 (fa39 h)) :)
theorem th178 (h : Facts) : Wk (n := 1) 1 (Numerics.zrl 24) (TT 0 (oo 1)) (Numerics.zr177 0) := …  -- left out, as it's much like another proof
theorem th180 (h : Facts) : kin 0 (oo 1) ≤ (Numerics.zr179 0) :=
  (kin_le (X := (oo 1)) (th178 h) (fa39 h) rfl (th167 h) :)
theorem th182 (h : Facts) : nm 1 (Numerics.zrl 0) (oo 0) ≤ (Numerics.zr181 0) :=
  (nm1_le (th174 h) (th166 h) (fa2 h) :)
theorem th184 (h : Facts) : nm 1 (Numerics.zrl 0) (oo 1) ≤ (Numerics.zr183 0) :=
  (nm1_le (th180 h) (th167 h) (fa2 h) :)
theorem th186 (h : Facts) : Ob (n := 1) 1 (Numerics.zrl 0) (TT 0 (oo 0)) (GS.mk Numerics.zn116 (Numerics.zU119 0) Numerics.zT1_120) (Numerics.zr185 0) :=
  (Ob.map (th136 h) (fun _ w => Wk.weak0 w 1 (fa2 h)) :)
theorem th191 (h : Facts) : Rep (n := 1) (GS.mk Numerics.zn188 (Numerics.zW189 0) Numerics.zM190) (mAt 0 (Vn V0) (oo 0)) :=
  (Rep.mAt (th82 h) (th70 h) :)
theorem th192 (h : Facts) : Ob (n := 1) 1 (Numerics.zrl 0) (mAt 0 (Vn V0) (oo 0)) (GS.mk Numerics.zn188 (Numerics.zW189 0) Numerics.zM190) (0 : ℝ) :=
  (Rep.ob (th191 h) 1 (Numerics.zrl 0) :)
theorem th198 (h : Facts) : Ob (n := 1) 1 (Numerics.zrl 0) (mAt 0 (Vn V0) (oo 0)) (GS.mk Numerics.zn194 (Numerics.zW195 0) Numerics.zM196) (Numerics.zr197 0) :=
  (Ob.cmpr (th192 h) (cls193 h 0 (by decide) 0 Nat.one_pos ((th11 h) 1) (dsp193_0 0)) :)
theorem th202 (h : Facts) : Ob (n := 1) 1 (Numerics.zrl 0) (mAt 0 (Vn V0) (oo 0)) (GS.mk Numerics.zn194 (Numerics.zW200 0) Numerics.zM201) (Numerics.zr197 0) :=
  (Ob.perm' (th198 h) (Numerics.zpe 0 0) (Numerics.zpe 3 0) ((fa42 h) 0 (by decide)) (fa43 h) :)
theorem th208 (h : Facts) : Ob (n := 1) 1 (Numerics.zrl 0) (mAt 0 (Vn V0) (oo 0)) (GS.mk Numerics.zn204 (Numerics.zW205 0) Numerics.zM206) (Numerics.zr207 0) :=
  (Ob.cmpr (th202 h) (cls203 h 0 (by decide) 0 Nat.one_pos ((th7 h) 1) (dsp203_0 0)) :)
theorem th213 (h : Facts) : Ob (n := 1) 1 (Numerics.zrl 0) ((TT 0 (oo 0)) + (mAt 0 (Vn V0) (oo 0))) (GS.mk Numerics.zn209 (Numerics.zW210 0) Numerics.zM211) (Numerics.zr212 0) :=
  (Ob.add (th186 h) (th208 h) :)
theorem th218 (h : Facts) : Ob (n := 1) 1 (Numerics.zrl 0) ((TT 0 (oo 0)) + (mAt 0 (Vn V0) (oo 0))) (GS.mk Numerics.zn214 (Numerics.zW215 0) Numerics.zM216) (Numerics.zr217 0) :=
  (Ob.cmpr (th213 h) (cls203 h 1 (by decide) 0 Nat.one_pos ((th7 h) 1) (dsp203_1 0)) :)
theorem th223 (h : Facts) : Ob (n := 1) 1 (Numerics.zrl 0) ((TT 0 (oo 0)) + (mAt 0 (Vn V0) (oo 0))) (GS.mk Numerics.zn219 (Numerics.zW220 0) Numerics.zM221) (Numerics.zr222 0) :=
  (Ob.cmpr (th218 h) (cls203 h 2 (by decide) 0 Nat.one_pos ((th7 h) 1) (dsp203_2 0)) :)
theorem th224 (h : Facts) : Ob (n := 1) 1 (Numerics.zrl 0) (h1 V0 0 (oo 0)) (GS.mk Numerics.zn219 (Numerics.zW220 0) Numerics.zM221) (Numerics.zr222 0) :=
  ((th223 h) :)

-- Left out here: 13 repetitive declarations (th226, th230, th231, …, th272).
theorem th273 (h : Facts) : mAt 0 xx88 xx271 = (oo 0) :=
  (ginv (a := (Numerics.zrl 17)) (c := (Numerics.zrl 18)) (th89 h) (th70 h) (th272 h) :)
def xx279 : Sw 1 := GS.sw 1 (GS.mk Numerics.zn274 (Numerics.zU277 0) Numerics.zT1_278)
theorem th280 (h : Facts) : Rep (n := 1) (GS.mk Numerics.zn274 (Numerics.zU277 0) Numerics.zT1_278) xx279 := …  -- left out, as it's much like another proof
attribute [irreducible] xx279
theorem th281 (h : Facts) : mAt 0 xx88 xx279 = (oo 1) :=
  (ginv (a := (Numerics.zrl 17)) (c := (Numerics.zrl 18)) (th89 h) (th76 h) (th280 h) :)
theorem th283 (h : Facts) : Sup xx271 (Numerics.zr282 0) :=
  (Rep.sup (th272 h) (fa46 h) :)
theorem th285 (h : Facts) : Sup xx279 (Numerics.zr284 0) :=
  (Rep.sup (th280 h) (fa47 h) :)
theorem th289 (h : Facts) : Rep (n := 1) (GS.mk Numerics.zn286 (Numerics.zW287 0) Numerics.zM288) (mulS (oo 0) (oo 0)) :=
  (Rep.mulS (th70 h) (th70 h) :)
theorem th296 (h : Facts) : Rep (n := 2) (GS.mk Numerics.zn293 (Numerics.zW294 0) Numerics.zM295) (kerV V0 (mulS (oo 0) (oo 0))) :=
  ((th42 h) (th289 h) :)
theorem th299 (h : Facts) : Rep (n := 1) (GS.mk Numerics.zn293 (Numerics.zW297 0) Numerics.zM298) (mrg (kerV V0 (mulS (oo 0) (oo 0)))) :=
  (Rep.mrg (th296 h) (fa48 h) :)
theorem th302 (h : Facts) : Rep (n := 1) (GS.mk Numerics.zn293 (Numerics.zU300 0) Numerics.zT1_301) (JJ oo V0 0) :=
  ((th299 h) :)
theorem th304 (h : Facts) : Sup (JJ oo V0 0) (Numerics.zr303 0) :=
  (Rep.sup (th302 h) (fa49 h) :)
theorem th309 (h : Facts) : Rep (n := 1) (GS.mk Numerics.zn306 (Numerics.zW307 0) Numerics.zM308) (mAt 0 xx88 (JJ oo V0 0)) :=
  (Rep.mAt (th89 h) (th302 h) :)
theorem th310 (h : Facts) : Ob (n := 1) 0 (1 : ℝ) (mAt 0 xx88 (JJ oo V0 0)) (GS.mk Numerics.zn306 (Numerics.zW307 0) Numerics.zM308) (0 : ℝ) :=
  (Rep.ob (th309 h) 0 (1 : ℝ) :)

-- Left out here: 32 repetitive declarations (th315, th319, th324, …, th442).
theorem th449 (h : Facts) : Ob (n := 1) 0 (1 : ℝ) (mm oo V0 0 0) (GS.mk Numerics.zn445 (Numerics.zW446 0) Numerics.zM447) (Numerics.zr448 0) :=
  (Ob.mulJ1 (th338 h) (th273 h) (th272 h) (th283 h) :)

-- Left out here: 29 repetitive declarations (th453, th458, th463, …, th574).
theorem th581 (h : Facts) : Sc ⟪(h1 V0 0 (oo 0)), (oo 0)⟫ (Numerics.zr579 0) (Numerics.zr580 0) :=
  (Ob.ipE (th224 h) (th70 h) (th182 h) (fa66 h) (fa29 h) :)
theorem th582 (h : Facts) : Sc (hh oo V0 0) (Numerics.zr579 0) (Numerics.zr580 0) :=
  ((th581 h) :)
theorem th587 (h : Facts) : Sc ⟪(h1 V0 0 (oo 0)), (oo 1)⟫ (Numerics.zr585 0) (Numerics.zr586 0) :=
  (Ob.ipE (th224 h) (th76 h) (th184 h) (fa66 h) (fa36 h) :)
theorem th588 (h : Facts) : Sc (hh oo V0 1) (Numerics.zr585 0) (Numerics.zr586 0) :=
  ((th587 h) :)
theorem th595 (h : Facts) : Sc ⟪(h1 V0 0 (oo 1)), (oo 1)⟫ (Numerics.zr593 0) (Numerics.zr594 0) :=
  (Ob.ipE (th265 h) (th76 h) (th184 h) (fa67 h) (fa36 h) :)
theorem th596 (h : Facts) : Sc (hh oo V0 2) (Numerics.zr593 0) (Numerics.zr594 0) :=
  ((th595 h) :)
theorem th597 (h : Facts) : nm 0 1 (oo 0) ≤ (1 : ℝ) :=
  (Wk.le (th166 h) :)
theorem th598 (h : Facts) : nm 0 1 (oo 1) ≤ (1 : ℝ) :=
  (Wk.le (th167 h) :)
theorem th605 (h : Facts) : Sc ⟪(mm oo V0 0 0), (oo 0)⟫ (Numerics.zr603 0) (Numerics.zr604 0) :=
  (Ob.ipE (th463 h) (th70 h) (th597 h) (fa68 h) (fa29 h) :)
theorem th606 (h : Facts) : Sc (gg oo V0 0 0) (Numerics.zr603 0) (Numerics.zr604 0) :=
  ((th605 h) :)
theorem th613 (h : Facts) : Sc ⟪(mm oo V0 2 1), (oo 1)⟫ (Numerics.zr611 0) (Numerics.zr612 0) :=
  (Ob.ipE (th562 h) (th76 h) (th598 h) (fa69 h) (fa36 h) :)
theorem th614 (h : Facts) : Sc (gg oo V0 2 2) (Numerics.zr611 0) (Numerics.zr612 0) :=
  ((th613 h) :)
theorem th621 (h : Facts) : Sc ⟪(mm oo V0 0 1), (oo 1)⟫ (Numerics.zr619 0) (Numerics.zr620 0) :=
  (Ob.ipE (th482 h) (th76 h) (th598 h) (fa70 h) (fa36 h) :)
theorem th622 (h : Facts) : Sc (gg oo V0 0 2) (Numerics.zr619 0) (Numerics.zr620 0) :=
  ((th621 h) :)
theorem th629 (h : Facts) : Sc ⟪(mm oo V0 1 0), (oo 1)⟫ (Numerics.zr627 0) (Numerics.zr628 0) :=
  (Ob.ipE (th503 h) (th76 h) (th598 h) (fa71 h) (fa36 h) :)
theorem th630 (h : Facts) : Sc (gg oo V0 1 1) (Numerics.zr627 0) (Numerics.zr628 0) :=
  ((th629 h) :)
theorem th634 (h : Facts) : Sc ⟪(mm oo V0 1 0), (oo 0)⟫ (Numerics.zr633 0) (Numerics.zr628 0) :=
  (Ob.ipE (th503 h) (th70 h) (th597 h) (fa71 h) (fa29 h) :)
theorem th635 (h : Facts) : Sc (gg oo V0 1 0) (Numerics.zr633 0) (Numerics.zr628 0) :=
  ((th634 h) :)
theorem th642 (h : Facts) : Sc ⟪(mm oo V0 1 1), (oo 1)⟫ (Numerics.zr640 0) (Numerics.zr641 0) :=
  (Ob.ipE (th522 h) (th76 h) (th598 h) (fa72 h) (fa36 h) :)
theorem th643 (h : Facts) : Sc (gg oo V0 1 2) (Numerics.zr640 0) (Numerics.zr641 0) :=
  ((th642 h) :)
theorem th648 (h : Facts) : Ob (n := 1) 1 (Numerics.zrl 0) ((h1 V0 0 (oo 0)) + (mm oo V0 0 0)) (GS.mk Numerics.zn644 (Numerics.zW645 0) Numerics.zM646) (Numerics.zr647 0) :=
  (Ob.add (th224 h) (th564 h) :)
theorem th651 (h : Facts) : Ob (n := 1) 1 (Numerics.zrl 0) ((2 : ℝ) • (mm oo V0 2 0)) (GS.mk Numerics.zn539 (Numerics.zW649 0) Numerics.zM541) (Numerics.zr650 0) :=
  (Ob.sc (th572 h) (2 : ℝ) :)
theorem th656 (h : Facts) : Ob (n := 1) 1 (Numerics.zrl 0) (((h1 V0 0 (oo 0)) + (mm oo V0 0 0)) + ((2 : ℝ) • (mm oo V0 2 0))) (GS.mk Numerics.zn652 (Numerics.zW653 0) Numerics.zM654) (Numerics.zr655 0) :=
  (Ob.add (th648 h) (th651 h) :)
theorem th659 (h : Facts) : Ob (n := 1) 1 (Numerics.zrl 0) ((-1 : ℝ) • (mm oo V0 1 1)) (GS.mk Numerics.zn518 (Numerics.zW657 0) Numerics.zM520) (Numerics.zr658 0) :=
  (Ob.sc (th570 h) (-1 : ℝ) :)
theorem th664 (h : Facts) : Ob (n := 1) 1 (Numerics.zrl 0) ((((h1 V0 0 (oo 0)) + (mm oo V0 0 0)) + ((2 : ℝ) • (mm oo V0 2 0))) + ((-1 : ℝ) • (mm oo V0 1 1))) (GS.mk Numerics.zn660 (Numerics.zW661 0) Numerics.zM662) (Numerics.zr663 0) :=
  (Ob.add (th656 h) (th659 h) :)
theorem th669 (h : Facts) : Ob (n := 1) 1 (Numerics.zrl 0) ((((h1 V0 0 (oo 0)) + (mm oo V0 0 0)) + ((2 : ℝ) • (mm oo V0 2 0))) + ((-1 : ℝ) • (mm oo V0 1 1))) (GS.mk Numerics.zn665 (Numerics.zW666 0) Numerics.zM667) (Numerics.zr668 0) :=
  (Ob.cmpr (th664 h) (cls203 h 6 (by decide) 0 Nat.one_pos ((th7 h) 1) (dsp203_6 0)) :)
theorem th670 (h : Facts) : Ob (n := 1) 1 (Numerics.zrl 0) (ff oo V0 0 1) (GS.mk Numerics.zn665 (Numerics.zW666 0) Numerics.zM667) (Numerics.zr668 0) :=
  by exact Ob.cg (th669 h) (by simp only [ff, Nat.reduceMul]; /-> ⊢ (h1 V0 0) (oo 0) + mm oo V0 0 0 + 2 • mm oo V0 2 0 + -1 • mm oo V0 1 1 = (h1 V0 0) (oo 0) + mm oo V0 0 0 + 2 • mm oo V0 2 0 - mm oo V0 1 1 -/ module)

-- Left out here: 7 repetitive declarations (th675, th678, th683, …, th697).
-- @@ amplitudes
def xx701 (s : ℕ) : Sw 2 := GS.sw 2 (GS.mk Numerics.zn700 (Numerics.zd698 s) Numerics.zd699)
theorem th702 (h : Facts) (s : ℕ) (hs : s < 3) : Rep (n := 2) (GS.mk Numerics.zn700 (Numerics.zd698 s) Numerics.zd699) (xx701 s) :=
  (PD.rep (n := 2) (L := (GS.mk Numerics.zn700 (Numerics.zd698 s) Numerics.zd699)) (fa73 h) :)
attribute [irreducible] xx701
theorem th704 (h : Facts) (s : ℕ) (hs : s < 3) : Rep (n := 2) (GS.mk Numerics.zn700 (Numerics.zd698 s) Numerics.zM703) (tr (xx701 s)) :=
  (Rep.tr (th702 h s hs) :)
theorem th708 (h : Facts) (s : ℕ) (hs : s < 3) : Rep (n := 2) (GS.mk Numerics.zn705 (Numerics.zW706 s) Numerics.zM707) ((xx701 s) + (tr (xx701 s))) :=
  (Rep.add (th702 h s hs) (th704 h s hs) :)
theorem th711 (h : Facts) (s : ℕ) (hs : s < 3) : Rep (n := 2) (GS.mk Numerics.zn705 (Numerics.zU709 s) Numerics.zT2_710) ((xx701 s) + (tr (xx701 s))) :=
  ((th708 h s hs) :)
def uG (s : ℕ) : Sw 2 := Q2 oo ((xx701 s) + (tr (xx701 s)))
theorem th718 (h : Facts) (s : ℕ) (hs : s < 3) : Rep (n := 1) (GS.mk Numerics.zn713 (Numerics.zW716 s) Numerics.zM717) (con (oo 0) ((xx701 s) + (tr (xx701 s)))) :=
  (Rep.con (th70 h) (th711 h s hs) (fa74 h) :)
theorem th719 (h : Facts) (s : ℕ) (hs : s < 3) : Ob (n := 1) 0 (1 : ℝ) (con (oo 0) ((xx701 s) + (tr (xx701 s)))) (GS.mk Numerics.zn713 (Numerics.zW716 s) Numerics.zM717) (0 : ℝ) :=
  (Rep.ob (th718 h s hs) 0 (1 : ℝ) :)
theorem th724 (h : Facts) (s : ℕ) (hs : s < 3) : Ob (n := 1) 0 (1 : ℝ) (con (oo 0) ((xx701 s) + (tr (xx701 s)))) (GS.mk Numerics.zn720 (Numerics.zW721 s) Numerics.zM722) (Numerics.zr723 s) :=
  (Ob.cmpr (th719 h s hs) (cls129 h 30 (by decide) s hs (th3 h) (dsp129_30 s)) :)
theorem th728 (h : Facts) (s : ℕ) (hs : s < 3) : Ob (n := 1) 0 (1 : ℝ) (con (oo 0) ((xx701 s) + (tr (xx701 s)))) (GS.mk Numerics.zn720 (Numerics.zW726 s) Numerics.zM727) (Numerics.zr723 s) := …  -- left out, as it's much like another proof
theorem th733 (h : Facts) (s : ℕ) (hs : s < 3) : Ob (n := 1) 0 (1 : ℝ) (con (oo 0) ((xx701 s) + (tr (xx701 s)))) (GS.mk Numerics.zn729 (Numerics.zW730 s) Numerics.zM731) (Numerics.zr732 s) :=
  (Ob.cmpr (th728 h s hs) (cls129 h 31 (by decide) s hs (th3 h) (dsp129_31 s)) :)
theorem th738 (h : Facts) (s : ℕ) (hs : s < 3) : Ob (n := 1) 0 (1 : ℝ) (con (oo 0) ((xx701 s) + (tr (xx701 s)))) (GS.mk Numerics.zn734 (Numerics.zW735 s) Numerics.zM736) (Numerics.zr737 s) :=
  (Ob.cmpr (th733 h s hs) (cls129 h 32 (by decide) s hs (th3 h) (dsp129_32 s)) :)
theorem th740 (h : Facts) (s : ℕ) (hs : s < 3) : Wk (n := 1) 0 (1 : ℝ) (con (oo 0) ((xx701 s) + (tr (xx701 s)))) (Numerics.zr739 s) :=
  (Ob.wk' (Ob.cmpr (th738 h s hs) (cls129 h 33 (by decide) s hs (th3 h) (dsp129_33 s))) (fa76 h) :)

-- Left out here: 7 repetitive declarations (th747, th748, th753, …, th769).
theorem th770 (h : Facts) (s : ℕ) (hs : s < 3) : Wk (n := 1) 0 (1 : ℝ) (con (oo 0) (tr ((xx701 s) + (tr (xx701 s))))) (Numerics.zr739 s) :=
  by exact Wk.cg (th740 h s hs) (by rw [map_add tr, tr_tr]; /-> ⊢ (con (oo 0)) (xx701 s + tr (xx701 s)) = (con (oo 0)) (tr (xx701 s) + xx701 s) -/ exact congrArg _ (add_comm _ _))
theorem th771 (h : Facts) (s : ℕ) (hs : s < 3) : Wk (n := 1) 0 (1 : ℝ) (con (oo 1) (tr ((xx701 s) + (tr (xx701 s))))) (Numerics.zr768 s) :=
  by exact Wk.cg (th769 h s hs) (by rw [map_add tr, tr_tr]; exact congrArg _ (add_comm _ _))
theorem th772 (h : Facts) (s : ℕ) (hs : s < 3) : Q2 oo ((xx701 s) + (tr (xx701 s))) = (uG s) :=
  by rfl
theorem th774 (h : Facts) (s : ℕ) (hs : s < 3) : Wk (n := 2) 0 (1 : ℝ) (Q2 oo ((xx701 s) + (tr (xx701 s))) - ((xx701 s) + (tr (xx701 s)))) (Numerics.zr773 s) :=
  (Q2_near (on2 h) (th740 h s hs) (th769 h s hs) (th770 h s hs) (th771 h s hs) :)
theorem th775 (h : Facts) (s : ℕ) (hs : s < 3) : Wk (n := 2) 0 (1 : ℝ) ((uG s) - ((xx701 s) + (tr (xx701 s)))) (Numerics.zr773 s) :=
  by exact Wk.cg (th774 h s hs) (by rw [(th772 h s hs)])
theorem th776 (h : Facts) (s : ℕ) (hs : s < 3) : Ob (n := 2) 0 (1 : ℝ) (uG s) (GS.mk Numerics.zn705 (Numerics.zU709 s) Numerics.zT2_710) (Numerics.zr773 s) :=
  ⟨_, (th711 h s hs), (th775 h s hs)⟩
theorem th779 (h : Facts) (s : ℕ) (hs : s < 3) : Wk (n := 2) 0 (1 : ℝ) (uG s) (Numerics.zr778 s) :=
  (Ob.wk' (Ob.cmpr (th776 h s hs) (cls777 h 0 (by decide) s hs (th3 h) (dsp777_0 s))) (fa80 h) :)
def xx783 (s : ℕ) : Sw 2 := GS.sw 2 (GS.mk Numerics.zn780 (Numerics.zW781 s) Numerics.zM782)
theorem th784 (h : Facts) (s : ℕ) (hs : s < 3) : Rep (n := 2) (GS.mk Numerics.zn780 (Numerics.zW781 s) Numerics.zM782) (xx783 s) :=
  (PD.rep (n := 2) (L := (GS.mk Numerics.zn780 (Numerics.zW781 s) Numerics.zM782)) (fa81 h) :)
attribute [irreducible] xx783
def xx790 (s : ℕ) : Sw 2 := GS.sw 2 (GS.mk Numerics.zn785 (Numerics.zU788 s) Numerics.zT2_789)
theorem th791 (h : Facts) (s : ℕ) (hs : s < 3) : Rep (n := 2) (GS.mk Numerics.zn785 (Numerics.zU788 s) Numerics.zT2_789) (xx790 s) :=
  (PD.rep (n := 2) (L := (GS.mk Numerics.zn785 (Numerics.zU788 s) Numerics.zT2_789)) (fa82 h) :)
attribute [irreducible] xx790
def xx795 (s : ℕ) : Sw 2 := GS.sw 2 (GS.mk Numerics.zn792 (Numerics.zW793 s) Numerics.zM794)
theorem th796 (h : Facts) (s : ℕ) (hs : s < 3) : Rep (n := 2) (GS.mk Numerics.zn792 (Numerics.zW793 s) Numerics.zM794) (xx795 s) :=
  (PD.rep (n := 2) (L := (GS.mk Numerics.zn792 (Numerics.zW793 s) Numerics.zM794)) (fa83 h) :)
attribute [irreducible] xx795
theorem th797 (h : Facts) (s : ℕ) (hs : s < 3) : Ob (n := 2) 0 (1 : ℝ) (xx783 s) (GS.mk Numerics.zn780 (Numerics.zW781 s) Numerics.zM782) (0 : ℝ) :=
  (Rep.ob (th784 h s hs) 0 (1 : ℝ) :)
theorem th799 (h : Facts) (s : ℕ) (hs : s < 3) : Wk (n := 2) 0 (1 : ℝ) (xx783 s) (Numerics.zr798 s) := …  -- left out, as it's much like another proof
theorem th800 (h : Facts) (s : ℕ) (hs : s < 3) : Ob (n := 2) 0 (1 : ℝ) (xx795 s) (GS.mk Numerics.zn792 (Numerics.zW793 s) Numerics.zM794) (0 : ℝ) :=
  (Rep.ob (th796 h s hs) 0 (1 : ℝ) :)
theorem th802 (h : Facts) (s : ℕ) (hs : s < 3) : Wk (n := 2) 0 (1 : ℝ) (xx795 s) (Numerics.zr801 s) := …  -- left out, as it's much like another proof
theorem th804 (h : Facts) (s : ℕ) (hs : s < 3) : Ob (n := 2) 0 (1 : ℝ) (TT 0 ((xx701 s) + (tr (xx701 s)))) (GS.mk Numerics.zn785 (Numerics.zU788 s) Numerics.zT2_789) (Numerics.zr803 s) :=
  (Rep.kin (c := Numerics.zfc) (d := Numerics.zfd) (th711 h s hs) (fa86 h) (fa30 h) (th784 h s hs) (th799 h s hs) (th791 h s hs) (th796 h s hs) (th802 h s hs) :)
theorem th806 (h : Facts) (s : ℕ) (hs : s < 3) : Wk (n := 2) 0 (1 : ℝ) (ten (TT 0 (oo 0)) (con (oo 0) ((xx701 s) + (tr (xx701 s))))) (Numerics.zr805 s) :=
  (wk0 ((ten_norm _ _).trans_le (mul_le_mul (th163 h).norm (th740 h s hs).norm (norm_nonneg _) (th163 h).1)) :)
theorem th808 (h : Facts) (s : ℕ) (hs : s < 3) : Wk (n := 2) 0 (1 : ℝ) (ten (TT 0 (oo 1)) (con (oo 1) ((xx701 s) + (tr (xx701 s))))) (Numerics.zr807 s) := …  -- left out, as it's much like another proof
theorem th810 (h : Facts) (s : ℕ) (hs : s < 3) : Ob (n := 2) 0 (1 : ℝ) (kinQ oo ((xx701 s) + (tr (xx701 s)))) (GS.mk Numerics.zn785 (Numerics.zU788 s) Numerics.zT2_789) (Numerics.zr809 s) :=
  (Ob.addW (th804 h s hs) (Wk.add (th806 h s hs) (th808 h s hs)).neg :)
theorem th814 (h : Facts) (s : ℕ) (hs : s < 3) : Ob (n := 2) 0 (1 : ℝ) (kinQ oo ((xx701 s) + (tr (xx701 s)))) (GS.mk Numerics.zn785 (Numerics.zW812 s) Numerics.zM813) (Numerics.zr809 s) := …  -- left out, as it's much like another proof
theorem th819 (h : Facts) (s : ℕ) (hs : s < 3) : Ob (n := 2) 0 (1 : ℝ) (kinQ oo ((xx701 s) + (tr (xx701 s)))) (GS.mk Numerics.zn815 (Numerics.zW816 s) Numerics.zM817) (Numerics.zr818 s) :=
  (Ob.cmpr (th814 h s hs) (cls777 h 3 (by decide) s hs (th3 h) (dsp777_3 s)) :)
theorem th821 (h : Facts) (s : ℕ) (hs : s < 3) : Ob (n := 2) 1 (Numerics.zrl 24) (kinQ oo ((xx701 s) + (tr (xx701 s)))) (GS.mk Numerics.zn815 (Numerics.zW816 s) Numerics.zM817) (Numerics.zr820 s) :=
  (Ob.map (th819 h s hs) (fun _ w => Wk.weak0 w 1 (fa39 h)) :)
theorem th824 (h : Facts) (s : ℕ) (hs : s < 3) : Wk (n := 2) 1 (Numerics.zrl 24) (kinQ oo ((xx701 s) + (tr (xx701 s)))) (Numerics.zr823 s) :=
  (Ob.wk' (Ob.cmpr (th821 h s hs) (cls822 h 0 (by decide) s hs ((th110 h) 1) (dsp822_0 s))) (fa88 h) :)
theorem th826 (h : Facts) (s : ℕ) (hs : s < 3) : kin 0 (uG s) ≤ (Numerics.zr825 s) :=
  (kin_le (X := (uG s)) (th824 h s hs) (fa39 h) (kinQ_ip (on2 h) (th772 h s hs)) (th779 h s hs) :)
theorem th828 (h : Facts) (s : ℕ) (hs : s < 3) : nm 1 (Numerics.zrl 0) (uG s) ≤ (Numerics.zr827 s) :=
  (nm1_le (th826 h s hs) (th779 h s hs) (fa2 h) :)
def xx832 (s : ℕ) : Sw 2 := GS.sw 2 (GS.mk Numerics.zn831 (Numerics.zd829 s) Numerics.zd830)
theorem th833 (h : Facts) (s : ℕ) (hs : s < 3) : Rep (n := 2) (GS.mk Numerics.zn831 (Numerics.zd829 s) Numerics.zd830) (xx832 s) :=
  (PD.rep (n := 2) (L := (GS.mk Numerics.zn831 (Numerics.zd829 s) Numerics.zd830)) (fa89 h) :)
attribute [irreducible] xx832
theorem th835 (h : Facts) (s : ℕ) (hs : s < 3) : Rep (n := 2) (GS.mk Numerics.zn831 (Numerics.zd829 s) Numerics.zM834) (tr (xx832 s)) :=
  (Rep.tr (th833 h s hs) :)
theorem th839 (h : Facts) (s : ℕ) (hs : s < 3) : Rep (n := 2) (GS.mk Numerics.zn836 (Numerics.zW837 s) Numerics.zM838) ((xx832 s) + (tr (xx832 s))) :=
  (Rep.add (th833 h s hs) (th835 h s hs) :)
theorem th842 (h : Facts) (s : ℕ) (hs : s < 3) : Rep (n := 2) (GS.mk Numerics.zn836 (Numerics.zU840 s) Numerics.zT2_841) ((xx832 s) + (tr (xx832 s))) :=
  ((th839 h s hs) :)
def uF (s : ℕ) : Sw 2 := Q2 oo ((xx832 s) + (tr (xx832 s)))

-- Left out here: 17 repetitive declarations (th848, th849, th854, …, th904).
theorem th905 (h : Facts) (s : ℕ) (hs : s < 3) : Q2 oo ((xx832 s) + (tr (xx832 s))) = (uF s) :=
  by rfl
theorem th907 (h : Facts) (s : ℕ) (hs : s < 3) : Wk (n := 2) 0 (1 : ℝ) (Q2 oo ((xx832 s) + (tr (xx832 s))) - ((xx832 s) + (tr (xx832 s)))) (Numerics.zr906 s) :=
  (Q2_near (on2 h) (th870 h s hs) (th902 h s hs) (th903 h s hs) (th904 h s hs) :)
theorem th908 (h : Facts) (s : ℕ) (hs : s < 3) : Wk (n := 2) 0 (1 : ℝ) ((uF s) - ((xx832 s) + (tr (xx832 s)))) (Numerics.zr906 s) :=
  by exact Wk.cg (th907 h s hs) (by rw [(th905 h s hs)])
theorem th909 (h : Facts) (s : ℕ) (hs : s < 3) : Ob (n := 2) 0 (1 : ℝ) (uF s) (GS.mk Numerics.zn836 (Numerics.zU840 s) Numerics.zT2_841) (Numerics.zr906 s) :=
  ⟨_, (th842 h s hs), (th908 h s hs)⟩

-- Left out here: 19 repetitive declarations (th911, xx915, th916, …, th955).
theorem th957 (h : Facts) (s : ℕ) (hs : s < 3) : kin 0 (uF s) ≤ (Numerics.zr956 s) :=
  (kin_le (X := (uF s)) (th955 h s hs) (fa39 h) (kinQ_ip (on2 h) (th905 h s hs)) (th911 h s hs) :)
theorem th959 (h : Facts) (s : ℕ) (hs : s < 3) : nm 1 (Numerics.zrl 0) (uF s) ≤ (Numerics.zr958 s) :=
  (nm1_le (th957 h s hs) (th911 h s hs) (fa2 h) :)
def xx963 (s : ℕ) : Sw 2 := GS.sw 2 (GS.mk Numerics.zn962 (Numerics.zd960 s) Numerics.zd961)
theorem th964 (h : Facts) (s : ℕ) (hs : s < 3) : Rep (n := 2) (GS.mk Numerics.zn962 (Numerics.zd960 s) Numerics.zd961) (xx963 s) :=
  (PD.rep (n := 2) (L := (GS.mk Numerics.zn962 (Numerics.zd960 s) Numerics.zd961)) (fa106 h) :)
attribute [irreducible] xx963
theorem th966 (h : Facts) (s : ℕ) (hs : s < 3) : Rep (n := 2) (GS.mk Numerics.zn962 (Numerics.zd960 s) Numerics.zT2_965) (xx963 s) :=
  ((th964 h s hs) :)
def uw (s : ℕ) : Sw 2 := Q2 oo (xx963 s)
theorem th972 (h : Facts) (s : ℕ) (hs : s < 3) : Rep (n := 1) (GS.mk Numerics.zn967 (Numerics.zW970 s) Numerics.zM971) (con (oo 0) (xx963 s)) :=
  (Rep.con (th70 h) (th966 h s hs) (fa107 h) :)
theorem th973 (h : Facts) (s : ℕ) (hs : s < 3) : Ob (n := 1) 0 (1 : ℝ) (con (oo 0) (xx963 s)) (GS.mk Numerics.zn967 (Numerics.zW970 s) Numerics.zM971) (0 : ℝ) :=
  (Rep.ob (th972 h s hs) 0 (1 : ℝ) :)
theorem th978 (h : Facts) (s : ℕ) (hs : s < 3) : Ob (n := 1) 0 (1 : ℝ) (con (oo 0) (xx963 s)) (GS.mk Numerics.zn974 (Numerics.zW975 s) Numerics.zM976) (Numerics.zr977 s) :=
  (Ob.cmpr (th973 h s hs) (cls129 h 46 (by decide) s hs (th3 h) (dsp129_46 s)) :)
theorem th982 (h : Facts) (s : ℕ) (hs : s < 3) : Ob (n := 1) 0 (1 : ℝ) (con (oo 0) (xx963 s)) (GS.mk Numerics.zn974 (Numerics.zW980 s) Numerics.zM981) (Numerics.zr977 s) :=
  (Ob.perm' (th978 h s hs) (Numerics.zpe 0 22) (Numerics.zpe 3 22) ((fa42 h) 22 (by decide)) (fa108 h) :)

-- Left out here: 11 repetitive declarations (th987, th992, th994, …, th1024).
theorem th1026 (h : Facts) (s : ℕ) (hs : s < 3) : Rep (n := 2) (GS.mk Numerics.zn962 (Numerics.zd960 s) Numerics.zT2_1025) (tr (xx963 s)) :=
  ((th1024 h s hs) :)
theorem th1030 (h : Facts) (s : ℕ) (hs : s < 3) : Rep (n := 1) (GS.mk Numerics.zn967 (Numerics.zW1028 s) Numerics.zM1029) (con (oo 0) (tr (xx963 s))) :=
  (Rep.con (th70 h) (th1026 h s hs) (fa113 h) :)

-- Left out here: 13 repetitive declarations (th1031, th1036, th1040, …, th1078).
theorem th1079 (h : Facts) (s : ℕ) (hs : s < 3) : Q2 oo (xx963 s) = (uw s) :=
  by rfl
theorem th1081 (h : Facts) (s : ℕ) (hs : s < 3) : Wk (n := 2) 0 (1 : ℝ) (Q2 oo (xx963 s) - (xx963 s)) (Numerics.zr1080 s) :=
  (Q2_near (on2 h) (th994 h s hs) (th1022 h s hs) (th1052 h s hs) (th1078 h s hs) :)
theorem th1082 (h : Facts) (s : ℕ) (hs : s < 3) : Wk (n := 2) 0 (1 : ℝ) ((uw s) - (xx963 s)) (Numerics.zr1080 s) :=
  by exact Wk.cg (th1081 h s hs) (by rw [(th1079 h s hs)])
theorem th1083 (h : Facts) (s : ℕ) (hs : s < 3) : Ob (n := 2) 0 (1 : ℝ) (uw s) (GS.mk Numerics.zn962 (Numerics.zd960 s) Numerics.zT2_965) (Numerics.zr1080 s) :=
  ⟨_, (th966 h s hs), (th1082 h s hs)⟩
theorem th1085 (h : Facts) (s : ℕ) (hs : s < 3) : Wk (n := 2) 0 (1 : ℝ) (uw s) (Numerics.zr1084 s) :=
  (Ob.wk' (Ob.cmpr (th1083 h s hs) (cls777 h 8 (by decide) s hs (th3 h) (dsp777_8 s))) (fa119 h) :)

-- Left out here: 18 repetitive declarations (xx1089, th1090, xx1096, …, th1129).
theorem th1131 (h : Facts) (s : ℕ) (hs : s < 3) : kin 0 (uw s) ≤ (Numerics.zr1130 s) :=
  (kin_le (X := (uw s)) (th1129 h s hs) (fa39 h) (kinQ_ip (on2 h) (th1079 h s hs)) (th1085 h s hs) :)
theorem th1133 (h : Facts) (s : ℕ) (hs : s < 3) : nm 1 (Numerics.zrl 0) (uw s) ≤ (Numerics.zr1132 s) :=
  (nm1_le (th1131 h s hs) (th1085 h s hs) (fa2 h) :)
theorem th1134 (h : Facts) (s : ℕ) (hs : s < 3) : Wk (n := 1) 0 (1 : ℝ) (con (oo 0) (tr (tr (xx963 s)))) (Numerics.zr993 s) :=
  by exact Wk.cg (th994 h s hs) (by rw [tr_tr])
theorem th1135 (h : Facts) (s : ℕ) (hs : s < 3) : Wk (n := 1) 0 (1 : ℝ) (con (oo 1) (tr (tr (xx963 s)))) (Numerics.zr1021 s) :=
  by exact Wk.cg (th1022 h s hs) (by rw [tr_tr])
theorem th1136 (h : Facts) (s : ℕ) (hs : s < 3) : Q2 oo (tr (xx963 s)) = (tr (uw s)) :=
  by rw [Q2_tr, (th1079 h s hs)]
theorem th1138 (h : Facts) (s : ℕ) (hs : s < 3) : Wk (n := 2) 0 (1 : ℝ) (Q2 oo (tr (xx963 s)) - (tr (xx963 s))) (Numerics.zr1137 s) :=
  (Q2_near (on2 h) (th1052 h s hs) (th1078 h s hs) (th1134 h s hs) (th1135 h s hs) :)
theorem th1139 (h : Facts) (s : ℕ) (hs : s < 3) : Wk (n := 2) 0 (1 : ℝ) ((tr (uw s)) - (tr (xx963 s))) (Numerics.zr1137 s) :=
  by exact Wk.cg (th1138 h s hs) (by rw [(th1136 h s hs)])
theorem th1140 (h : Facts) (s : ℕ) (hs : s < 3) : Ob (n := 2) 0 (1 : ℝ) (tr (uw s)) (GS.mk Numerics.zn962 (Numerics.zd960 s) Numerics.zT2_1025) (Numerics.zr1137 s) :=
  ⟨_, (th1026 h s hs), (th1139 h s hs)⟩

-- Left out here: 12 repetitive declarations (th1142, xx1145, th1146, …, th1164).
theorem th1166 (h : Facts) (s : ℕ) (hs : s < 3) : Wk (n := 2) 0 (1 : ℝ) (ten (TT 0 (oo 0)) (con (oo 0) (tr (xx963 s)))) (Numerics.zr1165 s) :=
  (wk0 ((ten_norm _ _).trans_le (mul_le_mul (th163 h).norm (th1052 h s hs).norm (norm_nonneg _) (th163 h).1)) :)
theorem th1168 (h : Facts) (s : ℕ) (hs : s < 3) : Wk (n := 2) 0 (1 : ℝ) (ten (TT 0 (oo 1)) (con (oo 1) (tr (xx963 s)))) (Numerics.zr1167 s) := …  -- left out, as it's much like another proof
theorem th1170 (h : Facts) (s : ℕ) (hs : s < 3) : Ob (n := 2) 0 (1 : ℝ) (kinQ oo (tr (xx963 s))) (GS.mk Numerics.zn1091 (Numerics.zU1149 s) Numerics.zT2_1150) (Numerics.zr1169 s) :=
  (Ob.addW (th1164 h s hs) (Wk.add (th1166 h s hs) (th1168 h s hs)).neg :)
theorem th1174 (h : Facts) (s : ℕ) (hs : s < 3) : Ob (n := 2) 0 (1 : ℝ) (kinQ oo (tr (xx963 s))) (GS.mk Numerics.zn1091 (Numerics.zW1172 s) Numerics.zM1173) (Numerics.zr1169 s) := …  -- left out, as it's much like another proof
theorem th1179 (h : Facts) (s : ℕ) (hs : s < 3) : Ob (n := 2) 0 (1 : ℝ) (kinQ oo (tr (xx963 s))) (GS.mk Numerics.zn1175 (Numerics.zW1176 s) Numerics.zM1177) (Numerics.zr1178 s) :=
  (Ob.cmpr (th1174 h s hs) (cls777 h 15 (by decide) s hs (th3 h) (dsp777_15 s)) :)
theorem th1181 (h : Facts) (s : ℕ) (hs : s < 3) : Ob (n := 2) 1 (Numerics.zrl 24) (kinQ oo (tr (xx963 s))) (GS.mk Numerics.zn1175 (Numerics.zW1176 s) Numerics.zM1177) (Numerics.zr1180 s) :=
  (Ob.map (th1179 h s hs) (fun _ w => Wk.weak0 w 1 (fa39 h)) :)
theorem th1183 (h : Facts) (s : ℕ) (hs : s < 3) : Wk (n := 2) 1 (Numerics.zrl 24) (kinQ oo (tr (xx963 s))) (Numerics.zr1182 s) := …  -- left out, as it's much like another proof
theorem th1185 (h : Facts) (s : ℕ) (hs : s < 3) : kin 0 (tr (uw s)) ≤ (Numerics.zr1184 s) :=
  (kin_le (X := (tr (uw s))) (th1183 h s hs) (fa39 h) (kinQ_ip (on2 h) (th1136 h s hs)) (th1142 h s hs) :)
theorem th1187 (h : Facts) (s : ℕ) (hs : s < 3) : nm 1 (Numerics.zrl 0) (tr (uw s)) ≤ (Numerics.zr1186 s) :=
  (nm1_le (th1185 h s hs) (th1142 h s hs) (fa2 h) :)
theorem th1188 (h : Facts) (s : ℕ) (hs : s < 3) : Amp oo (uG s) (uF s) (uw s) :=
  by exact amp_of (on2 h) _ _ _
attribute [irreducible] uG uF uw
-- @@ ladder
theorem th1189 (h : Facts) (s : ℕ) (hs : s < 3) : kin 0 (tr (uG s)) ≤ (Numerics.zr825 s) :=
  by rw [show tr (uG s) = (uG s) by simp only [tst, map_sub, map_smul, (th1188 h s hs).tG, (th1188 h s hs).tF, (th1188 h 0 lt03).tG, (th1188 h 0 lt03).tF]]; /-> ⊢ kin 0 (uG s) ≤ Numerics.zr825 s -/ exact (th826 h s hs)
theorem th1191 (h : Facts) (s : ℕ) (hs : s < 3) : nm 2 (Numerics.zrl 0) (uG s) ≤ (Numerics.zr1190 s) :=
  (nm2_le (th826 h s hs) (th1189 h s hs) (th779 h s hs) (fa2 h) :)
theorem th1192 (h : Facts) (s : ℕ) (hs : s < 3) : kin 0 (tr (uF s)) ≤ (Numerics.zr956 s) :=
  by rw [show tr (uF s) = (uF s) by simp only [tst, map_sub, map_smul, (th1188 h s hs).tG, (th1188 h s hs).tF, (th1188 h 0 lt03).tG, (th1188 h 0 lt03).tF]]; /-> ⊢ kin 0 (uF s) ≤ Numerics.zr956 s -/ exact (th957 h s hs)
theorem th1194 (h : Facts) (s : ℕ) (hs : s < 3) : nm 2 (Numerics.zrl 0) (uF s) ≤ (Numerics.zr1193 s) :=
  (nm2_le (th957 h s hs) (th1192 h s hs) (th911 h s hs) (fa2 h) :)
theorem th1196 (h : Facts) (s : ℕ) (hs : s < 3) : nm 2 (Numerics.zrl 0) (uw s) ≤ (Numerics.zr1195 s) :=
  (nm2_le (th1131 h s hs) (th1185 h s hs) (th1085 h s hs) (fa2 h) :)
theorem th1199 (h : Facts) : Rep (n := 2) (GS.mk Numerics.zn286 (Numerics.zW287 0) Numerics.zM1198) (ten (oo 0) (oo 0)) :=
  (Rep.ten1 (th70 h) (th70 h) :)
theorem th1201 (h : Facts) : Rep (n := 2) (GS.mk Numerics.zn286 (Numerics.zU291 0) Numerics.zT2_1200) (ten (oo 0) (oo 0)) :=
  ((th1199 h) :)
theorem th1202 (h : Facts) : Ob (n := 2) 0 (1 : ℝ) (ten (oo 0) (oo 0)) (GS.mk Numerics.zn286 (Numerics.zU291 0) Numerics.zT2_1200) (0 : ℝ) :=
  (Rep.ob (th1201 h) 0 (1 : ℝ) :)
def xx1205 : Sw 2 := GS.sw 2 (GS.mk Numerics.zn286 (Numerics.zU291 0) Numerics.zT2_1200)
theorem th1206 (h : Facts) : Rep (n := 2) (GS.mk Numerics.zn286 (Numerics.zU291 0) Numerics.zT2_1200) xx1205 := …  -- left out, as it's much like another proof
attribute [irreducible] xx1205
def xx1208 : Sw 2 := GS.sw 2 (GS.mk Numerics.zn286 (Numerics.zU291 0) Numerics.zM1207)
theorem th1209 (h : Facts) : Rep (n := 2) (GS.mk Numerics.zn286 (Numerics.zU291 0) Numerics.zM1207) xx1208 := …  -- left out, as it's much like another proof
attribute [irreducible] xx1208
theorem th1210 (h : Facts) : Ob (n := 2) 0 (1 : ℝ) ((ten (oo 0) (oo 0)) + (1 / 2 : ℝ) • (xx1208 - xx1205 - tr (xx1208 - xx1205))) (GS.mk Numerics.zn286 (Numerics.zU291 0) Numerics.zM1207) (0 : ℝ) :=
  (Ob.flip Numerics.zd1203 (th1202 h) (th1206 h) (th1209 h) :)
theorem th1214 (h : Facts) : Ob (n := 2) 0 (1 : ℝ) ((ten (oo 0) (oo 0)) + (1 / 2 : ℝ) • (xx1208 - xx1205 - tr (xx1208 - xx1205))) (GS.mk Numerics.zn286 (Numerics.zW1212 0) Numerics.zM1213) (0 : ℝ) := …  -- left out, as it's much like another proof
theorem th1219 (h : Facts) : Ob (n := 2) 0 (1 : ℝ) ((ten (oo 0) (oo 0)) + (1 / 2 : ℝ) • (xx1208 - xx1205 - tr (xx1208 - xx1205))) (GS.mk Numerics.zn1215 (Numerics.zW1216 0) Numerics.zM1217) (Numerics.zr1218 0) :=
  (Ob.cmpr (th1214 h) (cls777 h 16 (by decide) 0 Nat.one_pos (th3 h) (dsp777_16 0)) :)
theorem th1225 (h : Facts) : Ob (n := 2) 1 (Numerics.zrl 0) (mV 0 1 V0 ((ten (oo 0) (oo 0)) + (1 / 2 : ℝ) • (xx1208 - xx1205 - tr (xx1208 - xx1205)))) (GS.mk Numerics.zn1221 (Numerics.zW1222 0) Numerics.zM1223) (Numerics.zr1224 0) :=
  (Ob.lin (n' := 2) (th1219 h) (mV 0 1 V0) (fun _ r => (th41 h) r) (fun _ w => (th36 h).wk (fa3 h) w) :)
theorem th1226 (h : Facts) : Ob (n := 2) 2 (Numerics.zrl 0) (mV 0 1 V0 ((ten (oo 0) (oo 0)) + (1 / 2 : ℝ) • (xx1208 - xx1205 - tr (xx1208 - xx1205)))) (GS.mk Numerics.zn1221 (Numerics.zW1222 0) Numerics.zM1223) (Numerics.zr1224 0) :=
  (Ob.map (th1225 h) (fun _ w => Wk.weak (m' := 2) w (by decide) (fa140 h)) :)
theorem th1232 (h : Facts) : Ob (n := 2) 2 (Numerics.zrl 0) (mV 0 1 V0 ((ten (oo 0) (oo 0)) + (1 / 2 : ℝ) • (xx1208 - xx1205 - tr (xx1208 - xx1205)))) (GS.mk Numerics.zn1228 (Numerics.zW1229 0) Numerics.zM1230) (Numerics.zr1231 0) :=
  (Ob.cmpr (th1226 h) (cls1227 h 0 (by decide) 0 Nat.one_pos ((th11 h) 2) (dsp1227_0 0)) :)
theorem th1238 (h : Facts) : Ob (n := 2) 2 (Numerics.zrl 0) (mV 0 1 V0 ((ten (oo 0) (oo 0)) + (1 / 2 : ℝ) • (xx1208 - xx1205 - tr (xx1208 - xx1205)))) (GS.mk Numerics.zn1234 (Numerics.zW1235 0) Numerics.zM1236) (Numerics.zr1237 0) :=
  (Ob.cmpr (th1232 h) (cls1233 h 0 (by decide) 0 Nat.one_pos ((th7 h) 2) (dsp1233_0 0)) :)
theorem th1242 (h : Facts) : Ob (n := 2) 2 (Numerics.zrl 0) (mV 0 1 V0 ((ten (oo 0) (oo 0)) + (1 / 2 : ℝ) • (xx1208 - xx1205 - tr (xx1208 - xx1205)))) (GS.mk Numerics.zn1234 (Numerics.zW1240 0) Numerics.zM1241) (Numerics.zr1237 0) := …  -- left out, as it's much like another proof
theorem th1247 (h : Facts) : Ob (n := 2) 2 (Numerics.zrl 0) (mV 0 1 V0 ((ten (oo 0) (oo 0)) + (1 / 2 : ℝ) • (xx1208 - xx1205 - tr (xx1208 - xx1205)))) (GS.mk Numerics.zn1243 (Numerics.zW1244 0) Numerics.zM1245) (Numerics.zr1246 0) :=
  (Ob.cmpr (th1242 h) (cls1233 h 1 (by decide) 0 Nat.one_pos ((th7 h) 2) (dsp1233_1 0)) :)
theorem th1249 (h : Facts) : Ob (n := 2) 2 (Numerics.zrl 0) (tr (mV 0 1 V0 ((ten (oo 0) (oo 0)) + (1 / 2 : ℝ) • (xx1208 - xx1205 - tr (xx1208 - xx1205))))) (GS.mk Numerics.zn1243 (Numerics.zW1244 0) Numerics.zM1248) (Numerics.zr1246 0) :=
  (Ob.lin (n' := 2) (th1247 h) (tr) (fun _ r => Rep.tr r) (fun _ w => Wk.perm w (Equiv.swap 0 1) (.inr rfl)) :)
theorem th1254 (h : Facts) : Ob (n := 2) 2 (Numerics.zrl 0) ((mV 0 1 V0 ((ten (oo 0) (oo 0)) + (1 / 2 : ℝ) • (xx1208 - xx1205 - tr (xx1208 - xx1205)))) + (tr (mV 0 1 V0 ((ten (oo 0) (oo 0)) + (1 / 2 : ℝ) • (xx1208 - xx1205 - tr (xx1208 - xx1205)))))) (GS.mk Numerics.zn1250 (Numerics.zW1251 0) Numerics.zM1252) (Numerics.zr1253 0) :=
  (Ob.add (th1247 h) (th1249 h) :)
theorem th1257 (h : Facts) : Ob (n := 2) 2 (Numerics.zrl 0) ((1 / 2 : ℝ) • ((mV 0 1 V0 ((ten (oo 0) (oo 0)) + (1 / 2 : ℝ) • (xx1208 - xx1205 - tr (xx1208 - xx1205)))) + (tr (mV 0 1 V0 ((ten (oo 0) (oo 0)) + (1 / 2 : ℝ) • (xx1208 - xx1205 - tr (xx1208 - xx1205))))))) (GS.mk Numerics.zn1250 (Numerics.zW1255 0) Numerics.zM1252) (Numerics.zr1256 0) :=
  (Ob.sc (th1254 h) (1 / 2 : ℝ) :)
theorem th1258 (h : Facts) : Ob (n := 2) 2 (Numerics.zrl 0) (KV oo V0 0 0) (GS.mk Numerics.zn1250 (Numerics.zW1255 0) Numerics.zM1252) (Numerics.zr1256 0) :=
  by exact Ob.cg (th1257 h) (by simp only [KV, map_add, map_sub, map_smul, tr_mV (th36 h).even, tr_tr, tr_ten]; /-> ⊢ (1 / 2) • (((mV 0 1) V0) ((ten (oo 0)) (oo 0)) + (1 / 2) • (((mV 0 1) V0) xx1208 - ((mV 0 1) V0) xx1205 - (((mV 0 1) V0) (tr xx1208) - ((mV 0 1) V0) (tr xx1205))) + (((mV 0 1) V0) ((ten (oo 0)) (oo 0)) + (1 / 2) • (((mV 0 1) V0) (tr xx1208) - ((mV 0 1) V0) (tr xx1205) - (((mV 0 1) V0) xx1208 - ((mV 0 1) V0) xx1205)))) = ((mV 0 1) V0) ((ten (oo 0)) (oo 0)) -/ module)

-- Left out here: 34 repetitive declarations (th1261, th1263, th1264, …, th1362).
theorem th1364 (h : Facts) (s : ℕ) (hs : s < 3) : Ob (n := 2) 0 (1 : ℝ) ((xx701 s) + (1 / 2 : ℝ) • ((uG s) - ((xx701 s) + (tr (xx701 s))))) (GS.mk Numerics.zn700 (Numerics.zd698 s) Numerics.zd699) (Numerics.zr1363 s) :=
  (Ob.addW (Rep.ob (th702 h s hs) 0 1) (Wk.smul (th775 h s hs) (1 / 2)) :)
theorem th1369 (h : Facts) (s : ℕ) (hs : s < 3) : Ob (n := 2) 1 (Numerics.zrl 0) (mV 0 1 V0 ((xx701 s) + (1 / 2 : ℝ) • ((uG s) - ((xx701 s) + (tr (xx701 s)))))) (GS.mk Numerics.zn1365 (Numerics.zW1366 s) Numerics.zM1367) (Numerics.zr1368 s) :=
  (Ob.lin (n' := 2) (th1364 h s hs) (mV 0 1 V0) (fun _ r => (th41 h) r) (fun _ w => (th36 h).wk (fa3 h) w) :)

-- Left out here: 15 repetitive declarations (th1370, th1375, th1377, …, th1424).
theorem th1429 (h : Facts) (s : ℕ) (hs : s < 3) : Ob (n := 2) 2 (Numerics.zrl 0) ((mV 0 1 V0 ((xx701 s) + (1 / 2 : ℝ) • ((uG s) - ((xx701 s) + (tr (xx701 s)))))) + (tr (mV 0 1 V0 ((xx701 s) + (1 / 2 : ℝ) • ((uG s) - ((xx701 s) + (tr (xx701 s)))))))) (GS.mk Numerics.zn1425 (Numerics.zW1426 s) Numerics.zM1427) (Numerics.zr1428 s) :=
  (Ob.add (th1422 h s hs) (th1424 h s hs) :)
theorem th1430 (h : Facts) (s : ℕ) (hs : s < 3) : Ob (n := 2) 2 (Numerics.zrl 0) (mV 0 1 V0 (uG s)) (GS.mk Numerics.zn1425 (Numerics.zW1426 s) Numerics.zM1427) (Numerics.zr1428 s) :=
  by exact Ob.cg (th1429 h s hs) (by simp only [map_add, map_sub, map_smul, tr_mV (th36 h).even, tr_tr, (th1188 h s hs).tG, (th1188 h s hs).tF]; /-> ⊢ ((mV 0 1) V0) (xx701 s) + (1 / 2) • (((mV 0 1) V0) (uG s) - (((mV 0 1) V0) (xx701 s) + ((mV 0 1) V0) (tr (xx701 s)))) + (((mV 0 1) V0) (tr (xx701 s)) + (1 / 2) • (((mV 0 1) V0) (uG s) - (((mV 0 1) V0) (tr (xx701 s)) + ((mV 0 1) V0) (xx701 s)))) = ((mV 0 1) V0) (uG s) -/ module)
theorem th1437 (h : Facts) (s : ℕ) (hs : s < 3) : Ob (n := 1) 1 (Numerics.zrl 0) (con (oo 0) (mV 0 1 V0 (uG s))) (GS.mk Numerics.zn1431 (Numerics.zW1434 s) Numerics.zM1435) (Numerics.zr1436 s) :=
  (Ob.lin (n' := 1) (th1430 h s hs) (con (oo 0)) (fun _ r => Rep.con (th70 h) r (fa150 h)) (fun _ w => Wk.conr w ((on2 h).norm 0) (th174 h) (fa2 h) le_rfl) :)
theorem th1442 (h : Facts) (s : ℕ) (hs : s < 3) : Ob (n := 1) 1 (Numerics.zrl 0) (con (oo 0) (mV 0 1 V0 (uG s))) (GS.mk Numerics.zn1438 (Numerics.zW1439 s) Numerics.zM1440) (Numerics.zr1441 s) :=
  (Ob.cmpr (th1437 h s hs) (cls203 h 8 (by decide) s hs ((th7 h) 1) (dsp203_8 s)) :)
theorem th1446 (h : Facts) (s : ℕ) (hs : s < 3) : Ob (n := 1) 1 (Numerics.zrl 0) (con (oo 0) (mV 0 1 V0 (uG s))) (GS.mk Numerics.zn1438 (Numerics.zW1444 s) Numerics.zM1445) (Numerics.zr1441 s) := …  -- left out, as it's much like another proof
theorem th1451 (h : Facts) (s : ℕ) (hs : s < 3) : Ob (n := 1) 1 (Numerics.zrl 0) (con (oo 0) (mV 0 1 V0 (uG s))) (GS.mk Numerics.zn1447 (Numerics.zW1448 s) Numerics.zM1449) (Numerics.zr1450 s) :=
  (Ob.cmpr (th1446 h s hs) (cls203 h 9 (by decide) s hs ((th7 h) 1) (dsp203_9 s)) :)
theorem th1456 (h : Facts) (s : ℕ) (hs : s < 3) : Ob (n := 1) 1 (Numerics.zrl 0) (con (oo 0) (mV 0 1 V0 (uG s))) (GS.mk Numerics.zn1452 (Numerics.zW1453 s) Numerics.zM1454) (Numerics.zr1455 s) :=
  (Ob.cmpr (th1451 h s hs) (cls203 h 10 (by decide) s hs ((th7 h) 1) (dsp203_10 s)) :)
theorem th1461 (h : Facts) (s : ℕ) (hs : s < 3) : Ob (n := 1) 1 (Numerics.zrl 0) (con (oo 0) (mV 0 1 V0 (uG s))) (GS.mk Numerics.zn1457 (Numerics.zW1458 s) Numerics.zM1459) (Numerics.zr1460 s) :=
  (Ob.cmpr (th1456 h s hs) (cls203 h 11 (by decide) s hs ((th7 h) 1) (dsp203_11 s)) :)
theorem th1462 (h : Facts) (s : ℕ) (hs : s < 3) : Ob (n := 1) 1 (Numerics.zrl 0) (nn oo V0 0 (uG s)) (GS.mk Numerics.zn1457 (Numerics.zW1458 s) Numerics.zM1459) (Numerics.zr1460 s) :=
  ((th1461 h s hs) :)

-- Left out here: 20 repetitive declarations (th1469, th1474, th1478, …, th1550).
theorem th1555 (h : Facts) (s : ℕ) (hs : s < 3) : Ob (n := 1) 1 (Numerics.zrl 0) (con (oo 0) (mV 0 1 V0 (uF s))) (GS.mk Numerics.zn1551 (Numerics.zW1552 s) Numerics.zM1553) (Numerics.zr1554 s) :=
  (Ob.cmpr (th1550 h s hs) (cls203 h 16 (by decide) s hs ((th7 h) 1) (dsp203_16 s)) :)

-- Left out here: 34 repetitive declarations (th1559, th1564, th1568, …, th1705).
theorem th1706 (h : Facts) (s : ℕ) (hs : s < 3) : Ob (n := 2) 2 (Numerics.zrl 0) (mV 0 1 V0 (tr (uw s))) (GS.mk Numerics.zn1634 (Numerics.zW1635 s) Numerics.zM1704) (Numerics.zr1637 s) :=
  by exact Ob.cg (th1705 h s hs) (tr_mV (th36 h).even _)

-- Left out here: 15 repetitive declarations (th1710, th1715, th1719, …, th1767).
theorem th1772 (h : Facts) : Ob (n := 1) 1 (Numerics.zrl 0) ((ff oo V0 1 0) + ((-1 : ℝ) • (mm oo V0 0 1))) (GS.mk Numerics.zn1768 (Numerics.zW1769 0) Numerics.zM1770) (Numerics.zr1771 0) :=
  (Ob.add (th697 h) (th1767 h) :)
theorem th1777 (h : Facts) (s : ℕ) (hs : s < 3) : Ob (n := 1) 1 (Numerics.zrl 0) ((ff oo V0 0 1) + (nn oo V0 0 (uG s))) (GS.mk Numerics.zn1773 (Numerics.zW1774 s) Numerics.zM1775) (Numerics.zr1776 s) :=
  (Ob.add (th670 h) (th1462 h s hs) :)
theorem th1780 (h : Facts) (s : ℕ) (hs : s < 3) : Ob (n := 1) 1 (Numerics.zrl 0) ((2 : ℝ) • (nn oo V0 1 (tr (uw s)))) (GS.mk Numerics.zn1759 (Numerics.zW1778 s) Numerics.zM1761) (Numerics.zr1779 s) :=
  (Ob.sc (th1764 h s hs) (2 : ℝ) :)
theorem th1785 (h : Facts) (s : ℕ) (hs : s < 3) : Ob (n := 1) 1 (Numerics.zrl 0) (((ff oo V0 0 1) + (nn oo V0 0 (uG s))) + ((2 : ℝ) • (nn oo V0 1 (tr (uw s))))) (GS.mk Numerics.zn1781 (Numerics.zW1782 s) Numerics.zM1783) (Numerics.zr1784 s) :=
  (Ob.add (th1777 h s hs) (th1780 h s hs) :)
theorem th1788 (h : Facts) (s : ℕ) (hs : s < 3) : Ob (n := 1) 1 (Numerics.zrl 0) ((-1 : ℝ) • (nn oo V0 1 (uw s))) (GS.mk Numerics.zn1698 (Numerics.zW1786 s) Numerics.zM1700) (Numerics.zr1787 s) :=
  (Ob.sc (th1703 h s hs) (-1 : ℝ) :)

-- Left out here: 10 repetitive declarations (th1793, th1794, th1797, …, th1817).
theorem th1827 (h : Facts) (s : ℕ) (hs : s < 3) : Ob (n := 1) 0 (1 : ℝ) (con ((ff oo V0 0 1) + ((-1 : ℝ) • (mm oo V0 0 0))) (uG s)) (GS.mk Numerics.zn1821 (Numerics.zW1824 s) Numerics.zM1825) (Numerics.zr1826 s) :=
  (Ob.conW (th1807 h) (th1817 h s hs) (fa2 h) (th828 h s hs) (th1809 h) (th1812 h) (fa177 h) :)

-- Left out here: 10 repetitive declarations (th1832, th1836, th1842, …, th1862).
theorem th1872 (h : Facts) (s : ℕ) (hs : s < 3) : Ob (n := 1) 0 (1 : ℝ) (con (mm oo V0 1 1) (uF s)) (GS.mk Numerics.zn1866 (Numerics.zW1869 s) Numerics.zM1870) (Numerics.zr1871 s) :=
  (Ob.conW (th1852 h) (th1862 h s hs) (fa2 h) (th959 h s hs) (th1854 h) (th1857 h) (fa181 h) :)
theorem th1877 (h : Facts) (s : ℕ) (hs : s < 3) : Ob (n := 1) 0 (1 : ℝ) (con (mm oo V0 1 1) (uF s)) (GS.mk Numerics.zn1873 (Numerics.zW1874 s) Numerics.zM1875) (Numerics.zr1876 s) :=
  (Ob.cmpr (th1872 h s hs) (cls1837 h 3 (by decide) s hs (th3 h) (dsp1837_3 s)) :)
theorem th1881 (h : Facts) (s : ℕ) (hs : s < 3) : Ob (n := 1) 0 (1 : ℝ) (con (mm oo V0 1 1) (uF s)) (GS.mk Numerics.zn1873 (Numerics.zW1879 s) Numerics.zM1880) (Numerics.zr1876 s) := …  -- left out, as it's much like another proof
theorem th1886 (h : Facts) (s : ℕ) (hs : s < 3) : Ob (n := 1) 0 (1 : ℝ) (con (mm oo V0 1 1) (uF s)) (GS.mk Numerics.zn1882 (Numerics.zW1883 s) Numerics.zM1884) (Numerics.zr1885 s) :=
  (Ob.cmpr (th1881 h s hs) (cls1837 h 4 (by decide) s hs (th3 h) (dsp1837_4 s)) :)
theorem th1891 (h : Facts) (s : ℕ) (hs : s < 3) : Ob (n := 1) 0 (1 : ℝ) (con (mm oo V0 1 1) (uF s)) (GS.mk Numerics.zn1887 (Numerics.zW1888 s) Numerics.zM1889) (Numerics.zr1890 s) :=
  (Ob.cmpr (th1886 h s hs) (cls1837 h 5 (by decide) s hs (th3 h) (dsp1837_5 s)) :)
theorem th1894 (h : Facts) (s : ℕ) (hs : s < 3) : Ob (n := 1) 0 (1 : ℝ) ((-1 : ℝ) • (con (mm oo V0 1 1) (uF s))) (GS.mk Numerics.zn1887 (Numerics.zW1892 s) Numerics.zM1889) (Numerics.zr1893 s) :=
  (Ob.sc (th1891 h s hs) (-1 : ℝ) :)
theorem th1899 (h : Facts) (s : ℕ) (hs : s < 3) : Ob (n := 1) 0 (1 : ℝ) ((con ((ff oo V0 0 1) + ((-1 : ℝ) • (mm oo V0 0 0))) (uG s)) + ((-1 : ℝ) • (con (mm oo V0 1 1) (uF s)))) (GS.mk Numerics.zn1895 (Numerics.zW1896 s) Numerics.zM1897) (Numerics.zr1898 s) :=
  (Ob.add (th1847 h s hs) (th1894 h s hs) :)
theorem th1902 (h : Facts) : Ob (n := 1) 1 (Numerics.zrl 0) ((2 : ℝ) • ((ff oo V0 1 0) + ((-1 : ℝ) • (mm oo V0 0 1)))) (GS.mk Numerics.zn1768 (Numerics.zW1900 0) Numerics.zM1770) (Numerics.zr1901 0) :=
  (Ob.sc (th1772 h) (2 : ℝ) :)
theorem th1907 (h : Facts) : Ob (n := 1) 1 (Numerics.zrl 0) (((2 : ℝ) • ((ff oo V0 1 0) + ((-1 : ℝ) • (mm oo V0 0 1)))) + (mm oo V0 1 0)) (GS.mk Numerics.zn1903 (Numerics.zW1904 0) Numerics.zM1905) (Numerics.zr1906 0) :=
  (Ob.add (th1902 h) (th568 h) :)

-- Left out here: 11 repetitive declarations (th1912, xx1913, th1914, …, th1951).
theorem th1956 (h : Facts) (s : ℕ) (hs : s < 3) : Ob (n := 1) 0 (1 : ℝ) (((con ((ff oo V0 0 1) + ((-1 : ℝ) • (mm oo V0 0 0))) (uG s)) + ((-1 : ℝ) • (con (mm oo V0 1 1) (uF s)))) + (con (((2 : ℝ) • ((ff oo V0 1 0) + ((-1 : ℝ) • (mm oo V0 0 1)))) + (mm oo V0 1 0)) (tr (uw s)))) (GS.mk Numerics.zn1952 (Numerics.zW1953 s) Numerics.zM1954) (Numerics.zr1955 s) :=
  (Ob.add (th1899 h s hs) (th1951 h s hs) :)

-- Left out here: 8 repetitive declarations (th1959, th1962, th1967, …, th1977).
theorem th1987 (h : Facts) (s : ℕ) (hs : s < 3) : Ob (n := 1) 0 (1 : ℝ) (con (((ff oo V0 1 0) + ((-1 : ℝ) • (mm oo V0 0 1))) + ((2 : ℝ) • (mm oo V0 1 0))) (uw s)) (GS.mk Numerics.zn1981 (Numerics.zW1984 s) Numerics.zM1985) (Numerics.zr1986 s) :=
  (Ob.conW (th1967 h) (th1977 h s hs) (fa2 h) (th1133 h s hs) (th1969 h) (th1972 h) (fa189 h) :)

-- Left out here: 7 repetitive declarations (th1992, th1996, th2001, …, th2016).
theorem th2021 (h : Facts) (s : ℕ) (hs : s < 3) : Ob (n := 1) 1 (Numerics.zrl 4) (((((ff oo V0 0 1) + (nn oo V0 0 (uG s))) + ((2 : ℝ) • (nn oo V0 1 (tr (uw s))))) + ((-1 : ℝ) • (nn oo V0 1 (uw s)))) + ((((con ((ff oo V0 0 1) + ((-1 : ℝ) • (mm oo V0 0 0))) (uG s)) + ((-1 : ℝ) • (con (mm oo V0 1 1) (uF s)))) + (con (((2 : ℝ) • ((ff oo V0 1 0) + ((-1 : ℝ) • (mm oo V0 0 1)))) + (mm oo V0 1 0)) (tr (uw s)))) + ((-1 : ℝ) • (con (((ff oo V0 1 0) + ((-1 : ℝ) • (mm oo V0 0 1))) + ((2 : ℝ) • (mm oo V0 1 0))) (uw s))))) (GS.mk Numerics.zn2017 (Numerics.zW2018 s) Numerics.zM2019) (Numerics.zr2020 s) :=
  (Ob.add (th1794 h s hs) (th2016 h s hs) :)
theorem th2022 (h : Facts) : Ob (n := 1) 1 (Numerics.zrl 4) (oo 0) (GS.mk Numerics.zn65 (Numerics.zU68 0) Numerics.zT1_69) (0 : ℝ) :=
  (Rep.ob (th70 h) 1 (Numerics.zrl 4) :)
theorem th2026 (h : Facts) (s : ℕ) (hs : s < 3) : Ob (n := 1) 1 (Numerics.zrl 4) ((Numerics.zd2023 s) • (oo 0)) (GS.mk Numerics.zn65 (Numerics.zW2024 s) Numerics.zT1_69) (Numerics.zr2025 s) :=
  (Ob.sc (th2022 h) (Numerics.zd2023 s) :)

-- Left out here: 6 repetitive declarations (th2031, th2032, th2036, …, th2048).
theorem th2049 (h : Facts) (s : ℕ) (hs : s < 3) : Wq1 oo (Numerics.zrl 4) (Rs oo V0 0 1 (uG s) (uF s) (uw s)) (Numerics.zr2047 s) :=
  ⟨_, (th2048 h s hs), by simp only [Rs, tr_tr, map_add, map_sub, map_neg, map_smul, map_zero, LinearMap.add_apply, LinearMap.sub_apply, LinearMap.smul_apply, LinearMap.zero_apply, Nat.reduceMul, Q1_o (on2 h) two_pos, Q1_o (on2 h) one_lt_two]; module⟩
theorem th2052 (h : Facts) : Ob (n := 1) 1 (Numerics.zrl 0) ((-1 : ℝ) • (mm oo V0 2 0)) (GS.mk Numerics.zn539 (Numerics.zW2050 0) Numerics.zM541) (Numerics.zr2051 0) :=
  (Ob.sc (th572 h) (-1 : ℝ) :)
theorem th2057 (h : Facts) : Ob (n := 1) 1 (Numerics.zrl 0) ((ff oo V0 0 1) + ((-1 : ℝ) • (mm oo V0 2 0))) (GS.mk Numerics.zn2053 (Numerics.zW2054 0) Numerics.zM2055) (Numerics.zr2056 0) :=
  (Ob.add (th670 h) (th2052 h) :)
theorem th2062 (h : Facts) (s : ℕ) (hs : s < 3) : Ob (n := 1) 1 (Numerics.zrl 0) ((ff oo V0 1 0) + (nn oo V0 1 (uF s))) (GS.mk Numerics.zn2058 (Numerics.zW2059 s) Numerics.zM2060) (Numerics.zr2061 s) :=
  (Ob.add (th697 h) (th1615 h s hs) :)
theorem th2065 (h : Facts) (s : ℕ) (hs : s < 3) : Ob (n := 1) 1 (Numerics.zrl 0) ((2 : ℝ) • (nn oo V0 0 (uw s))) (GS.mk Numerics.zn1666 (Numerics.zW2063 s) Numerics.zM1668) (Numerics.zr2064 s) :=
  (Ob.sc (th1671 h s hs) (2 : ℝ) :)
theorem th2070 (h : Facts) (s : ℕ) (hs : s < 3) : Ob (n := 1) 1 (Numerics.zrl 0) (((ff oo V0 1 0) + (nn oo V0 1 (uF s))) + ((2 : ℝ) • (nn oo V0 0 (uw s)))) (GS.mk Numerics.zn2066 (Numerics.zW2067 s) Numerics.zM2068) (Numerics.zr2069 s) :=
  (Ob.add (th2062 h s hs) (th2065 h s hs) :)

-- Left out here: 28 repetitive declarations (th2073, th2078, th2080, …, th2180).
theorem th2183 (h : Facts) (s : ℕ) (hs : s < 3) : Ob (n := 1) 0 (1 : ℝ) ((-1 : ℝ) • (con (mm oo V0 1 0) (uG s))) (GS.mk Numerics.zn2176 (Numerics.zW2181 s) Numerics.zM2178) (Numerics.zr2182 s) :=
  (Ob.sc (th2180 h s hs) (-1 : ℝ) :)

-- Left out here: 14 repetitive declarations (th2188, th2191, th2196, …, th2240).
theorem th2245 (h : Facts) (s : ℕ) (hs : s < 3) : Ob (n := 1) 0 (1 : ℝ) (((con ((ff oo V0 1 0) + ((-1 : ℝ) • (mm oo V0 2 1))) (uF s)) + ((-1 : ℝ) • (con (mm oo V0 1 0) (uG s)))) + (con (((2 : ℝ) • ((ff oo V0 0 1) + ((-1 : ℝ) • (mm oo V0 2 0)))) + (mm oo V0 1 1)) (uw s))) (GS.mk Numerics.zn2241 (Numerics.zW2242 s) Numerics.zM2243) (Numerics.zr2244 s) :=
  (Ob.add (th2188 h s hs) (th2240 h s hs) :)

-- Left out here: 22 repetitive declarations (th2248, th2251, th2256, …, th2325).
theorem th2330 (h : Facts) (s : ℕ) (hs : s < 3) : Ob (n := 1) 1 (Numerics.zrl 2) (((((((ff oo V0 1 0) + (nn oo V0 1 (uF s))) + ((2 : ℝ) • (nn oo V0 0 (uw s)))) + ((-1 : ℝ) • (nn oo V0 0 (tr (uw s))))) + ((((con ((ff oo V0 1 0) + ((-1 : ℝ) • (mm oo V0 2 1))) (uF s)) + ((-1 : ℝ) • (con (mm oo V0 1 0) (uG s)))) + (con (((2 : ℝ) • ((ff oo V0 0 1) + ((-1 : ℝ) • (mm oo V0 2 0)))) + (mm oo V0 1 1)) (uw s))) + ((-1 : ℝ) • (con (((ff oo V0 0 1) + ((-1 : ℝ) • (mm oo V0 2 0))) + ((2 : ℝ) • (mm oo V0 1 1))) (tr (uw s)))))) + ((Numerics.zd2312 s) • (oo 0))) + ((Numerics.zd2322 s) • (oo 1))) (GS.mk Numerics.zn2326 (Numerics.zW2327 s) Numerics.zM2328) (Numerics.zr2329 s) :=
  (Ob.add (th2320 h s hs) (th2325 h s hs) :)

-- Left out here: 11 repetitive declarations (th2334, th2337, th2338, …, th2352).
theorem th2355 (h : Facts) : Rep (n := 2) (GS.mk Numerics.zn266 (Numerics.zW267 0) Numerics.zM2354) (ten (oo 0) xx88) :=
  (Rep.ten1 (th70 h) (th89 h) :)
theorem th2359 (h : Facts) : Rep (n := 2) (GS.mk Numerics.zn2356 (Numerics.zW2357 0) Numerics.zM2358) (mV 0 1 V0 (ten (oo 0) xx88)) :=
  ((th41 h) (th2355 h) :)
theorem th2360 (h : Facts) : Ob (n := 2) 0 (1 : ℝ) (mV 0 1 V0 (ten (oo 0) xx88)) (GS.mk Numerics.zn2356 (Numerics.zW2357 0) Numerics.zM2358) (0 : ℝ) :=
  (Rep.ob (th2359 h) 0 (1 : ℝ) :)
theorem th2365 (h : Facts) : Ob (n := 2) 0 (1 : ℝ) (mV 0 1 V0 (ten (oo 0) xx88)) (GS.mk Numerics.zn2361 (Numerics.zW2362 0) Numerics.zM2363) (Numerics.zr2364 0) :=
  (Ob.cmpr (th2360 h) (cls777 h 27 (by decide) 0 Nat.one_pos (th3 h) (dsp777_27 0)) :)
theorem th2370 (h : Facts) : Ob (n := 2) 0 (1 : ℝ) (mV 0 1 V0 (ten (oo 0) xx88)) (GS.mk Numerics.zn2366 (Numerics.zW2367 0) Numerics.zM2368) (Numerics.zr2369 0) :=
  (Ob.cmpr (th2365 h) (cls777 h 28 (by decide) 0 Nat.one_pos (th3 h) (dsp777_28 0)) :)
theorem th2372 (h : Facts) : Wk (n := 2) 0 (1 : ℝ) (mV 0 1 V0 (ten (oo 0) xx88)) (Numerics.zr2371 0) := …  -- left out, as it's much like another proof
theorem th2373 (h : Facts) : Wk (n := 2) 0 (1 : ℝ) (kg V0 (oo 0) xx88) (Numerics.zr2371 0) :=
  ((th2372 h) :)

-- Left out here: 9 repetitive declarations (th2375, th2379, th2380, …, th2402).
theorem th2407 (h : Facts) : Rep (n := 2) (GS.mk Numerics.zn2404 (Numerics.zW2405 0) Numerics.zM2406) (ten xx95 xx88) :=
  (Rep.ten1 (th96 h) (th89 h) :)
theorem th2411 (h : Facts) : Rep (n := 2) (GS.mk Numerics.zn2408 (Numerics.zW2409 0) Numerics.zM2410) (mV 0 1 V0 (ten xx95 xx88)) :=
  ((th41 h) (th2407 h) :)
theorem th2414 (h : Facts) : Rep (n := 2) (GS.mk Numerics.zn2408 (Numerics.zU2412 0) Numerics.zT2_2413) (mV 0 1 V0 (ten xx95 xx88)) :=
  ((th2411 h) :)
theorem th2417 (h : Facts) : Rep (n := 2) (GS.mk Numerics.zn2404 (Numerics.zW2405 0) Numerics.zM2416) (ten xx102 xx88) :=
  (Rep.ten1 (th103 h) (th89 h) :)
theorem th2419 (h : Facts) : Rep (n := 2) (GS.mk Numerics.zn2408 (Numerics.zW2409 0) Numerics.zM2418) (mV 0 1 V0 (ten xx102 xx88)) :=
  ((th41 h) (th2417 h) :)
theorem th2421 (h : Facts) : Rep (n := 2) (GS.mk Numerics.zn2408 (Numerics.zU2412 0) Numerics.zT2_2420) (mV 0 1 V0 (ten xx102 xx88)) :=
  ((th2419 h) :)
theorem th2423 (h : Facts) : Rep (n := 2) (GS.mk Numerics.zn293 (Numerics.zW294 0) Numerics.zM2422) (mV 0 1 V0 (ten (oo 0) (oo 0))) :=
  ((th41 h) (th1201 h) :)
theorem th2424 (h : Facts) : Ob (n := 2) 0 (1 : ℝ) (mV 0 1 V0 (ten (oo 0) (oo 0))) (GS.mk Numerics.zn293 (Numerics.zW294 0) Numerics.zM2422) (0 : ℝ) :=
  (Rep.ob (th2423 h) 0 (1 : ℝ) :)
theorem th2429 (h : Facts) : Ob (n := 2) 0 (1 : ℝ) (mV 0 1 V0 (ten (oo 0) (oo 0))) (GS.mk Numerics.zn2425 (Numerics.zW2426 0) Numerics.zM2427) (Numerics.zr2428 0) :=
  (Ob.cmpr (th2424 h) (cls777 h 34 (by decide) 0 Nat.one_pos (th3 h) (dsp777_34 0)) :)
theorem th2433 (h : Facts) : Ob (n := 2) 0 (1 : ℝ) (mV 0 1 V0 (ten (oo 0) (oo 0))) (GS.mk Numerics.zn2425 (Numerics.zW2431 0) Numerics.zM2432) (Numerics.zr2428 0) := …  -- left out, as it's much like another proof
theorem th2438 (h : Facts) : Ob (n := 2) 0 (1 : ℝ) (mV 0 1 V0 (ten (oo 0) (oo 0))) (GS.mk Numerics.zn2434 (Numerics.zW2435 0) Numerics.zM2436) (Numerics.zr2437 0) :=
  (Ob.cmpr (th2433 h) (cls777 h 35 (by decide) 0 Nat.one_pos (th3 h) (dsp777_35 0)) :)
theorem th2443 (h : Facts) : Ob (n := 2) 0 (1 : ℝ) (mV 0 1 V0 (ten (oo 0) (oo 0))) (GS.mk Numerics.zn2439 (Numerics.zW2440 0) Numerics.zM2441) (Numerics.zr2442 0) :=
  (Ob.cmpr (th2438 h) (cls777 h 36 (by decide) 0 Nat.one_pos (th3 h) (dsp777_36 0)) :)
theorem th2445 (h : Facts) : Wk (n := 2) 0 (1 : ℝ) (mV 0 1 V0 (ten (oo 0) (oo 0))) (Numerics.zr2444 0) :=
  (Ob.wk' (Ob.cmpr (th2443 h) (cls777 h 37 (by decide) 0 Nat.one_pos (th3 h) (dsp777_37 0))) (fa221 h) :)
theorem th2446 (h : Facts) : Wk (n := 2) 0 (1 : ℝ) (kg V0 (oo 0) (oo 0)) (Numerics.zr2444 0) :=
  ((th2445 h) :)

-- Left out here: 18 repetitive declarations (th2448, th2449, th2454, …, th2505).
theorem th2507 (h : Facts) : Wk (n := 2) 0 (1 : ℝ) (kg V0 (oo 1) (oo 1)) (Numerics.zr2506 0) :=
  ((th36 h).kg ((on2 h).norm 1) (th180 h) (th167 h) :)
theorem th2509 (h : Facts) (s : ℕ) (hs : s < 3) : Rep (n := 2) (GS.mk Numerics.zn836 (Numerics.zW2508 s) Numerics.zT2_841) ((1 : ℝ) • ((xx832 s) + (tr (xx832 s)))) :=
  (Rep.sc (th842 h s hs) (1 : ℝ) :)
theorem th2511 (h : Facts) (s : ℕ) (hs : s < 3) : Wk (n := 2) 0 (1 : ℝ) ((1 : ℝ) • ((uF s) - ((xx832 s) + (tr (xx832 s))))) (Numerics.zr2510 s) :=
  (Wk.smul (th908 h s hs) (1 : ℝ) :)
theorem th2512 (h : Facts) (s : ℕ) (hs : s < 3) : Ob (n := 2) 0 (1 : ℝ) ((1 : ℝ) • ((xx832 s) + (tr (xx832 s)))) (GS.mk Numerics.zn836 (Numerics.zW2508 s) Numerics.zT2_841) (0 : ℝ) :=
  (Rep.ob (th2509 h s hs) 0 (1 : ℝ) :)
theorem th2517 (h : Facts) (s : ℕ) (hs : s < 3) : Ob (n := 2) 0 (1 : ℝ) ((1 : ℝ) • ((xx832 s) + (tr (xx832 s)))) (GS.mk Numerics.zn2513 (Numerics.zW2514 s) Numerics.zM2515) (Numerics.zr2516 s) :=
  (Ob.cmpr (th2512 h s hs) (cls777 h 46 (by decide) s hs (th3 h) (dsp777_46 s)) :)
def xx2518 (s : ℕ) : Sw 2 := GS.sw 2 (GS.mk Numerics.zn2513 (Numerics.zW2514 s) Numerics.zM2515)
theorem th2519 (h : Facts) (s : ℕ) (hs : s < 3) : Rep (n := 2) (GS.mk Numerics.zn2513 (Numerics.zW2514 s) Numerics.zM2515) (xx2518 s) := …  -- left out, as it's much like another proof
attribute [irreducible] xx2518
theorem th2520 (h : Facts) (s : ℕ) (hs : s < 3) : Wk (n := 2) 0 (1 : ℝ) (((1 : ℝ) • ((xx832 s) + (tr (xx832 s)))) - (xx2518 s)) (Numerics.zr2516 s) :=
  (Ob.sub (th2517 h s hs) (th2519 h s hs) :)
theorem th2522 (h : Facts) (s : ℕ) (hs : s < 3) : Wk (n := 2) 0 (1 : ℝ) (((1 : ℝ) • ((uF s) - ((xx832 s) + (tr (xx832 s))))) + (((1 : ℝ) • ((xx832 s) + (tr (xx832 s)))) - (xx2518 s))) (Numerics.zr2521 s) :=
  (Wk.add (th2511 h s hs) (th2520 h s hs) :)
theorem th2523 (h : Facts) (s : ℕ) (hs : s < 3) : Wk (n := 2) 0 (1 : ℝ) ((((1 : ℝ) • ((uF s) - ((xx832 s) + (tr (xx832 s))))) + (((1 : ℝ) • ((xx832 s) + (tr (xx832 s)))) - (xx2518 s))) - 0) (Numerics.zr2521 s) :=
  by exact Wk.cg (th2522 h s hs) ((sub_zero _).symm)
theorem th2529 (h : Facts) (s : ℕ) (hs : s < 3) : Rep (n := 2) (GS.mk Numerics.zn2526 (Numerics.zW2527 s) Numerics.zM2528) (mAt 0 xx279 (xx2518 s)) :=
  (Rep.mAt (th280 h) (th2519 h s hs) :)
theorem th2530 (h : Facts) (s : ℕ) (hs : s < 3) : Ob (n := 2) 0 (1 : ℝ) (mAt 0 xx279 (xx2518 s)) (GS.mk Numerics.zn2526 (Numerics.zW2527 s) Numerics.zM2528) (0 : ℝ) :=
  (Rep.ob (th2529 h s hs) 0 (1 : ℝ) :)

-- Left out here: 35 repetitive declarations (th2535, th2539, th2544, …, th2638).
theorem th2650 (h : Facts) (s : ℕ) (hs : s < 3) : Rep (n := 2) (GS.mk Numerics.zn2645 (Numerics.zW2648 s) Numerics.zM2649) (cmp (kg V0 xx95 xx88) (xx2637 s)) :=
  (Rep.cmp (th2414 h) (th2638 h s hs) (fa234 h) :)
theorem th2651 (h : Facts) (s : ℕ) (hs : s < 3) : Ob (n := 2) 0 (1 : ℝ) (cmp (kg V0 xx95 xx88) (xx2637 s)) (GS.mk Numerics.zn2645 (Numerics.zW2648 s) Numerics.zM2649) (0 : ℝ) :=
  (Rep.ob (th2650 h s hs) 0 (1 : ℝ) :)

-- Left out here: 8 repetitive declarations (th2656, th2660, th2665, …, th2688).
theorem th2695 (h : Facts) (s : ℕ) (hs : s < 3) : Ob (n := 2) 0 (1 : ℝ) (mAt 0 xx2341 (cmp (kg V0 xx95 xx88) (xx2637 s))) (GS.mk Numerics.zn2691 (Numerics.zW2692 s) Numerics.zM2693) (Numerics.zr2694 s) :=
  (Ob.lin (n' := 2) (th2688 h s hs) (mAt 0 xx2341) (fun _ r => Rep.mAt (th2342 h) r) (fun _ w => Wk.mAt w (th2350 h)) :)
theorem th2696 (h : Facts) (s : ℕ) (hs : s < 3) : Wk (n := 2) 0 (1 : ℝ) ((mAt 0 xx271 (xx2605 s)) - (xx2637 s)) (Numerics.zr2635 s) :=
  (Ob.sub (th2636 h s hs) (th2638 h s hs) :)
theorem th2698 (h : Facts) (s : ℕ) (hs : s < 3) : Ob (n := 2) 0 (1 : ℝ) (ring V0 (oo 0) (mAt 0 xx88 (mAt 0 xx271 (xx2605 s)))) (GS.mk Numerics.zn2691 (Numerics.zW2692 s) Numerics.zM2693) (Numerics.zr2697 s) :=
  (Ob.ringW (th2695 h s hs) (th2343 h) (th2696 h s hs) (th2373 h) :)
theorem th2700 (h : Facts) (s : ℕ) (hs : s < 3) : Wk (n := 2) 0 (1 : ℝ) (ring V0 (oo 0) (mAt 0 (oo 0) ((((1 : ℝ) • ((uF s) - ((xx832 s) + (tr (xx832 s))))) + (((1 : ℝ) • ((xx832 s) + (tr (xx832 s)))) - (xx2605 s))) - 0))) (Numerics.zr2699 s) :=
  (ring_err (th2610 h s hs) (th2446 h) :)
theorem th2702 (h : Facts) (s : ℕ) (hs : s < 3) : Ob (n := 2) 0 (1 : ℝ) ((ring V0 (oo 0) (mAt 0 xx88 (mAt 0 xx271 (xx2605 s)))) + (ring V0 (oo 0) (mAt 0 (oo 0) ((((1 : ℝ) • ((uF s) - ((xx832 s) + (tr (xx832 s))))) + (((1 : ℝ) • ((xx832 s) + (tr (xx832 s)))) - (xx2605 s))) - 0)))) (GS.mk Numerics.zn2691 (Numerics.zW2692 s) Numerics.zM2693) (Numerics.zr2701 s) :=
  (Ob.addW (th2698 h s hs) (th2700 h s hs) :)
theorem th2708 (h : Facts) (s : ℕ) (hs : s < 3) : Ob (n := 2) 0 (1 : ℝ) ((ring V0 (oo 0) (mAt 0 xx88 (mAt 0 xx271 (xx2605 s)))) + (ring V0 (oo 0) (mAt 0 (oo 0) ((((1 : ℝ) • ((uF s) - ((xx832 s) + (tr (xx832 s))))) + (((1 : ℝ) • ((xx832 s) + (tr (xx832 s)))) - (xx2605 s))) - 0)))) (GS.mk Numerics.zn2704 (Numerics.zW2705 s) Numerics.zM2706) (Numerics.zr2707 s) :=
  (Ob.cmpr (th2702 h s hs) (cls2703 h 0 (by decide) s hs (th3 h) (dsp2703_0 s)) :)
theorem th2712 (h : Facts) (s : ℕ) (hs : s < 3) : Ob (n := 2) 0 (1 : ℝ) ((ring V0 (oo 0) (mAt 0 xx88 (mAt 0 xx271 (xx2605 s)))) + (ring V0 (oo 0) (mAt 0 (oo 0) ((((1 : ℝ) • ((uF s) - ((xx832 s) + (tr (xx832 s))))) + (((1 : ℝ) • ((xx832 s) + (tr (xx832 s)))) - (xx2605 s))) - 0)))) (GS.mk Numerics.zn2704 (Numerics.zW2710 s) Numerics.zM2711) (Numerics.zr2707 s) := …  -- left out, as it's much like another proof
theorem th2717 (h : Facts) (s : ℕ) (hs : s < 3) : Ob (n := 2) 0 (1 : ℝ) ((ring V0 (oo 0) (mAt 0 xx88 (mAt 0 xx271 (xx2605 s)))) + (ring V0 (oo 0) (mAt 0 (oo 0) ((((1 : ℝ) • ((uF s) - ((xx832 s) + (tr (xx832 s))))) + (((1 : ℝ) • ((xx832 s) + (tr (xx832 s)))) - (xx2605 s))) - 0)))) (GS.mk Numerics.zn2713 (Numerics.zW2714 s) Numerics.zM2715) (Numerics.zr2716 s) :=
  (Ob.cmpr (th2712 h s hs) (cls2703 h 1 (by decide) s hs (th3 h) (dsp2703_1 s)) :)
theorem th2718 (h : Facts) (s : ℕ) (hs : s < 3) : Ob (n := 2) 0 (1 : ℝ) (rg oo V0 0 0 (uF s)) (GS.mk Numerics.zn2713 (Numerics.zW2714 s) Numerics.zM2715) (Numerics.zr2716 s) :=
  by exact Ob.cg (th2717 h s hs) (by simp only [rg, mAt_gf (th273 h), mAt_gf (th281 h), tr_tr, map_add, map_sub, map_neg, map_smul, map_zero, LinearMap.add_apply, LinearMap.sub_apply, LinearMap.smul_apply, LinearMap.zero_apply, Nat.reduceMul, Q1_o (on2 h) two_pos, Q1_o (on2 h) one_lt_two]; /-> ⊢ (ring V0 (oo 0)) (((mAt 0) (oo 0)) (xx2605 s)) + (1 • ((ring V0 (oo 0)) (((mAt 0) (oo 0)) (uF s)) - ((ring V0 (oo 0)) (((mAt 0) (oo 0)) (xx832 s)) + (ring V0 (oo 0)) (((mAt 0) (oo 0)) (tr (xx832 s))))) + (1 • ((ring V0 (oo 0)) (((mAt 0) (oo 0)) (xx832 s)) + (ring V0 (oo 0)) (((mAt 0) (oo 0)) (tr (xx832 s)))) - (ring V0 (oo 0)) (((mAt 0) (oo 0)) (xx2605 s))) - 0) = (ring V0 (oo 0)) (((mAt 0) (oo 0)) (uF s)) -/ module)

-- Left out here: 53 repetitive declarations (xx2719, th2720, th2732, …, th2904).
theorem th2906 (h : Facts) (s : ℕ) (hs : s < 3) : Rep (n := 2) (GS.mk Numerics.zn962 (Numerics.zW2905 s) Numerics.zT2_965) ((2 : ℝ) • (xx963 s)) :=
  (Rep.sc (th966 h s hs) (2 : ℝ) :)
theorem th2908 (h : Facts) (s : ℕ) (hs : s < 3) : Wk (n := 2) 0 (1 : ℝ) ((2 : ℝ) • ((uw s) - (xx963 s))) (Numerics.zr2907 s) :=
  (Wk.smul (th1082 h s hs) (2 : ℝ) :)
theorem th2910 (h : Facts) (s : ℕ) (hs : s < 3) : Rep (n := 2) (GS.mk Numerics.zn962 (Numerics.zW2909 s) Numerics.zT2_1025) ((-1 : ℝ) • (tr (xx963 s))) :=
  (Rep.sc (th1026 h s hs) (-1 : ℝ) :)
theorem th2912 (h : Facts) (s : ℕ) (hs : s < 3) : Wk (n := 2) 0 (1 : ℝ) ((-1 : ℝ) • ((tr (uw s)) - (tr (xx963 s)))) (Numerics.zr2911 s) :=
  (Wk.smul (th1139 h s hs) (-1 : ℝ) :)
theorem th2916 (h : Facts) (s : ℕ) (hs : s < 3) : Rep (n := 2) (GS.mk Numerics.zn2913 (Numerics.zW2914 s) Numerics.zM2915) (((2 : ℝ) • (xx963 s)) + ((-1 : ℝ) • (tr (xx963 s)))) :=
  (Rep.add (th2906 h s hs) (th2910 h s hs) :)
theorem th2918 (h : Facts) (s : ℕ) (hs : s < 3) : Wk (n := 2) 0 (1 : ℝ) (((2 : ℝ) • ((uw s) - (xx963 s))) + ((-1 : ℝ) • ((tr (uw s)) - (tr (xx963 s))))) (Numerics.zr2917 s) :=
  (Wk.add (th2908 h s hs) (th2912 h s hs) :)
theorem th2919 (h : Facts) (s : ℕ) (hs : s < 3) : Ob (n := 2) 0 (1 : ℝ) (((2 : ℝ) • (xx963 s)) + ((-1 : ℝ) • (tr (xx963 s)))) (GS.mk Numerics.zn2913 (Numerics.zW2914 s) Numerics.zM2915) (0 : ℝ) :=
  (Rep.ob (th2916 h s hs) 0 (1 : ℝ) :)
theorem th2924 (h : Facts) (s : ℕ) (hs : s < 3) : Ob (n := 2) 0 (1 : ℝ) (((2 : ℝ) • (xx963 s)) + ((-1 : ℝ) • (tr (xx963 s)))) (GS.mk Numerics.zn2920 (Numerics.zW2921 s) Numerics.zM2922) (Numerics.zr2923 s) :=
  (Ob.cmpr (th2919 h s hs) (cls2703 h 18 (by decide) s hs (th3 h) (dsp2703_18 s)) :)
def xx2925 (s : ℕ) : Sw 2 := GS.sw 2 (GS.mk Numerics.zn2920 (Numerics.zW2921 s) Numerics.zM2922)
theorem th2926 (h : Facts) (s : ℕ) (hs : s < 3) : Rep (n := 2) (GS.mk Numerics.zn2920 (Numerics.zW2921 s) Numerics.zM2922) (xx2925 s) := …  -- left out, as it's much like another proof
attribute [irreducible] xx2925
theorem th2927 (h : Facts) (s : ℕ) (hs : s < 3) : Wk (n := 2) 0 (1 : ℝ) ((((2 : ℝ) • (xx963 s)) + ((-1 : ℝ) • (tr (xx963 s)))) - (xx2925 s)) (Numerics.zr2923 s) :=
  (Ob.sub (th2924 h s hs) (th2926 h s hs) :)

-- Left out here: 32 repetitive declarations (th2929, th2930, th2935, …, th3038).
theorem th3040 (h : Facts) (s : ℕ) (hs : s < 3) : Rep (n := 2) (GS.mk Numerics.zn2913 (Numerics.zW2914 s) Numerics.zM3039) (((2 : ℝ) • (tr (xx963 s))) + ((-1 : ℝ) • (xx963 s))) :=
  (Rep.add (th3033 h s hs) (th3036 h s hs) :)
theorem th3042 (h : Facts) (s : ℕ) (hs : s < 3) : Wk (n := 2) 0 (1 : ℝ) (((2 : ℝ) • ((tr (uw s)) - (tr (xx963 s)))) + ((-1 : ℝ) • ((uw s) - (xx963 s)))) (Numerics.zr3041 s) :=
  (Wk.add (th3035 h s hs) (th3038 h s hs) :)
theorem th3043 (h : Facts) (s : ℕ) (hs : s < 3) : Ob (n := 2) 0 (1 : ℝ) (((2 : ℝ) • (tr (xx963 s))) + ((-1 : ℝ) • (xx963 s))) (GS.mk Numerics.zn2913 (Numerics.zW2914 s) Numerics.zM3039) (0 : ℝ) :=
  (Rep.ob (th3040 h s hs) 0 (1 : ℝ) :)

-- Left out here: 23 repetitive declarations (th3048, xx3049, th3050, …, th3120).
theorem th3122 (h : Facts) (s : ℕ) (hs : s < 3) : Wk (n := 2) 0 (1 : ℝ) (ring V0 (oo 0) (mAt 0 (oo 1) (((((2 : ℝ) • ((tr (uw s)) - (tr (xx963 s)))) + ((-1 : ℝ) • ((uw s) - (xx963 s)))) + ((((2 : ℝ) • (tr (xx963 s))) + ((-1 : ℝ) • (xx963 s))) - (xx3049 s))) - 0))) (Numerics.zr3121 s) :=
  (ring_err (th3054 h s hs) (th2471 h) :)

-- Left out here: 39 repetitive declarations (th3124, th3129, th3133, …, th3251).
theorem th3252 (h : Facts) (s : ℕ) (hs : s < 3) : Ob (n := 2) 0 (1 : ℝ) ((1 : ℝ) • (xx963 s)) (GS.mk Numerics.zn962 (Numerics.zW3139 s) Numerics.zT2_965) (0 : ℝ) :=
  (Rep.ob (th3140 h s hs) 0 (1 : ℝ) :)
theorem th3257 (h : Facts) (s : ℕ) (hs : s < 3) : Ob (n := 2) 0 (1 : ℝ) ((1 : ℝ) • (xx963 s)) (GS.mk Numerics.zn3253 (Numerics.zW3254 s) Numerics.zM3255) (Numerics.zr3256 s) :=
  (Ob.cmpr (th3252 h s hs) (cls2703 h 48 (by decide) s hs (th3 h) (dsp2703_48 s)) :)
def xx3258 (s : ℕ) : Sw 2 := GS.sw 2 (GS.mk Numerics.zn3253 (Numerics.zW3254 s) Numerics.zM3255)
theorem th3259 (h : Facts) (s : ℕ) (hs : s < 3) : Rep (n := 2) (GS.mk Numerics.zn3253 (Numerics.zW3254 s) Numerics.zM3255) (xx3258 s) := …  -- left out, as it's much like another proof
attribute [irreducible] xx3258
theorem th3260 (h : Facts) (s : ℕ) (hs : s < 3) : Wk (n := 2) 0 (1 : ℝ) (((1 : ℝ) • (xx963 s)) - (xx3258 s)) (Numerics.zr3256 s) :=
  (Ob.sub (th3257 h s hs) (th3259 h s hs) :)
theorem th3262 (h : Facts) (s : ℕ) (hs : s < 3) : Wk (n := 2) 0 (1 : ℝ) (((1 : ℝ) • ((uw s) - (xx963 s))) + (((1 : ℝ) • (xx963 s)) - (xx3258 s))) (Numerics.zr3261 s) :=
  (Wk.add (th3142 h s hs) (th3260 h s hs) :)
theorem th3263 (h : Facts) (s : ℕ) (hs : s < 3) : Wk (n := 2) 0 (1 : ℝ) ((((1 : ℝ) • ((uw s) - (xx963 s))) + (((1 : ℝ) • (xx963 s)) - (xx3258 s))) - 0) (Numerics.zr3261 s) :=
  by exact Wk.cg (th3262 h s hs) ((sub_zero _).symm)

-- Left out here: 23 repetitive declarations (th3268, th3269, th3274, …, th3350).
theorem th3355 (h : Facts) (s : ℕ) (hs : s < 3) : Ob (n := 2) 0 (1 : ℝ) (((ring V0 (oo 0) (mAt 0 xx88 (mAt 0 xx271 (xx3153 s)))) + (ring V0 (oo 0) (mAt 0 (oo 0) (((((1 : ℝ) • ((uw s) - (xx963 s))) + ((-1 : ℝ) • ((tr (uw s)) - (tr (xx963 s))))) + ((((1 : ℝ) • (xx963 s)) + ((-1 : ℝ) • (tr (xx963 s)))) - (xx3153 s))) - 0)))) + ((-1 : ℝ) • ((ring V0 (oo 1) (mAt 0 xx88 (mAt 0 xx279 (xx3258 s)))) + (ring V0 (oo 1) (mAt 0 (oo 1) ((((1 : ℝ) • ((uw s) - (xx963 s))) + (((1 : ℝ) • (xx963 s)) - (xx3258 s))) - 0)))))) (GS.mk Numerics.zn3351 (Numerics.zW3352 s) Numerics.zM3353) (Numerics.zr3354 s) :=
  (Ob.add (th3251 h s hs) (th3350 h s hs) :)

-- Left out here: 24 repetitive declarations (th3360, th3361, th3363, …, th3411).
theorem th3416 (h : Facts) (s : ℕ) (hs : s < 3) : Ob (n := 2) 0 (1 : ℝ) ((mAt 0 xx279 (xx3373 s)) + (mAt 0 xx271 (xx3395 s))) (GS.mk Numerics.zn3412 (Numerics.zW3413 s) Numerics.zM3414) (Numerics.zr3415 s) :=
  (Ob.add (th3389 h s hs) (th3411 h s hs) :)

-- Left out here: 14 repetitive declarations (th3420, th3425, th3430, …, th3478).
theorem th3479 (h : Facts) (s : ℕ) (hs : s < 3) : Wk (n := 2) 0 (1 : ℝ) (((mAt 0 xx279 (xx3373 s)) + (mAt 0 xx271 (xx3395 s))) - (xx3431 s)) (Numerics.zr3429 s) :=
  (Ob.sub (th3430 h s hs) (th3432 h s hs) :)

-- Left out here: 8 repetitive declarations (th3481, th3483, th3485, …, th3503).
theorem th3504 (h : Facts) (s : ℕ) (hs : s < 3) : Ob (n := 2) 0 (1 : ℝ) ((1 : ℝ) • (tr (xx963 s))) (GS.mk Numerics.zn962 (Numerics.zW3139 s) Numerics.zT2_1025) (0 : ℝ) :=
  (Rep.ob (th3361 h s hs) 0 (1 : ℝ) :)
theorem th3509 (h : Facts) (s : ℕ) (hs : s < 3) : Ob (n := 2) 0 (1 : ℝ) ((1 : ℝ) • (tr (xx963 s))) (GS.mk Numerics.zn3505 (Numerics.zW3506 s) Numerics.zM3507) (Numerics.zr3508 s) :=
  (Ob.cmpr (th3504 h s hs) (cls3453 h 5 (by decide) s hs (th3 h) (dsp3453_5 s)) :)
def xx3510 (s : ℕ) : Sw 2 := GS.sw 2 (GS.mk Numerics.zn3505 (Numerics.zW3506 s) Numerics.zM3507)
theorem th3511 (h : Facts) (s : ℕ) (hs : s < 3) : Rep (n := 2) (GS.mk Numerics.zn3505 (Numerics.zW3506 s) Numerics.zM3507) (xx3510 s) := …  -- left out, as it's much like another proof
attribute [irreducible] xx3510
theorem th3512 (h : Facts) (s : ℕ) (hs : s < 3) : Wk (n := 2) 0 (1 : ℝ) (((1 : ℝ) • (tr (xx963 s))) - (xx3510 s)) (Numerics.zr3508 s) :=
  (Ob.sub (th3509 h s hs) (th3511 h s hs) :)
theorem th3514 (h : Facts) (s : ℕ) (hs : s < 3) : Wk (n := 2) 0 (1 : ℝ) (((1 : ℝ) • ((tr (uw s)) - (tr (xx963 s)))) + (((1 : ℝ) • (tr (xx963 s))) - (xx3510 s))) (Numerics.zr3513 s) :=
  (Wk.add (th3363 h s hs) (th3512 h s hs) :)

-- Left out here: 35 repetitive declarations (th3515, th3520, th3521, …, th3644).
theorem th3654 (h : Facts) (s : ℕ) (hs : s < 3) : Ob (n := 2) 0 (1 : ℝ) (cmp (uG s) (rg oo V0 0 0 (uF s))) (GS.mk Numerics.zn3648 (Numerics.zW3651 s) Numerics.zM3652) (Numerics.zr3653 s) :=
  (Ob.bil cmp cmp_norm (th3610 h s hs) (th3642 h s hs) (th3612 h s hs) (th3644 h s hs) (fun _ _ r t => Rep.cmp r t (fa296 h)) :)
theorem th3658 (h : Facts) (s : ℕ) (hs : s < 3) : Ob (n := 2) 0 (1 : ℝ) (cmp (uG s) (rg oo V0 0 0 (uF s))) (GS.mk Numerics.zn3648 (Numerics.zW3656 s) Numerics.zM3657) (Numerics.zr3653 s) := …  -- left out, as it's much like another proof
theorem th3663 (h : Facts) (s : ℕ) (hs : s < 3) : Ob (n := 2) 0 (1 : ℝ) (cmp (uG s) (rg oo V0 0 0 (uF s))) (GS.mk Numerics.zn3659 (Numerics.zW3660 s) Numerics.zM3661) (Numerics.zr3662 s) :=
  (Ob.cmpr (th3658 h s hs) (cls3453 h 21 (by decide) s hs (th3 h) (dsp3453_21 s)) :)
theorem th3667 (h : Facts) (s : ℕ) (hs : s < 3) : Ob (n := 2) 0 (1 : ℝ) (cmp (uG s) (rg oo V0 0 0 (uF s))) (GS.mk Numerics.zn3659 (Numerics.zW3665 s) Numerics.zM3666) (Numerics.zr3662 s) := …  -- left out, as it's much like another proof
theorem th3672 (h : Facts) (s : ℕ) (hs : s < 3) : Ob (n := 2) 0 (1 : ℝ) (cmp (uG s) (rg oo V0 0 0 (uF s))) (GS.mk Numerics.zn3668 (Numerics.zW3669 s) Numerics.zM3670) (Numerics.zr3671 s) :=
  (Ob.cmpr (th3667 h s hs) (cls3453 h 22 (by decide) s hs (th3 h) (dsp3453_22 s)) :)
theorem th3676 (h : Facts) (s : ℕ) (hs : s < 3) : Ob (n := 2) 0 (1 : ℝ) (rg oo V0 1 1 (uG s)) (GS.mk Numerics.zn2776 (Numerics.zW3674 s) Numerics.zM3675) (Numerics.zr2779 s) := …  -- left out, as it's much like another proof
theorem th3681 (h : Facts) (s : ℕ) (hs : s < 3) : Ob (n := 2) 0 (1 : ℝ) (rg oo V0 1 1 (uG s)) (GS.mk Numerics.zn3677 (Numerics.zW3678 s) Numerics.zM3679) (Numerics.zr3680 s) :=
  (Ob.cmpr (th3676 h s hs) (cls3453 h 23 (by decide) s hs (th3 h) (dsp3453_23 s)) :)
theorem th3686 (h : Facts) (s : ℕ) (hs : s < 3) : Ob (n := 2) 0 (1 : ℝ) (rg oo V0 1 1 (uG s)) (GS.mk Numerics.zn3682 (Numerics.zW3683 s) Numerics.zM3684) (Numerics.zr3685 s) :=
  (Ob.cmpr (th3681 h s hs) (cls3453 h 24 (by decide) s hs (th3 h) (dsp3453_24 s)) :)
theorem th3688 (h : Facts) (s : ℕ) (hs : s < 3) : Wk (n := 2) 0 (1 : ℝ) (rg oo V0 1 1 (uG s)) (Numerics.zr3687 s) := …  -- left out, as it's much like another proof
theorem th3698 (h : Facts) (s : ℕ) (hs : s < 3) : Ob (n := 2) 0 (1 : ℝ) (cmp (uF s) (rg oo V0 1 1 (uG s))) (GS.mk Numerics.zn3692 (Numerics.zW3695 s) Numerics.zM3696) (Numerics.zr3697 s) :=
  (Ob.bil cmp cmp_norm (th3617 h s hs) (th3686 h s hs) (th3619 h s hs) (th3688 h s hs) (fun _ _ r t => Rep.cmp r t (fa301 h)) :)

-- Left out here: 22 repetitive declarations (th3702, th3707, th3711, …, th3802).
theorem th3807 (h : Facts) (s : ℕ) (hs : s < 3) : Ob (n := 2) 0 (1 : ℝ) ((cmp (uG s) (rg oo V0 0 1 (uF s))) + (cmp (uF s) (rg oo V0 0 1 (uG s)))) (GS.mk Numerics.zn3803 (Numerics.zW3804 s) Numerics.zM3805) (Numerics.zr3806 s) :=
  (Ob.add (th3768 h s hs) (th3802 h s hs) :)
-- @@ doubles
def xx3813 (s : ℕ) : Sw 2 := GS.sw 2 (GS.mk Numerics.zn3808 (Numerics.zU3811 s) Numerics.zT2_3812)
theorem th3814 (h : Facts) (s : ℕ) (hs : s < 3) : Rep (n := 2) (GS.mk Numerics.zn3808 (Numerics.zU3811 s) Numerics.zT2_3812) (xx3813 s) := …  -- left out, as it's much like another proof
attribute [irreducible] xx3813
theorem th3815 (h : Facts) (s : ℕ) (hs : s < 3) : mAt 0 xx88 (xx3813 s) = ((xx701 s) + (tr (xx701 s))) :=
  (ginv (a := (Numerics.zrl 17)) (c := (Numerics.zrl 18)) (th89 h) (th711 h s hs) (th3814 h s hs) :)
theorem th3817 (h : Facts) (s : ℕ) (hs : s < 3) : Rep (n := 2) (GS.mk Numerics.zn3808 (Numerics.zU3811 s) Numerics.zM3816) (tr (xx3813 s)) :=
  (Rep.tr (th3814 h s hs) :)
theorem th3819 (h : Facts) (s : ℕ) (hs : s < 3) : Rep (n := 2) (GS.mk Numerics.zn3808 (Numerics.zU3811 s) Numerics.zT2_3818) (tr (xx3813 s)) :=
  ((th3817 h s hs) :)
theorem th3823 (h : Facts) (s : ℕ) (hs : s < 3) : Rep (n := 2) (GS.mk Numerics.zn3820 (Numerics.zW3821 s) Numerics.zM3822) (mulS (tr (xx3813 s)) (tr (xx3813 s))) :=
  (Rep.mulS (th3819 h s hs) (th3819 h s hs) :)
theorem th3826 (h : Facts) (s : ℕ) (hs : s < 3) : Rep (n := 1) (GS.mk Numerics.zn3820 (Numerics.zW3824 s) Numerics.zM3825) (mrg (mulS (tr (xx3813 s)) (tr (xx3813 s)))) :=
  (Rep.mrg (th3823 h s hs) (fa315 h) :)
theorem th3829 (h : Facts) (s : ℕ) (hs : s < 3) : Rep (n := 1) (GS.mk Numerics.zn3820 (Numerics.zU3827 s) Numerics.zT1_3828) (den (xx3813 s)) :=
  ((th3826 h s hs) :)
theorem th3831 (h : Facts) (s : ℕ) (hs : s < 3) : Sup (den (xx3813 s)) (Numerics.zr3830 s) :=
  (Rep.sup (th3829 h s hs) (fa316 h) :)
theorem th3833 (h : Facts) (s : ℕ) (hs : s < 3) : Ob (n := 2) 2 (Numerics.zrl 0) (kinQ oo ((xx701 s) + (tr (xx701 s)))) (GS.mk Numerics.zn785 (Numerics.zU788 s) Numerics.zT2_789) (Numerics.zr3832 s) :=
  (Ob.map (th810 h s hs) (fun _ w => Wk.weak0 w 2 (fa2 h)) :)
theorem th3839 (h : Facts) (s : ℕ) (hs : s < 3) : Ob (n := 2) 1 (Numerics.zrl 0) (mAt 0 (Vn V0) (uG s)) (GS.mk Numerics.zn3835 (Numerics.zW3836 s) Numerics.zM3837) (Numerics.zr3838 s) :=
  (Ob.lin (n' := 2) (th776 h s hs) (mAt 0 (Vn V0)) (fun _ r => Rep.mAt (th82 h) r) (fun _ w => (th36 h).wkn (fa3 h) w) :)
theorem th3845 (h : Facts) (s : ℕ) (hs : s < 3) : Ob (n := 2) 1 (Numerics.zrl 0) (mAt 0 (Vn V0) (uG s)) (GS.mk Numerics.zn3841 (Numerics.zW3842 s) Numerics.zM3843) (Numerics.zr3844 s) :=
  (Ob.cmpr (th3839 h s hs) (cls3840 h 0 (by decide) s hs ((th11 h) 1) (dsp3840_0 s)) :)
theorem th3851 (h : Facts) (s : ℕ) (hs : s < 3) : Ob (n := 2) 1 (Numerics.zrl 0) (mAt 0 (Vn V0) (uG s)) (GS.mk Numerics.zn3847 (Numerics.zW3848 s) Numerics.zM3849) (Numerics.zr3850 s) :=
  (Ob.cmpr (th3845 h s hs) (cls3846 h 0 (by decide) s hs ((th7 h) 1) (dsp3846_0 s)) :)
theorem th3852 (h : Facts) (s : ℕ) (hs : s < 3) : Ob (n := 2) 2 (Numerics.zrl 0) (mAt 0 (Vn V0) (uG s)) (GS.mk Numerics.zn3847 (Numerics.zW3848 s) Numerics.zM3849) (Numerics.zr3850 s) :=
  (Ob.map (th3851 h s hs) (fun _ w => Wk.weak (m' := 2) w (by decide) (fa140 h)) :)
theorem th3857 (h : Facts) (s : ℕ) (hs : s < 3) : Ob (n := 2) 2 (Numerics.zrl 0) ((kinQ oo ((xx701 s) + (tr (xx701 s)))) + (mAt 0 (Vn V0) (uG s))) (GS.mk Numerics.zn3853 (Numerics.zW3854 s) Numerics.zM3855) (Numerics.zr3856 s) :=
  (Ob.add (th3833 h s hs) (th3852 h s hs) :)

-- Left out here: 17 repetitive declarations (xx3863, th3864, th3865, …, th3911).
theorem th3912 (h : Facts) (s : ℕ) (hs : s < 3) : mAt 0 xx88 (xx3910 s) = (xx963 s) :=
  (ginv (a := (Numerics.zrl 17)) (c := (Numerics.zrl 18)) (th89 h) (th966 h s hs) (th3911 h s hs) :)

-- Left out here: 14 repetitive declarations (th3914, th3916, th3920, …, th3955).
theorem th3956 (h : Facts) (s : ℕ) (hs : s < 3) : mAt 0 xx88 (xx3954 s) = (tr (xx963 s)) :=
  (ginv (a := (Numerics.zrl 17)) (c := (Numerics.zrl 18)) (th89 h) (th1026 h s hs) (th3955 h s hs) :)

-- Left out here: 11 repetitive declarations (th3958, th3960, th3962, …, th3986).
theorem th3991 (h : Facts) (s : ℕ) (hs : s < 3) : Ob (n := 2) 2 (Numerics.zrl 0) ((kinQ oo (tr (xx963 s))) + (mAt 0 (Vn V0) (tr (uw s)))) (GS.mk Numerics.zn3987 (Numerics.zW3988 s) Numerics.zM3989) (Numerics.zr3990 s) :=
  (Ob.add (th3972 h s hs) (th3986 h s hs) :)
theorem th3992 (h : Facts) : Sc (Numerics.zrl 16) (Numerics.zrl 16) (0 : ℝ) :=
  (Sc.eq (Eq.refl (Numerics.zrl 16)) :)
theorem th3995 (h : Facts) : Sc ((2 : ℝ) * (hh oo V0 2)) (Numerics.zr3993 0) (Numerics.zr3994 0) :=
  (Sc.sc (th596 h) (2 : ℝ) :)
theorem th3998 (h : Facts) : Sc (((2 : ℝ) * (hh oo V0 2)) + (gg oo V0 2 2)) (Numerics.zr3996 0) (Numerics.zr3997 0) :=
  (Sc.add (th3995 h) (th614 h) :)
theorem th4001 (h : Facts) : Sc ((-1 : ℝ) * (Numerics.zrl 16)) (Numerics.zr3999 0) (Numerics.zr4000 0) :=
  (Sc.sc (th3992 h) (-1 : ℝ) :)
theorem th4004 (h : Facts) : Sc ((((2 : ℝ) * (hh oo V0 2)) + (gg oo V0 2 2)) + ((-1 : ℝ) * (Numerics.zrl 16))) (Numerics.zr4002 0) (Numerics.zr4003 0) :=
  (Sc.add (th3998 h) (th4001 h) :)
theorem th4011 (h : Facts) (s : ℕ) (hs : s < 3) : Sc ⟪(nn oo V0 1 (uF s)), (oo 1)⟫ (Numerics.zr4009 s) (Numerics.zr4010 s) :=
  (Ob.ipE (th1615 h s hs) (th76 h) (th184 h) (fa326 h) (fa36 h) :)
theorem th4012 (h : Facts) (s : ℕ) (hs : s < 3) : Sc (ss oo V0 1 1 (uF s)) (Numerics.zr4009 s) (Numerics.zr4010 s) :=
  ((th4011 h s hs) :)
theorem th4015 (h : Facts) (s : ℕ) (hs : s < 3) : Sc (((((2 : ℝ) * (hh oo V0 2)) + (gg oo V0 2 2)) + ((-1 : ℝ) * (Numerics.zrl 16))) + (ss oo V0 1 1 (uF s))) (Numerics.zr4013 s) (Numerics.zr4014 s) :=
  (Sc.add (th4004 h) (th4012 h s hs) :)
theorem th4018 (h : Facts) (s : ℕ) (hs : s < 3) : Sc ((1 / 2 : ℝ) * (((((2 : ℝ) * (hh oo V0 2)) + (gg oo V0 2 2)) + ((-1 : ℝ) * (Numerics.zrl 16))) + (ss oo V0 1 1 (uF s)))) (Numerics.zr4016 s) (Numerics.zr4017 s) :=
  (Sc.sc (th4015 h s hs) (1 / 2 : ℝ) :)

-- Left out here: 8 repetitive declarations (th4021, th4026, th4031, …, th4058).
theorem th4067 (h : Facts) (s : ℕ) (hs : s < 3) : Ob (n := 2) 0 (1 : ℝ) (mAt 0 (JJ oo V0 1) (tr (uw s))) (GS.mk Numerics.zn4063 (Numerics.zW4064 s) Numerics.zM4065) (Numerics.zr4066 s) :=
  (Ob.mulJ (th4058 h) (th1139 h s hs) (th3956 h s hs) (th3955 h s hs) (th357 h) (th3970 h s hs) :)
theorem th4072 (h : Facts) (s : ℕ) (hs : s < 3) : Ob (n := 2) 0 (1 : ℝ) (mAt 0 (JJ oo V0 1) (tr (uw s))) (GS.mk Numerics.zn4068 (Numerics.zW4069 s) Numerics.zM4070) (Numerics.zr4071 s) :=
  (Ob.cmpr (th4067 h s hs) (cls3453 h 39 (by decide) s hs (th3 h) (dsp3453_39 s)) :)
theorem th4075 (h : Facts) (s : ℕ) (hs : s < 3) : Ob (n := 2) 0 (1 : ℝ) ((-1 : ℝ) • (mAt 0 (JJ oo V0 1) (tr (uw s)))) (GS.mk Numerics.zn4068 (Numerics.zW4073 s) Numerics.zM4070) (Numerics.zr4074 s) :=
  (Ob.sc (th4072 h s hs) (-1 : ℝ) :)
theorem th4080 (h : Facts) (s : ℕ) (hs : s < 3) : Ob (n := 2) 0 (1 : ℝ) (((((ring V0 (oo 0) (mAt 0 xx88 (mAt 0 xx279 (xx3049 s)))) + (ring V0 (oo 0) (mAt 0 (oo 1) (((((2 : ℝ) • ((tr (uw s)) - (tr (xx963 s)))) + ((-1 : ℝ) • ((uw s) - (xx963 s)))) + ((((2 : ℝ) • (tr (xx963 s))) + ((-1 : ℝ) • (xx963 s))) - (xx3049 s))) - 0)))) + ((-1 : ℝ) • (rg oo V0 1 1 (uG s)))) + ((-1 : ℝ) • (mAt 0 (JJ oo V0 1) (uw s)))) + ((-1 : ℝ) • (mAt 0 (JJ oo V0 1) (tr (uw s))))) (GS.mk Numerics.zn4076 (Numerics.zW4077 s) Numerics.zM4078) (Numerics.zr4079 s) :=
  (Ob.add (th4053 h s hs) (th4075 h s hs) :)
theorem th4087 (h : Facts) (s : ℕ) (hs : s < 3) : Sc ⟪(nn oo V0 1 (uG s)), (oo 1)⟫ (Numerics.zr4085 s) (Numerics.zr4086 s) :=
  (Ob.ipE (th1494 h s hs) (th76 h) (th184 h) (fa327 h) (fa36 h) :)
theorem th4088 (h : Facts) (s : ℕ) (hs : s < 3) : Sc (ss oo V0 1 1 (uG s)) (Numerics.zr4085 s) (Numerics.zr4086 s) :=
  ((th4087 h s hs) :)
theorem th4091 (h : Facts) (s : ℕ) (hs : s < 3) : Sc ((gg oo V0 1 1) + (ss oo V0 1 1 (uG s))) (Numerics.zr4089 s) (Numerics.zr4090 s) :=
  (Sc.add (th630 h) (th4088 h s hs) :)
theorem th4094 (h : Facts) (s : ℕ) (hs : s < 3) : Sc ((1 / 2 : ℝ) * ((gg oo V0 1 1) + (ss oo V0 1 1 (uG s)))) (Numerics.zr4092 s) (Numerics.zr4093 s) :=
  (Sc.sc (th4091 h s hs) (1 / 2 : ℝ) :)
theorem th4098 (h : Facts) (s : ℕ) (hs : s < 3) : Ob (n := 2) 0 (1 : ℝ) (((1 / 2 : ℝ) * ((gg oo V0 1 1) + (ss oo V0 1 1 (uG s)))) • (uF s)) (GS.mk Numerics.zn836 (Numerics.zW4096 s) Numerics.zT2_841) (Numerics.zr4097 s) :=
  (Ob.scA (th909 h s hs) (th4094 h s hs) (th911 h s hs) :)
theorem th4103 (h : Facts) (s : ℕ) (hs : s < 3) : Ob (n := 2) 0 (1 : ℝ) ((((((ring V0 (oo 0) (mAt 0 xx88 (mAt 0 xx279 (xx3049 s)))) + (ring V0 (oo 0) (mAt 0 (oo 1) (((((2 : ℝ) • ((tr (uw s)) - (tr (xx963 s)))) + ((-1 : ℝ) • ((uw s) - (xx963 s)))) + ((((2 : ℝ) • (tr (xx963 s))) + ((-1 : ℝ) • (xx963 s))) - (xx3049 s))) - 0)))) + ((-1 : ℝ) • (rg oo V0 1 1 (uG s)))) + ((-1 : ℝ) • (mAt 0 (JJ oo V0 1) (uw s)))) + ((-1 : ℝ) • (mAt 0 (JJ oo V0 1) (tr (uw s))))) + (((1 / 2 : ℝ) * ((gg oo V0 1 1) + (ss oo V0 1 1 (uG s)))) • (uF s))) (GS.mk Numerics.zn4099 (Numerics.zW4100 s) Numerics.zM4101) (Numerics.zr4102 s) :=
  (Ob.add (th4080 h s hs) (th4098 h s hs) :)
theorem th4106 (h : Facts) : Sc ((hh oo V0 1) + (gg oo V0 1 2)) (Numerics.zr4104 0) (Numerics.zr4105 0) :=
  (Sc.add (th588 h) (th643 h) :)
theorem th4109 (h : Facts) (s : ℕ) (hs : s < 3) : Ob (n := 2) 0 (1 : ℝ) (((hh oo V0 1) + (gg oo V0 1 2)) • (uw s)) (GS.mk Numerics.zn962 (Numerics.zW4107 s) Numerics.zT2_965) (Numerics.zr4108 s) :=
  (Ob.scA (th1083 h s hs) (th4106 h) (th1085 h s hs) :)
theorem th4112 (h : Facts) (s : ℕ) (hs : s < 3) : Ob (n := 2) 0 (1 : ℝ) ((-1 : ℝ) • (((hh oo V0 1) + (gg oo V0 1 2)) • (uw s))) (GS.mk Numerics.zn962 (Numerics.zW4110 s) Numerics.zT2_965) (Numerics.zr4111 s) :=
  (Ob.sc (th4109 h s hs) (-1 : ℝ) :)
theorem th4117 (h : Facts) (s : ℕ) (hs : s < 3) : Ob (n := 2) 0 (1 : ℝ) (((((((ring V0 (oo 0) (mAt 0 xx88 (mAt 0 xx279 (xx3049 s)))) + (ring V0 (oo 0) (mAt 0 (oo 1) (((((2 : ℝ) • ((tr (uw s)) - (tr (xx963 s)))) + ((-1 : ℝ) • ((uw s) - (xx963 s)))) + ((((2 : ℝ) • (tr (xx963 s))) + ((-1 : ℝ) • (xx963 s))) - (xx3049 s))) - 0)))) + ((-1 : ℝ) • (rg oo V0 1 1 (uG s)))) + ((-1 : ℝ) • (mAt 0 (JJ oo V0 1) (uw s)))) + ((-1 : ℝ) • (mAt 0 (JJ oo V0 1) (tr (uw s))))) + (((1 / 2 : ℝ) * ((gg oo V0 1 1) + (ss oo V0 1 1 (uG s)))) • (uF s))) + ((-1 : ℝ) • (((hh oo V0 1) + (gg oo V0 1 2)) • (uw s)))) (GS.mk Numerics.zn4113 (Numerics.zW4114 s) Numerics.zM4115) (Numerics.zr4116 s) :=
  (Ob.add (th4103 h s hs) (th4112 h s hs) :)
theorem th4120 (h : Facts) (s : ℕ) (hs : s < 3) : Ob (n := 2) 0 (1 : ℝ) ((-1 : ℝ) • (cmp (uF s) (rg oo V0 1 1 (uG s)))) (GS.mk Numerics.zn3712 (Numerics.zW4118 s) Numerics.zM3714) (Numerics.zr4119 s) :=
  (Ob.sc (th3716 h s hs) (-1 : ℝ) :)
theorem th4125 (h : Facts) (s : ℕ) (hs : s < 3) : Ob (n := 2) 0 (1 : ℝ) ((((((((ring V0 (oo 0) (mAt 0 xx88 (mAt 0 xx279 (xx3049 s)))) + (ring V0 (oo 0) (mAt 0 (oo 1) (((((2 : ℝ) • ((tr (uw s)) - (tr (xx963 s)))) + ((-1 : ℝ) • ((uw s) - (xx963 s)))) + ((((2 : ℝ) • (tr (xx963 s))) + ((-1 : ℝ) • (xx963 s))) - (xx3049 s))) - 0)))) + ((-1 : ℝ) • (rg oo V0 1 1 (uG s)))) + ((-1 : ℝ) • (mAt 0 (JJ oo V0 1) (uw s)))) + ((-1 : ℝ) • (mAt 0 (JJ oo V0 1) (tr (uw s))))) + (((1 / 2 : ℝ) * ((gg oo V0 1 1) + (ss oo V0 1 1 (uG s)))) • (uF s))) + ((-1 : ℝ) • (((hh oo V0 1) + (gg oo V0 1 2)) • (uw s)))) + ((-1 : ℝ) • (cmp (uF s) (rg oo V0 1 1 (uG s))))) (GS.mk Numerics.zn4121 (Numerics.zW4122 s) Numerics.zM4123) (Numerics.zr4124 s) :=
  (Ob.add (th4117 h s hs) (th4120 h s hs) :)

-- Left out here: 6 repetitive declarations (th4128, th4133, th4138, …, th4157).
theorem th4160 (h : Facts) (s : ℕ) (hs : s < 3) : Ob (n := 2) 0 (1 : ℝ) ((2 : ℝ) • (mAt 0 (JJ oo V0 2) (uG s))) (GS.mk Numerics.zn4153 (Numerics.zW4158 s) Numerics.zM4155) (Numerics.zr4159 s) :=
  (Ob.sc (th4157 h s hs) (2 : ℝ) :)
theorem th4164 (h : Facts) (s : ℕ) (hs : s < 3) : Ob (n := 2) 0 (1 : ℝ) (((1 / 2 : ℝ) * (((((2 : ℝ) * (hh oo V0 2)) + (gg oo V0 2 2)) + ((-1 : ℝ) * (Numerics.zrl 16))) + (ss oo V0 1 1 (uF s)))) • (uG s)) (GS.mk Numerics.zn705 (Numerics.zW4162 s) Numerics.zT2_710) (Numerics.zr4163 s) :=
  (Ob.scA (th776 h s hs) (th4018 h s hs) (th779 h s hs) :)
theorem th4169 (h : Facts) (s : ℕ) (hs : s < 3) : Ob (n := 2) 0 (1 : ℝ) (((2 : ℝ) • (mAt 0 (JJ oo V0 2) (uG s))) + (((1 / 2 : ℝ) * (((((2 : ℝ) * (hh oo V0 2)) + (gg oo V0 2 2)) + ((-1 : ℝ) * (Numerics.zrl 16))) + (ss oo V0 1 1 (uF s)))) • (uG s))) (GS.mk Numerics.zn4165 (Numerics.zW4166 s) Numerics.zM4167) (Numerics.zr4168 s) :=
  (Ob.add (th4160 h s hs) (th4164 h s hs) :)

-- Left out here: 8 repetitive declarations (th4171, th4176, th4180, …, th4192).
theorem th4193 (h : Facts) (s : ℕ) (hs : s < 3) : Ob (n := 2) 2 (Numerics.zrl 0) ((((((1 / 2 : ℝ) • (mV 0 1 V0 ((ten (oo 0) (oo 0)) + (1 / 2 : ℝ) • (xx1208 - xx1205 - tr (xx1208 - xx1205))))) + (mV 0 1 V0 ((xx701 s) + (1 / 2 : ℝ) • ((uG s) - ((xx701 s) + (tr (xx701 s))))))) + ((kinQ oo ((xx701 s) + (tr (xx701 s)))) + (mAt 0 (Vn V0) (uG s)))) + (((2 : ℝ) • (mAt 0 (JJ oo V0 2) (uG s))) + (((1 / 2 : ℝ) * (((((2 : ℝ) * (hh oo V0 2)) + (gg oo V0 2 2)) + ((-1 : ℝ) * (Numerics.zrl 16))) + (ss oo V0 1 1 (uF s)))) • (uG s)))) + (1 / 2 : ℝ) • ((xx4191 s) - (xx4188 s) - tr ((xx4191 s) - (xx4188 s)))) (GS.mk Numerics.zn4172 (Numerics.zW4173 s) Numerics.zM4190) (Numerics.zr4175 s) :=
  (Ob.flip Numerics.zd4186 (th4176 h s hs) (th4189 h s hs) (th4192 h s hs) :)

-- Left out here: 7 repetitive declarations (th4197, th4202, th4206, …, th4221).
theorem th4224 (h : Facts) (s : ℕ) (hs : s < 3) : Ob (n := 2) 0 (1 : ℝ) ((lamb Numerics.zmu s 6) • (uG 0)) (GS.mk Numerics.zn705 (Numerics.zW4222 s) Numerics.zT2_710) (Numerics.zr4223 s) :=
  (Ob.sc (th776 h 0 lt03) (lamb Numerics.zmu s 6) :)
theorem th4227 (h : Facts) (s : ℕ) (hs : s < 3) : Ob (n := 2) 0 (1 : ℝ) ((-1 / 2 : ℝ) • ((lamb Numerics.zmu s 6) • (uG 0))) (GS.mk Numerics.zn705 (Numerics.zW4225 s) Numerics.zT2_710) (Numerics.zr4226 s) :=
  (Ob.sc (th4224 h s hs) (-1 / 2 : ℝ) :)

-- Left out here: 12 repetitive declarations (th4232, xx4235, th4236, …, th4262).
theorem th4267 (h : Facts) (s : ℕ) (hs : s < 3) : Rep (n := 2) (GS.mk Numerics.zn4264 (Numerics.zW4265 s) Numerics.zM4266) (ten (oo 0) (xx4261 s)) :=
  (Rep.ten1 (th70 h) (th4262 h s hs) :)
def xx4271 (s : ℕ) : Sw 1 := GS.sw 1 (GS.mk Numerics.zn4270 (Numerics.zd4268 s) Numerics.zd4269)
theorem th4272 (h : Facts) (s : ℕ) (hs : s < 3) : Rep (n := 1) (GS.mk Numerics.zn4270 (Numerics.zd4268 s) Numerics.zd4269) (xx4271 s) := …  -- left out, as it's much like another proof
attribute [irreducible] xx4271
theorem th4277 (h : Facts) (s : ℕ) (hs : s < 3) : Rep (n := 2) (GS.mk Numerics.zn4274 (Numerics.zW4275 s) Numerics.zM4276) (ten (oo 1) (xx4271 s)) :=
  (Rep.ten1 (th76 h) (th4272 h s hs) :)
theorem th4281 (h : Facts) (s : ℕ) (hs : s < 3) : Rep (n := 2) (GS.mk Numerics.zn4278 (Numerics.zW4279 s) Numerics.zM4280) ((ten (oo 0) (xx4261 s)) + (ten (oo 1) (xx4271 s))) :=
  (Rep.add (th4267 h s hs) (th4277 h s hs) :)
theorem th4282 (h : Facts) (s : ℕ) (hs : s < 3) : Ob (n := 2) 2 (Numerics.zrl 7) ((ten (oo 0) (xx4261 s)) + (ten (oo 1) (xx4271 s))) (GS.mk Numerics.zn4278 (Numerics.zW4279 s) Numerics.zM4280) (0 : ℝ) :=
  (Rep.ob (th4281 h s hs) 2 (Numerics.zrl 7) :)

-- Left out here: 12 repetitive declarations (th4286, th4291, th4296, …, th4321).
theorem th4322 (h : Facts) (s : ℕ) (hs : s < 3) : Wq2 oo (Numerics.zrl 7) (sym (Rd oo V0 (Numerics.zrl 16) 0 1 (uG s) (uF s) (uw s)) - (lamb Numerics.zmu s 6) • (uG 0)) (Numerics.zr4320 s) :=
  ⟨_, (th4321 h s hs), by have e : ∀ u, tr (Q2 oo (mV 0 1 V0 u)) = Q2 oo (mV 0 1 V0 (tr u)) := fun u => (by rw [← Q2_tr, tr_mV (th36 h).even]); simp only [Rd, e, tr_tr, map_add, map_sub, map_neg, map_smul, map_zero, LinearMap.add_apply, LinearMap.sub_apply, LinearMap.smul_apply, LinearMap.zero_apply, Nat.reduceMul, Q1_o (on2 h) two_pos, Q1_o (on2 h) one_lt_two, rg, mAt_gf (th273 h), mAt_gf (th281 h), Q2_tr, Q2_ten, sym_eq, KV, h1, tr_tr, tr_ten, (th1188 h s hs).tG, (th1188 h s hs).tF, (th1188 h 0 lt03).tG, (th1188 h 0 lt03).tF, kinQ_eq (on2 h) (th772 h s hs), kinQ_eq (on2 h) (th905 h s hs), kinQ_eq (on2 h) (th1079 h s hs), kinQ_eq (on2 h) (th1136 h s hs)]; module⟩

-- Left out here: 22 repetitive declarations (th4325, th4328, th4331, …, th4418).
theorem th4421 (h : Facts) (s : ℕ) (hs : s < 3) : Sc ((1 / 2 : ℝ) * ((gg oo V0 1 1) + (ss oo V0 0 0 (uF s)))) (Numerics.zr4419 s) (Numerics.zr4420 s) :=
  (Sc.sc (th4418 h s hs) (1 / 2 : ℝ) :)

-- Left out here: 16 repetitive declarations (th4425, th4430, th4433, …, th4491).
theorem th4496 (h : Facts) (s : ℕ) (hs : s < 3) : Ob (n := 2) 0 (1 : ℝ) (((2 : ℝ) • (mAt 0 (JJ oo V0 0) (uF s))) + (((1 / 2 : ℝ) * (((((2 : ℝ) * (hh oo V0 0)) + (gg oo V0 0 0)) + ((-1 : ℝ) * (Numerics.zrl 16))) + (ss oo V0 0 0 (uG s)))) • (uF s))) (GS.mk Numerics.zn4492 (Numerics.zW4493 s) Numerics.zM4494) (Numerics.zr4495 s) :=
  (Ob.add (th4487 h s hs) (th4491 h s hs) :)

-- Left out here: 16 repetitive declarations (th4498, th4503, th4507, …, th4548).
theorem th4551 (h : Facts) (s : ℕ) (hs : s < 3) : Ob (n := 2) 0 (1 : ℝ) ((lamb Numerics.zmu s 2) • (uF 0)) (GS.mk Numerics.zn836 (Numerics.zW4549 s) Numerics.zT2_841) (Numerics.zr4550 s) :=
  (Ob.sc (th909 h 0 lt03) (lamb Numerics.zmu s 2) :)
theorem th4554 (h : Facts) (s : ℕ) (hs : s < 3) : Ob (n := 2) 0 (1 : ℝ) ((-1 / 2 : ℝ) • ((lamb Numerics.zmu s 2) • (uF 0))) (GS.mk Numerics.zn836 (Numerics.zW4552 s) Numerics.zT2_841) (Numerics.zr4553 s) :=
  (Ob.sc (th4551 h s hs) (-1 / 2 : ℝ) :)
theorem th4559 (h : Facts) (s : ℕ) (hs : s < 3) : Ob (n := 2) 0 (1 : ℝ) (((((((((ring V0 (oo 1) (mAt 0 xx88 (mAt 0 xx271 (xx2925 s)))) + (ring V0 (oo 1) (mAt 0 (oo 0) (((((2 : ℝ) • ((uw s) - (xx963 s))) + ((-1 : ℝ) • ((tr (uw s)) - (tr (xx963 s))))) + ((((2 : ℝ) • (xx963 s)) + ((-1 : ℝ) • (tr (xx963 s)))) - (xx2925 s))) - 0)))) + ((-1 : ℝ) • (rg oo V0 0 0 (uF s)))) + ((-1 : ℝ) • (mAt 0 (JJ oo V0 1) (tr (uw s))))) + ((-1 : ℝ) • (mAt 0 (JJ oo V0 1) (uw s)))) + (((1 / 2 : ℝ) * ((gg oo V0 1 1) + (ss oo V0 0 0 (uF s)))) • (uG s))) + ((-1 : ℝ) • (((hh oo V0 1) + (gg oo V0 1 0)) • (tr (uw s))))) + ((-1 : ℝ) • (cmp (uG s) (rg oo V0 0 0 (uF s))))) + ((-1 / 2 : ℝ) • ((lamb Numerics.zmu s 2) • (uF 0)))) (GS.mk Numerics.zn4555 (Numerics.zW4556 s) Numerics.zM4557) (Numerics.zr4558 s) :=
  (Ob.add (th4547 h s hs) (th4554 h s hs) :)

-- Left out here: 36 repetitive declarations (xx4562, th4563, xx4565, …, th4687).
theorem th4692 (h : Facts) (s : ℕ) (hs : s < 3) : Ob (n := 2) 0 (1 : ℝ) ((mAt 0 (JJ oo V0 0) (uw s)) + (mAt 0 (JJ oo V0 2) (uw s))) (GS.mk Numerics.zn4688 (Numerics.zW4689 s) Numerics.zM4690) (Numerics.zr4691 s) :=
  (Ob.add (th4668 h s hs) (th4687 h s hs) :)
theorem th4694 (h : Facts) (s : ℕ) (hs : s < 3) : Ob (n := 2) 2 (Numerics.zrl 0) ((mAt 0 (JJ oo V0 0) (uw s)) + (mAt 0 (JJ oo V0 2) (uw s))) (GS.mk Numerics.zn4688 (Numerics.zW4689 s) Numerics.zM4690) (Numerics.zr4693 s) :=
  (Ob.map (th4692 h s hs) (fun _ w => Wk.weak0 w 2 (fa2 h)) :)
theorem th4699 (h : Facts) (s : ℕ) (hs : s < 3) : Ob (n := 2) 2 (Numerics.zrl 0) (((kinQ oo (xx963 s)) + (mAt 0 (Vn V0) (uw s))) + ((mAt 0 (JJ oo V0 0) (uw s)) + (mAt 0 (JJ oo V0 2) (uw s)))) (GS.mk Numerics.zn4695 (Numerics.zW4696 s) Numerics.zM4697) (Numerics.zr4698 s) :=
  (Ob.add (th3951 h s hs) (th4694 h s hs) :)

-- Left out here: 7 repetitive declarations (th4704, th4713, th4718, …, th4742).
theorem th4744 (h : Facts) (s : ℕ) (hs : s < 3) : Ob (n := 2) 2 (Numerics.zrl 0) ((mAt 0 (JJ oo V0 0) (tr (uw s))) + (mAt 0 (JJ oo V0 2) (tr (uw s)))) (GS.mk Numerics.zn4738 (Numerics.zW4739 s) Numerics.zM4740) (Numerics.zr4743 s) :=
  (Ob.map (th4742 h s hs) (fun _ w => Wk.weak0 w 2 (fa2 h)) :)
theorem th4749 (h : Facts) (s : ℕ) (hs : s < 3) : Ob (n := 2) 2 (Numerics.zrl 0) (((kinQ oo (tr (xx963 s))) + (mAt 0 (Vn V0) (tr (uw s)))) + ((mAt 0 (JJ oo V0 0) (tr (uw s))) + (mAt 0 (JJ oo V0 2) (tr (uw s))))) (GS.mk Numerics.zn4745 (Numerics.zW4746 s) Numerics.zM4747) (Numerics.zr4748 s) :=
  (Ob.add (th3991 h s hs) (th4744 h s hs) :)
theorem th4751 (h : Facts) (s : ℕ) (hs : s < 3) : Ob (n := 2) 2 (Numerics.zrl 0) (tr (((kinQ oo (tr (xx963 s))) + (mAt 0 (Vn V0) (tr (uw s)))) + ((mAt 0 (JJ oo V0 0) (tr (uw s))) + (mAt 0 (JJ oo V0 2) (tr (uw s)))))) (GS.mk Numerics.zn4745 (Numerics.zW4746 s) Numerics.zM4750) (Numerics.zr4748 s) := …  -- left out, as it's much like another proof
theorem th4756 (h : Facts) (s : ℕ) (hs : s < 3) : Ob (n := 2) 2 (Numerics.zrl 0) ((((kinQ oo (xx963 s)) + (mAt 0 (Vn V0) (uw s))) + ((mAt 0 (JJ oo V0 0) (uw s)) + (mAt 0 (JJ oo V0 2) (uw s)))) + (tr (((kinQ oo (tr (xx963 s))) + (mAt 0 (Vn V0) (tr (uw s)))) + ((mAt 0 (JJ oo V0 0) (tr (uw s))) + (mAt 0 (JJ oo V0 2) (tr (uw s))))))) (GS.mk Numerics.zn4752 (Numerics.zW4753 s) Numerics.zM4754) (Numerics.zr4755 s) :=
  (Ob.add (th4699 h s hs) (th4751 h s hs) :)
theorem th4761 (h : Facts) : Ob (n := 1) 0 (1 : ℝ) (mAt 0 xx88 (JJ oo V0 1)) (GS.mk Numerics.zn4757 (Numerics.zW4758 0) Numerics.zM4759) (Numerics.zr4760 0) :=
  (Ob.cmpr (th390 h) (cls1837 h 40 (by decide) 0 Nat.one_pos (th3 h) (dsp1837_40 0)) :)
theorem th4770 (h : Facts) (s : ℕ) (hs : s < 3) : Ob (n := 2) 0 (1 : ℝ) (mAt 0 (JJ oo V0 1) (uG s)) (GS.mk Numerics.zn4766 (Numerics.zW4767 s) Numerics.zM4768) (Numerics.zr4769 s) := …  -- left out, as it's much like another proof
theorem th4775 (h : Facts) (s : ℕ) (hs : s < 3) : Ob (n := 2) 0 (1 : ℝ) (mAt 0 (JJ oo V0 1) (uG s)) (GS.mk Numerics.zn4771 (Numerics.zW4772 s) Numerics.zM4773) (Numerics.zr4774 s) :=
  (Ob.cmpr (th4770 h s hs) (cls3453 h 52 (by decide) s hs (th3 h) (dsp3453_52 s)) :)
theorem th4780 (h : Facts) : Ob (n := 1) 0 (1 : ℝ) (mAt 0 xx88 (JJ oo V0 1)) (GS.mk Numerics.zn4776 (Numerics.zW4777 0) Numerics.zM4778) (Numerics.zr4779 0) :=
  (Ob.cmpr (th390 h) (cls1837 h 41 (by decide) 0 Nat.one_pos (th3 h) (dsp1837_41 0)) :)
theorem th4789 (h : Facts) (s : ℕ) (hs : s < 3) : Ob (n := 2) 0 (1 : ℝ) (mAt 0 (JJ oo V0 1) (uF s)) (GS.mk Numerics.zn4785 (Numerics.zW4786 s) Numerics.zM4787) (Numerics.zr4788 s) := …  -- left out, as it's much like another proof
theorem th4794 (h : Facts) (s : ℕ) (hs : s < 3) : Ob (n := 2) 0 (1 : ℝ) (mAt 0 (JJ oo V0 1) (uF s)) (GS.mk Numerics.zn4790 (Numerics.zW4791 s) Numerics.zM4792) (Numerics.zr4793 s) :=
  (Ob.cmpr (th4789 h s hs) (cls3453 h 53 (by decide) s hs (th3 h) (dsp3453_53 s)) :)
theorem th4799 (h : Facts) (s : ℕ) (hs : s < 3) : Ob (n := 2) 0 (1 : ℝ) ((mAt 0 (JJ oo V0 1) (uG s)) + (mAt 0 (JJ oo V0 1) (uF s))) (GS.mk Numerics.zn4795 (Numerics.zW4796 s) Numerics.zM4797) (Numerics.zr4798 s) :=
  (Ob.add (th4775 h s hs) (th4794 h s hs) :)
theorem th4803 (h : Facts) (s : ℕ) (hs : s < 3) : Ob (n := 2) 0 (1 : ℝ) ((mAt 0 (JJ oo V0 1) (uG s)) + (mAt 0 (JJ oo V0 1) (uF s))) (GS.mk Numerics.zn4795 (Numerics.zW4801 s) Numerics.zM4802) (Numerics.zr4798 s) := …  -- left out, as it's much like another proof
theorem th4808 (h : Facts) (s : ℕ) (hs : s < 3) : Ob (n := 2) 0 (1 : ℝ) ((mAt 0 (JJ oo V0 1) (uG s)) + (mAt 0 (JJ oo V0 1) (uF s))) (GS.mk Numerics.zn4804 (Numerics.zW4805 s) Numerics.zM4806) (Numerics.zr4807 s) :=
  (Ob.cmpr (th4803 h s hs) (cls3453 h 54 (by decide) s hs (th3 h) (dsp3453_54 s)) :)
theorem th4811 (h : Facts) (s : ℕ) (hs : s < 3) : Ob (n := 2) 0 (1 : ℝ) ((-1 : ℝ) • ((mAt 0 (JJ oo V0 1) (uG s)) + (mAt 0 (JJ oo V0 1) (uF s)))) (GS.mk Numerics.zn4804 (Numerics.zW4809 s) Numerics.zM4806) (Numerics.zr4810 s) :=
  (Ob.sc (th4808 h s hs) (-1 : ℝ) :)
theorem th4816 (h : Facts) (s : ℕ) (hs : s < 3) : Ob (n := 2) 0 (1 : ℝ) ((((((ring V0 (oo 0) (mAt 0 xx88 (mAt 0 xx271 (xx3153 s)))) + (ring V0 (oo 0) (mAt 0 (oo 0) (((((1 : ℝ) • ((uw s) - (xx963 s))) + ((-1 : ℝ) • ((tr (uw s)) - (tr (xx963 s))))) + ((((1 : ℝ) • (xx963 s)) + ((-1 : ℝ) • (tr (xx963 s)))) - (xx3153 s))) - 0)))) + ((-1 : ℝ) • ((ring V0 (oo 1) (mAt 0 xx88 (mAt 0 xx279 (xx3258 s)))) + (ring V0 (oo 1) (mAt 0 (oo 1) ((((1 : ℝ) • ((uw s) - (xx963 s))) + (((1 : ℝ) • (xx963 s)) - (xx3258 s))) - 0)))))) + (rg oo V0 0 1 (uF s))) + (tr ((((ring V0 (oo 1) (mAt 0 xx88 ((mAt 0 xx279 (xx3373 s)) + (mAt 0 xx271 (xx3395 s))))) + (ring V0 (oo 1) (mAt 0 (oo 1) (((((1 : ℝ) • ((tr (uw s)) - (tr (xx963 s)))) + ((-1 : ℝ) • ((uw s) - (xx963 s)))) + ((((1 : ℝ) • (tr (xx963 s))) + ((-1 : ℝ) • (xx963 s))) - (xx3373 s))) - 0)))) + (ring V0 (oo 1) (mAt 0 (oo 0) ((((1 : ℝ) • ((uG s) - ((xx701 s) + (tr (xx701 s))))) + (((1 : ℝ) • ((xx701 s) + (tr (xx701 s)))) - (xx3395 s))) - 0)))) + ((-1 : ℝ) • ((ring V0 (oo 0) (mAt 0 xx88 (mAt 0 xx271 (xx3510 s)))) + (ring V0 (oo 0) (mAt 0 (oo 0) ((((1 : ℝ) • ((tr (uw s)) - (tr (xx963 s)))) + (((1 : ℝ) • (tr (xx963 s))) - (xx3510 s))) - 0)))))))) + ((-1 : ℝ) • ((mAt 0 (JJ oo V0 1) (uG s)) + (mAt 0 (JJ oo V0 1) (uF s))))) (GS.mk Numerics.zn4812 (Numerics.zW4813 s) Numerics.zM4814) (Numerics.zr4815 s) :=
  (Ob.add (th3605 h s hs) (th4811 h s hs) :)
theorem th4818 (h : Facts) (s : ℕ) (hs : s < 3) : Ob (n := 2) 0 (1 : ℝ) (tr ((mAt 0 (JJ oo V0 1) (uG s)) + (mAt 0 (JJ oo V0 1) (uF s)))) (GS.mk Numerics.zn4804 (Numerics.zW4805 s) Numerics.zM4817) (Numerics.zr4807 s) :=
  (Ob.lin (n' := 2) (th4808 h s hs) (tr) (fun _ r => Rep.tr r) (fun _ w => Wk.perm w (Equiv.swap 0 1) (.inl rfl)) :)
theorem th4819 (h : Facts) (s : ℕ) (hs : s < 3) : Ob (n := 2) 0 (1 : ℝ) ((-1 : ℝ) • (tr ((mAt 0 (JJ oo V0 1) (uG s)) + (mAt 0 (JJ oo V0 1) (uF s))))) (GS.mk Numerics.zn4804 (Numerics.zW4809 s) Numerics.zM4817) (Numerics.zr4810 s) :=
  (Ob.sc (th4818 h s hs) (-1 : ℝ) :)
theorem th4824 (h : Facts) (s : ℕ) (hs : s < 3) : Ob (n := 2) 0 (1 : ℝ) (((((((ring V0 (oo 0) (mAt 0 xx88 (mAt 0 xx271 (xx3153 s)))) + (ring V0 (oo 0) (mAt 0 (oo 0) (((((1 : ℝ) • ((uw s) - (xx963 s))) + ((-1 : ℝ) • ((tr (uw s)) - (tr (xx963 s))))) + ((((1 : ℝ) • (xx963 s)) + ((-1 : ℝ) • (tr (xx963 s)))) - (xx3153 s))) - 0)))) + ((-1 : ℝ) • ((ring V0 (oo 1) (mAt 0 xx88 (mAt 0 xx279 (xx3258 s)))) + (ring V0 (oo 1) (mAt 0 (oo 1) ((((1 : ℝ) • ((uw s) - (xx963 s))) + (((1 : ℝ) • (xx963 s)) - (xx3258 s))) - 0)))))) + (rg oo V0 0 1 (uF s))) + (tr ((((ring V0 (oo 1) (mAt 0 xx88 ((mAt 0 xx279 (xx3373 s)) + (mAt 0 xx271 (xx3395 s))))) + (ring V0 (oo 1) (mAt 0 (oo 1) (((((1 : ℝ) • ((tr (uw s)) - (tr (xx963 s)))) + ((-1 : ℝ) • ((uw s) - (xx963 s)))) + ((((1 : ℝ) • (tr (xx963 s))) + ((-1 : ℝ) • (xx963 s))) - (xx3373 s))) - 0)))) + (ring V0 (oo 1) (mAt 0 (oo 0) ((((1 : ℝ) • ((uG s) - ((xx701 s) + (tr (xx701 s))))) + (((1 : ℝ) • ((xx701 s) + (tr (xx701 s)))) - (xx3395 s))) - 0)))) + ((-1 : ℝ) • ((ring V0 (oo 0) (mAt 0 xx88 (mAt 0 xx271 (xx3510 s)))) + (ring V0 (oo 0) (mAt 0 (oo 0) ((((1 : ℝ) • ((tr (uw s)) - (tr (xx963 s)))) + (((1 : ℝ) • (tr (xx963 s))) - (xx3510 s))) - 0)))))))) + ((-1 : ℝ) • ((mAt 0 (JJ oo V0 1) (uG s)) + (mAt 0 (JJ oo V0 1) (uF s))))) + ((-1 : ℝ) • (tr ((mAt 0 (JJ oo V0 1) (uG s)) + (mAt 0 (JJ oo V0 1) (uF s)))))) (GS.mk Numerics.zn4820 (Numerics.zW4821 s) Numerics.zM4822) (Numerics.zr4823 s) :=
  (Ob.add (th4816 h s hs) (th4819 h s hs) :)
theorem th4827 (h : Facts) (s : ℕ) (hs : s < 3) : Ob (n := 2) 0 (1 : ℝ) ((gg oo V0 1 1) • (tr (uw s))) (GS.mk Numerics.zn962 (Numerics.zW4825 s) Numerics.zT2_1025) (Numerics.zr4826 s) :=
  (Ob.scA (th1140 h s hs) (th630 h) (th1142 h s hs) :)
theorem th4832 (h : Facts) (s : ℕ) (hs : s < 3) : Ob (n := 2) 0 (1 : ℝ) ((((((((ring V0 (oo 0) (mAt 0 xx88 (mAt 0 xx271 (xx3153 s)))) + (ring V0 (oo 0) (mAt 0 (oo 0) (((((1 : ℝ) • ((uw s) - (xx963 s))) + ((-1 : ℝ) • ((tr (uw s)) - (tr (xx963 s))))) + ((((1 : ℝ) • (xx963 s)) + ((-1 : ℝ) • (tr (xx963 s)))) - (xx3153 s))) - 0)))) + ((-1 : ℝ) • ((ring V0 (oo 1) (mAt 0 xx88 (mAt 0 xx279 (xx3258 s)))) + (ring V0 (oo 1) (mAt 0 (oo 1) ((((1 : ℝ) • ((uw s) - (xx963 s))) + (((1 : ℝ) • (xx963 s)) - (xx3258 s))) - 0)))))) + (rg oo V0 0 1 (uF s))) + (tr ((((ring V0 (oo 1) (mAt 0 xx88 ((mAt 0 xx279 (xx3373 s)) + (mAt 0 xx271 (xx3395 s))))) + (ring V0 (oo 1) (mAt 0 (oo 1) (((((1 : ℝ) • ((tr (uw s)) - (tr (xx963 s)))) + ((-1 : ℝ) • ((uw s) - (xx963 s)))) + ((((1 : ℝ) • (tr (xx963 s))) + ((-1 : ℝ) • (xx963 s))) - (xx3373 s))) - 0)))) + (ring V0 (oo 1) (mAt 0 (oo 0) ((((1 : ℝ) • ((uG s) - ((xx701 s) + (tr (xx701 s))))) + (((1 : ℝ) • ((xx701 s) + (tr (xx701 s)))) - (xx3395 s))) - 0)))) + ((-1 : ℝ) • ((ring V0 (oo 0) (mAt 0 xx88 (mAt 0 xx271 (xx3510 s)))) + (ring V0 (oo 0) (mAt 0 (oo 0) ((((1 : ℝ) • ((tr (uw s)) - (tr (xx963 s)))) + (((1 : ℝ) • (tr (xx963 s))) - (xx3510 s))) - 0)))))))) + ((-1 : ℝ) • ((mAt 0 (JJ oo V0 1) (uG s)) + (mAt 0 (JJ oo V0 1) (uF s))))) + ((-1 : ℝ) • (tr ((mAt 0 (JJ oo V0 1) (uG s)) + (mAt 0 (JJ oo V0 1) (uF s)))))) + ((gg oo V0 1 1) • (tr (uw s)))) (GS.mk Numerics.zn4828 (Numerics.zW4829 s) Numerics.zM4830) (Numerics.zr4831 s) :=
  (Ob.add (th4824 h s hs) (th4827 h s hs) :)
theorem th4837 (h : Facts) (s : ℕ) (hs : s < 3) : Sc ⟪(nn oo V0 0 (uF s)), (oo 1)⟫ (Numerics.zr4835 s) (Numerics.zr4836 s) :=
  (Ob.ipE (th1579 h s hs) (th76 h) (th184 h) (fa348 h) (fa36 h) :)
theorem th4838 (h : Facts) (s : ℕ) (hs : s < 3) : Sc (ss oo V0 0 1 (uF s)) (Numerics.zr4835 s) (Numerics.zr4836 s) :=
  ((th4837 h s hs) :)
theorem th4841 (h : Facts) (s : ℕ) (hs : s < 3) : Sc (((hh oo V0 1) + (gg oo V0 1 2)) + (ss oo V0 0 1 (uF s))) (Numerics.zr4839 s) (Numerics.zr4840 s) :=
  (Sc.add (th4106 h) (th4838 h s hs) :)
theorem th4845 (h : Facts) (s : ℕ) (hs : s < 3) : Ob (n := 2) 0 (1 : ℝ) ((((hh oo V0 1) + (gg oo V0 1 2)) + (ss oo V0 0 1 (uF s))) • (uG s)) (GS.mk Numerics.zn705 (Numerics.zW4843 s) Numerics.zT2_710) (Numerics.zr4844 s) :=
  (Ob.scA (th776 h s hs) (th4841 h s hs) (th779 h s hs) :)

-- Left out here: 15 repetitive declarations (th4848, th4853, th4858, …, th4907).
theorem th4910 (h : Facts) : Sc ((hh oo V0 0) + (hh oo V0 2)) (Numerics.zr4908 0) (Numerics.zr4909 0) :=
  (Sc.add (th582 h) (th596 h) :)
theorem th4913 (h : Facts) : Sc (((hh oo V0 0) + (hh oo V0 2)) + (gg oo V0 0 2)) (Numerics.zr4911 0) (Numerics.zr4912 0) :=
  (Sc.add (th4910 h) (th622 h) :)
theorem th4916 (h : Facts) : Sc ((((hh oo V0 0) + (hh oo V0 2)) + (gg oo V0 0 2)) + ((-1 : ℝ) * (Numerics.zrl 16))) (Numerics.zr4914 0) (Numerics.zr4915 0) :=
  (Sc.add (th4913 h) (th4001 h) :)
theorem th4920 (h : Facts) (s : ℕ) (hs : s < 3) : Ob (n := 2) 0 (1 : ℝ) (((((hh oo V0 0) + (hh oo V0 2)) + (gg oo V0 0 2)) + ((-1 : ℝ) * (Numerics.zrl 16))) • (uw s)) (GS.mk Numerics.zn962 (Numerics.zW4918 s) Numerics.zT2_965) (Numerics.zr4919 s) :=
  (Ob.scA (th1083 h s hs) (th4916 h) (th1085 h s hs) :)
theorem th4922 (h : Facts) (s : ℕ) (hs : s < 3) : Ob (n := 2) 2 (Numerics.zrl 0) (((((hh oo V0 0) + (hh oo V0 2)) + (gg oo V0 0 2)) + ((-1 : ℝ) * (Numerics.zrl 16))) • (uw s)) (GS.mk Numerics.zn962 (Numerics.zW4918 s) Numerics.zT2_965) (Numerics.zr4921 s) :=
  (Ob.map (th4920 h s hs) (fun _ w => Wk.weak0 w 2 (fa2 h)) :)
theorem th4927 (h : Facts) (s : ℕ) (hs : s < 3) : Ob (n := 2) 2 (Numerics.zrl 0) (((((((kinQ oo (xx963 s)) + (mAt 0 (Vn V0) (uw s))) + ((mAt 0 (JJ oo V0 0) (uw s)) + (mAt 0 (JJ oo V0 2) (uw s)))) + (tr (((kinQ oo (tr (xx963 s))) + (mAt 0 (Vn V0) (tr (uw s)))) + ((mAt 0 (JJ oo V0 0) (tr (uw s))) + (mAt 0 (JJ oo V0 2) (tr (uw s))))))) + (KV oo V0 0 1)) + (mV 0 1 V0 (uw s))) + (((((hh oo V0 0) + (hh oo V0 2)) + (gg oo V0 0 2)) + ((-1 : ℝ) * (Numerics.zrl 16))) • (uw s))) (GS.mk Numerics.zn4923 (Numerics.zW4924 s) Numerics.zM4925) (Numerics.zr4926 s) :=
  (Ob.add (th4907 h s hs) (th4922 h s hs) :)

-- Left out here: 6 repetitive declarations (th4931, th4936, th4940, …, th4949).
theorem th4952 (h : Facts) (s : ℕ) (hs : s < 3) : Ob (n := 2) 0 (1 : ℝ) ((-1 : ℝ) • ((lamb Numerics.zmu s 4) • (uw 0))) (GS.mk Numerics.zn962 (Numerics.zW4950 s) Numerics.zT2_965) (Numerics.zr4951 s) :=
  (Ob.sc (th4949 h s hs) (-1 : ℝ) :)

-- Left out here: 15 repetitive declarations (th4957, th4959, th4964, …, th5008).
theorem th5010 (h : Facts) (s : ℕ) (hs : s < 3) : Rep (n := 2) (GS.mk Numerics.zn5005 (Numerics.zW5006 s) Numerics.zM5009) (tr (ten (oo 0) (xx5002 s))) :=
  (Rep.tr (th5008 h s hs) :)
theorem th5014 (h : Facts) (s : ℕ) (hs : s < 3) : Rep (n := 2) (GS.mk Numerics.zn5011 (Numerics.zW5012 s) Numerics.zM5013) (((ten (oo 0) (xx4978 s)) + (ten (oo 1) (xx4988 s))) + (tr (ten (oo 0) (xx5002 s)))) :=
  (Rep.add (th4998 h s hs) (th5010 h s hs) :)
def xx5018 (s : ℕ) : Sw 1 := GS.sw 1 (GS.mk Numerics.zn5017 (Numerics.zd5015 s) Numerics.zd5016)
theorem th5019 (h : Facts) (s : ℕ) (hs : s < 3) : Rep (n := 1) (GS.mk Numerics.zn5017 (Numerics.zd5015 s) Numerics.zd5016) (xx5018 s) := …  -- left out, as it's much like another proof
attribute [irreducible] xx5018
theorem th5024 (h : Facts) (s : ℕ) (hs : s < 3) : Rep (n := 2) (GS.mk Numerics.zn5021 (Numerics.zW5022 s) Numerics.zM5023) (ten (oo 1) (xx5018 s)) :=
  (Rep.ten1 (th76 h) (th5019 h s hs) :)
theorem th5026 (h : Facts) (s : ℕ) (hs : s < 3) : Rep (n := 2) (GS.mk Numerics.zn5021 (Numerics.zW5022 s) Numerics.zM5025) (tr (ten (oo 1) (xx5018 s))) :=
  (Rep.tr (th5024 h s hs) :)
theorem th5030 (h : Facts) (s : ℕ) (hs : s < 3) : Rep (n := 2) (GS.mk Numerics.zn5027 (Numerics.zW5028 s) Numerics.zM5029) ((((ten (oo 0) (xx4978 s)) + (ten (oo 1) (xx4988 s))) + (tr (ten (oo 0) (xx5002 s)))) + (tr (ten (oo 1) (xx5018 s)))) :=
  (Rep.add (th5014 h s hs) (th5026 h s hs) :)
theorem th5031 (h : Facts) (s : ℕ) (hs : s < 3) : Ob (n := 2) 2 (Numerics.zrl 5) ((((ten (oo 0) (xx4978 s)) + (ten (oo 1) (xx4988 s))) + (tr (ten (oo 0) (xx5002 s)))) + (tr (ten (oo 1) (xx5018 s)))) (GS.mk Numerics.zn5027 (Numerics.zW5028 s) Numerics.zM5029) (0 : ℝ) :=
  (Rep.ob (th5030 h s hs) 2 (Numerics.zrl 5) :)
theorem th5035 (h : Facts) (s : ℕ) (hs : s < 3) : Ob (n := 2) 2 (Numerics.zrl 5) ((((ten (oo 0) (xx4978 s)) + (ten (oo 1) (xx4988 s))) + (tr (ten (oo 0) (xx5002 s)))) + (tr (ten (oo 1) (xx5018 s)))) (GS.mk Numerics.zn5027 (Numerics.zW5033 s) Numerics.zM5034) (0 : ℝ) := …  -- left out, as it's much like another proof
theorem th5040 (h : Facts) (s : ℕ) (hs : s < 3) : Ob (n := 2) 2 (Numerics.zrl 5) ((((ten (oo 0) (xx4978 s)) + (ten (oo 1) (xx4988 s))) + (tr (ten (oo 0) (xx5002 s)))) + (tr (ten (oo 1) (xx5018 s)))) (GS.mk Numerics.zn5036 (Numerics.zW5037 s) Numerics.zM5038) (Numerics.zr5039 s) :=
  (Ob.cmpr (th5035 h s hs) (cls4969 h 1 (by decide) s hs ((th27 h) 2) (dsp4969_1 s)) :)
theorem th5045 (h : Facts) (s : ℕ) (hs : s < 3) : Ob (n := 2) 2 (Numerics.zrl 5) (((((((((kinQ oo (xx963 s)) + (mAt 0 (Vn V0) (uw s))) + ((mAt 0 (JJ oo V0 0) (uw s)) + (mAt 0 (JJ oo V0 2) (uw s)))) + (tr (((kinQ oo (tr (xx963 s))) + (mAt 0 (Vn V0) (tr (uw s)))) + ((mAt 0 (JJ oo V0 0) (tr (uw s))) + (mAt 0 (JJ oo V0 2) (tr (uw s))))))) + (KV oo V0 0 1)) + (mV 0 1 V0 (uw s))) + (((((hh oo V0 0) + (hh oo V0 2)) + (gg oo V0 0 2)) + ((-1 : ℝ) * (Numerics.zrl 16))) • (uw s))) + ((((((((((((ring V0 (oo 0) (mAt 0 xx88 (mAt 0 xx271 (xx3153 s)))) + (ring V0 (oo 0) (mAt 0 (oo 0) (((((1 : ℝ) • ((uw s) - (xx963 s))) + ((-1 : ℝ) • ((tr (uw s)) - (tr (xx963 s))))) + ((((1 : ℝ) • (xx963 s)) + ((-1 : ℝ) • (tr (xx963 s)))) - (xx3153 s))) - 0)))) + ((-1 : ℝ) • ((ring V0 (oo 1) (mAt 0 xx88 (mAt 0 xx279 (xx3258 s)))) + (ring V0 (oo 1) (mAt 0 (oo 1) ((((1 : ℝ) • ((uw s) - (xx963 s))) + (((1 : ℝ) • (xx963 s)) - (xx3258 s))) - 0)))))) + (rg oo V0 0 1 (uF s))) + (tr ((((ring V0 (oo 1) (mAt 0 xx88 ((mAt 0 xx279 (xx3373 s)) + (mAt 0 xx271 (xx3395 s))))) + (ring V0 (oo 1) (mAt 0 (oo 1) (((((1 : ℝ) • ((tr (uw s)) - (tr (xx963 s)))) + ((-1 : ℝ) • ((uw s) - (xx963 s)))) + ((((1 : ℝ) • (tr (xx963 s))) + ((-1 : ℝ) • (xx963 s))) - (xx3373 s))) - 0)))) + (ring V0 (oo 1) (mAt 0 (oo 0) ((((1 : ℝ) • ((uG s) - ((xx701 s) + (tr (xx701 s))))) + (((1 : ℝ) • ((xx701 s) + (tr (xx701 s)))) - (xx3395 s))) - 0)))) + ((-1 : ℝ) • ((ring V0 (oo 0) (mAt 0 xx88 (mAt 0 xx271 (xx3510 s)))) + (ring V0 (oo 0) (mAt 0 (oo 0) ((((1 : ℝ) • ((tr (uw s)) - (tr (xx963 s)))) + (((1 : ℝ) • (tr (xx963 s))) - (xx3510 s))) - 0)))))))) + ((-1 : ℝ) • ((mAt 0 (JJ oo V0 1) (uG s)) + (mAt 0 (JJ oo V0 1) (uF s))))) + ((-1 : ℝ) • (tr ((mAt 0 (JJ oo V0 1) (uG s)) + (mAt 0 (JJ oo V0 1) (uF s)))))) + ((gg oo V0 1 1) • (tr (uw s)))) + ((-1 : ℝ) • ((((hh oo V0 1) + (gg oo V0 1 2)) + (ss oo V0 0 1 (uF s))) • (uG s)))) + ((-1 : ℝ) • ((((hh oo V0 1) + (gg oo V0 1 0)) + (ss oo V0 0 1 (uG s))) • (uF s)))) + ((cmp (uG s) (rg oo V0 0 1 (uF s))) + (cmp (uF s) (rg oo V0 0 1 (uG s))))) + ((-1 : ℝ) • ((lamb Numerics.zmu s 4) • (uw 0))))) + ((((ten (oo 0) (xx4978 s)) + (ten (oo 1) (xx4988 s))) + (tr (ten (oo 0) (xx5002 s)))) + (tr (ten (oo 1) (xx5018 s))))) (GS.mk Numerics.zn5041 (Numerics.zW5042 s) Numerics.zM5043) (Numerics.zr5044 s) :=
  (Ob.add (th4974 h s hs) (th5040 h s hs) :)
theorem th5048 (h : Facts) : Sc (((2 : ℝ) * (hh oo V0 0)) + ((2 : ℝ) * (hh oo V0 2))) (Numerics.zr5046 0) (Numerics.zr5047 0) :=
  (Sc.add (th4325 h) (th3995 h) :)
theorem th5051 (h : Facts) : Sc ((((2 : ℝ) * (hh oo V0 0)) + ((2 : ℝ) * (hh oo V0 2))) + (gg oo V0 0 0)) (Numerics.zr5049 0) (Numerics.zr5050 0) :=
  (Sc.add (th5048 h) (th606 h) :)
theorem th5054 (h : Facts) : Sc (((((2 : ℝ) * (hh oo V0 0)) + ((2 : ℝ) * (hh oo V0 2))) + (gg oo V0 0 0)) + (gg oo V0 2 2)) (Numerics.zr5052 0) (Numerics.zr5053 0) :=
  (Sc.add (th5051 h) (th614 h) :)
theorem th5057 (h : Facts) : Sc ((4 : ℝ) * (gg oo V0 0 2)) (Numerics.zr5055 0) (Numerics.zr5056 0) :=
  (Sc.sc (th622 h) (4 : ℝ) :)
theorem th5060 (h : Facts) : Sc ((((((2 : ℝ) * (hh oo V0 0)) + ((2 : ℝ) * (hh oo V0 2))) + (gg oo V0 0 0)) + (gg oo V0 2 2)) + ((4 : ℝ) * (gg oo V0 0 2))) (Numerics.zr5058 0) (Numerics.zr5059 0) :=
  (Sc.add (th5054 h) (th5057 h) :)
theorem th5063 (h : Facts) : Sc ((-2 : ℝ) * (gg oo V0 1 1)) (Numerics.zr5061 0) (Numerics.zr5062 0) :=
  (Sc.sc (th630 h) (-2 : ℝ) :)
theorem th5066 (h : Facts) : Sc (((((((2 : ℝ) * (hh oo V0 0)) + ((2 : ℝ) * (hh oo V0 2))) + (gg oo V0 0 0)) + (gg oo V0 2 2)) + ((4 : ℝ) * (gg oo V0 0 2))) + ((-2 : ℝ) * (gg oo V0 1 1))) (Numerics.zr5064 0) (Numerics.zr5065 0) :=
  (Sc.add (th5060 h) (th5063 h) :)

-- Left out here: 8 repetitive declarations (th5069, xx5070, th5071, …, th5088).
theorem th5096 (h : Facts) : Sc ⟪(KV oo V0 0 0), (uG 0)⟫ (Numerics.zr5094 0) (Numerics.zr5095 0) :=
  (Ob.ip (th1258 h) (th776 h 0 lt03) (th1191 h 0 lt03) (th5071 h) (th5088 h) (fa384 h) (fa86 h) :)
theorem th5097 (h : Facts) : Sc (ss oo V0 0 0 (uG 0)) (Numerics.zr5094 0) (Numerics.zr5095 0) :=
  by exact Sc.cg (th5096 h) (ss_KV _ _ _ _ _)

-- Left out here: 9 repetitive declarations (th5100, xx5101, th5102, …, th5123).
theorem th5131 (h : Facts) : Sc ⟪(KV oo V0 1 1), (uF 0)⟫ (Numerics.zr5129 0) (Numerics.zr5130 0) :=
  (Ob.ip (th1318 h) (th909 h 0 lt03) (th1194 h 0 lt03) (th5102 h) (th5123 h) (fa389 h) (fa103 h) :)
theorem th5132 (h : Facts) : Sc (ss oo V0 1 1 (uF 0)) (Numerics.zr5129 0) (Numerics.zr5130 0) :=
  by exact Sc.cg (th5131 h) (ss_KV _ _ _ _ _)
theorem th5135 (h : Facts) : Sc ((((((((((2 : ℝ) * (hh oo V0 0)) + ((2 : ℝ) * (hh oo V0 2))) + (gg oo V0 0 0)) + (gg oo V0 2 2)) + ((4 : ℝ) * (gg oo V0 0 2))) + ((-2 : ℝ) * (gg oo V0 1 1))) + ((-1 : ℝ) * (Numerics.zrl 16))) + (ss oo V0 0 0 (uG 0))) + (ss oo V0 1 1 (uF 0))) (Numerics.zr5133 0) (Numerics.zr5134 0) :=
  (Sc.add (th5100 h) (th5132 h) :)
def xx5136 : Sw 2 := GS.sw 2 (GS.mk Numerics.zn1354 (Numerics.zW1355 0) Numerics.zM1356)
theorem th5137 (h : Facts) : Rep (n := 2) (GS.mk Numerics.zn1354 (Numerics.zW1355 0) Numerics.zM1356) xx5136 := …  -- left out, as it's much like another proof
attribute [irreducible] xx5136
theorem th5138 (h : Facts) : Ob (n := 2) 0 (1 : ℝ) xx5136 (GS.mk Numerics.zn1354 (Numerics.zW1355 0) Numerics.zM1356) (0 : ℝ) :=
  (Rep.ob (th5137 h) 0 (1 : ℝ) :)
theorem th5142 (h : Facts) : Ob (n := 2) 0 (1 : ℝ) xx5136 (GS.mk Numerics.zn1354 (Numerics.zW5140 0) Numerics.zM5141) (0 : ℝ) := …  -- left out, as it's much like another proof
theorem th5147 (h : Facts) : Ob (n := 2) 0 (1 : ℝ) xx5136 (GS.mk Numerics.zn5143 (Numerics.zW5144 0) Numerics.zM5145) (Numerics.zr5146 0) :=
  (Ob.cmpr (th5142 h) (cls3453 h 63 (by decide) 0 Nat.one_pos (th3 h) (dsp3453_63 0)) :)
theorem th5153 (h : Facts) : Ob (n := 2) 0 (1 : ℝ) xx5136 (GS.mk Numerics.zn5149 (Numerics.zW5150 0) Numerics.zM5151) (Numerics.zr5152 0) :=
  (Ob.cmpr (th5147 h) (cls5148 h 0 (by decide) 0 Nat.one_pos (th3 h) (dsp5148_0 0)) :)
theorem th5155 (h : Facts) : Wk (n := 2) 0 (1 : ℝ) xx5136 (Numerics.zr5154 0) := …  -- left out, as it's much like another proof
theorem th5162 (h : Facts) : Sc ⟪(KV oo V0 0 1), (uw 0)⟫ (Numerics.zr5160 0) (Numerics.zr5161 0) :=
  (Ob.ip (th1359 h) (th1083 h 0 lt03) (th1196 h 0 lt03) (th5137 h) (th5155 h) (fa393 h) (fa125 h) :)
theorem th5163 (h : Facts) : Sc (ss oo V0 0 1 (uw 0)) (Numerics.zr5160 0) (Numerics.zr5161 0) :=
  by exact Sc.cg (th5162 h) (ss_KV _ _ _ _ _)
theorem th5166 (h : Facts) : Sc ((4 : ℝ) * (ss oo V0 0 1 (uw 0))) (Numerics.zr5164 0) (Numerics.zr5165 0) :=
  (Sc.sc (th5163 h) (4 : ℝ) :)

-- Left out here: 10 repetitive declarations (th5169, xx5170, th5171, …, th5197).
theorem th5200 (h : Facts) : Sc ((-2 : ℝ) * (ss oo V0 1 0 (uw 0))) (Numerics.zr5198 0) (Numerics.zr5199 0) :=
  (Sc.sc (th5197 h) (-2 : ℝ) :)
theorem th5203 (h : Facts) : Sc ((((((((((((2 : ℝ) * (hh oo V0 0)) + ((2 : ℝ) * (hh oo V0 2))) + (gg oo V0 0 0)) + (gg oo V0 2 2)) + ((4 : ℝ) * (gg oo V0 0 2))) + ((-2 : ℝ) * (gg oo V0 1 1))) + ((-1 : ℝ) * (Numerics.zrl 16))) + (ss oo V0 0 0 (uG 0))) + (ss oo V0 1 1 (uF 0))) + ((4 : ℝ) * (ss oo V0 0 1 (uw 0)))) + ((-2 : ℝ) * (ss oo V0 1 0 (uw 0)))) (Numerics.zr5201 0) (Numerics.zr5202 0) :=
  (Sc.add (th5169 h) (th5200 h) :)
theorem th5204 (h : Facts) : Sc (R0 oo V0 (Numerics.zrl 16) (uG 0) (uF 0) (uw 0)) (Numerics.zr5201 0) (Numerics.zr5202 0) :=
  by exact Sc.cg (th5203 h) (by rw [R0]; ring)
theorem th5208 (h : Facts) (s : ℕ) (hs : s < 3) : Ob (n := 2) 2 (Numerics.zrl 5) (((((((((kinQ oo (xx963 s)) + (mAt 0 (Vn V0) (uw s))) + ((mAt 0 (JJ oo V0 0) (uw s)) + (mAt 0 (JJ oo V0 2) (uw s)))) + (tr (((kinQ oo (tr (xx963 s))) + (mAt 0 (Vn V0) (tr (uw s)))) + ((mAt 0 (JJ oo V0 0) (tr (uw s))) + (mAt 0 (JJ oo V0 2) (tr (uw s))))))) + (KV oo V0 0 1)) + (mV 0 1 V0 (uw s))) + (((((hh oo V0 0) + (hh oo V0 2)) + (gg oo V0 0 2)) + ((-1 : ℝ) * (Numerics.zrl 16))) • (uw s))) + ((((((((((((ring V0 (oo 0) (mAt 0 xx88 (mAt 0 xx271 (xx3153 s)))) + (ring V0 (oo 0) (mAt 0 (oo 0) (((((1 : ℝ) • ((uw s) - (xx963 s))) + ((-1 : ℝ) • ((tr (uw s)) - (tr (xx963 s))))) + ((((1 : ℝ) • (xx963 s)) + ((-1 : ℝ) • (tr (xx963 s)))) - (xx3153 s))) - 0)))) + ((-1 : ℝ) • ((ring V0 (oo 1) (mAt 0 xx88 (mAt 0 xx279 (xx3258 s)))) + (ring V0 (oo 1) (mAt 0 (oo 1) ((((1 : ℝ) • ((uw s) - (xx963 s))) + (((1 : ℝ) • (xx963 s)) - (xx3258 s))) - 0)))))) + (rg oo V0 0 1 (uF s))) + (tr ((((ring V0 (oo 1) (mAt 0 xx88 ((mAt 0 xx279 (xx3373 s)) + (mAt 0 xx271 (xx3395 s))))) + (ring V0 (oo 1) (mAt 0 (oo 1) (((((1 : ℝ) • ((tr (uw s)) - (tr (xx963 s)))) + ((-1 : ℝ) • ((uw s) - (xx963 s)))) + ((((1 : ℝ) • (tr (xx963 s))) + ((-1 : ℝ) • (xx963 s))) - (xx3373 s))) - 0)))) + (ring V0 (oo 1) (mAt 0 (oo 0) ((((1 : ℝ) • ((uG s) - ((xx701 s) + (tr (xx701 s))))) + (((1 : ℝ) • ((xx701 s) + (tr (xx701 s)))) - (xx3395 s))) - 0)))) + ((-1 : ℝ) • ((ring V0 (oo 0) (mAt 0 xx88 (mAt 0 xx271 (xx3510 s)))) + (ring V0 (oo 0) (mAt 0 (oo 0) ((((1 : ℝ) • ((tr (uw s)) - (tr (xx963 s)))) + (((1 : ℝ) • (tr (xx963 s))) - (xx3510 s))) - 0)))))))) + ((-1 : ℝ) • ((mAt 0 (JJ oo V0 1) (uG s)) + (mAt 0 (JJ oo V0 1) (uF s))))) + ((-1 : ℝ) • (tr ((mAt 0 (JJ oo V0 1) (uG s)) + (mAt 0 (JJ oo V0 1) (uF s)))))) + ((gg oo V0 1 1) • (tr (uw s)))) + ((-1 : ℝ) • ((((hh oo V0 1) + (gg oo V0 1 2)) + (ss oo V0 0 1 (uF s))) • (uG s)))) + ((-1 : ℝ) • ((((hh oo V0 1) + (gg oo V0 1 0)) + (ss oo V0 0 1 (uG s))) • (uF s)))) + ((cmp (uG s) (rg oo V0 0 1 (uF s))) + (cmp (uF s) (rg oo V0 0 1 (uG s))))) + ((-1 : ℝ) • ((lamb Numerics.zmu s 4) • (uw 0))))) + ((((ten (oo 0) (xx4978 s)) + (ten (oo 1) (xx4988 s))) + (tr (ten (oo 0) (xx5002 s)))) + (tr (ten (oo 1) (xx5018 s))))) (GS.mk Numerics.zn5041 (Numerics.zW5206 s) Numerics.zM5207) (Numerics.zr5044 s) := …  -- left out, as it's much like another proof
theorem th5213 (h : Facts) (s : ℕ) (hs : s < 3) : Ob (n := 2) 2 (Numerics.zrl 5) (((((((((kinQ oo (xx963 s)) + (mAt 0 (Vn V0) (uw s))) + ((mAt 0 (JJ oo V0 0) (uw s)) + (mAt 0 (JJ oo V0 2) (uw s)))) + (tr (((kinQ oo (tr (xx963 s))) + (mAt 0 (Vn V0) (tr (uw s)))) + ((mAt 0 (JJ oo V0 0) (tr (uw s))) + (mAt 0 (JJ oo V0 2) (tr (uw s))))))) + (KV oo V0 0 1)) + (mV 0 1 V0 (uw s))) + (((((hh oo V0 0) + (hh oo V0 2)) + (gg oo V0 0 2)) + ((-1 : ℝ) * (Numerics.zrl 16))) • (uw s))) + ((((((((((((ring V0 (oo 0) (mAt 0 xx88 (mAt 0 xx271 (xx3153 s)))) + (ring V0 (oo 0) (mAt 0 (oo 0) (((((1 : ℝ) • ((uw s) - (xx963 s))) + ((-1 : ℝ) • ((tr (uw s)) - (tr (xx963 s))))) + ((((1 : ℝ) • (xx963 s)) + ((-1 : ℝ) • (tr (xx963 s)))) - (xx3153 s))) - 0)))) + ((-1 : ℝ) • ((ring V0 (oo 1) (mAt 0 xx88 (mAt 0 xx279 (xx3258 s)))) + (ring V0 (oo 1) (mAt 0 (oo 1) ((((1 : ℝ) • ((uw s) - (xx963 s))) + (((1 : ℝ) • (xx963 s)) - (xx3258 s))) - 0)))))) + (rg oo V0 0 1 (uF s))) + (tr ((((ring V0 (oo 1) (mAt 0 xx88 ((mAt 0 xx279 (xx3373 s)) + (mAt 0 xx271 (xx3395 s))))) + (ring V0 (oo 1) (mAt 0 (oo 1) (((((1 : ℝ) • ((tr (uw s)) - (tr (xx963 s)))) + ((-1 : ℝ) • ((uw s) - (xx963 s)))) + ((((1 : ℝ) • (tr (xx963 s))) + ((-1 : ℝ) • (xx963 s))) - (xx3373 s))) - 0)))) + (ring V0 (oo 1) (mAt 0 (oo 0) ((((1 : ℝ) • ((uG s) - ((xx701 s) + (tr (xx701 s))))) + (((1 : ℝ) • ((xx701 s) + (tr (xx701 s)))) - (xx3395 s))) - 0)))) + ((-1 : ℝ) • ((ring V0 (oo 0) (mAt 0 xx88 (mAt 0 xx271 (xx3510 s)))) + (ring V0 (oo 0) (mAt 0 (oo 0) ((((1 : ℝ) • ((tr (uw s)) - (tr (xx963 s)))) + (((1 : ℝ) • (tr (xx963 s))) - (xx3510 s))) - 0)))))))) + ((-1 : ℝ) • ((mAt 0 (JJ oo V0 1) (uG s)) + (mAt 0 (JJ oo V0 1) (uF s))))) + ((-1 : ℝ) • (tr ((mAt 0 (JJ oo V0 1) (uG s)) + (mAt 0 (JJ oo V0 1) (uF s)))))) + ((gg oo V0 1 1) • (tr (uw s)))) + ((-1 : ℝ) • ((((hh oo V0 1) + (gg oo V0 1 2)) + (ss oo V0 0 1 (uF s))) • (uG s)))) + ((-1 : ℝ) • ((((hh oo V0 1) + (gg oo V0 1 0)) + (ss oo V0 0 1 (uG s))) • (uF s)))) + ((cmp (uG s) (rg oo V0 0 1 (uF s))) + (cmp (uF s) (rg oo V0 0 1 (uG s))))) + ((-1 : ℝ) • ((lamb Numerics.zmu s 4) • (uw 0))))) + ((((ten (oo 0) (xx4978 s)) + (ten (oo 1) (xx4988 s))) + (tr (ten (oo 0) (xx5002 s)))) + (tr (ten (oo 1) (xx5018 s))))) (GS.mk Numerics.zn5209 (Numerics.zW5210 s) Numerics.zM5211) (Numerics.zr5212 s) :=
  (Ob.cmpr (th5208 h s hs) (cls4969 h 2 (by decide) s hs ((th27 h) 2) (dsp4969_2 s)) :)
theorem th5217 (h : Facts) : ∀ m, Maj 5 Numerics.zd5214 Numerics.zd5215 (Numerics.zrl 5) m :=
  by exact maj_of (g := Numerics.zg5216) (N := Numerics.zsz 35) (fa399 h)
theorem th5220 (h : Facts) (s : ℕ) (hs : s < 3) : Wk (n := 2) 2 (Numerics.zrl 5) (((((((((kinQ oo (xx963 s)) + (mAt 0 (Vn V0) (uw s))) + ((mAt 0 (JJ oo V0 0) (uw s)) + (mAt 0 (JJ oo V0 2) (uw s)))) + (tr (((kinQ oo (tr (xx963 s))) + (mAt 0 (Vn V0) (tr (uw s)))) + ((mAt 0 (JJ oo V0 0) (tr (uw s))) + (mAt 0 (JJ oo V0 2) (tr (uw s))))))) + (KV oo V0 0 1)) + (mV 0 1 V0 (uw s))) + (((((hh oo V0 0) + (hh oo V0 2)) + (gg oo V0 0 2)) + ((-1 : ℝ) * (Numerics.zrl 16))) • (uw s))) + ((((((((((((ring V0 (oo 0) (mAt 0 xx88 (mAt 0 xx271 (xx3153 s)))) + (ring V0 (oo 0) (mAt 0 (oo 0) (((((1 : ℝ) • ((uw s) - (xx963 s))) + ((-1 : ℝ) • ((tr (uw s)) - (tr (xx963 s))))) + ((((1 : ℝ) • (xx963 s)) + ((-1 : ℝ) • (tr (xx963 s)))) - (xx3153 s))) - 0)))) + ((-1 : ℝ) • ((ring V0 (oo 1) (mAt 0 xx88 (mAt 0 xx279 (xx3258 s)))) + (ring V0 (oo 1) (mAt 0 (oo 1) ((((1 : ℝ) • ((uw s) - (xx963 s))) + (((1 : ℝ) • (xx963 s)) - (xx3258 s))) - 0)))))) + (rg oo V0 0 1 (uF s))) + (tr ((((ring V0 (oo 1) (mAt 0 xx88 ((mAt 0 xx279 (xx3373 s)) + (mAt 0 xx271 (xx3395 s))))) + (ring V0 (oo 1) (mAt 0 (oo 1) (((((1 : ℝ) • ((tr (uw s)) - (tr (xx963 s)))) + ((-1 : ℝ) • ((uw s) - (xx963 s)))) + ((((1 : ℝ) • (tr (xx963 s))) + ((-1 : ℝ) • (xx963 s))) - (xx3373 s))) - 0)))) + (ring V0 (oo 1) (mAt 0 (oo 0) ((((1 : ℝ) • ((uG s) - ((xx701 s) + (tr (xx701 s))))) + (((1 : ℝ) • ((xx701 s) + (tr (xx701 s)))) - (xx3395 s))) - 0)))) + ((-1 : ℝ) • ((ring V0 (oo 0) (mAt 0 xx88 (mAt 0 xx271 (xx3510 s)))) + (ring V0 (oo 0) (mAt 0 (oo 0) ((((1 : ℝ) • ((tr (uw s)) - (tr (xx963 s)))) + (((1 : ℝ) • (tr (xx963 s))) - (xx3510 s))) - 0)))))))) + ((-1 : ℝ) • ((mAt 0 (JJ oo V0 1) (uG s)) + (mAt 0 (JJ oo V0 1) (uF s))))) + ((-1 : ℝ) • (tr ((mAt 0 (JJ oo V0 1) (uG s)) + (mAt 0 (JJ oo V0 1) (uF s)))))) + ((gg oo V0 1 1) • (tr (uw s)))) + ((-1 : ℝ) • ((((hh oo V0 1) + (gg oo V0 1 2)) + (ss oo V0 0 1 (uF s))) • (uG s)))) + ((-1 : ℝ) • ((((hh oo V0 1) + (gg oo V0 1 0)) + (ss oo V0 0 1 (uG s))) • (uF s)))) + ((cmp (uG s) (rg oo V0 0 1 (uF s))) + (cmp (uF s) (rg oo V0 0 1 (uG s))))) + ((-1 : ℝ) • ((lamb Numerics.zmu s 4) • (uw 0))))) + ((((ten (oo 0) (xx4978 s)) + (ten (oo 1) (xx4988 s))) + (tr (ten (oo 0) (xx5002 s)))) + (tr (ten (oo 1) (xx5018 s))))) (Numerics.zr5219 s) := …  -- left out, as it's much like another proof
theorem th5221 (h : Facts) (s : ℕ) (hs : s < 3) : Wq2 oo (Numerics.zrl 5) (Rw oo V0 (Numerics.zrl 16) (uG s) (uF s) (uw s) - (lamb Numerics.zmu s 4) • uw 0) (Numerics.zr5219 s) :=
  ⟨_, (th5220 h s hs), by simp only [Rw, tr_tr, map_add, map_sub, map_neg, map_smul, map_zero, LinearMap.add_apply, LinearMap.sub_apply, LinearMap.smul_apply, LinearMap.zero_apply, Nat.reduceMul, Q1_o (on2 h) two_pos, Q1_o (on2 h) one_lt_two, rg, mAt_gf (th273 h), mAt_gf (th281 h), Q2_tr, Q2_ten, sym_eq, KV, h1, tr_tr, tr_ten, (th1188 h s hs).tG, (th1188 h s hs).tF, (th1188 h 0 lt03).tG, (th1188 h 0 lt03).tF, kinQ_eq (on2 h) (th772 h s hs), kinQ_eq (on2 h) (th905 h s hs), kinQ_eq (on2 h) (th1079 h s hs), kinQ_eq (on2 h) (th1136 h s hs)]; module⟩
-- @@ linear
theorem th5224 (h : Facts) (s : ℕ) (hs : s < 3) : Rep (n := 2) (GS.mk Numerics.zn705 (Numerics.zU5223 s) Numerics.zT2_710) (((xx701 s) + (tr (xx701 s))) - tau s • ((xx701 0) + (tr (xx701 0)))) :=
  (Rep.cols (th711 h s hs) (th711 h 0 lt03) (tau s) :)
theorem th5226 (h : Facts) (s : ℕ) (hs : s < 3) : Wk (n := 1) 0 (1 : ℝ) (con (oo 0) (((xx701 s) + (tr (xx701 s))) - tau s • ((xx701 0) + (tr (xx701 0))))) (Numerics.zr5225 s) :=
  by exact Wk.cg (Wk.sub (th740 h s hs) (Wk.smul (th740 h 0 lt03) (tau s))) (by simp only [map_sub, map_smul])
theorem th5228 (h : Facts) (s : ℕ) (hs : s < 3) : Wk (n := 1) 0 (1 : ℝ) (con (oo 1) (((xx701 s) + (tr (xx701 s))) - tau s • ((xx701 0) + (tr (xx701 0))))) (Numerics.zr5227 s) := …  -- left out, as it's much like another proof
theorem th5229 (h : Facts) (s : ℕ) (hs : s < 3) : Wk (n := 1) 0 (1 : ℝ) (con (oo 0) (tr (((xx701 s) + (tr (xx701 s))) - tau s • ((xx701 0) + (tr (xx701 0)))))) (Numerics.zr5225 s) :=
  by exact Wk.cg (Wk.sub (th770 h s hs) (Wk.smul (th770 h 0 lt03) (tau s))) (by simp only [map_sub, map_smul])
theorem th5230 (h : Facts) (s : ℕ) (hs : s < 3) : Wk (n := 1) 0 (1 : ℝ) (con (oo 1) (tr (((xx701 s) + (tr (xx701 s))) - tau s • ((xx701 0) + (tr (xx701 0)))))) (Numerics.zr5227 s) := …  -- left out, as it's much like another proof
theorem th5231 (h : Facts) (s : ℕ) (hs : s < 3) : Q2 oo (((xx701 s) + (tr (xx701 s))) - tau s • ((xx701 0) + (tr (xx701 0)))) = (tst uG s) :=
  by rw [map_sub (Q2 oo), map_smul (Q2 oo), (th772 h s hs), (th772 h 0 lt03)]; /-> ⊢ uG s - tau s • uG 0 = tst uG s -/ simp only [tst, map_sub, map_smul]
theorem th5233 (h : Facts) (s : ℕ) (hs : s < 3) : Wk (n := 2) 0 (1 : ℝ) (Q2 oo (((xx701 s) + (tr (xx701 s))) - tau s • ((xx701 0) + (tr (xx701 0)))) - (((xx701 s) + (tr (xx701 s))) - tau s • ((xx701 0) + (tr (xx701 0))))) (Numerics.zr5232 s) :=
  (Q2_near (on2 h) (th5226 h s hs) (th5228 h s hs) (th5229 h s hs) (th5230 h s hs) :)
theorem th5234 (h : Facts) (s : ℕ) (hs : s < 3) : Wk (n := 2) 0 (1 : ℝ) ((tst uG s) - (((xx701 s) + (tr (xx701 s))) - tau s • ((xx701 0) + (tr (xx701 0))))) (Numerics.zr5232 s) :=
  by exact Wk.cg (th5233 h s hs) (by rw [(th5231 h s hs)])
theorem th5235 (h : Facts) (s : ℕ) (hs : s < 3) : Ob (n := 2) 0 (1 : ℝ) (tst uG s) (GS.mk Numerics.zn705 (Numerics.zU5223 s) Numerics.zT2_710) (Numerics.zr5232 s) :=
  ⟨_, (th5224 h s hs), (th5234 h s hs)⟩

-- Left out here: 19 repetitive declarations (th5237, xx5239, th5240, …, th5274).
theorem th5276 (h : Facts) (s : ℕ) (hs : s < 3) : kin 0 (tst uG s) ≤ (Numerics.zr5275 s) :=
  (kin_le (X := (tst uG s)) (th5274 h s hs) (fa39 h) (kinQ_ip (on2 h) (th5231 h s hs)) (th5237 h s hs) :)
theorem th5278 (h : Facts) (s : ℕ) (hs : s < 3) : nm 1 (Numerics.zrl 0) (tst uG s) ≤ (Numerics.zr5277 s) :=
  (nm1_le (th5276 h s hs) (th5237 h s hs) (fa2 h) :)

-- Left out here: 7 repetitive declarations (th5281, th5283, th5285, …, th5290).
theorem th5291 (h : Facts) (s : ℕ) (hs : s < 3) : Wk (n := 2) 0 (1 : ℝ) ((tst uF s) - (((xx832 s) + (tr (xx832 s))) - tau s • ((xx832 0) + (tr (xx832 0))))) (Numerics.zr5289 s) :=
  by exact Wk.cg (th5290 h s hs) (by rw [(th5288 h s hs)])
theorem th5292 (h : Facts) (s : ℕ) (hs : s < 3) : Ob (n := 2) 0 (1 : ℝ) (tst uF s) (GS.mk Numerics.zn836 (Numerics.zU5280 s) Numerics.zT2_841) (Numerics.zr5289 s) :=
  ⟨_, (th5281 h s hs), (th5291 h s hs)⟩
theorem th5294 (h : Facts) (s : ℕ) (hs : s < 3) : Wk (n := 2) 0 (1 : ℝ) (tst uF s) (Numerics.zr5293 s) :=
  (Ob.wk' (Ob.cmpr (th5292 h s hs) (cls5148 h 9 (by decide) s hs (th3 h) (dsp5148_9 s))) (fa406 h) :)

-- Left out here: 18 repetitive declarations (xx5296, th5297, xx5300, …, th5331).
theorem th5333 (h : Facts) (s : ℕ) (hs : s < 3) : kin 0 (tst uF s) ≤ (Numerics.zr5332 s) :=
  (kin_le (X := (tst uF s)) (th5331 h s hs) (fa39 h) (kinQ_ip (on2 h) (th5288 h s hs)) (th5294 h s hs) :)
theorem th5335 (h : Facts) (s : ℕ) (hs : s < 3) : nm 1 (Numerics.zrl 0) (tst uF s) ≤ (Numerics.zr5334 s) :=
  (nm1_le (th5333 h s hs) (th5294 h s hs) (fa2 h) :)
theorem th5338 (h : Facts) (s : ℕ) (hs : s < 3) : Rep (n := 2) (GS.mk Numerics.zn962 (Numerics.zU5337 s) Numerics.zT2_965) ((xx963 s) - tau s • (xx963 0)) :=
  (Rep.cols (th966 h s hs) (th966 h 0 lt03) (tau s) :)
theorem th5340 (h : Facts) (s : ℕ) (hs : s < 3) : Wk (n := 1) 0 (1 : ℝ) (con (oo 0) ((xx963 s) - tau s • (xx963 0))) (Numerics.zr5339 s) :=
  by exact Wk.cg (Wk.sub (th994 h s hs) (Wk.smul (th994 h 0 lt03) (tau s))) (by simp only [map_sub, map_smul])
theorem th5342 (h : Facts) (s : ℕ) (hs : s < 3) : Wk (n := 1) 0 (1 : ℝ) (con (oo 1) ((xx963 s) - tau s • (xx963 0))) (Numerics.zr5341 s) := …  -- left out, as it's much like another proof
theorem th5344 (h : Facts) (s : ℕ) (hs : s < 3) : Wk (n := 1) 0 (1 : ℝ) (con (oo 0) (tr ((xx963 s) - tau s • (xx963 0)))) (Numerics.zr5343 s) :=
  by exact Wk.cg (Wk.sub (th1052 h s hs) (Wk.smul (th1052 h 0 lt03) (tau s))) (by simp only [map_sub, map_smul])
theorem th5346 (h : Facts) (s : ℕ) (hs : s < 3) : Wk (n := 1) 0 (1 : ℝ) (con (oo 1) (tr ((xx963 s) - tau s • (xx963 0)))) (Numerics.zr5345 s) := …  -- left out, as it's much like another proof
theorem th5347 (h : Facts) (s : ℕ) (hs : s < 3) : Q2 oo ((xx963 s) - tau s • (xx963 0)) = (tst uw s) :=
  by rw [map_sub (Q2 oo), map_smul (Q2 oo), (th1079 h s hs), (th1079 h 0 lt03)]; /-> ⊢ uw s - tau s • uw 0 = tst uw s -/ simp only [tst, map_sub, map_smul]
theorem th5349 (h : Facts) (s : ℕ) (hs : s < 3) : Wk (n := 2) 0 (1 : ℝ) (Q2 oo ((xx963 s) - tau s • (xx963 0)) - ((xx963 s) - tau s • (xx963 0))) (Numerics.zr5348 s) :=
  (Q2_near (on2 h) (th5340 h s hs) (th5342 h s hs) (th5344 h s hs) (th5346 h s hs) :)
theorem th5350 (h : Facts) (s : ℕ) (hs : s < 3) : Wk (n := 2) 0 (1 : ℝ) ((tst uw s) - ((xx963 s) - tau s • (xx963 0))) (Numerics.zr5348 s) :=
  by exact Wk.cg (th5349 h s hs) (by rw [(th5347 h s hs)])
theorem th5351 (h : Facts) (s : ℕ) (hs : s < 3) : Ob (n := 2) 0 (1 : ℝ) (tst uw s) (GS.mk Numerics.zn962 (Numerics.zU5337 s) Numerics.zT2_965) (Numerics.zr5348 s) :=
  ⟨_, (th5338 h s hs), (th5350 h s hs)⟩
theorem th5353 (h : Facts) (s : ℕ) (hs : s < 3) : Wk (n := 2) 0 (1 : ℝ) (tst uw s) (Numerics.zr5352 s) :=
  (Ob.wk' (Ob.cmpr (th5351 h s hs) (cls5148 h 13 (by decide) s hs (th3 h) (dsp5148_13 s))) (fa411 h) :)

-- Left out here: 17 repetitive declarations (xx5355, th5356, xx5359, …, th5388).
theorem th5390 (h : Facts) (s : ℕ) (hs : s < 3) : Wk (n := 2) 1 (Numerics.zrl 24) (kinQ oo ((xx963 s) - tau s • (xx963 0))) (Numerics.zr5389 s) :=
  (Ob.wk' (Ob.cmpr (th5388 h s hs) (cls822 h 6 (by decide) s hs ((th110 h) 1) (dsp822_6 s))) (fa415 h) :)
theorem th5392 (h : Facts) (s : ℕ) (hs : s < 3) : kin 0 (tst uw s) ≤ (Numerics.zr5391 s) :=
  (kin_le (X := (tst uw s)) (th5390 h s hs) (fa39 h) (kinQ_ip (on2 h) (th5347 h s hs)) (th5353 h s hs) :)
theorem th5394 (h : Facts) (s : ℕ) (hs : s < 3) : nm 1 (Numerics.zrl 0) (tst uw s) ≤ (Numerics.zr5393 s) :=
  (nm1_le (th5392 h s hs) (th5353 h s hs) (fa2 h) :)
theorem th5395 (h : Facts) (s : ℕ) (hs : s < 3) : Rep (n := 2) (GS.mk Numerics.zn962 (Numerics.zU5337 s) Numerics.zT2_1025) ((tr (xx963 s)) - tau s • (tr (xx963 0))) :=
  (Rep.cols (th1026 h s hs) (th1026 h 0 lt03) (tau s) :)
theorem th5396 (h : Facts) (s : ℕ) (hs : s < 3) : Wk (n := 1) 0 (1 : ℝ) (con (oo 0) ((tr (xx963 s)) - tau s • (tr (xx963 0)))) (Numerics.zr5343 s) := …  -- left out, as it's much like another proof
theorem th5397 (h : Facts) (s : ℕ) (hs : s < 3) : Wk (n := 1) 0 (1 : ℝ) (con (oo 1) ((tr (xx963 s)) - tau s • (tr (xx963 0)))) (Numerics.zr5345 s) := …  -- left out, as it's much like another proof
theorem th5398 (h : Facts) (s : ℕ) (hs : s < 3) : Wk (n := 1) 0 (1 : ℝ) (con (oo 0) (tr ((tr (xx963 s)) - tau s • (tr (xx963 0))))) (Numerics.zr5339 s) := …  -- left out, as it's much like another proof
theorem th5399 (h : Facts) (s : ℕ) (hs : s < 3) : Wk (n := 1) 0 (1 : ℝ) (con (oo 1) (tr ((tr (xx963 s)) - tau s • (tr (xx963 0))))) (Numerics.zr5341 s) := …  -- left out, as it's much like another proof
theorem th5400 (h : Facts) (s : ℕ) (hs : s < 3) : Q2 oo ((tr (xx963 s)) - tau s • (tr (xx963 0))) = (tr (tst uw s)) :=
  by rw [map_sub (Q2 oo), map_smul (Q2 oo), (th1136 h s hs), (th1136 h 0 lt03)]; /-> ⊢ tr (uw s) - tau s • tr (uw 0) = tr (tst uw s) -/ simp only [tst, map_sub, map_smul]
theorem th5402 (h : Facts) (s : ℕ) (hs : s < 3) : Wk (n := 2) 0 (1 : ℝ) (Q2 oo ((tr (xx963 s)) - tau s • (tr (xx963 0))) - ((tr (xx963 s)) - tau s • (tr (xx963 0)))) (Numerics.zr5401 s) :=
  (Q2_near (on2 h) (th5396 h s hs) (th5397 h s hs) (th5398 h s hs) (th5399 h s hs) :)
theorem th5403 (h : Facts) (s : ℕ) (hs : s < 3) : Wk (n := 2) 0 (1 : ℝ) ((tr (tst uw s)) - ((tr (xx963 s)) - tau s • (tr (xx963 0)))) (Numerics.zr5401 s) :=
  by exact Wk.cg (th5402 h s hs) (by rw [(th5400 h s hs)])
theorem th5404 (h : Facts) (s : ℕ) (hs : s < 3) : Ob (n := 2) 0 (1 : ℝ) (tr (tst uw s)) (GS.mk Numerics.zn962 (Numerics.zU5337 s) Numerics.zT2_1025) (Numerics.zr5401 s) :=
  ⟨_, (th5395 h s hs), (th5403 h s hs)⟩

-- Left out here: 17 repetitive declarations (th5406, xx5408, th5409, …, th5439).
theorem th5441 (h : Facts) (s : ℕ) (hs : s < 3) : Ob (n := 2) 1 (Numerics.zrl 24) (kinQ oo ((tr (xx963 s)) - tau s • (tr (xx963 0)))) (GS.mk Numerics.zn5435 (Numerics.zW5436 s) Numerics.zM5437) (Numerics.zr5440 s) :=
  (Ob.map (th5439 h s hs) (fun _ w => Wk.weak0 w 1 (fa39 h)) :)
theorem th5443 (h : Facts) (s : ℕ) (hs : s < 3) : Wk (n := 2) 1 (Numerics.zrl 24) (kinQ oo ((tr (xx963 s)) - tau s • (tr (xx963 0)))) (Numerics.zr5442 s) := …  -- left out, as it's much like another proof
theorem th5445 (h : Facts) (s : ℕ) (hs : s < 3) : kin 0 (tr (tst uw s)) ≤ (Numerics.zr5444 s) :=
  (kin_le (X := (tr (tst uw s))) (th5443 h s hs) (fa39 h) (kinQ_ip (on2 h) (th5400 h s hs)) (th5406 h s hs) :)
theorem th5447 (h : Facts) (s : ℕ) (hs : s < 3) : nm 1 (Numerics.zrl 0) (tr (tst uw s)) ≤ (Numerics.zr5446 s) :=
  (nm1_le (th5445 h s hs) (th5406 h s hs) (fa2 h) :)
theorem th5448 (h : Facts) (s : ℕ) (hs : s < 3) : kin 0 (tr (tst uG s)) ≤ (Numerics.zr5275 s) :=
  by rw [show tr (tst uG s) = (tst uG s) by simp only [tst, map_sub, map_smul, (th1188 h s hs).tG, (th1188 h s hs).tF, (th1188 h 0 lt03).tG, (th1188 h 0 lt03).tF]]; /-> ⊢ kin 0 (tst uG s) ≤ Numerics.zr5275 s -/ exact (th5276 h s hs)
theorem th5450 (h : Facts) (s : ℕ) (hs : s < 3) : nm 2 (Numerics.zrl 0) (tst uG s) ≤ (Numerics.zr5449 s) :=
  (nm2_le (th5276 h s hs) (th5448 h s hs) (th5237 h s hs) (fa2 h) :)
theorem th5451 (h : Facts) (s : ℕ) (hs : s < 3) : kin 0 (tr (tst uF s)) ≤ (Numerics.zr5332 s) :=
  by rw [show tr (tst uF s) = (tst uF s) by simp only [tst, map_sub, map_smul, (th1188 h s hs).tG, (th1188 h s hs).tF, (th1188 h 0 lt03).tG, (th1188 h 0 lt03).tF]]; /-> ⊢ kin 0 (tst uF s) ≤ Numerics.zr5332 s -/ exact (th5333 h s hs)
theorem th5453 (h : Facts) (s : ℕ) (hs : s < 3) : nm 2 (Numerics.zrl 0) (tst uF s) ≤ (Numerics.zr5452 s) :=
  (nm2_le (th5333 h s hs) (th5451 h s hs) (th5294 h s hs) (fa2 h) :)
theorem th5455 (h : Facts) (s : ℕ) (hs : s < 3) : nm 2 (Numerics.zrl 0) (tst uw s) ≤ (Numerics.zr5454 s) :=
  (nm2_le (th5392 h s hs) (th5445 h s hs) (th5353 h s hs) (fa2 h) :)
theorem th5457 (h : Facts) (s : ℕ) (hs : s < 3) : nm 2 (Numerics.zrl 0) ((4 : ℝ) • (tst uw s) - (2 : ℝ) • (tr (tst uw s))) ≤ (Numerics.zr5456 s) :=
  (nm42 (fa2 h) (th5455 h s hs) :)
theorem th5460 (h : Facts) (s : ℕ) (hs : s < 3) : Ob (n := 2) 0 (1 : ℝ) ((4 : ℝ) • (tst uw s)) (GS.mk Numerics.zn962 (Numerics.zW5458 s) Numerics.zT2_965) (Numerics.zr5459 s) :=
  (Ob.sc (th5351 h s hs) (4 : ℝ) :)
theorem th5463 (h : Facts) (s : ℕ) (hs : s < 3) : Ob (n := 2) 0 (1 : ℝ) ((-2 : ℝ) • (tr (tst uw s))) (GS.mk Numerics.zn962 (Numerics.zW5461 s) Numerics.zT2_1025) (Numerics.zr5462 s) :=
  (Ob.sc (th5404 h s hs) (-2 : ℝ) :)
theorem th5466 (h : Facts) (s : ℕ) (hs : s < 3) : Ob (n := 2) 0 (1 : ℝ) (((4 : ℝ) • (tst uw s)) + ((-2 : ℝ) • (tr (tst uw s)))) (GS.mk Numerics.zn2913 (Numerics.zW5464 s) Numerics.zM2915) (Numerics.zr5465 s) :=
  (Ob.add (th5460 h s hs) (th5463 h s hs) :)

-- Left out here: 11 repetitive declarations (th5467, th5469, xx5470, …, th5490).
theorem th5498 (h : Facts) (s : ℕ) (hs : s < 3) : Sc ⟪((((((1 / 2 : ℝ) • (mV 0 1 V0 ((ten (oo 0) (oo 0)) + (1 / 2 : ℝ) • (xx1208 - xx1205 - tr (xx1208 - xx1205))))) + (mV 0 1 V0 ((xx701 0) + (1 / 2 : ℝ) • ((uG 0) - ((xx701 0) + (tr (xx701 0))))))) + ((kinQ oo ((xx701 0) + (tr (xx701 0)))) + (mAt 0 (Vn V0) (uG 0)))) + (((2 : ℝ) • (mAt 0 (JJ oo V0 2) (uG 0))) + (((1 / 2 : ℝ) * (((((2 : ℝ) * (hh oo V0 2)) + (gg oo V0 2 2)) + ((-1 : ℝ) * (Numerics.zrl 16))) + (ss oo V0 1 1 (uF 0)))) • (uG 0)))) + (1 / 2 : ℝ) • ((xx4191 0) - (xx4188 0) - tr ((xx4191 0) - (xx4188 0)))), (tst uG s)⟫ (Numerics.zr5496 s) (Numerics.zr5497 s) :=
  (Ob.ip (th4211 h 0 lt03) (th5235 h s hs) (th5450 h s hs) (th5471 h) (th5488 h) (fa426 h) (fa86 h) :)
theorem th5499 (h : Facts) (s : ℕ) (hs : s < 3) : nm 0 1 (tst uG s) ≤ (Numerics.zr5236 s) :=
  (Wk.le (th5237 h s hs) :)
theorem th5500 (h : Facts) : Ob (n := 2) 0 (1 : ℝ) xx5489 (GS.mk Numerics.zn4181 (Numerics.zW4182 0) Numerics.zM4183) (0 : ℝ) :=
  (Rep.ob (th5490 h) 0 (1 : ℝ) :)
theorem th5504 (h : Facts) : Ob (n := 2) 0 (1 : ℝ) xx5489 (GS.mk Numerics.zn4181 (Numerics.zW5502 0) Numerics.zM5503) (0 : ℝ) := …  -- left out, as it's much like another proof
theorem th5509 (h : Facts) : Ob (n := 2) 0 (1 : ℝ) xx5489 (GS.mk Numerics.zn5505 (Numerics.zW5506 0) Numerics.zM5507) (Numerics.zr5508 0) :=
  (Ob.cmpr (th5504 h) (cls5148 h 25 (by decide) 0 Nat.one_pos (th3 h) (dsp5148_25 0)) :)
theorem th5514 (h : Facts) : Ob (n := 2) 0 (1 : ℝ) xx5489 (GS.mk Numerics.zn5510 (Numerics.zW5511 0) Numerics.zM5512) (Numerics.zr5513 0) :=
  (Ob.cmpr (th5509 h) (cls5148 h 26 (by decide) 0 Nat.one_pos (th3 h) (dsp5148_26 0)) :)
theorem th5516 (h : Facts) : Wk (n := 2) 0 (1 : ℝ) xx5489 (Numerics.zr5515 0) := …  -- left out, as it's much like another proof
theorem th5524 (h : Facts) (s : ℕ) (hs : s < 3) : Sc ⟪((((((((ring V0 (oo 0) (mAt 0 xx88 (mAt 0 xx279 (xx3049 0)))) + (ring V0 (oo 0) (mAt 0 (oo 1) (((((2 : ℝ) • ((tr (uw 0)) - (tr (xx963 0)))) + ((-1 : ℝ) • ((uw 0) - (xx963 0)))) + ((((2 : ℝ) • (tr (xx963 0))) + ((-1 : ℝ) • (xx963 0))) - (xx3049 0))) - 0)))) + ((-1 : ℝ) • (rg oo V0 1 1 (uG 0)))) + ((-1 : ℝ) • (mAt 0 (JJ oo V0 1) (uw 0)))) + ((-1 : ℝ) • (mAt 0 (JJ oo V0 1) (tr (uw 0))))) + (((1 / 2 : ℝ) * ((gg oo V0 1 1) + (ss oo V0 1 1 (uG 0)))) • (uF 0))) + ((-1 : ℝ) • (((hh oo V0 1) + (gg oo V0 1 2)) • (uw 0)))) + ((-1 : ℝ) • (cmp (uF 0) (rg oo V0 1 1 (uG 0))))), (tst uG s)⟫ (Numerics.zr5522 s) (Numerics.zr5523 s) :=
  (Ob.ip (th4185 h 0 lt03) (th5235 h s hs) (th5499 h s hs) (th5490 h) (th5516 h) (fa429 h) (fa86 h) :)

-- Left out here: 15 repetitive declarations (th5527, th5528, xx5529, …, th5567).
theorem th5575 (h : Facts) (s : ℕ) (hs : s < 3) : Sc ⟪((((((1 / 2 : ℝ) • (mV 0 1 V0 ((ten (oo 1) (oo 1)) + (1 / 2 : ℝ) • (xx1270 - xx1267 - tr (xx1270 - xx1267))))) + (mV 0 1 V0 ((xx832 0) + (1 / 2 : ℝ) • ((uF 0) - ((xx832 0) + (tr (xx832 0))))))) + ((kinQ oo ((xx832 0) + (tr (xx832 0)))) + (mAt 0 (Vn V0) (uF 0)))) + (((2 : ℝ) • (mAt 0 (JJ oo V0 0) (uF 0))) + (((1 / 2 : ℝ) * (((((2 : ℝ) * (hh oo V0 0)) + (gg oo V0 0 0)) + ((-1 : ℝ) * (Numerics.zrl 16))) + (ss oo V0 0 0 (uG 0)))) • (uF 0)))) + (1 / 2 : ℝ) • ((xx4518 0) - (xx4515 0) - tr ((xx4518 0) - (xx4515 0)))), (tst uF s)⟫ (Numerics.zr5573 s) (Numerics.zr5574 s) :=
  (Ob.ip (th4538 h 0 lt03) (th5292 h s hs) (th5453 h s hs) (th5530 h) (th5565 h) (fa436 h) (fa103 h) :)
theorem th5576 (h : Facts) (s : ℕ) (hs : s < 3) : nm 0 1 (tst uF s) ≤ (Numerics.zr5293 s) :=
  (Wk.le (th5294 h s hs) :)
theorem th5577 (h : Facts) : Ob (n := 2) 0 (1 : ℝ) xx5566 (GS.mk Numerics.zn4508 (Numerics.zW4509 0) Numerics.zM4510) (0 : ℝ) :=
  (Rep.ob (th5567 h) 0 (1 : ℝ) :)
theorem th5581 (h : Facts) : Ob (n := 2) 0 (1 : ℝ) xx5566 (GS.mk Numerics.zn4508 (Numerics.zW5579 0) Numerics.zM5580) (0 : ℝ) := …  -- left out, as it's much like another proof
theorem th5586 (h : Facts) : Ob (n := 2) 0 (1 : ℝ) xx5566 (GS.mk Numerics.zn5582 (Numerics.zW5583 0) Numerics.zM5584) (Numerics.zr5585 0) :=
  (Ob.cmpr (th5581 h) (cls5148 h 33 (by decide) 0 Nat.one_pos (th3 h) (dsp5148_33 0)) :)
theorem th5591 (h : Facts) : Ob (n := 2) 0 (1 : ℝ) xx5566 (GS.mk Numerics.zn5587 (Numerics.zW5588 0) Numerics.zM5589) (Numerics.zr5590 0) :=
  (Ob.cmpr (th5586 h) (cls5148 h 34 (by decide) 0 Nat.one_pos (th3 h) (dsp5148_34 0)) :)
theorem th5593 (h : Facts) : Wk (n := 2) 0 (1 : ℝ) xx5566 (Numerics.zr5592 0) := …  -- left out, as it's much like another proof
theorem th5601 (h : Facts) (s : ℕ) (hs : s < 3) : Sc ⟪((((((((ring V0 (oo 1) (mAt 0 xx88 (mAt 0 xx271 (xx2925 0)))) + (ring V0 (oo 1) (mAt 0 (oo 0) (((((2 : ℝ) • ((uw 0) - (xx963 0))) + ((-1 : ℝ) • ((tr (uw 0)) - (tr (xx963 0))))) + ((((2 : ℝ) • (xx963 0)) + ((-1 : ℝ) • (tr (xx963 0)))) - (xx2925 0))) - 0)))) + ((-1 : ℝ) • (rg oo V0 0 0 (uF 0)))) + ((-1 : ℝ) • (mAt 0 (JJ oo V0 1) (tr (uw 0))))) + ((-1 : ℝ) • (mAt 0 (JJ oo V0 1) (uw 0)))) + (((1 / 2 : ℝ) * ((gg oo V0 1 1) + (ss oo V0 0 0 (uF 0)))) • (uG 0))) + ((-1 : ℝ) • (((hh oo V0 1) + (gg oo V0 1 0)) • (tr (uw 0))))) + ((-1 : ℝ) • (cmp (uG 0) (rg oo V0 0 0 (uF 0))))), (tst uF s)⟫ (Numerics.zr5599 s) (Numerics.zr5600 s) :=
  (Ob.ip (th4512 h 0 lt03) (th5292 h s hs) (th5576 h s hs) (th5567 h) (th5593 h) (fa439 h) (fa103 h) :)

-- Left out here: 15 repetitive declarations (th5604, th5605, xx5606, …, th5644).
theorem th5654 (h : Facts) (s : ℕ) (hs : s < 3) : Sc ⟪(((((((kinQ oo (xx963 0)) + (mAt 0 (Vn V0) (uw 0))) + ((mAt 0 (JJ oo V0 0) (uw 0)) + (mAt 0 (JJ oo V0 2) (uw 0)))) + (tr (((kinQ oo (tr (xx963 0))) + (mAt 0 (Vn V0) (tr (uw 0)))) + ((mAt 0 (JJ oo V0 0) (tr (uw 0))) + (mAt 0 (JJ oo V0 2) (tr (uw 0))))))) + (KV oo V0 0 1)) + (mV 0 1 V0 (uw 0))) + (((((hh oo V0 0) + (hh oo V0 2)) + (gg oo V0 0 2)) + ((-1 : ℝ) * (Numerics.zrl 16))) • (uw 0))), ((4 : ℝ) • (tst uw s) - (2 : ℝ) • (tr (tst uw s)))⟫ (Numerics.zr5652 s) (Numerics.zr5653 s) :=
  (Ob.ip (th4945 h 0 lt03) (th5467 h s hs) (th5457 h s hs) (th5607 h) (th5642 h) (fa446 h) (fa447 h) :)
theorem th5655 (h : Facts) (s : ℕ) (hs : s < 3) : nm 0 1 ((4 : ℝ) • (tst uw s) - (2 : ℝ) • (tr (tst uw s))) ≤ (Numerics.zr5468 s) :=
  (Wk.le (th5469 h s hs) :)
theorem th5656 (h : Facts) : Ob (n := 2) 0 (1 : ℝ) xx5643 (GS.mk Numerics.zn4893 (Numerics.zW4894 0) Numerics.zM4895) (0 : ℝ) :=
  (Rep.ob (th5644 h) 0 (1 : ℝ) :)
theorem th5660 (h : Facts) : Ob (n := 2) 0 (1 : ℝ) xx5643 (GS.mk Numerics.zn4893 (Numerics.zW5658 0) Numerics.zM5659) (0 : ℝ) := …  -- left out, as it's much like another proof
theorem th5665 (h : Facts) : Ob (n := 2) 0 (1 : ℝ) xx5643 (GS.mk Numerics.zn5661 (Numerics.zW5662 0) Numerics.zM5663) (Numerics.zr5664 0) :=
  (Ob.cmpr (th5660 h) (cls5148 h 41 (by decide) 0 Nat.one_pos (th3 h) (dsp5148_41 0)) :)
theorem th5670 (h : Facts) : Ob (n := 2) 0 (1 : ℝ) xx5643 (GS.mk Numerics.zn5666 (Numerics.zW5667 0) Numerics.zM5668) (Numerics.zr5669 0) :=
  (Ob.cmpr (th5665 h) (cls5148 h 42 (by decide) 0 Nat.one_pos (th3 h) (dsp5148_42 0)) :)
theorem th5672 (h : Facts) : Wk (n := 2) 0 (1 : ℝ) xx5643 (Numerics.zr5671 0) := …  -- left out, as it's much like another proof
theorem th5680 (h : Facts) (s : ℕ) (hs : s < 3) : Sc ⟪(((((((((((ring V0 (oo 0) (mAt 0 xx88 (mAt 0 xx271 (xx3153 0)))) + (ring V0 (oo 0) (mAt 0 (oo 0) (((((1 : ℝ) • ((uw 0) - (xx963 0))) + ((-1 : ℝ) • ((tr (uw 0)) - (tr (xx963 0))))) + ((((1 : ℝ) • (xx963 0)) + ((-1 : ℝ) • (tr (xx963 0)))) - (xx3153 0))) - 0)))) + ((-1 : ℝ) • ((ring V0 (oo 1) (mAt 0 xx88 (mAt 0 xx279 (xx3258 0)))) + (ring V0 (oo 1) (mAt 0 (oo 1) ((((1 : ℝ) • ((uw 0) - (xx963 0))) + (((1 : ℝ) • (xx963 0)) - (xx3258 0))) - 0)))))) + (rg oo V0 0 1 (uF 0))) + (tr ((((ring V0 (oo 1) (mAt 0 xx88 ((mAt 0 xx279 (xx3373 0)) + (mAt 0 xx271 (xx3395 0))))) + (ring V0 (oo 1) (mAt 0 (oo 1) (((((1 : ℝ) • ((tr (uw 0)) - (tr (xx963 0)))) + ((-1 : ℝ) • ((uw 0) - (xx963 0)))) + ((((1 : ℝ) • (tr (xx963 0))) + ((-1 : ℝ) • (xx963 0))) - (xx3373 0))) - 0)))) + (ring V0 (oo 1) (mAt 0 (oo 0) ((((1 : ℝ) • ((uG 0) - ((xx701 0) + (tr (xx701 0))))) + (((1 : ℝ) • ((xx701 0) + (tr (xx701 0)))) - (xx3395 0))) - 0)))) + ((-1 : ℝ) • ((ring V0 (oo 0) (mAt 0 xx88 (mAt 0 xx271 (xx3510 0)))) + (ring V0 (oo 0) (mAt 0 (oo 0) ((((1 : ℝ) • ((tr (uw 0)) - (tr (xx963 0)))) + (((1 : ℝ) • (tr (xx963 0))) - (xx3510 0))) - 0)))))))) + ((-1 : ℝ) • ((mAt 0 (JJ oo V0 1) (uG 0)) + (mAt 0 (JJ oo V0 1) (uF 0))))) + ((-1 : ℝ) • (tr ((mAt 0 (JJ oo V0 1) (uG 0)) + (mAt 0 (JJ oo V0 1) (uF 0)))))) + ((gg oo V0 1 1) • (tr (uw 0)))) + ((-1 : ℝ) • ((((hh oo V0 1) + (gg oo V0 1 2)) + (ss oo V0 0 1 (uF 0))) • (uG 0)))) + ((-1 : ℝ) • ((((hh oo V0 1) + (gg oo V0 1 0)) + (ss oo V0 0 1 (uG 0))) • (uF 0)))) + ((cmp (uG 0) (rg oo V0 0 1 (uF 0))) + (cmp (uF 0) (rg oo V0 0 1 (uG 0))))), ((4 : ℝ) • (tst uw s) - (2 : ℝ) • (tr (tst uw s)))⟫ (Numerics.zr5678 s) (Numerics.zr5679 s) :=
  (Ob.ip (th4897 h 0 lt03) (th5467 h s hs) (th5655 h s hs) (th5644 h) (th5672 h) (fa450 h) (fa447 h) :)
theorem th5683 (h : Facts) (s : ℕ) (hs : s < 3) : Sc (⟪(((((((kinQ oo (xx963 0)) + (mAt 0 (Vn V0) (uw 0))) + ((mAt 0 (JJ oo V0 0) (uw 0)) + (mAt 0 (JJ oo V0 2) (uw 0)))) + (tr (((kinQ oo (tr (xx963 0))) + (mAt 0 (Vn V0) (tr (uw 0)))) + ((mAt 0 (JJ oo V0 0) (tr (uw 0))) + (mAt 0 (JJ oo V0 2) (tr (uw 0))))))) + (KV oo V0 0 1)) + (mV 0 1 V0 (uw 0))) + (((((hh oo V0 0) + (hh oo V0 2)) + (gg oo V0 0 2)) + ((-1 : ℝ) * (Numerics.zrl 16))) • (uw 0))), ((4 : ℝ) • (tst uw s) - (2 : ℝ) • (tr (tst uw s)))⟫ + ⟪(((((((((((ring V0 (oo 0) (mAt 0 xx88 (mAt 0 xx271 (xx3153 0)))) + (ring V0 (oo 0) (mAt 0 (oo 0) (((((1 : ℝ) • ((uw 0) - (xx963 0))) + ((-1 : ℝ) • ((tr (uw 0)) - (tr (xx963 0))))) + ((((1 : ℝ) • (xx963 0)) + ((-1 : ℝ) • (tr (xx963 0)))) - (xx3153 0))) - 0)))) + ((-1 : ℝ) • ((ring V0 (oo 1) (mAt 0 xx88 (mAt 0 xx279 (xx3258 0)))) + (ring V0 (oo 1) (mAt 0 (oo 1) ((((1 : ℝ) • ((uw 0) - (xx963 0))) + (((1 : ℝ) • (xx963 0)) - (xx3258 0))) - 0)))))) + (rg oo V0 0 1 (uF 0))) + (tr ((((ring V0 (oo 1) (mAt 0 xx88 ((mAt 0 xx279 (xx3373 0)) + (mAt 0 xx271 (xx3395 0))))) + (ring V0 (oo 1) (mAt 0 (oo 1) (((((1 : ℝ) • ((tr (uw 0)) - (tr (xx963 0)))) + ((-1 : ℝ) • ((uw 0) - (xx963 0)))) + ((((1 : ℝ) • (tr (xx963 0))) + ((-1 : ℝ) • (xx963 0))) - (xx3373 0))) - 0)))) + (ring V0 (oo 1) (mAt 0 (oo 0) ((((1 : ℝ) • ((uG 0) - ((xx701 0) + (tr (xx701 0))))) + (((1 : ℝ) • ((xx701 0) + (tr (xx701 0)))) - (xx3395 0))) - 0)))) + ((-1 : ℝ) • ((ring V0 (oo 0) (mAt 0 xx88 (mAt 0 xx271 (xx3510 0)))) + (ring V0 (oo 0) (mAt 0 (oo 0) ((((1 : ℝ) • ((tr (uw 0)) - (tr (xx963 0)))) + (((1 : ℝ) • (tr (xx963 0))) - (xx3510 0))) - 0)))))))) + ((-1 : ℝ) • ((mAt 0 (JJ oo V0 1) (uG 0)) + (mAt 0 (JJ oo V0 1) (uF 0))))) + ((-1 : ℝ) • (tr ((mAt 0 (JJ oo V0 1) (uG 0)) + (mAt 0 (JJ oo V0 1) (uF 0)))))) + ((gg oo V0 1 1) • (tr (uw 0)))) + ((-1 : ℝ) • ((((hh oo V0 1) + (gg oo V0 1 2)) + (ss oo V0 0 1 (uF 0))) • (uG 0)))) + ((-1 : ℝ) • ((((hh oo V0 1) + (gg oo V0 1 0)) + (ss oo V0 0 1 (uG 0))) • (uF 0)))) + ((cmp (uG 0) (rg oo V0 0 1 (uF 0))) + (cmp (uF 0) (rg oo V0 0 1 (uG 0))))), ((4 : ℝ) • (tst uw s) - (2 : ℝ) • (tr (tst uw s)))⟫) (Numerics.zr5681 s) (Numerics.zr5682 s) :=
  (Sc.add (th5654 h s hs) (th5680 h s hs) :)
theorem th5684 (h : Facts) (s : ℕ) (hs : s < 3) : Sc ⟪(((((((kinQ oo (xx963 0)) + (mAt 0 (Vn V0) (uw 0))) + ((mAt 0 (JJ oo V0 0) (uw 0)) + (mAt 0 (JJ oo V0 2) (uw 0)))) + (tr (((kinQ oo (tr (xx963 0))) + (mAt 0 (Vn V0) (tr (uw 0)))) + ((mAt 0 (JJ oo V0 0) (tr (uw 0))) + (mAt 0 (JJ oo V0 2) (tr (uw 0))))))) + (KV oo V0 0 1)) + (mV 0 1 V0 (uw 0))) + (((((hh oo V0 0) + (hh oo V0 2)) + (gg oo V0 0 2)) + ((-1 : ℝ) * (Numerics.zrl 16))) • (uw 0))) + (((((((((((ring V0 (oo 0) (mAt 0 xx88 (mAt 0 xx271 (xx3153 0)))) + (ring V0 (oo 0) (mAt 0 (oo 0) (((((1 : ℝ) • ((uw 0) - (xx963 0))) + ((-1 : ℝ) • ((tr (uw 0)) - (tr (xx963 0))))) + ((((1 : ℝ) • (xx963 0)) + ((-1 : ℝ) • (tr (xx963 0)))) - (xx3153 0))) - 0)))) + ((-1 : ℝ) • ((ring V0 (oo 1) (mAt 0 xx88 (mAt 0 xx279 (xx3258 0)))) + (ring V0 (oo 1) (mAt 0 (oo 1) ((((1 : ℝ) • ((uw 0) - (xx963 0))) + (((1 : ℝ) • (xx963 0)) - (xx3258 0))) - 0)))))) + (rg oo V0 0 1 (uF 0))) + (tr ((((ring V0 (oo 1) (mAt 0 xx88 ((mAt 0 xx279 (xx3373 0)) + (mAt 0 xx271 (xx3395 0))))) + (ring V0 (oo 1) (mAt 0 (oo 1) (((((1 : ℝ) • ((tr (uw 0)) - (tr (xx963 0)))) + ((-1 : ℝ) • ((uw 0) - (xx963 0)))) + ((((1 : ℝ) • (tr (xx963 0))) + ((-1 : ℝ) • (xx963 0))) - (xx3373 0))) - 0)))) + (ring V0 (oo 1) (mAt 0 (oo 0) ((((1 : ℝ) • ((uG 0) - ((xx701 0) + (tr (xx701 0))))) + (((1 : ℝ) • ((xx701 0) + (tr (xx701 0)))) - (xx3395 0))) - 0)))) + ((-1 : ℝ) • ((ring V0 (oo 0) (mAt 0 xx88 (mAt 0 xx271 (xx3510 0)))) + (ring V0 (oo 0) (mAt 0 (oo 0) ((((1 : ℝ) • ((tr (uw 0)) - (tr (xx963 0)))) + (((1 : ℝ) • (tr (xx963 0))) - (xx3510 0))) - 0)))))))) + ((-1 : ℝ) • ((mAt 0 (JJ oo V0 1) (uG 0)) + (mAt 0 (JJ oo V0 1) (uF 0))))) + ((-1 : ℝ) • (tr ((mAt 0 (JJ oo V0 1) (uG 0)) + (mAt 0 (JJ oo V0 1) (uF 0)))))) + ((gg oo V0 1 1) • (tr (uw 0)))) + ((-1 : ℝ) • ((((hh oo V0 1) + (gg oo V0 1 2)) + (ss oo V0 0 1 (uF 0))) • (uG 0)))) + ((-1 : ℝ) • ((((hh oo V0 1) + (gg oo V0 1 0)) + (ss oo V0 0 1 (uG 0))) • (uF 0)))) + ((cmp (uG 0) (rg oo V0 0 1 (uF 0))) + (cmp (uF 0) (rg oo V0 0 1 (uG 0))))), ((4 : ℝ) • (tst uw s) - (2 : ℝ) • (tr (tst uw s)))⟫ (Numerics.zr5681 s) (Numerics.zr5682 s) :=
  by exact Sc.cg (th5683 h s hs) ((inner_add_left _ _ _).symm)
theorem th5685 (h : Facts) (s : ℕ) (hs : s < 3) : Sc ⟪Rd oo V0 (Numerics.zrl 16) 0 1 (uG 0) (uF 0) (uw 0), (tst uG s)⟫ (Numerics.zr5525 s) (Numerics.zr5526 s) :=
  by exact Sc.cg (th5528 h s hs) (ip_sym ((th5231 h s hs) ▸ orth_Q2 (on2 h) _ : Orth oo (tst uG s)) (by simp only [tst, map_sub, map_smul, (th1188 h s hs).tG, (th1188 h s hs).tF, (th1188 h 0 lt03).tG, (th1188 h 0 lt03).tF]) (by have e : ∀ u, tr (Q2 oo (mV 0 1 V0 u)) = Q2 oo (mV 0 1 V0 (tr u)) := fun u => (by rw [← Q2_tr, tr_mV (th36 h).even]); simp only [Rd, e, tr_tr, map_add, map_sub, map_neg, map_smul, map_zero, LinearMap.add_apply, LinearMap.sub_apply, LinearMap.smul_apply, LinearMap.zero_apply, Nat.reduceMul, Q1_o (on2 h) two_pos, Q1_o (on2 h) one_lt_two, rg, mAt_gf (th273 h), mAt_gf (th281 h), Q2_tr, Q2_ten, sym_eq, KV, h1, tr_tr, tr_ten, (th1188 h 0 lt03).tG, (th1188 h 0 lt03).tF, (th1188 h 0 lt03).tG, (th1188 h 0 lt03).tF, kinQ_eq (on2 h) (th772 h 0 lt03), kinQ_eq (on2 h) (th905 h 0 lt03), kinQ_eq (on2 h) (th1079 h 0 lt03), kinQ_eq (on2 h) (th1136 h 0 lt03)]; module))
theorem th5688 (h : Facts) (s : ℕ) (hs : s < 3) : Sc ((2 : ℝ) * ⟪Rd oo V0 (Numerics.zrl 16) 0 1 (uG 0) (uF 0) (uw 0), (tst uG s)⟫) (Numerics.zr5686 s) (Numerics.zr5687 s) :=
  (Sc.sc (th5685 h s hs) (2 : ℝ) :)
theorem th5689 (h : Facts) (s : ℕ) (hs : s < 3) : Sc ⟪Rd oo V0 (Numerics.zrl 16) 1 0 (uF 0) (uG 0) (tr (uw 0)), (tst uF s)⟫ (Numerics.zr5602 s) (Numerics.zr5603 s) := …  -- left out, as it's much like another proof
theorem th5692 (h : Facts) (s : ℕ) (hs : s < 3) : Sc ((2 : ℝ) * ⟪Rd oo V0 (Numerics.zrl 16) 1 0 (uF 0) (uG 0) (tr (uw 0)), (tst uF s)⟫) (Numerics.zr5690 s) (Numerics.zr5691 s) :=
  (Sc.sc (th5689 h s hs) (2 : ℝ) :)
theorem th5695 (h : Facts) (s : ℕ) (hs : s < 3) : Sc (((2 : ℝ) * ⟪Rd oo V0 (Numerics.zrl 16) 0 1 (uG 0) (uF 0) (uw 0), (tst uG s)⟫) + ((2 : ℝ) * ⟪Rd oo V0 (Numerics.zrl 16) 1 0 (uF 0) (uG 0) (tr (uw 0)), (tst uF s)⟫)) (Numerics.zr5693 s) (Numerics.zr5694 s) :=
  (Sc.add (th5688 h s hs) (th5692 h s hs) :)
theorem th5696 (h : Facts) (s : ℕ) (hs : s < 3) : Sc ⟪Rw oo V0 (Numerics.zrl 16) (uG 0) (uF 0) (uw 0), (4 : ℝ) • (tst uw s) - (2 : ℝ) • (tr (tst uw s))⟫ (Numerics.zr5681 s) (Numerics.zr5682 s) :=
  by exact Sc.cg (th5684 h s hs) (ip_Q2 (o := oo) (by simp only [Rw, tr_tr, map_add, map_sub, map_neg, map_smul, map_zero, LinearMap.add_apply, LinearMap.sub_apply, LinearMap.smul_apply, LinearMap.zero_apply, Nat.reduceMul, Q1_o (on2 h) two_pos, Q1_o (on2 h) one_lt_two, rg, mAt_gf (th273 h), mAt_gf (th281 h), Q2_tr, Q2_ten, sym_eq, KV, h1, tr_tr, tr_ten, (th1188 h 0 lt03).tG, (th1188 h 0 lt03).tF, (th1188 h 0 lt03).tG, (th1188 h 0 lt03).tF, kinQ_eq (on2 h) (th772 h 0 lt03), kinQ_eq (on2 h) (th905 h 0 lt03), kinQ_eq (on2 h) (th1079 h 0 lt03), kinQ_eq (on2 h) (th1136 h 0 lt03)]; module) ((Orth.smul ((th5347 h s hs) ▸ orth_Q2 (on2 h) _ : Orth oo (tst uw s)) 4).sub ((Orth.tr ((th5347 h s hs) ▸ orth_Q2 (on2 h) _ : Orth oo (tst uw s))).smul 2)))
theorem th5699 (h : Facts) (s : ℕ) (hs : s < 3) : Sc ((((2 : ℝ) * ⟪Rd oo V0 (Numerics.zrl 16) 0 1 (uG 0) (uF 0) (uw 0), (tst uG s)⟫) + ((2 : ℝ) * ⟪Rd oo V0 (Numerics.zrl 16) 1 0 (uF 0) (uG 0) (tr (uw 0)), (tst uF s)⟫)) + ⟪Rw oo V0 (Numerics.zrl 16) (uG 0) (uF 0) (uw 0), (4 : ℝ) • (tst uw s) - (2 : ℝ) • (tr (tst uw s))⟫) (Numerics.zr5697 s) (Numerics.zr5698 s) :=
  (Sc.add (th5695 h s hs) (th5696 h s hs) :)
theorem th5702 (h : Facts) (s : ℕ) (hs : s < 3) : Ob (n := 2) 0 (1 : ℝ) ((4 : ℝ) • (uw s)) (GS.mk Numerics.zn962 (Numerics.zW5700 s) Numerics.zT2_965) (Numerics.zr5701 s) :=
  (Ob.sc (th1083 h s hs) (4 : ℝ) :)
theorem th5705 (h : Facts) (s : ℕ) (hs : s < 3) : Ob (n := 2) 0 (1 : ℝ) ((-2 : ℝ) • (tr (uw s))) (GS.mk Numerics.zn962 (Numerics.zW5703 s) Numerics.zT2_1025) (Numerics.zr5704 s) :=
  (Ob.sc (th1140 h s hs) (-2 : ℝ) :)
theorem th5708 (h : Facts) (s : ℕ) (hs : s < 3) : Ob (n := 2) 0 (1 : ℝ) (((4 : ℝ) • (uw s)) + ((-2 : ℝ) • (tr (uw s)))) (GS.mk Numerics.zn2913 (Numerics.zW5706 s) Numerics.zM2915) (Numerics.zr5707 s) :=
  (Ob.add (th5702 h s hs) (th5705 h s hs) :)
theorem th5709 (h : Facts) (s : ℕ) (hs : s < 3) : Ob (n := 2) 0 (1 : ℝ) ((4 : ℝ) • (uw s) - (2 : ℝ) • (tr (uw s))) (GS.mk Numerics.zn2913 (Numerics.zW5706 s) Numerics.zM2915) (Numerics.zr5707 s) :=
  by exact Ob.cg (th5708 h s hs) (by module)
theorem th5711 (h : Facts) : Wk (n := 2) 0 (1 : ℝ) ((4 : ℝ) • (uw 0) - (2 : ℝ) • (tr (uw 0))) (Numerics.zr5710 0) :=
  (Ob.wk' (Ob.cmpr (th5709 h 0 lt03) (cls5148 h 44 (by decide) 0 Nat.one_pos (th3 h) (dsp5148_44 0))) (fa451 h) :)
theorem th5712 (h : Facts) : nm 0 1 ((4 : ℝ) • (uw 0) - (2 : ℝ) • (tr (uw 0))) ≤ (Numerics.zr5710 0) :=
  (Wk.le (th5711 h) :)
theorem th5715 (h : Facts) (s : ℕ) (hs : s < 3) : Ob (n := 2) 0 (1 : ℝ) ((ss oo V0 0 1 (uF s)) • (uG s)) (GS.mk Numerics.zn3606 (Numerics.zW5713 s) Numerics.zM3608) (Numerics.zr5714 s) :=
  (Ob.scA (th3610 h s hs) (th4838 h s hs) (th779 h s hs) :)
theorem th5718 (h : Facts) (s : ℕ) (hs : s < 3) : Ob (n := 2) 0 (1 : ℝ) ((-1 : ℝ) • ((ss oo V0 0 1 (uF s)) • (uG s))) (GS.mk Numerics.zn3606 (Numerics.zW5716 s) Numerics.zM3608) (Numerics.zr5717 s) :=
  (Ob.sc (th5715 h s hs) (-1 : ℝ) :)
theorem th5723 (h : Facts) (s : ℕ) (hs : s < 3) : Ob (n := 2) 0 (1 : ℝ) (((cmp (uG s) (rg oo V0 0 1 (uF s))) + (cmp (uF s) (rg oo V0 0 1 (uG s)))) + ((-1 : ℝ) • ((ss oo V0 0 1 (uF s)) • (uG s)))) (GS.mk Numerics.zn5719 (Numerics.zW5720 s) Numerics.zM5721) (Numerics.zr5722 s) :=
  (Ob.add (th3807 h s hs) (th5718 h s hs) :)
theorem th5726 (h : Facts) (s : ℕ) (hs : s < 3) : Ob (n := 2) 0 (1 : ℝ) ((ss oo V0 0 1 (uG s)) • (uF s)) (GS.mk Numerics.zn3613 (Numerics.zW5724 s) Numerics.zM3615) (Numerics.zr5725 s) :=
  (Ob.scA (th3617 h s hs) (th4859 h s hs) (th911 h s hs) :)
theorem th5729 (h : Facts) (s : ℕ) (hs : s < 3) : Ob (n := 2) 0 (1 : ℝ) ((-1 : ℝ) • ((ss oo V0 0 1 (uG s)) • (uF s))) (GS.mk Numerics.zn3613 (Numerics.zW5727 s) Numerics.zM3615) (Numerics.zr5728 s) :=
  (Ob.sc (th5726 h s hs) (-1 : ℝ) :)
theorem th5734 (h : Facts) (s : ℕ) (hs : s < 3) : Ob (n := 2) 0 (1 : ℝ) ((((cmp (uG s) (rg oo V0 0 1 (uF s))) + (cmp (uF s) (rg oo V0 0 1 (uG s)))) + ((-1 : ℝ) • ((ss oo V0 0 1 (uF s)) • (uG s)))) + ((-1 : ℝ) • ((ss oo V0 0 1 (uG s)) • (uF s)))) (GS.mk Numerics.zn5730 (Numerics.zW5731 s) Numerics.zM5732) (Numerics.zr5733 s) :=
  (Ob.add (th5723 h s hs) (th5729 h s hs) :)
theorem th5735 (h : Facts) (s : ℕ) (hs : s < 3) : Ob (n := 2) 0 (1 : ℝ) (Gw oo V0 (uG s) (uF s)) (GS.mk Numerics.zn5730 (Numerics.zW5731 s) Numerics.zM5732) (Numerics.zr5733 s) :=
  by exact Ob.cg (th5734 h s hs) (by rw [Gw]; /-> ⊢ (cmp (uG s)) (rg oo V0 0 1 (uF s)) + (cmp (uF s)) (rg oo V0 0 1 (uG s)) + -1 • ss oo V0 0 1 (uF s) • uG s + -1 • ss oo V0 0 1 (uG s) • uF s = (cmp (uG s)) (rg oo V0 0 1 (uF s)) + (cmp (uF s)) (rg oo V0 0 1 (uG s)) - ss oo V0 0 1 (uF s) • uG s - ss oo V0 0 1 (uG s) • uF s -/ module)
def xx5736 (s : ℕ) : Sw 2 := GS.sw 2 (GS.mk Numerics.zn5730 (Numerics.zW5731 s) Numerics.zM5732)
theorem th5737 (h : Facts) (s : ℕ) (hs : s < 3) : Rep (n := 2) (GS.mk Numerics.zn5730 (Numerics.zW5731 s) Numerics.zM5732) (xx5736 s) := …  -- left out, as it's much like another proof
attribute [irreducible] xx5736
theorem th5738 (h : Facts) (s : ℕ) (hs : s < 3) : Ob (n := 2) 0 (1 : ℝ) (xx5736 s) (GS.mk Numerics.zn5730 (Numerics.zW5731 s) Numerics.zM5732) (0 : ℝ) :=
  (Rep.ob (th5737 h s hs) 0 (1 : ℝ) :)
theorem th5740 (h : Facts) (s : ℕ) (hs : s < 3) : Wk (n := 2) 0 (1 : ℝ) (xx5736 s) (Numerics.zr5739 s) := …  -- left out, as it's much like another proof
theorem th5749 (h : Facts) (s : ℕ) (hs : s < 3) : Sc ⟪(Gw oo V0 (uG s) (uF s)), ((4 : ℝ) • (uw 0) - (2 : ℝ) • (tr (uw 0)))⟫ (Numerics.zr5747 s) (Numerics.zr5748 s) :=
  (Ob.ip (th5735 h s hs) (th5709 h 0 lt03) (th5712 h) (th5737 h s hs) (th5740 h s hs) (fa454 h) (fa447 h) :)
def xx5750 (s : ℕ) : Sw 2 := GS.sw 2 (GS.mk Numerics.zn705 (Numerics.zU709 s) Numerics.zT2_710)
theorem th5751 (h : Facts) (s : ℕ) (hs : s < 3) : Rep (n := 2) (GS.mk Numerics.zn705 (Numerics.zU709 s) Numerics.zT2_710) (xx5750 s) := …  -- left out, as it's much like another proof
attribute [irreducible] xx5750
theorem th5752 (h : Facts) (s : ℕ) (hs : s < 3) : Ob (n := 2) 0 (1 : ℝ) (xx5750 s) (GS.mk Numerics.zn705 (Numerics.zU709 s) Numerics.zT2_710) (0 : ℝ) :=
  (Rep.ob (th5751 h s hs) 0 (1 : ℝ) :)
theorem th5754 (h : Facts) (s : ℕ) (hs : s < 3) : Wk (n := 2) 0 (1 : ℝ) (xx5750 s) (Numerics.zr5753 s) := …  -- left out, as it's much like another proof
theorem th5760 (h : Facts) (s : ℕ) (hs : s < 3) : Sc ⟪(uG s), (tst uF s)⟫ (Numerics.zr5758 s) (Numerics.zr5759 s) :=
  (Ob.ip (th776 h s hs) (th5292 h s hs) (th5576 h s hs) (th5751 h s hs) (th5754 h s hs) (fa86 h) (fa103 h) :)
theorem th5761 (h : Facts) : nm 0 1 (uF 0) ≤ (Numerics.zr910 0) :=
  (Wk.le (th911 h 0 lt03) :)
def xx5762 : Sw 2 := GS.sw 2 (GS.mk Numerics.zn836 (Numerics.zU840 0) Numerics.zT2_841)
theorem th5763 (h : Facts) : Rep (n := 2) (GS.mk Numerics.zn836 (Numerics.zU840 0) Numerics.zT2_841) xx5762 := …  -- left out, as it's much like another proof
attribute [irreducible] xx5762
theorem th5764 (h : Facts) : Ob (n := 2) 0 (1 : ℝ) xx5762 (GS.mk Numerics.zn836 (Numerics.zU840 0) Numerics.zT2_841) (0 : ℝ) :=
  (Rep.ob (th5763 h) 0 (1 : ℝ) :)
theorem th5766 (h : Facts) : Wk (n := 2) 0 (1 : ℝ) xx5762 (Numerics.zr5765 0) := …  -- left out, as it's much like another proof
theorem th5772 (h : Facts) : Sc ⟪(uF 0), (uF 0)⟫ (Numerics.zr5770 0) (Numerics.zr5771 0) :=
  (Ob.ip (th909 h 0 lt03) (th909 h 0 lt03) (th5761 h) (th5763 h) (th5766 h) (fa103 h) (fa103 h) :)
theorem th5773 (h : Facts) : nm 0 1 (uG 0) ≤ (Numerics.zr778 0) :=
  (Wk.le (th779 h 0 lt03) :)
def xx5774 : Sw 2 := GS.sw 2 (GS.mk Numerics.zn705 (Numerics.zU709 0) Numerics.zT2_710)
theorem th5775 (h : Facts) : Rep (n := 2) (GS.mk Numerics.zn705 (Numerics.zU709 0) Numerics.zT2_710) xx5774 := …  -- left out, as it's much like another proof
attribute [irreducible] xx5774
theorem th5776 (h : Facts) : Ob (n := 2) 0 (1 : ℝ) xx5774 (GS.mk Numerics.zn705 (Numerics.zU709 0) Numerics.zT2_710) (0 : ℝ) :=
  (Rep.ob (th5775 h) 0 (1 : ℝ) :)
theorem th5778 (h : Facts) : Wk (n := 2) 0 (1 : ℝ) xx5774 (Numerics.zr5777 0) := …  -- left out, as it's much like another proof
theorem th5784 (h : Facts) : Sc ⟪(uG 0), (uG 0)⟫ (Numerics.zr5782 0) (Numerics.zr5783 0) := …  -- left out, as it's much like another proof
def xx5785 : Sw 2 := GS.sw 2 (GS.mk Numerics.zn962 (Numerics.zd960 0) Numerics.zT2_965)
theorem th5786 (h : Facts) : Rep (n := 2) (GS.mk Numerics.zn962 (Numerics.zd960 0) Numerics.zT2_965) xx5785 := …  -- left out, as it's much like another proof
attribute [irreducible] xx5785
theorem th5787 (h : Facts) : Ob (n := 2) 0 (1 : ℝ) xx5785 (GS.mk Numerics.zn962 (Numerics.zd960 0) Numerics.zT2_965) (0 : ℝ) :=
  (Rep.ob (th5786 h) 0 (1 : ℝ) :)
theorem th5789 (h : Facts) : Wk (n := 2) 0 (1 : ℝ) xx5785 (Numerics.zr5788 0) := …  -- left out, as it's much like another proof
theorem th5795 (h : Facts) : Sc ⟪(uw 0), ((4 : ℝ) • (uw 0) - (2 : ℝ) • (tr (uw 0)))⟫ (Numerics.zr5793 0) (Numerics.zr5794 0) :=
  (Ob.ip (th1083 h 0 lt03) (th5709 h 0 lt03) (th5712 h) (th5786 h) (th5789 h) (fa125 h) (fa447 h) :)
theorem th5800 (h : Facts) : Ob (n := 2) 0 (1 : ℝ) (uG 0) (GS.mk Numerics.zn5796 (Numerics.zW5797 0) Numerics.zM5798) (Numerics.zr5799 0) :=
  (Ob.cmpr (th776 h 0 lt03) (cls5148 h 50 (by decide) 0 Nat.one_pos (th3 h) (dsp5148_50 0)) :)
theorem th5802 (h : Facts) : Wk (n := 2) 0 (1 : ℝ) (uG 0) (Numerics.zr5801 0) :=
  (Ob.wk' (Ob.cmpr (th5800 h) (cls5148 h 51 (by decide) 0 Nat.one_pos (th3 h) (dsp5148_51 0))) (fa459 h) :)
theorem th5807 (h : Facts) : Ob (n := 2) 0 (1 : ℝ) (uF 0) (GS.mk Numerics.zn5803 (Numerics.zW5804 0) Numerics.zM5805) (Numerics.zr5806 0) :=
  (Ob.cmpr (th909 h 0 lt03) (cls5148 h 52 (by decide) 0 Nat.one_pos (th3 h) (dsp5148_52 0)) :)
theorem th5809 (h : Facts) : Wk (n := 2) 0 (1 : ℝ) (uF 0) (Numerics.zr5808 0) :=
  (Ob.wk' (Ob.cmpr (th5807 h) (cls5148 h 53 (by decide) 0 Nat.one_pos (th3 h) (dsp5148_53 0))) (fa460 h) :)
theorem th5819 (h : Facts) : Ob (n := 2) 0 (1 : ℝ) (cmp (uG 0) (uG 0)) (GS.mk Numerics.zn5813 (Numerics.zW5816 0) Numerics.zM5817) (Numerics.zr5818 0) :=
  (Ob.bil cmp cmp_norm (th5800 h) (th5800 h) (th5802 h) (th5802 h) (fun _ _ r t => Rep.cmp r t (fa461 h)) :)
theorem th5823 (h : Facts) : Ob (n := 2) 0 (1 : ℝ) (cmp (uG 0) (uG 0)) (GS.mk Numerics.zn5813 (Numerics.zW5821 0) Numerics.zM5822) (Numerics.zr5818 0) := …  -- left out, as it's much like another proof
theorem th5828 (h : Facts) : Ob (n := 2) 0 (1 : ℝ) (cmp (uG 0) (uG 0)) (GS.mk Numerics.zn5824 (Numerics.zW5825 0) Numerics.zM5826) (Numerics.zr5827 0) :=
  (Ob.cmpr (th5823 h) (cls5148 h 54 (by decide) 0 Nat.one_pos (th3 h) (dsp5148_54 0)) :)
theorem th5833 (h : Facts) : Ob (n := 2) 0 (1 : ℝ) (cmp (uG 0) (uG 0)) (GS.mk Numerics.zn5829 (Numerics.zW5830 0) Numerics.zM5831) (Numerics.zr5832 0) :=
  (Ob.cmpr (th5828 h) (cls5148 h 55 (by decide) 0 Nat.one_pos (th3 h) (dsp5148_55 0)) :)
theorem th5835 (h : Facts) : Wk (n := 2) 0 (1 : ℝ) (cmp (uG 0) (uG 0)) (Numerics.zr5834 0) :=
  (Ob.wk' (Ob.cmpr (th5833 h) (cls5148 h 56 (by decide) 0 Nat.one_pos (th3 h) (dsp5148_56 0))) (fa463 h) :)
theorem th5845 (h : Facts) : Ob (n := 2) 0 (1 : ℝ) (cmp (uF 0) (uF 0)) (GS.mk Numerics.zn5839 (Numerics.zW5842 0) Numerics.zM5843) (Numerics.zr5844 0) := …  -- left out, as it's much like another proof
theorem th5849 (h : Facts) : Ob (n := 2) 0 (1 : ℝ) (cmp (uF 0) (uF 0)) (GS.mk Numerics.zn5839 (Numerics.zW5847 0) Numerics.zM5848) (Numerics.zr5844 0) := …  -- left out, as it's much like another proof
theorem th5854 (h : Facts) : Ob (n := 2) 0 (1 : ℝ) (cmp (uF 0) (uF 0)) (GS.mk Numerics.zn5850 (Numerics.zW5851 0) Numerics.zM5852) (Numerics.zr5853 0) :=
  (Ob.cmpr (th5849 h) (cls5148 h 57 (by decide) 0 Nat.one_pos (th3 h) (dsp5148_57 0)) :)
theorem th5858 (h : Facts) : Ob (n := 2) 0 (1 : ℝ) (cmp (uF 0) (uF 0)) (GS.mk Numerics.zn5850 (Numerics.zW5856 0) Numerics.zM5857) (Numerics.zr5853 0) := …  -- left out, as it's much like another proof
theorem th5863 (h : Facts) : Ob (n := 2) 0 (1 : ℝ) (cmp (uF 0) (uF 0)) (GS.mk Numerics.zn5859 (Numerics.zW5860 0) Numerics.zM5861) (Numerics.zr5862 0) :=
  (Ob.cmpr (th5858 h) (cls5148 h 58 (by decide) 0 Nat.one_pos (th3 h) (dsp5148_58 0)) :)
theorem th5865 (h : Facts) : Wk (n := 2) 0 (1 : ℝ) (cmp (uF 0) (uF 0)) (Numerics.zr5864 0) :=
  (Ob.wk' (Ob.cmpr (th5863 h) (cls5148 h 59 (by decide) 0 Nat.one_pos (th3 h) (dsp5148_59 0))) (fa467 h) :)

-- Left out here: 10 repetitive declarations (th5872, th5876, th5881, …, th5904).
theorem th5905 (h : Facts) : mAt 0 xx88 xx5903 = xx5896 :=
  (ginv (a := (Numerics.zrl 17)) (c := (Numerics.zrl 18)) (th89 h) (th5897 h) (th5904 h) :)
theorem th5907 (h : Facts) : Sup xx5903 (Numerics.zr5906 0) :=
  (Rep.sup (th5904 h) (fa473 h) :)
theorem th5911 (h : Facts) : ∀ m, Maj 4 Numerics.zd5908 Numerics.zd5909 (Numerics.zrl 9) m :=
  by exact maj_of (g := Numerics.zg5910) (N := Numerics.zsz 37) (fa474 h)
def Uf : Sw 1 := xx5903
theorem th5913 (h : Facts) : Ob (n := 1) 0 (1 : ℝ) xx5896 (GS.mk Numerics.zn5895 (Numerics.zd5893 0) Numerics.zd5894) (0 : ℝ) :=
  (Rep.ob (th5897 h) 0 (1 : ℝ) :)
theorem th5915 (h : Facts) : Ob (n := 1) 0 (1 : ℝ) ((-1 : ℝ) • xx5896) (GS.mk Numerics.zn5895 (Numerics.zW5914 0) Numerics.zd5894) (Numerics.zr4000 0) :=
  (Ob.sc (th5913 h) (-1 : ℝ) :)
theorem th5920 (h : Facts) : Ob (n := 1) 0 (1 : ℝ) ((mAt 0 xx88 (JJ oo V0 0)) + ((-1 : ℝ) • xx5896)) (GS.mk Numerics.zn5916 (Numerics.zW5917 0) Numerics.zM5918) (Numerics.zr5919 0) :=
  (Ob.add (th338 h) (th5915 h) :)
theorem th5925 (h : Facts) : Ob (n := 1) 0 (1 : ℝ) ((mAt 0 xx88 (JJ oo V0 0)) + ((-1 : ℝ) • xx5896)) (GS.mk Numerics.zn5921 (Numerics.zW5922 0) Numerics.zM5923) (Numerics.zr5924 0) :=
  (Ob.cmpr (th5920 h) (cls1837 h 42 (by decide) 0 Nat.one_pos (th3 h) (dsp1837_42 0)) :)
theorem th5926 (h : Facts) : Ob (n := 1) 0 (1 : ℝ) (mAt 0 xx88 (JJ oo V0 0 - Uf)) (GS.mk Numerics.zn5921 (Numerics.zW5922 0) Numerics.zM5923) (Numerics.zr5924 0) :=
  by exact Ob.cg (th5925 h) (by rw [map_sub, Uf, (th5905 h)]; /-> ⊢ ((mAt 0) xx88) (JJ oo V0 0) + -1 • xx5896 = ((mAt 0) xx88) (JJ oo V0 0) - xx5896 -/ module)
theorem th5927 (h : Facts) (s : ℕ) (hs : s < 3) : Sc (Numerics.zd5912 s) (Numerics.zd5912 s) (0 : ℝ) :=
  (Sc.eq (Eq.refl (Numerics.zd5912 s)) :)
theorem th5930 (h : Facts) (s : ℕ) (hs : s < 3) : Sc ((1 / 2 : ℝ) * (Numerics.zd5912 s)) (Numerics.zr5928 s) (Numerics.zr5929 0) :=
  (Sc.sc (th5927 h s hs) (1 / 2 : ℝ) :)

-- Left out here: 13 repetitive declarations (th5933, th5938, th5947, …, th5990).
theorem th5994 (h : Facts) (s : ℕ) (hs : s < 3) : Wk (n := 2) 2 (Numerics.zrl 9) (((((((((((ring V0 (oo 0) (mAt 0 xx88 (mAt 0 xx279 (xx3049 s)))) + (ring V0 (oo 0) (mAt 0 (oo 1) (((((2 : ℝ) • ((tr (uw s)) - (tr (xx963 s)))) + ((-1 : ℝ) • ((uw s) - (xx963 s)))) + ((((2 : ℝ) • (tr (xx963 s))) + ((-1 : ℝ) • (xx963 s))) - (xx3049 s))) - 0)))) + ((-1 : ℝ) • (rg oo V0 1 1 (uG s)))) + ((-1 : ℝ) • (mAt 0 (JJ oo V0 1) (uw s)))) + ((-1 : ℝ) • (mAt 0 (JJ oo V0 1) (tr (uw s))))) + (((1 / 2 : ℝ) * ((gg oo V0 1 1) + (ss oo V0 1 1 (uG s)))) • (uF s))) + ((-1 : ℝ) • (((hh oo V0 1) + (gg oo V0 1 2)) • (uw s)))) + ((-1 : ℝ) • (cmp (uF s) (rg oo V0 1 1 (uG s))))) + ((2 : ℝ) • (mAt 0 (JJ oo V0 2) (uG s)))) + ((((1 / 2 : ℝ) * (((((2 : ℝ) * (hh oo V0 2)) + (gg oo V0 2 2)) + ((-1 : ℝ) * (Numerics.zrl 16))) + (ss oo V0 1 1 (uF s)))) + ((1 / 2 : ℝ) * (Numerics.zd5912 s))) • (uG s))) + tr ((((((((((ring V0 (oo 0) (mAt 0 xx88 (mAt 0 xx279 (xx3049 s)))) + (ring V0 (oo 0) (mAt 0 (oo 1) (((((2 : ℝ) • ((tr (uw s)) - (tr (xx963 s)))) + ((-1 : ℝ) • ((uw s) - (xx963 s)))) + ((((2 : ℝ) • (tr (xx963 s))) + ((-1 : ℝ) • (xx963 s))) - (xx3049 s))) - 0)))) + ((-1 : ℝ) • (rg oo V0 1 1 (uG s)))) + ((-1 : ℝ) • (mAt 0 (JJ oo V0 1) (uw s)))) + ((-1 : ℝ) • (mAt 0 (JJ oo V0 1) (tr (uw s))))) + (((1 / 2 : ℝ) * ((gg oo V0 1 1) + (ss oo V0 1 1 (uG s)))) • (uF s))) + ((-1 : ℝ) • (((hh oo V0 1) + (gg oo V0 1 2)) • (uw s)))) + ((-1 : ℝ) • (cmp (uF s) (rg oo V0 1 1 (uG s))))) + ((2 : ℝ) • (mAt 0 (JJ oo V0 2) (uG s)))) + ((((1 / 2 : ℝ) * (((((2 : ℝ) * (hh oo V0 2)) + (gg oo V0 2 2)) + ((-1 : ℝ) * (Numerics.zrl 16))) + (ss oo V0 1 1 (uF s)))) + ((1 / 2 : ℝ) * (Numerics.zd5912 s))) • (uG s)))) (Numerics.zr5993 s) :=
  (Ob.sym (nc := 3) (N := Numerics.zn5984) (D := Numerics.zW5985) (P := Numerics.zM5986) (ε := Numerics.zd5991) (c := s) (th5990 h s hs) ((th5911 h) 2) (itz (fa478 h) :) hs :)
theorem th5997 (h : Facts) (s : ℕ) (hs : s < 3) : Wk (n := 2) 2 (Numerics.zrl 9) (((((((((((1 / 2 : ℝ) • (mV 0 1 V0 ((ten (oo 0) (oo 0)) + (1 / 2 : ℝ) • (xx1208 - xx1205 - tr (xx1208 - xx1205))))) + (mV 0 1 V0 ((xx701 s) + (1 / 2 : ℝ) • ((uG s) - ((xx701 s) + (tr (xx701 s))))))) + ((kinQ oo ((xx701 s) + (tr (xx701 s)))) + (mAt 0 (Vn V0) (uG s)))) + (((2 : ℝ) • (mAt 0 (JJ oo V0 2) (uG s))) + (((1 / 2 : ℝ) * (((((2 : ℝ) * (hh oo V0 2)) + (gg oo V0 2 2)) + ((-1 : ℝ) * (Numerics.zrl 16))) + (ss oo V0 1 1 (uF s)))) • (uG s)))) + (1 / 2 : ℝ) • ((xx4191 s) - (xx4188 s) - tr ((xx4191 s) - (xx4188 s))) … (3802 more characters)
  (Wk.sub (Wk.weak1 (th4321 h s hs) (fa477 h) (fa479 h)) (th5994 h s hs) :)
theorem th5998 (h : Facts) (s : ℕ) (hs : s < 3) : Wq2 oo (Numerics.zrl 9) (sym (Rq oo V0 (Numerics.zd5912 s) 0 0 (uG s)) - (lamb Numerics.zmu s 6) • (uG 0)) (Numerics.zr5996 s) := …  -- left out, as it's much like another proof
theorem th6000 (h : Facts) (s : ℕ) (hs : s < 3) : Sc ((-1 : ℝ) * (Numerics.zd5912 s)) (Numerics.zr5999 s) (Numerics.zr4000 0) :=
  (Sc.sc (th5927 h s hs) (-1 : ℝ) :)
theorem th6003 (h : Facts) (s : ℕ) (hs : s < 3) : Sc ((Numerics.zrl 16) + ((-1 : ℝ) * (Numerics.zd5912 s))) (Numerics.zr6001 s) (Numerics.zr6002 0) :=
  (Sc.add (th3992 h) (th6000 h s hs) :)
theorem th6006 (h : Facts) (s : ℕ) (hs : s < 3) : Sc ((1 / 2 : ℝ) * ((Numerics.zrl 16) + ((-1 : ℝ) * (Numerics.zd5912 s)))) (Numerics.zr6004 s) (Numerics.zr6005 0) :=
  (Sc.sc (th6003 h s hs) (1 / 2 : ℝ) :)
theorem th6009 (h : Facts) (s : ℕ) (hs : s < 3) : Sc (((1 / 2 : ℝ) * (((((2 : ℝ) * (hh oo V0 0)) + (gg oo V0 0 0)) + ((-1 : ℝ) * (Numerics.zrl 16))) + (ss oo V0 0 0 (uG s)))) + ((1 / 2 : ℝ) * ((Numerics.zrl 16) + ((-1 : ℝ) * (Numerics.zd5912 s))))) (Numerics.zr6007 s) (Numerics.zr6008 s) :=
  (Sc.add (th4345 h s hs) (th6006 h s hs) :)
theorem th6011 (h : Facts) : Sup (JJ oo V0 0 - Uf) (Numerics.zr6010 0) :=
  (Sup.sub (th304 h) (th5907 h) :)
theorem th6020 (h : Facts) (s : ℕ) (hs : s < 3) : Ob (n := 2) 0 (1 : ℝ) (mAt 0 (JJ oo V0 0 - Uf) (uF s)) (GS.mk Numerics.zn6016 (Numerics.zW6017 s) Numerics.zM6018) (Numerics.zr6019 s) :=
  (Ob.mulJ (th5926 h) (th908 h s hs) (th3865 h s hs) (th3864 h s hs) (th6011 h) (th3881 h s hs) :)
theorem th6025 (h : Facts) (s : ℕ) (hs : s < 3) : Ob (n := 2) 0 (1 : ℝ) (mAt 0 (JJ oo V0 0 - Uf) (uF s)) (GS.mk Numerics.zn6021 (Numerics.zW6022 s) Numerics.zM6023) (Numerics.zr6024 s) :=
  (Ob.cmpr (th6020 h s hs) (cls5974 h 2 (by decide) s hs (th3 h) (dsp5974_2 s)) :)
theorem th6028 (h : Facts) (s : ℕ) (hs : s < 3) : Ob (n := 2) 0 (1 : ℝ) ((2 : ℝ) • (mAt 0 (JJ oo V0 0 - Uf) (uF s))) (GS.mk Numerics.zn6021 (Numerics.zW6026 s) Numerics.zM6023) (Numerics.zr6027 s) :=
  (Ob.sc (th6025 h s hs) (2 : ℝ) :)

-- Left out here: 10 repetitive declarations (th6033, th6037, th6042, …, th6068).
theorem th6069 (h : Facts) (s : ℕ) (hs : s < 3) : Wq2 oo (Numerics.zrl 9) (sym (Rq oo V0 ((Numerics.zrl 16) - (Numerics.zd5912 s)) 1 Uf (uF s)) - (lamb Numerics.zmu s 2) • (uF 0)) (Numerics.zr6067 s) :=
  ⟨_, (th6068 h s hs), by have e : ∀ u, tr (Q2 oo (mV 0 1 V0 u)) = Q2 oo (mV 0 1 V0 (tr u)) := fun u => (by rw [← Q2_tr, tr_mV (th36 h).even]); simp only [Rq, e, tr_tr, map_add, map_sub, map_neg, map_smul, map_zero, LinearMap.add_apply, LinearMap.sub_apply, LinearMap.smul_apply, LinearMap.zero_apply, Nat.reduceMul, Q1_o (on2 h) two_pos, Q1_o (on2 h) one_lt_two, rg, mAt_gf (th273 h), mAt_gf (th281 h), Q2_tr, Q2_ten, sym_eq, KV, h1, tr_tr, tr_ten, (th1188 h s hs).tG, (th1188 h s hs).tF, (th1188 h 0 lt03).tG, (th1188 h 0 lt03).tF, kinQ_eq (on2 h) (th772 h s hs), kinQ_eq (on2 h) (th905 h s hs), kinQ_eq (on2 h) (th1079 h s hs), kinQ_eq (on2 h) (th1136 h s hs)]; module⟩
theorem th6073 (h : Facts) : Ob (n := 2) 2 (Numerics.zrl 0) (KV oo V0 0 1) (GS.mk Numerics.zn1354 (Numerics.zW6071 0) Numerics.zM6072) (Numerics.zr1357 0) := …  -- left out, as it's much like another proof
theorem th6078 (h : Facts) : Ob (n := 2) 2 (Numerics.zrl 0) (KV oo V0 0 1) (GS.mk Numerics.zn6074 (Numerics.zW6075 0) Numerics.zM6076) (Numerics.zr6077 0) :=
  (Ob.cmpr (th6073 h) (cls1233 h 23 (by decide) 0 Nat.one_pos ((th7 h) 2) (dsp1233_23 0)) :)
def xx6082 : Sw 1 := GS.sw 1 (GS.mk Numerics.zn6081 (Numerics.zd6079 0) Numerics.zd6080)
theorem th6083 (h : Facts) : Rep (n := 1) (GS.mk Numerics.zn6081 (Numerics.zd6079 0) Numerics.zd6080) xx6082 := …  -- left out, as it's much like another proof
attribute [irreducible] xx6082
theorem th6088 (h : Facts) : Rep (n := 2) (GS.mk Numerics.zn6085 (Numerics.zW6086 0) Numerics.zM6087) (ten (oo 0) xx6082) :=
  (Rep.ten1 (th70 h) (th6083 h) :)
def xx6092 : Sw 1 := GS.sw 1 (GS.mk Numerics.zn6091 (Numerics.zd6089 0) Numerics.zd6090)
theorem th6093 (h : Facts) : Rep (n := 1) (GS.mk Numerics.zn6091 (Numerics.zd6089 0) Numerics.zd6090) xx6092 := …  -- left out, as it's much like another proof
attribute [irreducible] xx6092
theorem th6098 (h : Facts) : Rep (n := 2) (GS.mk Numerics.zn6095 (Numerics.zW6096 0) Numerics.zM6097) (ten (oo 1) xx6092) :=
  (Rep.ten1 (th76 h) (th6093 h) :)
theorem th6102 (h : Facts) : Rep (n := 2) (GS.mk Numerics.zn6099 (Numerics.zW6100 0) Numerics.zM6101) ((ten (oo 0) xx6082) + (ten (oo 1) xx6092)) :=
  (Rep.add (th6088 h) (th6098 h) :)
def xx6106 : Sw 1 := GS.sw 1 (GS.mk Numerics.zn6105 (Numerics.zd6103 0) Numerics.zd6104)
theorem th6107 (h : Facts) : Rep (n := 1) (GS.mk Numerics.zn6105 (Numerics.zd6103 0) Numerics.zd6104) xx6106 := …  -- left out, as it's much like another proof
attribute [irreducible] xx6106
theorem th6112 (h : Facts) : Rep (n := 2) (GS.mk Numerics.zn6109 (Numerics.zW6110 0) Numerics.zM6111) (ten (oo 0) xx6106) :=
  (Rep.ten1 (th70 h) (th6107 h) :)
theorem th6114 (h : Facts) : Rep (n := 2) (GS.mk Numerics.zn6109 (Numerics.zW6110 0) Numerics.zM6113) (tr (ten (oo 0) xx6106)) :=
  (Rep.tr (th6112 h) :)
theorem th6118 (h : Facts) : Rep (n := 2) (GS.mk Numerics.zn6115 (Numerics.zW6116 0) Numerics.zM6117) (((ten (oo 0) xx6082) + (ten (oo 1) xx6092)) + (tr (ten (oo 0) xx6106))) :=
  (Rep.add (th6102 h) (th6114 h) :)
def xx6122 : Sw 1 := GS.sw 1 (GS.mk Numerics.zn6121 (Numerics.zd6119 0) Numerics.zd6120)
theorem th6123 (h : Facts) : Rep (n := 1) (GS.mk Numerics.zn6121 (Numerics.zd6119 0) Numerics.zd6120) xx6122 := …  -- left out, as it's much like another proof
attribute [irreducible] xx6122
theorem th6128 (h : Facts) : Rep (n := 2) (GS.mk Numerics.zn6125 (Numerics.zW6126 0) Numerics.zM6127) (ten (oo 1) xx6122) :=
  (Rep.ten1 (th76 h) (th6123 h) :)
theorem th6130 (h : Facts) : Rep (n := 2) (GS.mk Numerics.zn6125 (Numerics.zW6126 0) Numerics.zM6129) (tr (ten (oo 1) xx6122)) :=
  (Rep.tr (th6128 h) :)
theorem th6134 (h : Facts) : Rep (n := 2) (GS.mk Numerics.zn6131 (Numerics.zW6132 0) Numerics.zM6133) ((((ten (oo 0) xx6082) + (ten (oo 1) xx6092)) + (tr (ten (oo 0) xx6106))) + (tr (ten (oo 1) xx6122))) :=
  (Rep.add (th6118 h) (th6130 h) :)
theorem th6135 (h : Facts) : Ob (n := 2) 2 (Numerics.zrl 0) ((((ten (oo 0) xx6082) + (ten (oo 1) xx6092)) + (tr (ten (oo 0) xx6106))) + (tr (ten (oo 1) xx6122))) (GS.mk Numerics.zn6131 (Numerics.zW6132 0) Numerics.zM6133) (0 : ℝ) :=
  (Rep.ob (th6134 h) 2 (Numerics.zrl 0) :)
theorem th6139 (h : Facts) : Ob (n := 2) 2 (Numerics.zrl 0) ((((ten (oo 0) xx6082) + (ten (oo 1) xx6092)) + (tr (ten (oo 0) xx6106))) + (tr (ten (oo 1) xx6122))) (GS.mk Numerics.zn6131 (Numerics.zW6137 0) Numerics.zM6138) (0 : ℝ) := …  -- left out, as it's much like another proof
theorem th6144 (h : Facts) : Ob (n := 2) 2 (Numerics.zrl 0) ((((ten (oo 0) xx6082) + (ten (oo 1) xx6092)) + (tr (ten (oo 0) xx6106))) + (tr (ten (oo 1) xx6122))) (GS.mk Numerics.zn6140 (Numerics.zW6141 0) Numerics.zM6142) (Numerics.zr6143 0) :=
  (Ob.cmpr (th6139 h) (cls1233 h 24 (by decide) 0 Nat.one_pos ((th7 h) 2) (dsp1233_24 0)) :)
theorem th6149 (h : Facts) : Ob (n := 2) 2 (Numerics.zrl 0) ((KV oo V0 0 1) + ((((ten (oo 0) xx6082) + (ten (oo 1) xx6092)) + (tr (ten (oo 0) xx6106))) + (tr (ten (oo 1) xx6122)))) (GS.mk Numerics.zn6145 (Numerics.zW6146 0) Numerics.zM6147) (Numerics.zr6148 0) :=
  (Ob.add (th6078 h) (th6144 h) :)
theorem th6154 (h : Facts) : Ob (n := 2) 2 (Numerics.zrl 0) ((KV oo V0 0 1) + ((((ten (oo 0) xx6082) + (ten (oo 1) xx6092)) + (tr (ten (oo 0) xx6106))) + (tr (ten (oo 1) xx6122)))) (GS.mk Numerics.zn6150 (Numerics.zW6151 0) Numerics.zM6152) (Numerics.zr6153 0) :=
  (Ob.cmpr (th6149 h) (cls1233 h 25 (by decide) 0 Nat.one_pos ((th7 h) 2) (dsp1233_25 0)) :)
theorem th6155 (h : Facts) : Ob (n := 2) 2 (Numerics.zrl 9) ((KV oo V0 0 1) + ((((ten (oo 0) xx6082) + (ten (oo 1) xx6092)) + (tr (ten (oo 0) xx6106))) + (tr (ten (oo 1) xx6122)))) (GS.mk Numerics.zn6150 (Numerics.zW6151 0) Numerics.zM6152) (Numerics.zr6153 0) :=
  (Ob.map (th6154 h) (fun _ w => Wk.weak (m' := 2) w (by decide) (fa490 h)) :)
theorem th6158 (h : Facts) : Wk (n := 2) 2 (Numerics.zrl 9) ((KV oo V0 0 1) + ((((ten (oo 0) xx6082) + (ten (oo 1) xx6092)) + (tr (ten (oo 0) xx6106))) + (tr (ten (oo 1) xx6122)))) (Numerics.zr6157 0) := …  -- left out, as it's much like another proof
theorem th6159 (h : Facts) : Wq2 oo (Numerics.zrl 9) (KV oo V0 0 1) (Numerics.zr6157 0) :=
  ⟨_, (th6158 h), by simp only [tr_tr, map_add, map_sub, map_neg, map_smul, map_zero, LinearMap.add_apply, LinearMap.sub_apply, LinearMap.smul_apply, LinearMap.zero_apply, Nat.reduceMul, Q1_o (on2 h) two_pos, Q1_o (on2 h) one_lt_two, Q2_tr, Q2_ten, add_zero]⟩
theorem th6161 (h : Facts) : Ob (n := 2) 2 (Numerics.zrl 9) (uG 0) (GS.mk Numerics.zn705 (Numerics.zU709 0) Numerics.zT2_710) (Numerics.zr6160 0) :=
  (Ob.map (th776 h 0 lt03) (fun _ w => Wk.weak0 w 2 (fa477 h)) :)
theorem th6163 (h : Facts) : Wk (n := 2) 2 (Numerics.zrl 9) (uG 0) (Numerics.zr6162 0) :=
  (Ob.wk' (Ob.cmpr (th6161 h) (cls6156 h 1 (by decide) 0 Nat.one_pos ((th5911 h) 2) (dsp6156_1 0))) (fa492 h) :)
theorem th6164 (h : Facts) : Wq2 oo (Numerics.zrl 9) (uG 0) (Numerics.zr6162 0) :=
  ⟨_, (th6163 h), rfl⟩
theorem th6166 (h : Facts) : Ob (n := 2) 2 (Numerics.zrl 9) (uF 0) (GS.mk Numerics.zn836 (Numerics.zU840 0) Numerics.zT2_841) (Numerics.zr6165 0) :=
  (Ob.map (th909 h 0 lt03) (fun _ w => Wk.weak0 w 2 (fa477 h)) :)
theorem th6168 (h : Facts) : Wk (n := 2) 2 (Numerics.zrl 9) (uF 0) (Numerics.zr6167 0) :=
  (Ob.wk' (Ob.cmpr (th6166 h) (cls6156 h 2 (by decide) 0 Nat.one_pos ((th5911 h) 2) (dsp6156_2 0))) (fa493 h) :)
theorem th6169 (h : Facts) : Wq2 oo (Numerics.zrl 9) (uF 0) (Numerics.zr6167 0) :=
  ⟨_, (th6168 h), rfl⟩

-- Left out here: 65 repetitive declarations (th6174, xx6175, th6176, …, th6354).
theorem th6355 (h : Facts) (s : ℕ) (hs : s < 3) : Wk (n := 2) 0 (1 : ℝ) ((tr (uw s)) - (tr (xx6295 s))) (Numerics.zr6293 s) :=
  by exact (Wk.perm (th6297 h s hs) (Equiv.swap 0 1) (.inl rfl)).cg (map_sub tr _ _)
theorem th6356 (h : Facts) (s : ℕ) (hs : s < 3) : Ob (n := 2) 0 (1 : ℝ) (tr (xx6295 s)) (GS.mk Numerics.zn6290 (Numerics.zU6352 s) Numerics.zT2_6353) (0 : ℝ) :=
  (Rep.ob (th6354 h s hs) 0 (1 : ℝ) :)

-- Left out here: 18 repetitive declarations (th6358, xx6363, th6364, …, th6409).
theorem th6413 (h : Facts) : Rep (n := 1) (GS.mk Numerics.zn6410 (Numerics.zW6411 0) Numerics.zM6412) (mAt 0 xx88 xx5903) :=
  (Rep.mAt (th89 h) (th5904 h) :)
theorem th6415 (h : Facts) : Rep (n := 1) (GS.mk Numerics.zn6410 (Numerics.zW6414 0) Numerics.zM6412) ((-1 : ℝ) • (mAt 0 xx88 xx5903)) :=
  (Rep.sc (th6413 h) (-1 : ℝ) :)
theorem th6420 (h : Facts) : Rep (n := 2) (GS.mk Numerics.zn6417 (Numerics.zW6418 0) Numerics.zM6419) (ten xx88 ((-1 : ℝ) • (mAt 0 xx88 xx5903))) :=
  (Rep.ten1 (th89 h) (th6415 h) :)
theorem th6424 (h : Facts) : Rep (n := 2) (GS.mk Numerics.zn6421 (Numerics.zW6422 0) Numerics.zM6423) ((mV 0 1 V0 (ten xx88 xx88)) + (ten xx88 ((-1 : ℝ) • (mAt 0 xx88 xx5903)))) :=
  (Rep.add (th6409 h) (th6420 h) :)
theorem th6427 (h : Facts) : Rep (n := 2) (GS.mk Numerics.zn6421 (Numerics.zU6425 0) Numerics.zT2_6426) ((mV 0 1 V0 (ten xx88 xx88)) + (ten xx88 ((-1 : ℝ) • (mAt 0 xx88 xx5903)))) :=
  ((th6424 h) :)
theorem th6431 (h : Facts) : Rep (n := 2) (GS.mk Numerics.zn6428 (Numerics.zW6429 0) Numerics.zM6430) (mulS ((mV 0 1 V0 (ten xx88 xx88)) + (ten xx88 ((-1 : ℝ) • (mAt 0 xx88 xx5903)))) ((mV 0 1 V0 (ten xx88 xx88)) + (ten xx88 ((-1 : ℝ) • (mAt 0 xx88 xx5903))))) :=
  (Rep.mulS (th6427 h) (th6427 h) :)
theorem th6434 (h : Facts) : Rep (n := 2) (GS.mk Numerics.zn6428 (Numerics.zU6432 0) Numerics.zT2_6433) (mulS ((mV 0 1 V0 (ten xx88 xx88)) + (ten xx88 ((-1 : ℝ) • (mAt 0 xx88 xx5903)))) ((mV 0 1 V0 (ten xx88 xx88)) + (ten xx88 ((-1 : ℝ) • (mAt 0 xx88 xx5903))))) :=
  ((th6431 h) :)
def xx6435 (s : ℕ) : Sw 1 := GS.sw 1 (GS.mk Numerics.zn6225 (Numerics.zW6226 s) Numerics.zM6227)
theorem th6436 (h : Facts) (s : ℕ) (hs : s < 3) : Rep (n := 1) (GS.mk Numerics.zn6225 (Numerics.zW6226 s) Numerics.zM6227) (xx6435 s) := …  -- left out, as it's much like another proof
attribute [irreducible] xx6435
def xx6437 (s : ℕ) : Sw 1 := GS.sw 1 (GS.mk Numerics.zn6285 (Numerics.zW6286 s) Numerics.zM6287)
theorem th6438 (h : Facts) (s : ℕ) (hs : s < 3) : Rep (n := 1) (GS.mk Numerics.zn6285 (Numerics.zW6286 s) Numerics.zM6287) (xx6437 s) := …  -- left out, as it's much like another proof
attribute [irreducible] xx6437
theorem th6446 (h : Facts) (s : ℕ) (hs : s < 3) : Rep (n := 1) (GS.mk Numerics.zn6441 (Numerics.zW6444 s) Numerics.zM6445) (con (xx6435 s) (mulS ((mV 0 1 V0 (ten xx88 xx88)) + (ten xx88 ((-1 : ℝ) • (mAt 0 xx88 xx5903)))) ((mV 0 1 V0 (ten xx88 xx88)) + (ten xx88 ((-1 : ℝ) • (mAt 0 xx88 xx5903)))))) :=
  (Rep.con (th6436 h s hs) (th6434 h) (fa519 h) :)
theorem th6447 (h : Facts) (s : ℕ) (hs : s < 3) : Ob (n := 1) 0 (1 : ℝ) (con (xx6435 s) (mulS ((mV 0 1 V0 (ten xx88 xx88)) + (ten xx88 ((-1 : ℝ) • (mAt 0 xx88 xx5903)))) ((mV 0 1 V0 (ten xx88 xx88)) + (ten xx88 ((-1 : ℝ) • (mAt 0 xx88 xx5903)))))) (GS.mk Numerics.zn6441 (Numerics.zW6444 s) Numerics.zM6445) (0 : ℝ) :=
  (Rep.ob (th6446 h s hs) 0 (1 : ℝ) :)
theorem th6452 (h : Facts) (s : ℕ) (hs : s < 3) : Ob (n := 1) 0 (1 : ℝ) (con (xx6435 s) (mulS ((mV 0 1 V0 (ten xx88 xx88)) + (ten xx88 ((-1 : ℝ) • (mAt 0 xx88 xx5903)))) ((mV 0 1 V0 (ten xx88 xx88)) + (ten xx88 ((-1 : ℝ) • (mAt 0 xx88 xx5903)))))) (GS.mk Numerics.zn6448 (Numerics.zW6449 s) Numerics.zM6450) (Numerics.zr6451 s) :=
  (Ob.cmpr (th6447 h s hs) (cls1837 h 60 (by decide) s hs (th3 h) (dsp1837_60 s)) :)
theorem th6457 (h : Facts) (s : ℕ) (hs : s < 3) : Ob (n := 1) 0 (1 : ℝ) (con (xx6435 s) (mulS ((mV 0 1 V0 (ten xx88 xx88)) + (ten xx88 ((-1 : ℝ) • (mAt 0 xx88 xx5903)))) ((mV 0 1 V0 (ten xx88 xx88)) + (ten xx88 ((-1 : ℝ) • (mAt 0 xx88 xx5903)))))) (GS.mk Numerics.zn6453 (Numerics.zW6454 s) Numerics.zM6455) (Numerics.zr6456 s) :=
  (Ob.cmpr (th6452 h s hs) (cls1837 h 61 (by decide) s hs (th3 h) (dsp1837_61 s)) :)
theorem th6461 (h : Facts) (s : ℕ) (hs : s < 3) : Ob (n := 1) 0 (1 : ℝ) (con (xx6435 s) (mulS ((mV 0 1 V0 (ten xx88 xx88)) + (ten xx88 ((-1 : ℝ) • (mAt 0 xx88 xx5903)))) ((mV 0 1 V0 (ten xx88 xx88)) + (ten xx88 ((-1 : ℝ) • (mAt 0 xx88 xx5903)))))) (GS.mk Numerics.zn6453 (Numerics.zW6459 s) Numerics.zM6460) (Numerics.zr6456 s) := …  -- left out, as it's much like another proof
theorem th6466 (h : Facts) (s : ℕ) (hs : s < 3) : Ob (n := 1) 0 (1 : ℝ) (con (xx6435 s) (mulS ((mV 0 1 V0 (ten xx88 xx88)) + (ten xx88 ((-1 : ℝ) • (mAt 0 xx88 xx5903)))) ((mV 0 1 V0 (ten xx88 xx88)) + (ten xx88 ((-1 : ℝ) • (mAt 0 xx88 xx5903)))))) (GS.mk Numerics.zn6462 (Numerics.zW6463 s) Numerics.zM6464) (Numerics.zr6465 s) :=
  (Ob.cmpr (th6461 h s hs) (cls1837 h 62 (by decide) s hs (th3 h) (dsp1837_62 s)) :)
theorem th6468 (h : Facts) (s : ℕ) (hs : s < 3) : Wk (n := 1) 0 (1 : ℝ) (con (xx6435 s) (mulS ((mV 0 1 V0 (ten xx88 xx88)) + (ten xx88 ((-1 : ℝ) • (mAt 0 xx88 xx5903)))) ((mV 0 1 V0 (ten xx88 xx88)) + (ten xx88 ((-1 : ℝ) • (mAt 0 xx88 xx5903)))))) (Numerics.zr6467 s) :=
  (Ob.wk' (Ob.cmpr (th6466 h s hs) (cls1837 h 63 (by decide) s hs (th3 h) (dsp1837_63 s))) (fa521 h) :)
theorem th6470 (h : Facts) : Rep (n := 2) (GS.mk Numerics.zn6428 (Numerics.zU6432 0) Numerics.zM6469) (tr (mulS ((mV 0 1 V0 (ten xx88 xx88)) + (ten xx88 ((-1 : ℝ) • (mAt 0 xx88 xx5903)))) ((mV 0 1 V0 (ten xx88 xx88)) + (ten xx88 ((-1 : ℝ) • (mAt 0 xx88 xx5903)))))) :=
  (Rep.tr (th6434 h) :)
theorem th6478 (h : Facts) (s : ℕ) (hs : s < 3) : Rep (n := 1) (GS.mk Numerics.zn6473 (Numerics.zW6476 s) Numerics.zM6477) (con (xx6437 s) (tr (mulS ((mV 0 1 V0 (ten xx88 xx88)) + (ten xx88 ((-1 : ℝ) • (mAt 0 xx88 xx5903)))) ((mV 0 1 V0 (ten xx88 xx88)) + (ten xx88 ((-1 : ℝ) • (mAt 0 xx88 xx5903))))))) :=
  (Rep.con (th6438 h s hs) (th6470 h) (fa522 h) :)

-- Left out here: 6 repetitive declarations (th6479, th6485, th6490, …, th6501).
theorem th6502 (h : Facts) : Ob (n := 2) 0 (1 : ℝ) (mulS ((mV 0 1 V0 (ten xx88 xx88)) + (ten xx88 ((-1 : ℝ) • (mAt 0 xx88 xx5903)))) ((mV 0 1 V0 (ten xx88 xx88)) + (ten xx88 ((-1 : ℝ) • (mAt 0 xx88 xx5903))))) (GS.mk Numerics.zn6428 (Numerics.zU6432 0) Numerics.zT2_6433) (0 : ℝ) :=
  (Rep.ob (th6434 h) 0 (1 : ℝ) :)
theorem th6504 (h : Facts) : Wk (n := 2) 0 (1 : ℝ) (mulS ((mV 0 1 V0 (ten xx88 xx88)) + (ten xx88 ((-1 : ℝ) • (mAt 0 xx88 xx5903)))) ((mV 0 1 V0 (ten xx88 xx88)) + (ten xx88 ((-1 : ℝ) • (mAt 0 xx88 xx5903))))) (Numerics.zr6503 0) := …  -- left out, as it's much like another proof
theorem th6505 (h : Facts) (s : ℕ) (hs : s < 3) : Wk (n := 1) 0 (1 : ℝ) ((den (xx6186 s)) - (xx6435 s)) (Numerics.zr6228 s) :=
  (Ob.sub (th6229 h s hs) (th6436 h s hs) :)
theorem th6506 (h : Facts) (s : ℕ) (hs : s < 3) : Wk (n := 1) 0 (1 : ℝ) ((den (xx6246 s)) - (xx6437 s)) (Numerics.zr6288 s) :=
  (Ob.sub (th6289 h s hs) (th6438 h s hs) :)
theorem th6507 (h : Facts) (s : ℕ) (hs : s < 3) : Ob (n := 1) 0 (1 : ℝ) (xx6437 s) (GS.mk Numerics.zn6285 (Numerics.zW6286 s) Numerics.zM6287) (0 : ℝ) :=
  (Rep.ob (th6438 h s hs) 0 (1 : ℝ) :)
theorem th6509 (h : Facts) (s : ℕ) (hs : s < 3) : Wk (n := 1) 0 (1 : ℝ) (xx6437 s) (Numerics.zr6508 s) := …  -- left out, as it's much like another proof
theorem th6510 (h : Facts) (s : ℕ) (hs : s < 3) : nm 0 1 (xx6437 s) ≤ (Numerics.zr6508 s) :=
  (Wk.le (th6509 h s hs) :)
theorem th6517 (h : Facts) (s : ℕ) (hs : s < 3) : Sc ⟪(con (xx6435 s) (mulS ((mV 0 1 V0 (ten xx88 xx88)) + (ten xx88 ((-1 : ℝ) • (mAt 0 xx88 xx5903)))) ((mV 0 1 V0 (ten xx88 xx88)) + (ten xx88 ((-1 : ℝ) • (mAt 0 xx88 xx5903)))))), (xx6437 s)⟫ (Numerics.zr6515 s) (Numerics.zr6516 s) :=
  (Ob.ipE (th6466 h s hs) (th6438 h s hs) (th6510 h s hs) (fa527 h) (fa528 h) :)
theorem th6519 (h : Facts) (s : ℕ) (hs : s < 3) : Sc ⟪con (den (xx6186 s)) (mulS ((mV 0 1 V0 (ten xx88 xx88)) + (ten xx88 ((-1 : ℝ) • (mAt 0 xx88 xx5903)))) ((mV 0 1 V0 (ten xx88 xx88)) + (ten xx88 ((-1 : ℝ) • (mAt 0 xx88 xx5903))))), (den (xx6246 s))⟫ (Numerics.zr6515 s) (Numerics.zr6518 s) :=
  (sc_con (th6505 h s hs) (th6506 h s hs) (th6468 h s hs) (th6501 h s hs) (th6504 h) (th6517 h s hs) :)

-- Left out here: 13 repetitive declarations (xx6523, th6524, xx6530, …, th6548).
theorem th6550 (h : Facts) (s : ℕ) (hs : s < 3) : kin 0 (xx6175 s) ≤ (Numerics.zr6549 s) :=
  (kin_le (X := (xx6175 s)) (th6548 h s hs) (fa39 h) rfl (th6180 h s hs) :)
theorem th6552 (h : Facts) (s : ℕ) (hs : s < 3) : nm 1 (Numerics.zrl 0) (xx6175 s) ≤ (Numerics.zr6551 s) :=
  (nm1_le (th6550 h s hs) (th6180 h s hs) (fa2 h) :)
theorem th6554 (h : Facts) (s : ℕ) (hs : s < 3) : ‖X6 V0 Uf (uG s) (uF s)‖ ≤ (Numerics.zr6553 s) :=
  (X6_norm (th36 h) (th6188 h s hs) (th6248 h s hs) (th6177 h s hs) (th6237 h s hs) (th6552 h s hs) (th959 h s hs) (fa535 h) (th5907 h) (th6519 h s hs) :)
-- @@ triples
theorem th6558 (h : Facts) : ∀ m, Maj 3 Numerics.zd6555 Numerics.zd6556 (Numerics.zrl 25) m :=
  by exact maj_of (g := Numerics.zg6557) (N := Numerics.zsz 42) (fa536 h)
theorem th6562 (h : Facts) : ∀ m, Maj 2 Numerics.zd6559 Numerics.zd6560 (Numerics.zrl 25) m :=
  by exact maj_of (g := Numerics.zg6561) (N := Numerics.zsz 43) (fa539 h)
theorem th6566 (h : Facts) : ∀ m, Maj 4 Numerics.zd6563 Numerics.zd6564 (Numerics.zrl 25) m :=
  by exact maj_of (g := Numerics.zg6565) (N := Numerics.zsz 44) (fa540 h)
theorem th6570 (h : Facts) : ∀ m, Maj 7 Numerics.zd6567 Numerics.zd6568 (Numerics.zrl 25) m :=
  by exact maj_of (g := Numerics.zg6569) (N := Numerics.zsz 45) (fa542 h)
theorem th6575 (h : Facts) : Rep (n := 1) (GS.mk Numerics.zn6572 (Numerics.zW6573 0) Numerics.zM6574) (mAt 0 xx5903 (oo 0)) :=
  (Rep.mAt (th5904 h) (th70 h) :)
theorem th6576 (h : Facts) : Ob (n := 1) 1 (Numerics.zrl 0) (mAt 0 xx5903 (oo 0)) (GS.mk Numerics.zn6572 (Numerics.zW6573 0) Numerics.zM6574) (0 : ℝ) :=
  (Rep.ob (th6575 h) 1 (Numerics.zrl 0) :)
theorem th6579 (h : Facts) : Ob (n := 1) 1 (Numerics.zrl 0) ((2 : ℝ) • (mAt 0 xx5903 (oo 0))) (GS.mk Numerics.zn6572 (Numerics.zW6577 0) Numerics.zM6574) (Numerics.zr6578 0) :=
  (Ob.sc (th6576 h) (2 : ℝ) :)
theorem th6580 (h : Facts) : Ob (n := 1) 1 (Numerics.zrl 0) ((2 : ℝ) • mAt 0 Uf (oo 0)) (GS.mk Numerics.zn6572 (Numerics.zW6577 0) Numerics.zM6574) (Numerics.zr6578 0) :=
  ((th6579 h) :)
theorem th6584 (h : Facts) : Rep (n := 1) (GS.mk Numerics.zn6581 (Numerics.zW6582 0) Numerics.zM6583) (mAt 0 xx5903 (oo 1)) :=
  (Rep.mAt (th5904 h) (th76 h) :)
theorem th6585 (h : Facts) : Ob (n := 1) 1 (Numerics.zrl 0) (mAt 0 xx5903 (oo 1)) (GS.mk Numerics.zn6581 (Numerics.zW6582 0) Numerics.zM6583) (0 : ℝ) :=
  (Rep.ob (th6584 h) 1 (Numerics.zrl 0) :)
theorem th6587 (h : Facts) : Ob (n := 1) 1 (Numerics.zrl 0) ((2 : ℝ) • (mAt 0 xx5903 (oo 1))) (GS.mk Numerics.zn6581 (Numerics.zW6586 0) Numerics.zM6583) (Numerics.zr6578 0) :=
  (Ob.sc (th6585 h) (2 : ℝ) :)
theorem th6588 (h : Facts) : Ob (n := 1) 1 (Numerics.zrl 0) ((2 : ℝ) • mAt 0 Uf (oo 1)) (GS.mk Numerics.zn6581 (Numerics.zW6586 0) Numerics.zM6583) (Numerics.zr6578 0) :=
  ((th6587 h) :)
theorem th6591 (h : Facts) : Ob (n := 1) 1 (Numerics.zrl 0) ((-1 : ℝ) • ((2 : ℝ) • (mm oo V0 2 0))) (GS.mk Numerics.zn539 (Numerics.zW6589 0) Numerics.zM541) (Numerics.zr6590 0) :=
  (Ob.sc (th651 h) (-1 : ℝ) :)
theorem th6594 (h : Facts) : Ob (n := 1) 1 (Numerics.zrl 0) ((ff oo V0 0 1) + ((-1 : ℝ) • ((2 : ℝ) • (mm oo V0 2 0)))) (GS.mk Numerics.zn2053 (Numerics.zW6592 0) Numerics.zM2055) (Numerics.zr6593 0) :=
  (Ob.add (th670 h) (th6591 h) :)
theorem th6597 (h : Facts) : Ob (n := 1) 1 (Numerics.zrl 0) (((ff oo V0 0 1) + ((-1 : ℝ) • ((2 : ℝ) • (mm oo V0 2 0)))) + (mm oo V0 1 1)) (GS.mk Numerics.zn2192 (Numerics.zW6595 0) Numerics.zM2194) (Numerics.zr6596 0) :=
  (Ob.add (th6594 h) (th570 h) :)
theorem th6602 (h : Facts) : Ob (n := 1) 1 (Numerics.zrl 0) (h1 V0 0 (oo 0)) (GS.mk Numerics.zn6598 (Numerics.zW6599 0) Numerics.zM6600) (Numerics.zr6601 0) :=
  (Ob.cmpr (th224 h) (cls203 h 48 (by decide) 0 Nat.one_pos ((th7 h) 1) (dsp203_48 0)) :)
def xx6603 : Sw 1 := GS.sw 1 (GS.mk Numerics.zn6598 (Numerics.zW6599 0) Numerics.zM6600)
theorem th6604 (h : Facts) : Rep (n := 1) (GS.mk Numerics.zn6598 (Numerics.zW6599 0) Numerics.zM6600) xx6603 := …  -- left out, as it's much like another proof
attribute [irreducible] xx6603
theorem th6605 (h : Facts) : Ob (n := 1) 0 (1 : ℝ) xx6603 (GS.mk Numerics.zn6598 (Numerics.zW6599 0) Numerics.zM6600) (0 : ℝ) :=
  (Rep.ob (th6604 h) 0 (1 : ℝ) :)
theorem th6607 (h : Facts) : Wk (n := 1) 0 (1 : ℝ) xx6603 (Numerics.zr6606 0) := …  -- left out, as it's much like another proof
theorem th6612 (h : Facts) (s : ℕ) (hs : s < 3) : Ob (n := 2) 0 (1 : ℝ) (uG s) (GS.mk Numerics.zn6608 (Numerics.zW6609 s) Numerics.zM6610) (Numerics.zr6611 s) :=
  (Ob.cmpr (th776 h s hs) (cls5974 h 15 (by decide) s hs (th3 h) (dsp5974_15 s)) :)
theorem th6622 (h : Facts) (s : ℕ) (hs : s < 3) : Ob (n := 1) 0 (1 : ℝ) (con (h1 V0 0 (oo 0)) (uG s)) (GS.mk Numerics.zn6616 (Numerics.zW6619 s) Numerics.zM6620) (Numerics.zr6621 s) :=
  (Ob.conW (th6602 h) (th6612 h s hs) (fa2 h) (th828 h s hs) (th6604 h) (th6607 h) (fa545 h) :)
theorem th6627 (h : Facts) (s : ℕ) (hs : s < 3) : Ob (n := 1) 0 (1 : ℝ) (con (h1 V0 0 (oo 0)) (uG s)) (GS.mk Numerics.zn6623 (Numerics.zW6624 s) Numerics.zM6625) (Numerics.zr6626 s) :=
  (Ob.cmpr (th6622 h s hs) (cls6480 h 6 (by decide) s hs (th3 h) (dsp6480_6 s)) :)
theorem th6631 (h : Facts) (s : ℕ) (hs : s < 3) : Ob (n := 1) 0 (1 : ℝ) (con (h1 V0 0 (oo 0)) (uG s)) (GS.mk Numerics.zn6623 (Numerics.zW6629 s) Numerics.zM6630) (Numerics.zr6626 s) := …  -- left out, as it's much like another proof
theorem th6636 (h : Facts) (s : ℕ) (hs : s < 3) : Ob (n := 1) 0 (1 : ℝ) (con (h1 V0 0 (oo 0)) (uG s)) (GS.mk Numerics.zn6632 (Numerics.zW6633 s) Numerics.zM6634) (Numerics.zr6635 s) :=
  (Ob.cmpr (th6631 h s hs) (cls6480 h 7 (by decide) s hs (th3 h) (dsp6480_7 s)) :)
theorem th6641 (h : Facts) (s : ℕ) (hs : s < 3) : Ob (n := 1) 0 (1 : ℝ) (con (h1 V0 0 (oo 0)) (uG s)) (GS.mk Numerics.zn6637 (Numerics.zW6638 s) Numerics.zM6639) (Numerics.zr6640 s) :=
  (Ob.cmpr (th6636 h s hs) (cls6480 h 8 (by decide) s hs (th3 h) (dsp6480_8 s)) :)
theorem th6643 (h : Facts) (s : ℕ) (hs : s < 3) : Ob (n := 1) 1 (Numerics.zrl 0) (con (h1 V0 0 (oo 0)) (uG s)) (GS.mk Numerics.zn6637 (Numerics.zW6638 s) Numerics.zM6639) (Numerics.zr6642 s) :=
  (Ob.map (th6641 h s hs) (fun _ w => Wk.weak0 w 1 (fa2 h)) :)
theorem th6648 (h : Facts) (s : ℕ) (hs : s < 3) : Ob (n := 1) 1 (Numerics.zrl 0) ((nn oo V0 0 (uG s)) + (con (h1 V0 0 (oo 0)) (uG s))) (GS.mk Numerics.zn6644 (Numerics.zW6645 s) Numerics.zM6646) (Numerics.zr6647 s) :=
  (Ob.add (th1462 h s hs) (th6643 h s hs) :)
theorem th6653 (h : Facts) (s : ℕ) (hs : s < 3) : Ob (n := 1) 1 (Numerics.zrl 0) ((((ff oo V0 0 1) + ((-1 : ℝ) • ((2 : ℝ) • (mm oo V0 2 0)))) + (mm oo V0 1 1)) + ((nn oo V0 0 (uG s)) + (con (h1 V0 0 (oo 0)) (uG s)))) (GS.mk Numerics.zn6649 (Numerics.zW6650 s) Numerics.zM6651) (Numerics.zr6652 s) :=
  (Ob.add (th6597 h) (th6648 h s hs) :)
theorem th6656 (h : Facts) (s : ℕ) (hs : s < 3) : Ob (n := 1) 1 (Numerics.zrl 0) ((1 / 2 : ℝ) • ((((ff oo V0 0 1) + ((-1 : ℝ) • ((2 : ℝ) • (mm oo V0 2 0)))) + (mm oo V0 1 1)) + ((nn oo V0 0 (uG s)) + (con (h1 V0 0 (oo 0)) (uG s))))) (GS.mk Numerics.zn6649 (Numerics.zW6654 s) Numerics.zM6651) (Numerics.zr6655 s) :=
  (Ob.sc (th6653 h s hs) (1 / 2 : ℝ) :)
theorem th6659 (h : Facts) : Ob (n := 1) 1 (Numerics.zrl 0) ((-1 : ℝ) • ((2 : ℝ) • (mm oo V0 0 1))) (GS.mk Numerics.zn478 (Numerics.zW6657 0) Numerics.zM480) (Numerics.zr6658 0) :=
  (Ob.sc (th678 h) (-1 : ℝ) :)
theorem th6662 (h : Facts) : Ob (n := 1) 1 (Numerics.zrl 0) ((ff oo V0 1 0) + ((-1 : ℝ) • ((2 : ℝ) • (mm oo V0 0 1)))) (GS.mk Numerics.zn1768 (Numerics.zW6660 0) Numerics.zM1770) (Numerics.zr6661 0) :=
  (Ob.add (th697 h) (th6659 h) :)
theorem th6665 (h : Facts) : Ob (n := 1) 1 (Numerics.zrl 0) (((ff oo V0 1 0) + ((-1 : ℝ) • ((2 : ℝ) • (mm oo V0 0 1)))) + (mm oo V0 1 0)) (GS.mk Numerics.zn1903 (Numerics.zW6663 0) Numerics.zM1905) (Numerics.zr6664 0) :=
  (Ob.add (th6662 h) (th568 h) :)
theorem th6670 (h : Facts) : Ob (n := 1) 1 (Numerics.zrl 0) ((h1 V0 0 (oo 1)) + ((2 : ℝ) • mAt 0 Uf (oo 1))) (GS.mk Numerics.zn6666 (Numerics.zW6667 0) Numerics.zM6668) (Numerics.zr6669 0) :=
  (Ob.add (th265 h) (th6588 h) :)
theorem th6675 (h : Facts) : Ob (n := 1) 1 (Numerics.zrl 0) ((h1 V0 0 (oo 1)) + ((2 : ℝ) • mAt 0 Uf (oo 1))) (GS.mk Numerics.zn6671 (Numerics.zW6672 0) Numerics.zM6673) (Numerics.zr6674 0) :=
  (Ob.cmpr (th6670 h) (cls203 h 49 (by decide) 0 Nat.one_pos ((th7 h) 1) (dsp203_49 0)) :)
def xx6676 : Sw 1 := GS.sw 1 (GS.mk Numerics.zn6671 (Numerics.zW6672 0) Numerics.zM6673)
theorem th6677 (h : Facts) : Rep (n := 1) (GS.mk Numerics.zn6671 (Numerics.zW6672 0) Numerics.zM6673) xx6676 := …  -- left out, as it's much like another proof
attribute [irreducible] xx6676
theorem th6678 (h : Facts) : Ob (n := 1) 0 (1 : ℝ) xx6676 (GS.mk Numerics.zn6671 (Numerics.zW6672 0) Numerics.zM6673) (0 : ℝ) :=
  (Rep.ob (th6677 h) 0 (1 : ℝ) :)
theorem th6680 (h : Facts) : Wk (n := 1) 0 (1 : ℝ) xx6676 (Numerics.zr6679 0) := …  -- left out, as it's much like another proof
theorem th6685 (h : Facts) (s : ℕ) (hs : s < 3) : Ob (n := 2) 0 (1 : ℝ) (uF s) (GS.mk Numerics.zn6681 (Numerics.zW6682 s) Numerics.zM6683) (Numerics.zr6684 s) :=
  (Ob.cmpr (th909 h s hs) (cls5974 h 16 (by decide) s hs (th3 h) (dsp5974_16 s)) :)
theorem th6695 (h : Facts) (s : ℕ) (hs : s < 3) : Ob (n := 1) 0 (1 : ℝ) (con ((h1 V0 0 (oo 1)) + ((2 : ℝ) • mAt 0 Uf (oo 1))) (uF s)) (GS.mk Numerics.zn6689 (Numerics.zW6692 s) Numerics.zM6693) (Numerics.zr6694 s) :=
  (Ob.conW (th6675 h) (th6685 h s hs) (fa2 h) (th959 h s hs) (th6677 h) (th6680 h) (fa549 h) :)
theorem th6700 (h : Facts) (s : ℕ) (hs : s < 3) : Ob (n := 1) 0 (1 : ℝ) (con ((h1 V0 0 (oo 1)) + ((2 : ℝ) • mAt 0 Uf (oo 1))) (uF s)) (GS.mk Numerics.zn6696 (Numerics.zW6697 s) Numerics.zM6698) (Numerics.zr6699 s) :=
  (Ob.cmpr (th6695 h s hs) (cls6480 h 10 (by decide) s hs (th3 h) (dsp6480_10 s)) :)
theorem th6704 (h : Facts) (s : ℕ) (hs : s < 3) : Ob (n := 1) 0 (1 : ℝ) (con ((h1 V0 0 (oo 1)) + ((2 : ℝ) • mAt 0 Uf (oo 1))) (uF s)) (GS.mk Numerics.zn6696 (Numerics.zW6702 s) Numerics.zM6703) (Numerics.zr6699 s) := …  -- left out, as it's much like another proof
theorem th6709 (h : Facts) (s : ℕ) (hs : s < 3) : Ob (n := 1) 0 (1 : ℝ) (con ((h1 V0 0 (oo 1)) + ((2 : ℝ) • mAt 0 Uf (oo 1))) (uF s)) (GS.mk Numerics.zn6705 (Numerics.zW6706 s) Numerics.zM6707) (Numerics.zr6708 s) :=
  (Ob.cmpr (th6704 h s hs) (cls6480 h 11 (by decide) s hs (th3 h) (dsp6480_11 s)) :)
theorem th6714 (h : Facts) (s : ℕ) (hs : s < 3) : Ob (n := 1) 0 (1 : ℝ) (con ((h1 V0 0 (oo 1)) + ((2 : ℝ) • mAt 0 Uf (oo 1))) (uF s)) (GS.mk Numerics.zn6710 (Numerics.zW6711 s) Numerics.zM6712) (Numerics.zr6713 s) :=
  (Ob.cmpr (th6709 h s hs) (cls6480 h 12 (by decide) s hs (th3 h) (dsp6480_12 s)) :)
theorem th6716 (h : Facts) (s : ℕ) (hs : s < 3) : Ob (n := 1) 1 (Numerics.zrl 0) (con ((h1 V0 0 (oo 1)) + ((2 : ℝ) • mAt 0 Uf (oo 1))) (uF s)) (GS.mk Numerics.zn6710 (Numerics.zW6711 s) Numerics.zM6712) (Numerics.zr6715 s) :=
  (Ob.map (th6714 h s hs) (fun _ w => Wk.weak0 w 1 (fa2 h)) :)
theorem th6721 (h : Facts) (s : ℕ) (hs : s < 3) : Ob (n := 1) 1 (Numerics.zrl 0) ((nn oo V0 1 (uF s)) + (con ((h1 V0 0 (oo 1)) + ((2 : ℝ) • mAt 0 Uf (oo 1))) (uF s))) (GS.mk Numerics.zn6717 (Numerics.zW6718 s) Numerics.zM6719) (Numerics.zr6720 s) :=
  (Ob.add (th1615 h s hs) (th6716 h s hs) :)
theorem th6726 (h : Facts) (s : ℕ) (hs : s < 3) : Ob (n := 1) 1 (Numerics.zrl 0) ((((ff oo V0 1 0) + ((-1 : ℝ) • ((2 : ℝ) • (mm oo V0 0 1)))) + (mm oo V0 1 0)) + ((nn oo V0 1 (uF s)) + (con ((h1 V0 0 (oo 1)) + ((2 : ℝ) • mAt 0 Uf (oo 1))) (uF s)))) (GS.mk Numerics.zn6722 (Numerics.zW6723 s) Numerics.zM6724) (Numerics.zr6725 s) :=
  (Ob.add (th6665 h) (th6721 h s hs) :)
theorem th6729 (h : Facts) (s : ℕ) (hs : s < 3) : Ob (n := 1) 1 (Numerics.zrl 0) ((1 / 2 : ℝ) • ((((ff oo V0 1 0) + ((-1 : ℝ) • ((2 : ℝ) • (mm oo V0 0 1)))) + (mm oo V0 1 0)) + ((nn oo V0 1 (uF s)) + (con ((h1 V0 0 (oo 1)) + ((2 : ℝ) • mAt 0 Uf (oo 1))) (uF s))))) (GS.mk Numerics.zn6722 (Numerics.zW6727 s) Numerics.zM6724) (Numerics.zr6728 s) :=
  (Ob.sc (th6726 h s hs) (1 / 2 : ℝ) :)
theorem th6734 (h : Facts) : Ob (n := 1) 1 (Numerics.zrl 0) (((ff oo V0 0 1) + ((-1 : ℝ) • (mm oo V0 0 0))) + ((-1 : ℝ) • (mm oo V0 2 0))) (GS.mk Numerics.zn6730 (Numerics.zW6731 0) Numerics.zM6732) (Numerics.zr6733 0) :=
  (Ob.add (th1802 h) (th2052 h) :)
theorem th6737 (h : Facts) : Ob (n := 1) 1 (Numerics.zrl 0) ((1 / 2 : ℝ) • (((ff oo V0 0 1) + ((-1 : ℝ) • (mm oo V0 0 0))) + ((-1 : ℝ) • (mm oo V0 2 0)))) (GS.mk Numerics.zn6730 (Numerics.zW6735 0) Numerics.zM6732) (Numerics.zr6736 0) :=
  (Ob.sc (th6734 h) (1 / 2 : ℝ) :)
theorem th6742 (h : Facts) : Ob (n := 1) 1 (Numerics.zrl 0) (((ff oo V0 1 0) + ((-1 : ℝ) • (mm oo V0 0 1))) + ((-1 : ℝ) • (mm oo V0 2 1))) (GS.mk Numerics.zn6738 (Numerics.zW6739 0) Numerics.zM6740) (Numerics.zr6741 0) :=
  (Ob.add (th1772 h) (th2083 h) :)
theorem th6745 (h : Facts) : Ob (n := 1) 1 (Numerics.zrl 0) ((1 / 2 : ℝ) • (((ff oo V0 1 0) + ((-1 : ℝ) • (mm oo V0 0 1))) + ((-1 : ℝ) • (mm oo V0 2 1)))) (GS.mk Numerics.zn6738 (Numerics.zW6743 0) Numerics.zM6740) (Numerics.zr6744 0) :=
  (Ob.sc (th6742 h) (1 / 2 : ℝ) :)
def xx6749 : Sw 1 := GS.sw 1 (GS.mk Numerics.zn6748 (Numerics.zd6746 0) Numerics.zd6747)
theorem th6750 (h : Facts) : Rep (n := 1) (GS.mk Numerics.zn6748 (Numerics.zd6746 0) Numerics.zd6747) xx6749 := …  -- left out, as it's much like another proof
attribute [irreducible] xx6749
theorem th6751 (h : Facts) : Ob (n := 1) 0 (1 : ℝ) (oo 0) (GS.mk Numerics.zn65 (Numerics.zU68 0) Numerics.zT1_69) (0 : ℝ) :=
  (Rep.ob (th70 h) 0 (1 : ℝ) :)
theorem th6752 (h : Facts) : Ob (n := 1) 0 (1 : ℝ) xx6749 (GS.mk Numerics.zn6748 (Numerics.zd6746 0) Numerics.zd6747) (0 : ℝ) :=
  (Rep.ob (th6750 h) 0 (1 : ℝ) :)
theorem th6754 (h : Facts) : Ob (n := 1) 0 (1 : ℝ) ((-1 : ℝ) • xx6749) (GS.mk Numerics.zn6748 (Numerics.zW6753 0) Numerics.zd6747) (Numerics.zr4000 0) :=
  (Ob.sc (th6752 h) (-1 : ℝ) :)
theorem th6759 (h : Facts) : Ob (n := 1) 0 (1 : ℝ) ((oo 0) + ((-1 : ℝ) • xx6749)) (GS.mk Numerics.zn6755 (Numerics.zW6756 0) Numerics.zM6757) (Numerics.zr6758 0) :=
  (Ob.add (th6751 h) (th6754 h) :)
theorem th6761 (h : Facts) : Wk (n := 1) 0 (1 : ℝ) ((oo 0) + ((-1 : ℝ) • xx6749)) (Numerics.zr6760 0) :=
  (Ob.wk' (Ob.cmpr (th6759 h) (cls6480 h 13 (by decide) 0 Nat.one_pos (th3 h) (dsp6480_13 0))) (fa552 h) :)
theorem th6762 (h : Facts) : Wk (n := 1) 0 (1 : ℝ) ((oo 0) - xx6749) (Numerics.zr6760 0) :=
  by exact Wk.cg (th6761 h) (by module)

-- Left out here: 7 repetitive declarations (th6763, th6767, th6772, …, th6784).
theorem th6787 (h : Facts) : Ob (n := 1) 1 (Numerics.zrl 0) ((Numerics.zrl 26) • (oo 0)) (GS.mk Numerics.zn65 (Numerics.zW6785 0) Numerics.zT1_69) (Numerics.zr6786 0) :=
  (Ob.sc (th6763 h) (Numerics.zrl 26) :)
theorem th6792 (h : Facts) : Ob (n := 1) 1 (Numerics.zrl 0) (((1 / 2 : ℝ) • (((ff oo V0 0 1) + ((-1 : ℝ) • (mm oo V0 0 0))) + ((-1 : ℝ) • (mm oo V0 2 0)))) + ((Numerics.zrl 26) • (oo 0))) (GS.mk Numerics.zn6788 (Numerics.zW6789 0) Numerics.zM6790) (Numerics.zr6791 0) :=
  (Ob.add (th6737 h) (th6787 h) :)

-- Left out here: 10 repetitive declarations (th6795, th6800, th6802, …, th6826).
theorem th6830 (h : Facts) : Rep (n := 2) (GS.mk Numerics.zn6827 (Numerics.zW6828 0) Numerics.zM6829) ((mV 0 1 V1 (ten xx6749 xx88)) + (ten xx6749 xx6806)) :=
  (Rep.add (th6821 h) (th6826 h) :)
theorem th6835 (h : Facts) : Rep (n := 2) (GS.mk Numerics.zn6832 (Numerics.zW6833 0) Numerics.zM6834) (ten xx6811 xx88) :=
  (Rep.ten1 (th6812 h) (th89 h) :)
theorem th6839 (h : Facts) : Rep (n := 2) (GS.mk Numerics.zn6836 (Numerics.zW6837 0) Numerics.zM6838) (((mV 0 1 V1 (ten xx6749 xx88)) + (ten xx6749 xx6806)) + (ten xx6811 xx88)) :=
  (Rep.add (th6830 h) (th6835 h) :)
theorem th6842 (h : Facts) : Rep (n := 2) (GS.mk Numerics.zn6836 (Numerics.zU6840 0) Numerics.zT2_6841) (((mV 0 1 V1 (ten xx6749 xx88)) + (ten xx6749 xx6806)) + (ten xx6811 xx88)) :=
  ((th6839 h) :)
def xx6848 : Sw 2 := GS.sw 2 (GS.mk Numerics.zn6845 (Numerics.zW6846 0) Numerics.zM6847)
theorem th6849 (h : Facts) : Rep (n := 2) (GS.mk Numerics.zn6845 (Numerics.zW6846 0) Numerics.zM6847) xx6848 := …  -- left out, as it's much like another proof
attribute [irreducible] xx6848
theorem th6852 (h : Facts) : Rep (n := 2) (GS.mk Numerics.zn6836 (Numerics.zU6851 0) Numerics.zT2_6841) ((((mV 0 1 V1 (ten xx6749 xx88)) + (ten xx6749 xx6806)) + (ten xx6811 xx88)) - xx6848) :=
  (Rep.rew (N := Numerics.zn6845) (W := Numerics.zd6844) (ix := Numerics.zd6843) (th6842 h) (th6849 h) (fa557 h) :)
theorem th6858 (h : Facts) : Rep (n := 2) (GS.mk Numerics.zn6853 (Numerics.zU6856 0) Numerics.zT2_6857) (RR 1 2 Numerics.zd6559 Numerics.zd6560 ((((mV 0 1 V1 (ten xx6749 xx88)) + (ten xx6749 xx6806)) + (ten xx6811 xx88)) - xx6848)) :=
  (Rep.rr ((th6562 h) 1) (by decide) (th6852 h) (fa558 h) :)
theorem th6862 (h : Facts) : Rep (n := 2) (GS.mk Numerics.zn6859 (Numerics.zW6860 0) Numerics.zM6861) (mulS ((((mV 0 1 V1 (ten xx6749 xx88)) + (ten xx6749 xx6806)) + (ten xx6811 xx88)) - xx6848) (RR 1 2 Numerics.zd6559 Numerics.zd6560 ((((mV 0 1 V1 (ten xx6749 xx88)) + (ten xx6749 xx6806)) + (ten xx6811 xx88)) - xx6848))) :=
  (Rep.mulS (th6852 h) (th6858 h) :)
theorem th6865 (h : Facts) : Rep (n := 1) (GS.mk Numerics.zn6859 (Numerics.zW6863 0) Numerics.zM6864) (mrg (mulS ((((mV 0 1 V1 (ten xx6749 xx88)) + (ten xx6749 xx6806)) + (ten xx6811 xx88)) - xx6848) (RR 1 2 Numerics.zd6559 Numerics.zd6560 ((((mV 0 1 V1 (ten xx6749 xx88)) + (ten xx6749 xx6806)) + (ten xx6811 xx88)) - xx6848)))) :=
  (Rep.mrg (th6862 h) (fa559 h) :)

-- Left out here: 12 repetitive declarations (th6866, th6871, th6875, …, th6901).
theorem th6902 (h : Facts) : Ob (n := 1) 1 (Numerics.zrl 25) xx6811 (GS.mk Numerics.zn6810 (Numerics.zd6808 0) Numerics.zd6809) (0 : ℝ) :=
  (Rep.ob (th6812 h) 1 (Numerics.zrl 25) :)
theorem th6904 (h : Facts) : Ob (n := 1) 1 (Numerics.zrl 25) ((-1 : ℝ) • xx6811) (GS.mk Numerics.zn6810 (Numerics.zW6903 0) Numerics.zd6809) (Numerics.zr4000 0) :=
  (Ob.sc (th6902 h) (-1 : ℝ) :)
theorem th6909 (h : Facts) (s : ℕ) (hs : s < 3) : Ob (n := 1) 1 (Numerics.zrl 25) (((((1 / 2 : ℝ) • ((((ff oo V0 0 1) + ((-1 : ℝ) • ((2 : ℝ) • (mm oo V0 2 0)))) + (mm oo V0 1 1)) + ((nn oo V0 0 (uG s)) + (con (h1 V0 0 (oo 0)) (uG s))))) + ((Numerics.zd6764 s) • (oo 0))) + ((Numerics.zd6774 s) • (oo 1))) + ((-1 : ℝ) • xx6811)) (GS.mk Numerics.zn6905 (Numerics.zW6906 s) Numerics.zM6907) (Numerics.zr6908 s) :=
  (Ob.add (th6784 h s hs) (th6904 h) :)
def xx6913 (s : ℕ) : Sw 1 := GS.sw 1 (GS.mk Numerics.zn6912 (Numerics.zd6910 s) Numerics.zd6911)
theorem th6914 (h : Facts) (s : ℕ) (hs : s < 3) : Rep (n := 1) (GS.mk Numerics.zn6912 (Numerics.zd6910 s) Numerics.zd6911) (xx6913 s) := …  -- left out, as it's much like another proof
attribute [irreducible] xx6913
theorem th6920 (h : Facts) (s : ℕ) (hs : s < 3) : Ob (n := 1) 1 (Numerics.zrl 25) (((((1 / 2 : ℝ) • ((((ff oo V0 0 1) + ((-1 : ℝ) • ((2 : ℝ) • (mm oo V0 2 0)))) + (mm oo V0 1 1)) + ((nn oo V0 0 (uG s)) + (con (h1 V0 0 (oo 0)) (uG s))))) + ((Numerics.zd6764 s) • (oo 0))) + ((Numerics.zd6774 s) • (oo 1))) + ((-1 : ℝ) • xx6811)) (GS.mk Numerics.zn6916 (Numerics.zW6917 s) Numerics.zM6918) (Numerics.zr6919 s) :=
  (Ob.cmpr (th6909 h s hs) (cls6915 h 0 (by decide) s hs ((th6570 h) 1) (dsp6915_0 s)) :)
theorem th6921 (h : Facts) (s : ℕ) (hs : s < 3) : Ob (n := 1) 1 (Numerics.zrl 25) (xx6913 s) (GS.mk Numerics.zn6912 (Numerics.zd6910 s) Numerics.zd6911) (0 : ℝ) :=
  (Rep.ob (th6914 h s hs) 1 (Numerics.zrl 25) :)
theorem th6923 (h : Facts) (s : ℕ) (hs : s < 3) : Ob (n := 1) 1 (Numerics.zrl 25) ((-1 : ℝ) • (xx6913 s)) (GS.mk Numerics.zn6912 (Numerics.zW6922 s) Numerics.zd6911) (Numerics.zr4000 0) :=
  (Ob.sc (th6921 h s hs) (-1 : ℝ) :)
theorem th6928 (h : Facts) (s : ℕ) (hs : s < 3) : Ob (n := 1) 1 (Numerics.zrl 25) ((((((1 / 2 : ℝ) • ((((ff oo V0 0 1) + ((-1 : ℝ) • ((2 : ℝ) • (mm oo V0 2 0)))) + (mm oo V0 1 1)) + ((nn oo V0 0 (uG s)) + (con (h1 V0 0 (oo 0)) (uG s))))) + ((Numerics.zd6764 s) • (oo 0))) + ((Numerics.zd6774 s) • (oo 1))) + ((-1 : ℝ) • xx6811)) + ((-1 : ℝ) • (xx6913 s))) (GS.mk Numerics.zn6924 (Numerics.zW6925 s) Numerics.zM6926) (Numerics.zr6927 s) :=
  (Ob.add (th6920 h s hs) (th6923 h s hs) :)
theorem th6930 (h : Facts) (s : ℕ) (hs : s < 3) : Wk (n := 1) 1 (Numerics.zrl 25) ((((((1 / 2 : ℝ) • ((((ff oo V0 0 1) + ((-1 : ℝ) • ((2 : ℝ) • (mm oo V0 2 0)))) + (mm oo V0 1 1)) + ((nn oo V0 0 (uG s)) + (con (h1 V0 0 (oo 0)) (uG s))))) + ((Numerics.zd6764 s) • (oo 0))) + ((Numerics.zd6774 s) • (oo 1))) + ((-1 : ℝ) • xx6811)) + ((-1 : ℝ) • (xx6913 s))) (Numerics.zr6929 s) := …  -- left out, as it's much like another proof
theorem th6931 (h : Facts) (s : ℕ) (hs : s < 3) : Wk (n := 1) 1 (Numerics.zrl 25) ((((((1 / 2 : ℝ) • ((((ff oo V0 0 1) + ((-1 : ℝ) • ((2 : ℝ) • (mm oo V0 2 0)))) + (mm oo V0 1 1)) + ((nn oo V0 0 (uG s)) + (con (h1 V0 0 (oo 0)) (uG s))))) + ((Numerics.zd6764 s) • (oo 0))) + ((Numerics.zd6774 s) • (oo 1))) + ((-1 : ℝ) • xx6811)) - (xx6913 s)) (Numerics.zr6929 s) :=
  by exact Wk.cg (th6930 h s hs) (by module)
theorem th6933 (h : Facts) (s : ℕ) (hs : s < 3) : Wk (n := 1) 1 (Numerics.zrl 25) ((((1 / 2 : ℝ) • ((((ff oo V0 0 1) + ((-1 : ℝ) • ((2 : ℝ) • (mm oo V0 2 0)))) + (mm oo V0 1 1)) + ((nn oo V0 0 (uG s)) + (con (h1 V0 0 (oo 0)) (uG s))))) + ((Numerics.zd6764 s) • (oo 0))) + ((Numerics.zd6774 s) • (oo 1))) (Numerics.zr6932 s) := …  -- left out, as it's much like another proof
theorem th6938 (h : Facts) (s : ℕ) (hs : s < 3) : Rep (n := 2) (GS.mk Numerics.zn6935 (Numerics.zW6936 s) Numerics.zM6937) (ten (xx6913 s) xx88) :=
  (Rep.ten1 (th6914 h s hs) (th89 h) :)
theorem th6942 (h : Facts) (s : ℕ) (hs : s < 3) : Rep (n := 2) (GS.mk Numerics.zn6939 (Numerics.zW6940 s) Numerics.zM6941) (xx6848 + (ten (xx6913 s) xx88)) :=
  (Rep.add (th6849 h) (th6938 h s hs) :)
theorem th6945 (h : Facts) (s : ℕ) (hs : s < 3) : Rep (n := 2) (GS.mk Numerics.zn6939 (Numerics.zU6943 s) Numerics.zT2_6944) (xx6848 + (ten (xx6913 s) xx88)) :=
  ((th6942 h s hs) :)
def xx6950 (s : ℕ) : Sw 3 := GS.sw 3 (GS.mk Numerics.zn6948 (Numerics.zd6946 s) Numerics.zT3_6949)
theorem th6951 (h : Facts) (s : ℕ) (hs : s < 3) : Rep (n := 3) (GS.mk Numerics.zn6948 (Numerics.zd6946 s) Numerics.zT3_6949) (xx6950 s) := …  -- left out, as it's much like another proof
attribute [irreducible] xx6950
theorem th6957 (h : Facts) (s : ℕ) (hs : s < 3) : Rep (n := 3) (GS.mk Numerics.zn6952 (Numerics.zU6955 s) Numerics.zT3_6956) (RR 1 4 Numerics.zd6563 Numerics.zd6564 (xx6950 s)) :=
  (Rep.rr ((th6566 h) 1) (by decide) (th6951 h s hs) (fa567 h) :)
theorem th6969 (h : Facts) (s : ℕ) (hs : s < 3) : Rep (n := 2) (GS.mk Numerics.zn6962 (Numerics.zU6967 s) Numerics.zT2_6968) (cadj (xx6246 s) (RR 1 4 Numerics.zd6563 Numerics.zd6564 (xx6950 s))) :=
  (Rep.cadj (th6247 h s hs) (th6957 h s hs) (fa568 h) :)
theorem th6976 (h : Facts) (s : ℕ) (hs : s < 3) : Sc ⟪xx6848, (cadj (xx6246 s) (RR 1 4 Numerics.zd6563 Numerics.zd6564 (xx6950 s)))⟫ (Numerics.zr6975 s) (0 : ℝ) :=
  (Sc.eq (Rep.ip (th6849 h) (th6969 h s hs) (fa569 h) (fa570 h)) :)
theorem th6983 (h : Facts) (s : ℕ) (hs : s < 3) : Sc ⟪(ten (xx6913 s) xx88), (cadj (xx6246 s) (RR 1 4 Numerics.zd6563 Numerics.zd6564 (xx6950 s)))⟫ (Numerics.zr6982 s) (0 : ℝ) :=
  (Sc.eq (Rep.ip (th6938 h s hs) (th6969 h s hs) (fa571 h) (fa570 h)) :)
theorem th6986 (h : Facts) (s : ℕ) (hs : s < 3) : Sc (⟪xx6848, (cadj (xx6246 s) (RR 1 4 Numerics.zd6563 Numerics.zd6564 (xx6950 s)))⟫ + ⟪(ten (xx6913 s) xx88), (cadj (xx6246 s) (RR 1 4 Numerics.zd6563 Numerics.zd6564 (xx6950 s)))⟫) (Numerics.zr6984 s) (Numerics.zr6985 0) :=
  (Sc.add (th6976 h s hs) (th6983 h s hs) :)
theorem th6987 (h : Facts) (s : ℕ) (hs : s < 3) : Sc ⟪(xx6848 + (ten (xx6913 s) xx88)), (cadj (xx6246 s) (RR 1 4 Numerics.zd6563 Numerics.zd6564 (xx6950 s)))⟫ (Numerics.zr6984 s) (Numerics.zr6985 0) :=
  by exact Sc.cg (th6986 h s hs) ((inner_add_left _ _ _).symm)
theorem th6993 (h : Facts) (s : ℕ) (hs : s < 3) : Rep (n := 2) (GS.mk Numerics.zn6988 (Numerics.zU6991 s) Numerics.zT2_6992) (RR 1 4 Numerics.zd6563 Numerics.zd6564 (xx6848 + (ten (xx6913 s) xx88))) :=
  (Rep.rr ((th6566 h) 1) (by decide) (th6945 h s hs) (fa572 h) :)
theorem th6997 (h : Facts) (s : ℕ) (hs : s < 3) : Rep (n := 2) (GS.mk Numerics.zn6994 (Numerics.zW6995 s) Numerics.zM6996) (mulS (xx6848 + (ten (xx6913 s) xx88)) (RR 1 4 Numerics.zd6563 Numerics.zd6564 (xx6848 + (ten (xx6913 s) xx88)))) :=
  (Rep.mulS (th6945 h s hs) (th6993 h s hs) :)
theorem th7000 (h : Facts) (s : ℕ) (hs : s < 3) : Rep (n := 1) (GS.mk Numerics.zn6994 (Numerics.zW6998 s) Numerics.zM6999) (mrg (mulS (xx6848 + (ten (xx6913 s) xx88)) (RR 1 4 Numerics.zd6563 Numerics.zd6564 (xx6848 + (ten (xx6913 s) xx88))))) :=
  (Rep.mrg (th6997 h s hs) (fa573 h) :)
theorem th7001 (h : Facts) (s : ℕ) (hs : s < 3) : Ob (n := 1) 0 (1 : ℝ) (mrg (mulS (xx6848 + (ten (xx6913 s) xx88)) (RR 1 4 Numerics.zd6563 Numerics.zd6564 (xx6848 + (ten (xx6913 s) xx88))))) (GS.mk Numerics.zn6994 (Numerics.zW6998 s) Numerics.zM6999) (0 : ℝ) :=
  (Rep.ob (th7000 h s hs) 0 (1 : ℝ) :)

-- Left out here: 11 repetitive declarations (th7006, th7010, th7015, …, th7036).
theorem th7037 (h : Facts) (s : ℕ) (hs : s < 3) : nm 0 1 (den (xx6246 s)) ≤ (Numerics.zr7035 s) :=
  (Wk.le (th7036 h s hs) :)
theorem th7044 (h : Facts) (s : ℕ) (hs : s < 3) : Sc ⟪(mrg (mulS (xx6848 + (ten (xx6913 s) xx88)) (RR 1 4 Numerics.zd6563 Numerics.zd6564 (xx6848 + (ten (xx6913 s) xx88))))), (den (xx6246 s))⟫ (Numerics.zr7042 s) (Numerics.zr7043 s) := …  -- left out, as it's much like another proof
theorem th7047 (h : Facts) (s : ℕ) (hs : s < 3) : Sc ((-2 : ℝ) * ⟪(xx6848 + (ten (xx6913 s) xx88)), (cadj (xx6246 s) (RR 1 4 Numerics.zd6563 Numerics.zd6564 (xx6950 s)))⟫) (Numerics.zr7045 s) (Numerics.zr7046 0) :=
  (Sc.sc (th6987 h s hs) (-2 : ℝ) :)
theorem th7052 (h : Facts) (s : ℕ) (hs : s < 3) : Sc ⟪(xx6950 s), (RR 1 4 Numerics.zd6563 Numerics.zd6564 (xx6950 s))⟫ (Numerics.zr7051 s) (0 : ℝ) :=
  (Sc.eq (Rep.ip (th6951 h s hs) (th6957 h s hs) (fa567 h) (fa580 h)) :)
theorem th7055 (h : Facts) (s : ℕ) (hs : s < 3) : Sc (((-2 : ℝ) * ⟪(xx6848 + (ten (xx6913 s) xx88)), (cadj (xx6246 s) (RR 1 4 Numerics.zd6563 Numerics.zd6564 (xx6950 s)))⟫) + ⟪(xx6950 s), (RR 1 4 Numerics.zd6563 Numerics.zd6564 (xx6950 s))⟫) (Numerics.zr7053 s) (Numerics.zr7054 0) :=
  (Sc.add (th7047 h s hs) (th7052 h s hs) :)
theorem th7058 (h : Facts) (s : ℕ) (hs : s < 3) : Sc (⟪(mrg (mulS (xx6848 + (ten (xx6913 s) xx88)) (RR 1 4 Numerics.zd6563 Numerics.zd6564 (xx6848 + (ten (xx6913 s) xx88))))), (den (xx6246 s))⟫ + (((-2 : ℝ) * ⟪(xx6848 + (ten (xx6913 s) xx88)), (cadj (xx6246 s) (RR 1 4 Numerics.zd6563 Numerics.zd6564 (xx6950 s)))⟫) + ⟪(xx6950 s), (RR 1 4 Numerics.zd6563 Numerics.zd6564 (xx6950 s))⟫)) (Numerics.zr7056 s) (Numerics.zr7057 s) :=
  (Sc.add (th7044 h s hs) (th7055 h s hs) :)
theorem th7065 (h : Facts) (s : ℕ) (hs : s < 3) : Sc ⟪(mrg (mulS ((((mV 0 1 V1 (ten xx6749 xx88)) + (ten xx6749 xx6806)) + (ten xx6811 xx88)) - xx6848) (RR 1 2 Numerics.zd6559 Numerics.zd6560 ((((mV 0 1 V1 (ten xx6749 xx88)) + (ten xx6749 xx6806)) + (ten xx6811 xx88)) - xx6848)))), (den (xx6246 s))⟫ (Numerics.zr7063 s) (Numerics.zr7064 s) :=
  (Ob.ip (th6894 h) (th6289 h s hs) (th7037 h s hs) (th6896 h) (th6899 h) (fa581 h) (fa528 h) :)
theorem th7067 (h : Facts) (s : ℕ) (hs : s < 3) : Wk (n := 3) 1 (Numerics.zrl 25) (chn ((((mV 0 1 V1 (ten xx6749 xx88)) + (ten xx6749 xx6806)) + (ten xx6811 xx88)) - xx6848) (xx6246 s)) (Numerics.zr7066 s) :=
  (chain_wk0 ((th6562 h) 1) _ _ (th7065 h s hs) :)
theorem th7069 (h : Facts) (s : ℕ) (hs : s < 3) : Wk (n := 3) 1 (Numerics.zrl 25) (chn (xx6848 + (ten (xx6913 s) xx88)) (xx6246 s) - (xx6950 s)) (Numerics.zr7068 s) :=
  (chain_wk ((th6566 h) 1) _ _ _ (th7058 h s hs) :)
theorem th7071 (h : Facts) (s : ℕ) (hs : s < 3) : Wk (n := 3) 1 (Numerics.zrl 25) (chV V0 (oo 0) (uF s) - chV V1 (oo 0) (xx6235 s)) (Numerics.zr7070 s) :=
  ((th36 h).chain (th47 h) (fa538 h) (fa541 h) ((on2 h).norm 0) (th174 h) (th911 h s hs) (th6237 h s hs) :)
theorem th7072 (h : Facts) (s : ℕ) (hs : s < 3) : Ob (n := 2) 0 (1 : ℝ) (xx6246 s) (GS.mk Numerics.zn6241 (Numerics.zU6244 s) Numerics.zT2_6245) (0 : ℝ) :=
  (Rep.ob (th6247 h s hs) 0 (1 : ℝ) :)
theorem th7077 (h : Facts) (s : ℕ) (hs : s < 3) : Ob (n := 2) 0 (1 : ℝ) (xx6246 s) (GS.mk Numerics.zn7073 (Numerics.zW7074 s) Numerics.zM7075) (Numerics.zr7076 s) :=
  (Ob.cmpr (th7072 h s hs) (cls5974 h 17 (by decide) s hs (th3 h) (dsp5974_17 s)) :)
theorem th7084 (h : Facts) (s : ℕ) (hs : s < 3) : Ob (n := 2) 0 (1 : ℝ) (mAt 0 xx6806 (xx6246 s)) (GS.mk Numerics.zn7080 (Numerics.zW7081 s) Numerics.zM7082) (Numerics.zr7083 s) := …  -- left out, as it's much like another proof
theorem th7086 (h : Facts) (s : ℕ) (hs : s < 3) : Wk (n := 2) 0 (1 : ℝ) (mAt 0 xx6806 (xx6246 s)) (Numerics.zr7085 s) :=
  (Ob.wk' (Ob.cmpr (th7084 h s hs) (cls5974 h 18 (by decide) s hs (th3 h) (dsp5974_18 s))) (fa582 h) :)
theorem th7088 (h : Facts) (s : ℕ) (hs : s < 3) : Ob (n := 3) 1 (Numerics.zrl 25) (chV V0 (oo 0) (uF s) + ten ((((1 / 2 : ℝ) • ((((ff oo V0 0 1) + ((-1 : ℝ) • ((2 : ℝ) • (mm oo V0 2 0)))) + (mm oo V0 1 1)) + ((nn oo V0 0 (uG s)) + (con (h1 V0 0 (oo 0)) (uG s))))) + ((Numerics.zd6764 s) • (oo 0))) + ((Numerics.zd6774 s) • (oo 1))) (uF s) + ten (oo 0) (mAt 0 xx6806 (xx6246 s))) (GS.mk Numerics.zn6948 (Numerics.zd6946 s) Numerics.zT3_6949) (Numerics.zr7087 s) :=
  (chain_ob (th47 h) (fa538 h) (th6248 h s hs) (th7071 h s hs) (th6762 h) (th6240 h s hs) (th7086 h s hs) (th6933 h s hs) (th6237 h s hs) (th6931 h s hs) (th7067 h s hs) (th7069 h s hs) (th6951 h s hs) :)
theorem th7093 (h : Facts) : Ob (n := 1) 1 (Numerics.zrl 25) (((((1 / 2 : ℝ) • (((ff oo V0 0 1) + ((-1 : ℝ) • (mm oo V0 0 0))) + ((-1 : ℝ) • (mm oo V0 2 0)))) + ((Numerics.zrl 26) • (oo 0))) + ((Numerics.zrl 27) • (oo 1))) + ((-1 : ℝ) • xx6811)) (GS.mk Numerics.zn7089 (Numerics.zW7090 0) Numerics.zM7091) (Numerics.zr7092 0) :=
  (Ob.add (th6802 h) (th6904 h) :)
def xx7097 : Sw 1 := GS.sw 1 (GS.mk Numerics.zn7096 (Numerics.zd7094 0) Numerics.zd7095)
theorem th7098 (h : Facts) : Rep (n := 1) (GS.mk Numerics.zn7096 (Numerics.zd7094 0) Numerics.zd7095) xx7097 := …  -- left out, as it's much like another proof
attribute [irreducible] xx7097
theorem th7103 (h : Facts) : Ob (n := 1) 1 (Numerics.zrl 25) (((((1 / 2 : ℝ) • (((ff oo V0 0 1) + ((-1 : ℝ) • (mm oo V0 0 0))) + ((-1 : ℝ) • (mm oo V0 2 0)))) + ((Numerics.zrl 26) • (oo 0))) + ((Numerics.zrl 27) • (oo 1))) + ((-1 : ℝ) • xx6811)) (GS.mk Numerics.zn7099 (Numerics.zW7100 0) Numerics.zM7101) (Numerics.zr7102 0) :=
  (Ob.cmpr (th7093 h) (cls6915 h 3 (by decide) 0 Nat.one_pos ((th6570 h) 1) (dsp6915_3 0)) :)
theorem th7104 (h : Facts) : Ob (n := 1) 1 (Numerics.zrl 25) xx7097 (GS.mk Numerics.zn7096 (Numerics.zd7094 0) Numerics.zd7095) (0 : ℝ) :=
  (Rep.ob (th7098 h) 1 (Numerics.zrl 25) :)
theorem th7106 (h : Facts) : Ob (n := 1) 1 (Numerics.zrl 25) ((-1 : ℝ) • xx7097) (GS.mk Numerics.zn7096 (Numerics.zW7105 0) Numerics.zd7095) (Numerics.zr4000 0) :=
  (Ob.sc (th7104 h) (-1 : ℝ) :)
theorem th7111 (h : Facts) : Ob (n := 1) 1 (Numerics.zrl 25) ((((((1 / 2 : ℝ) • (((ff oo V0 0 1) + ((-1 : ℝ) • (mm oo V0 0 0))) + ((-1 : ℝ) • (mm oo V0 2 0)))) + ((Numerics.zrl 26) • (oo 0))) + ((Numerics.zrl 27) • (oo 1))) + ((-1 : ℝ) • xx6811)) + ((-1 : ℝ) • xx7097)) (GS.mk Numerics.zn7107 (Numerics.zW7108 0) Numerics.zM7109) (Numerics.zr7110 0) :=
  (Ob.add (th7103 h) (th7106 h) :)
theorem th7113 (h : Facts) : Wk (n := 1) 1 (Numerics.zrl 25) ((((((1 / 2 : ℝ) • (((ff oo V0 0 1) + ((-1 : ℝ) • (mm oo V0 0 0))) + ((-1 : ℝ) • (mm oo V0 2 0)))) + ((Numerics.zrl 26) • (oo 0))) + ((Numerics.zrl 27) • (oo 1))) + ((-1 : ℝ) • xx6811)) + ((-1 : ℝ) • xx7097)) (Numerics.zr7112 0) := …  -- left out, as it's much like another proof
theorem th7114 (h : Facts) : Wk (n := 1) 1 (Numerics.zrl 25) ((((((1 / 2 : ℝ) • (((ff oo V0 0 1) + ((-1 : ℝ) • (mm oo V0 0 0))) + ((-1 : ℝ) • (mm oo V0 2 0)))) + ((Numerics.zrl 26) • (oo 0))) + ((Numerics.zrl 27) • (oo 1))) + ((-1 : ℝ) • xx6811)) - xx7097) (Numerics.zr7112 0) :=
  by exact Wk.cg (th7113 h) (by module)
theorem th7116 (h : Facts) : Wk (n := 1) 1 (Numerics.zrl 25) ((((1 / 2 : ℝ) • (((ff oo V0 0 1) + ((-1 : ℝ) • (mm oo V0 0 0))) + ((-1 : ℝ) • (mm oo V0 2 0)))) + ((Numerics.zrl 26) • (oo 0))) + ((Numerics.zrl 27) • (oo 1))) (Numerics.zr7115 0) := …  -- left out, as it's much like another proof
theorem th7121 (h : Facts) : Rep (n := 2) (GS.mk Numerics.zn7118 (Numerics.zW7119 0) Numerics.zM7120) (ten xx7097 xx88) :=
  (Rep.ten1 (th7098 h) (th89 h) :)
theorem th7125 (h : Facts) : Rep (n := 2) (GS.mk Numerics.zn7122 (Numerics.zW7123 0) Numerics.zM7124) (xx6848 + (ten xx7097 xx88)) :=
  (Rep.add (th6849 h) (th7121 h) :)
theorem th7128 (h : Facts) : Rep (n := 2) (GS.mk Numerics.zn7122 (Numerics.zU7126 0) Numerics.zT2_7127) (xx6848 + (ten xx7097 xx88)) :=
  ((th7125 h) :)
def xx7133 (s : ℕ) : Sw 3 := GS.sw 3 (GS.mk Numerics.zn7131 (Numerics.zd7129 s) Numerics.zT3_7132)
theorem th7134 (h : Facts) (s : ℕ) (hs : s < 3) : Rep (n := 3) (GS.mk Numerics.zn7131 (Numerics.zd7129 s) Numerics.zT3_7132) (xx7133 s) := …  -- left out, as it's much like another proof
attribute [irreducible] xx7133
theorem th7140 (h : Facts) (s : ℕ) (hs : s < 3) : Rep (n := 3) (GS.mk Numerics.zn7135 (Numerics.zU7138 s) Numerics.zT3_7139) (RR 1 4 Numerics.zd6563 Numerics.zd6564 (xx7133 s)) :=
  (Rep.rr ((th6566 h) 1) (by decide) (th7134 h s hs) (fa586 h) :)
theorem th7152 (h : Facts) (s : ℕ) (hs : s < 3) : Rep (n := 2) (GS.mk Numerics.zn7145 (Numerics.zU7150 s) Numerics.zT2_7151) (cadj (xx6306 s) (RR 1 4 Numerics.zd6563 Numerics.zd6564 (xx7133 s))) :=
  (Rep.cadj (th6307 h s hs) (th7140 h s hs) (fa587 h) :)
theorem th7156 (h : Facts) (s : ℕ) (hs : s < 3) : Sc ⟪xx6848, (cadj (xx6306 s) (RR 1 4 Numerics.zd6563 Numerics.zd6564 (xx7133 s)))⟫ (Numerics.zr7155 s) (0 : ℝ) :=
  (Sc.eq (Rep.ip (th6849 h) (th7152 h s hs) (fa569 h) (fa588 h)) :)
theorem th7163 (h : Facts) (s : ℕ) (hs : s < 3) : Sc ⟪(ten xx7097 xx88), (cadj (xx6306 s) (RR 1 4 Numerics.zd6563 Numerics.zd6564 (xx7133 s)))⟫ (Numerics.zr7162 s) (0 : ℝ) :=
  (Sc.eq (Rep.ip (th7121 h) (th7152 h s hs) (fa589 h) (fa588 h)) :)
theorem th7165 (h : Facts) (s : ℕ) (hs : s < 3) : Sc (⟪xx6848, (cadj (xx6306 s) (RR 1 4 Numerics.zd6563 Numerics.zd6564 (xx7133 s)))⟫ + ⟪(ten xx7097 xx88), (cadj (xx6306 s) (RR 1 4 Numerics.zd6563 Numerics.zd6564 (xx7133 s)))⟫) (Numerics.zr7164 s) (Numerics.zr6985 0) :=
  (Sc.add (th7156 h s hs) (th7163 h s hs) :)
theorem th7166 (h : Facts) (s : ℕ) (hs : s < 3) : Sc ⟪(xx6848 + (ten xx7097 xx88)), (cadj (xx6306 s) (RR 1 4 Numerics.zd6563 Numerics.zd6564 (xx7133 s)))⟫ (Numerics.zr7164 s) (Numerics.zr6985 0) :=
  by exact Sc.cg (th7165 h s hs) ((inner_add_left _ _ _).symm)
theorem th7172 (h : Facts) : Rep (n := 2) (GS.mk Numerics.zn7167 (Numerics.zU7170 0) Numerics.zT2_7171) (RR 1 4 Numerics.zd6563 Numerics.zd6564 (xx6848 + (ten xx7097 xx88))) :=
  (Rep.rr ((th6566 h) 1) (by decide) (th7128 h) (fa590 h) :)
theorem th7176 (h : Facts) : Rep (n := 2) (GS.mk Numerics.zn7173 (Numerics.zW7174 0) Numerics.zM7175) (mulS (xx6848 + (ten xx7097 xx88)) (RR 1 4 Numerics.zd6563 Numerics.zd6564 (xx6848 + (ten xx7097 xx88)))) :=
  (Rep.mulS (th7128 h) (th7172 h) :)
theorem th7179 (h : Facts) : Rep (n := 1) (GS.mk Numerics.zn7173 (Numerics.zW7177 0) Numerics.zM7178) (mrg (mulS (xx6848 + (ten xx7097 xx88)) (RR 1 4 Numerics.zd6563 Numerics.zd6564 (xx6848 + (ten xx7097 xx88))))) :=
  (Rep.mrg (th7176 h) (fa591 h) :)

-- Left out here: 17 repetitive declarations (th7180, th7185, th7189, …, th7233).
theorem th7236 (h : Facts) (s : ℕ) (hs : s < 3) : Sc (⟪(mrg (mulS (xx6848 + (ten xx7097 xx88)) (RR 1 4 Numerics.zd6563 Numerics.zd6564 (xx6848 + (ten xx7097 xx88))))), (den (xx6306 s))⟫ + (((-2 : ℝ) * ⟪(xx6848 + (ten xx7097 xx88)), (cadj (xx6306 s) (RR 1 4 Numerics.zd6563 Numerics.zd6564 (xx7133 s)))⟫) + ⟪(xx7133 s), (RR 1 4 Numerics.zd6563 Numerics.zd6564 (xx7133 s))⟫)) (Numerics.zr7234 s) (Numerics.zr7235 s) :=
  (Sc.add (th7224 h s hs) (th7233 h s hs) :)
theorem th7241 (h : Facts) (s : ℕ) (hs : s < 3) : Sc ⟪(mrg (mulS ((((mV 0 1 V1 (ten xx6749 xx88)) + (ten xx6749 xx6806)) + (ten xx6811 xx88)) - xx6848) (RR 1 2 Numerics.zd6559 Numerics.zd6560 ((((mV 0 1 V1 (ten xx6749 xx88)) + (ten xx6749 xx6806)) + (ten xx6811 xx88)) - xx6848)))), (den (xx6306 s))⟫ (Numerics.zr7239 s) (Numerics.zr7240 s) := …  -- left out, as it's much like another proof
theorem th7243 (h : Facts) (s : ℕ) (hs : s < 3) : Wk (n := 3) 1 (Numerics.zrl 25) (chn ((((mV 0 1 V1 (ten xx6749 xx88)) + (ten xx6749 xx6806)) + (ten xx6811 xx88)) - xx6848) (xx6306 s)) (Numerics.zr7242 s) :=
  (chain_wk0 ((th6562 h) 1) _ _ (th7241 h s hs) :)
theorem th7245 (h : Facts) (s : ℕ) (hs : s < 3) : Wk (n := 3) 1 (Numerics.zrl 25) (chn (xx6848 + (ten xx7097 xx88)) (xx6306 s) - (xx7133 s)) (Numerics.zr7244 s) :=
  (chain_wk ((th6566 h) 1) _ _ _ (th7236 h s hs) :)

-- Left out here: 50 repetitive declarations (th7247, th7248, th7253, …, th7415).
theorem th7417 (h : Facts) (s : ℕ) (hs : s < 3) : Wk (n := 3) 1 (Numerics.zrl 25) (chV V0 (oo 0) (tr (uw s)) - chV V1 (oo 0) (tr (xx6295 s))) (Numerics.zr7416 s) :=
  ((th36 h).chain (th47 h) (fa538 h) (fa541 h) ((on2 h).norm 0) (th174 h) (th1142 h s hs) (th6355 h s hs) :)

-- Left out here: 225 repetitive declarations (th7418, th7423, th7429, …, th8200).
theorem th8209 (h : Facts) (s : ℕ) (hs : s < 3) : Ob (n := 3) 1 (Numerics.zrl 25) (ten ((((mm oo V0 1 1) + ((nn oo V0 0 (uF s)) + (con ((h1 V0 0 (oo 0)) + ((2 : ℝ) • mAt 0 Uf (oo 0))) (uF s)))) + ((Numerics.zd8166 s) • (oo 0))) + ((Numerics.zd8175 s) • (oo 1))) (uG s)) (GS.mk Numerics.zn8205 (Numerics.zW8206 s) Numerics.zM8207) (Numerics.zr8208 s) :=
  (Ob.ten2 (th8193 h s hs) (th8198 h s hs) (fa537 h) (th8188 h s hs) (th8200 h s hs) :)
theorem th8212 (h : Facts) (s : ℕ) (hs : s < 3) : Ob (n := 2) 0 (1 : ℝ) ((uw s) + (tr (uw s))) (GS.mk Numerics.zn2913 (Numerics.zW8210 s) Numerics.zM2915) (Numerics.zr8211 s) :=
  (Ob.add (th1083 h s hs) (th1140 h s hs) :)
theorem th8215 (h : Facts) : Ob (n := 1) 1 (Numerics.zrl 0) ((Numerics.zrl 30) • (oo 0)) (GS.mk Numerics.zn65 (Numerics.zW8213 0) Numerics.zT1_69) (Numerics.zr8214 0) :=
  (Ob.sc (th6763 h) (Numerics.zrl 30) :)
theorem th8220 (h : Facts) : Ob (n := 1) 1 (Numerics.zrl 0) ((mm oo V0 1 0) + ((Numerics.zrl 30) • (oo 0))) (GS.mk Numerics.zn8216 (Numerics.zW8217 0) Numerics.zM8218) (Numerics.zr8219 0) :=
  (Ob.add (th568 h) (th8215 h) :)
theorem th8223 (h : Facts) : Ob (n := 1) 1 (Numerics.zrl 0) ((Numerics.zrl 31) • (oo 1)) (GS.mk Numerics.zn71 (Numerics.zW8221 0) Numerics.zT1_75) (Numerics.zr8222 0) :=
  (Ob.sc (th6773 h) (Numerics.zrl 31) :)
theorem th8228 (h : Facts) : Ob (n := 1) 1 (Numerics.zrl 0) (((mm oo V0 1 0) + ((Numerics.zrl 30) • (oo 0))) + ((Numerics.zrl 31) • (oo 1))) (GS.mk Numerics.zn8224 (Numerics.zW8225 0) Numerics.zM8226) (Numerics.zr8227 0) :=
  (Ob.add (th8220 h) (th8223 h) :)
theorem th8230 (h : Facts) : Ob (n := 1) 1 (Numerics.zrl 25) (((mm oo V0 1 0) + ((Numerics.zrl 30) • (oo 0))) + ((Numerics.zrl 31) • (oo 1))) (GS.mk Numerics.zn8224 (Numerics.zW8225 0) Numerics.zM8226) (Numerics.zr8229 0) :=
  (Ob.map (th8228 h) (fun _ w => Wk.weak1 w (fa537 h) (fa553 h)) :)
theorem th8232 (h : Facts) : Wk (n := 1) 1 (Numerics.zrl 25) (((mm oo V0 1 0) + ((Numerics.zrl 30) • (oo 0))) + ((Numerics.zrl 31) • (oo 1))) (Numerics.zr8231 0) := …  -- left out, as it's much like another proof
theorem th8237 (h : Facts) : Ob (n := 1) 1 (Numerics.zrl 25) (((mm oo V0 1 0) + ((Numerics.zrl 30) • (oo 0))) + ((Numerics.zrl 31) • (oo 1))) (GS.mk Numerics.zn8233 (Numerics.zW8234 0) Numerics.zM8235) (Numerics.zr8236 0) :=
  (Ob.cmpr (th8230 h) (cls8186 h 3 (by decide) 0 Nat.one_pos ((th6558 h) 1) (dsp8186_3 0)) :)
theorem th8242 (h : Facts) (s : ℕ) (hs : s < 3) : Ob (n := 2) 0 (1 : ℝ) ((uw s) + (tr (uw s))) (GS.mk Numerics.zn8238 (Numerics.zW8239 s) Numerics.zM8240) (Numerics.zr8241 s) :=
  (Ob.cmpr (th8212 h s hs) (cls5974 h 32 (by decide) s hs (th3 h) (dsp5974_32 s)) :)
theorem th8244 (h : Facts) (s : ℕ) (hs : s < 3) : Wk (n := 2) 0 (1 : ℝ) ((uw s) + (tr (uw s))) (Numerics.zr8243 s) := …  -- left out, as it's much like another proof
theorem th8253 (h : Facts) (s : ℕ) (hs : s < 3) : Ob (n := 3) 1 (Numerics.zrl 25) (ten (((mm oo V0 1 0) + ((Numerics.zrl 30) • (oo 0))) + ((Numerics.zrl 31) • (oo 1))) ((uw s) + (tr (uw s)))) (GS.mk Numerics.zn8249 (Numerics.zW8250 s) Numerics.zM8251) (Numerics.zr8252 s) :=
  (Ob.ten2 (th8237 h) (th8242 h s hs) (fa537 h) (th8232 h) (th8244 h s hs) :)

-- Left out here: 7 repetitive declarations (th8256, th8261, th8265, …, th8284).
theorem th8289 (h : Facts) (s : ℕ) (hs : s < 3) : Ob (n := 3) 1 (Numerics.zrl 25) (((chV V0 (oo 0) (uF s) + ten ((((1 / 2 : ℝ) • ((((ff oo V0 0 1) + ((-1 : ℝ) • ((2 : ℝ) • (mm oo V0 2 0)))) + (mm oo V0 1 1)) + ((nn oo V0 0 (uG s)) + (con (h1 V0 0 (oo 0)) (uG s))))) + ((Numerics.zd6764 s) • (oo 0))) + ((Numerics.zd6774 s) • (oo 1))) (uF s) + ten (oo 0) (mAt 0 xx6806 (xx6246 s))) + ((-1 : ℝ) • (chV V0 (oo 1) (uw s) + ten ((((1 / 2 : ℝ) • (((ff oo V0 1 0) + ((-1 : ℝ) • (mm oo V0 0 1))) + ((-1 : ℝ) • (mm oo V0 2 1)))) + ((Numerics.zrl 28) • (oo 0))) + ((Numerics.zrl 29) • (oo 1))) (uw s) + ten (oo 1) (mAt 0 xx7491 (xx6306 s))))) + ((ten ((((mm oo V0 1 1) + ((nn oo V0 0 (uF s)) + (con ((h1 V0 0 (oo 0)) + ((2 : ℝ) • mAt 0 Uf (oo 0))) (uF s)))) + ((Numerics.zd8166 s) • (oo 0))) + ((Numerics.zd8175 s) • (oo 1))) (uG s)) + ((-1 : ℝ) • (ten (((mm oo V0 1 0) + ((Numerics.zrl 30) • (oo 0))) + ((Numerics.zrl 31) • (oo 1))) ((uw s) + (tr (uw s))))))) (GS.mk Numerics.zn8285 (Numerics.zW8286 s) Numerics.zM8287) (Numerics.zr8288 s) :=
  (Ob.add (th8284 h s hs) (th8276 h s hs) :)
theorem th8292 (h : Facts) (s : ℕ) (hs : s < 3) : Ob (n := 3) 1 (Numerics.zrl 25) ((-1 : ℝ) • (chV V0 (oo 1) (tr (uw s)) + ten ((((1 / 2 : ℝ) • (((ff oo V0 1 0) + ((-1 : ℝ) • (mm oo V0 0 1))) + ((-1 : ℝ) • (mm oo V0 2 1)))) + ((Numerics.zrl 28) • (oo 0))) + ((Numerics.zrl 29) • (oo 1))) (tr (uw s)) + ten (oo 1) (mAt 0 xx7491 (xx6363 s)))) (GS.mk Numerics.zn7979 (Numerics.zW8290 s) Numerics.zT3_7980) (Numerics.zr8291 s) :=
  (Ob.sc (th8104 h s hs) (-1 : ℝ) :)

-- Left out here: 8 repetitive declarations (th8297, th8302, xx8319, …, th8330).
theorem th8331 (h : Facts) (s : ℕ) (hs : s < 3) : Wq3 oo (Numerics.zrl 6) (Rt oo V0 0 1 0 Uf (uG s) (uF s) (uw s)) (Numerics.zr8329 s) :=
  ⟨_, (th8330 h s hs), by simp only [Rt, CC, psi, phi, Q3_p01, Q3_p12, Q3_ten, tr_tr, tr_tr, map_add, map_sub, map_neg, map_smul, map_zero, LinearMap.add_apply, LinearMap.sub_apply, LinearMap.smul_apply, LinearMap.zero_apply, Nat.reduceMul, Q1_o (on2 h) two_pos, Q1_o (on2 h) one_lt_two]; module⟩

-- Left out here: 17 repetitive declarations (th8336, xx8337, th8338, …, th8401).
theorem th8406 (h : Facts) (s : ℕ) (hs : s < 3) : Ob (n := 1) 1 (Numerics.zrl 0) ((((mm oo V0 1 0) + ((nn oo V0 1 (uG s)) + (con (h1 V0 0 (oo 1)) (uG s)))) + ((Numerics.zd8389 s) • (oo 0))) + ((Numerics.zd8398 s) • (oo 1))) (GS.mk Numerics.zn8402 (Numerics.zW8403 s) Numerics.zM8404) (Numerics.zr8405 s) :=
  (Ob.add (th8397 h s hs) (th8401 h s hs) :)

-- Left out here: 34 repetitive declarations (th8408, th8410, th8415, …, th8552).
theorem th8554 (h : Facts) (s : ℕ) (hs : s < 3) : Wa (Numerics.zrl 8) ((((chV V0 (oo 1) (uG s) + ten ((((1 / 2 : ℝ) • ((((ff oo V0 1 0) + ((-1 : ℝ) • ((2 : ℝ) • (mm oo V0 0 1)))) + (mm oo V0 1 0)) + ((nn oo V0 1 (uF s)) + (con ((h1 V0 0 (oo 1)) + ((2 : ℝ) • mAt 0 Uf (oo 1))) (uF s))))) + ((Numerics.zd7450 s) • (oo 0))) + ((Numerics.zd7459 s) • (oo 1))) (uG s) + ten (oo 1) (mAt 0 xx7491 (xx6186 s))) + ((-1 : ℝ) • (chV V0 (oo 0) (tr (uw s)) + ten ((((1 / 2 : ℝ) • (((ff oo V0 0 1) + ((-1 : ℝ) • (mm oo V0 0 0))) + ((-1 : ℝ) • (mm oo V0 2 0)))) + ((Numerics.zrl 26) • (oo 0))) + ((Numerics.zrl 27) • (oo 1))) (tr (uw s)) + ten (oo 0) (mAt 0 xx6806 (xx6363 s))))) + ((ten ((((mm oo V0 1 0) + ((nn oo V0 1 (uG s)) + (con (h1 V0 0 (oo 1)) (uG s)))) + ((Numerics.zd8389 s) • (oo 0))) + ((Numerics.zd8398 s) • (oo 1))) (uF s)) + ((-1 : ℝ) • (ten (((mm oo V0 1 1) + ((Numerics.zrl 32) • (oo 0))) + ((Numerics.zrl 33) • (oo 1))) ((tr (uw s)) + (uw s)))))) + p12 ((chV V0 (oo 1) (uG s) + ten ((((1 / 2 : ℝ) • ((((ff oo V0 1 0) + ((-1 : ℝ) • ((2 : ℝ) • (mm oo V0 0 1)))) + (mm oo V0 1 0)) + ((nn oo V0 1 (uF s)) + (con ((h1 V0 0 (oo 1)) + ((2 : ℝ) • mAt 0 Uf (oo 1))) (uF s))))) + ((Numerics.zd7450 s) • (oo 0))) + ((Numerics.zd7459 s) • (oo 1))) (uG s) + ten (oo 1) (mAt 0 xx7491 (xx6186 s))) + ((-1 : ℝ) • (chV V0 (oo 0) (uw s) + ten ((((1 / 2 : ℝ) • (((ff oo V0 0 1) + ((-1 : ℝ) • (mm oo V0 0 0))) + ((-1 : ℝ) • (mm oo V0 2 0)))) + ((Numerics.zrl 26) • (oo 0))) + ((Numerics.zrl 27) • (oo 1))) (uw s) + ten (oo 0) (mAt 0 xx6806 (xx6306 s))))) + p12 (p01 ((chV V0 (oo 0) (tr (uw s)) + ten ((((1 / 2 : ℝ) • (((ff oo V0 0 1) + ((-1 : ℝ) • (mm oo V0 0 0))) + ((-1 : ℝ) • (mm oo V0 2 0)))) + ((Numerics.zrl 26) • (oo 0))) + ((Numerics.zrl 27) • (oo 1))) (tr (uw s)) + ten (oo 0) (mAt 0 xx6806 (xx6363 s))) + ((-1 : ℝ) • (chV V0 (oo 0) (uw s) + ten ((((1 / 2 : ℝ) • (((ff oo V0 0 1) + ((-1 : ℝ) • (mm oo V0 0 0))) + ((-1 : ℝ) • (mm oo V0 2 0)))) + ((Numerics.zrl 26) • (oo 0))) + ((Numerics.zrl 27) • (oo 1))) (uw s) + ten (oo 0) (mAt 0 xx6806 (xx6306 s))))))) (Numerics.zr8553 s) :=
  (wa_ob (th8513 h s hs) (th8521 h s hs) (th8526 h s hs) (th8544 h s hs) (th8552 h s hs) (fa537 h) (fa710 h) :)
theorem th8555 (h : Facts) (s : ℕ) (hs : s < 3) : Wq3 oo (Numerics.zrl 8) (Rt oo V0 1 0 Uf 0 (uF s) (uG s) (tr (uw s))) (Numerics.zr8553 s) :=
  ⟨_, (th8554 h s hs), by simp only [Rt, CC, psi, phi, Q3_p01, Q3_p12, Q3_ten, tr_tr, tr_tr, map_add, map_sub, map_neg, map_smul, map_zero, LinearMap.add_apply, LinearMap.sub_apply, LinearMap.smul_apply, LinearMap.zero_apply, Nat.reduceMul, Q1_o (on2 h) two_pos, Q1_o (on2 h) one_lt_two]; module⟩
-- @@ gap
def GD : Grid := ⟨Numerics.zGr, Numerics.zGz, Numerics.zgr, Numerics.zgz, Numerics.zGtau, Numerics.zGth, Numerics.zGmu, Numerics.zGP⟩
lemma ik_eq : Numerics.zik = Ik := by
  ext a x k
  --> a x : ℝ;  k : ℕ  ⊢ Numerics.zik a x k = Ik a x k
  induction k using Nat.twoStepInduction with
  --> ⊢ Numerics.zik a x 0 = Ik a x 0
  | zero => rw [Numerics.zik]; /-> ⊢ (if 0 = 0 then √Real.pi / 2 * Numerics.erf (√a * x) / √a else if 0 = 1 then -(Real.exp (-a * x ^ 2) / (2 * a)) else ((↑(0 - 2) + 1) * Numerics.zik a x (0 - 2) - x ^ (0 - 2 + 1) * Real.exp (-a * x ^ 2)) / (2 * a)) = Ik a x 0 -/ rfl
  --> ⊢ Numerics.zik a x 1 = Ik a x 1
  | one => rw [Numerics.zik]; /-> ⊢ (if 1 = 0 then √Real.pi / 2 * Numerics.erf (√a * x) / √a else if 1 = 1 then -(Real.exp (-a * x ^ 2) / (2 * a)) else ((↑(1 - 2) + 1) * Numerics.zik a x (1 - 2) - x ^ (1 - 2 + 1) * Real.exp (-a * x ^ 2)) / (2 * a)) = Ik a x 1 -/ rfl
  --> ih : Numerics.zik a x k = Ik a x k;  a✝ : Numerics.zik a x (k + 1) = Ik a x (k + 1)
  --> ⊢ Numerics.zik a x (k + 2) = Ik a x (k + 2)
  | more k ih _ => rw [Numerics.zik, if_neg (by omega), if_neg (by omega), Nat.add_sub_cancel, ih]; /-> ⊢ ((↑k + 1) * Ik a x k - x ^ (k + 1) * Real.exp (-a * x ^ 2)) / (2 * a) = Ik a x (k + 2) -/ rfl
def xx8560 : Sw 2 := GS.sw 2 (GS.mk Numerics.zn8558 (Numerics.zd8556 0) Numerics.zT2_8559)
theorem th8561 (h : Facts) : Rep (n := 2) (GS.mk Numerics.zn8558 (Numerics.zd8556 0) Numerics.zT2_8559) xx8560 := …  -- left out, as it's much like another proof
attribute [irreducible] xx8560
theorem th8562 (h : Facts) : Ob (n := 2) 0 (1 : ℝ) xx8560 (GS.mk Numerics.zn8558 (Numerics.zd8556 0) Numerics.zT2_8559) (0 : ℝ) :=
  (Rep.ob (th8561 h) 0 (1 : ℝ) :)
theorem th8564 (h : Facts) : Wk (n := 2) 0 (1 : ℝ) xx8560 (Numerics.zr8563 0) := …  -- left out, as it's much like another proof
theorem th8566 (h : Facts) : Rep (n := 2) (GS.mk Numerics.zn8558 (Numerics.zd8556 0) Numerics.zM8565) (tr xx8560) :=
  (Rep.tr (th8561 h) :)
theorem th8572 (h : Facts) : Rep (n := 1) (GS.mk Numerics.zn8567 (Numerics.zW8570 0) Numerics.zM8571) (con (oo 0) (tr xx8560)) :=
  (Rep.con (th70 h) (th8566 h) (fa732 h) :)
theorem th8573 (h : Facts) : Ob (n := 1) 0 (1 : ℝ) (con (oo 0) (tr xx8560)) (GS.mk Numerics.zn8567 (Numerics.zW8570 0) Numerics.zM8571) (0 : ℝ) :=
  (Rep.ob (th8572 h) 0 (1 : ℝ) :)
theorem th8578 (h : Facts) : Ob (n := 1) 0 (1 : ℝ) (con (oo 0) (tr xx8560)) (GS.mk Numerics.zn8574 (Numerics.zW8575 0) Numerics.zM8576) (Numerics.zr8577 0) :=
  (Ob.cmpr (th8573 h) (cls8357 h 3 (by decide) 0 Nat.one_pos (th3 h) (dsp8357_3 0)) :)
theorem th8580 (h : Facts) : Wk (n := 1) 0 (1 : ℝ) (con (oo 0) (tr xx8560)) (Numerics.zr8579 0) := …  -- left out, as it's much like another proof
def RHO : Rho := ⟨Numerics.zrc, Numerics.zrn, Numerics.zrw, Numerics.zra⟩
theorem th8581 (h : Facts) : ∀ j < GD.nz, Numerics.psd (GD.nr + Numerics.znz 0 + (GD.nr + Numerics.znz 0)) (chM GD 0 (Numerics.znz 0) (fun k => PP.zb Numerics.zik GD 0 (Numerics.zZc 0 k)) (Numerics.zSS 0) Numerics.zGpen j) :=
  ((fa714 h) :)
theorem th8582 (h : Facts) : ∀ j < GD.nz, Numerics.psd (GD.nr + Numerics.znz 1 + (GD.nr + Numerics.znz 1)) (chM GD 1 (Numerics.znz 1) (fun k => PP.zb Numerics.zik GD 1 (Numerics.zZc 1 k)) (Numerics.zSS 1) Numerics.zGpen j) :=
  ((fa718 h) :)
theorem th8583 (h : Facts) : ∀ j < GD.nz, Numerics.psd (GD.nr + Numerics.znz 2 + (GD.nr + Numerics.znz 2)) (chM GD 2 (Numerics.znz 2) (fun k => PP.zb Numerics.zik GD 2 (Numerics.zZc 2 k)) (Numerics.zSS 2) Numerics.zGpen j) :=
  ((fa722 h) :)
theorem th8584 (h : Facts) : ∀ j < GD.nz, Numerics.psd (GD.nr + Numerics.znz 3 + (GD.nr + Numerics.znz 3)) (chM GD 3 (Numerics.znz 3) (fun k => PP.zb Numerics.zik GD 3 (Numerics.zZc 3 k)) (Numerics.zSS 3) Numerics.zGpen j) :=
  ((fa726 h) :)
theorem th8585 (h : Facts) : ∀ j < GD.nz, Numerics.psd (GD.nr + Numerics.znz 4 + (GD.nr + Numerics.znz 4)) (chM GD 4 (Numerics.znz 4) (fun k => PP.zb Numerics.zik GD 4 (Numerics.zZc 4 k)) (Numerics.zSS 4) Numerics.zGpen j) :=
  ((fa730 h) :)
theorem th8586 (h : Facts) : Crude PP (Vn V1) (2 * 3 + 1) Numerics.znz Numerics.zZc (2 * (GD.τ + GD.θ) + 9 * (Numerics.zGt + (Numerics.zrl 12))) (Numerics.zGE - 36 * (Numerics.zrl 12)) :=
  by
  refine crude_of (th47 h) (Prim.bg0 (hbg h)) ik_eq GD Numerics.zGt Numerics.zGE Numerics.zGpen 3 Numerics.znz Numerics.zZc Numerics.zSS (fa711 h) rfl (fa712 h) (fun m hm => ?_) fun m hm => ?_
  --> m : ℕ;  hm : m < 3 + 2
  --> ⊢ ∀ j < GD.nz, Numerics.psd (GD.nr + Numerics.znz m + (GD.nr + Numerics.znz m)) (chM GD m (Numerics.znz m) (fun k => PP.zb Numerics.zik GD m (Numerics.zZc m k)) (Numerics.zSS m) Numerics.zGpen j)
  · interval_cases m; /-> hm : 0 < 3 + 2  ⊢ ∀ j < GD.nz, Numerics.psd (GD.nr + Numerics.znz 0 + (GD.nr + Numerics.znz 0)) (chM GD 0 (Numerics.znz 0) (fun k => PP.zb Numerics.zik GD 0 (Numerics.zZc 0 k)) (Numerics.zSS 0) Numerics.zGpen j) -/ exacts [(th8581 h), (th8582 h), (th8583 h), (th8584 h), (th8585 h)]
  --> m : ℕ;  hm : m < 3 + 1
  --> ⊢ Numerics.psd (Numerics.znz m) fun k l => ((if k = l then GD.μ else 0) + Real.pi * GD.S fun i j => PP.zb Numerics.zik GD m (Numerics.zZc m k) i j * PP.zb Numerics.zik GD m (Numerics.zZc m l) i j) - Bf (PP.np m) (PP.ov m) (Numerics.zZc m k) (Numerics.zZc m l)
  · rw [ov_eq]; interval_cases m; /-> hm : 0 < 3 + 1  ⊢ Numerics.psd (Numerics.znz 0) fun k l => ((if k = l then GD.μ else 0) + Real.pi * GD.S fun i j => PP.zb Numerics.zik GD 0 (Numerics.zZc 0 k) i j * PP.zb Numerics.zik GD 0 (Numerics.zZc 0 l) i j) - Bf (PP.np 0) (Numerics.zov 0) (Numerics.zZc 0 k) (Numerics.zZc 0 l) -/ exacts [(fa715 h), (fa719 h), (fa723 h), (fa727 h)]
theorem th8587 (h : Facts) : ∀ e f : Sw 2, 2 * ⟪e, f⟫ - ⟪RHO.op e, e⟫ ≤ ⟪mV 0 1 V0 f, f⟫ + Numerics.zdel * ‖f‖ ^ 2 :=
  (rho_of (R := RHO) (K := Numerics.zsz 73) (δ := Numerics.zdel) (g := Numerics.zrg) (fa735 h) (fa10 h) (fa11 h).1 (fa736 h) :)
theorem th8588 (h : Facts) : xx8560 = (GS.sw 2 (GS.mk Numerics.zn8558 (Numerics.zd8556 0) Numerics.zT2_8559)) :=
  (Rep.eq (th8561 h) (PD.rep (n := 2) (L := (GS.mk Numerics.zn8558 (Numerics.zd8556 0) Numerics.zT2_8559)) (fa713 h)) :)
theorem gaps (h : Facts) : ∀ r < 4, Gap oo V0 (Numerics.zrl 16) (if r = 0 then -1 else 1) (Numerics.zRcs r) (gapK (Numerics.zrl 16) Numerics.zdel (Numerics.zRks r)) :=
  by
  intro r hr
  --> r : ℕ;  hr : r < 4
  have on := on3 h; have wa := (th8564 h); have wb := (th8580 h); rw [(th8588 h)] at wa wb; rw [oo_def] at on wb ⊢
  --> on : ON (OO.o PP) 3
  --> wa : Wk 0 1 (GS.sw 2 { n := Numerics.zn8558, W := Numerics.zd8556 0, M := Numerics.zT2_8559 }) (Numerics.zr8563 0)
  --> wb : Wk 0 1 ((con (OO.o PP 0)) (tr (GS.sw 2 { n := Numerics.zn8558, W := Numerics.zd8556 0, M := Numerics.zT2_8559 }))) (Numerics.zr8579 0)
  --> ⊢ Gap (OO.o PP) V0 (Numerics.zrl 16) (if r = 0 then -1 else 1) (Numerics.zRcs r) …
  have s1 : (if r = 0 then -1 else 1 : ℝ) ^ 2 = 1 := by simp
  have pd : PD 2 (GS.mk Numerics.zn8558 (Numerics.zd8556 0) Numerics.zT2_8559) := (fa713 h)
  obtain ⟨hy, hx⟩ := xi_of (ov := Numerics.zov) (ov_eq ▸ Prim.bg0 (hbg h)) on pd wa wb (2 * 3 + 1) Numerics.zxc (Numerics.zRdk r) (Numerics.zRlam r) (Numerics.zRd2 r) ((fa734 h) r hr)
  --> hy : ∀ μ < 2 * 3 + 1, ∀ k < OO.ny (mu μ), 0 ≤ Numerics.zRdk r (mu μ) k ∧ ‖OO.y PP μ k‖ ^ 2 ≤ 1.002
  --> hx : ∀ (f : Sw 2), Numerics.zRlam r * ⟪GS.sw 2 { n := Numerics.zn8558, W := Numerics.zd8556 0, M := Numerics.zT2_8559 }, f⟫ ^ 2 ≤ Numerics.zRd2 r * ‖f‖ ^ 2 + Xq (OO.y PP) (2 * 3 + 1) OO.ny (Numerics.zRdk r) 0 1 ((Pr (OO.o PP) 1 1 1) f)
  refine gap_of (on.mono (by decide)) (th36 h) s1 (gapLP (V := V0) on s1 (Numerics.zUU r) 0.0002 Numerics.zdel (Numerics.zRd2 r) (Numerics.zRcs r) (Numerics.zRks r) (Numerics.zRl r) (Numerics.zRdk r) hy
    (fun d hd c hc b hb => ?_) (fun x hx' s hs t ht f sy => ?_) ((fa740 h) r hr)) _
  --> e✝ : Sw 4;  d : ℕ;  hd : d < 4;  c : ℕ;  hc : c < 4;  b : ℕ;  hb : b < 4
  --> ⊢ ∀ (f : Sw 1), 2e-4 * kin 0 f + Numerics.zRcs r (sec 2 (min b 2) (min c 2) (min d 2)) * kin 0 ((Q1 (OO.o PP)) f) + ∑ a ∈ range 4, (Numerics.zRl r a b c d + nz1 d * (nz1 b * Numerics.zRd2 r)) * ‖(Pr (OO.o PP) 3 0 a) f‖ ^ 2 ≤ kin 0 f + ⟪((mAt 0) (Vn V0)) f, f⟫ + Uq (OO.y PP) (2 * 3 + 1) OO.ny (Ut' (Numerics.zUU r) (Numerics.zRdk r) b c d) 0 f
  · obtain ⟨a1, a2, a3⟩ := (fa739 h) r hr d hd c hc b hb
    --> a1 : Numerics.zlv r (Numerics.zsec 2 (min b 2) (min c 2) (min d 2)) < Numerics.znl
    --> a2 : Numerics.zlt (Numerics.zlv r (Numerics.zsec 2 (min b 2) (min c 2) (min d 2))) + 2e-4 + Numerics.zRcs r (Numerics.zsec 2 (min b 2) (min c 2) (min d 2)) + 9 * (Numerics.zrl 10 + Numerics.zrl 12) ≤ 1
    --> a3 : 0 ≤ Numerics.zlE (Numerics.zlv r (Numerics.zsec 2 (min b 2) (min c 2) (min d 2))) - 36 * (Numerics.zrl 10 + Numerics.zrl 12) - (Numerics.zRl r 3 b c d + Numerics.znz1 d * (Numerics.znz1 b * Numerics.zRd2 r))
    have lv := fun v hv => level_of PP Numerics.znf (OO.ny · + 5) Numerics.znz (OO.Fc Numerics.zZc) (Numerics.zPc v) (Numerics.zLm v) (Numerics.zlt v) (Numerics.zlE v) (hbg h) (th8586 h)
      (fun m k => by ext i; rw [Orb.Fc, if_neg (by omega), if_neg (by omega), Nat.add_sub_cancel_left]) (fun _ => le_rfl) ((fa737 h) v hv)
    --> lv : ∀ v < Numerics.znl, Lev Numerics.znf (Numerics.zlt v) (Numerics.zlE v) (lc (fun x => PP.np x * 3) (OO.Fc Numerics.zZc) (PP.ex (Vn V1))) (Vn V1) (2 * 3 + 1) (lev PP Numerics.znf (fun x => OO.ny x + 5) Numerics.znz (OO.Fc Numerics.zZc) (Numerics.zPc v) (Numerics.zLm v) (Numerics.zlt v) (Numerics.zlE v) (Numerics.zGE - 36 * Numerics.zrl 12 - Numerics.zlE v))
    refine oneB (th36 h) (th47 h) on (hbg h) (lv _ a1) (fun _ => Nat.le_add_right _ _) (fa738 h) Numerics.zBX _ _ _ _ ⟨a2, a3, fun m hm => ?_⟩
    --> m : ℕ;  hm : m < 3 + 1  ⊢ (long)
    interval_cases m
    --> hm : 0 < 3 + 1  ⊢ (long)
    exacts [(fa716 h) r hr d hd c hc b hb, (fa720 h) r hr d hd c hc b hb, (fa724 h) r hr d hd c hc b hb, (fa728 h) r hr d hd c hc b hb]
  --> e✝ : Sw 4;  x : ℕ;  hx' : x < 2;  s : ℕ;  hs : s < 4;  t : ℕ;  ht : t < 4;  f : Sw 2
  --> sy : sgn (if r = 0 then -1 else 1) x s t • (tr f - sgn (if r = 0 then -1 else 1) x s t • f) = 0
  --> ⊢ ∑ a ∈ range 3, (Uq (OO.y PP) (2 * 3 + 1) OO.ny (Numerics.zUU r x s t a) 0 ((Pr (OO.o PP) 3 1 a) f) + Uq (OO.y PP) (2 * 3 + 1) OO.ny (Numerics.zUU r x (if x = 0 then s else t) (if x = 0 then t else s) a) 1 ((Pr (OO.o PP) 3 0 a) f)) ≤ ⟪((mV 0 1) V0) f, f⟫ + Numerics.zdel * ‖f‖ ^ 2 + nz1 x * nz1 t * nz1 s * (Numerics.zRd2 r * ‖f‖ ^ 2 + Xq (OO.y PP) (2 * 3 + 1) OO.ny (Numerics.zRdk r) 0 1 ((Pr (OO.o PP) 1 1 1) f))
  · refine twoB (Rho.bg PP OO _ (R := RHO) (fa735 h) pd) on (th8587 h) 3 Numerics.zXX _ _ (nz1 x * nz1 t * nz1 s * Numerics.zRlam r) _ 1000000 (fun m hm => ?_) f sy ?_
    --> m : ℕ;  hm : m < 3 + 1
    --> ⊢ Numerics.psd (OO.ny m * 6 + 1) (twoM RHO PP OO { n := Numerics.zn8558, W := Numerics.zd8556 0, M := Numerics.zT2_8559 } Numerics.zXX (fun c m k l => if c < 3 then Numerics.zUU r x (if x = 0 then s else t) (if x = 0 then t else s) c m k l else Numerics.zUU r x s t (c - 3) m k l) (nz1 x * nz1 t * nz1 s * Numerics.zRlam r) (sgn (if r = 0 then -1 else 1) x s t) 1000000 m)
    · interval_cases m
      --> hm : 0 < 3 + 1  ⊢ Numerics.psd (OO.ny 0 * 6 + 1) (twoM RHO PP OO … Numerics.zXX … … … 1000000 0)
      exacts [(fa717 h) r hr x hx' s hs t ht, (fa721 h) r hr x hx' s hs t ht, (fa725 h) r hr x hx' s hs t ht, (fa729 h) r hr x hx' s hs t ht]
    --> ⊢ nz1 x * nz1 t * nz1 s * Numerics.zRlam r * ⟪GS.sw 2 { n := Numerics.zn8558, W := Numerics.zd8556 0, M := Numerics.zT2_8559 }, f⟫ ^ 2 ≤ …
    · rw [mul_assoc]; /-> ⊢ nz1 x * nz1 t * nz1 s * (Numerics.zRlam r * …) ≤ … -/ exact mul_le_mul_of_nonneg_left (hx f) (by unfold nz1; /-> ⊢ 0 ≤ ((if x = 0 then 0 else 1) * if t = 0 then 0 else 1) * if s = 0 then 0 else 1 -/ positivity)
-- @@ final
def NN : Fin' := ⟨(Numerics.zrl 10), Numerics.zNk 0, Numerics.zmu, Numerics.zNb, Numerics.zNm, Numerics.zNz, Numerics.zNd, Numerics.zRcs, Numerics.zgk, Numerics.zNv, Numerics.zNe, Numerics.zNo 0⟩
theorem th8595 (h : Facts) (s : ℕ) (hs : s < 3) : Col oo V0 (Numerics.zrl 16) (Numerics.zd5912 s) Uf (uG 0) (uF 0) (uw 0) (uG s) (uF s) (uw s) (lamb Numerics.zmu s) (Numerics.zNk 0) (Numerics.zNb s) :=
  ⟨(th1188 h s hs), (th1188 h 0 lt03), (fa742 h), (th6554 h s hs), (th2338 h s hs), (th4649 h s hs), (th2049 h s hs), (th5221 h s hs), (th8331 h s hs), (th4322 h s hs), (th8555 h s hs), (th5998 h s hs), (th6069 h s hs), (th6159 h), (th6164 h), (th6169 h), (th779 h s hs), (th911 h s hs), (th1085 h s hs), (Wk.tst (th5237 h s hs)), (Wk.tst (th5294 h s hs))⟩
theorem th8596 (h : Facts) (s : ℕ) (hs : s < 3) : Size (uG s) (uF s) (uw s) (Numerics.zNz s) :=
  ⟨(th779 h s hs), (th911 h s hs), (th1085 h s hs), add_le_add (th826 h s hs) (th1189 h s hs), add_le_add (th957 h s hs) (th1192 h s hs), add_le_add (th1131 h s hs) (th1185 h s hs)⟩
theorem th8597 (h : Facts) (s : ℕ) (hs : s < 3) : Size (tst uG s) (tst uF s) (tst uw s) (Numerics.zNd s) :=
  ⟨(th5237 h s hs), (th5294 h s hs), (th5353 h s hs), add_le_add (th5276 h s hs) (th5448 h s hs), add_le_add (th5333 h s hs) (th5451 h s hs), add_le_add (th5392 h s hs) (th5445 h s hs)⟩
theorem result (h : Facts) : Claim (0.0678769) ∧ ¬Claim (0.0893506) :=
  final (G := uG) (F := uF) (w := uw) (EG := fun s => (Numerics.zd5912 s)) NN (on2 h) (th36 h) ((th174 h).trans (fa743 h)) ((th180 h).trans (fa744 h)) (fun s hs => (th8595 h s hs)) (fun s hs => (th8596 h s hs)) (fun s hs => (th8597 h s hs)) (gaps h) (fun s hs => (th5699 h s hs)) (fun s hs => (th5749 h s hs)) (fun s hs => (th5760 h s hs)) (th5204 h) (th5772 h) (th5784 h) (th5795 h) (th5835 h) (th5865 h) (th5892 h) (fa741 h) (fa745 h) (fa746 h)
end U
end

theorem main : Facts → Claim (0.0678769) ∧ ¬Claim (0.0893506) :=
  U.result
```
